# BeHeH₃⁵⁺: unpaired electrons: bounds proved in Lean

## Problem

I want rigorous lower and upper bounds on the number of effectively unpaired electrons in the ground state of BeHeH₃⁵⁺ in a linear arrangement. That is Σ n (2 − n) over the natural orbitals, whose occupations n, summed over spin, lie between 0 and 2. The Hamiltonian is the nonrelativistic Coulomb one, with fixed point nuclei, whose positions the Lean file below gives in bohr. If the lowest level is degenerate, I want the least value over its real wave functions.

## Result

The exact value is between 0.074535359 and 0.076828565. The bounds differ by 3% of the upper one.

## The claim in Lean 4

```lean
import Mathlib

open MeasureTheory

abbrev Space := EuclideanSpace ℝ (Fin 3)

/-- `N` quantum particles: their masses, their potential energy, and a condition on their wave function. -/
structure Particles (N : ℕ) where
  mass : Fin N → ℝ
  potential : (Fin N → Space) → ℝ
  Allowed : ((Fin N → Space) → ℝ) → Prop

def Particles.IsState {N : ℕ} (S : Particles N) (ψ : (Fin N → Space) → ℝ) : Prop :=
  ContDiff ℝ (⊤ : ℕ∞) ψ ∧ HasCompactSupport ψ ∧ S.Allowed ψ ∧ ∫ x, ψ x ^ 2 = 1

noncomputable def kinetic {N : ℕ} (mass : Fin N → ℝ) (ψ : (Fin N → Space) → ℝ)
    (x : Fin N → Space) : ℝ :=
  ∑ i, ∑ k, fderiv ℝ ψ x (Pi.single i (EuclideanSpace.single k 1)) ^ 2 / (2 * mass i)

noncomputable def Particles.energy {N : ℕ} (S : Particles N) (ψ : (Fin N → Space) → ℝ) : ℝ :=
  ∫ x, (kinetic S.mass ψ x + S.potential x * ψ x ^ 2)

noncomputable def Particles.groundEnergy {N : ℕ} (S : Particles N) : ℝ :=
  sInf (S.energy '' {ψ | S.IsState ψ})

/-- The Pauli principle for electrons, of which the first `up` have spin up and the rest spin down. -/
def Pauli {N : ℕ} (up : ℕ) (ψ : (Fin N → Space) → ℝ) : Prop :=
  ∀ i j : Fin N, i ≠ j → (i.val < up ↔ j.val < up) → ∀ x, ψ (x ∘ Equiv.swap i j) = -ψ x

/-- The Coulomb energy of electrons at `x`, among nuclei given as (charge, position). -/
noncomputable def coulomb {N : ℕ} (nuclei : List (ℝ × Space)) (x : Fin N → Space) : ℝ :=
  ∑ i, ((∑ j ∈ Finset.Iio i, 1 / ‖x i - x j‖) - (nuclei.map fun n => n.1 / ‖x i - n.2‖).sum)

/-- The Coulomb repulsion of the nuclei, with each pair counted once. -/
noncomputable def nuclearRepulsion : List (ℝ × Space) → ℝ
  | [] => 0
  | n :: rest => (rest.map fun m => n.1 * m.1 / ‖n.2 - m.2‖).sum + nuclearRepulsion rest

/-- `N` electrons, `up` of them with spin up, among fixed nuclei. -/
noncomputable def molecule (N up : ℕ) (nuclei : List (ℝ × Space)) : Particles N where
  mass _ := 1
  potential x := coulomb nuclei x + nuclearRepulsion nuclei
  Allowed := Pauli up

/-- The same particles, with a further condition on their wave function. -/
def Particles.restrict {N : ℕ} (S : Particles N) (P : ((Fin N → Space) → ℝ) → Prop) : Particles N :=
  { S with Allowed := fun ψ => S.Allowed ψ ∧ P ψ }

/-- The same particles, with `V` added to their potential energy. -/
def Particles.perturb {N : ℕ} (S : Particles N) (V : (Fin N → Space) → ℝ) : Particles N :=
  { S with potential := fun x => S.potential x + V x }

/-- The energy levels, by the min-max principle. They are counted from 0, with multiplicity. -/
noncomputable def Particles.level {N : ℕ} (S : Particles N) (k : ℕ) : ℝ :=
  sInf {E | ∃ ψ : Fin (k + 1) → (Fin N → Space) → ℝ, ∀ c : Fin (k + 1) → ℝ, ∑ a, c a ^ 2 = 1 →
    S.IsState (∑ a, c a • ψ a) ∧ S.energy (∑ a, c a • ψ a) ≤ E}

noncomputable def mean {N : ℕ} (f ψ : (Fin N → Space) → ℝ) : ℝ :=
  ∫ x, f x * ψ x ^ 2

/-- The value of `A` in the ground state, or its least value if there are several: the lower limit of
`A ψ` as the energy of `ψ` tends to the lowest. -/
noncomputable def Particles.groundValue {N : ℕ} (S : Particles N) (A : ((Fin N → Space) → ℝ) → ℝ) : ℝ :=
  sSup {a | ∃ ε > 0, ∀ ψ, S.IsState ψ → S.energy ψ ≤ S.groundEnergy + ε → a ≤ A ψ}

/-- The trace of 2γ - γ², where γ is the one-electron density matrix summed over spin. -/
noncomputable def unpaired {N : ℕ} (ψ : (Fin N → Space) → ℝ) : ℝ :=
  2 * N - ∑ i, ∑ j, ∫ x, ∫ y,
    ψ x * ψ y * ψ (Function.update x i (y j)) * ψ (Function.update y j (x i))

noncomputable def nuclei : List (ℝ × Space) :=
  [(4, !₂[0, 0, -1.292]), (2, !₂[0, 0, 0.843]), (1, !₂[0, 0, 3.079]),
   (1, !₂[0, 0, -4.462]), (1, !₂[0, 0, 4.866])]

noncomputable def quantity : ℝ :=
  (molecule 4 2 nuclei).groundValue unpaired

def Claim (bound : ℝ) : Prop :=
  bound ≤ quantity
```

## Numerical facts

These assertions were checked in ball arithmetic. The proof assumes them, as the proposition `Facts` about exact real numbers, with their definitions in the namespace `Numerics`. A body of `...` stands for an array in the certificate.

```python
# Finite facts for two-sided bounds on the number of effectively unpaired electrons.
# Tables marked "free" are arbitrary to the proof, which uses only what is asserted about them.
bits = 128
def ipar(i: Nat) -> Nat: ...
def rpar(i: Nat) -> Real: ...
MO = ipar(0)
LB = MO + 1
LA = ipar(1)
NBX = ipar(2)
NPOS = ipar(3)
NO = ipar(4)
NTOT = ipar(5)
NAX = ipar(6)
NEX = ipar(7)
CE = rpar(0)
EN = rpar(1)
PI = pi
def dif(a: Nat, b: Nat) -> Nat:
    return (a - b) + (b - a)
def kd(a: Nat, b: Nat) -> Real:
    return real(1) if a == b else real(0)
def deg(l: Nat) -> Nat:
    return 1 if l == 0 else 2
def zn(a: Nat) -> Real:
    return real(4) if a == 0 else real(2) if a == 1 else real(1)
def rn(a: Nat) -> Real:
    return -1.292 if a == 0 else 0.843 if a == 1 else 3.079 if a == 2 else -4.462 if a == 3 else 4.866
def zig(z: Nat, o: Nat, u: Nat) -> Nat:
    return o + z // 2 * u if z % 2 == 0 else o - (z + 1) // 2 * u

# ---------- Gaussian integrals
@table(40)
def fac(n: Nat) -> Real:
    return factorial(n)
@table(40, 40)
def bino(n: Nat, k: Nat) -> Real:
    return choose(n, k)
@table(40, 40)
def sbin(n: Nat, k: Nat) -> Real:
    return choose(n, k) * (-1) ** k
def xmom(n: Nat, p: Real) -> Real:
    return PI * sqrt(PI / p) * fac(n) / p ** (n + 1)
def xefac(p: Real, c: Real, q: Real, d: Real) -> Real:
    return exp(-(p * q / (p + q) * (c - d) ** 2))
def xctr(p: Real, c: Real, q: Real, d: Real) -> Real:
    return (p * c + q * d) / (p + q)
def xovl(l: Nat, p: Real, c: Real, q: Real, d: Real) -> Real:
    return xefac(p, c, q, d) * xmom(l, p + q)
def xkin(l: Nat, p: Real, c: Real, q: Real, d: Real) -> Real:
    u = p * q / (p + q)
    return xovl(l, p, c, q, d) * u * (2 * real(l) + 3 - 2 * u * (c - d) ** 2)
def xheat(t: Real, l: Nat, p: Real, c: Real, q: Real, d: Real) -> Real:
    u = 1 + 2 * t * q
    return xovl(l, p, c, q / u, d) / (u ** (l + 1) * sqrt(u))
def Fup(n: Nat, x: Real, f: Real, e: Real) -> Real:
    return f if n == 0 else (real(2 * n - 1) * Fup(n - 1, x, f, e) - e) / (2 * x)
def Ftop(n: Nat, x: Real) -> Real:
    return boys(n, x) if x < 0.5 else Fup(n, x, sqrt(PI / x) / 2 * erf(sqrt(x)), exp(-x))
def Fdn(k: Nat, n: Nat, y: Real, f: Real, e: Real) -> Real:
    return f if k == 0 else (y * Fdn(k - 1, n + 1, y, f, e) + e) / real(2 * n + 1)
def xpot(k: Nat, n: Nat, p: Real, x: Real) -> Real:
    f = Ftop(n + 1, x)
    e = exp(-x)
    @table(n + 2)
    def F(i: Nat) -> Real:
        return Fdn(n + 1 - i, i, 2 * x, f, e)
    def I(j: Nat) -> Real:
        return sum(sbin(j, i) * F(i) for i in range(j + 1))
    return 2 * PI * fac(n) / p ** (n + 1) * (I(n) if k == 0 else ((real(n) + 1) * I(n) + x * I(n + 1)) / p)
def xecf(a: Nat, c: Nat, n: Nat, l: Real, k: Real) -> Real:
    return real(1) if n == 0 else sum(bino(a, i) * bino(c, n - i) * l ** i * k ** (n - i) if i <= n and n <= c + i else real(0) for i in range(a + 1))
PPI = 2 * PI * PI * sqrt(PI)
def xeri(k: Nat, l1: Nat, l2: Nat, d: Nat, p: Real, q: Real, v: Real, x: Real, f: Real) -> Real:
    N = (l1 + d) // 2 + (l2 - d) // 2
    s = p + q
    l = q / s
    j = -(p / s)
    y = 2 * x
    w = s / v
    e = exp(-x)
    @table(N + 2)
    def F(i: Nat) -> Real:
        return Fdn(N + 1 - i, i, y, f, e)
    def I(n: Nat) -> Real:
        return sum(sbin(n, i) * F(i) for i in range(n + 1))
    return PPI / (sqrt(s) * s ** (N + 1) * v) * sum(xecf((l1 + d) // 2, (l2 - d) // 2, n, l, j) * xecf((l1 - d) // 2, (l2 + d) // 2, n, l, j) * fac(N - n) * fac(n) * w ** n * (I(n) if k == 0 else (real(n + 1) * I(n) + x * I(n + 1)) / v) for n in range(N + 1))
def xrad(k: Nat, l1: Nat, l2: Nat, m: Nat, p: Real, c: Real, q: Real, d: Real, p2: Real, c2: Real, q2: Real, d2: Real, g: Real) -> Real:
    u = (p + q) * (p2 + q2) / (p + q + (p2 + q2))
    D = xctr(p, c, q, d) - xctr(p2, c2, q2, d2)
    x = (u + g) * xctr(u, D, g, 0) ** 2
    return xefac(p, c, q, d) * xefac(p2, c2, q2, d2) * (xefac(u, D, g, 0) * xeri(k, l1, l2, m, p + q, p2 + q2, u + g, x, Ftop((l1 + m) // 2 + (l2 - m) // 2 + 1, x)))
def xeheat(t: Real, p: Real, c: Real, q: Real, d: Real, g: Real, p2: Real, c2: Real, q2: Real, d2: Real, g2: Real) -> Real:
    a = p * g / (p + g) + q
    A = xctr(p * g / (p + g), c, q, d)
    b = p2 * g2 / (p2 + g2) + q2
    B = xctr(p2 * g2 / (p2 + g2), c2, q2, d2)
    s = p + g + (p2 + g2) + 2 * t * (p + g) * (p2 + g2)
    n = (p + g) * (p2 + g2) / s
    k = g / (p + g) - g2 / (p2 + g2)
    return xefac(p * g / (p + g), c, q, d) * xefac(p2 * g2 / (p2 + g2), c2, q2, d2) * xefac(a, A, b, B) * xmom(0, s) * xmom(0, a + b + n * k ** 2) * exp(-(n * (a + b) / (a + b + n * k ** 2) * (k * xctr(a, A, b, B) + p / (p + g) * c - p2 / (p2 + g2) * c2) ** 2))
def xekin(p: Real, c: Real, q: Real, d: Real, g: Real, p2: Real, c2: Real, q2: Real, d2: Real, g2: Real) -> Real:
    a = p * g / (p + g) + q
    A = xctr(p * g / (p + g), c, q, d)
    b = p2 * g2 / (p2 + g2) + q2
    B = xctr(p2 * g2 / (p2 + g2), c2, q2, d2)
    s = p + g + (p2 + g2)
    n = (p + g) * (p2 + g2) / s
    k = g / (p + g) - g2 / (p2 + g2)
    D = k * xctr(a, A, b, B) + p / (p + g) * c - p2 / (p2 + g2) * c2
    w = n * (a + b) / (a + b + n * k ** 2)
    return xefac(p * g / (p + g), c, q, d) * xefac(p2 * g2 / (p2 + g2), c2, q2, d2) * xefac(a, A, b, B) * xmom(0, s) * xmom(0, a + b + n * k ** 2) * exp(-(w * D ** 2)) * w * (3 - 2 * w * D ** 2)

# ---------- A sum of exponentials above 1 / (x + CE)
NQ = ipar(8)
QD = rpar(2)
def qt(j: Nat) -> Real: ...
def qw(j: Nat) -> Real: ...
def qx(k: Nat) -> Real:
    return CE * exp(real(k) * rpar(3)) - CE
assert 0 < CE and all(0 < qt(j) and 0 < qw(j) for j in range(NQ)) and 1 / (qx(ipar(9)) + CE) <= QD
def qtan(u: Real, x: Real) -> Real:
    return QD + sum(qw(j) * exp(-qt(j) * u) * (1 - qt(j) * (x - u)) for j in range(NQ))
assert all(1 / (qx(k + e) + CE) <= qtan((qx(k) + qx(k + 1)) / 2, qx(k + e)) for k in range(ipar(9)) for e in range(2))

# ---------- The orbital basis. Orbital p has magnetic number mq(p) - MO and radial number rq(p).
def nb(l: Nat) -> Nat: ...
def nep(l: Nat) -> Nat: ...
def na(l: Nat) -> Nat: ...
def npr(l: Nat) -> Nat: ...
def bo(l: Nat) -> Nat: ...
def pol(z: Nat) -> Nat: ...
def alp(l: Nat, i: Nat) -> Real: ...
def cen(l: Nat, i: Nat) -> Real: ...
def mq(p: Nat) -> Nat: ...
def rq(p: Nat) -> Nat: ...
def fx(b: Nat, i: Nat) -> Nat: ...
def lq(p: Nat) -> Nat:
    return dif(mq(p), MO)
def ix(l: Nat, i: Nat, j: Nat) -> Nat:
    return bo(l) + i * nb(l) + j
def poi(z: Nat) -> Nat:
    return (z - bo(pol(z))) // nb(pol(z))
def poj(z: Nat) -> Nat:
    return (z - bo(pol(z))) % nb(pol(z))
def wid(l: Nat, i: Nat) -> Nat:
    return max(nep(l), i + 1)
assert all(pol(ix(l, i, j)) == l and poi(ix(l, i, j)) == i and poj(ix(l, i, j)) == j for l in range(LB) for i in range(nb(l)) for j in range(nb(l)))
assert all(na(l) <= nep(l) and nep(l) <= npr(l) and npr(l) <= nb(l) and (l < LA or nep(l) == 0) and all(0 < alp(l, i) for i in range(nb(l))) for l in range(LB))
assert all(lq(p) < LB and rq(p) < nb(lq(p)) and fx(mq(p), rq(p)) == p and (p < NO or na(lq(p)) <= rq(p)) and (NO <= p or rq(p) < na(lq(p))) for p in range(NTOT))
assert all(fx(b, i) < NTOT and mq(fx(b, i)) == b and rq(fx(b, i)) == i for b in range(2 * MO + 1) for i in range(nb(dif(b, MO))))
assert 2 <= NO and NO <= NTOT and NO <= 200 and LA <= LB and all(mq(p) == MO and rq(p) == p for p in range(2))

# ---------- Correlated Gaussians: functions 0 to 6 serve the lower bound on the energy, 7 and 8 the upper bound.
def en(j: Nat) -> Nat: ...
def eod(j: Nat) -> Nat: ...
def mate(j: Nat, k: Nat) -> Nat: ...
def ep(j: Nat, k: Nat, i: Nat) -> Real: ...
def sig(j: Nat) -> Real:
    return real(1) if eod(j) == 0 else -1
assert all(0 < ep(j, k, 0) and 0 < ep(j, k, 2) and 0 < ep(j, k, 4) and mate(j, k) < en(j) and mate(j, mate(j, k)) == k and ep(j, mate(j, k), 0) == ep(j, k, 2) and ep(j, mate(j, k), 1) == ep(j, k, 3) and ep(j, mate(j, k), 2) == ep(j, k, 0) and ep(j, mate(j, k), 3) == ep(j, k, 1) and ep(j, mate(j, k), 4) == ep(j, k, 4) and ep(j, k, 5) == sig(j) * ep(j, mate(j, k), 5) for j in range(9) for k in range(en(j)))
def xlong(w: Nat, l: Nat, a: Real, z: Real, p: Real, c: Real, q: Real, d: Real, g: Real) -> Real:
    u = (a + q) * g / (a + q + g)
    return xefac(a, z, q, d) * (g / (a + q + g)) ** l * xmom(0, a + q + g) * xefac(u, xctr(a, z, q, d), p, c) if w == 0 else u + p if w == 1 else xctr(u, xctr(a, z, q, d), p, c)
@table(9, LB, NBX, ipar(10), 3)
def LG(j: Nat, l: Nat, b: Nat, k: Nat, w: Nat) -> Real:
    return xlong(w, l, alp(l, b), cen(l, b), ep(j, k, 0), ep(j, k, 1), ep(j, k, 2), ep(j, k, 3), ep(j, k, 4)) if 0 < alp(l, b) and k < en(j) else real(0)
def pS(l: Nat, a: Nat, b: Nat) -> Real:
    return xovl(l, alp(l, a), cen(l, a), alp(l, b), cen(l, b))
def pV(k: Nat, n: Nat, l: Nat, a: Nat, b: Nat) -> Real:
    return xefac(alp(l, a), cen(l, a), alp(l, b), cen(l, b)) * xpot(k, l, alp(l, a) + alp(l, b), (alp(l, a) + alp(l, b)) * (xctr(alp(l, a), cen(l, a), alp(l, b), cen(l, b)) - rn(n)) ** 2)
def pT(l: Nat, a: Nat, b: Nat) -> Real:
    return xkin(l, alp(l, a), cen(l, a), alp(l, b), cen(l, b))
def pH(l: Nat, a: Nat, b: Nat) -> Real:
    return QD * pS(l, a, b) + sum(qw(j) * xheat(qt(j), l, alp(l, a), cen(l, a), alp(l, b), cen(l, b)) for j in range(NQ))
def pY(j: Nat, l: Nat, a: Nat, b: Nat) -> Real:
    return sum(ep(j, k, 5) * LG(j, l, b, k, 0) * xovl(l, alp(l, a), cen(l, a), LG(j, l, b, k, 1), LG(j, l, b, k, 2)) for k in range(en(j)))
def pK(j: Nat, l: Nat, a: Nat, b: Nat) -> Real:
    return sum(ep(j, k, 5) * LG(j, l, b, k, 0) * xkin(l, alp(l, a), cen(l, a), LG(j, l, b, k, 1), LG(j, l, b, k, 2)) for k in range(en(j)))
def pL(j: Nat, l: Nat, a: Nat, b: Nat) -> Real:
    return sum(ep(j, n, 5) * LG(j, l, a, n, 0) * sum(ep(j, k, 5) * LG(j, l, b, k, 0) * xovl(l, LG(j, l, a, n, 1), LG(j, l, a, n, 2), LG(j, l, b, k, 1), LG(j, l, b, k, 2)) for k in range(en(j))) for n in range(en(j)))
def pkind(k: Nat, l: Nat, a: Nat, b: Nat) -> Real:
    return pV(0, k, l, a, b) if k < 5 else pV(1, k - 5, l, a, b) if k < 10 else pT(l, a, b) if k == 10 else pH(l, a, b) if k == 11 else pS(l, a, b) if k == 12 else pY(k - 13, l, a, b) if k < 22 else pK(k - 15, l, a, b) + pK(k - 15, l, b, a) if k < 24 else pL(k - 24, l, a, b)
def nk(k: Nat, l: Nat) -> Nat:
    return nb(l) if k < 24 else npr(l)
def kod(k: Nat) -> Nat:
    return eod(k - 13) if 13 <= k and k < 22 else 0
@table(31, NPOS)
def PMt(k: Nat, z: Nat) -> Real:
    return pkind(k, pol(z), poi(z), poj(z)) if poi(z) < nk(k, pol(z)) and poj(z) <= poi(z) else real(0)
@table(31, NPOS)
def PM(k: Nat, z: Nat) -> Real:
    return PMt(k, z) if poj(z) <= poi(z) else PMt(k, ix(pol(z), poj(z), poi(z))) if kod(k) == 0 else -PMt(k, ix(pol(z), poj(z), poi(z)))

# Exact orthonormalisation of a nearly orthonormal basis.
def C0(z: Nat) -> Real: ...
def fS0(l: Nat, i: Nat, j: Nat) -> Real:
    return sum(C0(ix(l, i, a)) * PM(12, ix(l, a, j)) for a in range(wid(l, i))) if j < wid(l, i) else real(0)
@table(NPOS)
def GS0(z: Nat) -> Real:
    return fS0(pol(z), poi(z), poj(z))
def fS1(l: Nat, i: Nat, j: Nat) -> Real:
    return sum(C0(ix(l, j, b)) * GS0(ix(l, i, b)) for b in range(wid(l, j))) if j <= i else real(0)
@table(NPOS)
def GS1(z: Nat) -> Real:
    return fS1(pol(z), poi(z), poj(z))
@table(LB, NBX, NBX)
def CLt(l: Nat, j: Nat, i: Nat) -> Real:
    x = real(0) if nb(l) <= i or i < j else GS1(ix(l, i, j)) - sum(CLt(l, k, i) * CLt(l, k, j) for k in range(j))
    return real(0) if nb(l) <= i or i < j else x / CLt(l, j, j) if j < i else sqrt(x)
def CL(l: Nat, i: Nat, j: Nat) -> Real:
    return CLt(l, j, i)
assert all(0 < CL(l, i, i) for l in range(LB) for i in range(nb(l)))
@table(LB, NBX, NBX)
def CCt(l: Nat, a: Nat, i: Nat) -> Real:
    return real(0) if nb(l) <= i or wid(l, i) <= a else (C0(ix(l, i, a)) - sum(CL(l, i, k) * CCt(l, a, k) for k in range(i))) / CL(l, i, i)
@table(NPOS)
def CC(z: Nat) -> Real:
    return CCt(pol(z), poj(z), poi(z))
def fO0(k: Nat, l: Nat, i: Nat, j: Nat) -> Real:
    u = ix(l, i, 0)
    v = ix(l, j, 0)
    return sum(CC(u + a) * PM(k, v + a) for a in range(wid(l, i))) if i < nk(k, l) and j < wid(l, i) and k != 12 else real(0)
@table(31, NPOS)
def O0(k: Nat, z: Nat) -> Real:
    return fO0(k, pol(z), poi(z), poj(z))
def fO1(k: Nat, l: Nat, i: Nat, j: Nat) -> Real:
    u = ix(l, i, 0)
    v = ix(l, j, 0)
    return sum(CC(u + a) * O0(k, v + a) for a in range(wid(l, i))) if j < nk(k, l) and i <= j and k != 12 else real(0)
@table(31, NPOS)
def O1(k: Nat, z: Nat) -> Real:
    return fO1(k, pol(z), poi(z), poj(z))
@table(31, NPOS)
def OM(k: Nat, z: Nat) -> Real:
    return O1(k, z) if poi(z) <= poj(z) else O1(k, ix(pol(z), poj(z), poi(z))) if kod(k) == 0 else -O1(k, ix(pol(z), poj(z), poi(z)))

# ---------- The one-electron certificate
S0 = rpar(4)
SA = rpar(5)
SB = rpar(6)
TA = rpar(7)
TB = rpar(8)
TC = rpar(9)
WF = rpar(10)
def nst(a: Nat) -> Nat: ...
def bet(a: Nat) -> Real:
    return 1 / (sqrt(2 * CE) * (real(nst(a)) + 1))
assert (0 < S0 and 0 < SA and SA < 1 and 0 < SB and 0 < TA and 0 < TB and 0 < TC and 0 < WF) and sum(zn(a) * ((1 + S0) * ((bet(a) + SB) / (1 - SA))) for a in range(5)) + TA + TB + TC + 1 / WF <= 1
def low(z: Nat) -> Nat:
    return ix(pol(z), max(poi(z), poj(z)), min(poi(z), poj(z)))
def CId(z: Nat) -> Real: ...
def GDd(z: Nat) -> Real: ...
def KPd(l: Nat, i: Nat, j: Nat) -> Real: ...
def HGd(l: Nat, i: Nat, j: Nat) -> Nat: ...
def KKd(l: Nat, i: Nat) -> Real: ...
def FPd(l: Nat, i: Nat) -> Real: ...
UH = 8589934592
def KP(l: Nat, i: Nat, j: Nat) -> Real:
    return KPd(l, max(i, j), min(i, j))
def FA(l: Nat, i: Nat, j: Nat) -> Real:
    return (real(HGd(l, max(i, j), min(i, j))) - 4294967296) / 8388608 - KP(l, i, j)
def FB(l: Nat, i: Nat, j: Nat) -> Real:
    return FA(l, i, j) if i < na(l) and j < na(l) else real(0)
@table(NPOS)
def CI(z: Nat) -> Real:
    return CId(low(z))
@table(NPOS)
def GD(z: Nat) -> Real:
    return GDd(low(z))
@table(NPOS)
def NM(z: Nat) -> Real:
    return OM(10, z) + CE * kd(poi(z), poj(z))
def ru(z: Nat) -> Nat:
    return ix(pol(z), poi(z), 0)
def rv(z: Nat) -> Nat:
    return ix(pol(z), poj(z), 0)
@table(NPOS)
def CN(z: Nat) -> Real:
    u = ru(z)
    v = rv(z)
    return sum(CI(u + k) * NM(v + k) for k in range(nb(pol(z))))
@table(NPOS)
def CNC(z: Nat) -> Real:
    u = ru(z)
    v = rv(z)
    return sum(CI(u + k) * CN(v + k) for k in range(nb(pol(z)))) if poj(z) <= poi(z) else real(0)
@table(NPOS)
def MM(z: Nat) -> Real:
    return CI(z) + CI(z) - CNC(low(z))
@table(NPOS)
def SG(z: Nat) -> Real:
    return OM(11, z) - MM(z)
@table(5, NPOS)
def VR(a: Nat, z: Nat) -> Real:
    u = ru(z)
    v = rv(z)
    return sum(OM(a, u + k) * OM(a + 5, v + k) for k in range(nb(pol(z))))
@table(5, NPOS)
def VRV(a: Nat, z: Nat) -> Real:
    u = ru(z)
    v = rv(z)
    return sum(OM(a, u + k) * VR(a, v + k) for k in range(nb(pol(z)))) if poj(z) <= poi(z) else real(0)
@table(NPOS)
def YF(z: Nat) -> Real:
    return sum(zn(a) * OM(a, z) for a in range(5)) + FB(pol(z), poi(z), poj(z))
@table(NPOS)
def YG(z: Nat) -> Real:
    u = ru(z)
    v = rv(z)
    return sum(YF(u + k) * SG(v + k) for k in range(nb(pol(z))))
@table(NPOS)
def YGY(z: Nat) -> Real:
    u = ru(z)
    v = rv(z)
    return sum(YF(u + k) * YG(v + k) for k in range(nb(pol(z)))) if poj(z) <= poi(z) else real(0)
def KL(l: Nat, i: Nat, j: Nat) -> Real:
    z = ix(l, i, j)
    return NM(z) - FB(l, i, j) - sum(zn(a) * (OM(a, z) + 1 / S0 * (VRV(a, low(z)) - OM(a, z))) for a in range(5)) - 1 / TA * YGY(low(z))
assert all(psd(nb(l) + nb(l), lambda i, j: (KL(l, i, j) if j < nb(l) else kd(i, j - nb(l))) if i < nb(l) else (kd(j, i - nb(l)) if j < nb(l) else GD(ix(l, i - nb(l), j - nb(l))))) for l in range(LB))
assert all(psd(nb(l), lambda i, j: 2 * (FPd(l, i) * kd(i, j)) - FB(l, i, j) - 1 / TB * (FPd(l, i) * SG(ix(l, i, j)) * FPd(l, j))) for l in range(LB))
# Trial spaces for the lowest Sturmians of each nucleus.
def nu(a: Nat, l: Nat) -> Nat: ...
def UD(a: Nat, z: Nat) -> Real: ...
assert all(sum(1 if i + j + k + e < nst(a) else 0 for i in range(nst(a)) for j in range(nst(a)) for k in range(nst(a)) for e in range(2)) <= sum(deg(l) * nu(a, l) for l in range(LB)) and all(nu(a, l) <= nb(l) for l in range(LB)) for a in range(5))
@table(5, NPOS)
def UV(a: Nat, z: Nat) -> Real:
    u = ru(z)
    v = rv(z)
    return sum(UD(a, u + k) * OM(a, v + k) for k in range(nb(pol(z)))) if poi(z) < nu(a, pol(z)) else real(0)
@table(5, NPOS)
def UN(a: Nat, z: Nat) -> Real:
    u = ru(z)
    v = rv(z)
    return sum(UD(a, u + k) * NM(v + k) for k in range(nb(pol(z)))) if poi(z) < nu(a, pol(z)) else real(0)
@table(5, NPOS)
def RS(a: Nat, z: Nat) -> Real:
    return 1 / SA * OM(a + 5, z) + 1 / SB * SG(z)
@table(5, NPOS)
def UR(a: Nat, z: Nat) -> Real:
    u = ru(z)
    v = rv(z)
    return sum(UV(a, u + k) * RS(a, v + k) for k in range(nb(pol(z)))) if poi(z) < nu(a, pol(z)) else real(0)
assert all(psd(nu(a, l), lambda i, j: sum(UD(a, ix(l, i, k)) * ((1 + 1 / SA) * UV(a, ix(l, j, k)) - bet(a) * UN(a, ix(l, j, k))) for k in range(nb(l))) - sum(UV(a, ix(l, i, k)) * UR(a, ix(l, j, k)) for k in range(nb(l))) - 0.000001 * kd(i, j)) for a in range(5) for l in range(LB))
# The active block.
def KA(l: Nat, i: Nat, j: Nat) -> Real:
    return GD(ix(l, i, j)) + 1 / TC * SG(ix(l, i, j))
def KB(l: Nat, i: Nat, j: Nat) -> Real:
    return kd(i, j) - sum(KP(l, i, k) * KA(l, k, j) for k in range(na(l)))
def KC(l: Nat, i: Nat, j: Nat) -> Real:
    return KP(l, i, j) - sum(KP(l, i, k) * sum(KA(l, k, n) * KP(l, n, j) for n in range(na(l))) for k in range(na(l)))
def KE(l: Nat, i: Nat, j: Nat) -> Real:
    return 1 / KKd(l, i) * kd(i, j) - KA(l, i, j)
assert all(psd(na(l) + na(l), lambda i, j: (KC(l, i, j) if j < na(l) else KB(l, i, j - na(l))) if i < na(l) else (KB(l, j, i - na(l)) if j < na(l) else KE(l, i - na(l), j - na(l)))) for l in range(LB))
@table(NO)
def kk(p: Nat) -> Real:
    return KKd(lq(p), rq(p))
assert all(0 < kk(p) for p in range(NO))
# Probes for the soft modes.
def npb(l: Nat) -> Nat: ...
def PBd(l: Nat, k: Nat, i: Nat) -> Real: ...
def PR(l: Nat, k: Nat, i: Nat) -> Real:
    return PBd(l, k, i) if i < npr(l) else real(0)
assert all(psd(nb(l), lambda i, j: WF * MM(ix(l, i, j)) + sum(PR(l, k, i) * PR(l, k, j) for k in range(npb(l))) - GD(ix(l, i, j))) for l in range(LB))

# ---------- The one-electron cost of the pair functions. Row q of UM and ZM is the column q of the proof.
def UMd(j: Nat, z: Nat) -> Real: ...
@table(9, NPOS)
def UM(j: Nat, z: Nat) -> Real:  # free
    return UMd(j, low(z)) * (real(1) if poj(z) <= poi(z) or 7 <= j else -sig(j)) + (UMd(j + 2, low(z)) if (j + 1) // 2 == 3 else real(0))
assert all(UM(j, ix(l, i, k)) + sig(j) * UM(j, ix(l, k, i)) == 0 for j in range(5) for l in range(LB) for i in range(nb(l)) for k in range(nb(l)))
assert all(UM(o + 7, ix(l, i, k)) == UM(o + 7, ix(l, k, i)) and (UM(o + 7, ix(l, i, k)) == 0 or ((0 < l or 2 <= i) and (na(l) <= i or na(l) <= k))) for o in range(2) for l in range(LB) for i in range(nb(l)) for k in range(nb(l)))
assert all(UM(o + 5, ix(l, k, i)) + UM(o + 5, ix(l, i, k)) == 2 * UM(o + 7, ix(l, i, k)) for o in range(2) for l in range(LB) for i in range(nb(l)) for k in range(nb(l)))
assert all(eod(j + 5) == 0 for j in range(4))
@table(7, NPOS)
def ZM(j: Nat, z: Nat) -> Real:
    return 0.5 * OM(j + 13, ix(pol(z), poj(z), poi(z))) + UM(j, z)
@table(NPOS)
def HM(z: Nat) -> Real:
    return OM(10, z) - sum(zn(a) * OM(a, z) for a in range(5))
@table(2, NPOS)
def XM(o: Nat, z: Nat) -> Real:
    return 2 * UM(o + 7, z) + (OM(o + 20, z) if poi(z) < na(pol(z)) and poj(z) < na(pol(z)) else real(0))
def qG(j: Nat, l: Nat, q: Nat) -> Real:
    u = ix(l, q, 0)
    def g(v: Nat, i: Nat) -> Real:
        return ZM(j, u + i) * (GD(v + i) * ZM(j, u + i) + 2 * sum(GD(v + k) * ZM(j, u + k) for k in range(i)))
    return sum(g(ix(l, i, 0), i) for i in range(nb(l)))
def qS(j: Nat, l: Nat, q: Nat) -> Real:
    u = ix(l, q, 0)
    def g(v: Nat, i: Nat) -> Real:
        return UM(j, u + i) * (SG(v + i) * UM(j, u + i) + 2 * sum(SG(v + k) * UM(j, u + k) for k in range(i)))
    return sum(g(ix(l, i, 0), i) for i in range(nb(l)))
def qM(j: Nat, l: Nat, q: Nat) -> Real:
    u = ix(l, q, 0)
    def g(v: Nat, i: Nat) -> Real:
        return OM(j + 13, u + i) * (MM(v + i) * OM(j + 13, u + i) + 2 * sum(MM(v + k) * OM(j + 13, u + k) for k in range(i)))
    return sum(g(ix(l, i, 0), i) for i in range(nb(l)))
def qH(o: Nat, l: Nat, q: Nat) -> Real:
    u = ix(l, q, 0)
    def g(v: Nat, i: Nat) -> Real:
        return UM(o + 7, u + i) * (HM(v + i) * UM(o + 7, u + i) + 2 * sum(HM(v + k) * UM(o + 7, u + k) for k in range(i)))
    return sum(g(ix(l, i, 0), i) for i in range(nb(l)))
def qV(o: Nat, l: Nat, q: Nat) -> Real:
    u = ix(l, q, 0)
    def g(v: Nat, i: Nat) -> Real:
        return UM(o + 7, u + i) * (OM(o, v + i) * UM(o + 7, u + i) + 2 * sum(OM(o, v + k) * UM(o + 7, u + k) for k in range(i)))
    return sum(g(ix(l, i, 0), i) for i in range(nb(l)))
def qT(o: Nat, l: Nat, q: Nat) -> Real:
    u = ix(l, q, 0)
    def g(v: Nat, i: Nat) -> Real:
        return XM(o, u + i) * (OM(10, v + i) * XM(o, u + i) + 2 * sum(OM(10, v + k) * XM(o, u + k) for k in range(i)))
    return sum(g(ix(l, i, 0), i) for i in range(nb(l)))
@table(7, LB, NBX)
def TT(j: Nat, l: Nat, q: Nat) -> Real:
    return qG(j, l, q) + 1 / TC * qS(j, l, q) if q < nb(l) else real(0)
@table(7, LB, NAX, NAX)
def EM(j: Nat, l: Nat, p: Nat, q: Nat) -> Real:
    return sum(GD(ix(l, p, k)) * ZM(j, ix(l, q, k)) for k in range(nb(l))) + 1 / TC * sum(SG(ix(l, p, k)) * UM(j, ix(l, q, k)) for k in range(nb(l))) if p < na(l) and q < na(l) else real(0)
@table(7, LB, NAX, NAX)
def KM(j: Nat, l: Nat, p: Nat, q: Nat) -> Real:
    return sum(KP(l, p, k) * EM(j, l, k, q) for k in range(na(l)))
def EKE(j: Nat, l: Nat, q: Nat) -> Real:
    return sum(EM(j, l, k, q) * KM(j, l, k, q) for k in range(na(l)))
@table(7, NPOS)
def LV(j: Nat, z: Nat) -> Real:
    l = pol(z)
    a = poi(z)
    b = poj(z)
    return OM(j + 24, z) - sum(OM(j + 13, ix(l, k, a)) * OM(j + 13, ix(l, k, b)) for k in range(nb(l))) if a < npr(l) and b < npr(l) else real(0)
def eeH(t: Real, i: Nat, j: Nat) -> Real:
    return sum(ep(i, k, 5) * sum(ep(j, n, 5) * xeheat(t, ep(i, k, 0), ep(i, k, 1), ep(i, k, 2), ep(i, k, 3), ep(i, k, 4), ep(j, n, 0), ep(j, n, 1), ep(j, n, 2), ep(j, n, 3), ep(j, n, 4)) for n in range(en(j))) for k in range(en(i)))
def eeT(j: Nat) -> Real:
    return sum(ep(j, k, 5) * sum(ep(j, n, 5) * xekin(ep(j, k, 0), ep(j, k, 1), ep(j, k, 2), ep(j, k, 3), ep(j, k, 4), ep(j, n, 0), ep(j, n, 1), ep(j, n, 2), ep(j, n, 3), ep(j, n, 4)) for n in range(en(j))) for k in range(en(j)))
def eeV(w: Nat, i: Nat, j: Nat) -> Real:
    return sum(ep(i, k, 5) * sum(ep(j, n, 5) * xrad(w, 0, 0, 0, ep(i, k, 0), ep(i, k, 1), ep(j, n, 0), ep(j, n, 1), ep(i, k, 2), ep(i, k, 3), ep(j, n, 2), ep(j, n, 3), ep(i, k, 4) + ep(j, n, 4)) for n in range(en(j))) for k in range(en(i)))
def eeN(j: Nat) -> Real:
    return QD * eeH(0, j, j) + sum(qw(t) * eeH(qt(t), j, j) for t in range(NQ))
@table(7)
def TAU(j: Nat) -> Real:
    return show(sum(deg(l) * sum(TT(j, l, q) for q in range(nb(l))) for l in range(LB)) - sum(deg(l) * sum(EKE(j, l, q) for q in range(na(l))) for l in range(LB)) + 0.5 ** 2 * (WF * show(eeN(j) - sum(deg(l) * sum(qM(j, l, q) for q in range(nb(l))) for l in range(LB))) + show(sum(deg(l) * sum(PR(l, k, a) * LV(j, ix(l, a, b)) * PR(l, k, b) for k in range(npb(l)) for a in range(npr(l)) for b in range(npr(l))) for l in range(LB)))))
def RHO(j: Nat, p: Nat) -> Real:
    l = lq(p)
    q = rq(p)
    return TT(j, l, q) - EKE(j, l, q) + 0.5 ** 2 * (2 * WF * (sum(OM(j + 13, ix(l, a, q)) * sum(SG(ix(l, a, b)) * OM(j + 13, ix(l, b, q)) for b in range(nb(l))) for a in range(nb(l))) + LV(j, ix(l, q, q)) / CE))
@table(7, NO)
def RH(j: Nat, p: Nat) -> Real:
    return RHO(j, p)

# ---------- Two-electron integrals. Kernel 0 is 1 / r and kernel 1 is r.
# Lists of products of radial functions with l and |l - d|: of primitives (w = 0), mixed (w = 1) and of active orbitals (w = 2).
def dix(w: Nat, d: Nat, l: Nat, i: Nat, j: Nat) -> Nat: ...
def dcn(w: Nat, d: Nat) -> Nat: ...
def dst(w: Nat, d: Nat) -> Nat: ...
def drw(w: Nat, r: Nat) -> Nat: ...
def ddl(w: Nat, r: Nat) -> Nat: ...
def ddi(w: Nat, r: Nat) -> Nat: ...
def ddj(w: Nat, r: Nat) -> Nat: ...
def drow(w: Nat, d: Nat, l: Nat, i: Nat, j: Nat) -> Nat:
    return dst(w, d) + dix(w, d, l, i, j)
assert all(dix(w, d, l, i, j) < dcn(w, d) and drw(w, drow(w, d, l, i, j)) == d and ddl(w, drow(w, d, l, i, j)) == l and ((ddi(w, drow(w, d, l, i, j)) == i and ddj(w, drow(w, d, l, i, j)) == j) or (w != 1 and dif(l, d) == l and ddi(w, drow(w, d, l, i, j)) == j and ddj(w, drow(w, d, l, i, j)) == i)) for w in range(3) for l in range(LA) for d in range(2 * l + 1) for i in range(nep(l) if w < 2 else na(l)) for j in range(nep(dif(l, d)) if w < 1 else na(dif(l, d))))
def dl2(w: Nat, r: Nat) -> Nat:
    return dif(ddl(w, r), drw(w, r))
@table(ipar(11))
def DP(r: Nat) -> Real:
    return alp(ddl(0, r), ddi(0, r)) + alp(dl2(0, r), ddj(0, r))
@table(ipar(11))
def DC(r: Nat) -> Real:
    return xctr(alp(ddl(0, r), ddi(0, r)), cen(ddl(0, r), ddi(0, r)), alp(dl2(0, r), ddj(0, r)), cen(dl2(0, r), ddj(0, r)))
@table(ipar(11))
def DE(r: Nat) -> Real:
    return xefac(alp(ddl(0, r), ddi(0, r)), cen(ddl(0, r), ddi(0, r)), alp(dl2(0, r), ddj(0, r)), cen(dl2(0, r), ddj(0, r)))
def DL(r: Nat) -> Nat:
    return ddl(0, r) + dl2(0, r)
def fFT(r: Nat, s: Nat) -> Real:
    return Ftop((DL(r) + drw(0, r)) // 2 + (DL(s) - drw(0, r)) // 2 + 1, DP(r) * DP(s) / (DP(r) + DP(s)) * (DC(r) - DC(s)) ** 2)
@table(ipar(11), ipar(12))
def FT(r: Nat, c: Nat) -> Real:
    return fFT(r, dst(0, drw(0, r)) + c) if dst(0, drw(0, r)) + c <= r else real(0)
def fT0(k: Nat, r: Nat, s: Nat, f: Real) -> Real:
    v = DP(r) * DP(s) / (DP(r) + DP(s))
    return DE(r) * DE(s) * xeri(k, DL(r), DL(s), drw(0, r), DP(r), DP(s), v, v * (DC(r) - DC(s)) ** 2, f)
@table(2, ipar(11), ipar(12))
def T0(k: Nat, r: Nat, c: Nat) -> Real:
    return fT0(k, r, dst(0, drw(0, r)) + c, FT(r, c)) if dst(0, drw(0, r)) + c <= r else real(0)
def fT1(k: Nat, r: Nat, d: Nat, l: Nat, i: Nat, b: Nat) -> Real:
    u = ix(dif(l, d), b, 0)
    s = dst(0, d)
    def g(j: Nat, c: Nat) -> Real:
        return CC(u + j) * T0(k, max(r, s + c), min(r - s, c))
    return sum(g(j, dix(0, d, l, i, j)) for j in range(nep(dif(l, d))))
@table(2, ipar(11), ipar(13))
def T1(k: Nat, r: Nat, c: Nat) -> Real:
    d = drw(0, r)
    return fT1(k, r, d, ddl(1, dst(1, d) + c), ddi(1, dst(1, d) + c), ddj(1, dst(1, d) + c)) if c < dcn(1, d) else real(0)
def fT2(k: Nat, r: Nat, d: Nat, l: Nat, a: Nat, b: Nat) -> Real:
    u = ix(l, a, 0)
    return sum(CC(u + i) * T1(k, r, dix(1, d, l, i, b)) for i in range(nep(l)))
@table(2, ipar(11), ipar(15))
def T2(k: Nat, r: Nat, c: Nat) -> Real:
    d = drw(0, r)
    return fT2(k, r, d, ddl(2, dst(2, d) + c), ddi(2, dst(2, d) + c), ddj(2, dst(2, d) + c)) if c < dcn(2, d) else real(0)
def fT3(k: Nat, r: Nat, d: Nat, l: Nat, i: Nat, b: Nat) -> Real:
    u = ix(dif(l, d), b, 0)
    c = r - dst(2, d)
    return sum(CC(u + j) * T2(k, drow(0, d, l, i, j), c) for j in range(nep(dif(l, d))))
@table(2, ipar(14), ipar(13))
def T3(k: Nat, r: Nat, c: Nat) -> Real:
    d = drw(2, r)
    return fT3(k, r, d, ddl(1, dst(1, d) + c), ddi(1, dst(1, d) + c), ddj(1, dst(1, d) + c)) if c < dcn(1, d) else real(0)
def fT4(k: Nat, r: Nat, d: Nat, l: Nat, a: Nat, b: Nat) -> Real:
    u = ix(l, a, 0)
    return sum(CC(u + i) * T3(k, r, dix(1, d, l, i, b)) for i in range(nep(l)))
@table(2, ipar(14), ipar(15))
def T4(k: Nat, r: Nat, c: Nat) -> Real:
    d = drw(2, r)
    return fT4(k, r, d, ddl(2, dst(2, d) + c), ddi(2, dst(2, d) + c), ddj(2, dst(2, d) + c)) if c < dcn(2, d) else real(0)
@table(NO, NO)
def AX(p: Nat, r: Nat) -> Nat:
    return dix(2, dif(mq(p), mq(r)), lq(p), rq(p), rq(r)) if lq(r) <= lq(p) else dix(2, dif(mq(p), mq(r)), lq(r), rq(r), rq(p))
def ERI(k: Nat, p: Nat, q: Nat, r: Nat, s: Nat) -> Real:
    return T4(k, dst(2, dif(mq(p), mq(r))) + AX(p, r), AX(q, s)) if mq(p) + mq(q) == mq(r) + mq(s) else real(0)
def ekr(j: Nat) -> Nat:
    return 1 if j < 7 else 0
@table(9, LB, NEX, NEX)
def BP(j: Nat, l: Nat, a: Nat, b: Nat) -> Real:
    return sum(ep(j, k, 5) * xrad(ekr(j), l, l, l, alp(l, a), cen(l, a), ep(j, k, 0), ep(j, k, 1), alp(l, b), cen(l, b), ep(j, k, 2), ep(j, k, 3), ep(j, k, 4)) for k in range(en(j))) if a < nep(l) and b < nep(l) else real(0)
@table(9, NO, NO)
def BM(j: Nat, p: Nat, q: Nat) -> Real:
    l = lq(p)
    return sum(CC(ix(l, rq(p), a)) * sum(CC(ix(l, rq(q), b)) * BP(j, l, a, b) for b in range(nep(l))) for a in range(nep(l))) if mq(p) + mq(q) == 2 * MO else real(0)
def YA(j: Nat, p: Nat, q: Nat) -> Real:
    return OM(j + 13, ix(lq(p), rq(p), rq(q))) if mq(p) + mq(q) == 2 * MO else real(0)
def YPd(j: Nat, p: Nat, q: Nat) -> Real: ...
@table(9, NO, NO)
def YP(j: Nat, p: Nat, q: Nat) -> Real:
    return (YPd(j, p, q) if j < 7 else -YA(j, p, q)) if mq(p) + mq(q) == 2 * MO else real(0)
@table(9, NO, NO)
def BR(j: Nat, p: Nat, q: Nat) -> Real:
    return BM(j, p, q) + sum(ERI(ekr(j), p, q, r, s) * YP(j, r, s) if mq(r) + mq(s) == 2 * MO else real(0) for r in range(NO) for s in range(NO)) if mq(p) + mq(q) == 2 * MO else real(0)
def GR(i: Nat, j: Nat) -> Real:
    return eeV(ekr(j), i, j) + sum(YP(i, p, q) * BR(j, p, q) + YP(j, p, q) * BM(i, p, q) for p in range(NO) for q in range(NO))
assert all(abs(BR(j, p, q)) <= 0.00000000001 for j in range(7) for p in range(NO) for q in range(NO))
@table(7, 7)
def GAM(i: Nat, j: Nat) -> Real:
    return GR(i, j) + 0.000000001 * kd(i, j)

# ---------- Symmetry-adapted pairs. Sector t has total magnetic number t // 4 - 2 MO and class t % 4.
NS = 4 * (4 * MO + 1)
NR = ipar(16)
NC = ipar(17)
def pid(p: Nat, q: Nat) -> Nat: ...
def sn(p: Nat, q: Nat, c: Nat) -> Nat: ...
def bst(b: Nat) -> Nat: ...
def bcn(b: Nat) -> Nat: ...
def rb(r: Nat) -> Nat: ...
def mult(r: Nat) -> Nat: ...
def mem(r: Nat, t: Nat, i: Nat) -> Nat: ...
def bk(M: Nat, c: Nat) -> Nat:
    return 4 * dif(M, 2 * MO) + c
def sg(p: Nat, q: Nat, c: Nat) -> Real:
    return real(sn(p, q, c)) - 1
NBK = 4 * (2 * MO + 1)
assert all(rb(bst(b) + i) == b for b in range(NBK) for i in range(bcn(b)))
assert all(sn(p, q, c) <= 2 and (sn(p, q, c) == 1 or pid(p, q) < bcn(bk(mq(p) + mq(q), c))) and pid(q, p) == pid(p, q) and sn(q, p, c) == (sn(p, q, c) if c < 2 else 2 - sn(p, q, c)) for p in range(NO) for q in range(NO) for c in range(4))
def cnt(M: Nat, I: Nat, c: Nat, d: Nat, e: Nat) -> Nat:
    return sum(1 if pid(p, q) == I and mq(p) + mq(q) == M and sn(p, q, c) != 1 and dif(sn(p, q, c), sn(p, q, d)) == e else 0 for p in range(NO) for q in range(NO))
assert all(bcn(bk(M, d)) == 0 or cnt(M, I, c, d, 0) == (mult(bst(bk(M, c)) + I) if c == d else cnt(M, I, c, d, 2)) for M in range(4 * MO + 1) for c in range(4) for I in range(bcn(bk(M, c))) for d in range(c + 1))

# Tensors in fixed point: 0 and 1 are the centres for the two bounds, and 2 is the reference.
UZ = 68600000
def RAW(t: Nat, z: Nat) -> Nat: ...
def ro(r: Nat) -> Nat: ...
@table(3, ipar(18))
def RT(t: Nat, z: Nat) -> Nat:  # free
    x = RAW(1, z)
    d = ((x + 1) // 2 * ipar(21 + t % 2) + 512) // 1024
    y = zig(RAW(0, z), 1073741824, 1)
    return y if t == 2 else zig(RAW(2, z), y + d if (x + t) % 2 == 0 else y - d, 1)
def psi(t: Nat, p: Nat, q: Nat, r: Nat, s: Nat) -> Nat:  # free
    def g(c: Nat) -> Nat:
        return RT(t, ro(bst(bk(mq(p) + mq(q), c)) + max(pid(p, q), pid(r, s))) + min(pid(p, q), pid(r, s)))
    return sum(1073741824 if sn(p, q, c) == 1 or sn(r, s, c) == 1 else g(c) if sn(p, q, c) == sn(r, s, c) else 2147483648 - g(c) for c in range(2))
def fND(t: Nat, q: Nat, r: Nat, s: Nat, i: Nat) -> Nat:  # free
    b = 4 * MO - (mq(q) + mq(r) + mq(s))
    return 34300000 + 4 * psi(t, fx(b, i), r, q, s) - 4 * psi(t, q, r, fx(b, i), s) if dif(b, MO) < LA and i < na(dif(b, MO)) else 0
@table(3, NO, NO, NO, NAX)
def ND(t: Nat, q: Nat, r: Nat, s: Nat, i: Nat) -> Nat:
    return min(fND(t, q, r, s, i), UZ)
def fNZ(t: Nat, r: Nat, J: Nat) -> Nat:  # free
    u = bst(rb(r)) + J
    c = rb(r) % 4
    def g(k: Nat) -> Nat:
        x = ND(t, mem(u, 0, 0), mem(r, k, 1), mem(u, 0, 1), rq(mem(r, k, 0))) if rb(r) < 4 else ND(t, mem(u, 2, 0), mem(r, k, 1), mem(u, 2, 1), rq(mem(r, k, 0)))
        return x if sn(mem(r, k, 0), mem(r, k, 1), c) == 2 else UZ - x
    return sum(g(k) for k in range(mult(r))) // mult(r) if J < bcn(rb(r)) and 0 < mult(r) and 0 < mult(u) else 34300000
@table(3, NR, NC)
def NZ(t: Nat, r: Nat, J: Nat) -> Nat:
    return min(fNZ(t, r, J), UZ)
@table(3, NR, NC)
def NX(t: Nat, r: Nat, J: Nat) -> Nat:
    return min(2 * NZ(2, r, J) - NZ(t, r, J), UZ)
assert all(NZ(t, bst(b) + I, J) == NZ(t, bst(b) + J, I) and NX(t, bst(b) + I, J) + NZ(t, bst(b) + I, J) == 2 * NZ(2, bst(b) + I, J) for t in range(3) for b in range(NBK) for I in range(bcn(b)) for J in range(bcn(b)))
def czN(t: Nat, p: Nat, r: Nat, q: Nat, s: Nat, c: Nat) -> Nat:
    return 34300000 if sn(p, r, c) == 1 or sn(q, s, c) == 1 else NZ(t, bst(bk(mq(p) + mq(r), c)) + pid(p, r), pid(q, s)) if sn(p, r, c) == sn(q, s, c) else UZ - NZ(t, bst(bk(mq(p) + mq(r), c)) + pid(p, r), pid(q, s))
assert all(mq(p) + mq(q) + mq(r) + mq(s) != 4 * MO or (ND(t, q, r, s, rq(p)) + ND(t, p, r, s, rq(q)) == UZ and ND(t, s, p, q, rq(r)) == ND(t, q, r, s, rq(p)) and ND(t, q, r, s, rq(p)) + ND(t, r, p, s, rq(q)) == ND(t, r, q, s, rq(p)) + 34300000 and ND(t, q, r, s, rq(p)) + 102900000 == sum(czN(t, p, r, q, s, c) for c in range(4))) for t in range(3) for q in range(NO) for r in range(NO) for s in range(NO) for p in range(NO))
ZU = 1 / real(67108864)
def ten(t: Nat, p: Nat, q: Nat, r: Nat, s: Nat) -> Real:
    return (real(ND(t, q, r, s, rq(p))) - 34300000) * ZU
def mac(a: Nat, b: Nat, u: Nat, v: Nat) -> Nat:
    return a * b + (u - a) * (v - b)
def unmac(x: Nat, n: Nat) -> Real:
    return real(x) - real(n)
# The density matrix of the reference.
def gterm(w: Nat, x: Nat, y: Nat) -> Nat:
    d = dif(x + y, UZ) if w == 0 else dif(x, y)
    return d * d
@table(NAX, NO, NO, NO)
def NT(i: Nat, q: Nat, r: Nat, s: Nat) -> Nat:
    return ND(2, q, r, s, i)
def grow(w: Nat, i: Nat, j: Nat, q: Nat, r: Nat, M: Nat) -> Nat:
    return sum(gterm(w, NT(i, q, r, fx(4 * MO - M, k)), NT(j, q, r, fx(4 * MO - M, k))) for k in range(na(dif(4 * MO - M, MO)))) if 2 * MO <= M and M <= 4 * MO else 0
@table(2, NO, NAX)
def GP(w: Nat, p: Nat, j: Nat) -> Nat:
    return sum(grow(w, rq(p), j, q, r, mq(p) + mq(q) + mq(r)) for q in range(NO) for r in range(NO)) if j < na(lq(p)) else 0
def gm(p: Nat, j: Nat) -> Real:
    return (real(GP(0, p, j)) - real(GP(1, p, j))) * ZU * ZU
def gma(p: Nat, q: Nat) -> Real:
    return gm(p, rq(q)) if mq(p) == mq(q) else real(0)
TG = sum(gma(p, q) ** 2 for p in range(NO) for q in range(NO))
assert abs(show(sum(gma(p, p) for p in range(NO)) / 4 - 1)) <= 0.00000005 and 0.4975 <= show(ten(2, 0, 1, 0, 1)) and 7.9228 <= show(TG) and TG <= 7.93 and show(sum(real(0) if p < 2 else gma(p, 1) ** 2 for p in range(NO))) <= 0.000004
assert psd(NO, lambda p, q: gma(p, q) + 0.001 * kd(p, q) - 1.98 * (kd(p, 0) * kd(q, 0) + kd(p, 1) * kd(q, 1)))
@table(2, NO, NO, NO)
def ZO(o: Nat, q: Nat, r: Nat, s: Nat) -> Real:
    return ten(2, o, q, r, s) if mq(o) + mq(q) + mq(r) + mq(s) == 4 * MO else real(0)
def DXs(o: Nat, u: Nat, p: Nat, q: Nat) -> Real:
    return sum(2 * ZO(u, s, p, r) * ZO(o, r, q, s) - ZO(u, p, r, s) * ZO(o, q, r, s) if mq(p) + mq(r) + mq(s) == 3 * MO else real(0) for r in range(NO) for s in range(NO)) if mq(p) == mq(q) else real(0)
def DX(o: Nat, u: Nat, p: Nat, q: Nat) -> Real:
    return kd(o, u) * gma(p, q) / 4 + DXs(o, u, p, q) if 2 <= p and 2 <= q else real(0)
assert psd(NO + NO, lambda i, j: 0.00162 * kd(i, j) - ((DX(0, 0, i, j) if j < NO else DX(0, 1, i, j - NO)) if i < NO else (DX(1, 0, i - NO, j) if j < NO else DX(1, 1, i - NO, j - NO))))
def fNH(w: Nat, p: Nat, j: Nat) -> Nat:  # free
    x = GP(0, p, j) + 4294967296 * 536870912 - GP(1, p, j)
    return HGd(lq(p), max(rq(p), j), min(rq(p), j)) if w == 0 else x // 536870912 if w == 1 else x % 536870912 + 4294967296
@table(3, NO, NAX)
def NH(w: Nat, p: Nat, j: Nat) -> Nat:
    return min(fNH(w, p, j), UH)
def hv(w: Nat, p: Nat, j: Nat) -> Real:
    return (real(NH(w, p, j)) - 4294967296) / 8388608
assert all(NH(0, p, j) == HGd(lq(p), max(rq(p), j), min(rq(p), j)) and gm(p, j) == hv(1, p, j) + hv(2, p, j) / 536870912 for p in range(NO) for j in range(na(lq(p))))
HU = ZU / 16777216
def con(w: Nat, t: Nat, p: Nat, q: Nat, r: Nat, s: Nat) -> Real:
    return unmac(sum(mac(NH(w, p, i), ND(t, q, r, s, i), UH, UZ) for i in range(na(lq(p)))), na(lq(p)) * (4294967296 * UZ)) * HU

# ---------- A dictionary of pair functions, whose projectors sum to less than 1 / r.
UY = 134217728
def rk(b: Nat) -> Nat: ...
def kst(b: Nat) -> Nat: ...
def kb(k: Nat) -> Nat: ...
def ko(k: Nat) -> Nat: ...
def ksc(k: Nat) -> Nat: ...
def YD(z: Nat) -> Nat: ...
def fNY(k: Nat, I: Nat) -> Nat:  # free
    return zig(YD(ko(k) + I), 67108864, ksc(k)) if I < bcn(kb(k)) else 0
@table(ipar(19), NC)
def NY(k: Nat, I: Nat) -> Nat:
    return min(fNY(k, I), UY)
@table(NR, ipar(20))
def NYT(r: Nat, k: Nat) -> Nat:
    return NY(kst(rb(r)) + k, r - bst(rb(r))) if k < rk(rb(r)) else 0
def yv(b: Nat, k: Nat, I: Nat) -> Real:
    return (real(NY(kst(b) + k, I)) - 67108864) / 16777216
assert all(kb(kst(b) + k) == b for b in range(NBK) for k in range(rk(b)))
def tau(k: Nat) -> Real:
    return 0.0000000001 if k == 0 else 0.0000001001
def KER(k: Nat, p: Nat, q: Nat, r: Nat, s: Nat) -> Real:
    return ERI(k, p, q, r, s) + tau(k) if p == r and q == s else ERI(k, p, q, r, s)
@table(2, NR, NC)
def TK(k: Nat, r: Nat, J: Nat) -> Real:  # free
    u = bst(rb(r)) + J
    return sum(sg(mem(u, t, 0), mem(u, t, 1), rb(r) % 4) * KER(k, mem(r, 0, 0), mem(r, 0, 1), mem(u, t, 0), mem(u, t, 1)) for t in range(mult(u))) / mult(u) if J < bcn(rb(r)) and 0 < mult(r) and 0 < mult(u) else real(0)
def ckK(k: Nat, p: Nat, q: Nat, r: Nat, s: Nat, c: Nat) -> Real:
    return real(0) if sn(p, q, c) == 1 or sn(r, s, c) == 1 else TK(k, bst(bk(mq(p) + mq(q), c)) + pid(p, q), pid(r, s)) if sn(p, q, c) == sn(r, s, c) else -TK(k, bst(bk(mq(p) + mq(q), c)) + pid(p, q), pid(r, s))
assert all(mq(p) + mq(q) != mq(r) + mq(s) or abs(KER(k, p, q, r, s) - sum(ckK(k, p, q, r, s, c) for c in range(4))) <= 0.000000000000001 for k in range(2) for p in range(NO) for r in range(NO) for q in range(NO) for s in range(NO))
@table(ipar(19), NC)
def MY(k: Nat, I: Nat) -> Real:
    return mult(bst(kb(k)) + I) * yv(kb(k), k - kst(kb(k)), I) if I < bcn(kb(k)) else real(0)
@table(NR, ipar(20))
def RY(r: Nat, k: Nat) -> Real:
    u = kst(rb(r)) + k
    return sum(TK(1, r, J) * MY(u, J) for J in range(bcn(rb(r)))) if k < rk(rb(r)) else real(0)
assert all(psd(rk(b), lambda k, n: kd(k, n) - sum(MY(kst(b) + k, I) * RY(bst(b) + I, n) for I in range(bcn(b)))) for b in range(NBK))
@table(NR, NC)
def WN(r: Nat, J: Nat) -> Nat:
    u = bst(rb(r)) + J
    return sum(mac(NYT(r, k), NYT(u, k), UY, UY) for k in range(rk(rb(r)))) if u <= r else 0
def WT(b: Nat, I: Nat, J: Nat) -> Real:
    return unmac(WN(bst(b) + max(I, J), min(I, J)), rk(b) * (67108864 * UY)) / 562949953421312

# ---------- The gap. Kernels 0 to 3 are those of its certificate, and kernel 4 is minus the one-electron energy.
def ALP(w: Nat) -> Real: ...
def BET(w: Nat) -> Real: ...
def gk(w: Nat, t: Nat) -> Nat:
    return t
def GBd(w: Nat, t: Nat, l: Nat, i: Nat, j: Nat) -> Real: ...
def gc(t: Nat) -> Real: ...
def gnu(t: Nat) -> Real: ...
def hma(p: Nat, q: Nat) -> Real:
    return HM(ix(lq(p), rq(p), rq(q))) if mq(p) == mq(q) else real(0)
def fma(p: Nat, q: Nat) -> Real:
    return FA(lq(p), rq(p), rq(q)) if mq(p) == mq(q) else real(0)
@table(3, 6, NO, NO)
def GB(w: Nat, t: Nat, p: Nat, q: Nat) -> Real:
    return (GBd(w, t, lq(p), rq(p), rq(q)) if t != 4 and (w < 2 or t == 1) else -2 * hma(p, q) if t == 4 and w == 0 else real(0)) if mq(p) == mq(q) else real(0)
def gcc(t: Nat) -> Real:
    return gc(t) if t != 4 else EN
def SH(t: Nat, p: Nat, q: Nat, r: Nat, s: Nat) -> Real:
    return (GB(0, t, p, r) + GB(1, t, p, r) * kd(q, 0) if q == s else real(0)) + (GB(0, t, q, s) + GB(1, t, q, s) * kd(p, 0) + (gcc(t) - 0.0000000001) * kd(q, s) if p == r else real(0)) + (GB(2, t, p, s) if q == 0 and r == 0 else real(0)) + (GB(2, t, r, q) if p == 0 and s == 0 else real(0))
def fNE(r: Nat, u: Nat) -> Nat:  # free
    return sum(1 if mem(r, 0, i) == mem(u, t, j) else 0 for t in range(mult(u)) for i in range(2) for j in range(2))
@table(NR, NC)
def NE(r: Nat, J: Nat) -> Nat:  # free
    return (1 if r == bst(rb(r)) + J else fNE(r, bst(rb(r)) + J)) if J < bcn(rb(r)) else 0
def fTS(t: Nat, r: Nat, J: Nat) -> Real:  # free
    u = bst(rb(r)) + J
    return sum(sg(mem(u, k, 0), mem(u, k, 1), rb(r) % 4) * SH(t, mem(r, 0, 0), mem(r, 0, 1), mem(u, k, 0), mem(u, k, 1)) for k in range(mult(u))) / mult(u) if 0 < mult(r) and 0 < mult(u) else kd(r, u)
def TS(t: Nat, r: Nat, J: Nat) -> Real:
    return real(0) if NE(r, J) == 0 else fTS(t, r, J)
def ckS(t: Nat, p: Nat, q: Nat, r: Nat, s: Nat, c: Nat) -> Real:
    return real(0) if sn(p, q, c) == 1 or sn(r, s, c) == 1 else TS(t, bst(bk(mq(p) + mq(q), c)) + pid(p, q), pid(r, s)) if sn(p, q, c) == sn(r, s, c) else -TS(t, bst(bk(mq(p) + mq(q), c)) + pid(p, q), pid(r, s))
assert all(mq(p) + mq(q) != mq(r) + mq(s) or (p != r and q != s and p != s and q != r and sum(0 if sn(p, q, c) == 1 or sn(r, s, c) == 1 or NE(bst(bk(mq(p) + mq(q), c)) + pid(p, q), pid(r, s)) == 0 else 1 for c in range(4)) == 0) or all(abs(SH(t, p, q, r, s) - sum(ckS(t, p, q, r, s, c) for c in range(4))) <= 0.000000000000001 for t in range(6)) for p in range(NO) for q in range(NO) for r in range(NO) for s in range(NO))
def GAd(p: Nat, q: Nat) -> Real: ...
def GTd(p: Nat, q: Nat) -> Real: ...
def GU(p: Nat, q: Nat) -> Real:
    return sum(GTd(a, q) * GAd(a, p) + GTd(a, p) * GAd(a, q) for a in range(NO))
@table(NC)
def GUc(I: Nat) -> Real:  # free
    return GU(mem(I, 0, 0), mem(I, 0, 1))
assert psd(NO, lambda p, q: GAd(p, q)) and sum(GTd(p, r) * GAd(p, q) * GTd(q, r) for r in range(NO) for p in range(NO) for q in range(NO)) <= 1 and all(GAd(q, p) == GAd(p, q) and GTd(p, 0) == 0 and GU(p, q) == (GUc(pid(p, q)) * sg(p, q, 0) if mq(p) + mq(q) == 2 * MO and pid(p, q) < bcn(0) else real(0)) for p in range(NO) for q in range(NO))
def gapB(t: Nat, b: Nat, I: Nat, J: Nat) -> Real:
    return WT(b, I, J) + TS(t, bst(b) + I, J) + (GUc(I) * GUc(J) / 2 if t == 0 and b == 0 else real(0))
assert all(4 <= z % 6 or (z % 6 == 3 and z // 6 % 4 < 2) or psd(bcn(z // 6), lambda I, J: gapB(z % 6, z // 6, I, J)) for z in range(6 * NBK))
assert all(0 <= gcc(gk(w, t)) and psd(NO, lambda p, q: GB(0, gk(w, t), p, q) + gcc(gk(w, t)) * kd(p, q)) for w in range(2) for t in range(4))
CZ = -4 * CE - EN
def gdg(w: Nat, u: Nat, v: Nat) -> Real:
    return CZ - 4 * ALP(w) - 2 * gcc(gk(w, 3)) - 2 * gcc(gk(w, u)) - 2 * gcc(gk(w, u + v)) - gnu(v) * u + gnu(2) * (2 * real(u) - v)
assert all(0 <= gdg(w, u, v) and psd(NO, lambda p, q: 4 * (fma(p, q) - GB(0, gk(w, 3), p, q) - u * GB(1, gk(w, 3), p, q) - GB(0, gk(w, u), p, q) - GB(0, gk(w, u + v), p, q) - v * GB(1, gk(w, u), p, q)) + (4 * ALP(w) + gnu(v) + gnu(3) * u) * (kd(p, 0) * kd(q, 0)) + (4 * ALP(w) + 4 * BET(w) * u * v) * (kd(p, 1) * kd(q, 1)) + gdg(w, u, v) * kd(p, q) - 4 * kd(u + v, 0) * GAd(p, q)) for w in range(2) for u in range(2) for v in range(2))

# ---------- Lower bounds on the energy, for each of the three sides
def sd(t: Nat, i: Nat) -> Real: ...
def amp(t: Nat, o: Nat) -> Real: ...
def xi(t: Nat, o: Nat, j: Nat) -> Real: ...
def SPd(t: Nat, j: Nat, p: Nat, q: Nat) -> Real: ...
def LL(t: Nat, j: Nat) -> Real: ...
def NUQ(t: Nat, p: Nat) -> Real: ...
@table(3, 7, NO, NO)
def SP(t: Nat, j: Nat, p: Nat, q: Nat) -> Real:
    return SPd(t, j, p, q) if j < 5 else -2 * sd(t, 1) * amp(t, j - 5) * (kd(p, j - 5) * kd(q, j - 5))
assert all(0 <= LL(t, j) and all(0 <= NUQ(t, p) and SP(t, j, q, p) == sig(j) * SP(t, j, p, q) for p in range(NO) for q in range(NO)) for t in range(3) for j in range(7))
assert all(psd(7, lambda j, k: LL(t, j) * kd(j, k) - ((1 - sig(j)) * (1 - sig(k)) + 2) * sum(SP(t, j, p, q) * SP(t, k, p, q) for p in range(NO) for q in range(NO))) for t in range(3))
assert all(psd(NO, lambda p, q: NUQ(t, p) * kd(p, q) - sum(2 * ((1 - sig(k)) ** 2 + 2) * sum(SP(t, k, p, r) * SP(t, k, q, r) for r in range(NO)) for k in range(7))) for t in range(3))
def TCO(t: Nat) -> Real:
    return 4 * sum(LL(t, j) * TAU(j) + sum(NUQ(t, q) * RH(j, q) for q in range(NO)) for j in range(7)) + sum(2 * sum((1 - sig(j)) * SP(t, j, p, q) * GAM(j, k) * ((1 - sig(k)) * SP(t, k, p, q)) for j in range(7) for k in range(7)) + 4 * sum(SP(t, j, p, q) * GAM(j, k) * SP(t, k, p, q) for j in range(7) for k in range(7)) for p in range(NO) for q in range(NO))
@table(NBK)
def MS(b: Nat) -> Nat:
    return sum(mult(bst(b) + I) for I in range(bcn(b)))
@table(3, NR, ipar(20))
def SN(t: Nat, r: Nat, k: Nat) -> Nat:
    u = kst(rb(r)) + k
    v = bst(rb(r))
    return sum(mult(v + I) * mac(NY(u, I), NZ(t, r, I), UY, UZ) for I in range(bcn(rb(r)))) if k < rk(rb(r)) else 0
def fSL(w: Nat, t: Nat, r: Nat, k: Nat) -> Nat:  # free
    x = SN(t, r, k) // 2 + 67108864 * UY + 67108864 - MS(rb(r)) * (33554432 * UZ)
    return x // UY if w == 0 else x % UY
@table(2, 3, NR, ipar(20))
def SL(w: Nat, t: Nat, r: Nat, k: Nat) -> Nat:
    return min(fSL(w, t, r, k), UY)
assert all(unmac(SN(t, bst(b) + J, k), MS(b) * (67108864 * UZ)) == 2 * ((real(SL(0, t, bst(b) + J, k)) - 67108864) * 134217728 + (real(SL(1, t, bst(b) + J, k)) - 67108864)) for t in range(3) for b in range(NBK) for J in range(bcn(b)) for k in range(rk(b)))
YU = ZU / 562949953421312
def fYT(w: Nat, t: Nat, r: Nat, u: Nat) -> Real:
    return unmac(sum(mac(NYT(u, k), SL(w, t, r, k), UY, UY) for k in range(rk(rb(r)))), rk(rb(r)) * (67108864 * UY))
@table(3, NR, NC)
def YT(t: Nat, r: Nat, I: Nat) -> Real:
    return (fYT(0, t, r, bst(rb(r)) + I) * 134217728 + fYT(1, t, r, bst(rb(r)) + I)) * YU if I < bcn(rb(r)) else real(0)
def ckY(t: Nat, p: Nat, q: Nat, r: Nat, s: Nat, c: Nat) -> Real:
    return real(0) if sn(p, q, c) == 1 or sn(r, s, c) == 1 else YT(t, bst(bk(mq(p) + mq(q), c)) + pid(r, s), pid(p, q)) if sn(p, q, c) == sn(r, s, c) else -YT(t, bst(bk(mq(p) + mq(q), c)) + pid(r, s), pid(p, q))
def WZ(t: Nat, p: Nat, q: Nat, r: Nat, s: Nat) -> Real:
    return sum(ckY(t, p, q, r, s, c) for c in range(4))
def KMA(j: Nat, p: Nat, q: Nat) -> Real:
    return KM(j, lq(p), rq(p), rq(q)) if mq(p) + mq(q) == 2 * MO else real(0)
@table(NO, NO, 7)
def YV(p: Nat, q: Nat, j: Nat) -> Real:
    return YP(j, p, q) + KMA(j, p, q) + sig(j) * KMA(j, q, p)
def Y1(t: Nat, p: Nat, q: Nat, r: Nat, s: Nat) -> Real:
    return sum(real(0) if eod(j) == 0 else YV(p, q, j) * SP(t, j, r, s) for j in range(7)) if mq(p) + mq(q) == 2 * MO else real(0)
def Y2(t: Nat, p: Nat, q: Nat, r: Nat, s: Nat) -> Real:
    return sum(YV(p, q, j) * SP(t, j, r, s) for j in range(7)) if mq(p) + mq(q) == 2 * MO else real(0)
def eY(t: Nat, p: Nat, q: Nat, r: Nat, s: Nat) -> Real:
    return Y1(t, p, q, r, s) - Y1(t, p, q, s, r) + Y2(t, p, r, q, s) - Y2(t, p, s, q, r)
def eA(t: Nat, p: Nat, q: Nat, r: Nat, s: Nat) -> Real:
    h = con(0, t, p, q, r, s)
    return WZ(t, p, q, r, s) - WZ(t, p, q, s, r) + WZ(t, p, r, q, s) - WZ(t, p, s, q, r) + h + h
def eG(p: Nat, q: Nat, r: Nat, s: Nat) -> Real:
    return con(1, 2, p, q, r, s) + con(2, 2, p, q, r, s) / 536870912
assert all(SP(t, j, p, q) == 0 or mq(p) + mq(q) == 2 * MO for t in range(3) for j in range(7) for p in range(NO) for q in range(NO))
def eD(t: Nat, p: Nat, q: Nat, r: Nat, s: Nat) -> Real:
    z = ten(t, p, q, r, s)
    y = (eY(t, p, q, r, s) - eY(t, q, p, r, s) + eY(t, r, s, p, q) - eY(t, s, r, p, q)) / 2
    a = (eA(t, p, q, r, s) - eA(t, q, p, r, s) + eA(t, r, s, p, q) - eA(t, s, r, p, q)) / 2 + CZ * z + y
    g = 2 * sd(t, 0) * (TG * ten(2, p, q, r, s) - (eG(p, q, r, s) - eG(q, p, r, s) + eG(r, s, p, q) - eG(s, r, p, q))) if t < 2 else real(0)
    return (a + y) * z - (real(0) if p < 2 and q < 2 and r < 2 and s < 2 else a - g) ** 2 / (kk(p) + kk(q) + kk(r) + kk(s))
def wgt(a: Nat, b: Nat) -> Nat:
    return 2 if a < b else 1 if a == b else 0
@table(3)
def DUAL(t: Nat) -> Real:
    @table(NO, NO)
    def part(p: Nat, q: Nat) -> Real:
        return sum(wgt(p + q, r + s) * eD(t, p, q, r, s) if r < s and p + q <= r + s and mq(p) + mq(q) + mq(r) + mq(s) == 4 * MO else real(0) for r in range(NO) for s in range(NO)) if p < q else real(0)
    return show(4 * sum(part(p, q) for p in range(NO) for q in range(NO)) - TCO(t))

# ---------- Upper bounds on the energy
def sp(o: Nat, i: Nat, w: Nat) -> Real: ...
def pp(o: Nat, w: Nat) -> Real: ...
NSP = ipar(23)
assert all(0 < pp(o, 0) and 0 < pp(o, 1) and 0 < pp(o, 2) and all(0 < sp(o, i, 0) and 0 < sp(o, i, 1) for i in range(NSP)) for o in range(2))
def aaS(o: Nat) -> Real:
    return sum(sp(o, i, 0) * sum(sp(o, j, 0) * xovl(0, sp(o, i, 1), rn(o), sp(o, j, 1), rn(o)) for j in range(NSP)) for i in range(NSP))
def aaT(o: Nat) -> Real:
    return sum(sp(o, i, 0) * sum(sp(o, j, 0) * xkin(0, sp(o, i, 1), rn(o), sp(o, j, 1), rn(o)) for j in range(NSP)) for i in range(NSP))
def oaS(o: Nat) -> Real:
    return sum(CC(ix(0, o, i)) * sum(sp(o, j, 0) * xovl(0, alp(0, i), cen(0, i), sp(o, j, 1), rn(o)) for j in range(NSP)) for i in range(wid(0, o)))
def oaT(o: Nat) -> Real:
    return sum(CC(ix(0, o, i)) * sum(sp(o, j, 0) * xkin(0, alp(0, i), cen(0, i), sp(o, j, 1), rn(o)) for j in range(NSP)) for i in range(wid(0, o)))
@table(2)
def JA(o: Nat) -> Real:
    return (1 + pp(o, 0)) * aaS(o)
@table(2)
def JB(o: Nat) -> Real:
    return (1 + 1 / pp(o, 0)) * ((OM(10, ix(0, o, o)) - 2 * oaT(o) + aaT(o)) / pp(o, 1) + pp(o, 1) / 2 * (1 - 2 * oaS(o) + aaS(o)))
def qN(o: Nat, l: Nat, q: Nat) -> Real:
    return sum(UM(o + 7, ix(l, q, i)) ** 2 for i in range(nb(l)))
def fPB(w: Nat, o: Nat, l: Nat, q: Nat) -> Real:
    return 4 * qN(o, l, q) if w == 0 else 4 * qH(o, l, q) if w == 1 else (8 if q < na(l) else 4) * (JA(o) * qV(o, l, q) + JB(o) * qN(o, l, q)) if w == 2 else sum(XM(o, ix(l, q, i)) * (XM(o, ix(l, q, i)) - 2 * OM(o + 20, ix(l, q, i))) for i in range(nb(l))) if w == 3 else qT(o, l, q) - sum(XM(o, ix(l, q, i)) * OM(o + 22, ix(l, q, i)) for i in range(nb(l))) if w == 4 else sum(2 * UM(o + 7, ix(l, q, i)) * OM(w + 8, ix(l, q, i)) for i in range(nb(l)))
@table(12, 2, LB, NBX)
def PBt(w: Nat, o: Nat, l: Nat, q: Nat) -> Real:
    return fPB(w, o, l, q) if q < nb(l) else real(0)
@table(12, 2)
def PBS(w: Nat, o: Nat) -> Real:
    return sum(deg(l) * sum(PBt(w, o, l, q) for q in range(nb(l))) for l in range(LB))
@table(2)
def VDE(o: Nat) -> Real:
    return GR(o + 7, o + 7) + 2 * (show(PBS(4, o) + eeT(o + 7)) / pp(o, 2) + pp(o, 2) / 2 * show(PBS(3, o) + eeH(0, o + 7, o + 7)))
@table(2, 7)
def YGP(o: Nat, j: Nat) -> Real:
    return eeH(0, j, o + 7) + sum(YA(j, p, q) * YP(o + 7, p, q) for p in range(NO) for q in range(NO))
@table(2, NO, NO)
def HF(o: Nat, p: Nat, q: Nat) -> Real:
    return sum(HM(ix(lq(p), rq(p), i)) * (2 * UM(o + 7, ix(lq(p), i, rq(q)))) for i in range(nb(lq(p)))) if mq(p) + mq(q) == 2 * MO else real(0)
def GX(t: Nat, o: Nat, p: Nat, q: Nat) -> Real:
    return 2 * ten(2, p, o, q, o) - ten(t, p, o, q, o) if mq(p) + mq(q) == 2 * MO else real(0)
def PMain(t: Nat, o: Nat) -> Real:
    return (6 * amp(t, o) * sum(GX(t, o, p, q) * BR(o + 7, p, q) for p in range(NO) for q in range(NO)) + 3 * amp(t, o) ** 2 * VDE(o) - (2 * sum(xi(t, o, j) * (sum(GX(t, o, p, q) * (YA(j, p, q) + YP(j, p, q)) for p in range(NO) for q in range(NO)) + amp(t, o) * (3 * YGP(o, j) - 2 * PBS(j + 5, o))) for j in range(7)) - sum(xi(t, o, j) * GAM(j, k) * xi(t, o, k) for j in range(7) for k in range(7)))) / 2
def PTail(t: Nat, o: Nat) -> Real:
    return 16 * amp(t, o) * sum(GX(t, o, p, q) * HF(o, p, q) for p in range(NO) for q in range(NO)) + amp(t, o) ** 2 * (8 * PBS(1, o) + (8 * hma(o, o) - 4 * EN + (5.6 + 8.4 * o) * ERI(0, o, o, o, o)) * PBS(0, o) + 24 * PBS(2, o)) + 4 * PMain(t, o)
@table(3, NR, NC)
def XN(t: Nat, r: Nat, J: Nat) -> Nat:
    v = bst(rb(r))
    return sum(mult(v + K) * mac(NX(t, r, K), NX(t, v + J, K), UZ, UZ) for K in range(bcn(rb(r)))) if v + J <= r else 0
def won(M: Nat) -> Nat: ...
def wol(M: Nat, k: Nat) -> Nat: ...
assert all((1 if p == q else 2) <= sum(1 if wol(dif(mq(p) + mq(q), 2 * MO), k) == pid(p, q) else 0 for k in range(won(dif(mq(p) + mq(q), 2 * MO)))) or p + q == 1 or (2 <= p and 2 <= q) for p in range(NO) for q in range(NO))
def wmu(b: Nat, K: Nat) -> Nat:
    return mult(bst(b) + K) if K < bcn(b) else 0
@table(NBK)
def MW(b: Nat) -> Nat:
    return sum(wmu(b, wol(b // 4, k)) for k in range(won(b // 4)))
def XW(t: Nat, b: Nat, r: Nat, u: Nat) -> Nat:
    def g(K: Nat) -> Nat:
        return wmu(b, K) * mac(NX(t, r, K), NX(t, u, K), UZ, UZ)
    return sum(g(wol(b // 4, k)) for k in range(won(b // 4)))
def ePR(t: Nat, b: Nat, I: Nat, J: Nat) -> Real:
    w = real(4) if b % 4 < 2 else real(12)
    return (w * TK(0, bst(b) + I, J) - TS(4, bst(b) + I, J)) * unmac(XN(t, bst(b) + max(I, J), min(I, J)), MS(b) * (34300000 * UZ)) + w * (TK(0, bst(b) + I, J) - WT(b, I, J)) * unmac(XW(t, b, bst(b) + I, bst(b) + J), MW(b) * (34300000 * UZ)) / 2
def fPR(t: Nat, b: Nat, I: Nat) -> Real:
    return sum(mult(bst(b) + J) * ePR(t, b, I, J) for J in range(bcn(b)))
@table(3, NR)
def PRow(t: Nat, r: Nat) -> Real:
    return fPR(t, rb(r), r - bst(rb(r)))
@table(3)
def PRIMAL(t: Nat) -> Real:
    return show(sum(mult(bst(bk(u // 4, u % 4)) + I) * PRow(t, bst(bk(u // 4, u % 4)) + I) for u in range(NS) for I in range(bcn(bk(u // 4, u % 4)))) * (ZU * ZU / 2) + sum(PTail(t, o) for o in range(2)))

# ---------- The conclusion
def ZRow(t: Nat, u: Nat, b: Nat, I: Nat) -> Real:
    return mult(bst(b) + I) * unmac(sum(mult(bst(b) + K) * mac(NZ(t, bst(b) + I, K), NZ(u, bst(b) + I, K), UZ, UZ) for K in range(bcn(b))), MS(b) * (34300000 * UZ))
def ZDot(t: Nat, v: Nat) -> Real:
    return sum(ZRow(t, v, bk(u // 4, u % 4), I) for u in range(NS) for I in range(bcn(bk(u // 4, u % 4)))) * (ZU * ZU / 2)
def NDel(t: Nat) -> Real:
    return sum(4 * amp(t, o) ** 2 * PBS(0, o) for o in range(2))
assert all((0.485 <= show(ten(t, 0, 1, 0, 1)) and ten(t, 0, 1, 0, 1) <= 0.51) and show(ZDot(t, t) - 4 * ten(t, 0, 1, 0, 1) ** 2 + NDel(t)) <= 0.049 and abs(ZDot(2, t) - ZDot(2, 2)) <= 0.00001 and PRIMAL(t) <= 1 and sd(t, 1) <= ALP(t % 2) and sd(t, 1) - sd(t, 2) <= ALP(t % 2) - BET(t % 2) for t in range(3))
KAP = max(abs(PRIMAL(2)), abs(DUAL(2))) / 0.93 + 0.0000001
EPS = rpar(15)
def RR(t: Nat) -> Real:
    return PRIMAL(t) - DUAL(t) + 2 * sd(t, 1) * NDel(t) + 0.0104 * KAP + 0.00000001
assert all(0 <= show(RR(t)) and 0 <= sd(t, 2) for t in range(2))
assert 0 <= BET(0) and 0.2 <= ALP(0) - BET(0) and 0 <= KAP and KAP <= 0.01 and 0 < EPS and sd(2, 0) == 0 and sd(2, 1) == 0 and PRIMAL(2) <= 0.94 * KAP and -DUAL(2) + 0.00000001 <= 0.94 * KAP and 0 < sd(0, 0) and sd(1, 0) < 0
UPPER = show(8 - TG + (RR(0) / (2 * sd(0, 0)) + 0.000003) / 0.9939 + 0.00000001)
LOWER = show(8 - TG - (RR(1) / (-2 * sd(1, 0)) + 0.000002) / 0.9878 - 0.00000001)
assert sd(0, 0) * RR(1) - sd(1, 0) * RR(0) < 0.0009 * (sd(0, 0) * (4 * (sd(1, 1) - sd(1, 2)) - 23 * KAP) - sd(1, 0) * (4 * (sd(0, 1) - sd(0, 2)) - 23 * KAP))
assert 2 * sd(0, 0) * (4 + EPS) <= 4 * sd(0, 1) - 23 * KAP and 2 * sd(0, 0) * (4 + EPS - (3.59 - 0.2075 / EPS)) <= 4 * (sd(0, 1) - sd(0, 2)) - 23 * KAP and -1.44 * sd(1, 0) <= 4 * (sd(1, 1) - sd(1, 2)) - 23 * KAP
assert UPPER <= 0.076828565 and 0.074535359 <= LOWER
```

The certificate's arrays, by value or by size: qt: 50; qw: 50; nb = [385, 290, 250, 215, 188, 150, 117, 89, 69, 46, 31, 21, 13, 7]; nep = [62, 31, 17, 9, 4, 2, 0, 0, 0, 0, 0, 0, 0, 0]; na = [39, 23, 13, 8, 4, 2, 0, 0, 0, 0, 0, 0, 0, 0]; npr = [105, 39, 38, 12, 5, 2, 0, 0, 0, 0, 0, 0, 0, 0]; bo = [0, 148225, 232325, 294825, 341050, 376394, 398894, 412583, 420504, 425265, 427381, 428342, 428783, 428952, 429001]; pol: 429001; alp: 14 × 385; cen: 14 × 385; mq: 3357; rq: 3357; fx: 27 × 385; en = [30, 40, 24, 24, 37, 0, 0, 10, 7]; eod = [0, 0, 0, 1, 0, 0, 0, 0, 0]; mate: 9 × 40; ep: 9 × 40 × 6; C0: 429001; nst = [9, 8, 6, 6, 6]; CId: 429001; GDd: 429001; KPd: 14 × 39 × 39; HGd: 6 × 39 × 39; KKd: 6 × 39; FPd: 14 × 385; nu: 5 × 14; UD: 5 × 429001; npb = [28, 17, 9, 3, 1, 0, 0, 0, 0, 0, 0, 0, 0, 0]; PBd: 14 × 28 × 105; UMd: 9 × 429001; dix: 3 × 11 × 6 × 62 × 62; dcn: 3 × 11; dst: 3 × 11; drw: 3 × 9891; ddl: 3 × 9891; ddi: 3 × 9891; ddj: 3 × 9891; pid: 139 × 139; sn: 139 × 139 × 4; bst: 109; bcn: 108; rb: 11253; mult: 11253; mem: 11253 × 4 × 2; RAW: 3 × 2646479; ro: 11253; rk: 108; kst: 109; kb: 567; ksc: 567; ko: 568; YD: 610348; won = [150, 92, 52, 32, 16, 8, 0, 0, 0, 0, 0, 0, 0, 0, 0, 0, 0, 0, 0, 0, 0, 0, 0, 0, 0, 0, 0]; wol: 27 × 150; GBd: 3 × 6 × 6 × 39 × 39; gc = [0.02, 0.5800000000000001, 1.144223442806372, 0.75, 0.0, 1.144223442806372]; gnu = [15.678552019018582, 13.630093114387261, 5.649370000000003, 10000000.0]; GAd: 139 × 139; GTd: 139 × 139; YPd: 7 × 139 × 139; ALP = [0.76, 0.76]; BET = [0.44043121459622614, 0.44043121459622614]; sd = [[0.36095180056562365, 0.76, 0.44043121559622617], [-0.76, 0.31956878440377384, 0.0], [0.0, 0.0, 0.0]]; amp: 3 × 2; xi: 3 × 2 × 7; SPd: 3 × 5 × 139 × 139; LL: 3 × 7; NUQ: 3 × 139; sp: 2 × 19 × 2; pp: 2 × 3; ipar: 24; rpar: 16.

The calls to `show` printed:

```text
[7.782779855811335991831820e-8 +/- 1.11e-15]
[1.938067676861031173005037e-5 +/- 8.36e-14]
[0.0001426177745873510085560216 +/- 2.63e-13]
[5.219404897592830119886693e-8 +/- 5.98e-17]
[9.088217367750060832194572e-6 +/- 1.37e-14]
[7.193193060611634971353558e-5 +/- 3.54e-14]
[3.111327640305213189422624e-9 +/- 7.13e-17]
[5.503502518621432131758685e-7 +/- 1.16e-15]
[5.636148210127657094783421e-6 +/- 4.93e-15]
[1.166041514160308407872114e-9 +/- 1.46e-17]
[8.493265739756609114941657e-9 +/- 1.44e-16]
[6.422105335471426265758639e-7 +/- 9.66e-16]
[7.989732994918985254519568e-8 +/- 1.47e-16]
[2.082640192769966203528901e-5 +/- 2.90e-14]
[0.0001585938624757567558830233 +/- 6.78e-14]
0
0
[5.528563828453518178061769e-8 +/- 2.37e-17]
0
0
…
[0.01649872095906774348191675 +/- 3.42e-12]
[0.07335084720121377475965699 +/- 3.37e-12]
[-0.0007894841424696946331680735 +/- 3.06e-12]
[8.665509596955879259457064e-8 +/- 9.94e-17]
[3.032881615142962704431903e-6 +/- 4.20e-16]
[2.461668090321741413183560e-8 +/- 4.19e-16]
[4.608263575297341687095045e-6 +/- 3.88e-15]
[0.01741637914530748324686148 +/- 1.29e-13]
[0.07480553492655646704975414 +/- 1.13e-13]
[0.0007861002501932298787459058 +/- 1.26e-13]
0.4947248697280883789062500
[0.02600435895682768365204939 +/- 1.64e-27]
0.5037454366683959960937500
[0.007172283707774900653610790 +/- 7.68e-29]
0.4976282715797424316406250
[0.009473161332881466788874575 +/- 2.59e-29]
[0.0009407259771276079051361031 +/- 3.58e-12]
[0.001466960522917769875049057 +/- 3.51e-12]
[0.07682856409288601263661066 +/- 4.99e-12]
[0.07453535929894678529567124 +/- 2.34e-12]
```

## Proof

Comments that start with `-->` or `/->` are Lean's own output: what is new in the first goal and its hypotheses before the next tactic, apart from very long entries. In them, … is a subterm that hasn't changed since that goal or hypothesis was last shown.

```lean
/-! Bounds on the number of effectively unpaired electrons.
A lower and an upper bound on the energy of two perturbed problems, and a gap, confine the ground state. -/

noncomputable section
namespace Q
open ComplexConjugate Finset

section
variable {M : Type} [AddCommMonoid M] (n : ℕ)
def s2 (f : ℕ → ℕ → M) : M := ∑ p ∈ range n, ∑ q ∈ range n, f p q
def s3 (f : ℕ → ℕ → ℕ → M) : M := ∑ p ∈ range n, ∑ q ∈ range n, ∑ r ∈ range n, f p q r
def s4 (f : ℕ → ℕ → ℕ → ℕ → M) : M := ∑ p ∈ range n, ∑ q ∈ range n, ∑ r ∈ range n, ∑ s ∈ range n, f p q r s
lemma s2_comm (f : ℕ → ℕ → M) : s2 n f = s2 n fun p q => f q p := sum_comm
lemma s3_01 (f : ℕ → ℕ → ℕ → M) : s3 n f = s3 n fun p q r => f q p r := sum_comm
lemma s3_12 (f : ℕ → ℕ → ℕ → M) : s3 n f = s3 n fun p q r => f p r q := sum_congr rfl fun _ _ => sum_comm
variable (f : ℕ → ℕ → ℕ → ℕ → M)
lemma s4_01 : s4 n f = s4 n fun p q r s => f q p r s := sum_comm
lemma s4_12 : s4 n f = s4 n fun p q r s => f p r q s := sum_congr rfl fun _ _ => sum_comm
lemma s4_23 : s4 n f = s4 n fun p q r s => f p q s r := sum_congr rfl fun _ _ => s3_12 ..
lemma s4_fl : s4 n f = s4 n fun p q r s => f r s p q := by rw [s4_12, s4_01, s4_23, s4_12]
lemma s4_in : s4 n f = s3 n fun q r s => ∑ p ∈ range n, f p q r s := by rw [s4_01, s4_12, s4_23]; /-> ⊢ (s4 n fun p q r s => f s p q r) = s3 n fun q r s => ∑ p ∈ range n, f p q r s -/ rfl
variable {n f}
lemma s2_cg {f g : ℕ → ℕ → M} (h : ∀ p < n, ∀ q < n, f p q = g p q) : s2 n f = s2 n g :=
  sum_congr rfl fun p a => sum_congr rfl fun q b => h p (mem_range.1 a) q (mem_range.1 b)
lemma s3_cg {f g : ℕ → ℕ → ℕ → M} (h : ∀ p < n, ∀ q < n, ∀ r < n, f p q r = g p q r) : s3 n f = s3 n g :=
  sum_congr rfl fun p a => s2_cg (h p (mem_range.1 a))
lemma s4_cg {g} (h : ∀ p < n, ∀ q < n, ∀ r < n, ∀ s < n, f p q r s = g p q r s) : s4 n f = s4 n g :=
  sum_congr rfl fun p a => s3_cg (h p (mem_range.1 a))
lemma s1_sub {m} (l : m ≤ n) {f : ℕ → M} (h : ∀ p, m ≤ p → f p = 0) : ∑ p ∈ range n, f p = ∑ p ∈ range m, f p :=
  (sum_subset (range_mono l) fun p _ a => h p (by simpa using a)).symm
lemma s2_sub {m} (l : m ≤ n) {f : ℕ → ℕ → M} (h : ∀ p q, ¬(p < m ∧ q < m) → f p q = 0) : s2 n f = s2 m f :=
  (s1_sub l fun p a => sum_eq_zero fun q _ => h p q (by omega)).trans (sum_congr rfl fun p _ => s1_sub l fun q a => h p q (by omega))
lemma s3_sub {m} (l : m ≤ n) {f : ℕ → ℕ → ℕ → M} (h : ∀ p q r, ¬(p < m ∧ q < m ∧ r < m) → f p q r = 0) : s3 n f = s3 m f :=
  (s1_sub l fun p a => sum_eq_zero fun q _ => sum_eq_zero fun r _ => h p q r (by omega)).trans (sum_congr rfl fun p _ => s2_sub l fun q r a => h p q r (by omega))
lemma s4_sub {m} (l : m ≤ n) (h : ∀ p q r s, ¬(p < m ∧ q < m ∧ r < m ∧ s < m) → f p q r s = 0) : s4 n f = s4 m f :=
  (s1_sub l fun p a => sum_eq_zero fun q _ => sum_eq_zero fun r _ => sum_eq_zero fun s _ => h p q r s (by omega)).trans
    (sum_congr rfl fun p _ => s3_sub l fun q r s a => h p q r s (by omega))
lemma s2_le {f g : ℕ → ℕ → ℝ} (h : ∀ p < n, ∀ q < n, f p q ≤ g p q) : s2 n f ≤ s2 n g :=
  sum_le_sum fun p a => sum_le_sum fun q b => h p (mem_range.1 a) q (mem_range.1 b)
lemma s3_le {f g : ℕ → ℕ → ℕ → ℝ} (h : ∀ p q r, f p q r ≤ g p q r) : s3 n f ≤ s3 n g :=
  sum_le_sum fun _ _ => s2_le fun _ _ _ _ => h ..
lemma s4_le {f g : ℕ → ℕ → ℕ → ℕ → ℝ} (h : ∀ p q r s, f p q r s ≤ g p q r s) : s4 n f ≤ s4 n g := sum_le_sum fun p _ => s3_le (h p)
lemma s2_pos {g : ℕ → ℕ → ℝ} (h : ∀ p q, 0 ≤ g p q) : 0 ≤ s2 n g := sum_nonneg fun _ _ => sum_nonneg fun _ _ => h ..
lemma s3_pos {g : ℕ → ℕ → ℕ → ℝ} (h : ∀ p q r, 0 ≤ g p q r) : 0 ≤ s3 n g := sum_nonneg fun p _ => s2_pos (h p)
lemma s4_pos {g : ℕ → ℕ → ℕ → ℕ → ℝ} (h : ∀ p q r s, 0 ≤ g p q r s) : 0 ≤ s4 n g := sum_nonneg fun p _ => s3_pos (h p)
end

macro "sums" : tactic => `(tactic| simp only [s2, s3, s4, Finset.mul_sum, Finset.sum_mul, Finset.sum_div, ← Finset.sum_neg_distrib, ← Finset.sum_add_distrib, ← Finset.sum_sub_distrib])
macro "under" : tactic => `(tactic| repeat with_reducible_and_instances refine Finset.sum_congr rfl fun _ _ => ?_)

abbrev R2 := ℕ → ℕ → ℝ
abbrev R4 := ℕ → ℕ → ℕ → ℕ → ℝ
abbrev C4 := ℕ → ℕ → ℕ → ℕ → ℂ
/-- Antisymmetric for each spin, with parity `σ` under the spin flip. -/
structure Sym {K : Type} [Ring K] (σ : K) (x : ℕ → ℕ → ℕ → ℕ → K) : Prop where
  a : ∀ p q r s, x q p r s = -x p q r s
  b : ∀ p q r s, x p q s r = -x p q r s
  f : ∀ p q r s, x r s p q = σ * x p q r s
def Supp (m : ℕ) (x : R4) : Prop := ∀ p q r s, ¬(p < m ∧ q < m ∧ r < m ∧ s < m) → x p q r s = 0
def dl (p q : ℕ) : ℝ := if p = q then 1 else 0
def q1 (m : ℕ) (A : R2) (y : ℕ → ℝ) : ℝ := s2 m fun p q => y p * A p q * y q
def q2 (m : ℕ) (W : R4) (y : R2) : ℝ := s4 m fun p q r s => y p q * W p q r s * y r s
def n1 (n : ℕ) (y : ℕ → ℝ) : ℝ := ∑ p ∈ range n, y p ^ 2
lemma q1_sg (m A) {σ : ℝ} (h : σ ^ 2 = 1) (y : ℕ → ℝ) : q1 m A (fun p => σ * y p) = q1 m A y :=
  s2_cg fun p _ q _ => by linear_combination y p * A p q * y q * h
lemma q1_neg (m A) (y : ℕ → ℝ) : q1 m A (fun p => -y p) = q1 m A y := by simp [q1]
lemma q1_add (m) (A B : R2) (y) : q1 m (fun p q => A p q + B p q) y = q1 m A y + q1 m B y := by unfold q1; sums; under; /-> x✝² : x✝³ ∈ range m;  x✝ : x✝¹ ∈ range m  ⊢ y x✝³ * (A x✝³ x✝¹ + B x✝³ x✝¹) * y x✝¹ = y x✝³ * A x✝³ x✝¹ * y x✝¹ + y x✝³ * B x✝³ x✝¹ * y x✝¹ -/ ring
lemma q1_sub (m) (A B : R2) (y) : q1 m (fun p q => A p q - B p q) y = q1 m A y - q1 m B y := by unfold q1; sums; under; /-> x✝² : x✝³ ∈ range m;  x✝ : x✝¹ ∈ range m  ⊢ y x✝³ * (A x✝³ x✝¹ - B x✝³ x✝¹) * y x✝¹ = y x✝³ * A x✝³ x✝¹ * y x✝¹ - y x✝³ * B x✝³ x✝¹ * y x✝¹ -/ ring
lemma q1_mul (m) (c : ℝ) (A : R2) (y) : q1 m (fun p q => c * A p q) y = c * q1 m A y := by unfold q1; sums; under; /-> x✝² : x✝³ ∈ range m;  x✝ : x✝¹ ∈ range m  ⊢ y x✝³ * (c * A x✝³ x✝¹) * y x✝¹ = c * (y x✝³ * A x✝³ x✝¹ * y x✝¹) -/ ring
lemma q1_diag (m) (d y : ℕ → ℝ) : q1 m (fun p q => d p * dl p q) y = ∑ p ∈ range m, d p * y p ^ 2 :=
  by unfold q1 s2; refine sum_congr rfl fun p h => ?_; simp [dl, h, -mem_range]; /-> p : ℕ;  h : p ∈ range m  ⊢ y p * d p * y p = d p * y p ^ 2 -/ ring
lemma q1_dl (m y) : q1 m dl y = n1 m y := by simpa [n1] using q1_diag m 1 y
lemma q1_pt {m a} (h : a < m) (y) : q1 m (fun p q => dl p a * dl q a) y = y a ^ 2 := by simp [q1, s2, dl, h, sq]
lemma n1_le {m n} (h : m ≤ n) (y) : n1 m y ≤ n1 n y := sum_le_sum_of_subset_of_nonneg (range_mono h) fun _ _ _ => sq_nonneg _

def shiftK (B C X : R2) (c : ℝ) : R4 := fun p q r s =>
  B p r * dl q s + dl p r * B q s + C p r * (dl q 0 * dl s 0) + dl p 0 * dl r 0 * C q s + X p s * (dl q 0 * dl r 0) + dl p 0 * dl s 0 * X r q + c * (dl p r * dl q s)
lemma two_body {m n : ℕ} (m0 : 0 < m) (l : m ≤ n) {w : ℝ} {B C X y : R2} {c : ℝ} (h : 0 ≤ w + q2 m (shiftK B C X c) y)
    (hB : ∀ y, 0 ≤ q1 m B y + c * n1 m y) (hc : 0 ≤ c) (hX : ∀ p s, y p 0 * X p s * y 0 s = 0) :
    0 ≤ w + ∑ r ∈ range n, (q1 m B (y · r) + dl r 0 * q1 m C (y · r) + c / 2 * n1 n (y · r))
      + ∑ r ∈ range n, (q1 m B (y r) + dl r 0 * q1 m C (y r) + c / 2 * n1 n (y r)) := by
  have e : q2 m (shiftK B C X c) y = ∑ r ∈ range m, q1 m B (y · r) + ∑ r ∈ range m, q1 m B (y r) + q1 m C (y · 0) + q1 m C (y 0) + 0 + 0 + c * ∑ r ∈ range m, n1 m (y r) := by
    simp only [q2, s4, shiftK, mul_add, add_mul, sum_add_distrib]
    iterate 6 refine congrArg₂ (· + ·) ?_ ?_
    --> ⊢ ∑ x ∈ range m, ∑ x_1 ∈ range m, ∑ x_2 ∈ range m, ∑ x_3 ∈ range m, y x x_1 * (B x x_2 * dl x_1 x_3) * y x_2 x_3 = ∑ r ∈ range m, q1 m B fun x => y x r
    · rw [sum_comm]; /-> ⊢ ∑ y_1 ∈ range m, ∑ x ∈ range m, ∑ x_1 ∈ range m, ∑ x_2 ∈ range m, y x y_1 * (B x x_1 * dl y_1 x_2) * y x_1 x_2 = … -/ simp +contextual [dl, q1, s2, -mem_range]
    --> ⊢ ∑ x ∈ range m, ∑ x_1 ∈ range m, ∑ x_2 ∈ range m, ∑ x_3 ∈ range m, y x x_1 * (dl x x_2 * B x_1 x_3) * y x_2 x_3 = ∑ r ∈ range m, q1 m B (y r)
    · simp +contextual [dl, q1, s2, -mem_range]
    --> ⊢ ∑ x ∈ range m, ∑ x_1 ∈ range m, ∑ x_2 ∈ range m, ∑ x_3 ∈ range m, y x x_1 * (C x x_2 * (dl x_1 0 * dl x_3 0)) * y x_2 x_3 = q1 m C fun x => y x 0
    · simp [dl, q1, s2, m0]
    --> ⊢ ∑ x ∈ range m, ∑ x_1 ∈ range m, ∑ x_2 ∈ range m, ∑ x_3 ∈ range m, y x x_1 * (dl x 0 * dl x_2 0 * C x_1 x_3) * y x_2 x_3 = q1 m C (y 0)
    · simp [dl, q1, s2, m0]
    --> ⊢ ∑ x ∈ range m, ∑ x_1 ∈ range m, ∑ x_2 ∈ range m, ∑ x_3 ∈ range m, y x x_1 * (X x x_3 * (dl x_1 0 * dl x_2 0)) * y x_2 x_3 = 0
    · simp [dl, m0, hX]
    --> ⊢ ∑ x ∈ range m, ∑ x_1 ∈ range m, ∑ x_2 ∈ range m, ∑ x_3 ∈ range m, y x x_1 * (dl x 0 * dl x_3 0 * X x_2 x_1) * y x_2 x_3 = 0
    · simp [dl, m0]; /-> ⊢ ∑ x ∈ range m, ∑ x_1 ∈ range m, y 0 x * X x_1 x * y x_1 0 = 0 -/ exact sum_eq_zero fun s _ => sum_eq_zero fun p _ => by linear_combination hX p s
    --> ⊢ ∑ x ∈ range m, ∑ x_1 ∈ range m, ∑ x_2 ∈ range m, ∑ x_3 ∈ range m, y x x_1 * (c * (dl x x_2 * dl x_1 x_3)) * y x_2 x_3 = c * ∑ r ∈ range m, n1 m (y r)
    · simp +contextual [dl, n1, -mem_range]; sums; under; /-> x✝² : x✝³ ∈ range m;  x✝ : x✝¹ ∈ range m  ⊢ y x✝³ x✝¹ * c * y x✝³ x✝¹ = c * y x✝³ x✝¹ ^ 2 -/ ring
  rw [e] at h
  --> h : 0 ≤ w + (((∑ r ∈ range m, q1 m B fun x => y x r) + ∑ r ∈ range m, q1 m B (y r) + q1 m C fun x => y x 0) + q1 m C (y 0) + 0 + 0 + c * ∑ r ∈ range m, n1 m (y r))
  have d : ∀ f : ℕ → ℝ, ∑ r ∈ range n, dl r 0 * f r = f 0 := by simp [dl, show n ≠ 0 by omega]
  have t : ∑ r ∈ range n, n1 n (y · r) = ∑ r ∈ range n, n1 n (y r) := sum_comm
  simp only [sum_add_distrib, d, ← mul_sum, t]
  --> ⊢ 0 ≤ w + (((∑ x ∈ range n, q1 m B fun x_1 => y x_1 x) + q1 m C fun x => y x 0) + c / 2 * ∑ r ∈ range n, n1 n (y r)) + (∑ x ∈ range n, q1 m B (y x) + q1 m C (y 0) + c / 2 * ∑ r ∈ range n, n1 n (y r))
  obtain ⟨k, rfl⟩ := Nat.exists_eq_add_of_le l
  --> k : ℕ;  l : m ≤ m + k;  d : ∀ (f : ℕ → ℝ), ∑ r ∈ range (m + k), dl r 0 * f r = f 0
  --> t : (∑ r ∈ range (m + k), n1 (m + k) fun x => y x r) = ∑ r ∈ range (m + k), n1 (m + k) (y r)
  --> ⊢ 0 ≤ w + (((∑ x ∈ range (m + k), q1 m B fun x_1 => y x_1 x) + q1 m C fun x => y x 0) + c / 2 * ∑ r ∈ range (m + k), n1 (m + k) (y r)) + (∑ x ∈ range (m + k), q1 m B (y x) + q1 m C (y 0) + c / 2 * ∑ r ∈ range (m + k), n1 (m + k) (y r))
  have a := sum_nonneg (s := range k) fun r _ => hB (y · (m + r))
  --> a : 0 ≤ ∑ i ∈ range k, ((q1 m B fun x => y x (m + i)) + c * n1 m fun x => y x (m + i))
  have b := sum_nonneg (s := range k) fun r _ => hB (y (m + r))
  --> b : 0 ≤ ∑ i ∈ range k, (q1 m B (y (m + i)) + c * n1 m (y (m + i)))
  have z : 0 ≤ c * ∑ p ∈ range k, ∑ q ∈ range k, y (m + p) (m + q) ^ 2 := by positivity
  simp only [n1, sum_range_add, sum_add_distrib, ← mul_sum] at a b h ⊢
  --> h : 0 ≤ w + (… + c * ∑ r ∈ range m, ∑ p ∈ range m, y r p ^ 2)
  --> a : 0 ≤ (∑ x ∈ range k, q1 m B fun x_1 => y x_1 (m + x)) + c * ∑ i ∈ range k, ∑ x ∈ range m, y x (m + i) ^ 2
  --> b : 0 ≤ ∑ x ∈ range k, q1 m B (y (m + x)) + c * ∑ i ∈ range k, ∑ p ∈ range m, y (m + i) p ^ 2
  --> ⊢ (long)
  rw [sum_comm] at a; /-> a : 0 ≤ (∑ x ∈ range k, q1 m B fun x_1 => y x_1 (m + x)) + c * ∑ y_1 ∈ range m, ∑ x ∈ range k, y y_1 (m + x) ^ 2  ⊢ (long) -/ linarith

def gform (m n : ℕ) (W : R4) (F : R2) (c0 : ℝ) (x : R4) : ℝ :=
  2 * s2 n (fun r s => q2 m W fun p q => x p q r s) + 4 * s2 n (fun q s => q2 m W fun p r => x p q r s) +
    s3 n fun q r s => 4 * q1 m F (x · q r s) + c0 * n1 n (x · q r s)
def nexc (n : ℕ) (x : R4) : ℝ := s3 n fun q r s => 4 * (n1 n (x · q r s) - x 0 q r s ^ 2 - x 1 q r s ^ 2)
def nsing (n : ℕ) (x : R4) : ℝ := 8 * n1 n (x · 0 1 0)
def gdiag (c0 α : ℝ) (c ν : ℕ → ℝ) (u v : ℕ) : ℝ := c0 - 4 * α - 2 * c 3 - 2 * c u - 2 * c (u + v) - ν v * u + ν 2 * (2 * u - v)
def grem (F A : R2) (α β : ℝ) (B C : ℕ → R2) (ν : ℕ → ℝ) (d : ℝ) (u v : ℕ) : R2 := fun p q =>
  4 * (F p q - B 3 p q - u * C 3 p q - B u p q - B (u + v) p q - v * C u p q) + (4 * α + ν v + ν 3 * u) * (dl p 0 * dl q 0) +
    (4 * α + 4 * β * u * v) * (dl p 1 * dl q 1) + d * dl p q - 4 * dl (u + v) 0 * A p q

def bil (m : ℕ) (A : R2) : (ℕ → ℝ) →ₗ[ℝ] (ℕ → ℝ) →ₗ[ℝ] ℝ := by
  refine LinearMap.mk₂ ℝ (fun u v => s2 m fun p q => u p * A p q * v q) ?_ ?_ ?_ ?_
  --> ⊢ ∀ (m₁ m₂ n : ℕ → ℝ), (s2 m fun p q => (m₁ + m₂) p * A p q * n q) = (s2 m fun p q => m₁ p * A p q * n q) + s2 m fun p q => m₂ p * A p q * n q
  all_goals intros; simp only [Pi.add_apply, Pi.smul_apply, smul_eq_mul]; sums; under; ring
lemma bil_apply (m A u v) : bil m A u v = s2 m fun p q => u p * A p q * v q := rfl
lemma negx {V : Type} [AddCommGroup V] [Module ℝ V] (B : V →ₗ[ℝ] V →ₗ[ℝ] ℝ) (hs : ∀ x y, B x y = B y x) (hp : ∀ x, 0 ≤ B x x) (n) (t : ℕ → V) (ht : ∑ r ∈ range n, B (t r) (t r) ≤ 1)
    (x : ℕ → ℕ → V) (a : ∀ r s, x s r = -x r s) (y : ℕ → ℝ) (hy : ∀ s, ∑ r ∈ range n, B (t r) (x r s) = y s) : 2 * n1 n y ≤ s2 n fun r s => B (x r s) (x r s) := by
  have e1 : s2 n (fun s r => y s * B (t r) (x r s)) = n1 n y := by simp only [s2, ← mul_sum, hy, n1, sq]
  have e2 := (s2_comm ..).symm.trans e1
  --> e2 : (s2 n fun p q => y q * (B (t p)) (x p q)) = n1 n y
  have e3 : s2 n (fun s r => y s ^ 2 * B (t r) (t r)) ≤ n1 n y := sum_le_sum fun s _ => by rw [← mul_sum]; /-> s : ℕ;  x✝ : s ∈ range n  ⊢ y s ^ 2 * ∑ i ∈ range n, (B (t i)) (t i) ≤ y s ^ 2 -/ exact mul_le_of_le_one_right (sq_nonneg _) ht
  have e4 := (s2_comm ..).ge.trans e3
  --> e4 : (s2 n fun p q => y q ^ 2 * (B (t p)) (t p)) ≤ n1 n y
  have e5 : 0 ≤ s2 n fun r s => y r * y s * B (t s) (t r) := (hp (∑ r ∈ range n, y r • t r)).trans (le_of_eq (by
    --> ⊢ (B (∑ r ∈ range n, y r • t r)) (∑ r ∈ range n, y r • t r) = s2 n fun r s => y r * y s * (B (t s)) (t r)
    simp only [map_sum, map_smul, LinearMap.sum_apply, LinearMap.smul_apply, smul_eq_mul, s2, mul_sum, mul_assoc]))
  have e6 : 2 * s2 n (fun s r => y s * B (t r) (x r s)) + 2 * s2 n (fun r s => y s * B (t r) (x r s)) + 2 * s2 n (fun r s => y r * y s * B (t s) (t r)) ≤
      s2 n (fun r s => B (x r s) (x r s)) + s2 n (fun s r => y s ^ 2 * B (t r) (t r)) + s2 n (fun r s => y s ^ 2 * B (t r) (t r)) := by
    sums; refine s2_le fun r _ s _ => ?_
    --> r : ℕ;  x✝¹ : r < n;  s : ℕ;  x✝ : s < n
    --> ⊢ 2 * (y r * (B (t s)) (x s r)) + 2 * (y s * (B (t r)) (x r s)) + 2 * (y r * y s * (B (t s)) (t r)) ≤ (B (x r s)) (x r s) + y r ^ 2 * (B (t s)) (t s) + y s ^ 2 * (B (t r)) (t r)
    have := hp (x r s - y s • t r + y r • t s)
    --> this : 0 ≤ (B (x r s - y s • t r + y r • t s)) (x r s - y s • t r + y r • t s)
    simp only [a r s, map_neg, map_add, map_sub, map_smul, LinearMap.add_apply, LinearMap.sub_apply, LinearMap.smul_apply, smul_eq_mul, hs (x r s) (t _), hs (t r) (t s)] at this ⊢; /-> this : 0 ≤ (B (x r s)) (x r s) - y s * (B (t r)) (x r s) + y r * (B (t s)) (x r s) - y s * ((B (t r)) (x r s) - y s * (B (t r)) (t r) + y r * (B (t s)) (t r)) + y r * ((B (t s)) (x r s) - y s * (B (t s)) (t r) + y r * (B (t s)) (t s))  ⊢ 2 * (y r * -(B (t s)) (x r s)) + 2 * (y s * (B (t r)) (x r s)) + 2 * (y r * y s * (B (t s)) (t r)) ≤ … -/ linarith only [this]
  linarith only [e1, e2, e3, e4, e5, e6]
def Lz (m : ℕ) (A T y : R2) : ℝ := ∑ r ∈ range m, bil m A (T · r) (y · r)

theorem gap {m n : ℕ} (m2 : 2 ≤ m) (l : m ≤ n) {W : R4} {F : R2} {c0 α β : ℝ} (B C X : ℕ → R2) (c ν : ℕ → ℝ)
    (A T : R2) (hA : ∀ y, 0 ≤ q1 m A y) (hT : ∑ r ∈ range m, q1 m A (T · r) ≤ 1) (hAT : ∀ p < m, ∀ q < m, A q p = A p q ∧ T p 0 = 0)
    (h : ∀ t < 4, ∀ y : R2, (t = 3 → ∀ p q, y q p = -y p q) → 0 ≤ q2 m W y + dl t 0 * (Lz m A T y + Lz m A T fun p q => y q p) ^ 2 / 2 + q2 m (shiftK (B t) (C t) (X t) (c t)) y) (hX : ∀ t, t ≠ 1 → ∀ p q, X t p q = 0)
    (hB : ∀ t < 4, ∀ y, 0 ≤ q1 m (B t) y + c t * n1 m y) (hc : ∀ t < 4, 0 ≤ c t)
    (hR : ∀ u < 2, ∀ v < 2, 0 ≤ gdiag c0 α c ν u v ∧ ∀ y, 0 ≤ q1 m (grem F A α β B C ν (gdiag c0 α c ν u v) u v) y)
    {σ : ℝ} (hσ : σ ^ 2 = 1) {x : R4} (sx : Sym σ x) : α * nexc n x - β * nsing n x ≤ gform m n W F c0 x := by
  let z : ℕ → ℕ := fun q => if q = 0 then 1 else 0
  have z1 : ∀ p r s, x p p r s = 0 := fun p r s => by linarith [sx.a p p r s]
  have z2 : ∀ p q r, x p q r r = 0 := fun p q r => by linarith [sx.b p q r r]
  have zl : ∀ q s, z q + z s < 4 := fun q s => by simp only [z]; /-> q s : ℕ  ⊢ ((if q = 0 then 1 else 0) + if s = 0 then 1 else 0) < 4 -/ split_ifs <;> omega
  have n0 : 0 < n := by omega
  let H : ℕ → ℕ → (ℕ → ℝ) → ℝ := fun t r y => q1 m (B t) y + dl r 0 * q1 m (C t) y + c t / 2 * n1 n y
  have Hs : ∀ t r (y : ℕ → ℝ), H t r (fun p => σ * y p) = H t r y := fun t r y => by simp only [H, q1_sg _ _ hσ, n1, mul_pow, hσ, one_mul]
  have Hn : ∀ t r (y : ℕ → ℝ), H t r (fun p => -y p) = H t r y := fun t r y => by simp only [H, q1_neg, n1, neg_sq]
  obtain ⟨w, hw⟩ : ∃ w : R2, ∀ q s, q2 m W (fun p r => x p q r s) + dl (z q + z s) 0 * (Lz m A T (fun p r => x p q r s) + Lz m A T fun p r => x r q p s) ^ 2 / 2 = w q s := ⟨_, fun _ _ => rfl⟩
  have o0 : s2 n w ≤ s2 n (fun q s => q2 m W fun p r => x p q r s) + s3 n fun q r s => dl (z q + (z r + z s)) 0 * q1 m A (x · q r s) := by
    let L : R2 := fun q s => dl (z q + z s) 0 * Lz m A T fun p r => x p q r s
    have a : s2 n w ≤ s2 n (fun q s => q2 m W fun p r => x p q r s) + (s2 n (fun q s => L q s ^ 2) + s2 n fun q s => L s q ^ 2) := by
      sums; refine s2_le fun q _ s _ => ?_
      --> q : ℕ;  x✝¹ : q < n;  s : ℕ;  x✝ : s < n
      --> ⊢ w q s ≤ (q2 m W fun p r => x p q r s) + (L q s ^ 2 + L s q ^ 2)
      have : (Lz m A T fun p r => x r q p s) = σ * Lz m A T fun p r => x p s r q := by simp only [Lz, bil_apply]; sums; under; rw [sx.f]; /-> x✝⁴ : x✝⁵ ∈ range m;  x✝² : x✝³ ∈ range m;  x✝ : x✝¹ ∈ range m  ⊢ T x✝³ x✝⁵ * A x✝³ x✝¹ * (σ * x x✝¹ s x✝⁵ q) = σ * (T x✝³ x✝⁵ * A x✝³ x✝¹ * x x✝¹ s x✝⁵ q) -/ ring
      rw [← hw, this]; simp only [L, add_comm (z s), dl]; generalize Lz m A T (fun p r => x p q r s) = u; generalize Lz m A T _ = v
      --> u v : ℝ
      --> ⊢ (q2 m W fun p r => x p q r s) + (if z q + z s = 0 then 1 else 0) * (u + σ * v) ^ 2 / 2 ≤ (q2 m W fun p r => x p q r s) + (((if z q + z s = 0 then 1 else 0) * u) ^ 2 + ((if z q + z s = 0 then 1 else 0) * v) ^ 2)
      split_ifs <;> rcases sq_eq_one_iff.1 hσ with k | k <;> rw [k] <;> linarith only [sq_nonneg (u - v), sq_nonneg (u + v)]
    rw [← s2_comm n fun q s => L q s ^ 2, ← two_mul] at a; refine a.trans (add_le_add le_rfl ?_)
    --> a : s2 n w ≤ (s2 n fun q s => q2 m W fun p r => x p q r s) + 2 * s2 n fun q s => L q s ^ 2
    --> ⊢ (2 * s2 n fun q s => L q s ^ 2) ≤ s3 n fun q r s => dl (z q + (z r + z s)) 0 * q1 m A fun x_1 => x x_1 q r s
    rw [s2, mul_sum]; refine sum_le_sum fun q _ => ?_
    --> q : ℕ;  x✝ : q ∈ range n
    --> ⊢ 2 * ∑ q_1 ∈ range n, L q q_1 ^ 2 ≤ ∑ q_1 ∈ range n, ∑ r ∈ range n, (fun q r s => …) q q_1 r
    refine (negx (bil m A) (fun u v => (s2_comm ..).trans (s2_cg fun p a q b => by rw [(hAT p a q b).1]; ring)) hA n (fun r => if r < m then (T · r) else 0) ?_
      (fun r s => dl (z q + (z r + z s)) 0 • (x · q r s)) (fun r s => by ext p; simp [sx.b p q r s, add_comm (z s)]) (L q) fun s => ?_).trans (le_of_eq (s2_cg fun r _ s _ => ?_))
    --> ⊢ ∑ r ∈ range n, ((bil m A) (if r < m then fun x => T x r else 0)) (if r < m then fun x => T x r else 0) ≤ 1
    · rw [s1_sub l fun r k => by simp [k.not_gt]]; /-> ⊢ ∑ p ∈ range m, ((bil m A) (if p < m then fun x => T x p else 0)) (if p < m then fun x => T x p else 0) ≤ 1 -/ exact le_of_eq_of_le (sum_congr rfl fun r k => by rw [if_pos (mem_range.1 k)]; rfl) hT
    --> s : ℕ
    --> ⊢ ∑ r ∈ range n, ((bil m A) (if r < m then fun x => T x r else 0)) (dl (z q + (z r + z s)) 0 • fun x_1 => x x_1 q r s) = L q s
    · rw [s1_sub l fun r k => by simp [k.not_gt]]; simp only [L, Lz, mul_sum]; refine sum_congr rfl fun r k => ?_
      --> r : ℕ;  k : r ∈ range m  ⊢ … = dl (z q + z s) 0 * ((bil m A) fun x => T x r) fun x_1 => x x_1 q r s
      rw [if_pos (mem_range.1 k), map_smul, smul_eq_mul]; by_cases r0 : r = 0; swap; /-> r0 : ¬r = 0  ⊢ (dl (z q + (z r + z s)) 0 * …) = dl (z q + z s) 0 * ((bil m A) fun x => T x r) fun x_1 => x x_1 q r s -/ simp [z, r0]
      --> r0 : r = 0
      --> ⊢ (dl (z q + (z r + z s)) 0 * …) = dl (z q + z s) 0 * ((bil m A) fun x => T x r) fun x_1 => x x_1 q r s
      rw [show bil m A (T · r) (x · q r s) = 0 by rw [bil_apply, s2]; exact sum_eq_zero fun p a => by simp [r0, (hAT p (mem_range.1 a) p (mem_range.1 a)).2]]; /-> ⊢ dl (z q + (z r + z s)) 0 * 0 = dl (z q + z s) 0 * 0 -/ simp
    --> r : ℕ;  x✝¹ : r < n;  s : ℕ;  x✝ : s < n
    --> ⊢ ((bil m A) (dl (z q + (z r + z s)) 0 • fun x_1 => x x_1 q r s)) (dl (z q + (z r + z s)) 0 • fun x_1 => x x_1 q r s) = … q r s
    · beta_reduce; unfold dl; split_ifs
      --> h✝ : z q + (z r + z s) = 0
      --> ⊢ ((bil m A) (1 • fun x_1 => x x_1 q r s)) (1 • fun x_1 => x x_1 q r s) = 1 * q1 m A fun x_1 => x x_1 q r s
      · rw [one_smul, one_mul, bil_apply, q1]
      --> h✝ : ¬z q + (z r + z s) = 0
      --> ⊢ ((bil m A) (0 • fun x_1 => x x_1 q r s)) (0 • fun x_1 => x x_1 q r s) = 0 * q1 m A fun x_1 => x x_1 q r s
      · simp only [zero_smul, LinearMap.map_zero, zero_mul]
  have o1 : 0 ≤ s2 n w + 2 * s3 n fun q r s => H (z q + z s) r (x · q r s) := by
    have := s2_pos (n := n) fun q s => two_body (by omega) l (hw q s ▸ h _ (zl q s) (fun p r => x p q r s) fun k => by simp only [z] at k; split_ifs at k <;> omega) (hB _ (zl q s)) (hc _ (zl q s)) fun p r => by
      --> q s p r : ℕ  ⊢ x p q 0 s * X (z q + z s) p r * x 0 q r s = 0
      by_cases a : q = 0; /-> a : q = 0 -/ simp [a, z1]
      --> a : ¬q = 0
      by_cases b : s = 0; /-> b : s = 0 -/ simp [b, z2]
      --> b : ¬s = 0
      simp [z, a, b, hX]
    --> this : 0 ≤ s2 n fun q s => w q s + ∑ r ∈ range n, (((q1 m (B (z q + z s)) fun x_1 => x x_1 q r s) + dl r 0 * q1 m (C (z q + z s)) fun x_1 => x x_1 q r s) + c (z q + z s) / 2 * n1 n fun x_1 => x x_1 q r s) + ∑ r ∈ range n, (((q1 m (B (z q + z s)) fun r_1 => x r q r_1 s) + dl r 0 * q1 m (C (z q + z s)) fun r_1 => x r q r_1 s) + c (z q + z s) / 2 * n1 n fun r_1 => x r q r_1 s)
    simp only [s2, sum_add_distrib (f := fun _ => _ + ∑ _ ∈ _, _), sum_add_distrib (g := fun _ => ∑ _ ∈ _, _)] at this
    change 0 ≤ s2 n _ + s3 n (fun q s r => H (z q + z s) r (x · q r s)) + s3 n (fun q s r => H (z q + z s) r fun p => x r q p s) at this
    --> this : 0 ≤ (s2 n w + s3 n fun q s r => H (z q + z s) r fun x_1 => x x_1 q r s) + s3 n fun q s r => H (z q + z s) r fun p => x r q p s
    rw [s3_01 n fun q s r => H (z q + z s) r fun p => x r q p s] at this
    --> this : 0 ≤ … + s3 n fun p q r => H (z q + z p) r fun p_1 => x r q p_1 p
    have e : ∀ q s r, H (z s + z q) r (fun p => x r s p q) = H (z q + z s) r (x · q r s) := fun q s r => by
      --> q s r : ℕ  ⊢ (H (z s + z q) r fun p => x r s p q) = H (z q + z s) r fun x_1 => x x_1 q r s
      rw [add_comm, ← Hs _ _ (x · q r s)]; congr 1; ext p; /-> p : ℕ  ⊢ x r s p q = σ * x p q r s -/ exact sx.f ..
    simp only [e] at this
    --> this : 0 ≤ … + s3 n fun q s r => H (z q + z s) r fun x_1 => x x_1 q r s
    rw [s3_12]; /-> ⊢ 0 ≤ s2 n w + 2 * s3 n fun p q r => H (z p + z q) r fun x_1 => x x_1 p r q -/ linarith
  have o2 : (s3 n fun q r s => H (z q + z s) r (x · q r s)) = s3 n fun q r s => H (z q + z r) s (x · q r s) := by
    rw [s3_12]; /-> ⊢ (s3 n fun p q r => H (z p + z q) r fun x_1 => x x_1 p r q) = … -/ exact s3_cg fun q _ r _ s _ => by rw [← Hn _ _ (x · q r s)]; congr 1; ext p; /-> q : ℕ;  x✝² : q < n;  r : ℕ;  x✝¹ : r < n;  s : ℕ;  x✝ : s < n;  p : ℕ  ⊢ x p q s r = -x p q r s -/ exact sx.b ..
  have o3 : 0 ≤ s2 n (fun r s => q2 m W fun p q => x p q r s) + 2 * s3 n fun q r s => H 3 q (x · q r s) := by
    rw [s3_01, s3_12]
    --> ⊢ 0 ≤ (s2 n fun r s => q2 m W fun p q => x p q r s) + 2 * s3 n fun p q r => H 3 r fun x_1 => x x_1 r p q
    simp only [s2, s3, mul_sum, ← sum_add_distrib]
    --> ⊢ 0 ≤ ∑ x_1 ∈ range n, ∑ x_2 ∈ range n, ((q2 m W fun p q => x p q x_1 x_2) + ∑ i ∈ range n, 2 * H 3 i fun x_3 => x x_3 i x_1 x_2)
    refine s2_pos fun r s => (two_body (by omega) l (h 3 (by omega) (fun p q => x p q r s) fun _ _ _ => sx.a ..) (hB 3 (by omega)) (hc 3 (by omega)) (by simp [hX])).trans (le_of_eq ?_)
    --> r s : ℕ  ⊢ (long)
    rw [show dl 3 0 = 0 from rfl, zero_mul, zero_div, add_zero, add_assoc, ← sum_add_distrib]; congr 1; refine sum_congr rfl fun q _ => ?_
    --> q : ℕ;  x✝ : q ∈ range n
    --> ⊢ (((q1 m (B 3) fun x_1 => x x_1 q r s) + dl q 0 * q1 m (C 3) fun x_1 => x x_1 q r s) + c 3 / 2 * n1 n fun x_1 => x x_1 q r s) + (((q1 m (B 3) fun q_1 => x q q_1 r s) + dl q 0 * q1 m (C 3) fun q_1 => x q q_1 r s) + c 3 / 2 * n1 n fun q_1 => x q q_1 r s) = 2 * H 3 q fun x_1 => x x_1 q r s
    rw [two_mul]; congr 1; rw [← Hn]; /-> ⊢ … = H 3 q fun p => -x p q r s -/ exact congrArg (H 3 q) (funext fun p => sx.a ..)
  have k1 : s3 n (fun q r s => ν (z r + z s) * (x 0 q r s ^ 2 - dl q 0 * n1 n (x · q r s))) = 0 := by
    rw [s3_01, s3_12]; refine sum_eq_zero fun r _ => sum_eq_zero fun s _ => ?_
    --> r : ℕ;  x✝¹ : r ∈ range n;  s : ℕ;  x✝ : s ∈ range n
    --> ⊢ ∑ r_1 ∈ range n, (fun p q r => ν (z p + z q) * (x 0 r p q ^ 2 - dl r 0 * n1 n fun x_1 => x x_1 r p q)) r s r_1 = 0
    simp [← mul_sum, dl, n0, n1, sx.a 0 _ r s]
  have k2 : s3 n (fun q r s => (2 * dl q 0 - dl r 0 - dl s 0) * n1 n (x · q r s)) = 0 := by
    have a : s4 n (fun p q r s => dl s 0 * x p q r s ^ 2) = s4 n fun p q r s => dl q 0 * x p q r s ^ 2 := by
      rw [s4_fl]; /-> ⊢ (s4 n fun p q r s => dl q 0 * x r s p q ^ 2) = s4 n fun p q r s => dl q 0 * x p q r s ^ 2 -/ exact s4_cg fun p _ q _ r _ s _ => by rw [sx.f, mul_pow, hσ, one_mul]
    have b : s4 n (fun p q r s => dl r 0 * x p q r s ^ 2) = s4 n fun p q r s => dl s 0 * x p q r s ^ 2 := by
      rw [s4_23]; /-> ⊢ (s4 n fun p q r s => dl s 0 * x p q s r ^ 2) = s4 n fun p q r s => dl s 0 * x p q r s ^ 2 -/ exact s4_cg fun p _ q _ r _ s _ => by rw [sx.b, neg_sq]
    rw [← sub_eq_zero] at a b
    --> a : ((s4 n fun p q r s => dl s 0 * x p q r s ^ 2) - s4 n fun p q r s => dl q 0 * x p q r s ^ 2) = 0
    --> b : ((s4 n fun p q r s => dl r 0 * x p q r s ^ 2) - s4 n fun p q r s => dl s 0 * x p q r s ^ 2) = 0
    refine Eq.trans ?_ ((congrArg₂ (fun u v => -(2 * u + v)) a b).trans (by simp))
    --> ⊢ … = -(2 * ((s4 n fun p q r s => dl s 0 * x p q r s ^ 2) - s4 n fun p q r s => dl q 0 * x p q r s ^ 2) + ((s4 n fun p q r s => dl r 0 * x p q r s ^ 2) - s4 n fun p q r s => dl s 0 * x p q r s ^ 2))
    simp only [s4_in, n1]; sums; under; /-> x✝⁶ : x✝⁷ ∈ range n;  x✝⁴ : x✝⁵ ∈ range n;  x✝² : x✝³ ∈ range n;  x✝ : x✝¹ ∈ range n  ⊢ (2 * dl x✝⁷ 0 - dl x✝⁵ 0 - dl x✝³ 0) * x x✝¹ x✝⁷ x✝⁵ x✝³ ^ 2 = -(2 * (dl x✝³ 0 * x x✝¹ x✝⁷ x✝⁵ x✝³ ^ 2 - dl x✝⁷ 0 * x x✝¹ x✝⁷ x✝⁵ x✝³ ^ 2) + (dl x✝⁵ 0 * x x✝¹ x✝⁷ x✝⁵ x✝³ ^ 2 - dl x✝³ 0 * x x✝¹ x✝⁷ x✝⁵ x✝³ ^ 2)) -/ ring
  have k3 : nsing n x = s3 n fun q r s => 4 * dl q 0 * (dl r 0 + dl s 0) * x 1 q r s ^ 2 := by
    have : ∀ s, x 1 0 s 0 ^ 2 = x s 0 1 0 ^ 2 := fun s => by rw [sx.f, mul_pow, hσ, one_mul]
    have t : ∀ s, x 1 0 0 s ^ 2 = x s 0 1 0 ^ 2 := fun s => by rw [sx.b, neg_sq, this]
    simp [s3, dl, n0, mul_add, add_mul, sum_add_distrib, nsing, n1, this, t, ← mul_sum]; /-> ⊢ 8 * ∑ x_1 ∈ range n, x x_1 0 1 0 ^ 2 = 4 * ∑ x_1 ∈ range n, x x_1 0 1 0 ^ 2 + 4 * ∑ x_1 ∈ range n, x x_1 0 1 0 ^ 2 -/ ring
  have fin := s3_pos (n := n) (g := fun q r s => (4 * q1 m F (x · q r s) + c0 * n1 n (x · q r s)) - α * (4 * (n1 n (x · q r s) - x 0 q r s ^ 2 - x 1 q r s ^ 2))
    + β * (4 * dl q 0 * (dl r 0 + dl s 0) * x 1 q r s ^ 2) - 4 * H 3 q (x · q r s) - 4 * H (z q + z s) r (x · q r s) - 4 * H (z q + z r) s (x · q r s)
    + ν (z r + z s) * (x 0 q r s ^ 2 - dl q 0 * n1 n (x · q r s)) + ν 2 * ((2 * dl q 0 - dl r 0 - dl s 0) * n1 n (x · q r s)) - 4 * (dl (z q + (z r + z s)) 0 * q1 m A (x · q r s))) fun q r s => by
      --> q r s : ℕ  ⊢ (long)
      by_cases a : r = 0 ∧ s = 0
      --> a : r = 0 ∧ s = 0  ⊢ (long)
      · simp [a.1, a.2, z2, H, q1, n1, s2]
      --> a : ¬(r = 0 ∧ s = 0)  ⊢ (long)
      obtain ⟨d, e⟩ := hR (z q) (by simp only [z]; split_ifs <;> omega) (z r + z s) (by simp only [z]; /-> ⊢ ((if r = 0 then 1 else 0) + if s = 0 then 1 else 0) < 2 -/ split_ifs <;> omega)
      --> d : 0 ≤ gdiag c0 α c ν (z q) (z r + z s)
      --> e : ∀ (y : ℕ → ℝ), 0 ≤ q1 m (grem F A α β B C ν (gdiag c0 α c ν (z q) (z r + z s)) (z q) (z r + z s)) y
      --> ⊢ (long)
      have e := e (x · q r s)
      --> e : 0 ≤ q1 m (grem F A α β B C ν (gdiag c0 α c ν (z q) (z r + z s)) (z q) (z r + z s)) fun x_1 => x x_1 q r s
      --> ⊢ (long)
      have d := mul_le_mul_of_nonneg_left (n1_le l (x · q r s)) d
      --> d : (gdiag c0 α c ν (z q) (z r + z s) * n1 m fun x_1 => x x_1 q r s) ≤ gdiag c0 α c ν (z q) (z r + z s) * n1 n fun x_1 => x x_1 q r s
      --> ⊢ (long)
      unfold grem at e
      --> e : 0 ≤ q1 m (fun p q_1 => 4 * (F p q_1 - B 3 p q_1 - ↑(z q) * C 3 p q_1 - B (z q) p q_1 - B (z q + (z r + z s)) p q_1 - ↑(z r + z s) * C (z q) p q_1) + (4 * α + ν (z r + z s) + ν 3 * ↑(z q)) * (dl p 0 * dl q_1 0) + (4 * α + 4 * β * ↑(z q) * ↑(z r + z s)) * (dl p 1 * dl q_1 1) + gdiag c0 α c ν (z q) (z r + z s) * dl p q_1 - 4 * dl (z q + (z r + z s)) 0 * A p q_1) fun x_1 => x x_1 q r s
      --> ⊢ (long)
      simp only [q1_add, q1_sub, q1_mul, q1_dl, q1_pt (show 0 < m by omega), q1_pt (show 1 < m by omega)] at e
      have y0 : q = 0 → x 0 q r s = 0 := fun h => h ▸ z1 ..
      simp only [H]
      generalize x 0 q r s = y0 at *; generalize x 1 q r s = y1 at *; generalize (x · q r s) = y at *
      --> y0 : q = 0 → y0✝ = 0;  y1 : ℝ;  y : ℕ → ℝ
      --> d : gdiag c0 α c ν (z q) (z r + z s) * n1 m y ≤ gdiag c0 α c ν (z q) (z r + z s) * n1 n y
      --> e : 0 ≤ 4 * (q1 m F y - q1 m (B 3) y - ↑(z q) * q1 m (C 3) y - q1 m (B (z q)) y - q1 m (B (z q + (z r + z s))) y - ↑(z r + z s) * q1 m (C (z q)) y) + … * y0✝ ^ 2 + … * y1 ^ 2 + gdiag c0 α c ν (z q) (z r + z s) * n1 m y - 4 * dl (z q + (z r + z s)) 0 * q1 m A y
      --> ⊢ (long)
      by_cases hq : q = 0 <;> by_cases hr : r = 0 <;> by_cases hs : s = 0 <;> first | omega | skip
      --> hq : q = 0;  hr : r = 0;  hs : ¬s = 0  ⊢ (long)
      all_goals
        try obtain rfl := ‹q = 0 → _› hq
        simp only [z, dl, gdiag, hq, hr, hs, if_true, if_false, add_zero, zero_add, Nat.reduceAdd, Nat.reduceEqDiff, one_ne_zero, Nat.cast_one, Nat.cast_zero] at e d ⊢; linarith
  have lin : ∀ f g : ℕ → R2, (s3 n (fun q r s => f q r s + g q r s) = s3 n f + s3 n g) := by simp [s3, sum_add_distrib]
  have lin2 : ∀ f g : ℕ → R2, (s3 n (fun q r s => f q r s - g q r s) = s3 n f - s3 n g) := by simp [s3]
  have lin3 : ∀ (c : ℝ) (f : ℕ → R2), (s3 n (fun q r s => c * f q r s) = c * s3 n f) := by simp [s3, mul_sum]
  rw [lin2, lin3 4, lin, lin, lin3 (ν 2), k1, k2, lin2, lin2, lin2, lin, lin2, lin3 α, lin3 β, ← k3, ← nexc, lin3, lin3, lin3] at fin
  --> fin : 0 ≤ ((((s3 n fun q r s => (4 * q1 m F fun x_1 => x x_1 q r s) + c0 * n1 n fun x_1 => x x_1 q r s) - α * nexc n x + β * nsing n x - 4 * s3 n fun q r s => H 3 q fun x_1 => x x_1 q r s) - 4 * s3 n fun q r s => H (z q + z s) r fun x_1 => x x_1 q r s) - 4 * s3 n fun q r s => H (z q + z r) s fun x_1 => x x_1 q r s) + 0 + ν 2 * 0 - 4 * s3 n fun q r s => dl (z q + (z r + z s)) 0 * q1 m A fun x_1 => x x_1 q r s
  unfold gform; /-> ⊢ α * nexc n x - β * nsing n x ≤ ((2 * s2 n fun r s => q2 m W fun p q => x p q r s) + 4 * s2 n fun q s => q2 m W fun p r => x p q r s) + s3 n fun q r s => (4 * q1 m F fun x_1 => x x_1 q r s) + c0 * n1 n fun x_1 => x x_1 q r s -/ linarith

lemma psd_bil {V ι : Type} [AddCommGroup V] [Module ℝ V] (B : V →ₗ[ℝ] V →ₗ[ℝ] ℝ) (hs : ∀ x y, B x y = B y x) (hp : ∀ x, 0 ≤ B x x)
    (S : Finset ι) (A : ι → ι → ℝ) (hA : ∀ y : ι → ℝ, 0 ≤ ∑ p ∈ S, ∑ q ∈ S, y p * A p q * y q) (t : ι → V) :
    0 ≤ ∑ p ∈ S, ∑ q ∈ S, A p q * B (t p) (t q) := by
  classical
  have G : (Matrix.of fun p q : S => B (t p) (t q)).PosSemidef := by
    refine .of_dotProduct_mulVec_nonneg (by ext p q; simp [hs (t q)]) fun y => (hp (∑ p, y p • t p)).trans (le_of_eq ?_)
    --> y : ↥S → ℝ
    --> ⊢ (B (∑ p, y p • t ↑p)) (∑ p, y p • t ↑p) = star y ⬝ᵥ (Matrix.of fun p q => (B (t ↑p)) (t ↑q)).mulVec y
    simp only [dotProduct, Matrix.mulVec, map_sum, LinearMap.sum_apply, map_smul, LinearMap.smul_apply, smul_eq_mul, mul_sum, star_trivial, Matrix.of_apply]
    --> ⊢ ∑ x, ∑ i, y x * (y i * (B (t ↑i)) (t ↑x)) = ∑ i, ∑ i_1, y i * ((B (t ↑i)) (t ↑i_1) * y i_1)
    refine sum_congr rfl fun _ _ => sum_congr (by ext; simp) fun _ _ => ?_; rw [hs]; /-> x✝³ : ↥S;  x✝² : x✝³ ∈ univ;  x✝¹ : ↥S;  x✝ : x✝¹ ∈ univ  ⊢ y x✝³ * (y x✝¹ * (B (t ↑x✝³)) (t ↑x✝¹)) = y x✝³ * ((B (t ↑x✝³)) (t ↑x✝¹) * y x✝¹) -/ ring
  obtain ⟨k, v, e⟩ := Matrix.posSemidef_iff_eq_sum_vecMulVec.1 G
  --> k : ℕ;  v : Fin k → ↥S → ℝ
  --> e : (Matrix.of fun p q => (B (t ↑p)) (t ↑q)) = ∑ i, Matrix.vecMulVec (v i) (star (v i))
  refine (sum_nonneg (s := univ) fun i _ => hA fun p => if h : p ∈ S then v i ⟨p, h⟩ else 0).trans (le_of_eq ?_)
  --> ⊢ (∑ i, ∑ p ∈ S, ∑ q ∈ S, (if h : p ∈ S then v i ⟨p, h⟩ else 0) * A p q * if h : q ∈ S then v i ⟨q, h⟩ else 0) = …
  rw [sum_comm]; refine sum_congr rfl fun p hp => ?_
  --> p : ι;  hp : p ∈ S
  --> ⊢ (∑ x, ∑ q ∈ S, (if h : p ∈ S then v x ⟨p, h⟩ else 0) * A p q * if h : q ∈ S then v x ⟨q, h⟩ else 0) = ∑ q ∈ S, A p q * (B (t p)) (t q)
  rw [sum_comm]; refine sum_congr rfl fun q hq => ?_
  --> q : ι;  hq : q ∈ S  ⊢ (∑ x, …) = A p q * (B (t p)) (t q)
  have := congrFun₂ e ⟨p, hp⟩ ⟨q, hq⟩
  --> this : Matrix.of (fun p q => (B (t ↑p)) (t ↑q)) ⟨p, hp⟩ ⟨q, hq⟩ = (∑ i, Matrix.vecMulVec (v i) (star (v i))) ⟨p, hp⟩ ⟨q, hq⟩
  simp only [Matrix.of_apply, Matrix.sum_apply, Matrix.vecMulVec_apply, star_trivial] at this
  --> this : (B (t p)) (t q) = ∑ c, v c ⟨p, hp⟩ * v c ⟨q, hq⟩
  rw [this, mul_sum]; under; simp only [hp, hq, dite_true]; /-> x✝¹ : Fin k;  x✝ : x✝¹ ∈ univ  ⊢ v x✝¹ ⟨p, ⋯⟩ * A p q * v x✝¹ ⟨q, ⋯⟩ = A p q * (v x✝¹ ⟨p, hp⟩ * v x✝¹ ⟨q, hq⟩) -/ ring

lemma psd_q1 {V : Type} [AddCommGroup V] [Module ℝ V] (B : V →ₗ[ℝ] V →ₗ[ℝ] ℝ) (hs : ∀ x y, B x y = B y x) (hp : ∀ x, 0 ≤ B x x)
    {n : ℕ} {A : R2} (hA : ∀ y, 0 ≤ q1 n A y) (t : ℕ → V) : 0 ≤ ∑ p ∈ range n, ∑ q ∈ range n, A p q * B (t p) (t q) := psd_bil B hs hp (range n) A hA t

theorem rings {V : Type} [AddCommGroup V] [Module ℝ V] (B : V →ₗ[ℝ] V →ₗ[ℝ] ℝ) (hs : ∀ x y, B x y = B y x) (hp : ∀ x, 0 ≤ B x x)
    (n J : ℕ) (t : ℕ → ℕ → V) (s : ℕ → R2) (σ a b c L ν : ℕ → ℝ) (hσ : ∀ j < J, σ j ^ 2 = 1) (sy : ∀ j < J, ∀ p q, s j q p = σ j * s j p q)
    (hL : ∀ y, 0 ≤ q1 J (fun j k => L j * dl j k - (a j * a k + b j * b k + c j * c k) * s2 n fun p q => s j p q * s k p q) y)
    (hν : ∀ y, 0 ≤ q1 n (fun p q => ν p * dl p q - ∑ k ∈ range J, 2 * (a k ^ 2 + b k ^ 2 + c k ^ 2) * ∑ r ∈ range n, s k p r * s k q r) y) :
    let T := fun q r u => ∑ j ∈ range J, (a j * s j r u) • t j q + ∑ j ∈ range J, (b j * s j q u) • t j r + ∑ j ∈ range J, (c j * s j q r) • t j u
    s3 n (fun q r u => B (T q r u) (T q r u)) ≤ ∑ j ∈ range J, ∑ q ∈ range n, (L j + ν q) * B (t j q) (t j q) := by
  intro T
  --> T : ℕ → ℕ → ℕ → V
  --> ⊢ (s3 n fun q r u => (B (T q r u)) (T q r u)) ≤ ∑ j ∈ range J, ∑ q ∈ range n, (L j + ν q) * (B (t j q)) (t j q)
  let P := fun (a : ℕ → ℝ) q r u => ∑ j ∈ range J, (a j * s j r u) • t j q
  let w := fun j k r => ∑ p ∈ range n, s k p r • t j p
  let R := fun a : ℕ → ℝ => ∑ j ∈ range J, ∑ k ∈ range J, ∑ r ∈ range n, a k ^ 2 * B (w j k r) (w j k r)
  have ex : ∀ (N : ℕ) (x y : ℕ → ℝ) (u v : ℕ → V), B (∑ j ∈ range N, x j • u j) (∑ j ∈ range N, y j • v j) = ∑ j ∈ range N, ∑ k ∈ range N, x j * y k * B (u j) (v k) := fun N x y u v => by
    --> N : ℕ;  x y : ℕ → ℝ;  u v : ℕ → V
    --> ⊢ (B (∑ j ∈ range N, x j • u j)) (∑ j ∈ range N, y j • v j) = ∑ j ∈ range N, ∑ k ∈ range N, x j * y k * (B (u j)) (v k)
    rw [map_sum B, LinearMap.sum_apply]; under; rw [map_sum]; under; simp; /-> x✝² : x✝³ ∈ range N;  x✝ : x✝¹ ∈ range N  ⊢ y x✝¹ * (x x✝³ * (B (u x✝³)) (v x✝¹)) = x x✝³ * y x✝¹ * (B (u x✝³)) (v x✝¹) -/ ring
  have sw : ∀ f : ℕ → ℕ → ℝ, ∑ p ∈ range n, ∑ j ∈ range J, f p j = ∑ j ∈ range J, ∑ p ∈ range n, f p j := fun _ => sum_comm
  have ring : ∀ a b, 2 * s3 n (fun q r u => B (P a q r u) (P b r q u)) ≤ R a + R b := fun a b => by
    --> hL : ∀ (y : ℕ → ℝ), 0 ≤ q1 J (fun j k => L j * dl j k - (a✝ j * a✝ k + b✝ j * b✝ k + c j * c k) * s2 n fun p q => s j p q * s k p q) y
    --> hν : ∀ (y : ℕ → ℝ), 0 ≤ q1 n (fun p q => ν p * dl p q - ∑ k ∈ range J, 2 * (a✝ k ^ 2 + b✝ k ^ 2 + c k ^ 2) * ∑ r ∈ range n, s k p r * s k q r) y
    --> ⊢ (2 * s3 n fun q r u => (B (P a q r u)) (P b r q u)) ≤ R a + R b
    have : s3 n (fun q r u => B (P a q r u) (P b r q u)) = ∑ j ∈ range J, ∑ k ∈ range J, ∑ u ∈ range n, a j * b k * B (w j k u) (w k j u) := by
      rw [s3_12, s3_01]; simp only [s3, P, w, ex, sw, mul_sum]; under; /-> x✝⁸ : x✝⁹ ∈ range J;  x✝⁶ : x✝⁷ ∈ range J;  x✝⁴ : x✝⁵ ∈ range n;  x✝² : x✝³ ∈ range n;  x✝ : x✝¹ ∈ range n  ⊢ a x✝⁹ * s x✝⁹ x✝¹ x✝⁵ * (b x✝⁷ * s x✝⁷ x✝³ x✝⁵) * (B (t x✝⁹ x✝³)) (t x✝⁷ x✝¹) = a x✝⁹ * b x✝⁷ * (s x✝⁷ x✝³ x✝⁵ * s x✝⁹ x✝¹ x✝⁵ * (B (t x✝⁹ x✝³)) (t x✝⁷ x✝¹)) -/ ring
    rw [this]; simp only [R]; rw [sum_comm (f := fun j k => ∑ r ∈ range n, a k ^ 2 * _)]; sums
    --> ⊢ ∑ x ∈ range J, ∑ x_1 ∈ range J, ∑ i ∈ range n, 2 * (a x * b x_1 * (B (w x x_1 i)) (w x_1 x i)) ≤ ∑ x ∈ range J, ∑ x_1 ∈ range J, ∑ x_2 ∈ range n, (a x ^ 2 * (B (w x_1 x x_2)) (w x_1 x x_2) + b x_1 ^ 2 * (B (w x x_1 x_2)) (w x x_1 x_2))
    refine s2_le fun j _ k _ => sum_le_sum fun u _ => ?_
    --> j : ℕ;  x✝² : j < J;  k : ℕ;  x✝¹ : k < J;  u : ℕ;  x✝ : u ∈ range n
    --> ⊢ 2 * (a j * b k * (B (w j k u)) (w k j u)) ≤ a j ^ 2 * (B (w k j u)) (w k j u) + b k ^ 2 * (B (w j k u)) (w j k u)
    have := hp (b k • w j k u - a j • w k j u)
    --> this : 0 ≤ (B (b k • w j k u - a j • w k j u)) (b k • w j k u - a j • w k j u)
    simp only [map_sub, map_smul, LinearMap.sub_apply, LinearMap.smul_apply, smul_eq_mul, hs (w k j u) (w j k u)] at this; /-> this : 0 ≤ b k * (b k * (B (w j k u)) (w j k u) - a j * (B (w j k u)) (w k j u)) - a j * (b k * (B (w j k u)) (w k j u) - a j * (B (w k j u)) (w k j u)) -/ linarith
  have Pt : ∀ a q r u, P a q u r = P (fun j => a j * σ j) q r u := fun a q r u => sum_congr rfl fun j hj => by rw [sy j (mem_range.1 hj), mul_assoc]
  have Rt : ∀ a : ℕ → ℝ, R (fun j => a j * σ j) = R a := fun a => s2_cg fun j _ k hk => by simp only [mul_pow, hσ k hk, mul_one]
  have r1 := ring a b
  --> r1 : (2 * s3 n fun q r u => (B (P a q r u)) (P b r q u)) ≤ R a + R b
  have r2 := ring (fun j => a j * σ j) c
  --> r2 : (2 * s3 n fun q r u => (B (P (fun j => a j * σ j) q r u)) (P c r q u)) ≤ (R fun j => a j * σ j) + R c
  have r3 := ring (fun j => b j * σ j) (fun j => c j * σ j)
  --> r3 : (2 * s3 n fun q r u => (B (P (fun j => b j * σ j) q r u)) (P (fun j => c j * σ j) r q u)) ≤ (R fun j => b j * σ j) + R fun j => c j * σ j
  simp only [Rt, ← Pt] at r2 r3
  --> r2 : (2 * s3 n fun q r u => (B (P a q u r)) (P c r q u)) ≤ R a + R c
  --> r3 : (2 * s3 n fun q r u => (B (P b q u r)) (P c r u q)) ≤ R b + R c
  rw [s3_12] at r2; rw [s3_12, s3_01] at r3
  --> r2 : (2 * s3 n fun p q r => (B (P a p q r)) (P c r p q)) ≤ R a + R c
  --> r3 : (2 * s3 n fun p q r => (B (P b q p r)) (P c r p q)) ≤ R b + R c
  have d : s3 n (fun q r u => B (P a q r u) (P a q r u)) + s3 n (fun q r u => B (P b r q u) (P b r q u)) + s3 n (fun q r u => B (P c u q r) (P c u q r))
      ≤ ∑ j ∈ range J, ∑ q ∈ range n, L j * B (t j q) (t j q) := by
    rw [s3_01 n fun q r u => B (P b r q u) _, s3_12 n fun q r u => B (P c u q r) _, s3_01 n fun q u r => B (P c u q r) _, ← sw, ← sub_nonneg]
    --> ⊢ 0 ≤ ∑ p ∈ range n, ∑ j ∈ range J, L j * (B (t j p)) (t j p) - ((… + s3 n fun p q r => (B (P b p q r)) (P b p q r)) + s3 n fun p q r => (B (P c p q r)) (P c p q r))
    simp only [s3]; rw [← sum_add_distrib, ← sum_add_distrib, ← sum_sub_distrib]
    --> ⊢ 0 ≤ ∑ x ∈ range n, (∑ j ∈ range J, L j * (B (t j x)) (t j x) - (∑ x_1 ∈ range n, ∑ x_2 ∈ range n, (B (P a x x_1 x_2)) (P a x x_1 x_2) + ∑ x_1 ∈ range n, ∑ x_2 ∈ range n, (B (P b x x_1 x_2)) (P b x x_1 x_2) + ∑ x_1 ∈ range n, ∑ x_2 ∈ range n, (B (P c x x_1 x_2)) (P c x x_1 x_2)))
    refine sum_nonneg fun q _ => (psd_q1 B hs hp hL (t · q)).trans (le_of_eq ?_)
    --> q : ℕ;  x✝ : q ∈ range n
    --> ⊢ ∑ p ∈ range J, ∑ q_1 ∈ range J, (L p * dl p q_1 - (a p * a q_1 + b p * b q_1 + c p * c q_1) * s2 n fun p_1 q => s p p_1 q * s q_1 p_1 q) * (B (t p q)) (t q_1 q) = ∑ j ∈ range J, L j * (B (t j q)) (t j q) - (∑ x ∈ range n, ∑ x_1 ∈ range n, (B (P a q x x_1)) (P a q x x_1) + ∑ x ∈ range n, ∑ x_1 ∈ range n, (B (P b q x x_1)) (P b q x x_1) + ∑ x ∈ range n, ∑ x_1 ∈ range n, (B (P c q x x_1)) (P c q x x_1))
    simp only [sub_mul, sum_sub_distrib]; congr 1
    --> ⊢ ∑ x ∈ range J, ∑ x_1 ∈ range J, L x * dl x x_1 * (B (t x q)) (t x_1 q) = …
    · simp +contextual [dl, -mem_range]
    --> ⊢ ∑ x ∈ range J, ∑ x_1 ∈ range J, ((a x * a x_1 + b x * b x_1 + c x * c x_1) * s2 n fun p q => s x p q * s x_1 p q) * (B (t x q)) (t x_1 q) = … + …
    · simp only [P, ex, sw]; sums; under; ring
  have g : 2 * (R a + R b + R c) ≤ ∑ j ∈ range J, ∑ q ∈ range n, ν q * B (t j q) (t j q) := by
    simp only [R]; rw [← sum_add_distrib, ← sum_add_distrib, mul_sum]
    --> ⊢ ∑ i ∈ range J, 2 * (∑ k ∈ range J, ∑ r ∈ range n, a k ^ 2 * (B (w i k r)) (w i k r) + ∑ k ∈ range J, ∑ r ∈ range n, b k ^ 2 * (B (w i k r)) (w i k r) + ∑ k ∈ range J, ∑ r ∈ range n, c k ^ 2 * (B (w i k r)) (w i k r)) ≤ …
    refine sum_le_sum fun j _ => sub_nonneg.1 ((psd_q1 B hs hp hν (t j)).trans (le_of_eq ?_))
    --> j : ℕ;  x✝ : j ∈ range J
    --> ⊢ ∑ p ∈ range n, ∑ q ∈ range n, (ν p * dl p q - ∑ k ∈ range J, 2 * (a k ^ 2 + b k ^ 2 + c k ^ 2) * ∑ r ∈ range n, s k p r * s k q r) * (B (t j p)) (t j q) = … - 2 * (∑ k ∈ range J, ∑ r ∈ range n, a k ^ 2 * (B (w j k r)) (w j k r) + ∑ k ∈ range J, ∑ r ∈ range n, b k ^ 2 * (B (w j k r)) (w j k r) + ∑ k ∈ range J, ∑ r ∈ range n, c k ^ 2 * (B (w j k r)) (w j k r))
    simp only [sub_mul, sum_sub_distrib]; congr 1
    --> ⊢ ∑ x ∈ range n, ∑ x_1 ∈ range n, ν x * dl x x_1 * (B (t j x)) (t j x_1) = …
    · simp +contextual [dl, -mem_range]
    --> ⊢ ∑ x ∈ range n, ∑ x_1 ∈ range n, (∑ k ∈ range J, 2 * (a k ^ 2 + b k ^ 2 + c k ^ 2) * ∑ r ∈ range n, s k x r * s k x_1 r) * (B (t j x)) (t j x_1) = …
    · simp only [w, ex]; sums; simp only [sw]; /-> ⊢ ∑ j_1 ∈ range J, ∑ p ∈ range n, ∑ p_1 ∈ range n, ∑ i ∈ range n, 2 * (a j_1 ^ 2 + b j_1 ^ 2 + c j_1 ^ 2) * (s j_1 p i * s j_1 p_1 i) * (B (t j p)) (t j p_1) = ∑ x ∈ range J, ∑ x_1 ∈ range n, ∑ x_2 ∈ range n, ∑ i ∈ range n, 2 * (a x ^ 2 * (s x x_2 x_1 * s x i x_1 * (B (t j x_2)) (t j i)) + b x ^ 2 * (s x x_2 x_1 * s x i x_1 * (B (t j x_2)) (t j i)) + c x ^ 2 * (s x x_2 x_1 * s x i x_1 * (B (t j x_2)) (t j i))) -/ refine sum_congr rfl fun k _ => ((s3_12 n _).trans (s3_01 n _)).trans (s3_cg fun _ _ _ _ _ _ => by ring)
  have e : ∀ q r u, B (T q r u) (T q r u) = B (P a q r u) (P a q r u) + B (P b r q u) (P b r q u) + B (P c u q r) (P c u q r) +
      2 * B (P a q r u) (P b r q u) + 2 * B (P a q r u) (P c u q r) + 2 * B (P b r q u) (P c u q r) := fun q r u => by
    --> q r u : ℕ
    --> ⊢ (B (T q r u)) (T q r u) = (B (P a q r u)) (P a q r u) + (B (P b r q u)) (P b r q u) + (B (P c u q r)) (P c u q r) + 2 * (B (P a q r u)) (P b r q u) + 2 * (B (P a q r u)) (P c u q r) + 2 * (B (P b r q u)) (P c u q r)
    rw [show T q r u = P a q r u + P b r q u + P c u q r from rfl]
    --> ⊢ (B (P a q r u + P b r q u + P c u q r)) (P a q r u + P b r q u + P c u q r) = …
    simp only [map_add, LinearMap.add_apply, hs (P c u q r), hs (P b r q u) (P a q r u)]; /-> ⊢ (B (P a q r u)) (P a q r u) + (B (P a q r u)) (P b r q u) + (B (P a q r u)) (P c u q r) + ((B (P a q r u)) (P b r q u) + (B (P b r q u)) (P b r q u) + (B (P b r q u)) (P c u q r)) + ((B (P a q r u)) (P c u q r) + (B (P b r q u)) (P c u q r) + (B (P c u q r)) (P c u q r)) = … -/ ring
  simp only [e, s3, add_mul, sum_add_distrib, ← mul_sum] at r1 r2 r3 d g ⊢; linarith

end Q
end

noncomputable section
namespace Q
open ComplexConjugate Finset

section
variable {J K L : Type} [Fintype J] [Fintype K] [Fintype L]
lemma pauli3 (F : J → J → J → ℂ) (a : ∀ p q r, F q p r = -F p q r) :
    2 * (∑ p, ∑ q, ∑ r, F p q r * conj (F r q p)).re ≤ (∑ p, ∑ q, ∑ r, F p q r * conj (F p q r)).re := by
  have cy : ∀ f : J → J → J → ℝ, ∑ p, ∑ q, ∑ r, f p q r = ∑ p, ∑ q, ∑ r, f r p q := fun f => sum_comm.trans (sum_congr rfl fun _ _ => sum_comm)
  rw [← sub_nonneg]; simp only [Complex.re_sum]; sums
  --> ⊢ 0 ≤ ∑ x, ∑ x_1, ∑ x_2, ((F x x_1 x_2 * (starRingEnd ℂ) (F x x_1 x_2)).re - 2 * (F x x_1 x_2 * (starRingEnd ℂ) (F x_2 x_1 x)).re)
  generalize hg : (fun p q r => (F p q r * conj (F p q r)).re - 2 * (F p q r * conj (F r q p)).re) = g
  --> g : J → J → J → ℝ
  --> hg : (fun p q r => (F p q r * (starRingEnd ℂ) (F p q r)).re - 2 * (F p q r * (starRingEnd ℂ) (F r q p)).re) = g
  have : 0 ≤ ∑ p, ∑ q, ∑ r, (g p q r + g r p q + g q r p) := sum_nonneg fun p _ => sum_nonneg fun q _ => sum_nonneg fun r _ =>
    (Complex.normSq_nonneg (F p q r + F r p q + F q r p)).trans (le_of_eq (by simp [← hg, a p q r, a q r p, a r p q, Complex.normSq_apply]; /-> p : J;  x✝² : p ∈ univ;  q : J;  x✝¹ : q ∈ univ;  r : J;  x✝ : r ∈ univ  ⊢ (long) -/ ring))
  simp only [sum_add_distrib] at this
  --> this : 0 ≤ ∑ x, ∑ x_1, ∑ x_2, g x x_1 x_2 + ∑ x, ∑ x_1, ∑ x_2, g x_2 x x_1 + ∑ x, ∑ x_1, ∑ x_2, g x_1 x_2 x
  have h : 0 ≤ ∑ p, ∑ q, ∑ r, g p q r := by linarith [cy g, cy fun p q r => g r p q]
  subst hg; exact h
def gg (x y : J → J → K → ℂ) (p r : J) : ℂ := ∑ k, ∑ q, x p q k * conj (y r q k)
lemma pauli4 (t : ℝ) (x y : J → J → K → ℂ) (u v : J → L → ℂ) (hx : ∀ p q k, x q p k = -x p q k) (hy : ∀ p q k, y q p k = -y p q k) :
    let ω := fun (x y : J → J → K → ℂ) (u v : J → L → ℂ) => ∑ p, ∑ r, (gg x y p p * ∑ l, u r l * conj (v r l) - 2 * gg x y p r * ∑ l, u r l * conj (v p l))
    0 ≤ (ω x x u u + t * ω x y u v + t * ω y x v u + t * t * ω y y v v).re := by
  intro ω
  --> ω : (J → J → K → ℂ) → (J → J → K → ℂ) → (J → L → ℂ) → (J → L → ℂ) → ℂ
  --> ⊢ 0 ≤ (ω x x u u + ↑t * ω x y u v + ↑t * ω y x v u + ↑t * ↑t * ω y y v v).re
  have e : ∀ x y u v, ω x y u v = ∑ l, ∑ k, ∑ p, ∑ q, ∑ r, (x p q k * u r l * conj (y p q k * v r l) - 2 * (x p q k * u r l * conj (y r q k * v p l))) := fun x y u v => by
    --> hx : ∀ (p q : J) (k : K), x✝ q p k = -x✝ p q k;  hy : ∀ (p q : J) (k : K), y✝ q p k = -y✝ p q k
    --> ⊢ ω x y u v = ∑ l, ∑ k, ∑ p, ∑ q, ∑ r, (x p q k * u r l * (starRingEnd ℂ) (y p q k * v r l) - 2 * (x p q k * u r l * (starRingEnd ℂ) (y r q k * v p l)))
    simp only [ω, gg]; simp only [mul_sum (ι := L)]; sums
    --> ⊢ ∑ x_1, ∑ x_2, ∑ x_3, ∑ x_4, ∑ x_5, (x x_1 x_5 x_4 * (starRingEnd ℂ) (y x_1 x_5 x_4) * (u x_2 x_3 * (starRingEnd ℂ) (v x_2 x_3)) - 2 * (x x_1 x_5 x_4 * (starRingEnd ℂ) (y x_2 x_5 x_4)) * (u x_2 x_3 * (starRingEnd ℂ) (v x_1 x_3))) = …
    have a : ∀ f : J → L → ℂ, ∑ p, ∑ l, f p l = ∑ l, ∑ p, f p l := fun _ => sum_comm
    have b : ∀ f : J → K → ℂ, ∑ p, ∑ l, f p l = ∑ l, ∑ p, f p l := fun _ => sum_comm
    simp only [a, b]; refine sum_congr rfl fun _ _ => sum_congr rfl fun _ _ => sum_congr rfl fun _ _ => ?_
    --> hx : ∀ (p q : J) (k : K), x✝⁶ q p k = -x✝⁶ p q k;  x✝⁵ : L;  x✝⁴ : x✝⁵ ∈ univ;  x✝³ : K
    --> x✝² : x✝³ ∈ univ;  x✝¹ : J;  x✝ : x✝¹ ∈ univ
    --> ⊢ ∑ p, ∑ x_1, (x x✝¹ x_1 x✝³ * (starRingEnd ℂ) (y x✝¹ x_1 x✝³) * (u p x✝⁵ * (starRingEnd ℂ) (v p x✝⁵)) - 2 * (x x✝¹ x_1 x✝³ * (starRingEnd ℂ) (y p x_1 x✝³)) * (u p x✝⁵ * (starRingEnd ℂ) (v x✝¹ x✝⁵))) = ∑ q, ∑ r, (x x✝¹ q x✝³ * u r x✝⁵ * (starRingEnd ℂ) (y x✝¹ q x✝³ * v r x✝⁵) - 2 * (x x✝¹ q x✝³ * u r x✝⁵ * (starRingEnd ℂ) (y r q x✝³ * v x✝¹ x✝⁵)))
    rw [sum_comm]; under; simp only [map_mul]; ring
  refine (sum_nonneg (s := univ) fun l _ => sum_nonneg (s := univ) fun k _ => sub_nonneg.2
    (pauli3 (fun p q r => x p q k * u r l + t * (y p q k * v r l)) fun p q r => by rw [hx, hy]; ring)).trans (le_of_eq ?_)
  --> ⊢ ∑ i, ∑ i_1, ((∑ p, ∑ q, ∑ r, (x p q i_1 * u r i + ↑t * (y p q i_1 * v r i)) * (starRingEnd ℂ) (x p q i_1 * u r i + ↑t * (y p q i_1 * v r i))).re - 2 * (∑ p, ∑ q, ∑ r, (x p q i_1 * u r i + ↑t * (y p q i_1 * v r i)) * (starRingEnd ℂ) (x r q i_1 * u p i + ↑t * (y r q i_1 * v p i))).re) = …
  have two : ∀ z : ℂ, 2 * z.re = (2 * z).re := by simp
  simp only [two, ← Complex.sub_re, ← Complex.re_sum, e]; congr 1; sums; under
  --> x✝⁹ : L;  x✝⁸ : x✝⁹ ∈ univ;  x✝⁷ : K;  x✝⁶ : x✝⁷ ∈ univ;  x✝⁵ : J;  x✝⁴ : x✝⁵ ∈ univ;  x✝³ : J
  --> x✝² : x✝³ ∈ univ;  x✝¹ : J;  x✝ : x✝¹ ∈ univ  ⊢ (long)
  simp only [map_add, map_mul, Complex.conj_ofReal]; ring
end

def G (n : ℕ) (x y : C4) (p r : ℕ) : ℂ := s3 n fun q a b => x p q a b * conj (y r q a b)
lemma G_eq (n) (x y : C4) (p r : Fin n) : gg (fun (p q : Fin n) (k : Fin n × Fin n) => x p q k.1 k.2) (fun p q k => y p q k.1 k.2) p r = G n x y p r := by
  rw [gg, sum_comm]; /-> ⊢ ∑ y_1, ∑ x_1, x ↑p ↑y_1 ↑x_1.1 ↑x_1.2 * (starRingEnd ℂ) (y ↑r ↑y_1 ↑x_1.1 ↑x_1.2) = G n x y ↑p ↑r -/ simp only [G, s3, sum_range, Fintype.sum_prod_type]
lemma G_conj (n x y p r) : conj (G n x y p r) = G n y x r p := by simp [G, s3, mul_comm]
lemma G_addl (n x y z p r) : G n (x + y) z p r = G n x z p r + G n y z p r := by simp [G, s3, add_mul, sum_add_distrib]
lemma G_addr (n x y z p r) : G n z (x + y) p r = G n z x p r + G n z y p r := by simp [G, s3, mul_add, sum_add_distrib]
lemma G_sml (n) (t : ℝ) (x z p r) : G n (t • x) z p r = t * G n x z p r := by simp [G, s3, mul_sum, mul_assoc]
lemma G_smr (n) (t : ℝ) (x z p r) : G n z (t • x) p r = t * G n z x p r := by rw [← G_conj, G_sml, map_mul, G_conj, Complex.conj_ofReal]
def tG (n : ℕ) (x y : C4) : ℂ := ∑ p ∈ range n, G n x y p p
lemma tG_conj (n x y) : conj (tG n x y) = tG n y x := by simp only [tG, map_sum, G_conj]
def nC (n : ℕ) (x : C4) : ℝ := s4 n fun p q r s => ‖x p q r s‖ ^ 2
lemma tG_self (n x) : tG n x x = nC n x := by simp [tG, G, nC, s3, s4, Complex.mul_conj']
lemma nC_pos (n x) : 0 ≤ nC n x := s4_pos fun _ _ _ _ => sq_nonneg _
lemma nC_lin (n) (a b : ℝ) (x y) : nC n (a • x + b • y) = a ^ 2 * nC n x + 2 * a * b * (tG n y x).re + b ^ 2 * nC n y := by
  have : tG n (a • x + b • y) (a • x + b • y) = a * a * tG n x x + a * b * (tG n y x + conj (tG n y x)) + b * b * tG n y y := by
    rw [tG_conj]; simp only [tG, G_addl, G_addr, G_sml, G_smr]; sums; under; /-> x✝ : x✝¹ ∈ range n  ⊢ ↑a * (↑a * G n x x x✝¹ x✝¹ + ↑b * G n y x x✝¹ x✝¹) + ↑b * (↑a * G n x y x✝¹ x✝¹ + ↑b * G n y y x✝¹ x✝¹) = ↑a * ↑a * G n x x x✝¹ x✝¹ + ↑a * ↑b * (G n y x x✝¹ x✝¹ + G n x y x✝¹ x✝¹) + ↑b * ↑b * G n y y x✝¹ x✝¹ -/ ring
  have := congrArg Complex.re this
  --> this : (tG n (a • x + b • y) (a • x + b • y)).re = (… + ↑b * ↑b * tG n y y).re
  simp [tG_self] at this; /-> this : nC n (a • x + b • y) = a * a * nC n x + a * b * ((tG n y x).re + (tG n y x).re) + b * b * nC n y -/ linarith
def Om (n : ℕ) (x y u v : C4) : ℂ := 8 * (tG n x y * tG n u v) - 16 * s2 n fun p r => G n x y p r * G n u v r p
def UU (n : ℕ) (x : C4) : ℝ := 8 * nC n x ^ 2 - 16 * s2 n fun p r => ‖G n x x p r‖ ^ 2
lemma Om_self (n x) : Om n x x x x = UU n x := by
  have : ∀ p r, G n x x p r * G n x x r p = (‖G n x x p r‖ : ℂ) ^ 2 := fun p r => by rw [← Complex.mul_conj', G_conj]
  simp only [Om, UU, tG_self, this, s2]; push_cast; /-> ⊢ 8 * (↑(nC n x) * ↑(nC n x)) - 16 * ∑ x_1 ∈ range n, ∑ x_2 ∈ range n, ↑‖G n x x x_1 x_2‖ ^ 2 = 8 * ↑(nC n x) ^ 2 - 16 * ∑ x_1 ∈ range n, ∑ x_2 ∈ range n, ↑‖G n x x x_1 x_2‖ ^ 2 -/ ring
lemma om_pos (n) (t : ℝ) {x y : C4} (hx : Sym 1 x) (hy : Sym 1 y) : 0 ≤ UU n x + 2 * t * (Om n y x y x).re + t ^ 2 * UU n y := by
  have := pauli4 t (fun (p q : Fin n) (k : Fin n × Fin n) => x p q k.1 k.2) (fun p q k => y p q k.1 k.2)
    (fun p (l : Fin n × Fin n × Fin n) => x p l.1 l.2.1 l.2.2) (fun p l => y p l.1 l.2.1 l.2.2) (fun _ _ _ => hx.a ..) (fun _ _ _ => hy.a ..)
  have e1 : ∀ (x y : C4) p r, ∑ l : Fin n × Fin n × Fin n, x p l.1 l.2.1 l.2.2 * conj (y r l.1 l.2.1 l.2.2) = G n x y p r := fun x y p r => by
    --> hx : Sym 1 x✝;  hy : Sym 1 y✝;  p r : ℕ
    --> ⊢ ∑ l, x p ↑l.1 ↑l.2.1 ↑l.2.2 * (starRingEnd ℂ) (y r ↑l.1 ↑l.2.1 ↑l.2.2) = G n x y p r
    simp only [G, s3, sum_range, Fintype.sum_prod_type]
  have e2 : ∀ x y : C4, ∑ p : Fin n, ∑ r : Fin n, (G n x y p p * G n x y r r - 2 * G n x y p r * G n x y r p) = Om n x y x y / 8 := fun x y => by
    --> hx : Sym 1 x✝;  hy : Sym 1 y✝
    --> ⊢ ∑ p, ∑ r, (G n x y ↑p ↑p * G n x y ↑r ↑r - 2 * G n x y ↑p ↑r * G n x y ↑r ↑p) = Om n x y x y / 8
    rw [Om, tG, sum_mul_sum]; simp only [s2, sum_range]; sums; under; /-> hx : Sym 1 x✝⁴;  x✝³ : Fin n;  x✝² : x✝³ ∈ univ;  x✝¹ : Fin n;  x✝ : x✝¹ ∈ univ  ⊢ G n x y ↑x✝³ ↑x✝³ * G n x y ↑x✝¹ ↑x✝¹ - 2 * G n x y ↑x✝³ ↑x✝¹ * G n x y ↑x✝¹ ↑x✝³ = (8 * (G n x y ↑x✝³ ↑x✝³ * G n x y ↑x✝¹ ↑x✝¹) - 16 * (G n x y ↑x✝³ ↑x✝¹ * G n x y ↑x✝¹ ↑x✝³)) / 8 -/ ring
  have e3 : Om n x y x y = conj (Om n y x y x) := by
    simp only [Om, s2, map_sub, map_mul, map_sum, tG_conj, G_conj, map_ofNat]; /-> ⊢ 8 * (tG n x y * tG n x y) - 16 * ∑ x_1 ∈ range n, ∑ x_2 ∈ range n, G n x y x_1 x_2 * G n x y x_2 x_1 = 8 * (tG n x y * tG n x y) - 16 * ∑ x_1 ∈ range n, ∑ x_2 ∈ range n, G n x y x_2 x_1 * G n x y x_1 x_2 -/ rw [sum_comm]
  simp only [G_eq, e1, e2] at this
  --> this : 0 ≤ (Om n x x x x / 8 + ↑t * (Om n x y x y / 8) + ↑t * (Om n y x y x / 8) + ↑t * ↑t * (Om n y y y y / 8)).re
  rw [Om_self, Om_self, e3] at this; simp at this; /-> this : 0 ≤ UU n x / 8 + t * ((Om n y x y x).re / 8) + t * ((Om n y x y x).re / 8) + t * t * (UU n y / 8) -/ linarith
lemma pauli1 (n) {x : C4} (hx : Sym 1 x) (h : ℕ → ℂ) : 0 ≤ (s2 n fun p r => conj (h p) * G n x x p r * h r).re ∧
    2 * (s2 n fun p r => conj (h p) * G n x x p r * h r).re ≤ nC n x * ∑ p ∈ range n, ‖h p‖ ^ 2 := by
  constructor
  --> ⊢ 0 ≤ (s2 n fun p r => (starRingEnd ℂ) (h p) * G n x x p r * h r).re
  · have : (s2 n fun p r => conj (h p) * G n x x p r * h r) = ∑ l : Fin n × Fin n × Fin n, (∑ p ∈ range n, conj (h p) * x p l.1 l.2.1 l.2.2) * conj (∑ p ∈ range n, conj (h p) * x p l.1 l.2.1 l.2.2) := by
      simp only [map_sum, sum_mul_sum, s2]; rw [sum_comm (s := univ)]; refine sum_congr rfl fun p _ => ?_
      --> p : ℕ;  x✝ : p ∈ range n
      --> ⊢ ∑ x_1 ∈ range n, (starRingEnd ℂ) (h p) * G n x x p x_1 * h x_1 = ∑ x_1, ∑ j ∈ range n, (starRingEnd ℂ) (h p) * x p ↑x_1.1 ↑x_1.2.1 ↑x_1.2.2 * (starRingEnd ℂ) ((starRingEnd ℂ) (h j) * x j ↑x_1.1 ↑x_1.2.1 ↑x_1.2.2)
      rw [sum_comm (s := univ)]; refine sum_congr rfl fun r _ => ?_
      --> r : ℕ;  x✝ : r ∈ range n
      --> ⊢ (starRingEnd ℂ) (h p) * G n x x p r * h r = ∑ x_1, … * (starRingEnd ℂ) ((starRingEnd ℂ) (h r) * x r ↑x_1.1 ↑x_1.2.1 ↑x_1.2.2)
      simp only [G, s3, sum_range, Fintype.sum_prod_type]; sums; under; simp; /-> x✝⁵ : Fin n;  x✝⁴ : x✝⁵ ∈ univ;  x✝³ : Fin n;  x✝² : x✝³ ∈ univ;  x✝¹ : Fin n;  x✝ : x✝¹ ∈ univ  ⊢ (starRingEnd ℂ) (h p) * (x p ↑x✝⁵ ↑x✝³ ↑x✝¹ * (starRingEnd ℂ) (x r ↑x✝⁵ ↑x✝³ ↑x✝¹)) * h r = (starRingEnd ℂ) (h p) * x p ↑x✝⁵ ↑x✝³ ↑x✝¹ * (h r * (starRingEnd ℂ) (x r ↑x✝⁵ ↑x✝³ ↑x✝¹)) -/ ring
    rw [this, Complex.re_sum]; /-> ⊢ 0 ≤ ∑ i, ((∑ p ∈ range n, (starRingEnd ℂ) (h p) * x p ↑i.1 ↑i.2.1 ↑i.2.2) * (starRingEnd ℂ) (∑ p ∈ range n, (starRingEnd ℂ) (h p) * x p ↑i.1 ↑i.2.1 ↑i.2.2)).re -/ exact sum_nonneg fun _ _ => by rw [Complex.mul_conj]; /-> x✝¹ : Fin n × Fin n × Fin n;  x✝ : x✝¹ ∈ univ  ⊢ 0 ≤ (↑(Complex.normSq (∑ p ∈ range n, (starRingEnd ℂ) (h p) * x p ↑x✝¹.1 ↑x✝¹.2.1 ↑x✝¹.2.2))).re -/ exact Complex.normSq_nonneg _
  --> ⊢ 2 * (s2 n fun p r => (starRingEnd ℂ) (h p) * G n x x p r * h r).re ≤ nC n x * ∑ p ∈ range n, ‖h p‖ ^ 2
  have := pauli4 0 (fun (p q : Fin n) (k : Fin n × Fin n) => x p q k.1 k.2) (fun p q k => x p q k.1 k.2) (fun p (_ : Unit) => h p) 0 (fun _ _ _ => hx.a ..) (fun _ _ _ => hx.a ..)
  simp only [G_eq, Complex.ofReal_zero, zero_mul, add_zero, Fintype.sum_unique] at this
  --> this : 0 ≤ (∑ x_1, ∑ x_2, (G n x x ↑x_1 ↑x_1 * (h ↑x_2 * (starRingEnd ℂ) (h ↑x_2)) - 2 * G n x x ↑x_1 ↑x_2 * (h ↑x_2 * (starRingEnd ℂ) (h ↑x_1)))).re
  rw [← sub_nonneg, ← Complex.ofReal_re (nC n x * _), show ∀ z : ℂ, 2 * z.re = (2 * z).re by simp, ← Complex.sub_re]
  --> ⊢ 0 ≤ (↑(nC n x * ∑ p ∈ range n, ‖h p‖ ^ 2) - 2 * s2 n fun p r => (starRingEnd ℂ) (h p) * G n x x p r * h r).re
  refine this.trans (le_of_eq (congrArg _ ?_))
  --> ⊢ ∑ x_1, ∑ x_2, (G n x x ↑x_1 ↑x_1 * (h ↑x_2 * (starRingEnd ℂ) (h ↑x_2)) - 2 * G n x x ↑x_1 ↑x_2 * (h ↑x_2 * (starRingEnd ℂ) (h ↑x_1))) = … - …
  push_cast; rw [← tG_self, tG, sum_mul_sum]; simp only [s2, sum_range, ← Complex.mul_conj']; sums; under; /-> x✝³ : Fin n;  x✝² : x✝³ ∈ univ;  x✝¹ : Fin n;  x✝ : x✝¹ ∈ univ  ⊢ G n x x ↑x✝³ ↑x✝³ * (h ↑x✝¹ * (starRingEnd ℂ) (h ↑x✝¹)) - 2 * G n x x ↑x✝³ ↑x✝¹ * (h ↑x✝¹ * (starRingEnd ℂ) (h ↑x✝³)) = G n x x ↑x✝³ ↑x✝³ * (h ↑x✝¹ * (starRingEnd ℂ) (h ↑x✝¹)) - 2 * ((starRingEnd ℂ) (h ↑x✝³) * G n x x ↑x✝³ ↑x✝¹ * h ↑x✝¹) -/ ring

lemma Sym.add {K : Type} [CommRing K] {σ : K} {x y} (a : Sym σ x) (b : Sym σ y) : Sym σ (x + y) :=
  ⟨fun p q r s => by simp only [Pi.add_apply]; rw [a.a, b.a]; ring, fun p q r s => by simp only [Pi.add_apply]; rw [a.b, b.b]; ring, fun p q r s => by simp only [Pi.add_apply]; rw [a.f, b.f]; /-> ⊢ σ * x p q r s + σ * y p q r s = σ * (x p q r s + y p q r s) -/ ring⟩
lemma Sym.mul {K : Type} [CommRing K] {σ : K} {x} (a : Sym σ x) (c : K) : Sym σ fun p q r s => c * x p q r s :=
  ⟨fun p q r s => by rw [a.a]; ring, fun p q r s => by rw [a.b]; ring, fun p q r s => by rw [a.f]; /-> ⊢ c * (σ * x p q r s) = σ * (c * x p q r s) -/ ring⟩
lemma Sym.sub {K : Type} [CommRing K] {σ : K} {x y} (a : Sym σ x) (b : Sym σ y) : Sym σ (x - y) := by
  convert a.add (b.mul (-1)) using 1; ext; /-> x✝³ x✝² x✝¹ x✝ : ℕ  ⊢ (x - y) x✝³ x✝² x✝¹ x✝ = (x + fun p q r s => -1 * y p q r s) x✝³ x✝² x✝¹ x✝ -/ simp [sub_eq_add_neg]
lemma Sym.smul {σ} {x : C4} (a : Sym σ x) (c : ℝ) : Sym σ (c • x) := by
  rw [show c • x = fun p q r s => c * x p q r s by ext; simp]; /-> ⊢ Sym σ fun p q r s => ↑c * x p q r s -/ exact a.mul _
def cx (x : R4) : C4 := fun p q r s => x p q r s
def rE (x : C4) : R4 := fun p q r s => (x p q r s).re
def iM (x : C4) : R4 := fun p q r s => (x p q r s).im
lemma Sym.cx {x : R4} (a : Sym 1 x) : Sym 1 (cx x) :=
  ⟨fun p q r s => by unfold Q.cx; rw [a.a]; simp, fun p q r s => by unfold Q.cx; rw [a.b]; simp, fun p q r s => by unfold Q.cx; rw [a.f]; /-> ⊢ ↑(1 * x p q r s) = 1 * ↑(x p q r s) -/ simp⟩
lemma Sym.re {σ : ℝ} {x : C4} (a : Sym (σ : ℂ) x) : Sym σ (rE x) :=
  ⟨fun p q r s => by unfold rE; rw [a.a]; simp, fun p q r s => by unfold rE; rw [a.b]; simp, fun p q r s => by unfold rE; rw [a.f]; /-> ⊢ (↑σ * x p q r s).re = σ * (x p q r s).re -/ simp⟩
lemma Sym.im {σ : ℝ} {x : C4} (a : Sym (σ : ℂ) x) : Sym σ (iM x) :=
  ⟨fun p q r s => by unfold iM; rw [a.a]; simp, fun p q r s => by unfold iM; rw [a.b]; simp, fun p q r s => by unfold iM; rw [a.f]; /-> ⊢ (↑σ * x p q r s).im = σ * (x p q r s).im -/ simp⟩
lemma nrm2 (z : ℂ) : ‖z‖ ^ 2 = z.re ^ 2 + z.im ^ 2 := by rw [Complex.sq_norm, Complex.normSq_apply]; ring
def nR (n : ℕ) (x : R4) : ℝ := s4 n fun p q r s => x p q r s ^ 2
def dot (n : ℕ) (x y : R4) : ℝ := s4 n fun p q r s => x p q r s * y p q r s
lemma nC_eq (n x) : nC n x = nR n (rE x) + nR n (iM x) := by simp only [nC, nR, nrm2, rE, iM]; /-> ⊢ (s4 n fun p q r s => (x p q r s).re ^ 2 + (x p q r s).im ^ 2) = (s4 n fun p q r s => (x p q r s).re ^ 2) + s4 n fun p q r s => (x p q r s).im ^ 2 -/ sums
lemma nR_pos (n x) : 0 ≤ nR n x := s4_pos fun _ _ _ _ => sq_nonneg _
lemma dot_sq (n x y) : dot n x y ^ 2 ≤ nR n x * nR n y := by
  simpa only [sum_product, dot, nR, s4] using sum_mul_sq_le_sq_mul_sq (range n ×ˢ range n ×ˢ range n ×ˢ range n) (fun i => x i.1 i.2.1 i.2.2.1 i.2.2.2) (fun i => y i.1 i.2.1 i.2.2.1 i.2.2.2)
def w01 (p q : ℕ) : ℝ := dl p 0 * dl q 1 - dl p 1 * dl q 0
def det0 : R4 := fun p q r s => w01 p q * w01 r s
lemma det0_sym : Sym 1 det0 := by constructor <;> intros <;> unfold det0 w01 <;> ring
lemma det0_supp : Supp 2 det0 := fun p q r s h => by
  --> ⊢ det0 p q r s = 0
  have : ∀ p q, ¬(p < 2 ∧ q < 2) → w01 p q = 0 := fun p q h => by unfold w01 dl; /-> h✝ : ¬(p✝ < 2 ∧ q✝ < 2 ∧ r < 2 ∧ s < 2);  h : ¬(p < 2 ∧ q < 2)  ⊢ (((if p = 0 then 1 else 0) * if q = 1 then 1 else 0) - (if p = 1 then 1 else 0) * if q = 0 then 1 else 0) = 0 -/ split_ifs <;> first | omega | simp
  by_cases a : p < 2 ∧ q < 2
  --> a : p < 2 ∧ q < 2
  · simp [det0, this r s (by omega)]
  --> a : ¬(p < 2 ∧ q < 2)
  · simp [det0, this p q a]
lemma det0_dot {n} (h : 2 ≤ n) {σ} {x : R4} (a : Sym σ x) : dot n det0 x = 4 * x 0 1 0 1 := by
  rw [dot, s4_sub h fun p q r s k => by simp [det0_supp p q r s k]]
  --> ⊢ (s4 2 fun p q r s => det0 p q r s * x p q r s) = 4 * x 0 1 0 1
  simp [s4, sum_range_succ, det0, w01, dl, a.a 0 1, a.b 0 1 0 1]; /-> ⊢ x 0 1 0 1 + x 0 1 0 1 + (x 0 1 0 1 + x 0 1 0 1) = 4 * x 0 1 0 1 -/ ring
lemma perp {n} (h : 2 ≤ n) {x : R4} (a : Sym 1 x) : nR n (x - fun p q r s => x 0 1 0 1 * det0 p q r s) = nR n x - 4 * x 0 1 0 1 ^ 2 := by
  trans nR n x - 2 * x 0 1 0 1 * dot n det0 x + x 0 1 0 1 ^ 2 * dot n det0 det0
  --> ⊢ … = nR n x - 2 * x 0 1 0 1 * dot n det0 x + x 0 1 0 1 ^ 2 * dot n det0 det0
  · simp only [nR, dot, Pi.sub_apply]; sums; under; /-> x✝⁶ : x✝⁷ ∈ range n;  x✝⁴ : x✝⁵ ∈ range n;  x✝² : x✝³ ∈ range n;  x✝ : x✝¹ ∈ range n  ⊢ (x x✝⁷ x✝⁵ x✝³ x✝¹ - x 0 1 0 1 * det0 x✝⁷ x✝⁵ x✝³ x✝¹) ^ 2 = x x✝⁷ x✝⁵ x✝³ x✝¹ ^ 2 - 2 * x 0 1 0 1 * (det0 x✝⁷ x✝⁵ x✝³ x✝¹ * x x✝⁷ x✝⁵ x✝³ x✝¹) + x 0 1 0 1 ^ 2 * (det0 x✝⁷ x✝⁵ x✝³ x✝¹ * det0 x✝⁷ x✝⁵ x✝³ x✝¹) -/ ring
  --> ⊢ nR n x - 2 * x 0 1 0 1 * dot n det0 x + x 0 1 0 1 ^ 2 * dot n det0 det0 = nR n x - 4 * x 0 1 0 1 ^ 2
  · rw [det0_dot h a, det0_dot h det0_sym]; simp [det0, w01, dl]; /-> ⊢ nR n x - 2 * x 0 1 0 1 * (4 * x 0 1 0 1) + x 0 1 0 1 ^ 2 * 4 = nR n x - 4 * x 0 1 0 1 ^ 2 -/ ring
lemma dot_perp {n} (h : 2 ≤ n) {x y : R4} (a : Sym 1 x) (b : Sym 1 y) (y0 : y 0 1 0 1 = 0) : dot n x y ^ 2 ≤ (nR n x - 4 * x 0 1 0 1 ^ 2) * nR n y := by
  rw [← perp h a]; refine le_trans (le_of_eq ?_) (dot_sq ..); congr 1
  --> ⊢ dot n x y = dot n (x - fun p q r s => x 0 1 0 1 * det0 p q r s) y
  trans dot n x y - x 0 1 0 1 * dot n det0 y
  --> ⊢ dot n x y = dot n x y - x 0 1 0 1 * dot n det0 y
  · simp [det0_dot h b, y0]
  --> ⊢ dot n x y - x 0 1 0 1 * dot n det0 y = dot n (x - fun p q r s => x 0 1 0 1 * det0 p q r s) y
  · simp only [dot, Pi.sub_apply]; sums; under; /-> x✝⁶ : x✝⁷ ∈ range n;  x✝⁴ : x✝⁵ ∈ range n;  x✝² : x✝³ ∈ range n;  x✝ : x✝¹ ∈ range n  ⊢ x x✝⁷ x✝⁵ x✝³ x✝¹ * y x✝⁷ x✝⁵ x✝³ x✝¹ - x 0 1 0 1 * (det0 x✝⁷ x✝⁵ x✝³ x✝¹ * y x✝⁷ x✝⁵ x✝³ x✝¹) = (x x✝⁷ x✝⁵ x✝³ x✝¹ - x 0 1 0 1 * det0 x✝⁷ x✝⁵ x✝³ x✝¹) * y x✝⁷ x✝⁵ x✝³ x✝¹ -/ ring
lemma nexc_eq {n} (h : 2 ≤ n) {σ : ℝ} (hσ : σ ^ 2 = 1) {x : R4} (a : Sym σ x) :
    nexc n x = s4 n fun p q r s => (4 - (dl p 0 + dl p 1) - (dl q 0 + dl q 1) - (dl r 0 + dl r 1) - (dl s 0 + dl s 1)) * x p q r s ^ 2 := by
  let w := fun p => dl p 0 + dl p 1
  have e0 : nexc n x = s4 n fun p q r s => 4 * (x p q r s ^ 2 - w p * x p q r s ^ 2) := by
    rw [s4_in]; refine s3_cg fun q _ r _ s _ => ?_
    --> q : ℕ;  x✝² : q < n;  r : ℕ;  x✝¹ : r < n;  s : ℕ;  x✝ : s < n
    --> ⊢ 4 * ((n1 n fun x_1 => x x_1 q r s) - x 0 q r s ^ 2 - x 1 q r s ^ 2) = ∑ p ∈ range n, …
    simp [← mul_sum, w, dl, n1, add_mul, sum_add_distrib, show 0 < n by omega, show 1 < n by omega]; /-> ⊢ ∑ x_1 ∈ range n, x x_1 q r s ^ 2 - x 0 q r s ^ 2 - x 1 q r s ^ 2 = ∑ x_1 ∈ range n, x x_1 q r s ^ 2 - (x 0 q r s ^ 2 + x 1 q r s ^ 2) -/ ring
  have e1 := e0.trans (s4_01 ..); have e2 := e0.trans (s4_fl ..); have e3 := e1.trans (s4_fl ..)
  --> e1 : nexc n x = s4 n fun p q r s => 4 * (x q p r s ^ 2 - w q * x q p r s ^ 2)
  --> e2 : nexc n x = s4 n fun p q r s => 4 * (x r s p q ^ 2 - w r * x r s p q ^ 2)
  --> e3 : nexc n x = s4 n fun p q r s => 4 * (x s r p q ^ 2 - w s * x s r p q ^ 2)
  have : ∀ {a b c d e : ℝ}, a = b → a = c → a = d → a = e → a = (b + c + d + e) / 4 := by intros; /-> a✝³ : a✝⁴ = b✝;  a✝² : a✝⁴ = c✝;  a✝¹ : a✝⁴ = d✝;  a✝ : a✝⁴ = e✝  ⊢ a✝⁴ = (b✝ + c✝ + d✝ + e✝) / 4 -/ linarith
  rw [this e0 e1 e2 e3]; sums; refine s4_cg fun p _ q _ r _ s _ => ?_
  --> p : ℕ;  x✝³ : p < n;  q : ℕ;  x✝² : q < n;  r : ℕ;  x✝¹ : r < n;  s : ℕ;  x✝ : s < n
  --> ⊢ (4 * (x p q r s ^ 2 - w p * x p q r s ^ 2) + 4 * (x q p r s ^ 2 - w q * x q p r s ^ 2) + 4 * (x r s p q ^ 2 - w r * x r s p q ^ 2) + 4 * (x s r p q ^ 2 - w s * x s r p q ^ 2)) / 4 = …
  rw [a.a p q, a.a r s, a.f p q r s]; simp only [neg_sq, mul_pow, hσ, w]; /-> ⊢ (4 * (x p q r s ^ 2 - (dl p 0 + dl p 1) * x p q r s ^ 2) + 4 * (x p q r s ^ 2 - (dl q 0 + dl q 1) * x p q r s ^ 2) + 4 * (1 * x p q r s ^ 2 - (dl r 0 + dl r 1) * (1 * x p q r s ^ 2)) + 4 * (1 * x p q r s ^ 2 - (dl s 0 + dl s 1) * (1 * x p q r s ^ 2))) / 4 = … -/ ring
lemma nR_le {n} (h : 2 ≤ n) {σ : ℝ} (hσ : σ ^ 2 = 1) {x : R4} (a : Sym σ x) (x0 : x 0 1 0 1 = 0) : nR n x ≤ nexc n x ∧ nsing n x ≤ nexc n x ∧ 0 ≤ nsing n x := by
  have z1 : ∀ p r s, x p p r s = 0 := fun p r s => by linarith [a.a p p r s]
  have z2 : ∀ p q r, x p q r r = 0 := fun p q r => by linarith [a.b p q r r]
  refine ⟨?_, ?_, by unfold nsing n1; /-> ⊢ 0 ≤ 8 * ∑ p ∈ range n, (fun x_1 => x x_1 0 1 0) p ^ 2 -/ positivity⟩
  --> ⊢ nR n x ≤ nexc n x
  · rw [nexc_eq h hσ a]; refine s4_le fun p q r s => ?_
    --> p q r s : ℕ
    --> ⊢ x p q r s ^ 2 ≤ (4 - (dl p 0 + dl p 1) - (dl q 0 + dl q 1) - (dl r 0 + dl r 1) - (dl s 0 + dl s 1)) * x p q r s ^ 2
    by_cases k : x p q r s = 0; /-> k : x p q r s = 0 -/ simp [k]
    --> k : ¬x p q r s = 0
    refine le_mul_of_one_le_left (sq_nonneg _) ?_
    --> ⊢ 1 ≤ 4 - (dl p 0 + dl p 1) - (dl q 0 + dl q 1) - (dl r 0 + dl r 1) - (dl s 0 + dl s 1)
    by_cases l : p < 2 ∧ q < 2 ∧ r < 2 ∧ s < 2
    --> l : p < 2 ∧ q < 2 ∧ r < 2 ∧ s < 2
    · obtain ⟨_, _, _, _⟩ := l
      --> left✝² : p < 2;  left✝¹ : q < 2;  left✝ : r < 2;  right✝ : s < 2
      exfalso; apply k; /-> ⊢ x p q r s = 0 -/ interval_cases p <;> interval_cases q <;> interval_cases r <;> interval_cases s <;> simp [z1, z2, x0, a.a 0 1, a.b 0 1 0 1]
    --> l : ¬(p < 2 ∧ q < 2 ∧ r < 2 ∧ s < 2)
    have w : ∀ p, dl p 0 + dl p 1 = if p < 2 then 1 else 0 := fun p => by rcases p with _ | _ | p <;> simp [dl]
    simp only [w]; /-> ⊢ 1 ≤ (((4 - if p < 2 then 1 else 0) - if q < 2 then 1 else 0) - if r < 2 then 1 else 0) - if s < 2 then 1 else 0 -/ split_ifs <;> first | omega | norm_num
  --> ⊢ nsing n x ≤ nexc n x
  · obtain ⟨k, rfl⟩ := Nat.exists_eq_add_of_le h
    --> k : ℕ;  h : 2 ≤ 2 + k  ⊢ nsing (2 + k) x ≤ nexc (2 + k) x
    have e : ∀ y : ℕ → ℝ, n1 (2 + k) y = y 0 ^ 2 + y 1 ^ 2 + n1 k fun p => y (2 + p) := fun y => by simp [n1, sum_range_add, sum_range_succ]
    simp only [nsing, nexc, e, s3, ← sum_product']
    --> ⊢ 8 * (x 0 0 1 0 ^ 2 + x 1 0 1 0 ^ 2 + n1 k fun p => x (2 + p) 0 1 0) ≤ ∑ x_1 ∈ range (2 + k) ×ˢ range (2 + k) ×ˢ range (2 + k), 4 * ((x 0 x_1.1 x_1.2.1 x_1.2.2 ^ 2 + x 1 x_1.1 x_1.2.1 x_1.2.2 ^ 2 + n1 k fun p => x (2 + p) x_1.1 x_1.2.1 x_1.2.2) - x 0 x_1.1 x_1.2.1 x_1.2.2 ^ 2 - x 1 x_1.1 x_1.2.1 x_1.2.2 ^ 2)
    refine le_trans ?_ (sum_le_sum_of_subset_of_nonneg (s := {(0, 1, 0), (0, 0, 1)}) (by simp [insert_subset_iff]; omega) fun _ _ _ => by ring_nf; unfold n1; /-> x✝² : ℕ × ℕ × ℕ;  x✝¹ : x✝² ∈ range (2 + k) ×ˢ range (2 + k) ×ˢ range (2 + k);  x✝ : x✝² ∉ {(0, 1, 0), (0, 0, 1)}  ⊢ 0 ≤ (∑ p ∈ range k, (fun p => x (2 + p) x✝².1 x✝².2.1 x✝².2.2) p ^ 2) * 4 -/ positivity)
    --> ⊢ … ≤ ∑ i ∈ {(0, 1, 0), (0, 0, 1)}, 4 * ((x 0 i.1 i.2.1 i.2.2 ^ 2 + x 1 i.1 i.2.1 i.2.2 ^ 2 + n1 k fun p => x (2 + p) i.1 i.2.1 i.2.2) - x 0 i.1 i.2.1 i.2.2 ^ 2 - x 1 i.1 i.2.1 i.2.2 ^ 2)
    simp [z1, x0, a.a 0 1, a.b _ _ 0 1, n1]; /-> ⊢ 8 * ∑ x_1 ∈ range k, x (2 + x_1) 0 0 1 ^ 2 ≤ 4 * ∑ x_1 ∈ range k, x (2 + x_1) 0 0 1 ^ 2 + 4 * ∑ x_1 ∈ range k, x (2 + x_1) 0 0 1 ^ 2 -/ linarith

def gam (m : ℕ) (φ : R4) : R2 := fun p q => 4 * s3 m fun a b c => φ p a b c * φ q a b c
def op1 (m : ℕ) (A : R2) (x : R4) : R4 := fun p q r s => ∑ a ∈ range m, A p a * x a q r s
def tg (m : ℕ) (φ : R4) : ℝ := s2 m fun p q => gam m φ p q ^ 2
def src (m : ℕ) (φ : R4) : R4 := fun p q r s => 2 * tg m φ * φ p q r s - 8 * op1 m (gam m φ) φ p q r s
lemma dot_sym (n) (t : ℝ) {x W : R4} (a : Sym 1 x) (b : ∀ p q r s, W p q s r = -W p q r s) :
    8 * t * dot n x W ≤ 4 * t ^ 2 * nR n x + s4 n fun p q r s => W p q r s * (W p q r s - W q p r s + 2 * W r s p q) := by
  obtain ⟨V, hV⟩ : ∃ V : R4, ∀ p q r s, V p q r s = (W p q r s - W q p r s + W r s p q - W s r p q) / 4 := ⟨_, fun _ _ _ _ => rfl⟩
  have sV : Sym 1 V := by
    constructor <;> intro p q r s <;> simp only [hV, b r s p q, b s r p q, b p q r s, b q p r s] <;> ring
  have A : ∀ {x}, Sym 1 x → dot n x W = dot n x V := fun {x} a => by
    --> a✝ : Sym 1 x✝;  x : ℕ → ℕ → ℕ → ℕ → ℝ  ⊢ dot n x W = dot n x V
    have e0 : dot n x W = s4 n fun p q r s => x p q r s * W p q r s := rfl
    have e1 := e0.trans (s4_01 ..); have e2 := e0.trans (s4_fl ..); have e3 := e1.trans (s4_fl ..)
    --> e1 : dot n x W = s4 n fun p q r s => x q p r s * W q p r s
    --> e2 : dot n x W = s4 n fun p q r s => x r s p q * W r s p q
    --> e3 : dot n x W = s4 n fun p q r s => x s r p q * W s r p q
    have : ∀ {a b c d e : ℝ}, a = b → a = c → a = d → a = e → a = (b + c + d + e) / 4 := by intros; linarith
    rw [this e0 e1 e2 e3, dot]; sums; refine s4_cg fun p _ q _ r _ s _ => ?_
    --> a✝ : Sym 1 x✝⁴;  p : ℕ;  x✝³ : p < n;  q : ℕ;  x✝² : q < n;  r : ℕ;  x✝¹ : r < n;  s : ℕ;  x✝ : s < n
    --> ⊢ (x p q r s * W p q r s + x q p r s * W q p r s + x r s p q * W r s p q + x s r p q * W s r p q) / 4 = x p q r s * V p q r s
    rw [a.a p q, a.a r s, a.f p q r s, hV]; /-> ⊢ (x p q r s * W p q r s + -x p q r s * W q p r s + 1 * x p q r s * W r s p q + -(1 * x p q r s) * W s r p q) / 4 = x p q r s * ((W p q r s - W q p r s + W r s p q - W s r p q) / 4) -/ ring
  have B : 4 * dot n V V + s4 n (fun p q r s => W p q r s * W s r p q) + s4 n (fun p q r s => W p q r s * W r s p q) = s4 n fun p q r s => W p q r s * (W p q r s - W q p r s + 2 * W r s p q) := by
    rw [← A sV, dot]; sums; under; rw [hV]; /-> x✝⁶ : x✝⁷ ∈ range n;  x✝⁴ : x✝⁵ ∈ range n;  x✝² : x✝³ ∈ range n;  x✝ : x✝¹ ∈ range n  ⊢ 4 * ((W x✝⁷ x✝⁵ x✝³ x✝¹ - W x✝⁵ x✝⁷ x✝³ x✝¹ + W x✝³ x✝¹ x✝⁷ x✝⁵ - W x✝¹ x✝³ x✝⁷ x✝⁵) / 4 * W x✝⁷ x✝⁵ x✝³ x✝¹) + W x✝⁷ x✝⁵ x✝³ x✝¹ * W x✝¹ x✝³ x✝⁷ x✝⁵ + W x✝⁷ x✝⁵ x✝³ x✝¹ * W x✝³ x✝¹ x✝⁷ x✝⁵ = W x✝⁷ x✝⁵ x✝³ x✝¹ * (W x✝⁷ x✝⁵ x✝³ x✝¹ - W x✝⁵ x✝⁷ x✝³ x✝¹ + 2 * W x✝³ x✝¹ x✝⁷ x✝⁵) -/ ring
  have C : s4 n (fun p q r s => W p q r s * W s r p q) = -s4 n (fun p q r s => W p q r s * W r s p q) := by
    rw [s4_23]; sums; refine s4_cg fun p _ q _ r _ s _ => ?_; rw [b p q r s]; /-> p : ℕ;  x✝³ : p < n;  q : ℕ;  x✝² : q < n;  r : ℕ;  x✝¹ : r < n;  s : ℕ;  x✝ : s < n  ⊢ -W p q r s * W r s p q = -(W p q r s * W r s p q) -/ ring
  have D : nR n (fun p q r s => t * x p q r s - V p q r s) = t ^ 2 * nR n x - 2 * t * dot n x V + dot n V V := by
    unfold nR dot; sums; under; /-> x✝⁶ : x✝⁷ ∈ range n;  x✝⁴ : x✝⁵ ∈ range n;  x✝² : x✝³ ∈ range n;  x✝ : x✝¹ ∈ range n  ⊢ (t * x x✝⁷ x✝⁵ x✝³ x✝¹ - V x✝⁷ x✝⁵ x✝³ x✝¹) ^ 2 = t ^ 2 * x x✝⁷ x✝⁵ x✝³ x✝¹ ^ 2 - 2 * t * (x x✝⁷ x✝⁵ x✝³ x✝¹ * V x✝⁷ x✝⁵ x✝³ x✝¹) + V x✝⁷ x✝⁵ x✝³ x✝¹ * V x✝⁷ x✝⁵ x✝³ x✝¹ -/ ring
  rw [A a]; /-> ⊢ 8 * t * dot n x V ≤ … -/ linarith only [B, C, (nR_pos ..).trans D.le]
/-- The Gram matrix of the single de-excitations of `φ`. -/
def dex (m : ℕ) (φ : R4) (o u : ℕ) : R2 := fun p q => if 2 ≤ p ∧ 2 ≤ q then
  dl o u * gam m φ p q / 4 + s2 m fun r s => 2 * φ u s p r * φ o r q s - φ u p r s * φ o q r s else 0
lemma dex_le {m n} (m2 : 2 ≤ m) (l : m ≤ n) {φ x : R4} (a : Sym 1 φ) (b : Supp m φ) (sx : Sym 1 x) (x0 : x 0 1 0 1 = 0) {ν : ℝ} (ν0 : 0 ≤ ν)
    (h : ∀ y : R2, s2 2 (fun o u => s2 m fun p q => y o p * dex m φ o u p q * y u q) ≤ ν * (n1 m (y 0) + n1 m (y 1))) (t : ℝ) :
    8 * t * (s4 n fun p q r s => (x p 1 0 1 * x 0 q r s + x p 0 1 0 * x 1 q r s) * φ p q r s) ≤ (4 * t ^ 2 + ν / 8) * nexc n x := by
  have n2 := m2.trans l
  --> n2 : 2 ≤ n
  have z1 : ∀ p r s, x p p r s = 0 := fun p r s => by linarith [sx.a p p r s]
  have S : 8 * (n1 n (x · 1 0 1) + n1 n (x · 0 1 0)) ≤ nexc n x := by
    obtain ⟨k, rfl⟩ := Nat.exists_eq_add_of_le n2
    --> k : ℕ;  l : m ≤ 2 + k;  n2 : 2 ≤ 2 + k
    --> ⊢ 8 * ((n1 (2 + k) fun x_1 => x x_1 1 0 1) + n1 (2 + k) fun x_1 => x x_1 0 1 0) ≤ nexc (2 + k) x
    have e : ∀ y : ℕ → ℝ, n1 (2 + k) y = y 0 ^ 2 + y 1 ^ 2 + n1 k fun p => y (2 + p) := fun y => by simp [n1, sum_range_add, sum_range_succ]
    simp only [nexc, e, s3, ← sum_product']
    --> ⊢ 8 * ((x 0 1 0 1 ^ 2 + x 1 1 0 1 ^ 2 + n1 k fun p => x (2 + p) 1 0 1) + (x 0 0 1 0 ^ 2 + x 1 0 1 0 ^ 2 + n1 k fun p => x (2 + p) 0 1 0)) ≤ ∑ x_1 ∈ range (2 + k) ×ˢ range (2 + k) ×ˢ range (2 + k), 4 * ((x 0 x_1.1 x_1.2.1 x_1.2.2 ^ 2 + x 1 x_1.1 x_1.2.1 x_1.2.2 ^ 2 + n1 k fun p => x (2 + p) x_1.1 x_1.2.1 x_1.2.2) - x 0 x_1.1 x_1.2.1 x_1.2.2 ^ 2 - x 1 x_1.1 x_1.2.1 x_1.2.2 ^ 2)
    refine le_trans ?_ (sum_le_sum_of_subset_of_nonneg (s := {(0, 1, 0), (0, 0, 1), (1, 0, 1), (1, 1, 0)}) (by simp [insert_subset_iff]; omega) fun _ _ _ => by ring_nf; unfold n1; /-> x✝² : ℕ × ℕ × ℕ;  x✝¹ : x✝² ∈ range (2 + k) ×ˢ range (2 + k) ×ˢ range (2 + k);  x✝ : x✝² ∉ {(0, 1, 0), (0, 0, 1), (1, 0, 1), (1, 1, 0)}  ⊢ 0 ≤ (∑ p ∈ range k, (fun p => x (2 + p) x✝².1 x✝².2.1 x✝².2.2) p ^ 2) * 4 -/ positivity)
    --> ⊢ … ≤ ∑ i ∈ {(0, 1, 0), (0, 0, 1), (1, 0, 1), (1, 1, 0)}, 4 * ((x 0 i.1 i.2.1 i.2.2 ^ 2 + x 1 i.1 i.2.1 i.2.2 ^ 2 + n1 k fun p => x (2 + p) i.1 i.2.1 i.2.2) - x 0 i.1 i.2.1 i.2.2 ^ 2 - x 1 i.1 i.2.1 i.2.2 ^ 2)
    simp [z1, x0, sx.a 0 1, sx.b _ _ 0 1, n1]; /-> ⊢ 8 * (∑ x_1 ∈ range k, x (2 + x_1) 1 0 1 ^ 2 + ∑ x_1 ∈ range k, x (2 + x_1) 0 0 1 ^ 2) ≤ 4 * ∑ x_1 ∈ range k, x (2 + x_1) 0 0 1 ^ 2 + (4 * ∑ x_1 ∈ range k, x (2 + x_1) 0 0 1 ^ 2 + (4 * ∑ x_1 ∈ range k, x (2 + x_1) 1 0 1 ^ 2 + 4 * ∑ x_1 ∈ range k, x (2 + x_1) 1 0 1 ^ 2)) -/ linarith
  obtain ⟨y, y0, y1, y2⟩ : ∃ y : R2, y 0 = (x · 1 0 1) ∧ y 1 = (x · 0 1 0) ∧ ∀ o p, 2 ≤ o ∨ p < 2 → y o p = 0 := by
    refine ⟨fun o p => if o = 0 then x p 1 0 1 else if o = 1 then x p 0 1 0 else 0, rfl, rfl, fun o p k => ?_⟩
    --> o p : ℕ;  k : 2 ≤ o ∨ p < 2
    --> ⊢ (fun o p => if o = 0 then x p 1 0 1 else if o = 1 then x p 0 1 0 else 0) o p = 0
    rcases k with k | k
    --> k : 2 ≤ o
    · exact (if_neg (by omega)).trans (if_neg (by omega))
    --> k : p < 2
    · interval_cases p <;> simp [z1, x0, sx.a 0 1, sx.b _ _ 0 1]
  obtain ⟨W, hW⟩ : ∃ W : R4, ∀ o q r s, W o q r s = ∑ p ∈ range m, y o p * φ p q r s := ⟨_, fun _ _ _ _ => rfl⟩
  have W0 : ∀ o q r s, ¬(o < 2 ∧ q < m ∧ r < m ∧ s < m) → W o q r s = 0 := fun o q r s k => (hW ..).trans (sum_eq_zero fun p _ => by
    --> o q r s : ℕ;  k : ¬(o < 2 ∧ q < m ∧ r < m ∧ s < m);  p : ℕ;  x✝ : p ∈ range m
    --> ⊢ y o p * φ p q r s = 0
    by_cases j : o < 2
    --> j : o < 2
    · rw [b p q r s (by omega), mul_zero]
    --> j : ¬o < 2
    · rw [y2 o p (by omega), zero_mul])
  have K := dot_sym n t sx (W := W) fun p q r s => by simp [hW, a.b _ q r s]
  --> K : 8 * t * dot n x W ≤ 4 * t ^ 2 * nR n x + s4 n fun p q r s => W p q r s * (W p q r s - W q p r s + 2 * W r s p q)
  have e1 : dot n x W = s4 n fun p q r s => (x p 1 0 1 * x 0 q r s + x p 0 1 0 * x 1 q r s) * φ p q r s := by
    rw [dot, s4_in, s4_in]; refine s3_cg fun q _ r _ s _ => ?_
    --> q : ℕ;  x✝² : q < n;  r : ℕ;  x✝¹ : r < n;  s : ℕ;  x✝ : s < n
    --> ⊢ ∑ p ∈ range n, x p q r s * W p q r s = ∑ p ∈ range n, …
    rw [s1_sub n2 fun o k => by rw [W0 o q r s (by omega), mul_zero], s1_sub l fun p k => by rw [b p q r s (by omega), mul_zero]]
    --> ⊢ ∑ p ∈ range 2, x p q r s * W p q r s = ∑ p ∈ range m, …
    simp only [sum_range_succ, sum_range_zero, zero_add, hW, y0, y1]; sums; under; /-> x✝ : x✝¹ ∈ range m  ⊢ x 0 q r s * (x x✝¹ 1 0 1 * φ x✝¹ q r s) + x 1 q r s * (x x✝¹ 0 1 0 * φ x✝¹ q r s) = (x x✝¹ 1 0 1 * x 0 q r s + x x✝¹ 0 1 0 * x 1 q r s) * φ x✝¹ q r s -/ ring
  have e2 : (s4 n fun p q r s => W p q r s * (W p q r s - W q p r s + 2 * W r s p q)) = s2 2 fun o u => s2 m fun p q => y o p * dex m φ o u p q * y u q := by
    rw [s4_sub l fun p q r s k => by rw [W0 p q r s (by omega), zero_mul]]
    --> ⊢ (s4 m fun p q r s => W p q r s * (W p q r s - W q p r s + 2 * W r s p q)) = s2 2 fun o u => s2 m fun p q => y o p * dex m φ o u p q * y u q
    trans s2 m fun o u => dl o u * (s3 m fun q r s => W o q r s * W u q r s) + s2 m fun r s => 2 * W o r u s * W u s o r - W o u r s * W u o r s
    --> ⊢ … = s2 m fun o u => (dl o u * s3 m fun q r s => W o q r s * W u q r s) + s2 m fun r s => 2 * W o r u s * W u s o r - W o u r s * W u o r s
    · trans (s4 m fun p q r s => W p q r s * W p q r s) + ((s4 m fun p q r s => 2 * W p q r s * W r s p q) - s4 m fun p q r s => W p q r s * W q p r s)
      --> ⊢ … = (s4 m fun p q r s => W p q r s * W p q r s) + ((s4 m fun p q r s => 2 * W p q r s * W r s p q) - s4 m fun p q r s => W p q r s * W q p r s)
      · sums; under; /-> x✝⁶ : x✝⁷ ∈ range m;  x✝⁴ : x✝⁵ ∈ range m;  x✝² : x✝³ ∈ range m;  x✝ : x✝¹ ∈ range m  ⊢ W x✝⁷ x✝⁵ x✝³ x✝¹ * (W x✝⁷ x✝⁵ x✝³ x✝¹ - W x✝⁵ x✝⁷ x✝³ x✝¹ + 2 * W x✝³ x✝¹ x✝⁷ x✝⁵) = W x✝⁷ x✝⁵ x✝³ x✝¹ * W x✝⁷ x✝⁵ x✝³ x✝¹ + (2 * W x✝⁷ x✝⁵ x✝³ x✝¹ * W x✝³ x✝¹ x✝⁷ x✝⁵ - W x✝⁷ x✝⁵ x✝³ x✝¹ * W x✝⁵ x✝⁷ x✝³ x✝¹) -/ ring
      --> ⊢ (s4 m fun p q r s => W p q r s * W p q r s) + ((s4 m fun p q r s => 2 * W p q r s * W r s p q) - s4 m fun p q r s => W p q r s * W q p r s) = …
      rw [s4_12 m fun p q r s => 2 * W p q r s * W r s p q]; simp only [s2, s3, s4, sum_add_distrib, sum_sub_distrib]
      refine congrArg₂ _ (sum_congr rfl fun p hp => ?_) rfl; /-> p : ℕ;  hp : p ∈ range m  ⊢ ∑ x ∈ range m, ∑ x_1 ∈ range m, ∑ x_2 ∈ range m, W p x x_1 x_2 * W p x x_1 x_2 = ∑ x ∈ range m, dl p x * ∑ x_1 ∈ range m, ∑ x_2 ∈ range m, ∑ x_3 ∈ range m, W p x_1 x_2 x_3 * W x x_1 x_2 x_3 -/ simp only [dl, ite_mul, one_mul, zero_mul, sum_ite_eq, hp, if_true]
    --> ⊢ (s2 m fun o u => (dl o u * s3 m fun q r s => W o q r s * W u q r s) + s2 m fun r s => 2 * W o r u s * W u s o r - W o u r s * W u o r s) = …
    rw [s2_sub m2 fun o u k => by
      --> o u : ℕ;  k : ¬(o < 2 ∧ u < 2)
      --> ⊢ ((dl o u * s3 m fun q r s => W o q r s * W u q r s) + s2 m fun r s => 2 * W o r u s * W u s o r - W o u r s * W u o r s) = 0
      by_cases j : o < 2
      --> j : o < 2
      · simp [s2, s3, fun q r s => W0 u q r s (by omega)]
      --> j : ¬o < 2
      · simp [s2, s3, fun q r s => W0 o q r s (by omega)]]
    --> ⊢ (s2 2 fun o u => (dl o u * s3 m fun q r s => W o q r s * W u q r s) + s2 m fun r s => 2 * W o r u s * W u s o r - W o u r s * W u o r s) = s2 2 fun o u => s2 m fun p q => y o p * dex m φ o u p q * y u q
    refine s2_cg fun o _ u _ => ?_
    --> o : ℕ;  x✝¹ : o < 2;  u : ℕ;  x✝ : u < 2
    --> ⊢ ((dl o u * s3 m fun q r s => W o q r s * W u q r s) + s2 m fun r s => 2 * W o r u s * W u s o r - W o u r s * W u o r s) = s2 m fun p q => y o p * dex m φ o u p q * y u q
    trans s2 m (fun p q => dl o u * s3 m fun c r s => y o p * φ p c r s * (y u q * φ q c r s)) + s4 m fun p q r s => 2 * (y o p * φ p r u s * (y u q * φ q s o r)) - y o p * φ p u r s * (y u q * φ q o r s)
    --> ⊢ … = (s2 m fun p q => dl o u * s3 m fun c r s => y o p * φ p c r s * (y u q * φ q c r s)) + s4 m fun p q r s => 2 * (y o p * φ p r u s * (y u q * φ q s o r)) - y o p * φ p u r s * (y u q * φ q o r s)
    · refine congrArg₂ _ ?_ ?_
      --> ⊢ (dl o u * s3 m fun q r s => W o q r s * W u q r s) = s2 m fun p q => dl o u * s3 m fun c r s => y o p * φ p c r s * (y u q * φ q c r s)
      · simp only [s2, ← mul_sum]; refine congrArg _ ?_
        --> ⊢ (s3 m fun q r s => W o q r s * W u q r s) = ∑ i ∈ range m, ∑ i_1 ∈ range m, s3 m fun c r s => y o i * φ i c r s * (y u i_1 * φ i_1 c r s)
        simp only [hW, sum_mul_sum]; /-> ⊢ (s3 m fun q r s => ∑ i ∈ range m, ∑ j ∈ range m, y o i * φ i q r s * (y u j * φ j q r s)) = … -/ exact (s4_in ..).symm.trans (sum_congr rfl fun p _ => (s4_in ..).symm)
      --> ⊢ (s2 m fun r s => 2 * W o r u s * W u s o r - W o u r s * W u o r s) = s4 m fun p q r s => 2 * (y o p * φ p r u s * (y u q * φ q s o r)) - y o p * φ p u r s * (y u q * φ q o r s)
      · rw [s4_fl]; refine s2_cg fun r _ s _ => ?_
        --> r : ℕ;  x✝¹ : r < m;  s : ℕ;  x✝ : s < m
        --> ⊢ … = ∑ r_1 ∈ range m, ∑ s_1 ∈ range m, (fun p q r s => 2 * (y o r * φ r p u q * (y u s * φ s q o p)) - y o r * φ r u p q * (y u s * φ s o p q)) r s r_1 s_1
        rw [mul_assoc]; simp only [hW, sum_mul_sum]; /-> ⊢ 2 * ∑ i ∈ range m, ∑ j ∈ range m, y o i * φ i r u s * (y u j * φ j s o r) - ∑ i ∈ range m, ∑ j ∈ range m, y o i * φ i u r s * (y u j * φ j o r s) = ∑ x ∈ range m, ∑ x_1 ∈ range m, (2 * (y o x * φ x r u s * (y u x_1 * φ x_1 s o r)) - y o x * φ x u r s * (y u x_1 * φ x_1 o r s)) -/ sums
    --> ⊢ ((s2 m fun p q => dl o u * s3 m fun c r s => y o p * φ p c r s * (y u q * φ q c r s)) + s4 m fun p q r s => 2 * (y o p * φ p r u s * (y u q * φ q s o r)) - y o p * φ p u r s * (y u q * φ q o r s)) = …
    simp only [s2, s4, ← sum_add_distrib]; refine s2_cg fun p _ q _ => ?_
    --> p : ℕ;  x✝¹ : p < m;  q : ℕ;  x✝ : q < m
    --> ⊢ (dl o u * …) + ∑ x ∈ range m, ∑ x_1 ∈ range m, (2 * (y o p * φ p x u x_1 * (y u q * φ q x_1 o x)) - y o p * φ p u x x_1 * (y u q * φ q o x x_1)) = y o p * dex m φ o u p q * y u q
    unfold dex; split_ifs with k
    --> k : 2 ≤ p ∧ 2 ≤ q
    --> ⊢ … = y o p * (dl o u * gam m φ p q / 4 + s2 m fun r s => 2 * φ u s p r * φ o r q s - φ u p r s * φ o q r s) * y u q
    · simp only [mul_add, add_mul, gam]; refine congrArg₂ _ ?_ ?_
      --> ⊢ … = y o p * (dl o u * (4 * s3 m fun a b c => φ p a b c * φ q a b c) / 4) * y u q
      · sums; under; /-> x✝⁴ : x✝⁵ ∈ range m;  x✝² : x✝³ ∈ range m;  x✝ : x✝¹ ∈ range m  ⊢ dl o u * (y o p * φ p x✝⁵ x✝³ x✝¹ * (y u q * φ q x✝⁵ x✝³ x✝¹)) = y o p * (dl o u * (4 * (φ p x✝⁵ x✝³ x✝¹ * φ q x✝⁵ x✝³ x✝¹)) / 4) * y u q -/ ring
      --> ⊢ … = (y o p * …) * y u q
      · sums; refine s2_cg fun r _ s _ => ?_; rw [a.f u s p r, a.f o r q s, a.a u p, a.a o q]; /-> r : ℕ;  x✝¹ : r < m;  s : ℕ;  x✝ : s < m  ⊢ 2 * (y o p * (1 * φ u s p r) * (y u q * (1 * φ o r q s))) - y o p * -φ u p r s * (y u q * -φ o q r s) = y o p * (2 * φ u s p r * φ o r q s - φ u p r s * φ o q r s) * y u q -/ ring
    --> k : ¬(2 ≤ p ∧ 2 ≤ q)  ⊢ … = y o p * 0 * y u q
    · by_cases j : p < 2
      --> j : p < 2
      · simp [s3, y2 o p (.inr j)]
      --> j : ¬p < 2
      · simp [s3, y2 u q (by omega)]
  have H := h y
  --> H : (s2 2 fun o u => s2 m fun p q => y o p * dex m φ o u p q * y u q) ≤ ν * (n1 m (y 0) + n1 m (y 1))
  rw [e1, e2] at K; rw [y0, y1] at H
  --> K : (8 * t * s4 n fun p q r s => (x p 1 0 1 * x 0 q r s + x p 0 1 0 * x 1 q r s) * φ p q r s) ≤ 4 * t ^ 2 * nR n x + s2 2 fun o u => s2 m fun p q => y o p * dex m φ o u p q * y u q
  --> H : … ≤ ν * ((n1 m fun x_1 => x x_1 1 0 1) + n1 m fun x_1 => x x_1 0 1 0)
  linarith only [K, H, mul_le_mul_of_nonneg_left (nR_le n2 (one_pow 2) sx x0).1 (sq_nonneg t), mul_le_mul_of_nonneg_left S ν0,
    mul_le_mul_of_nonneg_left (add_le_add (n1_le l (x · 1 0 1)) (n1_le l (x · 0 1 0))) ν0]
lemma Om_split {n} (n2 : 2 ≤ n) {e : C4} (se : Sym 1 e) (e0 : e 0 1 0 1 = 0) (φ : R4) (z : ℝ) :
    let τ : R4 := φ - fun p q r s => z * det0 p q r s
    let K := fun x : R4 => s4 n fun p q r s => (x p 1 0 1 * x 0 q r s + x p 0 1 0 * x 1 q r s) * φ p q r s
    (Om n e (cx φ) e (cx φ)).re = (Om n e (cx τ) e (cx τ)).re - 64 * z * (K (rE e) - K (iM e)) := by
  intro τ K
  --> τ : R4;  K : R4 → ℝ
  --> ⊢ (Om n e (cx φ) e (cx φ)).re = (Om n e (cx τ) e (cx τ)).re - 64 * z * (K (rE e) - K (iM e))
  have z1 : ∀ p r s, e p p r s = 0 := fun p r s => by linear_combination se.a p p r s / 2
  obtain ⟨T, hT⟩ : ∃ T : ℕ → ℕ → ℂ, ∀ p r, T p r = 2 * z * (e p 1 0 1 * dl r 0 + e p 0 1 0 * dl r 1) := ⟨_, fun _ _ => rfl⟩
  have T0 : ∀ p r, p < 2 ∨ 2 ≤ r → T p r = 0 := fun p r k => by
    --> p r : ℕ;  k : p < 2 ∨ 2 ≤ r  ⊢ T p r = 0
    rcases k with k | k
    --> k : p < 2
    · interval_cases p <;> simp [hT, z1, e0, se.a 0 1, se.b _ _ 0 1]
    --> k : 2 ≤ r
    · simp [hT, dl, show r ≠ 0 by omega, show r ≠ 1 by omega]
  have g : ∀ p r, G n e (cx τ) p r = G n e (cx φ) p r - T p r := fun p r => by
    --> p r : ℕ  ⊢ G n e (cx τ) p r = G n e (cx φ) p r - T p r
    rw [show cx τ = cx φ + (-z) • cx det0 by ext; simp [cx, τ, sub_eq_add_neg], G_addr, G_smr, sub_eq_add_neg]; congr 1
    --> ⊢ ↑(-z) * G n e (cx det0) p r = -T p r
    rw [G, s3_sub n2 fun a b c k => by simp [cx, det0_supp r a b c (by omega)], hT]
    --> ⊢ (↑(-z) * s3 2 fun q a b => e p q a b * (starRingEnd ℂ) (cx det0 r q a b)) = -(2 * ↑z * (e p 1 0 1 * ↑(dl r 0) + e p 0 1 0 * ↑(dl r 1)))
    simp only [s3, sum_range_succ, sum_range_zero, cx, det0, w01, Complex.conj_ofReal, se.b p _ 0 1]
    generalize dl r 0 = u; generalize dl r 1 = v; simp [dl]; /-> u v : ℝ  ⊢ ↑z * (-(e p 0 0 1 * ↑v) + -(e p 0 0 1 * ↑v) + (e p 1 0 1 * ↑u + e p 1 0 1 * ↑u)) = 2 * ↑z * (e p 1 0 1 * ↑u + -(e p 0 0 1 * ↑v)) -/ ring
  have a : tG n e (cx τ) = tG n e (cx φ) := sum_congr rfl fun p _ => by rw [g, T0 p p (by omega), sub_zero]
  have b : (s2 n fun p r => G n e (cx τ) p r * G n e (cx τ) r p) = (s2 n fun p r => G n e (cx φ) p r * G n e (cx φ) r p) - (s2 n fun p r => T p r * G n e (cx φ) r p) - s2 n fun p r => T r p * G n e (cx φ) p r := by
    sums; refine s2_cg fun p _ r _ => ?_; rw [g, g]
    --> p : ℕ;  x✝¹ : p < n;  r : ℕ;  x✝ : r < n
    --> ⊢ (G n e (cx φ) p r - T p r) * (G n e (cx φ) r p - T r p) = G n e (cx φ) p r * G n e (cx φ) r p - T p r * G n e (cx φ) r p - T r p * G n e (cx φ) p r
    by_cases k : p < 2
    --> k : p < 2
    · rw [T0 p r (.inl k)]; /-> ⊢ (G n e (cx φ) p r - 0) * (G n e (cx φ) r p - T r p) = G n e (cx φ) p r * G n e (cx φ) r p - 0 * G n e (cx φ) r p - T r p * G n e (cx φ) p r -/ ring
    --> k : ¬p < 2
    · rw [T0 r p (by omega)]; /-> ⊢ (G n e (cx φ) p r - T p r) * (G n e (cx φ) r p - 0) = … - 0 * G n e (cx φ) p r -/ ring
  have c : (s2 n fun p r => T p r * G n e (cx φ) r p).re = 2 * z * (K (rE e) - K (iM e)) := by
    have : ∀ p, ∑ r ∈ range n, T p r * G n e (cx φ) r p = 2 * z * (e p 1 0 1 * G n e (cx φ) 0 p + e p 0 1 0 * G n e (cx φ) 1 p) := fun p => by
      --> p : ℕ
      --> ⊢ ∑ r ∈ range n, T p r * G n e (cx φ) r p = 2 * ↑z * (e p 1 0 1 * G n e (cx φ) 0 p + e p 0 1 0 * G n e (cx φ) 1 p)
      rw [s1_sub n2 fun r k => by rw [T0 p r (.inr k), zero_mul]]; simp [sum_range_succ, hT, dl]; /-> ⊢ 2 * ↑z * e p 1 0 1 * G n e (cx φ) 0 p + 2 * ↑z * e p 0 1 0 * G n e (cx φ) 1 p = … -/ ring
    simp only [s2, this]; simp only [K, G]; sums; simp only [Complex.re_sum]; under; simp [cx, rE, iM, -mul_eq_mul_left_iff]; /-> x✝⁶ : x✝⁷ ∈ range n;  x✝⁴ : x✝⁵ ∈ range n;  x✝² : x✝³ ∈ range n;  x✝ : x✝¹ ∈ range n  ⊢ (long) -/ ring
  rw [← s2_comm n fun p r => T p r * G n e (cx φ) r p] at b
  --> b : … = … - s2 n fun p r => T p r * G n e (cx φ) r p
  simp only [Om, a, b]; simp [c]; /-> ⊢ 8 * ((tG n e (cx φ)).re * (tG n e (cx φ)).re - (tG n e (cx φ)).im * (tG n e (cx φ)).im) - 16 * (s2 n fun p r => G n e (cx φ) p r * G n e (cx φ) r p).re = 8 * ((tG n e (cx φ)).re * (tG n e (cx φ)).re - (tG n e (cx φ)).im * (tG n e (cx φ)).im) - 16 * ((s2 n fun p r => G n e (cx φ) p r * G n e (cx φ) r p).re - 2 * z * (K (rE e) - K (iM e)) - 2 * z * (K (rE e) - K (iM e))) - 64 * z * (K (rE e) - K (iM e)) -/ ring
structure Ref (m : ℕ) (φ : R4) : Prop where
  sym : Sym 1 φ
  supp : Supp m φ
  nrm : |nR m φ - 1| ≤ 0.00000005
  z : 0.4975 ≤ φ 0 1 0 1
  tg1 : 7.9228 ≤ tg m φ
  tg2 : tg m φ ≤ 7.93
  gb : ∑ p ∈ range m, (if p < 2 then 0 else gam m φ p 1 ^ 2) ≤ 0.000004
  gp : ∀ y, 0 ≤ q1 m (fun p q => gam m φ p q + 0.001 * dl p q - 1.98 * (dl p 0 * dl q 0 + dl p 1 * dl q 1)) y
  dx : ∀ y : R2, s2 2 (fun o u => s2 m fun p q => y o p * dex m φ o u p q * y u q) ≤ 0.00162 * (n1 m (y 0) + n1 m (y 1))

lemma Om_low {m n : ℕ} (m2 : 2 ≤ m) (l : m ≤ n) {φ : R4} (h : Ref m φ) {e : C4} (se : Sym 1 e) (e0 : e 0 1 0 1 = 0) (hτ : nR n φ - 4 * φ 0 1 0 1 ^ 2 ≤ 0.01) (nφ : nR n φ ≤ 1.000004)
    (X0 : 0 ≤ nexc n (rE e) + nexc n (iM e)) (ue : UU n e ≤ 3.5 * (nexc n (rE e) + nexc n (iM e)) ^ 2) :
    -0.2808 * (nexc n (rE e) + nexc n (iM e)) ≤ (Om n e (cx φ) e (cx φ)).re := by
  have n2 := m2.trans l
  --> n2 : 2 ≤ n
  have sp := Om_split n2 se e0 φ (φ 0 1 0 1)
  --> sp : have τ := φ - fun p q r s => φ 0 1 0 1 * det0 p q r s; have K := fun x => s4 n fun p q r s => (x p 1 0 1 * x 0 q r s + x p 0 1 0 * x 1 q r s) * φ p q r s; (Om n e (cx φ) e (cx φ)).re = (Om n e (cx τ) e (cx τ)).re - 64 * φ 0 1 0 1 * (K (rE e) - K (iM e))
  have kr := dex_le m2 l h.sym h.supp (Sym.re (σ := 1) se) (by simp [rE, e0]) (by norm_num) h.dx 0.0071
  --> kr : (8 * 71e-4 * s4 n fun p q r s => (rE e p 1 0 1 * rE e 0 q r s + rE e p 0 1 0 * rE e 1 q r s) * φ p q r s) ≤ (4 * 71e-4 ^ 2 + 162e-5 / 8) * nexc n (rE e)
  have ki := dex_le m2 l h.sym h.supp (Sym.im (σ := 1) se) (by simp [iM, e0]) (by norm_num) h.dx (-0.0071)
  --> ki : (8 * -71e-4 * s4 n fun p q r s => (iM e p 1 0 1 * iM e 0 q r s + iM e p 0 1 0 * iM e 1 q r s) * φ p q r s) ≤ (4 * (-71e-4) ^ 2 + 162e-5 / 8) * nexc n (iM e)
  have pp := perp n2 h.sym
  --> pp : nR n (φ - fun p q r s => φ 0 1 0 1 * det0 p q r s) = nR n φ - 4 * φ 0 1 0 1 ^ 2
  have sτ := (h.sym.sub (det0_sym.mul (φ 0 1 0 1))).cx
  --> sτ : Sym 1 (cx (φ - fun p q r s => φ 0 1 0 1 * det0 p q r s))
  dsimp only at sp
  --> sp : (Om n e (cx φ) e (cx φ)).re = (Om n e (cx (φ - …)) e (cx (φ - fun p q r s => φ 0 1 0 1 * det0 p q r s))).re - 64 * φ 0 1 0 1 * ((s4 n fun p q r s => (rE e p 1 0 1 * rE e 0 q r s + rE e p 0 1 0 * rE e 1 q r s) * φ p q r s) - s4 n fun p q r s => (iM e p 1 0 1 * iM e 0 q r s + iM e p 0 1 0 * iM e 1 q r s) * φ p q r s)
  generalize (φ - fun p q r s => φ 0 1 0 1 * det0 p q r s) = τ at sp pp sτ
  --> τ : R4;  sp : (Om n e (cx φ) e (cx φ)).re = (Om n e (cx τ) e (cx τ)).re - …
  --> pp : nR n τ = nR n φ - 4 * φ 0 1 0 1 ^ 2;  sτ : Sym 1 (cx τ)
  have τ0 := nR_pos n τ
  --> τ0 : 0 ≤ nR n τ
  have uτ : UU n (cx τ) ≤ 0.0008 := by
    have a : nC n (cx τ) = nR n τ := by simp [nC, nR, cx]
    have b : 0 ≤ s2 n fun p r => ‖G n (cx τ) (cx τ) p r‖ ^ 2 := s2_pos fun _ _ => sq_nonneg _
    rw [UU, a]; /-> ⊢ (8 * nR n τ ^ 2 - 16 * s2 n fun p r => ‖G n (cx τ) (cx τ) p r‖ ^ 2) ≤ 8e-4 -/ nlinarith only [b, τ0, pp.trans_le hτ]
  obtain ⟨K, k1, k2⟩ : ∃ K, (Om n e (cx φ) e (cx φ)).re = (Om n e (cx τ) e (cx τ)).re - 64 * φ 0 1 0 1 * K ∧ K ≤ 0.007116 * (nexc n (rE e) + nexc n (iM e)) :=
    ⟨_, sp, by linarith only [kr, ki, X0]⟩
  clear sp kr ki
  generalize nexc n (rE e) + nexc n (iM e) = X at *
  --> X : ℝ;  X0 : 0 ≤ X;  ue : UU n e ≤ 3.5 * X ^ 2;  k2 : K ≤ 7116e-6 * X
  --> ⊢ -0.2808 * X ≤ (Om n e (cx φ) e (cx φ)).re
  have := discrim_le_zero (a := 3.5 * X ^ 2) (b := 2 * (Om n e (cx τ) e (cx τ)).re) (c := 0.0008) fun t => by
    --> t : ℝ  ⊢ 0 ≤ 3.5 * X ^ 2 * (t * t) + 2 * (Om n e (cx τ) e (cx τ)).re * t + 8e-4
    linarith only [om_pos n t sτ se, mul_le_mul_of_nonneg_left ue (sq_nonneg t), uτ]
  --> this : discrim (3.5 * X ^ 2) (2 * (Om n e (cx τ) e (cx τ)).re) 8e-4 ≤ 0
  unfold discrim at this
  --> this : (2 * (Om n e (cx τ) e (cx τ)).re) ^ 2 - 4 * (3.5 * X ^ 2) * 8e-4 ≤ 0
  have z : φ 0 1 0 1 ≤ 0.50001 := by nlinarith only [pp, τ0, nφ]
  linarith only [(abs_le_of_sq_le_sq' (a := (Om n e (cx τ) e (cx τ)).re) (b := 0.053 * X) (by linarith only [this, sq_nonneg X]) (by linarith only [X0])).1, k1, X0,
    mul_le_mul_of_nonneg_left k2 (show 0 ≤ φ 0 1 0 1 by linarith only [h.z]), mul_le_mul_of_nonneg_right z X0]

theorem unp {m n : ℕ} (m2 : 2 ≤ m) (l : m ≤ n) {φ : R4} (h : Ref m φ) {e : C4} (se : Sym 1 e) (e0 : e 0 1 0 1 = 0) (sm : nC n e ≤ 0.0009) {ε : ℝ} (hε : 0 < ε) :
    let N := nC n (cx φ + e)
    let X := nexc n (rE e) + nexc n (iM e)
    let g := dot m (src m φ) (rE e)
    0.9939 ≤ N ∧ 2 * g - 0.72 * X - 0.000002 ≤ UU n (cx φ + e) - (8 - tg m φ) * N ^ 2 ∧
    UU n (cx φ + e) - (8 - tg m φ) * N ^ 2 ≤ N * (2 * g + (4 + ε) * X - (3.59 - 0.2075 / ε) * (nsing n (rE e) + nsing n (iM e)) + 0.000003) := by
  intro N X g
  --> N X g : ℝ
  --> ⊢ 0.9939 ≤ N ∧ 2 * g - 0.72 * X - 2e-6 ≤ UU n (cx φ + e) - (8 - tg m φ) * N ^ 2 ∧ UU n (cx φ + e) - (8 - tg m φ) * N ^ 2 ≤ N * (2 * g + (4 + ε) * X - (3.59 - 0.2075 / ε) * (nsing n (rE e) + nsing n (iM e)) + 3e-6)
  have n2 := m2.trans l
  --> n2 : 2 ≤ n
  have sr : Sym 1 (rE e) := Sym.re (σ := 1) se
  have si : Sym 1 (iM e) := Sym.im (σ := 1) se
  have hX : nC n e ≤ X := nC_eq n e ▸ add_le_add (nR_le n2 (by simp) sr (by simp [rE, e0])).1 (nR_le n2 (by simp) si (by simp [iM, e0])).1
  have np := nC_pos n e
  --> np : 0 ≤ nC n e
  have nφ : nR n φ = nR m φ := s4_sub l fun p q r s k => by simp [h.supp p q r s k]
  have ncx : ∀ x, nC n (cx x) = nR n x := fun x => by simp [nC, nR, cx]
  obtain ⟨nl, nu⟩ := abs_le.1 h.nrm
  --> nl : -5e-8 ≤ nR m φ - 1;  nu : nR m φ - 1 ≤ 5e-8
  have hτ : nR n φ - 4 * φ 0 1 0 1 ^ 2 ≤ 0.01 := by rw [nφ]; /-> ⊢ nR m φ - 4 * φ 0 1 0 1 ^ 2 ≤ 1e-2 -/ nlinarith [h.z]
  obtain ⟨x, hx⟩ : ∃ x, dot n φ (rE e) = x := ⟨_, rfl⟩
  have x1 : (tG n e (cx φ)).re = x := by simp [← hx, tG, G, s3, dot, s4, cx, rE, mul_comm]
  have x2 : x ^ 2 ≤ 0.01 * nC n e := hx ▸ (dot_perp n2 h.sym sr (by simp [rE, e0])).trans
    (mul_le_mul hτ (by linarith [nC_eq n e, nR_pos n (iM e)]) (nR_pos ..) (by norm_num))
  obtain ⟨xl, xu⟩ := abs_le_of_sq_le_sq' (show x ^ 2 ≤ 0.003 ^ 2 by linarith) (by norm_num)
  --> xl : -3e-3 ≤ x;  xu : x ≤ 3e-3
  have hN : N = nR m φ + 2 * x + nC n e := by simpa [ncx, nφ, x1] using nC_lin n 1 1 (cx φ) e
  have Gφ : ∀ p r, G n (cx φ) (cx φ) p r = (gam m φ p r / 4 : ℝ) := fun p r => by
    --> p r : ℕ  ⊢ G n (cx φ) (cx φ) p r = ↑(gam m φ p r / 4)
    rw [G, s3_sub l fun a b c k => by simp [cx, h.supp p a b c (by omega)]]; /-> ⊢ (s3 m fun q a b => cx φ p q a b * (starRingEnd ℂ) (cx φ r q a b)) = ↑(gam m φ p r / 4) -/ simp [gam, s3, cx]
  have g0 : ∀ p r, ¬(p < m ∧ r < m) → gam m φ p r = 0 := fun p r k => by
    --> p r : ℕ;  k : ¬(p < m ∧ r < m)  ⊢ gam m φ p r = 0
    by_cases a : p < m
    --> a : p < m
    · simp [gam, s3, fun a b c => h.supp r a b c (by omega)]
    --> a : ¬p < m
    · simp [gam, s3, fun a b c => h.supp p a b c (by omega)]
  have gs : ∀ p r, gam m φ p r = gam m φ r p := fun p r => by simp only [gam, mul_comm]
  have tgn : s2 n (fun p r => gam m φ p r ^ 2) = tg m φ := s2_sub l fun p r k => by simp [g0 p r k]
  have hg : s2 n (fun p r => gam m φ p r * (G n e (cx φ) p r).re) = (2 * tg m φ * x - g) / 8 := by
    rw [s2_sub l fun p r k => by simp [g0 p r k], ← hx, dot, s4_sub l fun p q r s k => by simp [h.supp p q r s k]]
    --> ⊢ (s2 m …) = ((2 * tg m φ * s4 m fun p q r s => φ p q r s * rE e p q r s) - g) / 8
    trans s4 m fun p q r s => op1 m (gam m φ) φ p q r s * rE e p q r s
    --> ⊢ … = s4 m fun p q r s => op1 m (gam m φ) φ p q r s * rE e p q r s
    · refine sum_congr rfl fun p _ => ?_
      --> p : ℕ;  x✝ : p ∈ range m
      --> ⊢ ∑ q ∈ range m, (fun p r => gam m φ p r * (G n e (cx φ) p r).re) p q = ∑ q ∈ range m, ∑ r ∈ range m, ∑ s ∈ range m, (fun p q r s => …) p q r s
      simp only [op1, sum_mul]; refine Eq.trans (sum_congr rfl fun r _ => ?_) (s4_in m fun a q r s => gam m φ p a * φ a q r s * rE e p q r s)
      --> r : ℕ;  x✝ : r ∈ range m
      --> ⊢ gam m φ p r * (G n e (cx φ) p r).re = ∑ q ∈ range m, ∑ r_1 ∈ range m, ∑ s ∈ range m, (fun a q r s => gam m φ p a * φ a q r s * rE e p q r s) r q r_1 s
      rw [G, s3_sub l fun a b c k => by simp [cx, h.supp r a b c (by omega)]]; simp [s3, cx, rE]; sums; under; /-> x✝⁴ : x✝⁵ ∈ range m;  x✝² : x✝³ ∈ range m;  x✝ : x✝¹ ∈ range m  ⊢ gam m φ p r * ((e p x✝⁵ x✝³ x✝¹).re * φ r x✝⁵ x✝³ x✝¹) = gam m φ p r * φ r x✝⁵ x✝³ x✝¹ * (e p x✝⁵ x✝³ x✝¹).re -/ ring
    --> ⊢ (s4 m fun p q r s => op1 m (gam m φ) φ p q r s * rE e p q r s) = …
    · simp only [g, dot, src]; sums; under; /-> x✝⁶ : x✝⁷ ∈ range m;  x✝⁴ : x✝⁵ ∈ range m;  x✝² : x✝³ ∈ range m;  x✝ : x✝¹ ∈ range m  ⊢ op1 m (gam m φ) φ x✝⁷ x✝⁵ x✝³ x✝¹ * rE e x✝⁷ x✝⁵ x✝³ x✝¹ = (2 * tg m φ * (φ x✝⁷ x✝⁵ x✝³ x✝¹ * rE e x✝⁷ x✝⁵ x✝³ x✝¹) - (2 * tg m φ * φ x✝⁷ x✝⁵ x✝³ x✝¹ - 8 * op1 m (gam m φ) φ x✝⁷ x✝⁵ x✝³ x✝¹) * rE e x✝⁷ x✝⁵ x✝³ x✝¹) / 8 -/ ring
  have tg1 := h.tg1; have tg2 := h.tg2
  --> tg1 : 7.9228 ≤ tg m φ;  tg2 : tg m φ ≤ 7.93
  refine ⟨by linarith, ?_, ?_⟩
  --> ⊢ 2 * g - 0.72 * X - 2e-6 ≤ UU n (cx φ + e) - (8 - tg m φ) * N ^ 2
  · have uφ : UU n (cx φ) = 8 * nR m φ ^ 2 - tg m φ := by
      simp only [UU, ncx, nφ, Gφ, ← tgn, Complex.norm_real, Real.norm_eq_abs, sq_abs]; congr 1; sums; under; /-> x✝² : x✝³ ∈ range n;  x✝ : x✝¹ ∈ range n  ⊢ 16 * (gam m φ x✝³ x✝¹ / 4) ^ 2 = gam m φ x✝³ x✝¹ ^ 2 -/ ring
    have ue : UU n e ≤ 3.5 * X ^ 2 := by
      have : X = 4 * (nC n e - (G n e e 0 0).re - (G n e e 1 1).re) := by
        simp only [X, nexc, nC, s4_in, G, s3, n1, Complex.re_sum, nrm2, rE, iM, sum_add_distrib (f := fun p => (e p _ _ _).re ^ 2)]
        rw [← sum_add_distrib, ← sum_sub_distrib, ← sum_sub_distrib, mul_sum]; refine sum_congr rfl fun _ _ => ?_
        --> x✝ : x✝¹ ∈ range n  ⊢ (long)
        rw [← sum_add_distrib, ← sum_sub_distrib, ← sum_sub_distrib, mul_sum]; refine sum_congr rfl fun _ _ => ?_
        --> x✝² : x✝³ ∈ range n  ⊢ (long)
        rw [← sum_add_distrib, ← sum_sub_distrib, ← sum_sub_distrib, mul_sum]; refine sum_congr rfl fun _ _ => ?_
        --> x✝⁴ : x✝⁵ ∈ range n
        --> ⊢ 4 * (∑ p ∈ range n, (e p x✝⁵ x✝³ x✝¹).re ^ 2 - (e 0 x✝⁵ x✝³ x✝¹).re ^ 2 - (e 1 x✝⁵ x✝³ x✝¹).re ^ 2) + 4 * (∑ p ∈ range n, (e p x✝⁵ x✝³ x✝¹).im ^ 2 - (e 0 x✝⁵ x✝³ x✝¹).im ^ 2 - (e 1 x✝⁵ x✝³ x✝¹).im ^ 2) = 4 * (∑ x ∈ range n, (e x x✝⁵ x✝³ x✝¹).re ^ 2 + ∑ x ∈ range n, (e x x✝⁵ x✝³ x✝¹).im ^ 2 - (e 0 x✝⁵ x✝³ x✝¹ * (starRingEnd ℂ) (e 0 x✝⁵ x✝³ x✝¹)).re - (e 1 x✝⁵ x✝³ x✝¹ * (starRingEnd ℂ) (e 1 x✝⁵ x✝³ x✝¹)).re)
        simp; /-> ⊢ … = 4 * (∑ p ∈ range n, (e p x✝⁵ x✝³ x✝¹).re ^ 2 + ∑ p ∈ range n, (e p x✝⁵ x✝³ x✝¹).im ^ 2 - ((e 0 x✝⁵ x✝³ x✝¹).re * (e 0 x✝⁵ x✝³ x✝¹).re + (e 0 x✝⁵ x✝³ x✝¹).im * (e 0 x✝⁵ x✝³ x✝¹).im) - ((e 1 x✝⁵ x✝³ x✝¹).re * (e 1 x✝⁵ x✝³ x✝¹).re + (e 1 x✝⁵ x✝³ x✝¹).im * (e 1 x✝⁵ x✝³ x✝¹).im)) -/ ring
      have b : ‖G n e e 0 0‖ ^ 2 + ‖G n e e 1 1‖ ^ 2 ≤ s2 n fun p r => ‖G n e e p r‖ ^ 2 := by
        simp only [s2, ← sum_product']
        --> ⊢ ‖G n e e 0 0‖ ^ 2 + ‖G n e e 1 1‖ ^ 2 ≤ ∑ x ∈ range n ×ˢ range n, ‖G n e e x.1 x.2‖ ^ 2
        exact le_trans (by simp) (sum_le_sum_of_subset_of_nonneg (s := {(0, 0), (1, 1)}) (by simp [insert_subset_iff]; omega) fun _ _ _ => sq_nonneg _)
      rw [nrm2, nrm2] at b
      --> b : (G n e e 0 0).re ^ 2 + (G n e e 0 0).im ^ 2 + ((G n e e 1 1).re ^ 2 + (G n e e 1 1).im ^ 2) ≤ s2 n fun p r => ‖G n e e p r‖ ^ 2
      refine le_trans (b := 4 * X * nC n e - X ^ 2 / 2) ?_ (by nlinarith only [hX, np])
      --> ⊢ UU n e ≤ 4 * X * nC n e - X ^ 2 / 2
      rw [UU, this]; /-> ⊢ (8 * nC n e ^ 2 - 16 * s2 n fun p r => ‖G n e e p r‖ ^ 2) ≤ 4 * (4 * (nC n e - (G n e e 0 0).re - (G n e e 1 1).re)) * nC n e - (4 * (nC n e - (G n e e 0 0).re - (G n e e 1 1).re)) ^ 2 / 2 -/ linarith [sq_nonneg (G n e e 0 0).im, sq_nonneg (G n e e 1 1).im, sq_nonneg ((G n e e 0 0).re - (G n e e 1 1).re)]
    have nφ2 : |nR m φ ^ 2 - 1| ≤ 0.00000011 := abs_le.2 ⟨by nlinarith only [nl, nu], by nlinarith only [nl, nu]⟩
    rw [abs_le] at nφ2
    --> nφ2 : -11e-8 ≤ nR m φ ^ 2 - 1 ∧ nR m φ ^ 2 - 1 ≤ 11e-8
    have ee := Om_low m2 l h se e0 hτ (by linarith only [nφ, nu]) (np.trans hX) ue
    --> ee : -0.2808 * (nexc n (rE e) + nexc n (iM e)) ≤ (Om n e (cx φ) e (cx φ)).re
    have ex : Om n (cx φ + e) (cx φ) (cx φ + e) (cx φ) = Om n (cx φ) (cx φ) (cx φ) (cx φ) + Om n e (cx φ) (cx φ) (cx φ) + Om n (cx φ) (cx φ) e (cx φ) + Om n e (cx φ) e (cx φ) := by
      simp only [Om, tG, G_addl, s2, mul_add, add_mul, sum_add_distrib]; ring
    have c1 : Om n (cx φ) (cx φ) e (cx φ) = Om n e (cx φ) (cx φ) (cx φ) := by rw [Om, s2_comm]; /-> ⊢ (8 * (tG n (cx φ) (cx φ) * tG n e (cx φ)) - 16 * s2 n fun p q => G n (cx φ) (cx φ) q p * G n e (cx φ) p q) = Om n e (cx φ) (cx φ) (cx φ) -/ simp only [Om, mul_comm]
    have c2 : (Om n e (cx φ) (cx φ) (cx φ)).re = 8 * x * nR m φ - 4 * ((2 * tg m φ * x - g) / 8) := by
      rw [← hg, Om, Complex.sub_re]; congr 1
      --> ⊢ (8 * (tG n e (cx φ) * tG n (cx φ) (cx φ))).re = 8 * x * nR m φ
      · simp [tG_self, ncx, nφ, x1]; /-> ⊢ 8 * (x * nR m φ) = 8 * x * nR m φ -/ ring
      --> ⊢ (16 * s2 n fun p r => G n e (cx φ) p r * G n (cx φ) (cx φ) r p).re = 4 * s2 n fun p r => gam m φ p r * (G n e (cx φ) p r).re
      · simp only [Gφ, s2, mul_sum, Complex.re_sum]; under; rw [gs]; simp; /-> x✝² : x✝³ ∈ range n;  x✝ : x✝¹ ∈ range n  ⊢ 16 * ((G n e (cx φ) x✝³ x✝¹).re * (gam m φ x✝³ x✝¹ / 4)) = 4 * (gam m φ x✝³ x✝¹ * (G n e (cx φ) x✝³ x✝¹).re) -/ ring
    have := om_pos n (-1) h.sym.cx (h.sym.cx.add se)
    --> this : 0 ≤ UU n (cx φ) + 2 * -1 * (Om n (cx φ + e) (cx φ) (cx φ + e) (cx φ)).re + (-1) ^ 2 * UU n (cx φ + e)
    rw [ex, c1, Om_self] at this; simp only [Complex.add_re, Complex.ofReal_re, c2, uφ] at this
    --> this : 0 ≤ 8 * nR m φ ^ 2 - tg m φ + 2 * -1 * (8 * nR m φ ^ 2 - tg m φ + (8 * x * nR m φ - 4 * ((2 * tg m φ * x - g) / 8)) + (8 * x * nR m φ - 4 * ((2 * tg m φ * x - g) / 8)) + (Om n e (cx φ) e (cx φ)).re) + (-1) ^ 2 * UU n (cx φ + e)
    have N2 : N ^ 2 ≤ 1.00000012 + 4 * x + 2.046 * nC n e + 0.00001 := by rw [hN]; /-> ⊢ (nR m φ + 2 * x + nC n e) ^ 2 ≤ 1.00000012 + 4 * x + 2.046 * nC n e + 1e-5 -/ nlinarith only [nl, nu, xl, xu, np, sm, x2]
    have a := mul_le_mul_of_nonneg_left N2 (show 0 ≤ 8 - tg m φ by linarith)
    --> a : (8 - tg m φ) * N ^ 2 ≤ (8 - tg m φ) * (1.00000012 + 4 * x + 2.046 * nC n e + 1e-5)
    have b := mul_le_mul_of_nonneg_right tg1 np
    --> b : 7.9228 * nC n e ≤ tg m φ * nC n e
    have c : -0.000000001 ≤ x * (nR m φ - 1) := by nlinarith only [nl, nu, xl, xu]
    linarith
  --> ⊢ UU n (cx φ + e) - (8 - tg m φ) * N ^ 2 ≤ N * (2 * g + (4 + ε) * X - (3.59 - 0.2075 / ε) * (nsing n (rE e) + nsing n (iM e)) + 3e-6)
  have hO : 2 * tg m φ * nC n e - 8 * s2 n (fun p r => gam m φ p r * (G n e e p r).re) ≤ 4 * X := by
    have k : ∀ y : R4, 1.979 * nR n y - 0.495 * nexc n y ≤ s3 n fun a b c => q1 m (gam m φ) (y · a b c) := fun y => by
      --> y : R4  ⊢ 1.979 * nR n y - 0.495 * nexc n y ≤ s3 n fun a b c => q1 m (gam m φ) fun x => y x a b c
      rw [nR, s4_in]; change _ * s3 n (fun a b c => n1 n (y · a b c)) - _ ≤ _
      --> ⊢ (1.979 * s3 n fun a b c => n1 n fun x => y x a b c) - 0.495 * nexc n y ≤ …
      unfold nexc; sums; refine s3_le fun a b c => ?_
      --> a b c : ℕ
      --> ⊢ (1.979 * n1 n fun x => y x a b c) - 0.495 * (4 * ((n1 n fun x => y x a b c) - y 0 a b c ^ 2 - y 1 a b c ^ 2)) ≤ q1 m (gam m φ) fun x => y x a b c
      have := h.gp (y · a b c)
      --> this : 0 ≤ q1 m (fun p q => gam m φ p q + 1e-3 * dl p q - 1.98 * (dl p 0 * dl q 0 + dl p 1 * dl q 1)) fun x => y x a b c
      simp only [q1_add, q1_sub, q1_mul, q1_dl, q1_pt (show 0 < m by omega), q1_pt (show 1 < m by omega)] at this
      --> this : 0 ≤ ((q1 m (gam m φ) fun x => y x a b c) + 1e-3 * n1 m fun x => y x a b c) - 1.98 * (y 0 a b c ^ 2 + y 1 a b c ^ 2)
      linarith [n1_le l (y · a b c)]
    have : s2 n (fun p r => gam m φ p r * (G n e e p r).re) = (s3 n fun a b c => q1 m (gam m φ) (rE e · a b c)) + s3 n fun a b c => q1 m (gam m φ) (iM e · a b c) := by
      rw [s2_sub l fun p r k => by simp [g0 p r k]]; simp only [G, q1, s3, Complex.re_sum]; sums
      --> ⊢ ∑ x ∈ range m, ∑ x_1 ∈ range m, ∑ x_2 ∈ range n, ∑ x_3 ∈ range n, ∑ i ∈ range n, gam m φ x x_1 * (e x x_2 x_3 i * (starRingEnd ℂ) (e x_1 x_2 x_3 i)).re = ∑ x ∈ range n, ∑ x_1 ∈ range n, ∑ x_2 ∈ range n, ∑ x_3 ∈ range m, ∑ x_4 ∈ range m, (rE e x_3 x x_1 x_2 * gam m φ x_3 x_4 * rE e x_4 x x_1 x_2 + iM e x_3 x x_1 x_2 * gam m φ x_3 x_4 * iM e x_4 x x_1 x_2)
      simp only [sum_comm (s := range m) (t := range n)]; under; simp [rE, iM]; /-> x✝⁸ : x✝⁹ ∈ range n;  x✝⁶ : x✝⁷ ∈ range n;  x✝⁴ : x✝⁵ ∈ range n;  x✝² : x✝³ ∈ range m;  x✝ : x✝¹ ∈ range m  ⊢ gam m φ x✝³ x✝¹ * ((e x✝³ x✝⁹ x✝⁷ x✝⁵).re * (e x✝¹ x✝⁹ x✝⁷ x✝⁵).re + (e x✝³ x✝⁹ x✝⁷ x✝⁵).im * (e x✝¹ x✝⁹ x✝⁷ x✝⁵).im) = (e x✝³ x✝⁹ x✝⁷ x✝⁵).re * gam m φ x✝³ x✝¹ * (e x✝¹ x✝⁹ x✝⁷ x✝⁵).re + (e x✝³ x✝⁹ x✝⁷ x✝⁵).im * gam m φ x✝³ x✝¹ * (e x✝¹ x✝⁹ x✝⁷ x✝⁵).im -/ ring
    linarith [k (rE e), k (iM e), nC_eq n e, mul_le_mul_of_nonneg_right tg2 np]
  let f := fun p => e p 0 1 0
  have f0 : ∀ p < 2, f p = 0 := fun p hp => by
    --> p : ℕ;  hp : p < 2  ⊢ f p = 0
    interval_cases p
    --> hp : 0 < 2  ⊢ f 0 = 0
    · linear_combination se.a 0 0 1 0 / 2
    --> hp : 1 < 2  ⊢ f 1 = 0
    · simp [f, se.a 0 1, se.b 0 1 0 1, e0]
  obtain ⟨s, s0, hs⟩ : ∃ s, 0 ≤ s ∧ s ^ 2 = ∑ p ∈ range n, ‖f p‖ ^ 2 := ⟨_, Real.sqrt_nonneg _, Real.sq_sqrt (by positivity)⟩
  obtain ⟨r, r0, hr⟩ : ∃ s, 0 ≤ s ∧ s ^ 2 = nC n e := ⟨_, Real.sqrt_nonneg _, Real.sq_sqrt np⟩
  have hS : nsing n (rE e) + nsing n (iM e) = 8 * s ^ 2 := by simp only [hs, nsing, n1, nrm2, rE, iM, f]; sums; under; /-> x✝ : x✝¹ ∈ range n  ⊢ 8 * (e x✝¹ 0 1 0).re ^ 2 + 8 * (e x✝¹ 0 1 0).im ^ 2 = 8 * ((e x✝¹ 0 1 0).re ^ 2 + (e x✝¹ 0 1 0).im ^ 2) -/ ring
  let L := fun x y : C4 => (∑ p ∈ range n, conj (f p) * G n x y p 1).re
  have Ll : ∀ (a b : ℝ) x y, L (a • x + b • y) (a • x + b • y) = a ^ 2 * L x x + a * b * (L x y + L y x) + b ^ 2 * L y y := fun a b x y => by
    --> hx : dot n φ (rE e) = x✝;  x1 : (tG n e (cx φ)).re = x✝;  x2 : x✝ ^ 2 ≤ 1e-2 * nC n e
    --> xl : -3e-3 ≤ x✝;  xu : x✝ ≤ 3e-3;  hN : N = nR m φ + 2 * x✝ + nC n e
    --> hg : (s2 n fun p r => gam m φ p r * (G n e (cx φ) p r).re) = (2 * tg m φ * x✝ - g) / 8;  a b : ℝ
    --> x y : C4
    --> ⊢ L (a • x + b • y) (a • x + b • y) = a ^ 2 * L x x + a * b * (L x y + L y x) + b ^ 2 * L y y
    simp only [L, G_addl, G_addr, G_sml, G_smr, Complex.re_sum]; sums; under; simp; /-> hx : dot n φ (rE e) = x✝²;  x1 : (tG n e (cx φ)).re = x✝²;  x2 : x✝² ^ 2 ≤ 1e-2 * nC n e;  xl : -3e-3 ≤ x✝²;  xu : x✝² ≤ 3e-3;  hN : N = nR m φ + 2 * x✝² + nC n e;  hg : (s2 n fun p r => gam m φ p r * (G n e (cx φ) p r).re) = (2 * tg m φ * x✝² - g) / 8;  x✝ : x✝¹ ∈ range n  ⊢ (long) -/ ring
  have Lb : ∀ {y}, Sym 1 y → |L y y| ≤ s * nC n y / 4 := fun {y} sy => by
    --> y : ℕ → ℕ → ℕ → ℕ → ℂ;  sy : Sym 1 y  ⊢ |L y y| ≤ s * nC n y / 4
    have ev : ∀ t : ℝ, (s2 n fun p r => conj (f p + if p = 1 then (t : ℂ) else 0) * G n y y p r * (f r + if r = 1 then (t : ℂ) else 0)).re =
        (s2 n fun p r => conj (f p) * G n y y p r * f r).re + 2 * t * L y y + t ^ 2 * (G n y y 1 1).re := fun t => by
      --> t : ℝ
      --> ⊢ (s2 n fun p r => (starRingEnd ℂ) (f p + if p = 1 then ↑t else 0) * G n y y p r * (f r + if r = 1 then ↑t else 0)).re = (s2 n fun p r => (starRingEnd ℂ) (f p) * G n y y p r * f r).re + 2 * t * L y y + t ^ 2 * (G n y y 1 1).re
      have : (s2 n fun p r => conj (f p + if p = 1 then (t : ℂ) else 0) * G n y y p r * (f r + if r = 1 then (t : ℂ) else 0)) =
          (s2 n fun p r => conj (f p) * G n y y p r * f r) + t * conj (∑ p ∈ range n, conj (f p) * G n y y p 1) + (∑ p ∈ range n, conj (f p) * G n y y p 1) * t + t * G n y y 1 1 * t := by
        simp [s2, mul_add, add_mul, sum_add_distrib, apply_ite conj, show 1 < n by omega, G_conj, mul_sum, sum_mul]
        --> ⊢ ∑ x ∈ range n, ∑ x_1 ∈ range n, (starRingEnd ℂ) (f x) * G n y y x x_1 * f x_1 + ∑ x ∈ range n, ↑t * G n y y 1 x * f x + (∑ x ∈ range n, (starRingEnd ℂ) (f x) * G n y y x 1 * ↑t + ↑t * G n y y 1 1 * ↑t) = ∑ x ∈ range n, ∑ x_1 ∈ range n, (starRingEnd ℂ) (f x) * G n y y x x_1 * f x_1 + ∑ i ∈ range n, ↑t * (f i * G n y y 1 i) + ∑ i ∈ range n, (starRingEnd ℂ) (f i) * G n y y i 1 * ↑t + ↑t * G n y y 1 1 * ↑t
        simp only [mul_comm (f _), mul_assoc]; ring
      rw [this]; simp only [L]; generalize ∑ p ∈ range n, conj (f p) * G n y y p 1 = w; simp; /-> w : ℂ  ⊢ … + t * w.re + w.re * t + t * (G n y y 1 1).re * t = (s2 n fun p r => (starRingEnd ℂ) (f p) * G n y y p r * f r).re + 2 * t * w.re + t ^ 2 * (G n y y 1 1).re -/ ring
    have := discrim_le_zero (a := nC n y) (b := -8 * L y y) (c := nC n y * s ^ 2) fun t => by
      --> t : ℝ  ⊢ 0 ≤ nC n y * (t * t) + -8 * L y y * t + nC n y * s ^ 2
      have a := (pauli1 n sy fun p => f p + if p = 1 then (t : ℂ) else 0).2
      --> a : 2 * (s2 n fun p r => (starRingEnd ℂ) (f p + if p = 1 then ↑t else 0) * G n y y p r * (f r + if r = 1 then ↑t else 0)).re ≤ nC n y * ∑ p ∈ range n, ‖f p + if p = 1 then ↑t else 0‖ ^ 2
      have b := (pauli1 n sy fun p => f p + if p = 1 then ((-t : ℝ) : ℂ) else 0).1
      --> b : 0 ≤ (s2 n fun p r => (starRingEnd ℂ) (f p + if p = 1 then ↑(-t) else 0) * G n y y p r * (f r + if r = 1 then ↑(-t) else 0)).re
      have c : ∀ p, ‖f p + if p = 1 then (t : ℂ) else 0‖ ^ 2 = ‖f p‖ ^ 2 + if p = 1 then t ^ 2 else 0 := fun p => by split_ifs with k <;> simp [k, f0]
      simp only [ev, c, sum_add_distrib, ← hs, sum_ite_eq', mem_range, show 1 < n by omega, if_true] at a b; /-> a : 2 * ((s2 n fun p r => (starRingEnd ℂ) (f p) * G n y y p r * f r).re + 2 * t * L y y + t ^ 2 * (G n y y 1 1).re) ≤ nC n y * (s ^ 2 + t ^ 2);  b : 0 ≤ (s2 n fun p r => (starRingEnd ℂ) (f p) * G n y y p r * f r).re + 2 * -t * L y y + (-t) ^ 2 * (G n y y 1 1).re -/ linarith
    --> this : discrim (nC n y) (-8 * L y y) (nC n y * s ^ 2) ≤ 0
    unfold discrim at this
    --> this : (-8 * L y y) ^ 2 - 4 * nC n y * (nC n y * s ^ 2) ≤ 0
    exact abs_le_of_sq_le_sq (by linarith) (by have := nC_pos n y; /-> this : 0 ≤ nC n y  ⊢ 0 ≤ s * nC n y / 4 -/ positivity)
  let τ : R4 := φ - fun p q r s => φ 0 1 0 1 * det0 p q r s
  have sτ : Sym 1 (cx τ) := (h.sym.sub (det0_sym.mul _)).cx
  have Lτ : -(0.05 * s * r) ≤ L (cx τ) e + L e (cx τ) := by
    have := discrim_le_zero (a := 0.01 * s) (b := 4 * (L (cx τ) e + L e (cx τ))) (c := s * r ^ 2) fun t => by
      --> t : ℝ  ⊢ 0 ≤ 1e-2 * s * (t * t) + 4 * (L (cx τ) e + L e (cx τ)) * t + s * r ^ 2
      have a := (abs_le.1 (Lb ((sτ.smul t).add (se.smul 1)))).1
      --> a : -(s * nC n (t • cx τ + 1 • e) / 4) ≤ L (t • cx τ + 1 • e) (t • cx τ + 1 • e)
      have b := (abs_le.1 (Lb ((sτ.smul t).add (se.smul (-1))))).2
      --> b : L (t • cx τ + -1 • e) (t • cx τ + -1 • e) ≤ s * nC n (t • cx τ + -1 • e) / 4
      rw [Ll, nC_lin, ncx, perp n2 h.sym, ← hr] at a b
      --> a : -(s * (t ^ 2 * (nR n φ - 4 * φ 0 1 0 1 ^ 2) + 2 * t * 1 * (tG n e (cx τ)).re + 1 ^ 2 * r ^ 2) / 4) ≤ t ^ 2 * L (cx τ) (cx τ) + t * 1 * (L (cx τ) e + L e (cx τ)) + 1 ^ 2 * L e e
      --> b : t ^ 2 * L (cx τ) (cx τ) + t * -1 * (L (cx τ) e + L e (cx τ)) + (-1) ^ 2 * L e e ≤ s * (t ^ 2 * (nR n φ - 4 * φ 0 1 0 1 ^ 2) + 2 * t * -1 * (tG n e (cx τ)).re + (-1) ^ 2 * r ^ 2) / 4
      linarith [mul_le_mul_of_nonneg_left hτ (show 0 ≤ s * t ^ 2 by positivity)]
    --> this : discrim (1e-2 * s) (4 * (L (cx τ) e + L e (cx τ))) (s * r ^ 2) ≤ 0
    unfold discrim at this
    --> this : (4 * (L (cx τ) e + L e (cx τ))) ^ 2 - 4 * (1e-2 * s) * (s * r ^ 2) ≤ 0
    exact (abs_le_of_sq_le_sq' (by linarith) (by positivity)).1
  have Lφ : L (cx φ) e + L e (cx φ) = L (cx τ) e + L e (cx τ) + 2 * φ 0 1 0 1 * s ^ 2 := by
    have : cx φ = cx τ + φ 0 1 0 1 • cx det0 := by ext; /-> ⊢ cx φ x✝³ x✝² x✝¹ x✝ = (cx τ + φ 0 1 0 1 • cx det0) x✝³ x✝² x✝¹ x✝ -/ simp [cx, τ]
    rw [this, hs]; simp only [L, G_addl, G_addr, G_sml, G_smr, Complex.re_sum]; sums; refine sum_congr rfl fun p _ => ?_
    --> p : ℕ;  x✝ : p ∈ range n
    --> ⊢ ((starRingEnd ℂ) (f p) * (G n (cx τ) e p 1 + ↑(φ 0 1 0 1) * G n (cx det0) e p 1)).re + ((starRingEnd ℂ) (f p) * (G n e (cx τ) p 1 + ↑(φ 0 1 0 1) * G n e (cx det0) p 1)).re = ((starRingEnd ℂ) (f p) * G n (cx τ) e p 1).re + ((starRingEnd ℂ) (f p) * G n e (cx τ) p 1).re + 2 * φ 0 1 0 1 * ‖f p‖ ^ 2
    by_cases k : p < 2; /-> k : p < 2 -/ simp [f0 p k]
    --> k : ¬p < 2
    have a : G n (cx det0) e p 1 = 0 := by simp [G, s3, cx, fun a b c => det0_supp p a b c (by omega)]
    have b : G n e (cx det0) p 1 = 2 * f p := by
      rw [G, s3_sub n2 fun a b c k => by simp [cx, det0_supp 1 a b c (by omega)]]
      --> ⊢ (s3 2 fun q a b => e p q a b * (starRingEnd ℂ) (cx det0 1 q a b)) = 2 * f p
      simp [s3, sum_range_succ, cx, det0, w01, dl, f, se.b p 0 0 1]; /-> ⊢ -e p 0 0 1 + -e p 0 0 1 = -(2 * e p 0 0 1) -/ ring
    rw [a, b, nrm2]; simp; /-> ⊢ (f p).re * (G n (cx τ) e p 1).re + (f p).im * (G n (cx τ) e p 1).im + ((f p).re * ((G n e (cx τ) p 1).re + φ 0 1 0 1 * (2 * (f p).re)) + (f p).im * ((G n e (cx τ) p 1).im + φ 0 1 0 1 * (2 * (f p).im))) = (f p).re * (G n (cx τ) e p 1).re + (f p).im * (G n (cx τ) e p 1).im + ((f p).re * (G n e (cx τ) p 1).re + (f p).im * (G n e (cx τ) p 1).im) + 2 * φ 0 1 0 1 * ((f p).re ^ 2 + (f p).im ^ 2) -/ ring
  have Lg : L (cx φ) (cx φ) = (∑ p ∈ range n, (f p).re * gam m φ p 1) / 4 := by simp only [L, Gφ, Complex.re_sum]; sums; under; simp; /-> x✝ : x✝¹ ∈ range n  ⊢ (f x✝¹).re * (gam m φ x✝¹ 1 / 4) = (f x✝¹).re * gam m φ x✝¹ 1 / 4 -/ ring
  have Lg2 : |∑ p ∈ range n, (f p).re * gam m φ p 1| ≤ s * 0.002 := by
    refine abs_le_of_sq_le_sq ?_ (by positivity)
    --> ⊢ (∑ p ∈ range n, (f p).re * gam m φ p 1) ^ 2 ≤ (s * 2e-3) ^ 2
    have := sum_mul_sq_le_sq_mul_sq (range n) (fun p => (f p).re) (fun p => if p < 2 then 0 else gam m φ p 1)
    --> this : (∑ i ∈ range n, (f i).re * if i < 2 then 0 else gam m φ i 1) ^ 2 ≤ (∑ i ∈ range n, (f i).re ^ 2) * ∑ i ∈ range n, (if i < 2 then 0 else gam m φ i 1) ^ 2
    rw [sum_congr rfl fun p _ => show (f p).re * (if p < 2 then 0 else gam m φ p 1) = (f p).re * gam m φ p 1 by split_ifs with k <;> simp [f0, k]] at this
    --> this : (∑ p ∈ range n, (f p).re * gam m φ p 1) ^ 2 ≤ …
    rw [mul_pow, hs]; refine this.trans (mul_le_mul (sum_le_sum fun p _ => by rw [nrm2]; simp [sq_nonneg]) ?_ (by positivity) (by positivity))
    --> ⊢ ∑ i ∈ range n, (if i < 2 then 0 else gam m φ i 1) ^ 2 ≤ 2e-3 ^ 2
    rw [s1_sub l fun p k => by simp [g0 p 1 (by omega)]]; refine le_trans (le_of_eq ?_) (h.gb.trans (by norm_num)); under; /-> x✝ : x✝¹ ∈ range m  ⊢ (if x✝¹ < 2 then 0 else gam m φ x✝¹ 1) ^ 2 = if x✝¹ < 2 then 0 else gam m φ x✝¹ 1 ^ 2 -/ simp
  have hD : ∑ p ∈ range n, 2 * (2 * (2.8 * N) * (conj (f p) * (4 * G n (cx φ + e) (cx φ + e) p 1 - N * gam m φ p 1)).re - (2.8 * N) ^ 2 * ‖f p‖ ^ 2) ≤
      s2 n fun p r => ‖4 * G n (cx φ + e) (cx φ + e) p r - N * gam m φ p r‖ ^ 2 := by
    have sy : ∀ p r, ‖4 * G n (cx φ + e) (cx φ + e) p r - N * gam m φ p r‖ = ‖4 * G n (cx φ + e) (cx φ + e) r p - N * gam m φ r p‖ := fun p r => by
      --> r0 : 0 ≤ r✝;  hr : r✝ ^ 2 = nC n e;  Lτ : -(5e-2 * s * r✝) ≤ L (cx τ) e + L e (cx τ);  p r : ℕ
      --> ⊢ … = ‖4 * G n (cx φ + e) (cx φ + e) r p - ↑N * ↑(gam m φ r p)‖
      rw [← Complex.norm_conj]; /-> ⊢ ‖(starRingEnd ℂ) (4 * G n (cx φ + e) (cx φ + e) p r - ↑N * ↑(gam m φ p r))‖ = … -/ simp [G_conj, gs p r, map_ofNat]
    generalize 2.8 * N = κ
    --> κ : ℝ  ⊢ ∑ p ∈ range n, 2 * (2 * κ * … - κ ^ 2 * ‖f p‖ ^ 2) ≤ …
    obtain ⟨D, hD⟩ : ∃ D : ℕ → ℕ → ℂ, ∀ p r, 4 * G n (cx φ + e) (cx φ + e) p r - N * gam m φ p r = D p r := ⟨_, fun _ _ => rfl⟩
    simp only [hD] at sy ⊢
    --> sy : ∀ (p r : ℕ), ‖D p r‖ = ‖D r p‖
    --> ⊢ ∑ x ∈ range n, 2 * (2 * κ * ((starRingEnd ℂ) (f x) * D x 1).re - κ ^ 2 * ‖f x‖ ^ 2) ≤ s2 n fun p r => ‖D p r‖ ^ 2
    let w := fun p => 2 * κ * (conj (f p) * D p 1).re - κ ^ 2 * ‖f p‖ ^ 2
    have wl : ∀ p, w p ≤ ‖D p 1‖ ^ 2 := fun p => by simp only [w, nrm2]; simp; /-> p : ℕ  ⊢ 2 * κ * ((f p).re * (D p 1).re + (f p).im * (D p 1).im) ≤ (D p 1).re ^ 2 + (D p 1).im ^ 2 + κ ^ 2 * ((f p).re ^ 2 + (f p).im ^ 2) -/ linarith [sq_nonneg ((D p 1).re - κ * (f p).re), sq_nonneg ((D p 1).im - κ * (f p).im)]
    have w1 : w 1 = 0 := by simp [w, f0]
    change ∑ p ∈ range n, 2 * w p ≤ _; clear_value w
    --> ⊢ ∑ p ∈ range n, 2 * w p ≤ s2 n fun p r => ‖D p r‖ ^ 2
    refine le_trans (b := s2 n fun p r => dl r 1 * w p + dl p 1 * w r) (by simp [s2, dl, sum_add_distrib, show 1 < n by omega, two_mul]) (s2_le fun p _ r _ => ?_)
    --> r0 : 0 ≤ r✝;  hr : r✝ ^ 2 = nC n e;  Lτ : -(5e-2 * s * r✝) ≤ L (cx τ) e + L e (cx τ);  p : ℕ
    --> x✝¹ : p < n;  r : ℕ;  x✝ : r < n  ⊢ dl r 1 * w p + dl p 1 * w r ≤ ‖D p r‖ ^ 2
    by_cases a : p = 1 <;> by_cases b : r = 1 <;> simp [dl, a, b, w1, wl, sy 1 r]
  have e1 : (s2 n fun p r => ‖4 * G n (cx φ + e) (cx φ + e) p r - N * gam m φ p r‖ ^ 2) = 16 * (s2 n fun p r => ‖G n (cx φ + e) (cx φ + e) p r‖ ^ 2) +
      (N ^ 2 - 2 * N) * s2 n (fun p r => gam m φ p r ^ 2) - 8 * N * (s2 n (fun p r => gam m φ p r * (G n e (cx φ) p r).re) + s2 n (fun p r => gam m φ r p * (G n e (cx φ) r p).re) + s2 n (fun p r => gam m φ p r * (G n e e p r).re)) := by
    sums; refine s2_cg fun p _ r _ => ?_
    --> r0 : 0 ≤ r✝;  hr : r✝ ^ 2 = nC n e;  Lτ : -(5e-2 * s * r✝) ≤ L (cx τ) e + L e (cx τ);  p : ℕ
    --> x✝¹ : p < n;  r : ℕ;  x✝ : r < n
    --> ⊢ … = 16 * ‖G n (cx φ + e) (cx φ + e) p r‖ ^ 2 + (N ^ 2 - 2 * N) * gam m φ p r ^ 2 - 8 * N * (gam m φ p r * (G n e (cx φ) p r).re + gam m φ r p * (G n e (cx φ) r p).re + gam m φ p r * (G n e e p r).re)
    rw [← G_conj n _ e p r, gs r p]; simp only [nrm2, G_addl, G_addr, Gφ]; simp; ring
  have e2 : ∑ p ∈ range n, 2 * (2 * (2.8 * N) * (conj (f p) * (4 * G n (cx φ + e) (cx φ + e) p 1 - N * gam m φ p 1)).re - (2.8 * N) ^ 2 * ‖f p‖ ^ 2) =
      11.2 * N * (4 * L (cx φ + e) (cx φ + e) - N * ∑ p ∈ range n, (f p).re * gam m φ p 1) - 15.68 * N ^ 2 * s ^ 2 := by
    simp only [hs, L, Complex.re_sum]; sums; under; simp; /-> x✝ : x✝¹ ∈ range n  ⊢ 2 * (2 * (2.8 * N) * ((f x✝¹).re * (4 * (G n (cx φ + e) (cx φ + e) x✝¹ 1).re - N * gam m φ x✝¹ 1) + (f x✝¹).im * (4 * (G n (cx φ + e) (cx φ + e) x✝¹ 1).im)) - (2.8 * N) ^ 2 * ‖f x✝¹‖ ^ 2) = 11.2 * N * (4 * ((f x✝¹).re * (G n (cx φ + e) (cx φ + e) x✝¹ 1).re + (f x✝¹).im * (G n (cx φ + e) (cx φ + e) x✝¹ 1).im) - N * ((f x✝¹).re * gam m φ x✝¹ 1)) - 15.68 * N ^ 2 * ‖f x✝¹‖ ^ 2 -/ ring
  have e3 := Ll 1 1 (cx φ) e
  --> e3 : L (1 • cx φ + 1 • e) (1 • cx φ + 1 • e) = 1 ^ 2 * L (cx φ) (cx φ) + 1 * 1 * (L (cx φ) e + L e (cx φ)) + 1 ^ 2 * L e e
  simp only [one_smul] at e3
  --> e3 : L (cx φ + e) (cx φ + e) = 1 ^ 2 * L (cx φ) (cx φ) + 1 * 1 * (L (cx φ) e + L e (cx φ)) + 1 ^ 2 * L e e
  rw [e1, e2, e3, Lφ, Lg, ← s2_comm n (fun p r => gam m φ p r * (G n e (cx φ) p r).re), hg, tgn] at hD
  --> hD : 11.2 * N * (4 * (1 ^ 2 * ((∑ p ∈ range n, (f p).re * gam m φ p 1) / 4) + 1 * 1 * (L (cx τ) e + L e (cx τ) + 2 * φ 0 1 0 1 * s ^ 2) + 1 ^ 2 * L e e) - N * ∑ p ∈ range n, (f p).re * gam m φ p 1) - 15.68 * N ^ 2 * s ^ 2 ≤ (16 * s2 n fun p r => ‖G n (cx φ + e) (cx φ + e) p r‖ ^ 2) + (N ^ 2 - 2 * N) * tg m φ - 8 * N * ((2 * tg m φ * x - g) / 8 + (2 * tg m φ * x - g) / 8 + s2 n fun p r => gam m φ p r * (G n e e p r).re)
  have Le := (abs_le.1 (Lb se)).1
  --> Le : -(s * nC n e / 4) ≤ L e e
  generalize ∑ p ∈ range n, (f p).re * gam m φ p 1 = w at hD Lg2
  --> w : ℝ
  --> hD : 11.2 * N * (4 * (1 ^ 2 * (w / 4) + … + 1 ^ 2 * L e e) - N * w) - 15.68 * N ^ 2 * s ^ 2 ≤ …
  --> Lg2 : |w| ≤ s * 2e-3
  have r1 : r ≤ 0.03 := by nlinarith only [hr, sm, r0]
  have w2 : -(0.007 * (s * 0.002)) ≤ (1 - N) * w := (abs_le.1 (by rw [abs_mul]; exact mul_le_mul (abs_le.2 ⟨by linarith, by linarith⟩) Lg2 (abs_nonneg _) (by norm_num))).1
  have am : 2.576 * (s * r) ≤ ε * X + 0.2075 / ε * (8 * s ^ 2) := by
    refine le_trans (b := ε * r ^ 2 + 0.2075 / ε * (8 * s ^ 2)) ?_ (by gcongr; /-> ⊢ r ^ 2 ≤ X -/ linarith)
    --> ⊢ 2.576 * (s * r) ≤ ε * r ^ 2 + 0.2075 / ε * (8 * s ^ 2)
    rw [← sub_nonneg]; /-> ⊢ 0 ≤ ε * r ^ 2 + 0.2075 / ε * (8 * s ^ 2) - 2.576 * (s * r) -/ exact (show 0 ≤ ((ε * r - 1.288 * s) ^ 2 + 0.001056 * s ^ 2) / ε by positivity).trans (le_of_eq (by field_simp; /-> ⊢ (ε * r - 1.288 * s) ^ 2 + s ^ 2 * 1056e-6 = ε ^ 2 * r ^ 2 + s ^ 2 * 0.2075 * 8 - ε * r * s * 2.576 -/ ring))
  have key : 2 * tg m φ * (N - 1) - 8 * (2 * ((2 * tg m φ * x - g) / 8) + s2 n (fun p r => gam m φ p r * (G n e e p r).re)) -
      (11.2 * ((1 - N) * w + 4 * (L (cx τ) e + L e (cx τ) + 2 * φ 0 1 0 1 * s ^ 2 + L e e)) - 15.68 * N * s ^ 2) ≤ 2 * g + (4 + ε) * X - (3.59 - 0.2075 / ε) * (8 * s ^ 2) + 0.000003 := by
    have a : tg m φ * (nR m φ - 1) ≤ 0.0000004 := by nlinarith only [nl, nu, tg1, tg2]
    have b := mul_le_mul_of_nonneg_right h.z (sq_nonneg s)
    --> b : 0.4975 * s ^ 2 ≤ φ 0 1 0 1 * s ^ 2
    have c := mul_le_mul_of_nonneg_right (show N ≤ 1.007 by linarith) (sq_nonneg s)
    --> c : N * s ^ 2 ≤ 1.007 * s ^ 2
    have d := mul_le_mul_of_nonneg_right r1 (mul_nonneg s0 r0)
    --> d : r * (s * r) ≤ 3e-2 * (s * r)
    rw [← hr] at Le
    --> Le : -(s * r ^ 2 / 4) ≤ L e e
    linarith [congrArg (tg m φ * ·) hN, sq_nonneg (s - 0.002), sq_nonneg s]
  rw [hS, UU]; change 8 * N ^ 2 - _ - _ ≤ _
  --> ⊢ (8 * N ^ 2 - 16 * s2 n fun p r => ‖G n (cx φ + e) (cx φ + e) p r‖ ^ 2) - (8 - tg m φ) * N ^ 2 ≤ N * (2 * g + (4 + ε) * X - (3.59 - 0.2075 / ε) * (8 * s ^ 2) + 3e-6)
  linarith only [hD, mul_le_mul_of_nonneg_left key (show 0 ≤ N by linarith)]

end Q
end

noncomputable section
namespace Q
open SchwartzMap ComplexConjugate

section
variable {E F : Type} [NormedAddCommGroup E] [NormedSpace ℝ E] [NormedAddCommGroup F] [NormedSpace ℝ F]

def IsS (f : E → ℂ) : Prop := ∃ g : 𝓢(E, ℂ), ⇑g = f
def IsS.toS {f : E → ℂ} (h : IsS f) : 𝓢(E, ℂ) := h.choose
@[simp] lemma IsS.coe {f : E → ℂ} (h : IsS f) : ⇑h.toS = f := h.choose_spec
lemma isS (g : 𝓢(E, ℂ)) : IsS ⇑g := ⟨g, rfl⟩
lemma IsS.tmul {f g : E → ℂ} (h : IsS f) (hg : g.HasTemperateGrowth) : IsS fun x => g x * f x := by
  obtain ⟨f, rfl⟩ := h
  --> f : 𝓢(E, ℂ)
  exact ⟨smulLeftCLM ℂ g f, by ext x; /-> x : E  ⊢ ((smulLeftCLM ℂ g) f) x = g x * f x -/ simp [smulLeftCLM_apply_apply hg]⟩
lemma IsS.temp {f : E → ℂ} (h : IsS f) : f.HasTemperateGrowth := by
  obtain ⟨f, rfl⟩ := h; /-> f : 𝓢(E, ℂ)  ⊢ Function.HasTemperateGrowth ⇑f -/ exact f.hasTemperateGrowth
lemma IsS.mul {f g : E → ℂ} (hg : IsS g) (h : IsS f) : IsS fun x => g x * f x := h.tmul hg.temp
lemma IsS.cj {f : E → ℂ} (h : IsS f) : IsS fun x => conj (f x) := by
  obtain ⟨f, rfl⟩ := h
  --> f : 𝓢(E, ℂ)
  exact ⟨postcompCLM (Complex.conjCLE : ℂ →L[ℝ] ℂ) f, rfl⟩
lemma IsS.cont {f : E → ℂ} (h : IsS f) : Continuous f := by
  obtain ⟨f, rfl⟩ := h; /-> f : 𝓢(E, ℂ)  ⊢ Continuous ⇑f -/ exact f.continuous

lemma sdecay (f : 𝓢(E, F)) (k n : ℕ) : ∃ C, 0 ≤ C ∧ ∀ i ≤ n, ∀ x, (1 + ‖x‖) ^ k * ‖iteratedFDeriv ℝ i f x‖ ≤ C :=
  ⟨_, by positivity, fun i hi x => one_add_le_sup_seminorm_apply (𝕜 := ℝ) (m := (k, n)) le_rfl hi f x⟩
lemma sdecay0 (f : 𝓢(E, F)) (k : ℕ) : ∃ C, ∀ x, (1 + ‖x‖) ^ k * ‖f x‖ ≤ C := by
  obtain ⟨C, -, h⟩ := sdecay f k 0
  --> C : ℝ;  h : ∀ i ≤ 0, ∀ (x : E), (1 + ‖x‖) ^ k * ‖iteratedFDeriv ℝ i (⇑f) x‖ ≤ C
  exact ⟨C, fun x => by simpa using h 0 le_rfl x⟩

lemma comp_bound (f : 𝓢(F, ℂ)) (L : E →L[ℝ] F) (hL : ‖L‖ ≤ 1) (i : ℕ) (x : E) :
    ‖iteratedFDeriv ℝ i (f ∘ L) x‖ ≤ ‖iteratedFDeriv ℝ i f (L x)‖ := by
  rw [L.iteratedFDeriv_comp_right (f.smooth i) x le_rfl]
  --> ⊢ ‖(iteratedFDeriv ℝ i (⇑f) (L x)).compContinuousLinearMap fun x => L‖ ≤ ‖iteratedFDeriv ℝ i (⇑f) (L x)‖
  refine (ContinuousMultilinearMap.norm_compContinuousLinearMap_le _ _).trans ?_
  --> ⊢ ‖iteratedFDeriv ℝ i (⇑f) (L x)‖ * ∏ i, ‖L‖ ≤ ‖iteratedFDeriv ℝ i (⇑f) (L x)‖
  exact mul_le_of_le_one_right (norm_nonneg _) (Finset.prod_le_one (fun _ _ => norm_nonneg _) fun _ _ => hL)

def tp (f : 𝓢(E, ℂ)) (g : 𝓢(F, ℂ)) : 𝓢(E × F, ℂ) where
  toFun x := f x.1 * g x.2
  smooth' := ((f.smooth ⊤).comp contDiff_fst).mul ((g.smooth ⊤).comp contDiff_snd)
  decay' k n := by
    --> ⊢ ∃ C, ∀ (x : E × F), ‖x‖ ^ k * ‖iteratedFDeriv ℝ n (fun x => f x.1 * g x.2) x‖ ≤ C
    obtain ⟨C, hC, h⟩ := sdecay f k n
    --> C : ℝ;  hC : 0 ≤ C;  h : ∀ i ≤ n, ∀ (x : E), (1 + ‖x‖) ^ k * ‖iteratedFDeriv ℝ i (⇑f) x‖ ≤ C
    obtain ⟨D, hD, h'⟩ := sdecay g k n
    --> D : ℝ;  hD : 0 ≤ D;  h' : ∀ i ≤ n, ∀ (x : F), (1 + ‖x‖) ^ k * ‖iteratedFDeriv ℝ i (⇑g) x‖ ≤ D
    refine ⟨∑ i ∈ Finset.range (n + 1), (n.choose i : ℝ) * C * D, fun x => ?_⟩
    --> x : E × F
    --> ⊢ ‖x‖ ^ k * ‖iteratedFDeriv ℝ n (fun x => f x.1 * g x.2) x‖ ≤ ∑ i ∈ Finset.range (n + 1), ↑(n.choose i) * C * D
    have h1 := norm_iteratedFDeriv_mul_le ((f.smooth n).comp contDiff_fst) ((g.smooth n).comp contDiff_snd) x (n := n) le_rfl
    --> h1 : ‖iteratedFDeriv ℝ n (fun y => (⇑f ∘ Prod.fst) y * (⇑g ∘ Prod.snd) y) x‖ ≤ ∑ i ∈ Finset.range (n + 1), ↑(n.choose i) * ‖iteratedFDeriv ℝ i (⇑f ∘ Prod.fst) x‖ * ‖iteratedFDeriv ℝ (n - i) (⇑g ∘ Prod.snd) x‖
    have h2 : ‖x‖ ≤ (1 + ‖x.1‖) * (1 + ‖x.2‖) := by
      rw [Prod.norm_def]; /-> ⊢ max ‖x.1‖ ‖x.2‖ ≤ (1 + ‖x.1‖) * (1 + ‖x.2‖) -/ apply max_le <;> nlinarith [norm_nonneg x.1, norm_nonneg x.2]
    refine (mul_le_mul (pow_le_pow_left₀ (norm_nonneg _) h2 k) h1 (norm_nonneg _) (by positivity)).trans ?_
    --> ⊢ ((1 + ‖x.1‖) * (1 + ‖x.2‖)) ^ k * ∑ i ∈ Finset.range (n + 1), ↑(n.choose i) * ‖iteratedFDeriv ℝ i (⇑f ∘ Prod.fst) x‖ * ‖iteratedFDeriv ℝ (n - i) (⇑g ∘ Prod.snd) x‖ ≤ …
    rw [Finset.mul_sum]
    --> ⊢ ∑ i ∈ Finset.range (n + 1), ((1 + ‖x.1‖) * (1 + ‖x.2‖)) ^ k * (… * …) ≤ …
    refine Finset.sum_le_sum fun i hi => ?_
    --> i : ℕ;  hi : i ∈ Finset.range (n + 1)  ⊢ … ≤ ↑(n.choose i) * C * D
    have a := comp_bound f (ContinuousLinearMap.fst ℝ E F) (ContinuousLinearMap.norm_fst_le ..) i x
    --> a : ‖iteratedFDeriv ℝ i (⇑f ∘ ⇑(ContinuousLinearMap.fst ℝ E F)) x‖ ≤ ‖iteratedFDeriv ℝ i (⇑f) ((ContinuousLinearMap.fst ℝ E F) x)‖
    have b := comp_bound g (ContinuousLinearMap.snd ℝ E F) (ContinuousLinearMap.norm_snd_le ..) (n - i) x
    --> b : ‖iteratedFDeriv ℝ (n - i) (⇑g ∘ ⇑(ContinuousLinearMap.snd ℝ E F)) x‖ ≤ ‖iteratedFDeriv ℝ (n - i) (⇑g) ((ContinuousLinearMap.snd ℝ E F) x)‖
    calc _ ≤ ((1 + ‖x.1‖) * (1 + ‖x.2‖)) ^ k * ((n.choose i : ℝ) * ‖iteratedFDeriv ℝ i f x.1‖ * ‖iteratedFDeriv ℝ (n - i) g x.2‖) := by
          gcongr; exact a; /-> ⊢ ‖iteratedFDeriv ℝ (n - i) (⇑g ∘ Prod.snd) x‖ ≤ ‖iteratedFDeriv ℝ (n - i) (⇑g) x.2‖ -/ exact b
      _ = (n.choose i : ℝ) * ((1 + ‖x.1‖) ^ k * ‖iteratedFDeriv ℝ i f x.1‖) * ((1 + ‖x.2‖) ^ k * ‖iteratedFDeriv ℝ (n - i) g x.2‖) := by
          rw [mul_pow]; /-> ⊢ (1 + ‖x.1‖) ^ k * (1 + ‖x.2‖) ^ k * … = … -/ ring
      _ ≤ _ := by gcongr; exact h i (by simpa [Nat.lt_succ_iff] using hi) _; /-> ⊢ (1 + ‖x.2‖) ^ k * ‖iteratedFDeriv ℝ (n - i) (⇑g) x.2‖ ≤ D -/ exact h' _ (by omega) _
@[simp] lemma tp_apply (f : 𝓢(E, ℂ)) (g : 𝓢(F, ℂ)) (x) : tp f g x = f x.1 * g x.2 := rfl

def slice (f : 𝓢(E × F, ℂ)) (y : F) : 𝓢(E, ℂ) :=
  compCLMOfAntilipschitz ℂ (g := fun x : E => (x, y)) (K := 1)
    (by convert (ContinuousLinearMap.inl ℝ E F).hasTemperateGrowth.add (Function.HasTemperateGrowth.const ((0, y) : E × F)) using 1
        --> ⊢ (fun x => (x, y)) = ⇑(ContinuousLinearMap.inl ℝ E F) + fun x => (0, y)
        ext x <;> simp)
    (fun a b => by simp [Prod.edist_eq]) f
@[simp] lemma slice_apply (f : 𝓢(E × F, ℂ)) (y x) : slice f y x = f (x, y) := rfl

def dv (v : E) : 𝓢(E, ℂ) →ₗ[ℂ] 𝓢(E, ℂ) := (LineDeriv.lineDerivOpCLM ℂ 𝓢(E, ℂ) v).toLinearMap
lemma dv_apply (v : E) (f : 𝓢(E, ℂ)) (x) : dv v f x = fderiv ℝ f x v := rfl
lemma dv_line (v : E) (f : 𝓢(E, ℂ)) (x) : HasDerivAt (fun t : ℝ => f (x + t • v)) (dv v f x) 0 :=
  (f.hasFDerivAt x).hasLineDerivAt v
lemma dv_congr {v x : E} {w y : F} {f : 𝓢(E, ℂ)} {g : 𝓢(F, ℂ)} (h : ∀ t : ℝ, f (x + t • v) = g (y + t • w)) :
    dv v f x = dv w g y := (dv_line v f x).unique (by simpa only [h] using dv_line w g y)

lemma isS_exp {q : E → ℝ} (hq : q.HasTemperateGrowth) (A : ℝ) (hA : ∀ x, 1 + ‖x‖ ≤ A - q x) :
    IsS fun x => (Real.exp (q x) : ℂ) := by
  let g : 𝓢(E, ℝ) := ⟨Real.exp ∘ q, Real.contDiff_exp.comp hq.1, fun k n => by
    --> k n : ℕ  ⊢ ∃ C, ∀ (x : E), ‖x‖ ^ k * ‖iteratedFDeriv ℝ n (Real.exp ∘ q) x‖ ≤ C
    obtain ⟨l, C, hC, h⟩ := hq.norm_iteratedFDeriv_le_uniform n
    --> l : ℕ;  C : ℝ;  hC : 0 ≤ C;  h : ∀ N ≤ n, ∀ (x : E), ‖iteratedFDeriv ℝ N q x‖ ≤ C * (1 + ‖x‖) ^ l
    refine ⟨n.factorial * (C + 1) ^ n * (k + l * n).factorial * Real.exp A, fun x => ?_⟩
    --> x : E  ⊢ … ≤ ↑n.factorial * (C + 1) ^ n * ↑(k + l * n).factorial * Real.exp A
    have h1 : 1 ≤ (1 + ‖x‖) ^ l := one_le_pow₀ (by simp)
    have := norm_iteratedFDeriv_comp_le (g := Real.exp) (f := q) (n := n) Real.contDiff_exp hq.1 (by exact_mod_cast le_top) x
      (C := Real.exp (q x)) (D := (C + 1) * (1 + ‖x‖) ^ l)
      (fun i _ => by simp [norm_iteratedFDeriv_eq_norm_iteratedDeriv, iteratedDeriv_eq_iterate, Real.iter_deriv_exp])
      (fun i hi hn => ((h i hn x).trans (by nlinarith)).trans (le_self_pow₀ (by nlinarith) (by omega)))
    --> this : ‖iteratedFDeriv ℝ n (Real.exp ∘ q) x‖ ≤ ↑n.factorial * Real.exp (q x) * ((C + 1) * (1 + ‖x‖) ^ l) ^ n
    have h2 := (Real.pow_div_factorial_le_exp (1 + ‖x‖) (by positivity) (k + l * n)).trans (Real.exp_le_exp.2 (hA x))
    --> h2 : (1 + ‖x‖) ^ (k + l * n) / ↑(k + l * n).factorial ≤ Real.exp (A - q x)
    rw [div_le_iff₀ (by positivity)] at h2
    --> h2 : (1 + ‖x‖) ^ (k + l * n) ≤ Real.exp (A - q x) * ↑(k + l * n).factorial
    calc _ ≤ (1 + ‖x‖) ^ k * (n.factorial * Real.exp (q x) * ((C + 1) * (1 + ‖x‖) ^ l) ^ n) := by gcongr; /-> ⊢ ‖x‖ ≤ 1 + ‖x‖ -/ simp
      _ = n.factorial * (C + 1) ^ n * Real.exp (q x) * (1 + ‖x‖) ^ (k + l * n) := by rw [mul_pow, pow_add, pow_mul]; /-> ⊢ (1 + ‖x‖) ^ k * (↑n.factorial * Real.exp (q x) * ((C + 1) ^ n * ((1 + ‖x‖) ^ l) ^ n)) = … * ((1 + ‖x‖) ^ k * ((1 + ‖x‖) ^ l) ^ n) -/ ring
      _ ≤ n.factorial * (C + 1) ^ n * Real.exp (q x) * (Real.exp (A - q x) * (k + l * n).factorial) := by gcongr
      _ = _ := by rw [Real.exp_sub]; /-> ⊢ … * (Real.exp A / Real.exp (q x) * ↑(k + l * n).factorial) = … -/ field_simp⟩
  exact ⟨postcompCLM Complex.ofRealCLM g, rfl⟩

variable [MeasureSpace E] [BorelSpace E] [FiniteDimensional ℝ E] [(volume : Measure E).IsAddHaarMeasure]

lemma IsS.int {f : E → ℂ} (h : IsS f) : Integrable f := by
  obtain ⟨f, rfl⟩ := h; /-> f : 𝓢(E, ℂ)  ⊢ Integrable (⇑f) volume -/ exact f.integrable

/-- A tempered weight. -/
def Tmp (w : E → ℝ) : Prop := ∀ f : E → ℂ, IsS f → Integrable fun x => (w x : ℂ) * f x
lemma tmp_const (c : ℝ) : Tmp fun _ : E => c := fun f h => h.int.const_mul _
lemma Tmp.add {w u : E → ℝ} (h : Tmp w) (h' : Tmp u) : Tmp fun x => w x + u x := fun f hf => by
  --> ⊢ Integrable (fun x => ↑((fun x => w x + u x) x) * f x) volume
  simpa [add_mul] using (h f hf).fun_add (h' f hf)
lemma Tmp.cmul {w : E → ℝ} (h : Tmp w) (c : ℝ) : Tmp fun x => c * w x := fun f hf => by
  --> ⊢ Integrable (fun x => ↑((fun x => c * w x) x) * f x) volume
  simpa [mul_assoc] using (h f hf).const_mul (c : ℂ)
lemma tmp_lin {w : E → ℝ} (h : Continuous w) (a b : ℝ) (hb : ∀ x, |w x| ≤ a * ‖x‖ + b) : Tmp w := by
  rintro _ ⟨f, rfl⟩
  --> f : 𝓢(E, ℂ)  ⊢ Integrable (fun x => ↑(w x) * f x) volume
  refine (((f.integrable_pow_mul volume 1).const_mul a).fun_add (f.integrable.norm.const_mul b)).mono'
    (Continuous.aestronglyMeasurable (by fun_prop)) (.of_forall fun x => ?_)
  --> x : E  ⊢ ‖↑(w x) * f x‖ ≤ a * (‖x‖ ^ 1 * ‖f x‖) + b * ‖f x‖
  simp; /-> ⊢ |w x| * ‖f x‖ ≤ a * (‖x‖ * ‖f x‖) + b * ‖f x‖ -/ nlinarith [hb x, norm_nonneg (f x)]

def ip (w : E → ℝ) (f g : 𝓢(E, ℂ)) : ℂ := ∫ x, (w x : ℂ) * (conj (f x) * g x)
lemma Tmp.int {w : E → ℝ} (h : Tmp w) (f g : 𝓢(E, ℂ)) : Integrable fun x => (w x : ℂ) * (conj (f x) * g x) :=
  h _ ((isS f).cj.mul (isS g))
def Tmp.form {w : E → ℝ} (h : Tmp w) : 𝓢(E, ℂ) →ₗ⋆[ℂ] 𝓢(E, ℂ) →ₗ[ℂ] ℂ :=
  LinearMap.mk₂'ₛₗ _ _ (ip w)
    (fun a b c => by unfold ip; rw [← integral_add (h.int _ _) (h.int _ _)]; congr 1; ext x; simp; /-> x : E  ⊢ ↑(w x) * (((starRingEnd ℂ) (a x) + (starRingEnd ℂ) (b x)) * c x) = ↑(w x) * ((starRingEnd ℂ) (a x) * c x) + ↑(w x) * ((starRingEnd ℂ) (b x) * c x) -/ ring)
    (fun a b c => by unfold ip; rw [← integral_smul]; congr 1; ext x; simp; /-> x : E  ⊢ ↑(w x) * ((starRingEnd ℂ) a * (starRingEnd ℂ) (b x) * c x) = (starRingEnd ℂ) a * (↑(w x) * ((starRingEnd ℂ) (b x) * c x)) -/ ring)
    (fun a b c => by unfold ip; rw [← integral_add (h.int _ _) (h.int _ _)]; congr 1; ext x; simp; /-> x : E  ⊢ ↑(w x) * ((starRingEnd ℂ) (a x) * (b x + c x)) = ↑(w x) * ((starRingEnd ℂ) (a x) * b x) + ↑(w x) * ((starRingEnd ℂ) (a x) * c x) -/ ring)
    (fun a b c => by unfold ip; rw [← integral_smul]; congr 1; ext x; simp; /-> x : E  ⊢ ↑(w x) * ((starRingEnd ℂ) (b x) * (a * c x)) = a * (↑(w x) * ((starRingEnd ℂ) (b x) * c x)) -/ ring)
lemma Tmp.form_apply {w : E → ℝ} (h : Tmp w) (f g) : h.form f g = ip w f g := rfl
lemma ip_conj (w : E → ℝ) (f g : 𝓢(E, ℂ)) : conj (ip w f g) = ip w g f := by
  unfold ip; rw [← integral_conj]; congr 1; ext x; simp only [map_mul, Complex.conj_ofReal, Complex.conj_conj]; /-> x : E  ⊢ ↑(w x) * (f x * (starRingEnd ℂ) (g x)) = ↑(w x) * ((starRingEnd ℂ) (g x) * f x) -/ ring
lemma ip_self (w : E → ℝ) (f : 𝓢(E, ℂ)) : (ip w f f).re = ∫ x, w x * ‖f x‖ ^ 2 := by
  unfold ip; simp_rw [Complex.conj_mul', ← Complex.ofReal_pow, ← Complex.ofReal_mul]
  --> ⊢ (∫ (x : E), ↑(w x * ‖f x‖ ^ 2)).re = ∫ (x : E), w x * ‖f x‖ ^ 2
  rw [integral_complex_ofReal, Complex.ofReal_re]
lemma Tmp.int2 {w : E → ℝ} (h : Tmp w) (f : 𝓢(E, ℂ)) : Integrable fun x => w x * ‖f x‖ ^ 2 := by
  have := (h.int f f).re
  --> this : Integrable (fun x => RCLike.re (↑(w x) * ((starRingEnd ℂ) (f x) * f x))) volume
  simp_rw [Complex.conj_mul', ← Complex.ofReal_pow, ← Complex.ofReal_mul] at this
  --> this : Integrable (fun x => RCLike.re ↑(w x * ‖f x‖ ^ 2)) volume
  exact this
lemma int2 (f : 𝓢(E, ℂ)) : Integrable fun x => ‖f x‖ ^ 2 := by simpa using (tmp_const 1).int2 f
lemma ip_nonneg {w : E → ℝ} (h : ∀ x, 0 ≤ w x) (f : 𝓢(E, ℂ)) : 0 ≤ (ip w f f).re := by
  rw [ip_self]; /-> ⊢ 0 ≤ ∫ (x : E), w x * ‖f x‖ ^ 2 -/ exact integral_nonneg fun x => mul_nonneg (h x) (sq_nonneg _)

abbrev H2 (E : Type) [MeasureSpace E] := Lp ℂ 2 (volume : Measure E)
def L2 : 𝓢(E, ℂ) →ₗ[ℂ] H2 E := (toLpCLM ℂ ℂ 2 volume).toLinearMap
lemma L2_ae (f : 𝓢(E, ℂ)) : L2 f =ᵐ[volume] f := f.coeFn_toLp 2 volume
lemma inner_H2 {E : Type} [MeasureSpace E] (f g : H2 E) : inner ℂ f g = ∫ x, conj (f x) * g x := by
  rw [L2.inner_def]; /-> ⊢ ∫ (a : E), inner ℂ (↑↑f a) (↑↑g a) = ∫ (x : E), (starRingEnd ℂ) (↑↑f x) * ↑↑g x -/ simp [mul_comm]
lemma inner_L2 (f g : 𝓢(E, ℂ)) : inner ℂ (L2 f) (L2 g) = ∫ x, conj (f x) * g x := by
  rw [inner_H2]; apply integral_congr_ae; filter_upwards [L2_ae f, L2_ae g] with x a b; /-> x : E;  a : ↑↑(L2 f) x = f x;  b : ↑↑(L2 g) x = g x  ⊢ (starRingEnd ℂ) (↑↑(L2 f) x) * ↑↑(L2 g) x = (starRingEnd ℂ) (f x) * g x -/ rw [a, b]
lemma ip_one (f g : 𝓢(E, ℂ)) : ip (fun _ => 1) f g = inner ℂ (L2 f) (L2 g) := by simp [ip, inner_L2]
lemma norm_L2 (f : 𝓢(E, ℂ)) : ‖L2 f‖ ^ 2 = ∫ x, ‖f x‖ ^ 2 := by
  have := ip_self (fun _ => 1) f
  --> this : (ip (fun x => 1) f f).re = ∫ (x : E), 1 * ‖f x‖ ^ 2
  rw [ip_one] at this; simp only [one_mul] at this; rw [← this]; /-> this : (inner ℂ (L2 f) (L2 f)).re = ∫ (x : E), ‖f x‖ ^ 2  ⊢ ‖L2 f‖ ^ 2 = (inner ℂ (L2 f) (L2 f)).re -/ exact (inner_self_eq_norm_sq (𝕜 := ℂ) _).symm

lemma bazley {r : E → ℝ} (h : Tmp r) (h' : Tmp fun x => (r x)⁻¹) (hr : ∀ᵐ x, 0 < r x) (y f : 𝓢(E, ℂ)) :
    2 * (inner ℂ (L2 y) (L2 f)).re ≤ (ip r y y).re + (ip (fun x => (r x)⁻¹) f f).re := by
  have i := ((isS y).cj.mul (isS f)).int
  --> i : Integrable (fun x => (starRingEnd ℂ) (y x) * f x) volume
  rw [ip_self, ip_self, inner_L2, ← integral_add (h.int2 _) (h'.int2 _), ← RCLike.re_to_complex, ← integral_re i, ← integral_const_mul]
  --> ⊢ ∫ (a : E), 2 * RCLike.re ((starRingEnd ℂ) (y a) * f a) ≤ ∫ (a : E), r a * ‖y a‖ ^ 2 + (r a)⁻¹ * ‖f a‖ ^ 2
  refine integral_mono_ae (i.re.const_mul _) ((h.int2 _).add (h'.int2 _)) ?_
  --> ⊢ (fun a => …) ≤ᵐ[volume] fun a => …
  filter_upwards [hr] with x hx
  --> x : E;  hx : 0 < r x
  --> ⊢ 2 * RCLike.re ((starRingEnd ℂ) (y x) * f x) ≤ r x * ‖y x‖ ^ 2 + (r x)⁻¹ * ‖f x‖ ^ 2
  have : RCLike.re (conj (y x) * f x) ≤ ‖y x‖ * ‖f x‖ := (RCLike.re_le_norm _).trans (by simp)
  have e : r x * ‖y x‖ ^ 2 + (r x)⁻¹ * ‖f x‖ ^ 2 = 2 * (‖y x‖ * ‖f x‖) + (r x * ‖y x‖ - ‖f x‖) ^ 2 / r x := by field_simp; /-> ⊢ r x ^ 2 * ‖y x‖ ^ 2 + ‖f x‖ ^ 2 = r x * ‖y x‖ * ‖f x‖ * 2 + (r x * ‖y x‖ - ‖f x‖) ^ 2 -/ ring
  have : 0 ≤ (r x * ‖y x‖ - ‖f x‖) ^ 2 / r x := by positivity
  linarith

instance haarProd : (volume : Measure (Space × E)).IsAddHaarMeasure := Measure.prod.instIsAddHaarMeasure _ _

lemma coul_bound : ∃ C, ∀ a : Space, Integrable (fun x => ‖x - a‖⁻¹ * ((1 + ‖x‖) ^ 4)⁻¹) ∧
    ∫ x, ‖x - a‖⁻¹ * ((1 + ‖x‖) ^ 4)⁻¹ ≤ C := by
  have i1 : Integrable fun x : Space => ((1 + ‖x‖) ^ 4)⁻¹ := by
    refine (integrable_one_add_norm (E := Space) (μ := volume) (r := 4) (by simp; norm_num)).congr (.of_forall fun x => ?_)
    --> x : Space  ⊢ (fun x => (1 + ‖x‖) ^ (-4)) x = (fun x => ((1 + ‖x‖) ^ 4)⁻¹) x
    simp only []; rw [Real.rpow_neg (by positivity)]; /-> ⊢ ((1 + ‖x‖) ^ 4)⁻¹ = ((1 + ‖x‖) ^ 4)⁻¹ -/ norm_cast
  have i2 : Integrable ((Metric.ball (0 : Space) 1).indicator fun x => ‖x‖⁻¹) := by
    rw [integrable_indicator_iff measurableSet_ball]
    --> ⊢ IntegrableOn (fun x => ‖x‖⁻¹) (Metric.ball 0 1) volume
    exact integrableOn_ball_of_norm_le_rpow (by simp) (C := 1) (α := 1) (by simp) (.of_forall fun x => by simp [Real.rpow_neg_one])
      (Measurable.aestronglyMeasurable (by fun_prop))
  refine ⟨(∫ x, (Metric.ball (0 : Space) 1).indicator (fun x => ‖x‖⁻¹) x) + ∫ x : Space, ((1 + ‖x‖) ^ 4)⁻¹, fun a => ?_⟩
  --> a : Space
  --> ⊢ … ∧ … ≤ (∫ (x : Space), (Metric.ball 0 1).indicator (fun x => ‖x‖⁻¹) x) + ∫ (x : Space), ((1 + ‖x‖) ^ 4)⁻¹
  have i3 := (i2.comp_sub_right a).fun_add i1
  --> i3 : Integrable (fun i => (Metric.ball 0 1).indicator (fun x => ‖x‖⁻¹) (i - a) + ((1 + ‖i‖) ^ 4)⁻¹) volume
  have b : ∀ x : Space, ‖x - a‖⁻¹ * ((1 + ‖x‖) ^ 4)⁻¹ ≤ (Metric.ball (0 : Space) 1).indicator (fun x => ‖x‖⁻¹) (x - a) + ((1 + ‖x‖) ^ 4)⁻¹ := fun x => by
    --> x : Space
    --> ⊢ ‖x - a‖⁻¹ * ((1 + ‖x‖) ^ 4)⁻¹ ≤ (Metric.ball 0 1).indicator (fun x => ‖x‖⁻¹) (x - a) + ((1 + ‖x‖) ^ 4)⁻¹
    by_cases h : x - a ∈ Metric.ball (0 : Space) 1
    --> h : x - a ∈ Metric.ball 0 1
    · rw [Set.indicator_of_mem h]
      --> ⊢ ‖x - a‖⁻¹ * ((1 + ‖x‖) ^ 4)⁻¹ ≤ ‖x - a‖⁻¹ + ((1 + ‖x‖) ^ 4)⁻¹
      exact le_add_of_le_of_nonneg (mul_le_of_le_one_right (by positivity) (inv_le_one_of_one_le₀ (one_le_pow₀ (by simp)))) (by positivity)
    --> h : x - a ∉ Metric.ball 0 1
    · rw [Set.indicator_of_notMem h, zero_add]
      --> ⊢ ‖x - a‖⁻¹ * ((1 + ‖x‖) ^ 4)⁻¹ ≤ ((1 + ‖x‖) ^ 4)⁻¹
      exact mul_le_of_le_one_left (by positivity) (inv_le_one_of_one_le₀ (by simpa using h))
  have i4 : Integrable (fun x => ‖x - a‖⁻¹ * ((1 + ‖x‖) ^ 4)⁻¹) :=
    i3.mono' (Measurable.aestronglyMeasurable (by fun_prop)) (.of_forall fun x => by rw [Real.norm_of_nonneg (by positivity)]; /-> x : Space  ⊢ ‖x - a‖⁻¹ * ((1 + ‖x‖) ^ 4)⁻¹ ≤ (Metric.ball 0 1).indicator (fun x => ‖x‖⁻¹) (x - a) + ((1 + ‖x‖) ^ 4)⁻¹ -/ exact b x)
  refine ⟨i4, (integral_mono i4 i3 b).trans ?_⟩
  --> ⊢ ∫ (x : Space), (Metric.ball 0 1).indicator (fun x => ‖x‖⁻¹) (x - a) + ((1 + ‖x‖) ^ 4)⁻¹ ≤ …
  rw [integral_add (i2.comp_sub_right a) i1, integral_sub_right_eq_self]

lemma tmp_coul (a : Space) : Tmp fun x : Space => ‖x - a‖⁻¹ := by
  rintro _ ⟨f, rfl⟩
  --> f : 𝓢(Space, ℂ)  ⊢ Integrable (fun x => ↑((fun x => ‖x - a‖⁻¹) x) * f x) volume
  obtain ⟨C, h⟩ := sdecay0 f 4
  --> C : ℝ;  h : ∀ (x : Space), (1 + ‖x‖) ^ 4 * ‖f x‖ ≤ C
  refine ((coul_bound.choose_spec a).1.mul_const C).mono' (Measurable.aestronglyMeasurable (by fun_prop)) (.of_forall fun x => ?_)
  --> x : Space  ⊢ ‖↑((fun x => ‖x - a‖⁻¹) x) * f x‖ ≤ ‖x - a‖⁻¹ * ((1 + ‖x‖) ^ 4)⁻¹ * C
  rw [norm_mul, Complex.norm_real, norm_inv, norm_norm, mul_assoc]; gcongr
  --> ⊢ ‖f x‖ ≤ ((1 + ‖x‖) ^ 4)⁻¹ * C
  rw [le_inv_mul_iff₀ (by positivity)]; /-> ⊢ (1 + ‖x‖) ^ 4 * ‖f x‖ ≤ C -/ exact h x

lemma tmp_coul2 {a : E → Space} (ha : Continuous a) : Tmp fun x : Space × E => ‖x.1 - a x.2‖⁻¹ := by
  rintro _ ⟨f, rfl⟩
  --> f : 𝓢(Space × E, ℂ)  ⊢ Integrable (fun x => ↑((fun x => ‖x.1 - a x.2‖⁻¹) x) * f x) volume
  obtain ⟨D, hD⟩ := coul_bound
  --> D : ℝ
  --> hD : ∀ (a : Space), Integrable (fun x => ‖x - a‖⁻¹ * ((1 + ‖x‖) ^ 4)⁻¹) volume ∧ ∫ (x : Space), ‖x - a‖⁻¹ * ((1 + ‖x‖) ^ 4)⁻¹ ≤ D
  set k := Module.finrank ℝ E + 1 with hk
  obtain ⟨C, h⟩ := sdecay0 f (4 + k)
  --> C : ℝ;  h : ∀ (x : Space × E), (1 + ‖x‖) ^ (4 + k) * ‖f x‖ ≤ C
  have i1 : Integrable fun x : E => ((1 + ‖x‖) ^ k)⁻¹ := by
    refine (integrable_one_add_norm (E := E) (μ := volume) (r := k) (by simp [hk])).congr (.of_forall fun x => ?_)
    --> x : E  ⊢ (fun x => (1 + ‖x‖) ^ (-↑k)) x = (fun x => ((1 + ‖x‖) ^ k)⁻¹) x
    simp only []; rw [Real.rpow_neg (by positivity)]; /-> ⊢ ((1 + ‖x‖) ^ ↑k)⁻¹ = ((1 + ‖x‖) ^ k)⁻¹ -/ norm_cast
  have i2 : Integrable fun x : Space × E => ‖x.1 - a x.2‖⁻¹ * ((1 + ‖x.1‖) ^ 4)⁻¹ * ((1 + ‖x.2‖) ^ k)⁻¹ := by
    have m : StronglyMeasurable fun x : Space × E => ‖x.1 - a x.2‖⁻¹ * ((1 + ‖x.1‖) ^ 4)⁻¹ * ((1 + ‖x.2‖) ^ k)⁻¹ :=
      Measurable.stronglyMeasurable (by fun_prop)
    refine (integrable_prod_iff' m.aestronglyMeasurable).2 ⟨.of_forall fun y => (hD (a y)).1.mul_const ((1 + ‖y‖) ^ k)⁻¹, ?_⟩
    --> ⊢ Integrable (fun y => ∫ (x : Space), ‖‖(x, y).1 - a (x, y).2‖⁻¹ * ((1 + ‖(x, y).1‖) ^ 4)⁻¹ * ((1 + ‖(x, y).2‖) ^ k)⁻¹‖ ∂volume) volume
    refine (i1.const_mul D).mono' m.norm.integral_prod_left'.aestronglyMeasurable (.of_forall fun y => ?_)
    --> y : E  ⊢ ‖…‖ ≤ D * ((1 + ‖y‖) ^ k)⁻¹
    rw [Real.norm_of_nonneg (integral_nonneg fun _ => norm_nonneg _)]
    --> ⊢ … ≤ D * ((1 + ‖y‖) ^ k)⁻¹
    refine le_trans (le_of_eq ?_) (mul_le_mul_of_nonneg_right (hD (a y)).2 (by positivity))
    --> ⊢ … = (∫ (x : Space), ‖x - a y‖⁻¹ * ((1 + ‖x‖) ^ 4)⁻¹) * ((1 + ‖y‖) ^ k)⁻¹
    rw [← integral_mul_const]; congr 1; ext x; /-> x : Space  ⊢ … = ‖x - a y‖⁻¹ * ((1 + ‖x‖) ^ 4)⁻¹ * ((1 + ‖y‖) ^ k)⁻¹ -/ exact Real.norm_of_nonneg (by positivity)
  refine (i2.mul_const C).mono' (Measurable.aestronglyMeasurable (by fun_prop)) (.of_forall fun x => ?_)
  --> x : Space × E
  --> ⊢ ‖↑((fun x => ‖x.1 - a x.2‖⁻¹) x) * f x‖ ≤ ‖x.1 - a x.2‖⁻¹ * ((1 + ‖x.1‖) ^ 4)⁻¹ * ((1 + ‖x.2‖) ^ k)⁻¹ * C
  rw [norm_mul, Complex.norm_real, norm_inv, norm_norm, mul_assoc, mul_assoc]; gcongr
  --> ⊢ ‖f x‖ ≤ ((1 + ‖x.1‖) ^ 4)⁻¹ * (((1 + ‖x.2‖) ^ k)⁻¹ * C)
  rw [← mul_assoc, ← mul_inv, le_inv_mul_iff₀ (by positivity)]; refine le_trans ?_ (h x)
  --> ⊢ (1 + ‖x.1‖) ^ 4 * (1 + ‖x.2‖) ^ k * ‖f x‖ ≤ (1 + ‖x‖) ^ (4 + k) * ‖f x‖
  rw [pow_add _ 4 k]; gcongr; exact norm_fst_le x; /-> ⊢ ‖x.2‖ ≤ ‖x‖ -/ exact norm_snd_le x
end

lemma tmp_dist (a : Space) : Tmp fun x : Space => ‖x - a‖ :=
  tmp_lin (by fun_prop) 1 ‖a‖ fun x => by simpa using norm_sub_le x a
lemma tmp_r12 : Tmp fun x : Space × Space => ‖x.1 - x.2‖ :=
  tmp_lin (by fun_prop) 2 0 fun x => by rw [abs_norm]; /-> ⊢ ‖x.1 - x.2‖ ≤ 2 * ‖x‖ + 0 -/ linarith [norm_sub_le x.1 x.2, norm_fst_le x, norm_snd_le x]
lemma ae_dist (a : Space) : ∀ᵐ x : Space, 0 < ‖x - a‖ := by
  filter_upwards [Measure.ae_ne volume a] with x h; simpa [sub_eq_zero] using h

end Q
end

noncomputable section
namespace Q
open SchwartzMap Filter Topology ComplexConjugate Finset

section
variable {V W : Type} [AddCommGroup V] [Module ℂ V] [AddCommGroup W] [Module ℂ W]
/-- Hermitian quadratic forms. -/
def HQ (q : V → ℝ) : Prop := ∃ B : V →ₗ⋆[ℂ] V →ₗ[ℂ] ℂ, ∀ v, q v = (B v v).re
lemma HQ.add {p q : V → ℝ} (a : HQ p) (b : HQ q) : HQ fun v => p v + q v := by
  obtain ⟨A, a⟩ := a; obtain ⟨B, b⟩ := b; exact ⟨A + B, by simp [a, b]⟩
lemma HQ.cmul {p : V → ℝ} (a : HQ p) (c : ℝ) : HQ fun v => c * p v := by
  obtain ⟨A, a⟩ := a; exact ⟨(c : ℂ) • A, by simp [a]⟩
lemma HQ.div {p : V → ℝ} (a : HQ p) (c : ℝ) : HQ fun v => p v / c := by simpa only [div_eq_inv_mul] using a.cmul c⁻¹
lemma HQ.sub {p q : V → ℝ} (a : HQ p) (b : HQ q) : HQ fun v => p v - q v := by
  simpa [sub_eq_add_neg] using a.add (b.cmul (-1))
lemma HQ.sum {ι : Type} {p : ι → V → ℝ} (s : Finset ι) (a : ∀ i, HQ (p i)) : HQ fun v => ∑ i ∈ s, p i v := by
  choose A a using a; /-> A : ι → V →ₗ⋆[ℂ] V →ₗ[ℂ] ℂ;  a : ∀ (i : ι) (v : V), p i v = (((A i) v) v).re -/ exact ⟨∑ i ∈ s, A i, by simp [a]⟩
lemma HQ.comp {p : V → ℝ} (a : HQ p) (L : W →ₗ[ℂ] V) : HQ fun v => p (L v) := by
  obtain ⟨A, a⟩ := a; exact ⟨(A.comp L).compl₂ L, fun _ => a _⟩
lemma HQ.inner {H : Type} [NormedAddCommGroup H] [InnerProductSpace ℂ H] (L M : V →ₗ[ℂ] H) : HQ fun v => (Inner.inner ℂ (L v) (M v)).re :=
  ⟨((innerₛₗ ℂ).comp L).compl₂ M, fun _ => rfl⟩
lemma re_self {H : Type} [NormedAddCommGroup H] [InnerProductSpace ℂ H] (x : H) : (inner ℂ x x).re = ‖x‖ ^ 2 := inner_self_eq_norm_sq (𝕜 := ℂ) x
lemma HQ.norm {H : Type} [NormedAddCommGroup H] [InnerProductSpace ℂ H] (L : V →ₗ[ℂ] H) : HQ fun v => ‖L v‖ ^ 2 := by
  simpa only [re_self] using HQ.inner L L
lemma HQ.mul (L M : V →ₗ[ℂ] ℂ) : HQ fun v => (conj (L v) * M v).re := by
  simpa only [RCLike.inner_apply'] using HQ.inner L M
lemma HQ.expand {q : V → ℝ} (h : HQ q) (x y : V) : ∃ m : ℝ, ∀ a b : ℝ, q ((a : ℂ) • x + (b : ℂ) • y) = a ^ 2 * q x + a * b * m + b ^ 2 * q y := by
  obtain ⟨B, h⟩ := h
  --> B : V →ₗ⋆[ℂ] V →ₗ[ℂ] ℂ;  h : ∀ (v : V), q v = ((B v) v).re
  refine ⟨(B x y).re + (B y x).re, fun a b => ?_⟩
  --> a b : ℝ  ⊢ q (↑a • x + ↑b • y) = a ^ 2 * q x + a * b * (((B x) y).re + ((B y) x).re) + b ^ 2 * q y
  simp only [h, map_add, map_smulₛₗ, LinearMap.add_apply, LinearMap.smul_apply]; simp; /-> ⊢ a * (a * ((B x) x).re + b * ((B y) x).re) + b * (a * ((B x) y).re + b * ((B y) y).re) = a ^ 2 * ((B x) x).re + … + b ^ 2 * ((B y) y).re -/ ring
lemma HQ.smul {q : V → ℝ} (h : HQ q) (a : ℂ) (x : V) : q (a • x) = ‖a‖ ^ 2 * q x := by
  obtain ⟨B, h⟩ := h
  simp only [h, map_smulₛₗ, LinearMap.smul_apply, Complex.sq_norm, Complex.normSq_apply]; simp; ring
lemma HQ.neg {q : V → ℝ} (h : HQ q) (x : V) : q (-x) = q x := by simpa using h.smul (-1) x
lemma HQ.zero {q : V → ℝ} (h : HQ q) : q 0 = 0 := by simpa using h.smul 0 0
lemma HQ.tri {q : V → ℝ} (h : HQ q) (p : ∀ x, 0 ≤ q x) (x y : V) {s : ℝ} (hs : 0 < s) : q (x + y) ≤ (1 + s) * q x + (1 + 1 / s) * q y := by
  obtain ⟨m, h⟩ := h.expand x y
  --> m : ℝ;  h : ∀ (a b : ℝ), q (↑a • x + ↑b • y) = a ^ 2 * q x + a * b * m + b ^ 2 * q y
  have a := h 1 1
  --> a : q (↑1 • x + ↑1 • y) = 1 ^ 2 * q x + 1 * 1 * m + 1 ^ 2 * q y
  have b := div_nonneg (h s (-1) ▸ p _) hs.le
  --> b : 0 ≤ (s ^ 2 * q x + s * -1 * m + (-1) ^ 2 * q y) / s
  simp only [Complex.ofReal_one, one_smul] at a
  --> a : q (x + y) = 1 ^ 2 * q x + 1 * 1 * m + 1 ^ 2 * q y
  rw [a, ← sub_nonneg]; /-> ⊢ 0 ≤ (1 + s) * q x + (1 + 1 / s) * q y - (1 ^ 2 * q x + 1 * 1 * m + 1 ^ 2 * q y) -/ exact b.trans (le_of_eq (by field_simp; /-> ⊢ s * (s * q x + -m) + q y = s * q x * (1 + s) + q y * (s + 1) - s * (q x + m + q y) -/ ring))
lemma HQ.tri2 {q : V → ℝ} (h : HQ q) (p : ∀ x, 0 ≤ q x) (x y : V) : q (x + y) ≤ 2 * q x + 2 * q y := by
  linarith [h.tri p x y one_pos]

variable {A B : Type} [MeasureSpace A] [MeasureSpace B] [SigmaFinite (volume : Measure A)] [SigmaFinite (volume : Measure B)]
lemma int_H2 (f g : H2 A) : Integrable fun x => conj (f x) * g x := by
  simpa only [RCLike.inner_apply'] using L2.integrable_inner (𝕜 := ℂ) f g
lemma HQ.integral {q : V → ℝ} (h : HQ q) {ι : Type} [DecidableEq ι] (g : ι → B → ℂ) (ig : ∀ i j, Integrable fun x => conj (g i x) * g j x) (s : Finset ι)
    (o : ∀ i ∈ s, ∀ j ∈ s, ∫ x, conj (g i x) * g j x = if i = j then 1 else 0) (t : ι → V) :
    Integrable (fun x => q (∑ i ∈ s, g i x • t i)) ∧ ∫ x, q (∑ i ∈ s, g i x • t i) = ∑ i ∈ s, q (t i) := by
  classical
  obtain ⟨C, h⟩ := h
  --> C : V →ₗ⋆[ℂ] V →ₗ[ℂ] ℂ;  h : ∀ (v : V), q v = ((C v) v).re
  have e : ∀ x, q (∑ i ∈ s, g i x • t i) = RCLike.re (∑ j ∈ s, ∑ i ∈ s, conj (g i x) * g j x * C (t i) (t j)) := fun x => by
    --> x : B
    --> ⊢ q (∑ i ∈ s, g i x • t i) = RCLike.re (∑ j ∈ s, ∑ i ∈ s, (starRingEnd ℂ) (g i x) * g j x * (C (t i)) (t j))
    rw [h]; congr 1
    --> ⊢ (C (∑ i ∈ s, g i x • t i)) (∑ i ∈ s, g i x • t i) = ∑ j ∈ s, …
    simp only [map_sum, map_smulₛₗ, LinearMap.sum_apply, LinearMap.smul_apply, smul_eq_mul, mul_sum, RingHom.id_apply]
    --> ⊢ ∑ x_1 ∈ s, ∑ i ∈ s, g x_1 x * ((starRingEnd ℂ) (g i x) * (C (t i)) (t x_1)) = …
    exact sum_congr rfl fun _ _ => sum_congr rfl fun _ _ => by ring
  have I := fun j => integrable_finset_sum s fun i _ => (ig i j).mul_const (C (t i) (t j))
  --> I : ∀ (j : ι), Integrable (fun a => ∑ i ∈ s, (starRingEnd ℂ) (g i a) * g j a * (C (t i)) (t j)) volume
  simp only [e]
  --> ⊢ Integrable (fun x => RCLike.re (∑ j ∈ s, ∑ i ∈ s, (starRingEnd ℂ) (g i x) * g j x * (C (t i)) (t j))) volume ∧ ∫ (x : B), RCLike.re (∑ j ∈ s, ∑ i ∈ s, (starRingEnd ℂ) (g i x) * g j x * (C (t i)) (t j)) = ∑ i ∈ s, q (t i)
  refine ⟨(integrable_finset_sum s fun j _ => I j).re, ?_⟩
  --> ⊢ ∫ (x : B), RCLike.re (∑ j ∈ s, ∑ i ∈ s, (starRingEnd ℂ) (g i x) * g j x * (C (t i)) (t j)) = ∑ i ∈ s, q (t i)
  rw [integral_re (integrable_finset_sum s fun j _ => I j), integral_finset_sum s fun j _ => I j, map_sum]
  --> ⊢ ∑ x ∈ s, RCLike.re (∫ (a : B), ∑ i ∈ s, (starRingEnd ℂ) (g i a) * g x a * (C (t i)) (t x)) = ∑ i ∈ s, q (t i)
  refine sum_congr rfl fun j hj => ?_
  --> j : ι;  hj : j ∈ s
  --> ⊢ RCLike.re (∫ (a : B), ∑ i ∈ s, (starRingEnd ℂ) (g i a) * g j a * (C (t i)) (t j)) = q (t j)
  rw [integral_finset_sum s fun i _ => (ig i j).mul_const _]
  --> ⊢ RCLike.re (∑ i ∈ s, ∫ (a : B), (starRingEnd ℂ) (g i a) * g j a * (C (t i)) (t j)) = q (t j)
  rw [sum_congr rfl fun i hi => by rw [integral_mul_const, o i hi j hj]]
  --> ⊢ RCLike.re (∑ i ∈ s, (if i = j then 1 else 0) * (C (t i)) (t j)) = q (t j)
  simp [hj, h]

lemma mem_tp (f : H2 A) (g : H2 B) : MemLp (fun x : A × B => f x.1 * g x.2) 2 := by
  refine (memLp_two_iff_integrable_sq_norm ((Lp.aestronglyMeasurable f).comp_fst.mul (Lp.aestronglyMeasurable g).comp_snd)).2 ?_
  --> ⊢ Integrable (fun x => ‖((fun z => ↑↑f z.1) * fun z => ↑↑g z.2) x‖ ^ 2) (volume.prod volume)
  simp only [Pi.mul_apply, norm_mul, mul_pow]
  --> ⊢ Integrable (fun x => ‖↑↑f x.1‖ ^ 2 * ‖↑↑g x.2‖ ^ 2) (volume.prod volume)
  exact ((memLp_two_iff_integrable_sq_norm (Lp.aestronglyMeasurable f)).1 (Lp.memLp f)).mul_prod ((memLp_two_iff_integrable_sq_norm (Lp.aestronglyMeasurable g)).1 (Lp.memLp g))
def tl (f : H2 A) (g : H2 B) : H2 (A × B) := (mem_tp f g).toLp
lemma tl_ae {f : H2 A} {g : H2 B} {f' g'} (a : f =ᵐ[volume] f') (b : g =ᵐ[volume] g') : tl f g =ᵐ[volume] fun x => f' x.1 * g' x.2 := by
  filter_upwards [(mem_tp f g).coeFn_toLp, (Measure.quasiMeasurePreserving_fst (ν := (volume : Measure B))).ae a, (Measure.quasiMeasurePreserving_snd (μ := (volume : Measure A))).ae b] with x h a b
  --> x : A × B;  h : ↑↑(MemLp.toLp (fun x => ↑↑f x.1 * ↑↑g x.2) ⋯) x = ↑↑f x.1 * ↑↑g x.2
  --> a : ↑↑f x.1 = f' x.1;  b : ↑↑g x.2 = g' x.2  ⊢ ↑↑(tl f g) x = f' x.1 * g' x.2
  rw [tl, h, a, b]
lemma inner_ae {f g : H2 A} {f' g'} (a : f =ᵐ[volume] f') (b : g =ᵐ[volume] g') : inner ℂ f g = ∫ x, conj (f' x) * g' x := by
  rw [inner_H2]; apply integral_congr_ae; filter_upwards [a, b] with x a b; /-> x : A;  a : ↑↑f x = f' x;  b : ↑↑g x = g' x  ⊢ (starRingEnd ℂ) (↑↑f x) * ↑↑g x = (starRingEnd ℂ) (f' x) * g' x -/ rw [a, b]
lemma inner_tl (f f' : H2 A) (g g' : H2 B) : inner ℂ (tl f g) (tl f' g') = inner ℂ f f' * inner ℂ g g' := by
  rw [inner_ae (tl_ae .rfl .rfl) (tl_ae .rfl .rfl), inner_H2, inner_H2, ← integral_prod_mul]
  --> ⊢ ∫ (x : A × B), (starRingEnd ℂ) (↑↑f x.1 * ↑↑g x.2) * (↑↑f' x.1 * ↑↑g' x.2) = ∫ (z : A × B), (starRingEnd ℂ) (↑↑f z.1) * ↑↑f' z.1 * ((starRingEnd ℂ) (↑↑g z.2) * ↑↑g' z.2) ∂volume.prod volume
  congr 1; ext x; rw [map_mul]; /-> x : A × B  ⊢ (starRingEnd ℂ) (↑↑f x.1) * (starRingEnd ℂ) (↑↑g x.2) * (↑↑f' x.1 * ↑↑g' x.2) = (starRingEnd ℂ) (↑↑f x.1) * ↑↑f' x.1 * ((starRingEnd ℂ) (↑↑g x.2) * ↑↑g' x.2) -/ ring
lemma norm_tl (f : H2 A) (g : H2 B) : ‖tl f g‖ = ‖f‖ * ‖g‖ := by
  rw [← sq_eq_sq₀ (by positivity) (by positivity), mul_pow]
  --> ⊢ ‖tl f g‖ ^ 2 = ‖f‖ ^ 2 * ‖g‖ ^ 2
  have := inner_tl f f g g
  --> this : inner ℂ (tl f g) (tl f g) = inner ℂ f f * inner ℂ g g
  simp only [inner_self_eq_norm_sq_to_K] at this; /-> this : ↑‖tl f g‖ ^ 2 = ↑‖f‖ ^ 2 * ↑‖g‖ ^ 2 -/ exact_mod_cast this
def tL : H2 A →L[ℂ] H2 B →L[ℂ] H2 (A × B) := by
  refine LinearMap.mkContinuous₂ (LinearMap.mk₂ ℂ tl ?_ ?_ ?_ ?_) 1 fun f g => (norm_tl f g).le.trans (by simp)
  --> ⊢ ∀ (m₁ m₂ : ↥(H2 A)) (n : ↥(H2 B)), tl (m₁ + m₂) n = tl m₁ n + tl m₂ n
  all_goals
    intro a b c
    rw [← sub_eq_zero, ← inner_self_eq_zero (𝕜 := ℂ)]
    simp only [inner_sub_left, inner_sub_right, inner_add_left, inner_add_right, inner_smul_left, inner_smul_right, inner_tl]; ring
lemma tL_ae {f : H2 A} {g : H2 B} {f' g'} (a : f =ᵐ[volume] f') (b : g =ᵐ[volume] g') : tL f g =ᵐ[volume] fun x => f' x.1 * g' x.2 := tl_ae a b
lemma inner_tL (f f' : H2 A) (g g' : H2 B) : inner ℂ (tL f g) (tL f' g') = inner ℂ f f' * inner ℂ g g' := inner_tl ..
lemma norm_tL (f : H2 A) (g : H2 B) : ‖tL f g‖ = ‖f‖ * ‖g‖ := norm_tl ..
attribute [irreducible] tL

lemma norm_ae {f : H2 A} {f'} (a : f =ᵐ[volume] f') : ‖f‖ ^ 2 = ∫ x, ‖f' x‖ ^ 2 := by
  rw [← re_self, inner_ae a a]; simp_rw [Complex.conj_mul', ← Complex.ofReal_pow]; /-> ⊢ (∫ (x : A), ↑(‖f' x‖ ^ 2)).re = ∫ (x : A), ‖f' x‖ ^ 2 -/ rw [integral_complex_ofReal, Complex.ofReal_re]
lemma sq_int (F : H2 A) : Integrable fun x => ‖F x‖ ^ 2 := (memLp_two_iff_integrable_sq_norm (Lp.aestronglyMeasurable F)).1 (Lp.memLp F)
lemma slice_mem (F : H2 (A × B)) : ∀ᵐ y, MemLp (fun x => F (x, y)) 2 := by
  filter_upwards [Integrable.prod_left_ae (sq_int F)] with y h
  --> y : B;  h : Integrable (fun x => ‖↑↑F (x, y)‖ ^ 2) volume
  exact (memLp_two_iff_integrable_sq_norm ((Lp.stronglyMeasurable F).comp_measurable measurable_prodMk_right).aestronglyMeasurable).2 h
lemma contr (F : H2 (A × B)) (w : H2 A) : ∃ g : H2 B, (g =ᵐ[volume] fun y => ∫ x, conj (w x) * F (x, y)) ∧ ∀ h, inner ℂ h g = inner ℂ (tL w h) F := by
  have sm : StronglyMeasurable fun y => ∫ x, conj (w x) * F (x, y) :=
    ((Complex.continuous_conj.comp_stronglyMeasurable ((Lp.stronglyMeasurable w).comp_measurable measurable_fst)).mul (Lp.stronglyMeasurable F)).integral_prod_left'
  have m : MemLp (fun y => ∫ x, conj (w x) * F (x, y)) 2 := by
    refine (memLp_two_iff_integrable_sq_norm sm.aestronglyMeasurable).2 (((Integrable.integral_prod_right (sq_int F)).const_mul (‖w‖ ^ 2)).mono' (sm.norm.pow 2).aestronglyMeasurable ?_)
    --> ⊢ ∀ᵐ (a : B), ‖‖∫ (x : A), (starRingEnd ℂ) (↑↑w x) * ↑↑F (x, a)‖ ^ 2‖ ≤ ‖w‖ ^ 2 * ∫ (x : A), ‖↑↑F (x, a)‖ ^ 2
    filter_upwards [slice_mem F] with y h
    --> y : B;  h : MemLp (fun x => ↑↑F (x, y)) 2 volume
    --> ⊢ ‖‖∫ (x : A), (starRingEnd ℂ) (↑↑w x) * ↑↑F (x, y)‖ ^ 2‖ ≤ ‖w‖ ^ 2 * ∫ (x : A), ‖↑↑F (x, y)‖ ^ 2
    rw [← inner_ae .rfl h.coeFn_toLp, ← norm_ae h.coeFn_toLp, norm_pow, norm_norm, ← mul_pow]; gcongr; /-> ⊢ ‖inner ℂ w (MemLp.toLp (fun x => ↑↑F (x, y)) h)‖ ≤ ‖w‖ * ‖MemLp.toLp (fun x => ↑↑F (x, y)) h‖ -/ exact norm_inner_le_norm _ _
  refine ⟨m.toLp, m.coeFn_toLp, fun h => ?_⟩
  --> h : ↥(H2 B)
  --> ⊢ inner ℂ h (MemLp.toLp (fun y => ∫ (x : A), (starRingEnd ℂ) (↑↑w x) * ↑↑F (x, y)) m) = inner ℂ ((tL w) h) F
  rw [inner_ae .rfl m.coeFn_toLp, inner_ae (tL_ae .rfl .rfl) .rfl]
  --> ⊢ ∫ (x : B), (starRingEnd ℂ) (↑↑h x) * ∫ (x_1 : A), (starRingEnd ℂ) (↑↑w x_1) * ↑↑F (x_1, x) = ∫ (x : A × B), (starRingEnd ℂ) (↑↑w x.1 * ↑↑h x.2) * ↑↑F x
  refine Eq.trans ?_ (integral_prod_symm _ ((int_H2 (tL w h) F).congr ?_)).symm
  --> ⊢ … = ∫ (y : B) (x : A), (starRingEnd ℂ) (↑↑w (x, y).1 * ↑↑h (x, y).2) * ↑↑F (x, y)
  · congr 1; ext y; rw [← integral_const_mul]; congr 1; ext x; rw [map_mul]; /-> y : B;  x : A  ⊢ (starRingEnd ℂ) (↑↑h y) * ((starRingEnd ℂ) (↑↑w x) * ↑↑F (x, y)) = (starRingEnd ℂ) (↑↑w (x, y).1) * (starRingEnd ℂ) (↑↑h (x, y).2) * ↑↑F (x, y) -/ ring
  --> ⊢ (fun x => (starRingEnd ℂ) (↑↑((tL w) h) x) * ↑↑F x) =ᵐ[volume] fun x => …
  · filter_upwards [tL_ae (f := w) (g := h) .rfl .rfl] with x a; /-> x : A × B;  a : ↑↑((tL w) h) x = ↑↑w x.1 * ↑↑h x.2  ⊢ (starRingEnd ℂ) (↑↑((tL w) h) x) * ↑↑F x = (starRingEnd ℂ) (↑↑w x.1 * ↑↑h x.2) * ↑↑F x -/ rw [a]

lemma ext_basis {ι H : Type} [NormedAddCommGroup H] [InnerProductSpace ℂ H] (e : HilbertBasis ι ℂ H) {x y : H} (h : ∀ i, inner ℂ (e i) x = inner ℂ (e i) y) : x = y :=
  e.repr.injective (by ext i; /-> i : ι  ⊢ ↑(e.repr x) i = ↑(e.repr y) i -/ simpa only [e.repr_apply_apply] using h i)
lemma exists_prod {ι κ : Type} [Countable ι] (e : HilbertBasis ι ℂ (H2 A)) (f : HilbertBasis κ ℂ (H2 B)) :
    ∃ b : HilbertBasis (ι × κ) ℂ (H2 (A × B)), ⇑b = fun i => tL (e i.1) (f i.2) := by
  classical
  refine ⟨HilbertBasis.mkOfOrthogonalEqBot ?_ ?_, HilbertBasis.coe_mkOfOrthogonalEqBot _ _⟩
  --> ⊢ Orthonormal ℂ fun i => (tL (e i.1)) (f i.2)
  · rw [orthonormal_iff_ite]; rintro ⟨a, b⟩ ⟨c, d⟩
    --> a : ι;  b : κ;  c : ι;  d : κ
    --> ⊢ inner ℂ ((tL (e (a, b).1)) (f (a, b).2)) ((tL (e (c, d).1)) (f (c, d).2)) = if (a, b) = (c, d) then 1 else 0
    simp only [inner_tL, orthonormal_iff_ite.1 e.orthonormal, orthonormal_iff_ite.1 f.orthonormal, Prod.mk.injEq, ite_zero_mul_ite_zero, mul_one]
  --> ⊢ (Submodule.span ℂ (Set.range fun i => (tL (e i.1)) (f i.2)))ᗮ = ⊥
  rw [Submodule.eq_bot_iff]; intro F hF
  --> F : ↥(H2 (A × B));  hF : F ∈ (Submodule.span ℂ (Set.range fun i => (tL (e i.1)) (f i.2)))ᗮ  ⊢ F = 0
  have z : ∀ i, ∀ᵐ y, ∫ x, conj (e i x) * F (x, y) = 0 := fun i => by
    --> i : ι  ⊢ ∀ᵐ (y : B), ∫ (x : A), (starRingEnd ℂ) (↑↑(e i) x) * ↑↑F (x, y) = 0
    obtain ⟨g, a, b⟩ := contr F (e i)
    --> g : ↥(H2 B);  a : ↑↑g =ᵐ[volume] fun y => ∫ (x : A), (starRingEnd ℂ) (↑↑(e i) x) * ↑↑F (x, y)
    --> b : ∀ (h : ↥(H2 B)), inner ℂ h g = inner ℂ ((tL (e i)) h) F
    exact a.symm.trans (Lp.eq_zero_iff_ae_eq_zero.1 (ext_basis f fun j => by rw [b, inner_zero_right]; /-> j : κ  ⊢ inner ℂ ((tL (e i)) (f j)) F = 0 -/ exact hF _ (Submodule.subset_span ⟨(i, j), rfl⟩)))
  rw [← norm_eq_zero, ← pow_eq_zero_iff two_ne_zero, norm_ae .rfl]
  --> ⊢ ∫ (x : A × B), ‖↑↑F x‖ ^ 2 = 0
  refine (integral_prod_symm _ (sq_int F)).trans (integral_eq_zero_of_ae ?_)
  --> ⊢ (fun y => ∫ (x : A), ‖↑↑F (x, y)‖ ^ 2) =ᵐ[volume] 0
  filter_upwards [ae_all_iff.2 z, slice_mem F] with y a h
  --> y : B;  a : ∀ (i : ι), ∫ (x : A), (starRingEnd ℂ) (↑↑(e i) x) * ↑↑F (x, y) = 0
  --> h : MemLp (fun x => ↑↑F (x, y)) 2 volume  ⊢ ∫ (x : A), ‖↑↑F (x, y)‖ ^ 2 = 0 y
  rw [← norm_ae h.coeFn_toLp, ext_basis e (x := h.toLp) (y := 0) fun i => by rw [inner_ae .rfl h.coeFn_toLp, a, inner_zero_right]]; /-> ⊢ ‖0‖ ^ 2 = 0 y -/ simp
def pb {ι κ : Type} [Countable ι] (e : HilbertBasis ι ℂ (H2 A)) (f : HilbertBasis κ ℂ (H2 B)) := (exists_prod e f).choose
lemma pb_apply {ι κ : Type} [Countable ι] (e : HilbertBasis ι ℂ (H2 A)) (f : HilbertBasis κ ℂ (H2 B)) (i) : pb e f i = tL (e i.1) (f i.2) :=
  congrFun (exists_prod e f).choose_spec i
attribute [irreducible] pb
lemma exists_ZZ (F : H2 (A × B)) (g : H2 B) : ∃ z : H2 A, ∀ w, inner ℂ w z = inner ℂ (tL w g) F :=
  ⟨ContinuousLinearMap.adjoint ((tL (A := A) (B := B)).flip g) F, fun w => ContinuousLinearMap.adjoint_inner_right _ _ _⟩
def ZZ (F : H2 (A × B)) (g : H2 B) : H2 A := (exists_ZZ F g).choose
lemma inner_ZZ (F : H2 (A × B)) (g : H2 B) (w) : inner ℂ w (ZZ F g) = inner ℂ (tL w g) F := (exists_ZZ F g).choose_spec w
attribute [irreducible] ZZ
end

section
variable {E F V : Type} [NormedAddCommGroup E] [NormedSpace ℝ E] [NormedAddCommGroup F] [NormedSpace ℝ F]
  [MeasureSpace E] [BorelSpace E] [FiniteDimensional ℝ E] [(volume : Measure E).IsAddHaarMeasure]
  [MeasureSpace F] [BorelSpace F] [FiniteDimensional ℝ F] [(volume : Measure F).IsAddHaarMeasure] [AddCommGroup V] [Module ℂ V]
instance haarProd2 : (volume : Measure (E × F)).IsAddHaarMeasure := Measure.prod.instIsAddHaarMeasure _ _
lemma Tmp.hq {w : E → ℝ} (h : Tmp w) : HQ fun f => (ip w f f).re := ⟨h.form, fun _ => rfl⟩
lemma L2_tp (f : 𝓢(E, ℂ)) (g : 𝓢(F, ℂ)) : L2 (tp f g) = tL (L2 f) (L2 g) := Lp.ext ((L2_ae _).trans (tL_ae (L2_ae f) (L2_ae g)).symm)
lemma contrS (v : 𝓢(E × F, ℂ)) (w : H2 E) : ∃ g : H2 F, (g =ᵐ[volume] fun y => inner ℂ w (L2 (slice v y))) ∧ ∀ h, inner ℂ h g = inner ℂ (tL w h) (L2 v) := by
  obtain ⟨g, a, b⟩ := contr (L2 v) w
  --> g : ↥(H2 F);  a : ↑↑g =ᵐ[volume] fun y => ∫ (x : E), (starRingEnd ℂ) (↑↑w x) * ↑↑(L2 v) (x, y)
  --> b : ∀ (h : ↥(H2 F)), inner ℂ h g = inner ℂ ((tL w) h) (L2 v)
  refine ⟨g, a.trans ?_, b⟩
  --> ⊢ (fun y => ∫ (x : E), (starRingEnd ℂ) (↑↑w x) * ↑↑(L2 v) (x, y)) =ᵐ[volume] fun y => inner ℂ w (L2 (slice v y))
  filter_upwards [Measure.ae_ae_of_ae_prod (Measure.measurePreserving_swap.quasiMeasurePreserving.ae (L2_ae v))] with y h
  --> y : F;  h : ∀ᵐ (y_1 : E), ↑↑(L2 v) (y, y_1).swap = v (y, y_1).swap
  --> ⊢ ∫ (x : E), (starRingEnd ℂ) (↑↑w x) * ↑↑(L2 v) (x, y) = inner ℂ w (L2 (slice v y))
  rw [inner_ae .rfl (L2_ae _)]; apply integral_congr_ae; filter_upwards [h] with x h
  --> x : E;  h : ↑↑(L2 v) (y, x).swap = v (y, x).swap
  --> ⊢ (starRingEnd ℂ) (↑↑w x) * ↑↑(L2 v) (x, y) = (starRingEnd ℂ) (↑↑w x) * (slice v y) x
  exact congrArg _ h
lemma int_contr (v : 𝓢(E × F, ℂ)) (w : H2 E) (h : H2 F) : Integrable (fun y => conj (h y) * inner ℂ w (L2 (slice v y))) ∧
    ∫ y, conj (h y) * inner ℂ w (L2 (slice v y)) = inner ℂ (tL w h) (L2 v) := by
  obtain ⟨g, a, b⟩ := contrS v w
  --> g : ↥(H2 F);  a : ↑↑g =ᵐ[volume] fun y => inner ℂ w (L2 (slice v y))
  --> b : ∀ (h : ↥(H2 F)), inner ℂ h g = inner ℂ ((tL w) h) (L2 v)
  exact ⟨(int_H2 h g).congr (by filter_upwards [a] with y a; rw [a]), by rw [← b, inner_ae .rfl a]⟩
theorem lift (v : 𝓢(E × F, ℂ)) {q : V → ℝ} (hq : HQ q) (em : V →ₗ[ℂ] H2 E) {R : F → ℝ} (hR : Integrable R)
    (h : ∀ y t, 2 * (inner ℂ (em t) (L2 (slice v y))).re - q t ≤ R y) {ι : Type} {g : ι → H2 F} (o : Orthonormal ℂ g) (s : Finset ι) (t : ι → V) :
    2 * (∑ i ∈ s, inner ℂ (tL (em (t i)) (g i)) (L2 v)).re - ∑ i ∈ s, q (t i) ≤ ∫ y, R y := by
  classical
  obtain ⟨i1, e1⟩ := hq.integral (fun i => g i) (fun _ _ => int_H2 _ _) s (fun i _ j _ => by rw [← inner_H2, orthonormal_iff_ite.1 o]) t
  --> i1 : Integrable (fun x => q (∑ i ∈ s, ↑↑(g i) x • t i)) volume
  --> e1 : ∫ (x : F), q (∑ i ∈ s, ↑↑(g i) x • t i) = ∑ i ∈ s, q (t i)
  have i2 := integrable_finset_sum s fun i _ => (int_contr v (em (t i)) (g i)).1
  --> i2 : Integrable (fun a => ∑ i ∈ s, (starRingEnd ℂ) (↑↑(g i) a) * inner ℂ (em (t i)) (L2 (slice v a))) volume
  simp only [← (int_contr v _ _).2]
  --> ⊢ 2 * (∑ x ∈ s, ∫ (y : F), (starRingEnd ℂ) (↑↑(g x) y) * inner ℂ (em (t x)) (L2 (slice v y))).re - ∑ i ∈ s, q (t i) ≤ ∫ (y : F), R y
  rw [← e1, ← integral_finset_sum s fun i _ => (int_contr v _ _).1, ← RCLike.re_to_complex, ← integral_re i2, ← integral_const_mul, ← integral_sub (i2.re.const_mul _) i1]
  --> ⊢ ∫ (a : F), 2 * RCLike.re (∑ i ∈ s, (starRingEnd ℂ) (↑↑(g i) a) * inner ℂ (em (t i)) (L2 (slice v a))) - q (∑ i ∈ s, ↑↑(g i) a • t i) ≤ ∫ (y : F), R y
  refine integral_mono ((i2.re.const_mul _).sub i1) hR fun y => le_trans (le_of_eq ?_) (h y (∑ i ∈ s, g i y • t i))
  --> y : F
  --> ⊢ 2 * RCLike.re (∑ i ∈ s, (starRingEnd ℂ) (↑↑(g i) y) * inner ℂ (em (t i)) (L2 (slice v y))) - q (∑ i ∈ s, ↑↑(g i) y • t i) = 2 * (inner ℂ (em (∑ i ∈ s, ↑↑(g i) y • t i)) (L2 (slice v y))).re - q (∑ i ∈ s, ↑↑(g i) y • t i)
  simp only [RCLike.re_to_complex]; /-> ⊢ 2 * ….re - q (∑ i ∈ s, ↑↑(g i) y • t i) = … -/ simp only [map_sum, map_smul, sum_inner, inner_smul_left]
lemma ip_slice {w : E × F → ℝ} (h : Tmp w) (u v : 𝓢(E × F, ℂ)) : Integrable (fun y => ip (fun x => w (x, y)) (slice u y) (slice v y)) ∧
    ∫ y, ip (fun x => w (x, y)) (slice u y) (slice v y) = ip w u v :=
  ⟨Integrable.integral_prod_right (h.int u v), (integral_prod_symm _ (h.int u v)).symm⟩

/-- An integrable function and its integral. -/
def HI (f : F → ℝ) (a : ℝ) : Prop := Integrable f ∧ ∫ y, f y = a
lemma HI.add {f g : F → ℝ} {a b} (h : HI f a) (k : HI g b) : HI (fun y => f y + g y) (a + b) := ⟨h.1.add k.1, by rw [integral_add h.1 k.1, h.2, k.2]⟩
lemma HI.sub {f g : F → ℝ} {a b} (h : HI f a) (k : HI g b) : HI (fun y => f y - g y) (a - b) := ⟨h.1.sub k.1, by rw [integral_sub h.1 k.1, h.2, k.2]⟩
lemma HI.cmul {f : F → ℝ} {a} (h : HI f a) (c) : HI (fun y => c * f y) (c * a) := ⟨h.1.const_mul c, by rw [integral_const_mul, h.2]⟩
lemma HI.div {f : F → ℝ} {a} (h : HI f a) (c) : HI (fun y => f y / c) (a / c) := ⟨h.1.div_const c, by rw [integral_div, h.2]⟩
lemma HI.sum {ι : Type} {f : ι → F → ℝ} {a : ι → ℝ} (s : Finset ι) (h : ∀ i ∈ s, HI (f i) (a i)) : HI (fun y => ∑ i ∈ s, f i y) (∑ i ∈ s, a i) :=
  ⟨integrable_finset_sum s fun i hi => (h i hi).1, (integral_finset_sum s fun i hi => (h i hi).1).trans (sum_congr rfl fun i hi => (h i hi).2)⟩
lemma HI.le {f g : F → ℝ} {a b} (h : HI f a) (k : HI g b) (l : ∀ y, f y ≤ g y) : a ≤ b := h.2 ▸ k.2 ▸ integral_mono h.1 k.1 l
lemma HI.re {f : F → ℂ} {a} (h : Integrable f ∧ ∫ y, f y = a) : HI (fun y => (f y).re) a.re := ⟨h.1.re, h.2 ▸ integral_re h.1⟩
lemma HI.cg {f g : F → ℝ} {a} (h : HI f a) (e : ∀ y, f y = g y) : HI g a := funext e ▸ h
lemma hi_norm (v : 𝓢(E × F, ℂ)) : HI (fun y => ‖L2 (slice v y)‖ ^ 2) (‖L2 v‖ ^ 2) := by
  simpa only [ip_one, re_self] using HI.re (ip_slice (tmp_const 1) v v)
lemma dv_slice (v : 𝓢(E × F, ℂ)) (u : E) (y) : dv u (slice v y) = slice (dv (u, 0) v) y := by
  ext x; /-> x : E  ⊢ ((dv u) (slice v y)) x = (slice ((dv (u, 0)) v) y) x -/ exact dv_congr fun t => by simp
lemma hi_pair (v : 𝓢(E × F, ℂ)) (w w' : H2 E) {ι : Type} (b : HilbertBasis ι ℂ (H2 F)) : ∃ a,
    HI (fun y => (conj (inner ℂ w (L2 (slice v y))) * inner ℂ w' (L2 (slice v y))).re) a ∧
    HasSum (fun i => (conj (inner ℂ (tL w (b i)) (L2 v)) * inner ℂ (tL w' (b i)) (L2 v)).re) a := by
  obtain ⟨g, a, c⟩ := contrS v w
  --> g : ↥(H2 F);  a : ↑↑g =ᵐ[volume] fun y => inner ℂ w (L2 (slice v y))
  --> c : ∀ (h : ↥(H2 F)), inner ℂ h g = inner ℂ ((tL w) h) (L2 v)
  obtain ⟨g', a', c'⟩ := contrS v w'
  --> g' : ↥(H2 F);  a' : ↑↑g' =ᵐ[volume] fun y => inner ℂ w' (L2 (slice v y))
  --> c' : ∀ (h : ↥(H2 F)), inner ℂ h g' = inner ℂ ((tL w') h) (L2 v)
  refine ⟨_, HI.re ⟨(int_H2 g g').congr (by filter_upwards [a, a'] with y a a'; rw [a, a']), (inner_ae a a').symm⟩, Complex.hasSum_re ?_⟩
  --> ⊢ HasSum (fun i => … * inner ℂ ((tL w') (b i)) (L2 v)) (inner ℂ g g')
  simpa only [← c, ← c', inner_conj_symm] using b.hasSum_inner_mul_inner g g'
end

lemma exists_nat_basis {H : Type} [NormedAddCommGroup H] [InnerProductSpace ℂ H] [CompleteSpace H] [TopologicalSpace.SeparableSpace H]
    (inf : ¬FiniteDimensional ℂ H) (n : ℕ) (v : Fin n → H) (o : Orthonormal ℂ v) : ∃ e : HilbertBasis ℕ ℂ H, ∀ i : Fin n, e i = v i := by
  classical
  obtain ⟨w, b, hw, hb⟩ := o.toSubtypeRange.exists_hilbertBasis_extension
  --> w : Set H;  b : HilbertBasis ↑w ℂ H;  hw : Set.range v ⊆ w;  hb : ⇑b = Subtype.val
  have : Countable w := by
    refine Pairwise.countable_of_isOpen_disjoint (s := fun i => Metric.ball (b i) (1 / 2)) (fun i j h => Metric.ball_disjoint_ball ?_) (fun _ => Metric.isOpen_ball) (by simp)
    --> i j : ↑w;  h : i ≠ j  ⊢ 1 / 2 + 1 / 2 ≤ dist (b i) (b j)
    have := norm_sub_sq (𝕜 := ℂ) (b i) (b j)
    --> this : ‖b i - b j‖ ^ 2 = ‖b i‖ ^ 2 - 2 * RCLike.re (inner ℂ (b i) (b j)) + ‖b j‖ ^ 2
    rw [b.orthonormal.1, b.orthonormal.1, b.orthonormal.2 h, map_zero] at this
    --> this : ‖b i - b j‖ ^ 2 = 1 ^ 2 - 2 * 0 + 1 ^ 2
    rw [dist_eq_norm]; /-> ⊢ 1 / 2 + 1 / 2 ≤ ‖b i - b j‖ -/ nlinarith [norm_nonneg (b i - b j)]
  have : Infinite w := ⟨fun h => inf (have := Fintype.ofFinite w; Module.Finite.of_basis b.toOrthonormalBasis.toBasis)⟩
  obtain ⟨σ, hσ⟩ := Cardinal.extend_function_of_lt (s := Set.Iio n) (β := w)
    ⟨fun i => ⟨v ⟨i.1, i.2⟩, hw ⟨_, rfl⟩⟩, fun i j h => Subtype.ext (congrArg Fin.val (o.linearIndependent.injective (congrArg Subtype.val h)))⟩
    (by rw [Cardinal.mk_nat]; exact Cardinal.lt_aleph0_of_finite _) inferInstance
  --> σ : ℕ ≃ ↑w;  hσ : ∀ (x : ↑(Set.Iio n)), σ ↑x = { toFun := fun i => ⟨v ⟨↑i, ⋯⟩, ⋯⟩, inj' := ⋯ } x
  refine ⟨HilbertBasis.mk (b.orthonormal.comp σ σ.injective) (by rw [σ.surjective.range_comp, b.dense_span]), fun i => ?_⟩
  --> i : Fin n  ⊢ (HilbertBasis.mk ⋯ ⋯) ↑i = v i
  rw [HilbertBasis.coe_mk, Function.comp, hb, hσ ⟨i.1, i.2⟩]; /-> ⊢ ↑({ toFun := fun i => ⟨v ⟨↑i, ⋯⟩, ⋯⟩, inj' := ⋯ } ⟨↑i, ⋯⟩) = v i -/ rfl

end Q
end

noncomputable section
namespace Q
open SchwartzMap Filter Topology
namespace Hyd

/-- Polynomially bounded measurable functions. -/
def PB (f : Space → ℝ) : Prop := Measurable f ∧ ∃ C : ℝ, ∃ k : ℕ, ∀ x, |f x| ≤ C * (1 + ‖x‖) ^ k
/-- Rapidly decreasing measurable functions. -/
def RD (f : Space → ℝ) : Prop := Measurable f ∧ ∀ k : ℕ, ∃ C : ℝ, ∀ x, (1 + ‖x‖) ^ k * |f x| ≤ C

lemma PB.const (c : ℝ) : PB fun _ => c := ⟨measurable_const, |c|, 0, by simp⟩
lemma PB.mul {f g} (hf : PB f) (hg : PB g) : PB fun x => f x * g x := …  -- left out, as it's much like another proof
lemma PB.add {f g} (hf : PB f) (hg : PB g) : PB fun x => f x + g x := …  -- left out, as it's proved elsewhere
lemma PB.sub {f g} (hf : PB f) (hg : PB g) : PB fun x => f x - g x := by
  simpa [sub_eq_add_neg] using hf.add ((PB.const (-1)).mul hg)
lemma PB.pow {f} (hf : PB f) (n : ℕ) : PB fun x => f x ^ n := by
  induction n with
  | zero => simpa using PB.const 1
  | succ n h => simpa [pow_succ] using h.mul hf
lemma PB.norm : PB fun x => ‖x‖ := ⟨by fun_prop, 1, 1, by simp⟩
lemma PB.coord (i : Fin 3) : PB fun x => x i :=
  ⟨by fun_prop, 1, 1, fun x => (PiLp.norm_apply_le x i).trans (by simp)⟩
lemma PB.dir (i : Fin 3) : PB fun x => x i / ‖x‖ :=
  ⟨by fun_prop, 1, 0, fun x => by simpa [abs_div] using div_le_one_of_le₀ (PiLp.norm_apply_le x i) (norm_nonneg x)⟩
lemma RD.pb {f} (h : RD f) : PB f := by
  obtain ⟨C, hC⟩ := h.2 0; /-> C : ℝ;  hC : ∀ (x : Space), (1 + ‖x‖) ^ 0 * |f x| ≤ C -/ exact ⟨h.1, C, 0, by simpa using hC⟩
lemma PB.rd {f g} (hf : PB f) (hg : RD g) : RD fun x => f x * g x := by
  obtain ⟨a, C, k, h⟩ := hf
  --> a : Measurable f;  C : ℝ;  k : ℕ;  h : ∀ (x : Space), |f x| ≤ C * (1 + ‖x‖) ^ k
  refine ⟨a.mul hg.1, fun l => ?_⟩
  --> l : ℕ  ⊢ ∃ C, ∀ (x : Space), (1 + ‖x‖) ^ l * |(fun x => f x * g x) x| ≤ C
  obtain ⟨D, hD⟩ := hg.2 (l + k)
  --> D : ℝ;  hD : ∀ (x : Space), (1 + ‖x‖) ^ (l + k) * |g x| ≤ D
  refine ⟨|C| * D, fun x => ?_⟩
  --> x : Space  ⊢ (1 + ‖x‖) ^ l * |(fun x => f x * g x) x| ≤ |C| * D
  calc _ ≤ (1 + ‖x‖) ^ l * (|C| * (1 + ‖x‖) ^ k * |g x|) := by
        rw [abs_mul]; gcongr; /-> ⊢ |f x| ≤ |C| * (1 + ‖x‖) ^ k -/ exact (h x).trans (by gcongr; /-> ⊢ C ≤ |C| -/ exact le_abs_self _)
    _ = |C| * ((1 + ‖x‖) ^ (l + k) * |g x|) := by ring
    _ ≤ _ := by gcongr; /-> ⊢ (1 + ‖x‖) ^ (l + k) * |g x| ≤ D -/ exact hD x
lemma RD.mul {f g} (hf : RD f) (hg : RD g) : RD fun x => f x * g x := hf.pb.rd hg
lemma RD.add {f g} (hf : RD f) (hg : RD g) : RD fun x => f x + g x := by
  refine ⟨hf.1.add hg.1, fun k => ?_⟩
  obtain ⟨C, h⟩ := hf.2 k; obtain ⟨D, h'⟩ := hg.2 k
  exact ⟨C + D, fun x => (mul_le_mul_of_nonneg_left (abs_add_le _ _) (by positivity)).trans (by linarith [h x, h' x])⟩
lemma RD.zero : RD fun _ => 0 := ⟨measurable_const, fun _ => ⟨0, by simp⟩⟩
lemma RD.exp {κ : ℝ} (h : 0 < κ) : RD fun x => Real.exp (-κ * ‖x‖) := by
  refine ⟨by fun_prop, fun k => ⟨Real.exp κ * k.factorial / κ ^ k, fun x => ?_⟩⟩
  have := Real.pow_div_factorial_le_exp (κ * (1 + ‖x‖)) (by positivity) k
  rw [div_le_iff₀ (by positivity), mul_pow, mul_add, Real.exp_add, mul_one] at this
  rw [Real.abs_exp, neg_mul, Real.exp_neg, ← div_eq_mul_inv, div_le_div_iff₀ (by positivity) (by positivity)]
  linarith
lemma RD.intr {f} (h : RD f) : Integrable fun x => f x / ‖x‖ := by
  obtain ⟨C, hC⟩ := h.2 4
  refine ((coul_bound.choose_spec 0).1.mul_const C).mono' (h.1.div measurable_norm).aestronglyMeasurable (.of_forall fun x => ?_)
  rw [div_eq_inv_mul, norm_mul, norm_inv, norm_norm, mul_assoc, sub_zero]; gcongr
  rw [le_inv_mul_iff₀ (by positivity)]; exact hC x
lemma RD.int {f} (h : RD f) : Integrable f := by
  refine (PB.norm.rd h).intr.congr ?_
  filter_upwards [Measure.ae_ne volume 0] with x hx
  exact mul_div_cancel_left₀ _ (by simpa using hx)

def ev (i : Fin 3) : Space := EuclideanSpace.single i 1
def HD (i : Fin 3) (f g : Space → ℝ) : Prop := ∀ x, x ≠ 0 → HasDerivAt (fun t : ℝ => f (x + t • ev i)) (g x) 0

lemma HD.integral {i f g} (h : HD i f g) (hf : Integrable f) (hg : Integrable g) : ∫ x, g x = 0 := …  -- left out, as it's proved elsewhere

lemma hd_norm (i) : HD i (fun x => ‖x‖) fun x => x i / ‖x‖ := fun x hx => by
  have := ((((hasDerivAt_id (0 : ℝ)).smul_const (ev i)).const_add x).norm_sq).sqrt (by simpa using hx)
  simp only [Real.sqrt_sq (norm_nonneg _)] at this
  refine this.congr_deriv ?_
  simp [ev, EuclideanSpace.inner_single_right]; ring
lemma hd_coord (i) : HD i (fun x => x i) fun _ => 1 := fun x _ => by
  --> ⊢ HasDerivAt (fun t => (fun x => x.ofLp i) (x + t • ev i)) ((fun x => 1) x) 0
  simpa [ev] using (hasDerivAt_id' (0 : ℝ)).const_add (x i)

variable (κ : ℝ)
def r1 (e : ℕ) (r : ℝ) := e * r ^ (e - 1) - κ * r ^ e
def r2 (e : ℕ) (r : ℝ) := e * r1 κ (e - 1) r - κ * r1 κ e r
def oth (α : Fin 3 → ℕ) (i : Fin 3) (x : Space) : ℝ := x (i + 1) ^ α (i + 1) * x (i + 2) ^ α (i + 2)
def U (α : Fin 3 → ℕ) (e : ℕ) (x : Space) : ℝ := x 0 ^ α 0 * x 1 ^ α 1 * x 2 ^ α 2 * ‖x‖ ^ e * Real.exp (-κ * ‖x‖)
def G (α : Fin 3 → ℕ) (e : ℕ) (i : Fin 3) (x : Space) : ℝ :=
  oth α i x * (α i * x i ^ (α i - 1) * ‖x‖ ^ e + x i ^ α i * (x i / ‖x‖) * r1 κ e ‖x‖) * Real.exp (-κ * ‖x‖)
def H (α : Fin 3 → ℕ) (e : ℕ) (i : Fin 3) (x : Space) : ℝ :=
  oth α i x * (α i * (α i - 1 : ℕ) * x i ^ (α i - 1 - 1) * ‖x‖ ^ (e + 1) +
    x i ^ α i * ((2 * α i + 1) * r1 κ e ‖x‖ + (x i / ‖x‖) ^ 2 * (‖x‖ * r2 κ e ‖x‖ - r1 κ e ‖x‖))) * Real.exp (-κ * ‖x‖)
lemma U_eq (α e i x) : U κ α e x = oth α i x * (x i ^ α i * ‖x‖ ^ e) * Real.exp (-κ * ‖x‖) := by
  unfold U oth; congr 1; /-> ⊢ x.ofLp 0 ^ α 0 * x.ofLp 1 ^ α 1 * x.ofLp 2 ^ α 2 * ‖x‖ ^ e = x.ofLp (i + 1) ^ α (i + 1) * x.ofLp (i + 2) ^ α (i + 2) * (x.ofLp i ^ α i * ‖x‖ ^ e) -/ fin_cases i <;> simp <;> ring
lemma oth_add (α i x) (t : ℝ) : oth α i (x + t • ev i) = oth α i x := by
  fin_cases i <;> simp [oth, ev]
lemma natpow (a : ℕ) (y : ℝ) : a * y ^ (a - 1) * y = a * y ^ a := by cases a <;> simp [pow_succ, mul_assoc]

lemma hd_U (α e i) : HD i (U κ α e) (G κ α e i) := fun x hx => by
  --> ⊢ HasDerivAt (fun t => U κ α e (x + t • ev i)) (G κ α e i x) 0
  have n := hd_norm i x hx
  --> n : HasDerivAt (fun t => (fun x => ‖x‖) (x + t • ev i)) ((fun x => x.ofLp i / ‖x‖) x) 0
  have := ((((hd_coord i x hx).fun_pow (α i)).fun_mul (n.fun_pow e)).const_mul (oth α i x)).fun_mul (n.const_mul (-κ)).exp
  simp only [U_eq κ α e i, oth_add]
  --> ⊢ HasDerivAt (fun t => oth α i x * ((x + t • ev i).ofLp i ^ α i * ‖x + t • ev i‖ ^ e) * Real.exp (-κ * ‖x + t • ev i‖)) (G κ α e i x) 0
  refine this.congr_deriv ?_
  simp only [G, r1, zero_smul, add_zero]; /-> ⊢ oth α i x * (↑(α i) * x.ofLp i ^ (α i - 1) * 1 * ‖x‖ ^ e + x.ofLp i ^ α i * (↑e * ‖x‖ ^ (e - 1) * (x.ofLp i / ‖x‖))) * Real.exp (-κ * ‖x‖) + oth α i x * (x.ofLp i ^ α i * ‖x‖ ^ e) * (Real.exp (-κ * ‖x‖) * (-κ * (x.ofLp i / ‖x‖))) = oth α i x * (↑(α i) * x.ofLp i ^ (α i - 1) * ‖x‖ ^ e + x.ofLp i ^ α i * (x.ofLp i / ‖x‖) * (↑e * ‖x‖ ^ (e - 1) - κ * ‖x‖ ^ e)) * Real.exp (-κ * ‖x‖) -/ ring
lemma hd_G (α e i) : HD i (G κ α e i) fun x => H κ α e i x / ‖x‖ := fun x hx => by
  --> ⊢ HasDerivAt (fun t => G κ α e i (x + t • ev i)) ((fun x => H κ α e i x / ‖x‖) x) 0
  have n := hd_norm i x hx
  --> n : HasDerivAt (fun t => (fun x => ‖x‖) (x + t • ev i)) ((fun x => x.ofLp i / ‖x‖) x) 0
  have c := hd_coord i x hx
  --> c : HasDerivAt (fun t => (fun x => x.ofLp i) (x + t • ev i)) ((fun x => 1) x) 0
  have h0 : ‖x‖ ≠ 0 := by simpa using hx
  have := (((((c.fun_pow (α i - 1)).const_mul (α i : ℝ)).fun_mul (n.fun_pow e)).fun_add
    (((c.fun_pow (α i)).fun_mul (c.fun_div n (by simpa using hx))).fun_mul
      (((n.fun_pow (e - 1)).const_mul (e : ℝ)).fun_sub ((n.fun_pow e).const_mul κ)))).const_mul (oth α i x)).fun_mul (n.const_mul (-κ)).exp
  simp only [G, oth_add]
  --> ⊢ HasDerivAt (fun t => oth α i x * (↑(α i) * (x + t • ev i).ofLp i ^ (α i - 1) * ‖x + t • ev i‖ ^ e + (x + t • ev i).ofLp i ^ α i * ((x + t • ev i).ofLp i / ‖x + t • ev i‖) * r1 κ e ‖x + t • ev i‖) * Real.exp (-κ * ‖x + t • ev i‖)) (H κ α e i x / ‖x‖) 0
  refine this.congr_deriv ?_
  simp only [H, r2, r1, zero_smul, add_zero]
  generalize α i = a
  --> a : ℕ  ⊢ (long)
  cases a with
  | zero => simp only [Nat.cast_zero]; field_simp; ring
  | succ a => simp only [Nat.add_sub_cancel]; push_cast; field_simp; ring

variable {κ}
lemma pb_r1 (e) : PB fun x => r1 κ e ‖x‖ := ((PB.const _).mul (PB.norm.pow _)).sub ((PB.const _).mul (PB.norm.pow _))
lemma pb_oth (α i) : PB (oth α i) := ((PB.coord _).pow _).mul ((PB.coord _).pow _)
lemma rd_U (h : 0 < κ) (α e) : RD (U κ α e) :=
  (((((PB.coord _).pow _).mul ((PB.coord _).pow _)).mul ((PB.coord _).pow _)).mul (PB.norm.pow _)).rd (RD.exp h)
lemma rd_G (h : 0 < κ) (α e i) : RD (G κ α e i) :=
  ((pb_oth α i).mul ((((PB.const _).mul ((PB.coord _).pow _)).mul (PB.norm.pow _)).add
    ((((PB.coord _).pow _).mul (PB.dir i)).mul (pb_r1 e)))).rd (RD.exp h)
lemma rd_H (h : 0 < κ) (α e i) : RD (H κ α e i) :=
  ((pb_oth α i).mul ((((PB.const _).mul ((PB.coord _).pow _)).mul (PB.norm.pow _)).add
    (((PB.coord _).pow _).mul (((PB.const _).mul (pb_r1 e)).add (((PB.dir i).pow 2).mul
      ((PB.norm.mul (((PB.const _).mul (pb_r1 _)).sub ((PB.const _).mul (pb_r1 _)))).sub (pb_r1 e))))))).rd (RD.exp h)

lemma nsq (x : Space) : ‖x‖ ^ 2 = x 0 ^ 2 + x 1 ^ 2 + x 2 ^ 2 := by simp [EuclideanSpace.norm_sq_eq, Fin.sum_univ_three]

lemma sum_H (α e) (x : Space) (hx : x ≠ 0) : κ ^ 2 * ‖x‖ * U κ α e x - ∑ i, H κ α e i x =
    2 * κ * (α 0 + α 1 + α 2 + e + 1) * U κ α e x - ((e * (2 * (α 0 + α 1 + α 2) + e + 1) : ℕ) * U κ α (e - 1) x
    + (α 0 * (α 0 - 1) : ℕ) * U κ ![α 0 - 1 - 1, α 1, α 2] (e + 1) x + (α 1 * (α 1 - 1) : ℕ) * U κ ![α 0, α 1 - 1 - 1, α 2] (e + 1) x
    + (α 2 * (α 2 - 1) : ℕ) * U κ ![α 0, α 1, α 2 - 1 - 1] (e + 1) x) := by
  have h0 : ‖x‖ ≠ 0 := by simpa using hx
  have h1 : (x 2 / ‖x‖) ^ 2 = 1 - (x 0 / ‖x‖) ^ 2 - (x 1 / ‖x‖) ^ 2 := by field_simp; rw [nsq]; /-> ⊢ x.ofLp 2 ^ 2 = x.ofLp 0 ^ 2 + x.ofLp 1 ^ 2 + x.ofLp 2 ^ 2 - x.ofLp 0 ^ 2 - x.ofLp 1 ^ 2 -/ ring
  have h2 : ‖x‖ * r2 κ e ‖x‖ = e * (e - 1) * ‖x‖ ^ (e - 1) - 2 * κ * e * ‖x‖ ^ e + κ ^ 2 * ‖x‖ ^ (e + 1) := by
    rcases e with _ | _ | e <;> simp [r2, r1] <;> ring
  simp only [Fin.sum_univ_three, H, h1, h2]
  simp [U, oth, r1]; ring

def VV : Submodule ℝ ((Space → ℝ) × (Fin 3 → Space → ℝ)) where
  carrier := {f | RD f.1 ∧ ∀ i, RD (f.2 i) ∧ HD i f.1 (f.2 i)}
  zero_mem' := ⟨RD.zero, fun _ => ⟨RD.zero, fun _ _ => hasDerivAt_const _ (0 : ℝ)⟩⟩
  add_mem' a b := ⟨a.1.add b.1, fun i => ⟨(a.2 i).1.add (b.2 i).1, fun x hx => ((a.2 i).2 x hx).add ((b.2 i).2 x hx)⟩⟩
  smul_mem' c _ a := ⟨(PB.const c).rd a.1, fun i => ⟨(PB.const c).rd (a.2 i).1, fun x hx => ((a.2 i).2 x hx).const_mul c⟩⟩

def nd (κ : ℝ) (f g : VV) (x : Space) : ℝ := κ ^ 2 * (f.1.1 x * g.1.1 x) + ∑ i, f.1.2 i x * g.1.2 i x
lemma nd_int (f g : VV) : Integrable (nd κ f g) :=
  ((f.2.1.mul g.2.1).int.const_mul _).add (integrable_finset_sum _ fun i _ => ((f.2.2 i).1.mul (g.2.2 i).1).int)
def NN (κ : ℝ) : VV →ₗ[ℝ] VV →ₗ[ℝ] ℝ := LinearMap.mk₂ ℝ (fun f g => ∫ x, nd κ f g x)
  (fun a b c => by rw [← integral_add (nd_int _ _) (nd_int _ _)]; congr 1; ext x; simp [nd, Fin.sum_univ_three]; /-> x : Space  ⊢ κ ^ 2 * (((↑a).1 x + (↑b).1 x) * (↑c).1 x) + (((↑a).2 0 x + (↑b).2 0 x) * (↑c).2 0 x + ((↑a).2 1 x + (↑b).2 1 x) * (↑c).2 1 x + ((↑a).2 2 x + (↑b).2 2 x) * (↑c).2 2 x) = κ ^ 2 * ((↑a).1 x * (↑c).1 x) + ((↑a).2 0 x * (↑c).2 0 x + (↑a).2 1 x * (↑c).2 1 x + (↑a).2 2 x * (↑c).2 2 x) + (κ ^ 2 * ((↑b).1 x * (↑c).1 x) + ((↑b).2 0 x * (↑c).2 0 x + (↑b).2 1 x * (↑c).2 1 x + (↑b).2 2 x * (↑c).2 2 x)) -/ ring)
  (fun a b c => by rw [← integral_smul]; congr 1; ext x; simp [nd, Fin.sum_univ_three]; /-> x : Space  ⊢ κ ^ 2 * (a * (↑b).1 x * (↑c).1 x) + (a * (↑b).2 0 x * (↑c).2 0 x + a * (↑b).2 1 x * (↑c).2 1 x + a * (↑b).2 2 x * (↑c).2 2 x) = a * (κ ^ 2 * ((↑b).1 x * (↑c).1 x) + ((↑b).2 0 x * (↑c).2 0 x + (↑b).2 1 x * (↑c).2 1 x + (↑b).2 2 x * (↑c).2 2 x)) -/ ring)
  (fun a b c => by rw [← integral_add (nd_int _ _) (nd_int _ _)]; congr 1; ext x; simp [nd, Fin.sum_univ_three]; /-> x : Space  ⊢ κ ^ 2 * ((↑a).1 x * ((↑b).1 x + (↑c).1 x)) + ((↑a).2 0 x * ((↑b).2 0 x + (↑c).2 0 x) + (↑a).2 1 x * ((↑b).2 1 x + (↑c).2 1 x) + (↑a).2 2 x * ((↑b).2 2 x + (↑c).2 2 x)) = κ ^ 2 * ((↑a).1 x * (↑b).1 x) + ((↑a).2 0 x * (↑b).2 0 x + (↑a).2 1 x * (↑b).2 1 x + (↑a).2 2 x * (↑b).2 2 x) + (κ ^ 2 * ((↑a).1 x * (↑c).1 x) + ((↑a).2 0 x * (↑c).2 0 x + (↑a).2 1 x * (↑c).2 1 x + (↑a).2 2 x * (↑c).2 2 x)) -/ ring)
  (fun a b c => by rw [← integral_smul]; congr 1; ext x; simp [nd, Fin.sum_univ_three]; /-> x : Space  ⊢ κ ^ 2 * ((↑b).1 x * (a * (↑c).1 x)) + ((↑b).2 0 x * (a * (↑c).2 0 x) + (↑b).2 1 x * (a * (↑c).2 1 x) + (↑b).2 2 x * (a * (↑c).2 2 x)) = a * (κ ^ 2 * ((↑b).1 x * (↑c).1 x) + ((↑b).2 0 x * (↑c).2 0 x + (↑b).2 1 x * (↑c).2 1 x + (↑b).2 2 x * (↑c).2 2 x)) -/ ring)
lemma RD.mem {f} (h : RD f) : MemLp (fun x => f x / √‖x‖) 2 := by
  refine (memLp_two_iff_integrable_sq (h.1.div (by fun_prop)).aestronglyMeasurable).2 ((h.mul h).intr.congr (.of_forall fun x => ?_))
  simp [div_pow, sq (f x)]
def JJ : VV →ₗ[ℝ] Lp ℝ 2 (volume : Measure Space) where
  toFun f := f.2.1.mem.toLp
  map_add' a b := by rw [← MemLp.toLp_add]; congr 1; ext x; /-> x : Space  ⊢ (↑(a + b)).1 x / √‖x‖ = ((fun x => (↑a).1 x / √‖x‖) + fun x => (↑b).1 x / √‖x‖) x -/ simp [add_div]
  map_smul' a b := by rw [← MemLp.toLp_const_smul]; congr 1; ext x; /-> x : Space  ⊢ (↑(a • b)).1 x / √‖x‖ = ((RingHom.id ℝ) a • fun x => (↑b).1 x / √‖x‖) x -/ simp [mul_div_assoc]
lemma JJ_inner' (f : VV) (g : Lp ℝ 2 (volume : Measure Space)) : inner ℝ (JJ f) g = ∫ x, f.1.1 x / √‖x‖ * g x := by
  rw [L2.inner_def]; apply integral_congr_ae
  --> ⊢ (fun a => inner ℝ (↑↑(JJ f) a) (↑↑g a)) =ᵐ[volume] fun a => (↑f).1 a / √‖a‖ * ↑↑g a
  filter_upwards [show JJ f =ᵐ[volume] _ from f.2.1.mem.coeFn_toLp] with x a; /-> x : Space;  a : ↑↑(JJ f) x = (↑f).1 x / √‖x‖  ⊢ inner ℝ (↑↑(JJ f) x) (↑↑g x) = (↑f).1 x / √‖x‖ * ↑↑g x -/ simp [a, mul_comm]
lemma JJ_inner (f g : VV) : inner ℝ (JJ f) (JJ g) = ∫ x, f.1.1 x * g.1.1 x / ‖x‖ := by
  rw [JJ_inner']; apply integral_congr_ae
  --> ⊢ (fun a => (↑f).1 a / √‖a‖ * ↑↑(JJ g) a) =ᵐ[volume] fun a => (↑f).1 a * (↑g).1 a / ‖a‖
  filter_upwards [show JJ g =ᵐ[volume] _ from g.2.1.mem.coeFn_toLp] with x a
  --> x : Space;  a : ↑↑(JJ g) x = (↑g).1 x / √‖x‖
  --> ⊢ (↑f).1 x / √‖x‖ * ↑↑(JJ g) x = (↑f).1 x * (↑g).1 x / ‖x‖
  rw [a, div_mul_div_comm, Real.mul_self_sqrt (norm_nonneg _)]
def uu (h : 0 < κ) (α : Fin 3 → ℕ) (e : ℕ) : VV := ⟨(U κ α e, G κ α e), rd_U h α e, fun i => ⟨rd_G h α e i, hd_U κ α e i⟩⟩
def UU (h : 0 < κ) (d : ℕ) : Submodule ℝ VV := Submodule.span ℝ ((fun p : (Fin 3 → ℕ) × ℕ => uu h p.1 p.2) '' {p | p.1 0 + p.1 1 + p.1 2 + p.2 < d})
lemma uu_mem (h : 0 < κ) {α e d} (hd : α 0 + α 1 + α 2 + e < d) : uu h α e ∈ UU h d := Submodule.subset_span ⟨(α, e), hd, rfl⟩
lemma UU_mono (h : 0 < κ) : Monotone (UU h) := fun _ _ a => Submodule.span_mono (Set.image_mono fun _ b => lt_of_lt_of_le b a)
instance (h : 0 < κ) (d) : FiniteDimensional ℝ (UU h d) :=
  FiniteDimensional.span_of_finite _ ((((Set.finite_Iic (fun _ => d : Fin 3 → ℕ)).prod (Set.finite_Iic d)).subset fun p (hp : p.1 0 + p.1 1 + p.1 2 + p.2 < d) =>
    ⟨fun i => by fin_cases i <;> simp <;> omega, by simp; omega⟩).image _)

lemma weak (h : 0 < κ) (α e) (f : VV) : NN κ (uu h α e) f = ∫ x, (κ ^ 2 * ‖x‖ * U κ α e x - ∑ i, H κ α e i x) * f.1.1 x / ‖x‖ := by
  have I : ∀ i, Integrable fun x => H κ α e i x * f.1.1 x / ‖x‖ + G κ α e i x * f.1.2 i x := fun i =>
    ((rd_H h α e i).mul f.2.1).intr.add ((rd_G h α e i).mul (f.2.2 i).1).int
  have z : ∫ x, ∑ i, (H κ α e i x * f.1.1 x / ‖x‖ + G κ α e i x * f.1.2 i x) = 0 := by
    rw [integral_finset_sum _ fun i _ => I i]
    --> ⊢ ∑ i, ∫ (a : Space), H κ α e i a * (↑f).1 a / ‖a‖ + G κ α e i a * (↑f).2 i a ∂volume = 0
    refine Finset.sum_eq_zero fun i _ => HD.integral (i := i) (fun x hx => ?_) ((rd_G h α e i).mul f.2.1).int (I i)
    --> i : Fin 3;  x✝ : i ∈ Finset.univ;  x : Space;  hx : x ≠ 0
    --> ⊢ HasDerivAt (fun t => G κ α e i (x + t • ev i) * (↑f).1 (x + t • ev i)) (H κ α e i x * (↑f).1 x / ‖x‖ + G κ α e i x * (↑f).2 i x) 0
    exact ((hd_G κ α e i x hx).fun_mul ((f.2.2 i).2 x hx)).congr_deriv (by simp; /-> ⊢ H κ α e i x / ‖x‖ * (↑f).1 x = H κ α e i x * (↑f).1 x / ‖x‖ -/ ring)
  change ∫ x, nd κ _ _ x = _
  --> ⊢ ∫ (x : Space), nd κ (uu h α e) f x = …
  rw [← sub_zero (∫ x, nd κ _ _ x), ← z, ← integral_sub (nd_int _ _) (integrable_finset_sum _ fun i _ => I i)]
  --> ⊢ ∫ (a : Space), nd κ (uu h α e) f a - ∑ i, (H κ α e i a * (↑f).1 a / ‖a‖ + G κ α e i a * (↑f).2 i a) = …
  apply integral_congr_ae
  --> ⊢ (fun a => …) =ᵐ[volume] fun a => (κ ^ 2 * ‖a‖ * U κ α e a - ∑ i, H κ α e i a) * (↑f).1 a / ‖a‖
  filter_upwards [Measure.ae_ne volume 0] with x hx
  --> x : Space;  hx : x ≠ 0
  --> ⊢ nd κ (uu h α e) f x - ∑ i, (H κ α e i x * (↑f).1 x / ‖x‖ + G κ α e i x * (↑f).2 i x) = (κ ^ 2 * ‖x‖ * U κ α e x - ∑ i, H κ α e i x) * (↑f).1 x / ‖x‖
  have h0 : ‖x‖ ≠ 0 := by simpa using hx
  simp only [nd, uu, Fin.sum_univ_three]; field_simp; /-> ⊢ (κ ^ 2 * U κ α e x * (↑f).1 x + (G κ α e 0 x * (↑f).2 0 x + G κ α e 1 x * (↑f).2 1 x + G κ α e 2 x * (↑f).2 2 x)) * ‖x‖ - ((↑f).1 x * H κ α e 0 x + G κ α e 0 x * (↑f).2 0 x * ‖x‖ + ((↑f).1 x * H κ α e 1 x + G κ α e 1 x * (↑f).2 1 x * ‖x‖) + ((↑f).1 x * H κ α e 2 x + G κ α e 2 x * (↑f).2 2 x * ‖x‖)) = (↑f).1 x * (κ ^ 2 * U κ α e x * ‖x‖ - (H κ α e 0 x + H κ α e 1 x + H κ α e 2 x)) -/ ring

lemma tri (h : 0 < κ) (n : ℕ) (u : VV) (hu : u ∈ UU h (n + 1)) (f : VV) (hf : ∀ w ∈ UU h n, inner ℝ (JJ w) (JJ f) = 0) :
    NN κ u f = 2 * κ * (n + 1) * inner ℝ (JJ u) (JJ f) := by
  induction hu using Submodule.span_induction with
  --> ⊢ ((NN κ) 0) f = 2 * κ * (↑n + 1) * inner ℝ (JJ 0) (JJ f)
  | zero => simp
  --> x y : ↥VV
  --> hx✝ : x ∈ Submodule.span ℝ ((fun p => uu h p.1 p.2) '' {p | p.1 0 + p.1 1 + p.1 2 + p.2 < n + 1})
  --> hy✝ : y ∈ Submodule.span ℝ ((fun p => uu h p.1 p.2) '' {p | p.1 0 + p.1 1 + p.1 2 + p.2 < n + 1})
  --> a : ((NN κ) x) f = 2 * κ * (↑n + 1) * inner ℝ (JJ x) (JJ f)
  --> b : ((NN κ) y) f = 2 * κ * (↑n + 1) * inner ℝ (JJ y) (JJ f)
  --> ⊢ ((NN κ) (x + y)) f = 2 * κ * (↑n + 1) * inner ℝ (JJ (x + y)) (JJ f)
  | add x y _ _ a b => simp [a, b, inner_add_left, mul_add]
  --> c : ℝ;  x : ↥VV
  --> hx✝ : x ∈ Submodule.span ℝ ((fun p => uu h p.1 p.2) '' {p | p.1 0 + p.1 1 + p.1 2 + p.2 < n + 1})
  --> a : ((NN κ) x) f = 2 * κ * (↑n + 1) * inner ℝ (JJ x) (JJ f)
  --> ⊢ ((NN κ) (c • x)) f = 2 * κ * (↑n + 1) * inner ℝ (JJ (c • x)) (JJ f)
  | smul c x _ a => simp [a, inner_smul_left]; /-> ⊢ c * (2 * κ * (↑n + 1) * inner ℝ (JJ x) (JJ f)) = 2 * κ * (↑n + 1) * (c * inner ℝ (JJ x) (JJ f)) -/ ring
  | mem u hu =>
    --> hu : u ∈ (fun p => uu h p.1 p.2) '' {p | p.1 0 + p.1 1 + p.1 2 + p.2 < n + 1}
    obtain ⟨⟨α, e⟩, (hp : α 0 + α 1 + α 2 + e < n + 1), rfl⟩ := hu
    --> α : Fin 3 → ℕ;  e : ℕ;  hp : α 0 + α 1 + α 2 + e < n + 1
    --> ⊢ ((NN κ) ((fun p => uu h p.1 p.2) (α, e))) f = 2 * κ * (↑n + 1) * inner ℝ (JJ ((fun p => uu h p.1 p.2) (α, e))) (JJ f)
    dsimp only
    --> ⊢ ((NN κ) (uu h α e)) f = 2 * κ * (↑n + 1) * inner ℝ (JJ (uu h α e)) (JJ f)
    have z : ∀ (c : ℕ) β k, (c ≠ 0 → β 0 + β 1 + β 2 + k < n) → (c : ℝ) • uu h β k ∈ UU h n := fun c β k hc => by
      --> c : ℕ;  β : Fin 3 → ℕ;  k : ℕ;  hc : c ≠ 0 → β 0 + β 1 + β 2 + k < n  ⊢ ↑c • uu h β k ∈ UU h n
      by_cases h0 : c = 0
      --> h0 : c = 0
      · simp [h0]
      --> h0 : ¬c = 0
      · exact Submodule.smul_mem _ _ (uu_mem h (hc h0))
    have := hf _ (add_mem (add_mem (add_mem (z (e * (2 * (α 0 + α 1 + α 2) + e + 1)) α (e - 1) (by simp; /-> ⊢ ¬e = 0 → α 0 + α 1 + α 2 + (e - 1) < n -/ omega))
      (z (α 0 * (α 0 - 1)) ![α 0 - 1 - 1, α 1, α 2] (e + 1) (by simp; omega))) (z (α 1 * (α 1 - 1)) ![α 0, α 1 - 1 - 1, α 2] (e + 1) (by simp; /-> ⊢ ¬α 1 = 0 → ¬α 1 - 1 = 0 → α 0 + (α 1 - 1 - 1) + α 2 + (e + 1) < n -/ omega)))
      (z (α 2 * (α 2 - 1)) ![α 0, α 1, α 2 - 1 - 1] (e + 1) (by simp; /-> ⊢ ¬α 2 = 0 → ¬α 2 - 1 = 0 → α 0 + α 1 + (α 2 - 1 - 1) + (e + 1) < n -/ omega)))
    --> this : inner ℝ (JJ (↑(e * (2 * (α 0 + α 1 + α 2) + e + 1)) • uu h α (e - 1) + ↑(α 0 * (α 0 - 1)) • uu h ![α 0 - 1 - 1, α 1, α 2] (e + 1) + ↑(α 1 * (α 1 - 1)) • uu h ![α 0, α 1 - 1 - 1, α 2] (e + 1) + ↑(α 2 * (α 2 - 1)) • uu h ![α 0, α 1, α 2 - 1 - 1] (e + 1))) (JJ f) = 0
    have e1 : 2 * κ * (n + 1) * inner ℝ (JJ (uu h α e)) (JJ f) = inner ℝ (JJ ((2 * κ * (α 0 + α 1 + α 2 + e + 1)) • uu h α e)) (JJ f) := by
      rw [map_smul, real_inner_smul_left]
      --> ⊢ … = 2 * κ * (↑(α 0) + ↑(α 1) + ↑(α 2) + ↑e + 1) * inner ℝ (JJ (uu h α e)) (JJ f)
      rcases Nat.lt_succ_iff_lt_or_eq.1 hp with a | a
      --> a : α 0 + α 1 + α 2 + e < n
      · simp [hf _ (uu_mem h a)]
      --> a : α 0 + α 1 + α 2 + e = n
      · rw [← a]; push_cast; /-> ⊢ … = 2 * κ * (↑(α 0) + ↑(α 1) + ↑(α 2) + ↑e + 1) * inner ℝ (JJ (uu h α e)) (JJ f) -/ rfl
    rw [e1, ← sub_zero (inner ℝ _ _), ← this, ← inner_sub_left, ← map_sub, JJ_inner, weak]
    --> ⊢ ∫ (x : Space), (κ ^ 2 * ‖x‖ * U κ α e x - ∑ i, H κ α e i x) * (↑f).1 x / ‖x‖ = ∫ (x : Space), (↑((2 * κ * (↑(α 0) + ↑(α 1) + ↑(α 2) + ↑e + 1)) • uu h α e - (↑(e * (2 * (α 0 + α 1 + α 2) + e + 1)) • uu h α (e - 1) + ↑(α 0 * (α 0 - 1)) • uu h ![α 0 - 1 - 1, α 1, α 2] (e + 1) + ↑(α 1 * (α 1 - 1)) • uu h ![α 0, α 1 - 1 - 1, α 2] (e + 1) + ↑(α 2 * (α 2 - 1)) • uu h ![α 0, α 1, α 2 - 1 - 1] (e + 1)))).1 x * (↑f).1 x / ‖x‖
    apply integral_congr_ae
    --> ⊢ (fun a => (κ ^ 2 * ‖a‖ * U κ α e a - ∑ i, H κ α e i a) * (↑f).1 a / ‖a‖) =ᵐ[volume] fun a => … a * (↑f).1 a / ‖a‖
    filter_upwards [Measure.ae_ne volume 0] with x hx
    --> x : Space;  hx : x ≠ 0
    --> ⊢ (κ ^ 2 * ‖x‖ * U κ α e x - ∑ i, H κ α e i x) * (↑f).1 x / ‖x‖ = … x * (↑f).1 x / ‖x‖
    rw [sum_H α e x hx]; rfl

open ProbabilityTheory in
lemma moments (g : Space → ℝ) (hm : Measurable g) {δ : ℝ} (hδ : 0 < δ) (hi : Integrable fun x => Real.exp (δ * ‖x‖) * g x)
    (h0 : ∀ (ξ : Space) (n : ℕ), ∫ x, inner ℝ x ξ ^ n * g x = 0) : g =ᵐ[volume] 0 := by
  have ig : Integrable g := hi.mono hm.aestronglyMeasurable (.of_forall fun x => by
    --> x : Space  ⊢ ‖g x‖ ≤ ‖Real.exp (δ * ‖x‖) * g x‖
    rw [norm_mul]; /-> ⊢ ‖g x‖ ≤ ‖Real.exp (δ * ‖x‖)‖ * ‖g x‖ -/ exact le_mul_of_one_le_left (norm_nonneg _) (by simp; /-> ⊢ 0 ≤ δ * ‖x‖ -/ positivity))
  let μ : (Space → ℝ) → Measure Space := fun g => volume.withDensity fun x => ENNReal.ofReal (g x)
  have int : ∀ g : Space → ℝ, Measurable g → ∀ f : Space → ℝ, Integrable f (μ g) ↔ Integrable fun x => max (g x) 0 * f x := fun g hg f => by
    --> hm : Measurable g✝;  hi : Integrable (fun x => Real.exp (δ * ‖x‖) * g✝ x) ℙ
    --> h0 : ∀ (ξ : Space) (n : ℕ), ∫ (x : Space), inner ℝ x ξ ^ n * g✝ x = 0;  ig : Integrable g✝ ℙ
    --> hg : Measurable g;  f : Space → ℝ  ⊢ Integrable f (μ g) ↔ Integrable (fun x => max (g x) 0 * f x) ℙ
    rw [integrable_withDensity_iff_integrable_smul' (by fun_prop) (by simp)]; /-> ⊢ Integrable (fun x => (ENNReal.ofReal (g x)).toReal • f x) ℙ ↔ Integrable (fun x => max (g x) 0 * f x) ℙ -/ rfl
  have val : ∀ g : Space → ℝ, Measurable g → ∀ f : Space → ℝ, ∫ x, f x ∂μ g = ∫ x, max (g x) 0 * f x := fun g hg f => by
    --> hm : Measurable g✝;  hi : Integrable (fun x => Real.exp (δ * ‖x‖) * g✝ x) ℙ
    --> h0 : ∀ (ξ : Space) (n : ℕ), ∫ (x : Space), inner ℝ x ξ ^ n * g✝ x = 0;  ig : Integrable g✝ ℙ
    --> hg : Measurable g;  f : Space → ℝ  ⊢ ∫ (x : Space), f x ∂μ g = ∫ (x : Space), max (g x) 0 * f x
    rw [integral_withDensity_eq_integral_toReal_smul (by fun_prop) (by simp)]; /-> ⊢ ∫ (x : Space), (ENNReal.ofReal (g x)).toReal • f x ∂ℙ = ∫ (x : Space), max (g x) 0 * f x -/ rfl
  have f1 : IsFiniteMeasure (μ g) := isFiniteMeasure_withDensity_ofReal ig.2
  have f2 : IsFiniteMeasure (μ (-g)) := isFiniteMeasure_withDensity_ofReal ig.neg.2
  have : μ g = μ (-g) := by
    refine Measure.ext_of_charFun (funext fun ξ => ?_)
    --> ξ : Space  ⊢ charFun (μ g) ξ = charFun (μ (-g)) ξ
    obtain ⟨ε, hε, hε'⟩ := exists_pos_mul_lt hδ ‖ξ‖
    --> ε : ℝ;  hε : 0 < ε;  hε' : ‖ξ‖ * ε < δ
    have ins : ∀ g : Space → ℝ, Measurable g → (Integrable fun x => Real.exp (δ * ‖x‖) * g x) →
        Set.Ioo (-ε) ε ⊆ interior (integrableExpSet (fun x : Space => inner ℝ x ξ) (μ g)) := fun g hg hi => by
      --> hm : Measurable g✝;  hi✝ : Integrable (fun x => Real.exp (δ * ‖x‖) * g✝ x) ℙ
      --> h0 : ∀ (ξ : Space) (n : ℕ), ∫ (x : Space), inner ℝ x ξ ^ n * g✝ x = 0;  ig : Integrable g✝ ℙ
      --> f1 : IsFiniteMeasure (μ g✝);  f2 : IsFiniteMeasure (μ (-g✝));  hg : Measurable g
      --> ⊢ Set.Ioo (-ε) ε ⊆ interior (integrableExpSet (fun x => inner ℝ x ξ) (μ g))
      refine interior_maximal (fun t ht => (int g hg _).2 (hi.mono (Measurable.aestronglyMeasurable (by fun_prop)) (.of_forall fun x => ?_))) isOpen_Ioo
      --> t : ℝ;  ht : t ∈ Set.Ioo (-ε) ε;  x : Space
      --> ⊢ ‖max (g x) 0 * Real.exp (t * (fun x => inner ℝ x ξ) x)‖ ≤ ‖Real.exp (δ * ‖x‖) * g x‖
      rw [mul_comm]; simp only [norm_mul, Real.norm_eq_abs, Real.abs_exp]
      --> ⊢ Real.exp (t * inner ℝ x ξ) * |max (g x) 0| ≤ Real.exp (δ * ‖x‖) * |g x|
      refine mul_le_mul (Real.exp_le_exp.2 ((le_abs_self _).trans ?_)) (by rw [abs_of_nonneg (le_max_right _ _)]; simp [le_abs_self]) (abs_nonneg _) (by positivity)
      --> ⊢ |t * inner ℝ x ξ| ≤ δ * ‖x‖
      rw [abs_mul]
      --> ⊢ |t| * |inner ℝ x ξ| ≤ δ * ‖x‖
      exact (mul_le_mul (abs_lt.2 ht).le (abs_real_inner_le_norm x ξ) (abs_nonneg _) hε.le).trans (by nlinarith [norm_nonneg x])
    have a := ins g hm hi
    --> a : Set.Ioo (-ε) ε ⊆ interior (integrableExpSet (fun x => inner ℝ x ξ) (μ g))
    have b := ins (-g) hm.neg (by simpa using hi)
    --> b : Set.Ioo (-ε) ε ⊆ interior (integrableExpSet (fun x => inner ℝ x ξ) (μ (-g)))
    have z : (0 : ℂ).re ∈ Set.Ioo (-ε) ε := by simpa using hε
    have A := (analyticOnNhd_complexMGF).mono (s := Complex.re ⁻¹' Set.Ioo (-ε) ε) fun z hz => a hz
    --> A : AnalyticOnNhd ℂ (complexMGF (fun x => inner ℝ x ξ) (μ g)) (Complex.re ⁻¹' Set.Ioo (-ε) ε)
    have B := (analyticOnNhd_complexMGF).mono (s := Complex.re ⁻¹' Set.Ioo (-ε) ε) fun z hz => b hz
    --> B : AnalyticOnNhd ℂ (complexMGF (fun x => inner ℝ x ξ) (μ (-g))) (Complex.re ⁻¹' Set.Ioo (-ε) ε)
    have := A.eqOn_of_preconnected_of_eventuallyEq B ((convex_Ioo _ _).linear_preimage Complex.reLm).isPreconnected (z₀ := 0) z ?_
      (x := Complex.I) (by simpa using hε)
    --> this : complexMGF (fun x => inner ℝ x ξ) (μ g) Complex.I = complexMGF (fun x => inner ℝ x ξ) (μ (-g)) Complex.I
    · simpa [complexMGF, charFun, mul_comm] using this
    --> ⊢ complexMGF (fun x => inner ℝ x ξ) (μ g) =ᶠ[𝓝 0] complexMGF (fun x => inner ℝ x ξ) (μ (-g))
    have d : ∀ n, iteratedDeriv n (complexMGF (fun x : Space => inner ℝ x ξ) (μ g)) 0 = iteratedDeriv n (complexMGF (fun x : Space => inner ℝ x ξ) (μ (-g))) 0 := fun n => by
      --> n : ℕ
      --> ⊢ iteratedDeriv n (complexMGF (fun x => inner ℝ x ξ) (μ g)) 0 = iteratedDeriv n (complexMGF (fun x => inner ℝ x ξ) (μ (-g))) 0
      rw [iteratedDeriv_complexMGF (a z), iteratedDeriv_complexMGF (b z)]
      --> ⊢ ∫ (x : Space), (fun ω => ↑(inner ℝ ω ξ) ^ n * Complex.exp (0 * ↑(inner ℝ ω ξ))) x ∂μ g = ∫ (x : Space), (fun ω => ↑(inner ℝ ω ξ) ^ n * Complex.exp (0 * ↑(inner ℝ ω ξ))) x ∂μ (-g)
      simp only [zero_mul, Complex.exp_zero, mul_one, ← Complex.ofReal_pow, integral_complex_ofReal]
      --> ⊢ ↑(∫ (x : Space), inner ℝ x ξ ^ n ∂μ g) = ↑(∫ (x : Space), inner ℝ x ξ ^ n ∂μ (-g))
      congr 1
      --> ⊢ ∫ (x : Space), inner ℝ x ξ ^ n ∂μ g = ∫ (x : Space), inner ℝ x ξ ^ n ∂μ (-g)
      rw [val _ hm, val _ hm.neg, ← sub_eq_zero, ← integral_sub ((int _ hm _).1 (integrable_pow_of_mem_interior_integrableExpSet (a z) n))
        ((int _ hm.neg _).1 (integrable_pow_of_mem_interior_integrableExpSet (b z) n))]
      --> ⊢ ∫ (a : Space), max (g a) 0 * inner ℝ a ξ ^ n - max ((-g) a) 0 * inner ℝ a ξ ^ n ∂ℙ = 0
      refine Eq.trans ?_ (h0 ξ n); congr 1; ext x; rw [← sub_mul, mul_comm]; /-> x : Space  ⊢ inner ℝ x ξ ^ n * (max (g x) 0 - max ((-g) x) 0) = inner ℝ x ξ ^ n * g x -/ simp
    have p1 := (A 0 z).hasFPowerSeriesAt
    --> p1 : HasFPowerSeriesAt (complexMGF (fun x => inner ℝ x ξ) (μ g)) (FormalMultilinearSeries.ofScalars ℂ fun n => iteratedDeriv n (complexMGF (fun x => inner ℝ x ξ) (μ g)) 0 / ↑n.factorial) 0
    simp only [d] at p1
    --> p1 : HasFPowerSeriesAt … (FormalMultilinearSeries.ofScalars ℂ fun n => iteratedDeriv n (complexMGF (fun x => inner ℝ x ξ) (μ (-g))) 0 / ↑n.factorial) 0
    have := p1.sub (B 0 z).hasFPowerSeriesAt
    --> this : HasFPowerSeriesAt (complexMGF (fun x => inner ℝ x ξ) (μ g) - complexMGF (fun x => inner ℝ x ξ) (μ (-g))) ((FormalMultilinearSeries.ofScalars ℂ fun n => iteratedDeriv n (complexMGF (fun x => inner ℝ x ξ) (μ (-g))) 0 / ↑n.factorial) - FormalMultilinearSeries.ofScalars ℂ fun n => iteratedDeriv n (complexMGF (fun x => inner ℝ x ξ) (μ (-g))) 0 / ↑n.factorial) 0
    rw [sub_self] at this
    --> this : HasFPowerSeriesAt (complexMGF (fun x => inner ℝ x ξ) (μ g) - complexMGF (fun x => inner ℝ x ξ) (μ (-g))) 0 0
    filter_upwards [this.eventually_eq_zero] with w hw using sub_eq_zero.1 hw
  filter_upwards [(withDensity_eq_iff_of_sigmaFinite (by fun_prop) (by fun_prop)).1 this] with x hx
  --> x : Space;  hx : ENNReal.ofReal (g x) = ENNReal.ofReal ((-g) x)  ⊢ g x = 0 x
  have := congrArg ENNReal.toReal hx
  --> this : (ENNReal.ofReal (g x)).toReal = (ENNReal.ofReal ((-g) x)).toReal
  simp only [ENNReal.toReal_ofReal', Pi.neg_apply] at this
  --> this : max (g x) 0 = max (-g x) 0
  rw [← max_zero_sub_max_neg_zero_eq_self (g x), this]; /-> ⊢ max (-g x) 0 - max (-g x) 0 = 0 x -/ simp

lemma dense (h : 0 < κ) (g : Lp ℝ 2 (volume : Measure Space)) (hg : ∀ α, inner ℝ (JJ (uu h α 0)) g = 0) : g = 0 := by
  have I : ∀ {f}, RD f → Integrable fun x => f x / √‖x‖ * g x := fun hf => hf.mem.integrable_mul (Lp.memLp g)
  have gm := (Lp.stronglyMeasurable g).measurable
  --> gm : Measurable ↑↑g
  have := moments (fun x => Real.exp (-κ * ‖x‖) / √‖x‖ * g x) (by fun_prop) (half_pos h)
    ((I (RD.exp (half_pos h))).congr (.of_forall fun x => by
      --> x : Space
      --> ⊢ (fun x => Real.exp (-(κ / 2) * ‖x‖) / √‖x‖ * ↑↑g x) x = (fun x => Real.exp (κ / 2 * ‖x‖) * (Real.exp (-κ * ‖x‖) / √‖x‖ * ↑↑g x)) x
      simp only []; rw [← mul_assoc, ← mul_div_assoc, ← Real.exp_add]; congr 3; ring)) fun ξ n => ?_
  --> this : (fun x => Real.exp (-κ * ‖x‖) / √‖x‖ * ↑↑g x) =ᵐ[volume] 0
  · apply Lp.eq_zero_iff_ae_eq_zero.2
    --> ⊢ ↑↑g =ᵐ[volume] 0
    filter_upwards [this, Measure.ae_ne volume 0] with x a b
    --> x : Space;  a : Real.exp (-κ * ‖x‖) / √‖x‖ * ↑↑g x = 0 x;  b : x ≠ 0  ⊢ ↑↑g x = 0 x
    simpa [b] using a
  --> ξ : Space;  n : ℕ  ⊢ ∫ (x : Space), inner ℝ x ξ ^ n * (Real.exp (-κ * ‖x‖) / √‖x‖ * ↑↑g x) = 0
  have : ∀ α, (Integrable fun x => inner ℝ x ξ ^ n * (U κ α 0 x / √‖x‖ * g x)) ∧ ∫ x, inner ℝ x ξ ^ n * (U κ α 0 x / √‖x‖ * g x) = 0 := by
    induction n with
    --> ⊢ ∀ (α : Fin 3 → ℕ), Integrable (fun x => inner ℝ x ξ ^ 0 * (U κ α 0 x / √‖x‖ * ↑↑g x)) volume ∧ ∫ (x : Space), inner ℝ x ξ ^ 0 * (U κ α 0 x / √‖x‖ * ↑↑g x) = 0
    | zero => intro α; simp only [pow_zero, one_mul]; /-> α : Fin 3 → ℕ  ⊢ Integrable (fun x => U κ α 0 x / √‖x‖ * ↑↑g x) volume ∧ ∫ (x : Space), U κ α 0 x / √‖x‖ * ↑↑g x = 0 -/ exact ⟨I (rd_U h α 0), (JJ_inner' (uu h α 0) g).symm.trans (hg α)⟩
    | succ n ih =>
      --> ih : ∀ (α : Fin 3 → ℕ), Integrable (fun x => inner ℝ x ξ ^ n * (U κ α 0 x / √‖x‖ * ↑↑g x)) volume ∧ ∫ (x : Space), inner ℝ x ξ ^ n * (U κ α 0 x / √‖x‖ * ↑↑g x) = 0
      --> ⊢ ∀ (α : Fin 3 → ℕ), Integrable (fun x => inner ℝ x ξ ^ (n + 1) * (U κ α 0 x / √‖x‖ * ↑↑g x)) volume ∧ ∫ (x : Space), inner ℝ x ξ ^ (n + 1) * (U κ α 0 x / √‖x‖ * ↑↑g x) = 0
      intro α
      --> α : Fin 3 → ℕ
      have e : ∀ x, inner ℝ x ξ ^ (n + 1) * (U κ α 0 x / √‖x‖ * g x) = ∑ i, ξ i * (inner ℝ x ξ ^ n * (U κ (α + Pi.single i 1) 0 x / √‖x‖ * g x)) := fun x => by
        --> x : Space  ⊢ … = ∑ i, ξ.ofLp i * (inner ℝ x ξ ^ n * (U κ (α + Pi.single i 1) 0 x / √‖x‖ * ↑↑g x))
        rw [pow_succ]; generalize inner ℝ x ξ ^ n = w
        --> w : ℝ  ⊢ w * inner ℝ x ξ * (U κ α 0 x / √‖x‖ * ↑↑g x) = ∑ i, ξ.ofLp i * (w * …)
        simp [PiLp.inner_apply, Fin.sum_univ_three, U]; ring
      simp only [e]
      --> ⊢ Integrable (fun x => ∑ x_1, ξ.ofLp x_1 * (inner ℝ x ξ ^ n * (U κ (α + Pi.single x_1 1) 0 x / √‖x‖ * ↑↑g x))) volume ∧ ∫ (x : Space), ∑ x_1, ξ.ofLp x_1 * (inner ℝ x ξ ^ n * (U κ (α + Pi.single x_1 1) 0 x / √‖x‖ * ↑↑g x)) = 0
      refine ⟨integrable_finset_sum _ fun i _ => (ih _).1.const_mul _, ?_⟩
      --> ⊢ ∫ (x : Space), ∑ x_1, ξ.ofLp x_1 * (inner ℝ x ξ ^ n * (U κ (α + Pi.single x_1 1) 0 x / √‖x‖ * ↑↑g x)) = 0
      rw [integral_finset_sum _ fun i _ => (ih _).1.const_mul _]
      --> ⊢ ∑ i, ∫ (a : Space), ξ.ofLp i * (inner ℝ a ξ ^ n * (U κ (α + Pi.single i 1) 0 a / √‖a‖ * ↑↑g a)) ∂volume = 0
      exact Finset.sum_eq_zero fun i _ => by rw [integral_const_mul, (ih _).2, mul_zero]
  simpa [U] using (this 0).2

lemma spectral {V H : Type} [AddCommGroup V] [Module ℝ V] [NormedAddCommGroup H] [InnerProductSpace ℝ H] [CompleteSpace H]
    (N : V →ₗ[ℝ] V →ₗ[ℝ] ℝ) (hs : ∀ f g, N f g = N g f) (hp : ∀ f, 0 ≤ N f f) (J : V →ₗ[ℝ] H) (W : ℕ → Submodule ℝ V)
    (fd : ∀ n, FiniteDimensional ℝ (W n)) (hW : Monotone W) (l : ℕ → ℝ) (hl : Monotone l)
    (tri : ∀ n, ∀ u ∈ W (n + 1), ∀ f, (∀ w ∈ W n, inner ℝ (J w) (J f) = 0) → N u f = l n * inner ℝ (J u) (J f))
    (de : ∀ g, (∀ n, ∀ w ∈ W n, inner ℝ (J w) g = 0) → g = 0) (d : ℕ) (l0 : 0 < l d) (f : V)
    (hf : ∀ w ∈ W d, inner ℝ (J w) (J f) = 0) : l d * ‖J f‖ ^ 2 ≤ N f f := by
  have step : ∀ n, d ≤ n → ∃ g, f - g ∈ W n ∧ (∀ w ∈ W n, inner ℝ (J w) (J g) = 0) ∧ N g g - l d * ‖J g‖ ^ 2 ≤ N f f - l d * ‖J f‖ ^ 2 := by
    intro n hn
    --> n : ℕ;  hn : d ≤ n
    induction n, hn using Nat.le_induction with
    --> ⊢ ∃ g, f - g ∈ W d ∧ (∀ w ∈ W d, inner ℝ (J w) (J g) = 0) ∧ …
    | base => exact ⟨f, by simp, hf, le_rfl⟩
    | succ n hn ih =>
      --> ih : ∃ g, f - g ∈ W n ∧ (∀ w ∈ W n, inner ℝ (J w) (J g) = 0) ∧ (N g) g - l d * ‖J g‖ ^ 2 ≤ (N f) f - l d * ‖J f‖ ^ 2
      --> ⊢ ∃ g, f - g ∈ W (n + 1) ∧ (∀ w ∈ W (n + 1), inner ℝ (J w) (J g) = 0) ∧ …
      obtain ⟨g, a, b, c⟩ := ih
      --> g : V;  a : f - g ∈ W n;  b : ∀ w ∈ W n, inner ℝ (J w) (J g) = 0
      --> c : (N g) g - l d * ‖J g‖ ^ 2 ≤ (N f) f - l d * ‖J f‖ ^ 2
      obtain ⟨_, ⟨w, hw, rfl⟩, z, hz, e⟩ := ((W (n + 1)).map J).exists_add_mem_mem_orthogonal (J g)
      --> w : V;  hw : w ∈ ↑(W (n + 1));  z : H;  hz : z ∈ (Submodule.map J (W (n + 1)))ᗮ;  e : J g = J w + z
      have o : ∀ u ∈ W (n + 1), inner ℝ (J u) (J (g - w)) = 0 := fun u hu => by simpa [e] using hz _ ⟨u, hu, rfl⟩
      have o' := fun u (hu : u ∈ W n) => o u (hW n.le_succ hu)
      --> o' : ∀ u ∈ W n, inner ℝ (J u) (J (g - w)) = 0
      refine ⟨g - w, by convert add_mem (hW n.le_succ a) hw using 1; abel, o, le_trans ?_ c⟩
      --> ⊢ (N (g - w)) (g - w) - l d * ‖J (g - w)‖ ^ 2 ≤ (N g) g - l d * ‖J g‖ ^ 2
      have t1 := tri n w hw _ o'
      --> t1 : (N w) (g - w) = l n * inner ℝ (J w) (J (g - w))
      have t2 := tri n w hw _ b
      --> t2 : (N w) g = l n * inner ℝ (J w) (J g)
      have t3 := o w hw
      --> t3 : inner ℝ (J w) (J (g - w)) = 0
      rw [t3] at t1
      --> t1 : (N w) (g - w) = l n * 0
      simp only [map_sub, LinearMap.sub_apply, inner_sub_right, real_inner_self_eq_norm_sq, sub_eq_zero] at t1 t3 ⊢
      --> t1 : (N w) g - (N w) w = l n * 0;  t3 : inner ℝ (J w) (J g) = ‖J w‖ ^ 2
      --> ⊢ (N g) g - (N w) g - ((N g) w - (N w) w) - l d * ‖J g - J w‖ ^ 2 ≤ (N g) g - l d * ‖J g‖ ^ 2
      rw [t3] at t2
      --> t2 : (N w) g = l n * ‖J w‖ ^ 2
      rw [norm_sub_sq_real, real_inner_comm, t3, hs g w]
      --> ⊢ (N g) g - (N w) g - ((N w) g - (N w) w) - l d * (‖J g‖ ^ 2 - 2 * ‖J w‖ ^ 2 + ‖J w‖ ^ 2) ≤ (N g) g - l d * ‖J g‖ ^ 2
      nlinarith [mul_le_mul_of_nonneg_right (hl hn) (sq_nonneg ‖J w‖)]
  have top : (⨆ n, (W n).map J).topologicalClosure = ⊤ := by
    rw [Submodule.topologicalClosure_eq_top_iff, Submodule.eq_bot_iff]
    --> ⊢ ∀ x ∈ (⨆ n, Submodule.map J (W n))ᗮ, x = 0
    exact fun g hg => de g fun n w hw => hg _ (Submodule.mem_iSup_of_mem n ⟨w, hw, rfl⟩)
  have : J f ∈ {y : H | l d * ‖J f‖ ^ 2 ≤ N f f + l d * ‖J f - y‖ ^ 2} := by
    refine closure_minimal (s := (⨆ n, (W n).map J : Submodule ℝ H)) (fun y hy => ?_) (isClosed_le (by fun_prop) (by fun_prop)) (by rw [← Submodule.topologicalClosure_coe, top]; /-> ⊢ J f ∈ ↑⊤ -/ trivial)
    --> y : H;  hy : y ∈ ↑(⨆ n, Submodule.map J (W n))
    --> ⊢ y ∈ {b | l d * ‖J f‖ ^ 2 ≤ (N f) f + l d * ‖J f - b‖ ^ 2}
    obtain ⟨n, w, hw, rfl⟩ := (Submodule.mem_iSup_of_directed _ (Monotone.directed_le fun _ _ a => Submodule.map_mono (hW a))).1 hy
    --> n : ℕ;  w : V;  hw : w ∈ ↑(W n);  hy : J w ∈ ↑(⨆ n, Submodule.map J (W n))
    --> ⊢ J w ∈ {b | l d * ‖J f‖ ^ 2 ≤ (N f) f + l d * ‖J f - b‖ ^ 2}
    obtain ⟨g, a, b, c⟩ := step (d + n) (by omega)
    --> g : V;  a : f - g ∈ W (d + n);  b : ∀ w ∈ W (d + n), inner ℝ (J w) (J g) = 0
    --> c : (N g) g - l d * ‖J g‖ ^ 2 ≤ (N f) f - l d * ‖J f‖ ^ 2
    have o := b _ (sub_mem a (hW (by omega) hw))
    --> o : inner ℝ (J (f - g - w)) (J g) = 0
    have : ‖J g‖ ^ 2 ≤ ‖J f - J w‖ ^ 2 := by
      rw [show J f - J w = J (f - g - w) + J g by simp; abel, norm_add_sq_real, o]; /-> ⊢ ‖J g‖ ^ 2 ≤ ‖J (f - g - w)‖ ^ 2 + 2 * 0 + ‖J g‖ ^ 2 -/ simp
    rw [Set.mem_setOf_eq]
    --> ⊢ l d * ‖J f‖ ^ 2 ≤ (N f) f + l d * ‖J f - J w‖ ^ 2
    nlinarith [hp g]
  simpa using this

theorem bound (h : 0 < κ) (d : ℕ) (f : VV)
    (hf : ∀ α e, e < 2 → α 0 + α 1 + α 2 + e < d → ∫ x, U κ α e x * f.1.1 x / ‖x‖ = 0) :
    2 * κ * (d + 1) * ∫ x, f.1.1 x * f.1.1 x / ‖x‖ ≤ ∫ x, nd κ f f x := by
  rw [← JJ_inner, real_inner_self_eq_norm_sq]
  --> ⊢ 2 * κ * (↑d + 1) * ‖JJ f‖ ^ 2 ≤ ∫ (x : Space), nd κ f f x
  refine spectral (NN κ) (fun f g => by simp [NN, nd, mul_comm]) (fun f => integral_nonneg fun x => by simp only [nd, ← sq]; /-> hf : ∀ (α : Fin 3 → ℕ), ∀ e < 2, α 0 + α 1 + α 2 + e < d → ∫ (x : Space), U κ α e x * (↑f✝).1 x / ‖x‖ = 0;  x : Space  ⊢ 0 x ≤ κ ^ 2 * (↑f).1 x ^ 2 + ∑ x_1, (↑f).2 x_1 x ^ 2 -/ positivity)
    JJ (UU h) (fun _ => inferInstance) (UU_mono h) (fun n => 2 * κ * (n + 1)) (fun a b c => by dsimp only; gcongr) (tri h)
    (fun g hg => dense h g fun α => hg _ _ (uu_mem h (Nat.lt_succ_self _))) d (by positivity) f fun w hw => ?_
  --> w : ↥VV;  hw : w ∈ UU h d  ⊢ inner ℝ (JJ w) (JJ f) = 0
  have key : ∀ e α, α 0 + α 1 + α 2 + e < d → inner ℝ (JJ (uu h α e)) (JJ f) = 0 := by
    intro e
    --> e : ℕ  ⊢ ∀ (α : Fin 3 → ℕ), α 0 + α 1 + α 2 + e < d → inner ℝ (JJ (uu h α e)) (JJ f) = 0
    induction e using Nat.twoStepInduction with
    --> ⊢ ∀ (α : Fin 3 → ℕ), α 0 + α 1 + α 2 + 0 < d → inner ℝ (JJ (uu h α 0)) (JJ f) = 0
    | zero => intro α a; rw [JJ_inner]; /-> α : Fin 3 → ℕ;  a : α 0 + α 1 + α 2 + 0 < d  ⊢ ∫ (x : Space), (↑(uu h α 0)).1 x * (↑f).1 x / ‖x‖ = 0 -/ exact hf α 0 (by omega) a
    --> ⊢ ∀ (α : Fin 3 → ℕ), α 0 + α 1 + α 2 + 1 < d → inner ℝ (JJ (uu h α 1)) (JJ f) = 0
    | one => intro α a; rw [JJ_inner]; /-> α : Fin 3 → ℕ;  a : α 0 + α 1 + α 2 + 1 < d  ⊢ ∫ (x : Space), (↑(uu h α 1)).1 x * (↑f).1 x / ‖x‖ = 0 -/ exact hf α 1 (by omega) a
    | more e ih _ =>
      --> ih : ∀ (α : Fin 3 → ℕ), α 0 + α 1 + α 2 + e < d → inner ℝ (JJ (uu h α e)) (JJ f) = 0
      --> a✝ : ∀ (α : Fin 3 → ℕ), α 0 + α 1 + α 2 + (e + 1) < d → inner ℝ (JJ (uu h α (e + 1))) (JJ f) = 0
      --> ⊢ ∀ (α : Fin 3 → ℕ), α 0 + α 1 + α 2 + (e + 2) < d → inner ℝ (JJ (uu h α (e + 2))) (JJ f) = 0
      intro α a
      --> α : Fin 3 → ℕ;  a : α 0 + α 1 + α 2 + (e + 2) < d
      trans inner ℝ (JJ (uu h ![α 0 + 2, α 1, α 2] e + uu h ![α 0, α 1 + 2, α 2] e + uu h ![α 0, α 1, α 2 + 2] e)) (JJ f)
      --> ⊢ … = inner ℝ (JJ (uu h ![α 0 + 2, α 1, α 2] e + uu h ![α 0, α 1 + 2, α 2] e + uu h ![α 0, α 1, α 2 + 2] e)) (JJ f)
      · rw [JJ_inner, JJ_inner]; congr 1; ext x; congr 2; simp [uu, U, pow_add, nsq]; /-> x : Space  ⊢ (long) -/ ring
      --> ⊢ inner ℝ (JJ (uu h ![α 0 + 2, α 1, α 2] e + uu h ![α 0, α 1 + 2, α 2] e + uu h ![α 0, α 1, α 2 + 2] e)) (JJ f) = 0
      · simp only [map_add, inner_add_left]; /-> ⊢ inner ℝ (JJ (uu h ![α 0 + 2, α 1, α 2] e)) (JJ f) + inner ℝ (JJ (uu h ![α 0, α 1 + 2, α 2] e)) (JJ f) + inner ℝ (JJ (uu h ![α 0, α 1, α 2 + 2] e)) (JJ f) = 0 -/ rw [ih, ih, ih] <;> simp <;> omega
  induction hw using Submodule.span_induction with
  --> ⊢ inner ℝ (JJ 0) (JJ f) = 0
  | zero => simp
  --> x y : ↥VV
  --> hx✝ : x ∈ Submodule.span ℝ ((fun p => uu h p.1 p.2) '' {p | p.1 0 + p.1 1 + p.1 2 + p.2 < d})
  --> hy✝ : y ∈ Submodule.span ℝ ((fun p => uu h p.1 p.2) '' {p | p.1 0 + p.1 1 + p.1 2 + p.2 < d})
  --> a : inner ℝ (JJ x) (JJ f) = 0;  b : inner ℝ (JJ y) (JJ f) = 0  ⊢ inner ℝ (JJ (x + y)) (JJ f) = 0
  | add x y _ _ a b => simp [a, b, inner_add_left]
  --> c : ℝ;  x : ↥VV
  --> hx✝ : x ∈ Submodule.span ℝ ((fun p => uu h p.1 p.2) '' {p | p.1 0 + p.1 1 + p.1 2 + p.2 < d})
  --> a : inner ℝ (JJ x) (JJ f) = 0  ⊢ inner ℝ (JJ (c • x)) (JJ f) = 0
  | smul c x _ a => simp [a, inner_smul_left]
  --> u : ↥VV;  hu : u ∈ (fun p => uu h p.1 p.2) '' {p | p.1 0 + p.1 1 + p.1 2 + p.2 < d}
  --> ⊢ inner ℝ (JJ u) (JJ f) = 0
  | mem u hu => obtain ⟨p, hp, rfl⟩ := hu; /-> p : (Fin 3 → ℕ) × ℕ;  hp : p ∈ {p | p.1 0 + p.1 1 + p.1 2 + p.2 < d}  ⊢ inner ℝ (JJ ((fun p => uu h p.1 p.2) p)) (JJ f) = 0 -/ exact key _ _ hp

lemma rd_re (L : ℂ →L[ℝ] ℝ) (f : 𝓢(Space, ℂ)) : RD fun x => L (f x) :=
  ⟨by fun_prop, fun k => sdecay0 (postcompCLM L f) k⟩
def part (L : ℂ →L[ℝ] ℝ) (f : 𝓢(Space, ℂ)) : VV := ⟨(fun x => L (f x), fun i x => L (dv (ev i) f x)),
  rd_re L f, fun i => ⟨rd_re L _, fun x _ => L.hasFDerivAt.comp_hasDerivAt 0 (dv_line (ev i) f x)⟩⟩
end Hyd

export Hyd (ev nsq)
def hidx (d : ℕ) : Finset (ℕ × ℕ × ℕ × ℕ) :=
  (Finset.range d ×ˢ Finset.range d ×ˢ Finset.range d ×ˢ Finset.range 2).filter fun p => p.1 + p.2.1 + p.2.2.1 + p.2.2.2 < d

open Hyd in
theorem hydrogen {κ : ℝ} (h : 0 < κ) (d : ℕ) (a : Space) : ∃ l : 𝓢(Space, ℂ) →ₗ[ℂ] (hidx d → ℂ), ∀ f, l f = 0 →
    2 * κ * (d + 1) * (ip (fun x => ‖x - a‖⁻¹) f f).re ≤ κ ^ 2 * ‖L2 f‖ ^ 2 + ∑ i, ‖L2 (dv (ev i) f)‖ ^ 2 := by
  have I : ∀ α e (f : 𝓢(Space, ℂ)), Integrable fun x => ((U κ α e x / ‖x‖ : ℝ) : ℂ) * f x := fun α e f => by
    --> α : Fin 3 → ℕ;  e : ℕ;  f : 𝓢(Space, ℂ)  ⊢ Integrable (fun x => ↑(U κ α e x / ‖x‖) * f x) volume
    obtain ⟨C, hC⟩ := sdecay0 f 0
    --> C : ℝ;  hC : ∀ (x : Space), (1 + ‖x‖) ^ 0 * ‖f x‖ ≤ C
    exact (rd_U h α e).intr.ofReal.mul_bdd f.continuous.aestronglyMeasurable (c := C) (.of_forall (by simpa using hC))
  let l : 𝓢(Space, ℂ) →ₗ[ℂ] (hidx d → ℂ) :=
    { toFun := fun f p => ∫ x, ((U κ ![p.1.1, p.1.2.1, p.1.2.2.1] p.1.2.2.2 x / ‖x‖ : ℝ) : ℂ) * f x
      map_add' := fun f g => by ext p; simp only [SchwartzMap.add_apply, mul_add]; /-> f g : 𝓢(Space, ℂ);  p : ↥(hidx d)  ⊢ ∫ (x : Space), ↑(U κ ![(↑p).1, (↑p).2.1, (↑p).2.2.1] (↑p).2.2.2 x / ‖x‖) * f x + ↑(U κ ![(↑p).1, (↑p).2.1, (↑p).2.2.1] (↑p).2.2.2 x / ‖x‖) * g x = ((fun p => ∫ (x : Space), ↑(U κ ![(↑p).1, (↑p).2.1, (↑p).2.2.1] (↑p).2.2.2 x / ‖x‖) * f x) + fun p => ∫ (x : Space), ↑(U κ ![(↑p).1, (↑p).2.1, (↑p).2.2.1] (↑p).2.2.2 x / ‖x‖) * g x) p -/ exact integral_add (I _ _ _) (I _ _ _)
      map_smul' := fun c g => by ext p; simp only [SchwartzMap.smul_apply, mul_smul_comm]; exact integral_smul _ _ }
  refine ⟨l ∘ₗ (compSubConstCLM ℂ (-a)).toLinearMap, fun f hf => ?_⟩
  --> f : 𝓢(Space, ℂ);  hf : (l ∘ₗ ↑(compSubConstCLM ℂ (-a))) f = 0
  change l (compSubConstCLM ℂ (-a) f) = 0 at hf
  have hg : ∀ x, compSubConstCLM ℂ (-a) f x = f (x + a) := by simp
  generalize compSubConstCLM ℂ (-a) f = g at hf hg
  --> g : 𝓢(Space, ℂ);  hf : l g = 0;  hg : ∀ (x : Space), g x = f (x + a)
  have hd : ∀ i x, dv (ev i) g x = dv (ev i) f (x + a) := fun i x => dv_congr fun t => by rw [hg, add_right_comm]
  have key := fun L => bound h d (part L g) fun α e he hα => by
    --> L : ℂ →L[ℝ] ℝ;  α : Fin 3 → ℕ;  e : ℕ;  he : e < 2;  hα : α 0 + α 1 + α 2 + e < d
    --> ⊢ ∫ (x : Space), U κ α e x * (↑(part L g)).1 x / ‖x‖ = 0
    have := congrArg L (congrFun hf ⟨(α 0, α 1, α 2, e), by simp [hidx]; /-> ⊢ (α 0 < d ∧ α 1 < d ∧ α 2 < d ∧ e ≤ 1) ∧ α 0 + α 1 + α 2 + e < d -/ omega⟩)
    --> this : L (l g ⟨(α 0, α 1, α 2, e), ⋯⟩) = L (0 ⟨(α 0, α 1, α 2, e), ⋯⟩)
    simp only [l, LinearMap.coe_mk, AddHom.coe_mk, Pi.zero_apply, map_zero] at this
    --> this : L (∫ (x : Space), ↑(U κ ![α 0, α 1, α 2] e x / ‖x‖) * g x) = 0
    rw [← L.integral_comp_comm (I _ _ _)] at this
    --> this : ∫ (x : Space), L (↑(U κ ![α 0, α 1, α 2] e x / ‖x‖) * g x) ∂volume = 0
    refine Eq.trans ?_ this; congr 1; ext x
    --> x : Space  ⊢ U κ α e x * (↑(part L g)).1 x / ‖x‖ = L (↑(U κ ![α 0, α 1, α 2] e x / ‖x‖) * g x)
    rw [← Complex.real_smul, map_smul]; simp [part, U]; /-> ⊢ x.ofLp 0 ^ α 0 * x.ofLp 1 ^ α 1 * x.ofLp 2 ^ α 2 * ‖x‖ ^ e * Real.exp (-(κ * ‖x‖)) * L (g x) / ‖x‖ = x.ofLp 0 ^ α 0 * x.ofLp 1 ^ α 1 * x.ofLp 2 ^ α 2 * ‖x‖ ^ e * Real.exp (-(κ * ‖x‖)) / ‖x‖ * L (g x) -/ ring
  --> key : ∀ (L : ℂ →L[ℝ] ℝ), 2 * κ * (↑d + 1) * ∫ (x : Space), (↑(part L g)).1 x * (↑(part L g)).1 x / ‖x‖ ≤ ∫ (x : Space), nd κ (part L g) (part L g) x
  have := add_le_add (key Complex.reCLM) (key Complex.imCLM)
  --> this : (2 * κ * (↑d + 1) * ∫ (x : Space), (↑(part Complex.reCLM g)).1 x * (↑(part Complex.reCLM g)).1 x / ‖x‖) + 2 * κ * (↑d + 1) * ∫ (x : Space), (↑(part Complex.imCLM g)).1 x * (↑(part Complex.imCLM g)).1 x / ‖x‖ ≤ (∫ (x : Space), nd κ (part Complex.reCLM g) (part Complex.reCLM g) x) + ∫ (x : Space), nd κ (part Complex.imCLM g) (part Complex.imCLM g) x
  rw [← mul_add, ← integral_add (nd_int _ _) (nd_int _ _), ← integral_add ((part _ g).2.1.mul (part _ g).2.1).intr ((part _ g).2.1.mul (part _ g).2.1).intr] at this
  --> this : 2 * κ * (↑d + 1) * ∫ (a : Space), (↑(part Complex.reCLM g)).1 a * (↑(part Complex.reCLM g)).1 a / ‖a‖ + (↑(part Complex.imCLM g)).1 a * (↑(part Complex.imCLM g)).1 a / ‖a‖ ≤ ∫ (a : Space), nd κ (part Complex.reCLM g) (part Complex.reCLM g) a + nd κ (part Complex.imCLM g) (part Complex.imCLM g) a
  simp only [norm_L2, ip_self]
  --> ⊢ 2 * κ * (↑d + 1) * ∫ (x : Space), ‖x - a‖⁻¹ * ‖f x‖ ^ 2 ≤ (κ ^ 2 * ∫ (x : Space), ‖f x‖ ^ 2) + ∑ x, ∫ (x_1 : Space), ‖((dv (ev x)) f) x_1‖ ^ 2
  rw [← integral_const_mul (κ ^ 2), ← integral_finset_sum _ fun i _ => int2 _, ← integral_add ((int2 _).const_mul _) (integrable_finset_sum _ fun i _ => int2 _)]
  --> ⊢ … ≤ ∫ (a : Space), κ ^ 2 * ‖f a‖ ^ 2 + ∑ i, ‖((dv (ev i)) f) a‖ ^ 2
  refine (le_of_eq ?_).trans (this.trans (ge_of_eq ?_))
  --> ⊢ … = 2 * κ * (↑d + 1) * ∫ (a : Space), (↑(part Complex.reCLM g)).1 a * (↑(part Complex.reCLM g)).1 a / ‖a‖ + (↑(part Complex.imCLM g)).1 a * (↑(part Complex.imCLM g)).1 a / ‖a‖
  · congr 1; rw [← integral_add_right_eq_self _ a]; congr 1; ext x; simp [part, hg, Complex.sq_norm, Complex.normSq_apply]; /-> x : Space  ⊢ ‖x‖⁻¹ * ((f (x + a)).re * (f (x + a)).re + (f (x + a)).im * (f (x + a)).im) = (f (x + a)).re * (f (x + a)).re / ‖x‖ + (f (x + a)).im * (f (x + a)).im / ‖x‖ -/ ring
  --> ⊢ … = ∫ (a : Space), nd κ (part Complex.reCLM g) (part Complex.reCLM g) a + nd κ (part Complex.imCLM g) (part Complex.imCLM g) a
  · rw [← integral_add_right_eq_self _ a]; congr 1; ext x; simp [nd, part, hg, hd, Complex.sq_norm, Complex.normSq_apply, Fin.sum_univ_three]; ring

end Q
end

noncomputable section
namespace Q
open SchwartzMap Filter Topology ComplexConjugate Finset

def ze : Space →L[ℝ] ℂ := (EuclideanSpace.proj 0).smulRight 1 + (EuclideanSpace.proj 1).smulRight Complex.I
def zb : Space →L[ℝ] ℂ := (EuclideanSpace.proj 0).smulRight 1 - (EuclideanSpace.proj 1).smulRight Complex.I
lemma ze_eq (x : Space) : ze x = x 0 + x 1 * Complex.I := by simp [ze]
lemma zb_eq (x : Space) : zb x = x 0 - x 1 * Complex.I := by simp [zb]
def ax (z : ℝ) : Space := z • ev 2
@[simp] lemma ze_ax (z) : ze (ax z) = 0 := by rw [ze_eq]; /-> ⊢ ↑((ax z).ofLp 0) + ↑((ax z).ofLp 1) * Complex.I = 0 -/ simp [ax, ev]
@[simp] lemma zb_ax (z) : zb (ax z) = 0 := by rw [zb_eq]; /-> ⊢ ↑((ax z).ofLp 0) - ↑((ax z).ofLp 1) * Complex.I = 0 -/ simp [ax, ev]
lemma ax_sub (a b) : ax a - ax b = ax (a - b) := (sub_smul ..).symm
lemma ax_inner (a b) : inner ℝ (ax a) (ax b) = a * b := by simp [ax, inner_smul_left, inner_smul_right, ev, mul_comm]
lemma ax_norm (a) : ‖ax a‖ ^ 2 = a ^ 2 := by rw [← real_inner_self_eq_norm_sq, ax_inner, sq]
@[simp] lemma ax_zero : ax 0 = 0 := zero_smul ..
def mon (a b : ℕ) (x : Space) : ℂ := ze x ^ a * zb x ^ b
def gs (p : ℝ) (c x : Space) : ℂ := (Real.exp (-p * ‖x - c‖ ^ 2) : ℝ)
def pg (a b : ℕ) (p : ℝ) (c x : Space) : ℂ := mon a b x * gs p c x
lemma pg00 (p c x) : pg 0 0 p c x = gs p c x := by simp [pg, mon]
lemma conj_gs (p c x) : conj (gs p c x) = gs p c x := Complex.conj_ofReal _
lemma gs_comm (p c x) : gs p c x = gs p x c := by simp only [gs, norm_sub_rev]
lemma conj_pg (a b p c x) : conj (pg a b p c x) = pg b a p c x := by
  simp [pg, conj_gs, mon, ze_eq, zb_eq, sub_eq_add_neg, mul_comm]

lemma isS_pg (a b) {p : ℝ} (hp : 0 < p) (c) : IsS (pg a b p c) := by
  refine (isS_exp (q := fun x : Space => -p * ‖x - c‖ ^ 2) ((Function.HasTemperateGrowth.const _).mul
    ((Function.hasTemperateGrowth_norm_sq Space).comp (f := fun x => x - c) (by fun_prop))) (1 + ‖c‖ + p⁻¹) fun x => ?_).tmul
    ((ze.hasTemperateGrowth.pow a).mul (zb.hasTemperateGrowth.pow b))
  --> x : Space  ⊢ 1 + ‖x‖ ≤ 1 + ‖c‖ + p⁻¹ - -p * ‖x - c‖ ^ 2
  have := norm_le_norm_add_norm_sub' x c
  --> this : ‖x‖ ≤ ‖c‖ + ‖x - c‖
  have h : ‖x - c‖ - p * ‖x - c‖ ^ 2 ≤ p⁻¹ := by rw [← one_div, le_div_iff₀ hp]; /-> ⊢ (‖x - c‖ - p * ‖x - c‖ ^ 2) * p ≤ 1 -/ nlinarith [sq_nonneg (2 * p * ‖x - c‖ - 1)]
  linarith
lemma isS_gs {p : ℝ} (hp : 0 < p) (c) : IsS (gs p c) := by simpa only [funext (pg00 p c)] using isS_pg 0 0 hp c

lemma gs_mul {p q : ℝ} (h : p + q ≠ 0) (c d x) :
    gs p c x * gs q d x = gs (p * q / (p + q)) c d * gs (p + q) ((p / (p + q)) • c + (q / (p + q)) • d) x := by
  simp only [gs, ← Complex.ofReal_mul, ← Real.exp_add, nsq, PiLp.sub_apply, PiLp.add_apply, PiLp.smul_apply, smul_eq_mul]
  congr 2; field_simp; ring
def ctr (p c q d : ℝ) := (p * c + q * d) / (p + q)
def efac (p c q d : ℝ) := Real.exp (-(p * q / (p + q) * (c - d) ^ 2))
lemma pg_mul {p q : ℝ} (h : p + q ≠ 0) (a b a' b' c d x) :
    pg a b p (ax c) x * pg a' b' q (ax d) x = efac p c q d * pg (a + a') (b + b') (p + q) (ax (ctr p c q d)) x := by
  have e : (p / (p + q)) • ax c + (q / (p + q)) • ax d = ax (ctr p c q d) := by
    simp only [ax, smul_smul, ← add_smul, ctr]; congr 1; /-> ⊢ p / (p + q) * c + q / (p + q) * d = (p * c + q * d) / (p + q) -/ ring
  have e2 : gs (p * q / (p + q)) (ax c) (ax d) = efac p c q d := by rw [gs_comm, gs, ax_sub, ax_norm, neg_mul, efac]
  unfold pg; rw [mul_mul_mul_comm, gs_mul h, e, e2]; unfold mon; /-> ⊢ ze x ^ a * zb x ^ b * (ze x ^ a' * zb x ^ b') * (↑(efac p c q d) * gs (p + q) (ax (ctr p c q d)) x) = ↑(efac p c q d) * (ze x ^ (a + a') * zb x ^ (b + b') * gs (p + q) (ax (ctr p c q d)) x) -/ ring

def dpg (a b : ℕ) (p : ℝ) (c v x : Space) : ℂ :=
  a * ze v * pg (a - 1) b p c x + b * zb v * pg a (b - 1) p c x - 2 * p * (inner ℝ (x - c) v : ℝ) * pg a b p c x
lemma hd_pg (a b p c v x) : HasDerivAt (fun t : ℝ => pg a b p c (x + t • v)) (dpg a b p c v x) 0 := by
  have l := ((hasDerivAt_id' (0 : ℝ)).smul_const v).const_add x
  --> l : HasDerivAt (fun x_1 => x + x_1 • v) (1 • v) 0
  have := (((ze.hasFDerivAt.comp_hasDerivAt 0 l).fun_pow a).fun_mul ((zb.hasFDerivAt.comp_hasDerivAt 0 l).fun_pow b)).fun_mul
    (((l.sub_const c).norm_sq.const_mul (-p)).exp.ofReal_comp)
  refine this.congr_deriv ?_
  simp only [dpg, pg, mon, gs, Function.comp, zero_smul, add_zero, one_smul]; push_cast; ring

lemma IsS.ibp {f g : Space → ℂ} (h : IsS f) (v) (hg : ∀ x, HasDerivAt (fun t : ℝ => f (x + t • v)) (g x) 0) :
    Integrable g ∧ ∫ x, g x = 0 := by
  obtain ⟨f, rfl⟩ := h
  --> f : 𝓢(Space, ℂ)
  obtain rfl : ⇑(dv v f) = g := funext fun x => (dv_line v f x).unique (hg x)
  --> ⊢ Integrable (⇑((dv v) f)) volume ∧ ∫ (x : Space), ((dv v) f) x = 0
  refine ⟨(dv v f).integrable, ?_⟩
  --> ⊢ ∫ (x : Space), ((dv v) f) x = 0
  have := integral_mul_fderiv_eq_neg_fderiv_mul_of_integrable (μ := volume) (f := fun _ : Space => (1 : ℂ)) (g := f) (v := v)
    (by simp) (by simpa [← dv_apply] using (dv v f).integrable) (by simpa using f.integrable) (by simp) (fun _ _ => f.differentiableAt)
  --> this : ∫ (x : Space), 1 * (fderiv ℝ (⇑f) x) v = -∫ (x : Space), (fderiv ℝ (fun x => 1) x) v * f x
  simpa [dv_apply] using this
lemma sum_ibp {g : Fin 3 → Space → ℂ} (h : ∀ i, Integrable (g i) ∧ ∫ x, g i x = 0) (w : Fin 3 → ℂ) {A B : Space → ℂ}
    (hB : Integrable B) (e : ∀ x, A x = B x + ∑ i, w i * g i x) : ∫ x, A x = ∫ x, B x := by
  simp only [e]
  --> ⊢ ∫ (x : Space), B x + ∑ i, w i * g i x = ∫ (x : Space), B x
  rw [integral_add hB (integrable_finset_sum _ fun i _ => (h i).1.const_mul _), integral_finset_sum _ fun i _ => (h i).1.const_mul _]
  --> ⊢ (∫ (a : Space), B a) + ∑ i, ∫ (a : Space), w i * g i a ∂volume = ∫ (x : Space), B x
  simp [integral_const_mul, (h _).2]
lemma inner_ev (x : Space) (i) : inner ℝ x (ev i) = x i := by simp [ev, EuclideanSpace.inner_single_right]
lemma ze_ev : ze (ev 0) = 1 ∧ ze (ev 1) = Complex.I ∧ ze (ev 2) = 0 ∧ zb (ev 0) = 1 ∧ zb (ev 1) = -Complex.I ∧ zb (ev 2) = 0 := by
  simp [ze_eq, zb_eq, ev]

lemma pg_rec (a b) {p : ℝ} (hp : 0 < p) (c) : p * ∫ x, pg (a + 1) b p c x =
    b * (∫ x, pg a (b - 1) p c x) + p * ze c * ∫ x, pg a b p c x := by
  have i := fun a b k => (isS_pg a b hp c).int.const_mul k
  --> i : ∀ (a b : ℕ) (k : ℂ), Integrable (fun x => k * pg a b p c x) volume
  simp only [← integral_const_mul]; rw [← integral_add (i _ _ _) (i _ _ _)]
  --> ⊢ ∫ (a_1 : Space), ↑p * pg (a + 1) b p c a_1 = ∫ (a_1 : Space), ↑b * pg a (b - 1) p c a_1 + ↑p * ze c * pg a b p c a_1
  refine sum_ibp (fun i => (isS_pg a b hp c).ibp (ev i) (hd_pg a b p c _)) ![-1 / 2, -Complex.I / 2, 0] ((i _ _ _).fun_add (i _ _ _)) fun x => ?_
  --> x : Space
  --> ⊢ ↑p * pg (a + 1) b p c x = ↑b * pg a (b - 1) p c x + ↑p * ze c * pg a b p c x + ∑ i, ![-1 / 2, -Complex.I / 2, 0] i * dpg a b p c (ev i) x
  rw [show pg (a + 1) b p c x = ze x * pg a b p c x by unfold pg mon; /-> ⊢ ze x ^ (a + 1) * zb x ^ b * gs p c x = ze x * (ze x ^ a * zb x ^ b * gs p c x) -/ ring]
  --> ⊢ ↑p * (ze x * pg a b p c x) = …
  simp only [Fin.sum_univ_three, dpg, inner_ev, ze_ev]
  simp [ze_eq]; ring_nf; simp only [Complex.I_sq]; /-> ⊢ ↑p * ↑(x.ofLp 0) * pg a b p c x + ↑p * ↑(x.ofLp 1) * Complex.I * pg a b p c x = ↑p * ↑(x.ofLp 0) * pg a b p c x + ↑p * ↑(x.ofLp 1) * Complex.I * pg a b p c x + -1 * ↑b * pg a (b - 1) p c x * (1 / 2) + -1 * ↑a * pg (a - 1) b p c x * (-1 / 2) + ↑b * pg a (b - 1) p c x * (1 / 2) + ↑a * pg (a - 1) b p c x * (-1 / 2) -/ ring
lemma pg_swap (a b p c) : ∫ x, pg a b p c x = conj (∫ x, pg b a p c x) := by simp only [← integral_conj, conj_pg]
def mom (n : ℕ) (p : ℝ) : ℝ := Real.pi * √(Real.pi / p) * n.factorial / p ^ (n + 1)
lemma int_gs {p : ℝ} (hp : 0 < p) (c) : ∫ x, gs p c x = mom 0 p := by
  unfold gs; rw [integral_complex_ofReal, integral_sub_right_eq_self (fun x : Space => Real.exp (-p * ‖x‖ ^ 2)), GaussianFourier.integral_rexp_neg_mul_sq_norm hp]
  --> ⊢ ↑((Real.pi / p) ^ (↑(Module.finrank ℝ Space) / 2)) = ↑(mom 0 p)
  congr 1
  --> ⊢ (Real.pi / p) ^ (↑(Module.finrank ℝ Space) / 2) = mom 0 p
  rw [show ((Module.finrank ℝ Space : ℝ) / 2) = 1 + 1 / 2 by simp; norm_num, Real.rpow_add (by positivity), ← Real.sqrt_eq_rpow, Real.rpow_one, mom]
  --> ⊢ Real.pi / p * √(Real.pi / p) = Real.pi * √(Real.pi / p) * ↑(Nat.factorial 0) / p ^ (0 + 1)
  simp only [Nat.factorial_zero]; push_cast; /-> ⊢ Real.pi / p * √(Real.pi / p) = Real.pi * √(Real.pi / p) * 1 / p ^ 1 -/ ring
lemma int_harm {a b : ℕ} (h : a = 0 ∨ b = 0) {p : ℝ} (hp : 0 < p) (c) : ∫ x, pg a b p c x = mon a b c * mom 0 p := by
  have k : ∀ a, ∫ x, pg a 0 p c x = ze c ^ a * mom 0 p := fun a => by
    --> h : a✝ = 0 ∨ b = 0  ⊢ ∫ (x : Space), pg a 0 p c x = ze c ^ a * ↑(mom 0 p)
    induction a with
    --> h : a = 0 ∨ b = 0  ⊢ ∫ (x : Space), pg 0 0 p c x = ze c ^ 0 * ↑(mom 0 p)
    | zero => simp [pg00, int_gs hp]
    --> ih : ∫ (x : Space), pg a 0 p c x = ze c ^ a * ↑(mom 0 p)
    --> ⊢ ∫ (x : Space), pg (a + 1) 0 p c x = ze c ^ (a + 1) * ↑(mom 0 p)
    | succ a ih => apply mul_left_cancel₀ (Complex.ofReal_ne_zero.2 hp.ne'); rw [pg_rec a 0 hp, ih]; simp; /-> ⊢ ↑p * ze c * (ze c ^ a * ↑(mom 0 p)) = ↑p * (ze c ^ (a + 1) * ↑(mom 0 p)) -/ ring
  rcases h with rfl | rfl
  --> ⊢ ∫ (x : Space), pg 0 b p c x = mon 0 b c * ↑(mom 0 p)
  · rw [pg_swap, k]; /-> ⊢ (starRingEnd ℂ) (ze c ^ b * ↑(mom 0 p)) = mon 0 b c * ↑(mom 0 p) -/ simp [mon, ze_eq, zb_eq, sub_eq_add_neg]
  --> ⊢ ∫ (x : Space), pg a 0 p c x = mon a 0 c * ↑(mom 0 p)
  · simp [k, mon]
lemma int_pg (a b) {p : ℝ} (hp : 0 < p) (c) : ∫ x, pg a b p (ax c) x = ((if a = b then mom a p else 0 : ℝ) : ℂ) := by
  induction a generalizing b with
  --> ⊢ ∫ (x : Space), pg 0 b p (ax c) x = ↑(if 0 = b then mom 0 p else 0)
  | zero => rw [int_harm (.inl rfl) hp]; /-> ⊢ mon 0 b (ax c) * ↑(mom 0 p) = ↑(if 0 = b then mom 0 p else 0) -/ cases b <;> simp [mon]
  | succ a ih =>
    --> ih : ∀ (b : ℕ), ∫ (x : Space), pg a b p (ax c) x = ↑(if a = b then mom a p else 0)
    --> ⊢ ∫ (x : Space), pg (a + 1) b p (ax c) x = ↑(if a + 1 = b then mom (a + 1) p else 0)
    have p0 := Complex.ofReal_ne_zero.2 hp.ne'
    --> p0 : ↑p ≠ 0
    apply mul_left_cancel₀ p0; rw [pg_rec a b hp, ih]
    --> ⊢ ↑b * ↑(if a = b - 1 then mom a p else 0) + ↑p * ze (ax c) * ∫ (x : Space), pg a b p (ax c) x = ↑p * …
    cases b with
    --> ⊢ ↑0 * ↑(if a = 0 - 1 then mom a p else 0) + ↑p * ze (ax c) * ∫ (x : Space), pg a 0 p (ax c) x = ↑p * ↑(if a + 1 = 0 then mom (a + 1) p else 0)
    | zero => simp
    | succ b =>
      --> ⊢ ↑(b + 1) * ↑(if a = b + 1 - 1 then mom a p else 0) + ↑p * ze (ax c) * ∫ (x : Space), pg a (b + 1) p (ax c) x = ↑p * ↑(if a + 1 = b + 1 then mom (a + 1) p else 0)
      by_cases h : a = b
      --> h : a = b
      · subst h; simp [mom, Nat.factorial_succ]; field_simp; /-> ⊢ ↑√(Real.pi / p) * ↑a.factorial * ↑p ^ (a + 1 + 1) = ↑√(Real.pi / p) * ↑a.factorial * ↑p ^ (a + 1) * ↑p -/ ring
      --> h : ¬a = b
      · simp [h]

lemma int_quad (a b) {p : ℝ} (hp : 0 < p) (P c d : ℝ) : ∫ x, (inner ℝ (x - ax c) (x - ax d) : ℝ) * pg a b p (ax P) x =
    ((if a = b then ((a + 3 / 2) / p + (P - c) * (P - d)) * mom a p else 0 : ℝ) : ℂ) := by
  have p0 := Complex.ofReal_ne_zero.2 hp.ne'
  --> p0 : ↑p ≠ 0
  have h := fun i : Fin 3 => ((isS_pg a b hp (ax P)).tmul (g := fun x => ((x i + ax (P - c - d) i : ℝ) : ℂ))
    (Complex.ofRealCLM.hasTemperateGrowth.comp ((EuclideanSpace.proj i : Space →L[ℝ] ℝ).hasTemperateGrowth.add (.const _)))).ibp (ev i)
    (g := fun x => pg a b p (ax P) x + ((x i + ax (P - c - d) i : ℝ) : ℂ) * dpg a b p (ax P) (ev i) x) fun x => by
      --> i : Fin 3;  x : Space
      --> ⊢ HasDerivAt (fun t => ↑((x + t • ev i).ofLp i + (ax (P - c - d)).ofLp i) * pg a b p (ax P) (x + t • ev i)) (pg a b p (ax P) x + ↑(x.ofLp i + (ax (P - c - d)).ofLp i) * dpg a b p (ax P) (ev i) x) 0
      simpa [ev] using ((((hasDerivAt_id' (0 : ℝ)).const_add (x i)).add_const (ax (P - c - d) i)).ofReal_comp).fun_mul (hd_pg a b p (ax P) (ev i) x)
  --> h : ∀ (i : Fin 3), Integrable (fun x => pg a b p (ax P) x + ↑(x.ofLp i + (ax (P - c - d)).ofLp i) * dpg a b p (ax P) (ev i) x) volume ∧ ∫ (x : Space), pg a b p (ax P) x + ↑(x.ofLp i + (ax (P - c - d)).ofLp i) * dpg a b p (ax P) (ev i) x = 0
  rw [sum_ibp h (fun _ => -1 / (2 * p)) ((isS_pg a b hp (ax P)).int.const_mul ((a + b + 3) / (2 * p) + (P - c) * (P - d))), integral_const_mul, int_pg _ _ hp]
  --> ⊢ ((↑a + ↑b + 3) / (2 * ↑p) + (↑P - ↑c) * (↑P - ↑d)) * ↑(if a = b then mom a p else 0) = …
  · split_ifs with e
    --> e : a = b  ⊢ … * ↑(mom a p) = ↑(… * mom a p)
    · subst e; push_cast; /-> h : ∀ (i : Fin 3), Integrable (fun x => pg a a p (ax P) x + … * dpg a a p (ax P) (ev i) x) volume ∧ ∫ (x : Space), pg a a p (ax P) x + … * dpg a a p (ax P) (ev i) x = 0  ⊢ ((↑a + ↑a + 3) / (2 * ↑p) + (↑P - ↑c) * (↑P - ↑d)) * ↑(mom a p) = ((↑a + 3 / 2) / ↑p + (↑P - ↑c) * (↑P - ↑d)) * ↑(mom a p) -/ ring
    --> e : ¬a = b  ⊢ ((↑a + ↑b + 3) / (2 * ↑p) + (↑P - ↑c) * (↑P - ↑d)) * ↑0 = ↑0
    · simp
  --> ⊢ ∀ (x : Space), … = ((↑a + ↑b + 3) / (2 * ↑p) + (↑P - ↑c) * (↑P - ↑d)) * pg a b p (ax P) x + ∑ i, -1 / (2 * ↑p) * (pg a b p (ax P) x + ↑(x.ofLp i + (ax (P - c - d)).ofLp i) * dpg a b p (ax P) (ev i) x)
  intro x
  --> x : Space
  have e1 : a * ze x * pg (a - 1) b p (ax P) x = a * pg a b p (ax P) x := by cases a <;> simp [pg, mon]; /-> h : ∀ (i : Fin 3), Integrable (fun x => pg (n✝ + 1) b p (ax P) x + … * dpg (n✝ + 1) b p (ax P) (ev i) x) volume ∧ ∫ (x : Space), pg (n✝ + 1) b p (ax P) x + … * dpg (n✝ + 1) b p (ax P) (ev i) x = 0  ⊢ (↑n✝ + 1) * ze x * (ze x ^ n✝ * zb x ^ b * gs p (ax P) x) = (↑n✝ + 1) * (ze x ^ (n✝ + 1) * zb x ^ b * gs p (ax P) x) -/ ring
  have e2 : b * zb x * pg a (b - 1) p (ax P) x = b * pg a b p (ax P) x := by cases b <;> simp [pg, mon]; /-> h : ∀ (i : Fin 3), Integrable (fun x => pg a (n✝ + 1) p (ax P) x + … * dpg a (n✝ + 1) p (ax P) (ev i) x) volume ∧ ∫ (x : Space), pg a (n✝ + 1) p (ax P) x + … * dpg a (n✝ + 1) p (ax P) (ev i) x = 0;  e1 : ↑a * ze x * pg (a - 1) (n✝ + 1) p (ax P) x = ↑a * pg a (n✝ + 1) p (ax P) x  ⊢ (↑n✝ + 1) * zb x * (ze x ^ a * zb x ^ n✝ * gs p (ax P) x) = (↑n✝ + 1) * (ze x ^ a * zb x ^ (n✝ + 1) * gs p (ax P) x) -/ ring
  have e3 : ∀ z, ax z 0 = 0 ∧ ax z 1 = 0 ∧ ax z 2 = z := by simp [ax, ev]
  rw [ze_eq] at e1; rw [zb_eq] at e2
  --> e1 : ↑a * (↑(x.ofLp 0) + ↑(x.ofLp 1) * Complex.I) * pg (a - 1) b p (ax P) x = ↑a * pg a b p (ax P) x
  --> e2 : ↑b * (↑(x.ofLp 0) - ↑(x.ofLp 1) * Complex.I) * pg a (b - 1) p (ax P) x = ↑b * pg a b p (ax P) x
  simp only [Fin.sum_univ_three, dpg, inner_ev, ze_ev]
  simp only [PiLp.inner_apply, Fin.sum_univ_three, PiLp.sub_apply, e3, RCLike.inner_apply, conj_trivial]; push_cast
  field_simp; linear_combination e1 + e2

lemma coul_rep {f : Space → ℂ} (hf : IsS f) (A : Space) : ∫ x, ((‖x - A‖⁻¹ : ℝ) : ℂ) * f x =
    ∫ u in Set.Ioi (0 : ℝ), ((2 / √Real.pi : ℝ) : ℂ) * ∫ x, f x * gs (u ^ 2) A x := by
  have k : ∀ r : ℝ, 0 ≤ r → ∫ u in Set.Ioi (0 : ℝ), 2 / √Real.pi * Real.exp (-u ^ 2 * r ^ 2) = r⁻¹ := fun r hr => by
    --> r : ℝ;  hr : 0 ≤ r  ⊢ ∫ (u : ℝ) in Set.Ioi 0, 2 / √Real.pi * Real.exp (-u ^ 2 * r ^ 2) = r⁻¹
    simp_rw [show ∀ u : ℝ, -u ^ 2 * r ^ 2 = -r ^ 2 * u ^ 2 from fun _ => by ring]
    --> ⊢ ∫ (u : ℝ) in Set.Ioi 0, 2 / √Real.pi * Real.exp (-r ^ 2 * u ^ 2) = r⁻¹
    rw [integral_const_mul, integral_gaussian_Ioi, Real.sqrt_div Real.pi_pos.le, Real.sqrt_sq hr]; /-> ⊢ 2 / √Real.pi * (√Real.pi / r / 2) = r⁻¹ -/ field_simp
  have c := hf.cont
  --> c : Continuous f
  have I : Integrable (fun p : Space × ℝ => ((2 / √Real.pi * Real.exp (-p.2 ^ 2 * ‖p.1 - A‖ ^ 2) : ℝ) : ℂ) * f p.1) (volume.prod (volume.restrict (Set.Ioi 0))) := by
    refine (integrable_prod_iff (Continuous.aestronglyMeasurable (by fun_prop))).2 ⟨?_, (tmp_coul A f hf).norm.congr (.of_forall fun x => ?_)⟩
    --> ⊢ ∀ᵐ (x : Space), Integrable (fun y => ↑(2 / √Real.pi * Real.exp (-(x, y).2 ^ 2 * ‖(x, y).1 - A‖ ^ 2)) * f (x, y).1) (volume.restrict (Set.Ioi 0))
    · filter_upwards [ae_dist A] with x hx
      --> x : Space;  hx : 0 < ‖x - A‖
      --> ⊢ Integrable (fun y => ↑(2 / √Real.pi * Real.exp (-y ^ 2 * ‖x - A‖ ^ 2)) * f x) (volume.restrict (Set.Ioi 0))
      exact (Integrable.of_integral_ne_zero (by rw [k _ hx.le]; positivity : ∫ u in Set.Ioi (0 : ℝ), 2 / √Real.pi * Real.exp (-u ^ 2 * ‖x - A‖ ^ 2) ≠ 0)).ofReal.mul_const (f x)
    --> x : Space
    --> ⊢ (fun a => ‖↑((fun x => ‖x - A‖⁻¹) a) * f a‖) x = (fun x => ∫ (y : ℝ) in Set.Ioi 0, ‖↑(2 / √Real.pi * Real.exp (-(x, y).2 ^ 2 * ‖(x, y).1 - A‖ ^ 2)) * f (x, y).1‖) x
    · simp only []; rw [norm_mul, Complex.norm_of_nonneg (by positivity), ← k _ (norm_nonneg _), ← integral_mul_const]
      --> ⊢ ∫ (a : ℝ) in Set.Ioi 0, 2 / √Real.pi * Real.exp (-a ^ 2 * ‖x - A‖ ^ 2) * ‖f x‖ = ∫ (y : ℝ) in Set.Ioi 0, ‖↑(2 / √Real.pi * Real.exp (-y ^ 2 * ‖x - A‖ ^ 2)) * f x‖
      congr 1; ext u; /-> u : ℝ  ⊢ 2 / √Real.pi * Real.exp (-u ^ 2 * ‖x - A‖ ^ 2) * ‖f x‖ = ‖↑(2 / √Real.pi * Real.exp (-u ^ 2 * ‖x - A‖ ^ 2)) * f x‖ -/ rw [norm_mul, Complex.norm_of_nonneg (by positivity)]
  have := integral_integral_swap (f := fun (x : Space) (u : ℝ) => ((2 / √Real.pi * Real.exp (-u ^ 2 * ‖x - A‖ ^ 2) : ℝ) : ℂ) * f x) I
  --> this : ∫ (x : Space), ∫ (y : ℝ) in Set.Ioi 0, ↑(2 / √Real.pi * Real.exp (-y ^ 2 * ‖x - A‖ ^ 2)) * f x ∂volume ∂volume = ∫ (y : ℝ) in Set.Ioi 0, ∫ (x : Space), ↑(2 / √Real.pi * Real.exp (-y ^ 2 * ‖x - A‖ ^ 2)) * f x ∂volume ∂volume
  simp only [integral_mul_const, integral_complex_ofReal, k _ (norm_nonneg _)] at this
  --> this : ∫ (x : Space), ↑‖x - A‖⁻¹ * f x ∂volume = …
  rw [this]; congr 1; ext u; rw [← integral_const_mul]; congr 1; ext x; rw [gs, Complex.ofReal_mul]; /-> u : ℝ;  x : Space  ⊢ ↑(2 / √Real.pi) * ↑(Real.exp (-u ^ 2 * ‖x - A‖ ^ 2)) * f x = ↑(2 / √Real.pi) * (f x * ↑(Real.exp (-u ^ 2 * ‖x - A‖ ^ 2))) -/ ring

lemma subst_t {p : ℝ} (hp : 0 < p) (g : ℝ → ℝ) : ∫ t in (0 : ℝ)..1, g t =
    ∫ u in Set.Ioi (0 : ℝ), p / ((p + u ^ 2) * √(p + u ^ 2)) * g (u / √(p + u ^ 2)) := by
  have hd : ∀ u : ℝ, HasDerivAt (fun u => u / √(p + u ^ 2)) (p / ((p + u ^ 2) * √(p + u ^ 2))) u := fun u => by
    --> u : ℝ  ⊢ HasDerivAt (fun u => u / √(p + u ^ 2)) (p / ((p + u ^ 2) * √(p + u ^ 2))) u
    have h : 0 < p + u ^ 2 := by positivity
    refine ((hasDerivAt_id' u).fun_div (((hasDerivAt_pow 2 u).const_add p).sqrt h.ne') (by positivity)).congr_deriv ?_
    --> ⊢ (1 * √(p + u ^ 2) - u * (↑2 * u ^ (2 - 1) / (2 * √(p + u ^ 2)))) / √(p + u ^ 2) ^ 2 = p / ((p + u ^ 2) * √(p + u ^ 2))
    have := Real.sq_sqrt h.le
    --> this : √(p + u ^ 2) ^ 2 = p + u ^ 2
    rw [this]; field_simp; rw [this]; simp; /-> ⊢ (p + u ^ 2) * 2 - u * 2 * u = p * 2 -/ ring
  have im : (fun u => u / √(p + u ^ 2)) '' Set.Ioi 0 = Set.Ioo 0 1 := by
    ext t; constructor
    --> t : ℝ  ⊢ t ∈ (fun u => u / √(p + u ^ 2)) '' Set.Ioi 0 → t ∈ Set.Ioo 0 1
    · rintro ⟨u, (hu : 0 < u), rfl⟩
      --> u : ℝ;  hu : 0 < u  ⊢ (fun u => u / √(p + u ^ 2)) u ∈ Set.Ioo 0 1
      exact ⟨by positivity, (div_lt_one (by positivity)).2 (Real.lt_sqrt_of_sq_lt (by linarith))⟩
    --> t : ℝ  ⊢ t ∈ Set.Ioo 0 1 → t ∈ (fun u => u / √(p + u ^ 2)) '' Set.Ioi 0
    · rintro ⟨a, b⟩
      --> a : 0 < t;  b : t < 1
      have h : 0 < 1 - t ^ 2 := by nlinarith
      refine ⟨t * √(p / (1 - t ^ 2)), Set.mem_Ioi.2 (by positivity), ?_⟩
      --> ⊢ (fun u => u / √(p + u ^ 2)) (t * √(p / (1 - t ^ 2))) = t
      simp only []; rw [mul_pow, Real.sq_sqrt (by positivity), show p + t ^ 2 * (p / (1 - t ^ 2)) = p / (1 - t ^ 2) by field_simp; /-> ⊢ 1 - t ^ 2 + t ^ 2 = 1 -/ ring]
      --> ⊢ t * √(p / (1 - t ^ 2)) / √(p / (1 - t ^ 2)) = t
      field_simp
  rw [intervalIntegral.integral_of_le zero_le_one, integral_Ioc_eq_integral_Ioo, ← im,
    integral_image_eq_integral_abs_deriv_smul measurableSet_Ioi (fun u _ => (hd u).hasDerivWithinAt)
      (strictMono_of_hasDerivAt_pos hd fun u => by positivity).injective.injOn]
  --> ⊢ ∫ (x : ℝ) in Set.Ioi 0, |p / ((p + x ^ 2) * √(p + x ^ 2))| • g (x / √(p + x ^ 2)) = …
  congr 1; ext u; rw [abs_of_pos (by positivity)]; /-> u : ℝ  ⊢ (p / ((p + u ^ 2) * √(p + u ^ 2))) • g (u / √(p + u ^ 2)) = … -/ rfl

def II (n : ℕ) (x : ℝ) : ℝ := ∫ t in (0 : ℝ)..1, (1 - t ^ 2) ^ n * Real.exp (-x * t ^ 2)
/-- The kernels `1 / r` and `r`. -/
def ker (k : ℕ) (r : ℝ) : ℝ := if k = 0 then r⁻¹ else r
def pot (k n : ℕ) (p x : ℝ) : ℝ := 2 * Real.pi * n.factorial / p ^ (n + 1) *
  (if k = 0 then II n x else ((n + 1) * II n x + x * II (n + 1) x) / p)
lemma tmp_ker (k) (a : Space) : Tmp fun x => ker k ‖x - a‖ := by
  unfold ker; split_ifs; /-> h✝ : k = 0  ⊢ Tmp fun x => ‖x - a‖⁻¹ -/ exacts [tmp_coul a, tmp_dist a]

lemma int_pot (k a b) {p : ℝ} (hp : 0 < p) (P A : ℝ) : ∫ x, (ker k ‖x - ax A‖ : ℂ) * pg a b p (ax P) x =
    ((if a = b then pot k a p (p * (P - A) ^ 2) else 0 : ℝ) : ℂ) := by
  have hs : ∀ u : ℝ, 0 < p + u ^ 2 := fun u => by positivity
  have m := fun (u : ℝ) x => pg_mul (hs u).ne' a b 0 0 P A x
  --> m : ∀ (u : ℝ) (x : Space), pg a b p (ax P) x * pg 0 0 (u ^ 2) (ax A) x = ↑(efac p P (u ^ 2) A) * pg (a + 0) (b + 0) (p + u ^ 2) (ax (ctr p P (u ^ 2) A)) x
  simp only [pg00, add_zero] at m
  --> m : ∀ (u : ℝ) (x : Space), pg a b p (ax P) x * gs (u ^ 2) (ax A) x = ↑(efac p P (u ^ 2) A) * pg a b (p + u ^ 2) (ax (ctr p P (u ^ 2) A)) x
  have t1 : ∀ u : ℝ, 1 - (u / √(p + u ^ 2)) ^ 2 = p / (p + u ^ 2) := fun u => by
    --> u : ℝ  ⊢ 1 - (u / √(p + u ^ 2)) ^ 2 = p / (p + u ^ 2)
    rw [div_pow, Real.sq_sqrt (hs u).le]; field_simp; /-> ⊢ p + u ^ 2 - u ^ 2 = p -/ ring
  have t2 : ∀ u : ℝ, Real.exp (-(p * (P - A) ^ 2) * (u / √(p + u ^ 2)) ^ 2) = efac p P (u ^ 2) A := fun u => by
    --> u : ℝ  ⊢ Real.exp (-(p * (P - A) ^ 2) * (u / √(p + u ^ 2)) ^ 2) = efac p P (u ^ 2) A
    rw [div_pow, Real.sq_sqrt (hs u).le, efac]; congr 1; /-> ⊢ -(p * (P - A) ^ 2) * (u ^ 2 / (p + u ^ 2)) = -(p * u ^ 2 / (p + u ^ 2) * (P - A) ^ 2) -/ ring
  by_cases hk : k = 0
  --> hk : k = 0
  · simp only [ker, pot, hk, if_true]
    --> ⊢ ∫ (x : Space), ↑‖x - ax A‖⁻¹ * pg a b p (ax P) x = ↑(if a = b then 2 * Real.pi * ↑a.factorial / p ^ (a + 1) * II a (p * (P - A) ^ 2) else 0)
    rw [coul_rep (isS_pg a b hp _)]
    --> ⊢ ∫ (u : ℝ) in Set.Ioi 0, ↑(2 / √Real.pi) * ∫ (x : Space), pg a b p (ax P) x * gs (u ^ 2) (ax A) x = …
    simp only [m, integral_const_mul (μ := (volume : Measure Space)), int_pg _ _ (hs _), ← Complex.ofReal_mul, integral_complex_ofReal]
    --> ⊢ ↑(∫ (x : ℝ) in Set.Ioi 0, 2 / √Real.pi * (efac p P (x ^ 2) A * if a = b then mom a (p + x ^ 2) else 0)) = …
    congr 1; split_ifs
    --> h✝ : a = b  ⊢ ∫ (x : ℝ) in Set.Ioi 0, 2 / √Real.pi * (efac p P (x ^ 2) A * mom a (p + x ^ 2)) = …
    · rw [II, subst_t hp, ← integral_const_mul]; congr 1; ext u
      --> u : ℝ
      --> ⊢ 2 / √Real.pi * (efac p P (u ^ 2) A * mom a (p + u ^ 2)) = … * (p / ((p + u ^ 2) * √(p + u ^ 2)) * ((1 - (u / √(p + u ^ 2)) ^ 2) ^ a * Real.exp (-(p * (P - A) ^ 2) * (u / √(p + u ^ 2)) ^ 2)))
      rw [t1, t2, mom, Real.sqrt_div Real.pi_pos.le, div_pow]; simp only [pow_succ _ a]; /-> ⊢ 2 / √Real.pi * (efac p P (u ^ 2) A * (Real.pi * (√Real.pi / √(p + u ^ 2)) * ↑a.factorial / ((p + u ^ 2) ^ a * (p + u ^ 2)))) = 2 * Real.pi * ↑a.factorial / (p ^ a * p) * (p / ((p + u ^ 2) * √(p + u ^ 2)) * (p ^ a / (p + u ^ 2) ^ a * efac p P (u ^ 2) A)) -/ field_simp
    --> h✝ : ¬a = b  ⊢ ∫ (x : ℝ) in Set.Ioi 0, 2 / √Real.pi * (efac p P (x ^ 2) A * 0) = 0
    · simp
  --> hk : ¬k = 0
  · simp only [ker, pot, hk, if_false]
    --> ⊢ ∫ (x : Space), ↑‖x - ax A‖ * pg a b p (ax P) x = ↑(if a = b then 2 * Real.pi * ↑a.factorial / p ^ (a + 1) * (((↑a + 1) * II a (p * (P - A) ^ 2) + p * (P - A) ^ 2 * II (a + 1) (p * (P - A) ^ 2)) / p) else 0)
    have e : ∀ x, (‖x - ax A‖ : ℂ) * pg a b p (ax P) x = ((‖x - ax A‖⁻¹ : ℝ) : ℂ) * ((‖x - ax A‖ ^ 2 : ℝ) * pg a b p (ax P) x) := fun x => by
      --> x : Space
      --> ⊢ ↑‖x - ax A‖ * pg a b p (ax P) x = ↑‖x - ax A‖⁻¹ * (↑(‖x - ax A‖ ^ 2) * pg a b p (ax P) x)
      rw [← mul_assoc, ← Complex.ofReal_mul, sq, ← mul_assoc, inv_mul_mul_self]
    simp only [e]
    --> ⊢ ∫ (x : Space), ↑‖x - ax A‖⁻¹ * (↑(‖x - ax A‖ ^ 2) * pg a b p (ax P) x) = …
    rw [coul_rep ((isS_pg a b hp _).tmul (g := fun x => ((‖x - ax A‖ ^ 2 : ℝ) : ℂ)) (Complex.ofRealCLM.hasTemperateGrowth.comp
      ((Function.hasTemperateGrowth_norm_sq Space).comp (f := fun x => x - ax A) (by fun_prop))))]
    --> ⊢ ∫ (u : ℝ) in Set.Ioi 0, ↑(2 / √Real.pi) * ∫ (x : Space), ↑(‖x - ax A‖ ^ 2) * pg a b p (ax P) x * gs (u ^ 2) (ax A) x = …
    have e2 : ∀ u x, ((‖x - ax A‖ ^ 2 : ℝ) : ℂ) * pg a b p (ax P) x * gs (u ^ 2) (ax A) x =
        efac p P (u ^ 2) A * ((inner ℝ (x - ax A) (x - ax A) : ℝ) * pg a b (p + u ^ 2) (ax (ctr p P (u ^ 2) A)) x) := fun u x => by
      --> u : ℝ;  x : Space
      --> ⊢ … = ↑(efac p P (u ^ 2) A) * (↑(inner ℝ (x - ax A) (x - ax A)) * pg a b (p + u ^ 2) (ax (ctr p P (u ^ 2) A)) x)
      rw [mul_assoc, m, real_inner_self_eq_norm_sq]; /-> ⊢ ↑(‖x - ax A‖ ^ 2) * (↑(efac p P (u ^ 2) A) * …) = ↑(efac p P (u ^ 2) A) * (↑(‖x - ax A‖ ^ 2) * pg a b (p + u ^ 2) (ax (ctr p P (u ^ 2) A)) x) -/ ring
    simp only [e2, integral_const_mul (μ := (volume : Measure Space)), int_quad _ _ (hs _), ← Complex.ofReal_mul, integral_complex_ofReal]
    --> ⊢ ↑(∫ (x : ℝ) in Set.Ioi 0, 2 / √Real.pi * (efac p P (x ^ 2) A * if a = b then ((↑a + 3 / 2) / (p + x ^ 2) + (ctr p P (x ^ 2) A - A) * (ctr p P (x ^ 2) A - A)) * mom a (p + x ^ 2) else 0)) = …
    congr 1; split_ifs
    swap; /-> h✝ : ¬a = b  ⊢ ∫ (x : ℝ) in Set.Ioi 0, 2 / √Real.pi * (efac p P (x ^ 2) A * 0) = 0 -/ simp
    --> h✝ : a = b
    --> ⊢ ∫ (x : ℝ) in Set.Ioi 0, 2 / √Real.pi * (efac p P (x ^ 2) A * (… * mom a (p + x ^ 2))) = …
    have r : ∀ x : ℝ, (a + 1) * II a x + x * II (a + 1) x = ∫ t in (0 : ℝ)..1, (a + 3 / 2 + x * (1 - t ^ 2)) * (1 - t ^ 2) ^ (a + 1) * Real.exp (-x * t ^ 2) := fun x => by
      --> x : ℝ
      --> ⊢ (↑a + 1) * II a x + x * II (a + 1) x = ∫ (t : ℝ) in 0..1, (↑a + 3 / 2 + x * (1 - t ^ 2)) * (1 - t ^ 2) ^ (a + 1) * Real.exp (-x * t ^ 2)
      simp only [II, ← intervalIntegral.integral_const_mul]
      --> ⊢ (∫ (x_1 : ℝ) in 0..1, (↑a + 1) * ((1 - x_1 ^ 2) ^ a * Real.exp (-x * x_1 ^ 2))) + ∫ (x_1 : ℝ) in 0..1, x * ((1 - x_1 ^ 2) ^ (a + 1) * Real.exp (-x * x_1 ^ 2)) = …
      rw [← intervalIntegral.integral_add, eq_comm, ← sub_eq_zero, ← intervalIntegral.integral_sub,
        intervalIntegral.integral_eq_sub_of_hasDerivAt (f := fun t => t / 2 * (1 - t ^ 2) ^ (a + 1) * Real.exp (-x * t ^ 2))]
      --> ⊢ 1 / 2 * (1 - 1 ^ 2) ^ (a + 1) * Real.exp (-x * 1 ^ 2) - 0 / 2 * (1 - 0 ^ 2) ^ (a + 1) * Real.exp (-x * 0 ^ 2) = 0
      · simp
      --> ⊢ ∀ x_1 ∈ Set.uIcc 0 1, HasDerivAt (fun t => t / 2 * (1 - t ^ 2) ^ (a + 1) * Real.exp (-x * t ^ 2)) ((↑a + 3 / 2 + x * (1 - x_1 ^ 2)) * (1 - x_1 ^ 2) ^ (a + 1) * Real.exp (-x * x_1 ^ 2) - (… + …)) x_1
      · intro t _
        --> t : ℝ;  a✝ : t ∈ Set.uIcc 0 1
        --> ⊢ HasDerivAt … ((↑a + 3 / 2 + x * (1 - t ^ 2)) * (1 - t ^ 2) ^ (a + 1) * Real.exp (-x * t ^ 2) - ((↑a + 1) * ((1 - t ^ 2) ^ a * Real.exp (-x * t ^ 2)) + x * ((1 - t ^ 2) ^ (a + 1) * Real.exp (-x * t ^ 2)))) t
        refine ((((hasDerivAt_id' t).div_const 2).fun_mul (((hasDerivAt_pow 2 t).const_sub 1).fun_pow (a + 1))).fun_mul ((hasDerivAt_pow 2 t).const_mul (-x)).exp).congr_deriv ?_
        --> ⊢ (1 / 2 * (1 - t ^ 2) ^ (a + 1) + t / 2 * (↑(a + 1) * (1 - t ^ 2) ^ (a + 1 - 1) * -(↑2 * t ^ (2 - 1)))) * Real.exp (-x * t ^ 2) + t / 2 * (1 - t ^ 2) ^ (a + 1) * (Real.exp (-x * t ^ 2) * (-x * (↑2 * t ^ (2 - 1)))) = … - …
        simp only [Nat.add_sub_cancel]; push_cast; /-> ⊢ (1 / 2 * (1 - t ^ 2) ^ (a + 1) + t / 2 * ((↑a + 1) * (1 - t ^ 2) ^ a * -(2 * t ^ 1))) * Real.exp (-x * t ^ 2) + t / 2 * (1 - t ^ 2) ^ (a + 1) * (Real.exp (-x * t ^ 2) * (-x * (2 * t ^ 1))) = … -/ ring
      --> ⊢ IntervalIntegrable (fun x_1 => (↑a + 3 / 2 + x * (1 - x_1 ^ 2)) * (1 - x_1 ^ 2) ^ (a + 1) * Real.exp (-x * x_1 ^ 2) - (… + …)) volume 0 1
      all_goals exact Continuous.intervalIntegrable (by fun_prop) _ _
    rw [r, subst_t hp, ← integral_div, ← integral_const_mul]; congr 1; ext u
    --> u : ℝ
    --> ⊢ 2 / √Real.pi * (efac p P (u ^ 2) A * (((↑a + 3 / 2) / (p + u ^ 2) + (ctr p P (u ^ 2) A - A) * (ctr p P (u ^ 2) A - A)) * mom a (p + u ^ 2))) = … * (p / ((p + u ^ 2) * √(p + u ^ 2)) * ((↑a + 3 / 2 + p * (P - A) ^ 2 * (1 - (u / √(p + u ^ 2)) ^ 2)) * (1 - (u / √(p + u ^ 2)) ^ 2) ^ (a + 1) * Real.exp (-(p * (P - A) ^ 2) * (u / √(p + u ^ 2)) ^ 2)) / p)
    rw [t1, t2, mom, ctr, Real.sqrt_div Real.pi_pos.le, div_pow]; field_simp; /-> ⊢ efac p P (u ^ 2) A * ((2 * ↑a + 3) * (p + u ^ 2) + 2 * (p * P + u ^ 2 * A - (p + u ^ 2) * A) ^ 2) = efac p P (u ^ 2) A * ((2 * ↑a + 3) * (p + u ^ 2) + 2 * p ^ 2 * (P - A) ^ 2) -/ ring

/-- The coefficient of `w ^ n` in `(1 + l w) ^ a (1 + k w) ^ c`. -/
def ecf (a c n : ℕ) (l k : ℝ) : ℝ := ∑ i ∈ range (a + 1),
  if i ≤ n ∧ n ≤ c + i then (a.choose i : ℝ) * (c.choose (n - i) : ℝ) * l ^ i * k ^ (n - i) else 0
lemma ecf_sum (a c : ℕ) (l k : ℝ) (Z w : ℂ) : (Z + l * w) ^ a * (Z + k * w) ^ c =
    ∑ n ∈ range (a + c + 1), ecf a c n l k * (w ^ n * Z ^ (a + c - n)) := by
  rw [add_comm Z, add_comm Z, add_pow, add_pow, sum_mul_sum]
  --> ⊢ ∑ i ∈ range (a + 1), ∑ j ∈ range (c + 1), (↑l * w) ^ i * Z ^ (a - i) * ↑(a.choose i) * ((↑k * w) ^ j * Z ^ (c - j) * ↑(c.choose j)) = …
  simp only [ecf, Complex.ofReal_sum, sum_mul]; rw [sum_comm (s := range (a + c + 1))]
  --> ⊢ … = ∑ y ∈ range (a + 1), ∑ x ∈ range (a + c + 1), ↑(if y ≤ x ∧ x ≤ c + y then ↑(a.choose y) * ↑(c.choose (x - y)) * l ^ y * k ^ (x - y) else 0) * (w ^ x * Z ^ (a + c - x))
  refine sum_congr rfl fun i hi => ?_
  --> i : ℕ;  hi : i ∈ range (a + 1)
  --> ⊢ … = ∑ x ∈ range (a + c + 1), ↑(if i ≤ x ∧ x ≤ c + i then ↑(a.choose i) * ↑(c.choose (x - i)) * l ^ i * k ^ (x - i) else 0) * (w ^ x * Z ^ (a + c - x))
  rw [mem_range] at hi
  --> hi : i < a + 1
  refine sum_of_injOn (· + i) (by simp [Set.InjOn]) (by intro j; simp; omega) (fun n _ hn => ?_) fun j hj => ?_
  --> n : ℕ;  x✝ : n ∈ range (a + c + 1);  hn : n ∉ (fun x => x + i) '' ↑(range (c + 1))
  --> ⊢ ↑(if i ≤ n ∧ n ≤ c + i then ↑(a.choose i) * ↑(c.choose (n - i)) * l ^ i * k ^ (n - i) else 0) * (w ^ n * Z ^ (a + c - n)) = 0
  · rw [if_neg fun h => hn ⟨n - i, by simp; omega, by simp; omega⟩]; /-> ⊢ ↑0 * (w ^ n * Z ^ (a + c - n)) = 0 -/ simp
  --> j : ℕ;  hj : j ∈ range (c + 1)
  --> ⊢ … = ↑(if i ≤ j + i ∧ j + i ≤ c + i then ↑(a.choose i) * ↑(c.choose (j + i - i)) * l ^ i * k ^ (j + i - i) else 0) * (w ^ (j + i) * Z ^ (a + c - (j + i)))
  · rw [mem_range] at hj
    --> hj : j < c + 1
    rw [if_pos (by omega), Nat.add_sub_cancel, show a + c - (j + i) = (a - i) + (c - j) by omega]; push_cast; /-> ⊢ … = ↑(a.choose i) * ↑(c.choose j) * ↑l ^ i * ↑k ^ j * (w ^ (j + i) * Z ^ (a - i + (c - j))) -/ ring

def eri (k a b c d : ℕ) (p q D g : ℝ) : ℝ :=
  efac (p * q / (p + q)) D g 0 * ∑ n ∈ range (a + c + 1), ecf a c n (q / (p + q)) (-(p / (p + q))) * ecf b d n (q / (p + q)) (-(p / (p + q))) *
    mom (a + c - n) (p + q) * pot k n (p * q / (p + q) + g) ((p * q / (p + q) + g) * ctr (p * q / (p + q)) D g 0 ^ 2)
lemma tmp_ker2 (k) : Tmp fun x : Space × Space => ker k ‖x.1 - x.2‖ := by
  have := tmp_coul2 (E := Space) (a := fun x => x) continuous_id
  --> this : Tmp fun x => ‖x.1 - x.2‖⁻¹
  unfold ker; split_ifs; /-> h✝ : k = 0  ⊢ Tmp fun x => ‖x.1 - x.2‖⁻¹ -/ exacts [this, tmp_r12]

lemma int_eri (k a b c d) {p q g : ℝ} (hp : 0 < p) (hq : 0 < q) (hg : 0 ≤ g) (P R : ℝ) :
    ∫ x : Space × Space, (ker k ‖x.1 - x.2‖ : ℂ) * (pg a b p (ax P) x.1 * pg c d q (ax R) x.2) * gs g x.2 x.1 =
    ((if a + c = b + d then eri k a b c d p q (P - R) g else 0 : ℝ) : ℂ) := by
  have I : Integrable (fun x : Space × Space => (ker k ‖x.1 - x.2‖ : ℂ) * (pg a b p (ax P) x.1 * pg c d q (ax R) x.2) * gs g x.2 x.1) (volume.prod volume) := by
    refine (tmp_ker2 k _ ⟨tp (isS_pg a b hp (ax P)).toS (isS_pg c d hq (ax R)).toS, by ext; simp⟩).mul_bdd (c := 1)
      (Continuous.aestronglyMeasurable (by unfold gs; fun_prop)) (.of_forall fun x => ?_)
    --> x : Space × Space  ⊢ ‖gs g x.2 x.1‖ ≤ 1
    rw [gs, Complex.norm_real]; simp; /-> ⊢ 0 ≤ g * ‖x.1 - x.2‖ ^ 2 -/ positivity
  have mp := measurePreserving_add_prod (volume : Measure Space) volume
  --> mp : MeasurePreserving (fun z => (z.1 + z.2, z.2)) (volume.prod volume) (volume.prod volume)
  have me : MeasurableEmbedding fun z : Space × Space => (z.1 + z.2, z.2) :=
    Continuous.measurableEmbedding (by fun_prop) fun x y h => by
      --> x y : Space × Space;  h : (x.1 + x.2, x.2) = (y.1 + y.2, y.2)  ⊢ x = y
      simp only [Prod.mk.injEq] at h; /-> h : x.1 + x.2 = y.1 + y.2 ∧ x.2 = y.2 -/ exact Prod.ext (by simpa [h.2] using h.1) h.2
  rw [Measure.volume_eq_prod, ← mp.integral_comp me, integral_prod _ (by exact mp.integrable_comp_of_integrable I)]
  --> ⊢ ∫ (x : Space) (y : Space), ↑(ker k ‖((x, y).1 + (x, y).2, (x, y).2).1 - ((x, y).1 + (x, y).2, (x, y).2).2‖) * (pg a b p (ax P) ((x, y).1 + (x, y).2, (x, y).2).1 * pg c d q (ax R) ((x, y).1 + (x, y).2, (x, y).2).2) * gs g ((x, y).1 + (x, y).2, (x, y).2).2 ((x, y).1 + (x, y).2, (x, y).2).1 = …
  unfold eri
  --> ⊢ … = ↑(if a + c = b + d then efac (p * q / (p + q)) (P - R) g 0 * ∑ n ∈ range (a + c + 1), ecf a c n (q / (p + q)) (-(p / (p + q))) * ecf b d n (q / (p + q)) (-(p / (p + q))) * mom (a + c - n) (p + q) * pot k n (p * q / (p + q) + g) ((p * q / (p + q) + g) * ctr (p * q / (p + q)) (P - R) g 0 ^ 2) else 0)
  set l := q / (p + q) with hl
  --> ⊢ … = ↑(if a + c = b + d then efac (p * q / (p + q)) (P - R) g 0 * ∑ n ∈ range (a + c + 1), ecf a c n l (-(p / (p + q))) * ecf b d n l (-(p / (p + q))) * mom (a + c - n) (p + q) * … else 0)
  set j := -(p / (p + q)) with hj
  --> ⊢ … = ↑(if a + c = b + d then efac (p * q / (p + q)) (P - R) g 0 * ∑ n ∈ range (a + c + 1), ecf a c n l j * ecf b d n l j * mom (a + c - n) (p + q) * … else 0)
  set μ := p * q / (p + q) with hμ
  --> ⊢ … = ↑(if a + c = b + d then efac μ (P - R) g 0 * ∑ n ∈ range (a + c + 1), … * pot k n (μ + g) ((μ + g) * ctr μ (P - R) g 0 ^ 2) else 0)
  have μ0 : 0 < μ + g := by positivity
  have s0 : 0 < p + q := by positivity
  have key : ∀ w : Space, ∫ y : Space, (ker k ‖w + y - y‖ : ℂ) * (pg a b p (ax P) (w + y) * pg c d q (ax R) y) * gs g y (w + y) =
      ∑ n ∈ range (a + c + 1), ∑ m ∈ range (b + d + 1), (efac μ (P - R) g 0 * ecf a c n l j * ecf b d m l j : ℂ) *
        ((ker k ‖w - ax 0‖ : ℂ) * pg n m (μ + g) (ax (ctr μ (P - R) g 0)) w) * ∫ Z, pg (a + c - n) (b + d - m) (p + q) (ax (ctr p P q R)) Z := fun w => by
    --> w : Space
    --> ⊢ ∫ (y : Space), ↑(ker k ‖w + y - y‖) * (pg a b p (ax P) (w + y) * pg c d q (ax R) y) * gs g y (w + y) = ∑ n ∈ range (a + c + 1), ∑ m ∈ range (b + d + 1), ↑(efac μ (P - R) g 0) * ↑(ecf a c n l j) * ↑(ecf b d m l j) * (↑(ker k ‖w - ax 0‖) * pg n m (μ + g) (ax (ctr μ (P - R) g 0)) w) * ∫ (Z : Space), pg (a + c - n) (b + d - m) (p + q) (ax (ctr p P q R)) Z
    have i := fun a b k => (isS_pg a b s0 (ax (ctr p P q R))).int.const_mul k
    --> i : ∀ (a b : ℕ) (k : ℂ), Integrable (fun x => k * pg a b (p + q) (ax (ctr p P q R)) x) volume
    simp only [← integral_const_mul, ← integral_finset_sum _ fun _ _ => i _ _ _]
    --> ⊢ … = ∑ x ∈ range (a + c + 1), ∫ (a_1 : Space), ∑ i ∈ range (b + d + 1), ↑(efac μ (P - R) g 0) * ↑(ecf a c x l j) * ↑(ecf b d i l j) * (↑(ker k ‖w - ax 0‖) * pg x i (μ + g) (ax (ctr μ (P - R) g 0)) w) * pg (a + c - x) (b + d - i) (p + q) (ax (ctr p P q R)) a_1
    rw [← integral_finset_sum _ fun _ _ => integrable_finset_sum _ fun _ _ => i _ _ _, ← integral_add_right_eq_self _ (j • w)]
    congr 1; ext Z
    --> Z : Space
    --> ⊢ ↑(ker k ‖w + (Z + j • w) - (Z + j • w)‖) * (pg a b p (ax P) (w + (Z + j • w)) * pg c d q (ax R) (Z + j • w)) * gs g (Z + j • w) (w + (Z + j • w)) = ∑ i ∈ range (a + c + 1), ∑ i_1 ∈ range (b + d + 1), ↑(efac μ (P - R) g 0) * ↑(ecf a c i l j) * ↑(ecf b d i_1 l j) * (↑(ker k ‖w - ax 0‖) * pg i i_1 (μ + g) (ax (ctr μ (P - R) g 0)) w) * pg (a + c - i) (b + d - i_1) (p + q) (ax (ctr p P q R)) Z
    have e0 : gs g (Z + j • w) (w + (Z + j • w)) = gs g (ax 0) w := by simp [gs]
    have e1 : w + (Z + j • w) = Z + l • w := by rw [show l = 1 + j by rw [hl, hj]; field_simp; ring, add_smul, one_smul]; /-> ⊢ w + (Z + j • w) = Z + (w + j • w) -/ abel
    have e2 : gs p (ax P) (Z + l • w) * gs q (ax R) (Z + j • w) = gs μ (ax (P - R)) w * gs (p + q) (ax (ctr p P q R)) Z := by
      have e3 : ∀ z, ax z 0 = 0 ∧ ax z 1 = 0 ∧ ax z 2 = z := by simp [ax, ev]
      simp only [gs, ← Complex.ofReal_mul, ← Real.exp_add, nsq, PiLp.sub_apply, PiLp.add_apply, PiLp.smul_apply, smul_eq_mul, e3, hl, hj, hμ, ctr]
      congr 2; field_simp; ring
    have e3 := pg_mul μ0.ne' 0 0 0 0 (P - R) 0 w
    --> e3 : pg 0 0 μ (ax (P - R)) w * pg 0 0 g (ax 0) w = ↑(efac μ (P - R) g 0) * pg (0 + 0) (0 + 0) (μ + g) (ax (ctr μ (P - R) g 0)) w
    simp only [add_zero, pg00] at e3
    --> e3 : gs μ (ax (P - R)) w * gs g (ax 0) w = ↑(efac μ (P - R) g 0) * gs (μ + g) (ax (ctr μ (P - R) g 0)) w
    rw [add_sub_cancel_right, e0, e1]
    --> ⊢ ↑(ker k ‖w‖) * (pg a b p (ax P) (Z + l • w) * pg c d q (ax R) (Z + j • w)) * gs g (ax 0) w = …
    trans ((ze Z + l * ze w) ^ a * (ze Z + j * ze w) ^ c) * ((zb Z + l * zb w) ^ b * (zb Z + j * zb w) ^ d) *
      (ker k ‖w‖ * gs (p + q) (ax (ctr p P q R)) Z * (gs μ (ax (P - R)) w * gs g (ax 0) w))
    --> ⊢ … = (ze Z + ↑l * ze w) ^ a * (ze Z + ↑j * ze w) ^ c * ((zb Z + ↑l * zb w) ^ b * (zb Z + ↑j * zb w) ^ d) * (↑(ker k ‖w‖) * gs (p + q) (ax (ctr p P q R)) Z * (gs μ (ax (P - R)) w * gs g (ax 0) w))
    · unfold pg; rw [mul_mul_mul_comm (mon _ _ _), e2]; simp only [mon, map_add, map_smul, Complex.real_smul]; /-> ⊢ ↑(ker k ‖w‖) * ((ze Z + ↑l * ze w) ^ a * (zb Z + ↑l * zb w) ^ b * ((ze Z + ↑j * ze w) ^ c * (zb Z + ↑j * zb w) ^ d) * (gs μ (ax (P - R)) w * gs (p + q) (ax (ctr p P q R)) Z)) * gs g (ax 0) w = … -/ ring
    --> ⊢ (ze Z + ↑l * ze w) ^ a * (ze Z + ↑j * ze w) ^ c * ((zb Z + ↑l * zb w) ^ b * (zb Z + ↑j * zb w) ^ d) * (↑(ker k ‖w‖) * gs (p + q) (ax (ctr p P q R)) Z * (gs μ (ax (P - R)) w * gs g (ax 0) w)) = …
    rw [ecf_sum, ecf_sum, e3, sum_mul_sum]; simp only [sum_mul]
    --> ⊢ ∑ x ∈ range (a + c + 1), ∑ i ∈ range (b + d + 1), ↑(ecf a c x l j) * (ze w ^ x * ze Z ^ (a + c - x)) * (↑(ecf b d i l j) * (zb w ^ i * zb Z ^ (b + d - i))) * (… * (↑(efac μ (P - R) g 0) * gs (μ + g) (ax (ctr μ (P - R) g 0)) w)) = …
    refine sum_congr rfl fun n _ => sum_congr rfl fun m _ => ?_
    --> n : ℕ;  x✝¹ : n ∈ range (a + c + 1);  m : ℕ;  x✝ : m ∈ range (b + d + 1)
    --> ⊢ ↑(ecf a c n l j) * (ze w ^ n * ze Z ^ (a + c - n)) * (↑(ecf b d m l j) * (zb w ^ m * zb Z ^ (b + d - m))) * … = ↑(efac μ (P - R) g 0) * ↑(ecf a c n l j) * ↑(ecf b d m l j) * (↑(ker k ‖w - ax 0‖) * pg n m (μ + g) (ax (ctr μ (P - R) g 0)) w) * pg (a + c - n) (b + d - m) (p + q) (ax (ctr p P q R)) Z
    simp only [pg, mon, ax_zero, sub_zero]; /-> ⊢ … = … * (↑(ker k ‖w‖) * (ze w ^ n * zb w ^ m * gs (μ + g) (ax (ctr μ (P - R) g 0)) w)) * (ze Z ^ (a + c - n) * zb Z ^ (b + d - m) * gs (p + q) (ax (ctr p P q R)) Z) -/ ring
  simp only [key]
  --> ⊢ ∫ (x : Space), ∑ n ∈ range (a + c + 1), ∑ m ∈ range (b + d + 1), ↑(efac μ (P - R) g 0) * ↑(ecf a c n l j) * ↑(ecf b d m l j) * (↑(ker k ‖x - ax 0‖) * pg n m (μ + g) (ax (ctr μ (P - R) g 0)) x) * ∫ (Z : Space), pg (a + c - n) (b + d - m) (p + q) (ax (ctr p P q R)) Z = …
  have i := fun n m u v => ((tmp_ker k (ax 0) _ (isS_pg n m μ0 (ax (ctr μ (P - R) g 0)))).const_mul u).mul_const v
  --> i : ∀ (n m : ℕ) (u v : ℂ), Integrable (fun x => u * (↑((fun x => ker k ‖x - ax 0‖) x) * pg n m (μ + g) (ax (ctr μ (P - R) g 0)) x) * v) volume
  rw [integral_finset_sum _ fun _ _ => integrable_finset_sum _ fun _ _ => i _ _ _ _]
  --> ⊢ ∑ i ∈ range (a + c + 1), ∫ (a_1 : Space), ∑ i_1 ∈ range (b + d + 1), ↑(efac μ (P - R) g 0) * ↑(ecf a c i l j) * ↑(ecf b d i_1 l j) * (↑((fun x => ker k ‖x - ax 0‖) a_1) * pg i i_1 (μ + g) (ax (ctr μ (P - R) g 0)) a_1) * ∫ (Z : Space), pg (a + c - i) (b + d - i_1) (p + q) (ax (ctr p P q R)) Z = …
  simp only [integral_finset_sum _ fun _ _ => i _ _ _ _]
  --> ⊢ ∑ x ∈ range (a + c + 1), ∑ x_1 ∈ range (b + d + 1), ∫ (a_1 : Space), ↑(efac μ (P - R) g 0) * ↑(ecf a c x l j) * ↑(ecf b d x_1 l j) * (↑(ker k ‖a_1 - ax 0‖) * pg x x_1 (μ + g) (ax (ctr μ (P - R) g 0)) a_1) * ∫ (Z : Space), pg (a + c - x) (b + d - x_1) (p + q) (ax (ctr p P q R)) Z = …
  simp only [integral_mul_const, integral_const_mul, int_pot _ _ _ μ0, int_pg _ _ s0, ← Complex.ofReal_mul, ← Complex.ofReal_sum]
  --> ⊢ ↑(∑ i ∈ range (a + c + 1), ∑ i_1 ∈ range (b + d + 1), (efac μ (P - R) g 0 * ecf a c i l j * ecf b d i_1 l j * if i = i_1 then pot k i (μ + g) ((μ + g) * (ctr μ (P - R) g 0 - 0) ^ 2) else 0) * if a + c - i = b + d - i_1 then mom (a + c - i) (p + q) else 0) = …
  congr 1; split_ifs with h
  --> h : a + c = b + d
  --> ⊢ (∑ i ∈ range (a + c + 1), ∑ i_1 ∈ range (b + d + 1), (efac μ (P - R) g 0 * ecf a c i l j * ecf b d i_1 l j * if i = i_1 then pot k i (μ + g) ((μ + g) * (ctr μ (P - R) g 0 - 0) ^ 2) else 0) * if a + c - i = b + d - i_1 then mom (a + c - i) (p + q) else 0) = efac μ (P - R) g 0 * ∑ n ∈ range (a + c + 1), ecf a c n l j * ecf b d n l j * mom (a + c - n) (p + q) * pot k n (μ + g) ((μ + g) * ctr μ (P - R) g 0 ^ 2)
  · rw [← h, mul_sum]; refine sum_congr rfl fun n hn => ?_
    --> n : ℕ;  hn : n ∈ range (a + c + 1)
    --> ⊢ (∑ i ∈ range (a + c + 1), (efac μ (P - R) g 0 * ecf a c n l j * ecf b d i l j * if n = i then pot k n (μ + g) … else 0) * if a + c - n = a + c - i then mom (a + c - n) (p + q) else 0) = efac μ (P - R) g 0 * (… * …)
    rw [sum_eq_single_of_mem n hn fun m _ hm => by simp [hm.symm]]; simp only [if_true, sub_zero]; /-> ⊢ efac μ (P - R) g 0 * ecf a c n l j * ecf b d n l j * … * mom (a + c - n) (p + q) = efac μ (P - R) g 0 * (ecf a c n l j * ecf b d n l j * mom (a + c - n) (p + q) * pot k n (μ + g) ((μ + g) * ctr μ (P - R) g 0 ^ 2)) -/ ring
  --> h : ¬a + c = b + d
  --> ⊢ (∑ i ∈ range (a + c + 1), ∑ i_1 ∈ range (b + d + 1), (efac μ (P - R) g 0 * ecf a c i l j * ecf b d i_1 l j * if i = i_1 then pot k i (μ + g) ((μ + g) * (ctr μ (P - R) g 0 - 0) ^ 2) else 0) * if a + c - i = b + d - i_1 then mom (a + c - i) (p + q) else 0) = 0
  · refine sum_eq_zero fun n hn => sum_eq_zero fun m hm => ?_
    --> n : ℕ;  hn : n ∈ range (a + c + 1);  m : ℕ;  hm : m ∈ range (b + d + 1)
    --> ⊢ ((efac μ (P - R) g 0 * ecf a c n l j * ecf b d m l j * if n = m then pot k n (μ + g) … else 0) * if a + c - n = b + d - m then mom (a + c - n) (p + q) else 0) = 0
    rw [mem_range] at hn hm
    --> hn : n < a + c + 1;  hm : m < b + d + 1
    split_ifs <;> first | omega | simp

end Q
end

noncomputable section
namespace Q
open SchwartzMap Filter Topology ComplexConjugate Finset FourierTransform

abbrev S1 := 𝓢(Space, ℂ)
abbrev S2 := 𝓢(Space × Space, ℂ)

/-- The heat kernel of the kinetic energy, between two functions. -/
def heat (t : ℝ) (f g : Space → ℂ) : ℂ := ∫ x, conj (f x) * ((∫ y, g y * gs (1 / (2 * t)) x y) / mom 0 (1 / (2 * t)))
lemma mom_pos (n) {p : ℝ} (h : 0 < p) : 0 < mom n p := by unfold mom; /-> ⊢ 0 < Real.pi * √(Real.pi / p) * ↑n.factorial / p ^ (n + 1) -/ positivity
def ek (ξ : Space) : ℝ := 2 * Real.pi ^ 2 * ‖ξ‖ ^ 2
lemma planch (f g : S1) : ∫ x, conj (f x) * g x = ∫ ξ, conj (𝓕 f ξ) * 𝓕 g ξ := by
  have := integral_inner_fourier_fourier f g
  --> this : ∫ (ξ : Space), inner ℂ ((𝓕 f) ξ) ((𝓕 g) ξ) = ∫ (x : Space), inner ℂ (f x) (g x)
  simp only [RCLike.inner_apply'] at this; /-> this : ∫ (ξ : Space), (starRingEnd ℂ) ((𝓕 f) ξ) * (𝓕 g) ξ = ∫ (x : Space), (starRingEnd ℂ) (f x) * g x -/ exact this.symm
lemma heat_eq {t : ℝ} (ht : 0 < t) (f g : S1) : heat t f g = ip (fun ξ => Real.exp (-t * ek ξ)) (𝓕 f) (𝓕 g) := by
  have p0 : 0 < 1 / (2 * t) := by positivity
  obtain ⟨G, hG⟩ := isS_gs p0 0
  --> G : 𝓢(Space, ℂ);  hG : ⇑G = gs (1 / (2 * t)) 0
  have e : ∀ x, ∫ y, g y * gs (1 / (2 * t)) x y = SchwartzMap.convolution (ContinuousLinearMap.mul ℂ ℂ) g G x := fun x => by
    --> x : Space
    --> ⊢ ∫ (y : Space), g y * gs (1 / (2 * t)) x y = (((SchwartzMap.convolution (ContinuousLinearMap.mul ℂ ℂ)) g) G) x
    rw [SchwartzMap.convolution_apply, convolution_def]; /-> ⊢ ∫ (y : Space), g y * gs (1 / (2 * t)) x y = ∫ (t : Space), ((ContinuousLinearMap.mul ℂ ℂ) (g t)) (G (x - t)) -/ simp [hG, gs, norm_sub_rev]
  have e1 : ∀ ξ, 𝓕 G ξ = ((Real.pi : ℂ) / (1 / (2 * t) : ℝ)) ^ (Module.finrank ℝ Space / 2 : ℂ) * Real.exp (-t * ek ξ) := fun ξ => by
    --> ξ : Space
    --> ⊢ (𝓕 G) ξ = (↑Real.pi / ↑(1 / (2 * t))) ^ (↑(Module.finrank ℝ Space) / 2) * ↑(Real.exp (-t * ek ξ))
    have := fourier_gaussian_innerProductSpace (b := (1 / (2 * t) : ℝ)) (by rwa [Complex.ofReal_re]) ξ
    --> this : 𝓕 (fun v => Complex.exp (-↑(1 / (2 * t)) * ↑‖v‖ ^ 2)) ξ = (↑Real.pi / ↑(1 / (2 * t))) ^ (↑(Module.finrank ℝ Space) / 2) * Complex.exp (-↑Real.pi ^ 2 * ↑‖ξ‖ ^ 2 / ↑(1 / (2 * t)))
    rw [fourier_coe, hG]; refine Eq.trans ?_ (this.trans ?_)
    --> ⊢ 𝓕 (gs (1 / (2 * t)) 0) ξ = 𝓕 (fun v => Complex.exp (-↑(1 / (2 * t)) * ↑‖v‖ ^ 2)) ξ
    · exact congrArg (fun f : Space → ℂ => 𝓕 f ξ) (funext fun x => by simp [gs])
    --> ⊢ … * Complex.exp (-↑Real.pi ^ 2 * ↑‖ξ‖ ^ 2 / ↑(1 / (2 * t))) = (↑Real.pi / ↑(1 / (2 * t))) ^ (↑(Module.finrank ℝ Space) / 2) * ↑(Real.exp (-t * ek ξ))
    · congr 1; unfold ek; push_cast; congr 1; /-> ⊢ -↑Real.pi ^ 2 * ↑‖ξ‖ ^ 2 / (1 / (2 * ↑t)) = -↑t * (2 * ↑Real.pi ^ 2 * ↑‖ξ‖ ^ 2) -/ field_simp
  have e2 : 𝓕 G 0 = mom 0 (1 / (2 * t)) := by rw [← int_gs p0 0, fourier_coe, hG, Real.fourier_eq]; /-> ⊢ ∫ (v : Space), 𝐞 (-inner ℝ v 0) • gs (1 / (2 * t)) 0 v = ∫ (x : Space), gs (1 / (2 * t)) 0 x -/ simp
  rw [e1, show Real.exp (-t * ek 0) = 1 by simp [ek], Complex.ofReal_one, mul_one] at e2
  --> e2 : (↑Real.pi / ↑(1 / (2 * t))) ^ (↑(Module.finrank ℝ Space) / 2) = ↑(mom 0 (1 / (2 * t)))
  simp only [heat, e, ← mul_div_assoc, integral_div]
  --> ⊢ (∫ (a : Space), (starRingEnd ℂ) (f a) * (((SchwartzMap.convolution (ContinuousLinearMap.mul ℂ ℂ)) g) G) a) / ↑(mom 0 (1 / (2 * t))) = …
  rw [planch, ← integral_div, ip, fourier_convolution]; congr 1; ext ξ
  --> ξ : Space
  --> ⊢ (starRingEnd ℂ) ((𝓕 f) ξ) * (((pairing (ContinuousLinearMap.mul ℂ ℂ)) (𝓕 g)) (𝓕 G)) ξ / ↑(mom 0 (1 / (2 * t))) = ↑(Real.exp (-t * ek ξ)) * ((starRingEnd ℂ) ((𝓕 f) ξ) * (𝓕 g) ξ)
  have := Complex.ofReal_ne_zero.2 (mom_pos 0 p0).ne'
  --> this : ↑(mom 0 (1 / (2 * t))) ≠ 0
  simp only [pairing_apply_apply, ContinuousLinearMap.mul_apply', e1, e2]; /-> ⊢ (starRingEnd ℂ) ((𝓕 f) ξ) * ((𝓕 g) ξ * (↑(mom 0 (1 / (2 * t))) * ↑(Real.exp (-t * ek ξ)))) / ↑(mom 0 (1 / (2 * t))) = … -/ field_simp
lemma tmp_heat {t : ℝ} (ht : 0 < t) : Tmp fun ξ => Real.exp (-t * ek ξ) :=
  tmp_lin (by unfold ek; fun_prop) 0 1 fun x => by simp [ek]; /-> ⊢ 0 ≤ t * (2 * Real.pi ^ 2 * ‖x‖ ^ 2) -/ positivity

def Tf (f g : S1) : ℂ := (∑ i, inner ℂ (L2 (dv (ev i) f)) (L2 (dv (ev i) g))) / 2
def Tq (f : S1) : ℝ := (∑ i, ‖L2 (dv (ev i) f)‖ ^ 2) / 2
lemma Tq_fourier (f : S1) : Integrable (fun ξ => ek ξ * ‖𝓕 f ξ‖ ^ 2) ∧ Tq f = ∫ ξ, ek ξ * ‖𝓕 f ξ‖ ^ 2 := by
  have e : ∀ ξ, ek ξ * ‖𝓕 f ξ‖ ^ 2 = (∑ i, ‖𝓕 (dv (ev i) f) ξ‖ ^ 2) / 2 := fun ξ => by
    --> ξ : Space  ⊢ ek ξ * ‖(𝓕 f) ξ‖ ^ 2 = (∑ i, ‖(𝓕 ((dv (ev i)) f)) ξ‖ ^ 2) / 2
    have : ∀ i, 𝓕 (dv (ev i) f) ξ = 2 * Real.pi * Complex.I * (ξ i * 𝓕 f ξ) := fun i => by
      --> i : Fin 3  ⊢ (𝓕 ((dv (ev i)) f)) ξ = 2 * ↑Real.pi * Complex.I * (↑(ξ.ofLp i) * (𝓕 f) ξ)
      rw [show dv (ev i) f = LineDeriv.lineDerivOp (ev i) f from rfl, fourier_lineDerivOp_eq]
      --> ⊢ ((2 * ↑Real.pi * Complex.I) • (smulLeftCLM ℂ fun x => inner ℝ x (ev i)) (𝓕 f)) ξ = …
      simp [smulLeftCLM_apply_apply (Function.hasTemperateGrowth_inner_left (ev i))]; /-> ⊢ inner ℝ ξ (ev i) = ξ.ofLp i ∨ (𝓕 f) ξ = 0 -/ simp [inner_ev]
    simp [this, ek, nsq, Fin.sum_univ_three, mul_pow]; /-> ⊢ 2 * Real.pi ^ 2 * (ξ.ofLp 0 ^ 2 + ξ.ofLp 1 ^ 2 + ξ.ofLp 2 ^ 2) * ‖(𝓕 f) ξ‖ ^ 2 = (2 ^ 2 * Real.pi ^ 2 * (ξ.ofLp 0 ^ 2 * ‖(𝓕 f) ξ‖ ^ 2) + 2 ^ 2 * Real.pi ^ 2 * (ξ.ofLp 1 ^ 2 * ‖(𝓕 f) ξ‖ ^ 2) + 2 ^ 2 * Real.pi ^ 2 * (ξ.ofLp 2 ^ 2 * ‖(𝓕 f) ξ‖ ^ 2)) / 2 -/ ring
  simp only [e]
  --> ⊢ Integrable (fun ξ => (∑ i, ‖(𝓕 ((dv (ev i)) f)) ξ‖ ^ 2) / 2) volume ∧ Tq f = ∫ (ξ : Space), (∑ i, ‖(𝓕 ((dv (ev i)) f)) ξ‖ ^ 2) / 2
  refine ⟨(integrable_finset_sum _ fun i _ => int2 _).div_const _, ?_⟩
  --> ⊢ Tq f = ∫ (ξ : Space), (∑ i, ‖(𝓕 ((dv (ev i)) f)) ξ‖ ^ 2) / 2
  rw [integral_div, integral_finset_sum _ fun i _ => int2 _]; /-> ⊢ Tq f = (∑ i, ∫ (a : Space), ‖(𝓕 ((dv (ev i)) f)) a‖ ^ 2) / 2 -/ simp only [Tq, norm_L2, integral_norm_sq_fourier]

theorem nbar (c δ : ℝ) (hc : 0 < c) (n : ℕ) (t w : ℕ → ℝ) (ht : ∀ j < n, 0 < t j)
    (h : ∀ x, 0 ≤ x → (x + c)⁻¹ ≤ δ + ∑ j ∈ range n, w j * Real.exp (-t j * x)) :
    ∃ B : S1 →ₗ⋆[ℂ] S1 →ₗ[ℂ] ℂ, (∀ f g, B f g = δ * inner ℂ (L2 f) (L2 g) + ∑ j ∈ range n, w j * heat (t j) f g) ∧
      ∀ y f, 2 * (inner ℂ (L2 y) (L2 f)).re ≤ Tq f + c * ‖L2 f‖ ^ 2 + (B y y).re := by
  have T : ∀ k ≤ n, Tmp (fun ξ => δ + ∑ j ∈ range k, w j * Real.exp (-t j * ek ξ)) ∧ ∀ f g : S1,
      ip (fun ξ => δ + ∑ j ∈ range k, w j * Real.exp (-t j * ek ξ)) (𝓕 f) (𝓕 g) = δ * inner ℂ (L2 f) (L2 g) + ∑ j ∈ range k, w j * heat (t j) f g := by
    intro k hk
    --> k : ℕ;  hk : k ≤ n
    induction k with
    --> hk : 0 ≤ n
    --> ⊢ (Tmp fun ξ => δ + ∑ j ∈ range 0, w j * Real.exp (-t j * ek ξ)) ∧ ∀ (f g : S1), ip (fun ξ => δ + ∑ j ∈ range 0, w j * Real.exp (-t j * ek ξ)) (𝓕 f) (𝓕 g) = ↑δ * inner ℂ (L2 f) (L2 g) + ∑ j ∈ range 0, ↑(w j) * heat (t j) ⇑f ⇑g
    | zero => simp only [sum_range_zero, add_zero]; /-> ⊢ (Tmp fun ξ => δ) ∧ ∀ (f g : S1), ip (fun ξ => δ) (𝓕 f) (𝓕 g) = ↑δ * inner ℂ (L2 f) (L2 g) -/ exact ⟨tmp_const _, fun f g => by rw [inner_L2, planch, ip, integral_const_mul]⟩
    | succ k ih =>
      --> ih : k ≤ n → (Tmp fun ξ => δ + ∑ j ∈ range k, w j * Real.exp (-t j * ek ξ)) ∧ ∀ (f g : S1), ip (fun ξ => δ + ∑ j ∈ range k, w j * Real.exp (-t j * ek ξ)) (𝓕 f) (𝓕 g) = ↑δ * inner ℂ (L2 f) (L2 g) + ∑ j ∈ range k, ↑(w j) * heat (t j) ⇑f ⇑g
      --> hk : k + 1 ≤ n
      --> ⊢ (Tmp fun ξ => δ + ∑ j ∈ range (k + 1), w j * Real.exp (-t j * ek ξ)) ∧ ∀ (f g : S1), ip (fun ξ => δ + ∑ j ∈ range (k + 1), w j * Real.exp (-t j * ek ξ)) (𝓕 f) (𝓕 g) = ↑δ * inner ℂ (L2 f) (L2 g) + ∑ j ∈ range (k + 1), ↑(w j) * heat (t j) ⇑f ⇑g
      obtain ⟨a, b⟩ := ih (by omega)
      --> a : Tmp fun ξ => δ + ∑ j ∈ range k, w j * Real.exp (-t j * ek ξ)
      --> b : ∀ (f g : S1), ip (fun ξ => δ + ∑ j ∈ range k, w j * Real.exp (-t j * ek ξ)) (𝓕 f) (𝓕 g) = ↑δ * inner ℂ (L2 f) (L2 g) + ∑ j ∈ range k, ↑(w j) * heat (t j) ⇑f ⇑g
      have k' := tmp_heat (ht k hk)
      --> k' : Tmp fun ξ => Real.exp (-t k * ek ξ)
      simp only [sum_range_succ, ← add_assoc]
      --> ⊢ (Tmp fun ξ => δ + ∑ j ∈ range k, w j * Real.exp (-t j * ek ξ) + w k * Real.exp (-t k * ek ξ)) ∧ ∀ (f g : S1), ip (fun ξ => δ + ∑ j ∈ range k, w j * Real.exp (-t j * ek ξ) + w k * Real.exp (-t k * ek ξ)) (𝓕 f) (𝓕 g) = ↑δ * inner ℂ (L2 f) (L2 g) + ∑ j ∈ range k, ↑(w j) * heat (t j) ⇑f ⇑g + ↑(w k) * heat (t k) ⇑f ⇑g
      refine ⟨a.add (k'.cmul _), fun f g => ?_⟩
      --> f g : S1
      rw [← b, heat_eq (ht k hk)]; unfold ip
      --> ⊢ ∫ (x : Space), ↑(… x) * ((starRingEnd ℂ) ((𝓕 f) x) * (𝓕 g) x) = (∫ (x : Space), ↑((fun ξ => δ + ∑ j ∈ range k, w j * Real.exp (-t j * ek ξ)) x) * ((starRingEnd ℂ) ((𝓕 f) x) * (𝓕 g) x)) + ↑(w k) * ∫ (x : Space), ↑((fun ξ => Real.exp (-t k * ek ξ)) x) * ((starRingEnd ℂ) ((𝓕 f) x) * (𝓕 g) x)
      rw [← integral_const_mul, ← integral_add (a.int _ _) ((k'.int _ _).const_mul _)]; congr 1; ext x; push_cast; /-> x : Space  ⊢ (↑δ + ∑ x_1 ∈ range k, ↑(w x_1) * Complex.exp (-↑(t x_1) * ↑(ek x)) + ↑(w k) * Complex.exp (-↑(t k) * ↑(ek x))) * … = (↑δ + ∑ x_1 ∈ range k, ↑(w x_1) * Complex.exp (-↑(t x_1) * ↑(ek x))) * … + ↑(w k) * (Complex.exp (-↑(t k) * ↑(ek x)) * …) -/ ring
  obtain ⟨a, b⟩ := T n le_rfl
  --> a : Tmp fun ξ => δ + ∑ j ∈ range n, w j * Real.exp (-t j * ek ξ)
  --> b : ∀ (f g : S1), ip (fun ξ => δ + ∑ j ∈ range n, w j * Real.exp (-t j * ek ξ)) (𝓕 f) (𝓕 g) = ↑δ * inner ℂ (L2 f) (L2 g) + ∑ j ∈ range n, ↑(w j) * heat (t j) ⇑f ⇑g
  let F : S1 →ₗ[ℂ] S1 := (fourierTransformCLM ℂ).toLinearMap
  refine ⟨(a.form.comp F).compl₂ F, b, fun y f => ?_⟩
  --> y f : 𝓢(Space, ℂ)
  --> ⊢ 2 * (inner ℂ (L2 y) (L2 f)).re ≤ Tq f + c * ‖L2 f‖ ^ 2 + ((((a.form ∘ₛₗ F).compl₂ F) y) y).re
  change _ ≤ _ + (ip _ (𝓕 y) (𝓕 y)).re
  --> ⊢ 2 * (inner ℂ (L2 y) (L2 f)).re ≤ Tq f + c * ‖L2 f‖ ^ 2 + (ip (fun ξ => δ + ∑ j ∈ range n, w j * Real.exp (-t j * ek ξ)) (𝓕 y) (𝓕 y)).re
  obtain ⟨i1, e⟩ := Tq_fourier f
  --> i1 : Integrable (fun ξ => ek ξ * ‖(𝓕 f) ξ‖ ^ 2) volume
  --> e : Tq f = ∫ (ξ : Space), ek ξ * ‖(𝓕 f) ξ‖ ^ 2
  have i := ((isS (𝓕 y)).cj.mul (isS (𝓕 f))).int
  --> i : Integrable (fun x => (starRingEnd ℂ) ((𝓕 y) x) * (𝓕 f) x) volume
  have i2 := i1.fun_add ((int2 (𝓕 f)).const_mul c)
  --> i2 : Integrable (fun i => ek i * ‖(𝓕 f) i‖ ^ 2 + c * ‖(𝓕 f) i‖ ^ 2) volume
  rw [e, norm_L2, ← integral_norm_sq_fourier, ip_self, inner_L2, planch, ← integral_const_mul, ← integral_add i1 ((int2 _).const_mul c),
    ← integral_add i2 (a.int2 _), ← RCLike.re_to_complex, ← integral_re i, ← integral_const_mul]
  --> ⊢ ∫ (a : Space), 2 * RCLike.re ((starRingEnd ℂ) ((𝓕 y) a) * (𝓕 f) a) ≤ ∫ (a : Space), ek a * ‖(𝓕 f) a‖ ^ 2 + c * ‖(𝓕 f) a‖ ^ 2 + (δ + ∑ j ∈ range n, w j * Real.exp (-t j * ek a)) * ‖(𝓕 y) a‖ ^ 2
  refine integral_mono (i.re.const_mul _) (i2.add (a.int2 _)) fun x => ?_
  --> x : Space
  --> ⊢ 2 * RCLike.re ((starRingEnd ℂ) ((𝓕 y) x) * (𝓕 f) x) ≤ ek x * ‖(𝓕 f) x‖ ^ 2 + c * ‖(𝓕 f) x‖ ^ 2 + (δ + ∑ j ∈ range n, w j * Real.exp (-t j * ek x)) * ‖(𝓕 y) x‖ ^ 2
  have k0 : 0 ≤ ek x := by unfold ek; /-> ⊢ 0 ≤ 2 * Real.pi ^ 2 * ‖x‖ ^ 2 -/ positivity
  have h1 := mul_le_mul_of_nonneg_right (h _ k0) (sq_nonneg ‖𝓕 y x‖)
  --> h1 : (ek x + c)⁻¹ * ‖(𝓕 y) x‖ ^ 2 ≤ (δ + ∑ j ∈ range n, w j * Real.exp (-t j * ek x)) * ‖(𝓕 y) x‖ ^ 2
  have : RCLike.re (conj (𝓕 y x) * 𝓕 f x) ≤ ‖𝓕 y x‖ * ‖𝓕 f x‖ := (RCLike.re_le_norm _).trans (by simp)
  have e : (ek x + c) * ‖𝓕 f x‖ ^ 2 + (ek x + c)⁻¹ * ‖𝓕 y x‖ ^ 2 = 2 * (‖𝓕 y x‖ * ‖𝓕 f x‖) + ((ek x + c) * ‖𝓕 f x‖ - ‖𝓕 y x‖) ^ 2 / (ek x + c) := by field_simp; /-> ⊢ (ek x + c) ^ 2 * ‖(𝓕 f) x‖ ^ 2 + ‖(𝓕 y) x‖ ^ 2 = (ek x + c) * ‖(𝓕 f) x‖ * ‖(𝓕 y) x‖ * 2 + … -/ ring
  have : 0 ≤ ((ek x + c) * ‖𝓕 f x‖ - ‖𝓕 y x‖) ^ 2 / (ek x + c) := by positivity
  simp only []; linarith

lemma quad_check (c δ : ℝ) (hc : 0 < c) (n : ℕ) (t w : ℕ → ℝ) (hw : ∀ j < n, 0 < w j) (N : ℕ) (x : ℕ → ℝ) (x0 : x 0 ≤ 0)
    (xp : ∀ k, 0 < x k + c) (xN : 1 / (x N + c) ≤ δ)
    (h : ∀ k < N, ∀ e < 2, 1 / (x (k + e) + c) ≤ δ + ∑ j ∈ range n, w j * Real.exp (-t j * ((x k + x (k + 1)) / 2)) * (1 - t j * (x (k + e) - (x k + x (k + 1)) / 2)))
    (y : ℝ) (hy : 0 ≤ y) : (y + c)⁻¹ ≤ δ + ∑ j ∈ range n, w j * Real.exp (-t j * y) := by
  by_contra H
  --> H : ¬(y + c)⁻¹ ≤ δ + ∑ j ∈ range n, w j * Real.exp (-t j * y)  ⊢ False
  have : ∀ k ≤ N, x k ≤ y := by
    intro k hk
    --> k : ℕ;  hk : k ≤ N
    induction k with
    --> hk : 0 ≤ N  ⊢ x 0 ≤ y
    | zero => linarith
    | succ k ih =>
      --> ih : k ≤ N → x k ≤ y;  hk : k + 1 ≤ N  ⊢ x (k + 1) ≤ y
      by_contra! l
      --> l : y < x (k + 1)  ⊢ False
      obtain ⟨a, b, ha, hb, ab, e⟩ := Icc_subset_segment (𝕜 := ℝ) ⟨ih (by omega), l.le⟩
      --> a b : ℝ;  ha : 0 ≤ a;  hb : 0 ≤ b;  ab : a + b = 1;  e : a • x k + b • x (k + 1) = y
      have cv := (convexOn_zpow (𝕜 := ℝ) (-1)).2 (xp k) (xp (k + 1)) ha hb ab
      --> cv : (fun x => x ^ (-1)) (a • (x k + c) + b • (x (k + 1) + c)) ≤ a • (fun x => x ^ (-1)) (x k + c) + b • (fun x => x ^ (-1)) (x (k + 1) + c)
      simp only [smul_eq_mul, zpow_neg_one] at cv e
      --> e : a * x k + b * x (k + 1) = y
      --> cv : (a * (x k + c) + b * (x (k + 1) + c))⁻¹ ≤ a * (x k + c)⁻¹ + b * (x (k + 1) + c)⁻¹
      rw [show a * (x k + c) + b * (x (k + 1) + c) = y + c by linear_combination e + c * ab] at cv
      --> cv : (y + c)⁻¹ ≤ a * (x k + c)⁻¹ + b * (x (k + 1) + c)⁻¹
      have h0 := h k hk 0 (by omega); have h1 := h k hk 1 (by omega)
      --> h0 : 1 / (x (k + 0) + c) ≤ δ + ∑ j ∈ range n, w j * Real.exp (-t j * ((x k + x (k + 1)) / 2)) * (1 - t j * (x (k + 0) - (x k + x (k + 1)) / 2))
      --> h1 : 1 / (x (k + 1) + c) ≤ δ + ∑ j ∈ range n, w j * Real.exp (-t j * ((x k + x (k + 1)) / 2)) * (1 - t j * (x (k + 1) - (x k + x (k + 1)) / 2))
      rw [one_div] at h0 h1
      --> h0 : (x (k + 0) + c)⁻¹ ≤ …;  h1 : (x (k + 1) + c)⁻¹ ≤ …
      generalize (x k + x (k + 1)) / 2 = m at h0 h1
      --> m : ℝ
      --> h0 : (x (k + 0) + c)⁻¹ ≤ δ + ∑ j ∈ range n, w j * Real.exp (-t j * m) * (1 - t j * (x (k + 0) - m))
      --> h1 : (x (k + 1) + c)⁻¹ ≤ δ + ∑ j ∈ range n, w j * Real.exp (-t j * m) * (1 - t j * (x (k + 1) - m))
      refine H (cv.trans ((add_le_add (mul_le_mul_of_nonneg_left h0 ha) (mul_le_mul_of_nonneg_left h1 hb)).trans ?_))
      --> ⊢ a * (δ + ∑ j ∈ range n, w j * Real.exp (-t j * m) * (1 - t j * (x (k + 0) - m))) + b * (δ + ∑ j ∈ range n, w j * Real.exp (-t j * m) * (1 - t j * (x (k + 1) - m))) ≤ δ + ∑ j ∈ range n, w j * Real.exp (-t j * y)
      rw [mul_add, mul_add, add_add_add_comm, ← add_mul, ab, one_mul, mul_sum, mul_sum, ← sum_add_distrib]
      --> ⊢ δ + ∑ x_1 ∈ range n, (a * (w x_1 * Real.exp (-t x_1 * m) * (1 - t x_1 * (x (k + 0) - m))) + b * (w x_1 * Real.exp (-t x_1 * m) * (1 - t x_1 * (x (k + 1) - m)))) ≤ …
      refine add_le_add le_rfl (sum_le_sum fun j hj => ?_)
      --> j : ℕ;  hj : j ∈ range n
      --> ⊢ a * (w j * Real.exp (-t j * m) * (1 - t j * (x (k + 0) - m))) + b * (w j * Real.exp (-t j * m) * (1 - t j * (x (k + 1) - m))) ≤ w j * Real.exp (-t j * y)
      have := hw j (mem_range.1 hj)
      --> this : 0 < w j
      calc _ = w j * Real.exp (-t j * m) * (-t j * (y - m) + 1) := by rw [← e, show b = 1 - a by linarith]; simp only [add_zero]; /-> ⊢ a * (w j * Real.exp (-t j * m) * (1 - t j * (x k - m))) + (1 - a) * … = w j * Real.exp (-t j * m) * (-t j * (a * x k + (1 - a) * x (k + 1) - m) + 1) -/ ring
        _ ≤ w j * Real.exp (-t j * m) * Real.exp (-t j * (y - m)) := by gcongr; /-> ⊢ -t j * (y - m) + 1 ≤ Real.exp (-t j * (y - m)) -/ exact Real.add_one_le_exp _
        _ = _ := by rw [mul_assoc, ← Real.exp_add]; congr 2; /-> ⊢ -t j * m + -t j * (y - m) = -t j * y -/ ring
  refine H (le_add_of_le_of_nonneg (le_trans ?_ xN) (sum_nonneg fun j hj => by have := hw j (mem_range.1 hj); /-> j : ℕ;  hj : j ∈ range n;  this : 0 < w j  ⊢ 0 ≤ w j * Real.exp (-t j * y) -/ positivity))
  --> ⊢ (y + c)⁻¹ ≤ 1 / (x N + c)
  rw [one_div]; /-> ⊢ (y + c)⁻¹ ≤ (x N + c)⁻¹ -/ exact inv_anti₀ (xp N) (by linarith [this N le_rfl])

/-- A primitive with magnetic number `m`. -/
def prim (m : ℤ) (p c : ℝ) : Space → ℂ := pg m.toNat (-m).toNat p (ax c)
lemma conj_prim (m p c x) : conj (prim m p c x) = prim (-m) p c x := by simp [prim, conj_pg]
lemma prim0 (p c x) : prim 0 p c x = gs p (ax c) x := pg00 ..
def ovl (l : ℕ) (p c q d : ℝ) : ℝ := efac p c q d * mom l (p + q)

section
variable {p q : ℝ} (hp : 0 < p) (hq : 0 < q) (m k : ℤ) (c d : ℝ)
include hp hq
lemma prim_gen {w : Space → ℂ} {F : ℕ → ℝ} (h : ∀ a b, ∫ x, w x * pg a b (p + q) (ax (ctr p c q d)) x = ((if a = b then F a else 0 : ℝ) : ℂ)) :
    ∫ x, w x * (conj (prim m p c x) * prim k q d x) = ((if m = k then efac p c q d * F m.natAbs else 0 : ℝ) : ℂ) := by
  simp only [prim, conj_pg, pg_mul (add_pos hp hq).ne', mul_left_comm (w _), integral_const_mul, h, ← Complex.ofReal_mul]
  --> ⊢ ↑(efac p c q d * if (-m).toNat + k.toNat = m.toNat + (-k).toNat then F ((-m).toNat + k.toNat) else 0) = …
  congr 1; /-> ⊢ … = if m = k then efac p c q d * F m.natAbs else 0 -/ split_ifs <;> first | omega | (congr 2; omega) | simp
lemma prim_S : ∫ x, conj (prim m p c x) * prim k q d x = ((if m = k then ovl m.natAbs p c q d else 0 : ℝ) : ℂ) := by
  simpa only [one_mul, ovl] using prim_gen hp hq m k c d (w := fun _ => 1) (F := fun a => mom a (p + q)) fun a b => by simp only [one_mul, int_pg _ _ (add_pos hp hq)]
lemma prim_V (j : ℕ) (A : ℝ) : ∫ x, (ker j ‖x - ax A‖ : ℂ) * (conj (prim m p c x) * prim k q d x) =
    ((if m = k then efac p c q d * pot j m.natAbs (p + q) ((p + q) * (ctr p c q d - A) ^ 2) else 0 : ℝ) : ℂ) :=
  prim_gen hp hq m k c d fun a b => int_pot j a b (add_pos hp hq) _ A
lemma prim_T (f g : S1) (hf : ⇑f = prim m p c) (hg : ⇑g = prim k q d) : Tf f g =
    ((if m = k then ovl m.natAbs p c q d * (p * q / (p + q)) * (2 * m.natAbs + 3 - 2 * (p * q / (p + q)) * (c - d) ^ 2) else 0 : ℝ) : ℂ) := by
  have s := add_pos hp hq
  --> s : 0 < p + q
  unfold prim at hf hg
  --> hf : ⇑f = pg m.toNat (-m).toNat p (ax c);  hg : ⇑g = pg k.toNat (-k).toNat q (ax d)
  generalize ha : m.toNat = a at hf; generalize hb : (-m).toNat = b at hf
  --> a : ℕ;  ha : m.toNat = a;  b : ℕ;  hb : (-m).toNat = b;  hf : ⇑f = pg a b p (ax c)
  generalize ha' : k.toNat = a' at hg; generalize hb' : (-k).toNat = b' at hg
  --> a' : ℕ;  ha' : k.toNat = a';  b' : ℕ;  hb' : (-k).toNat = b';  hg : ⇑g = pg a' b' q (ax d)
  have d1 : ∀ v x, dv v f x = dpg a b p (ax c) v x := fun v x => (dv_line v f x).unique (hf ▸ hd_pg ..)
  have d2 : ∀ v x, dv v g x = dpg a' b' q (ax d) v x := fun v x => (dv_line v g x).unique (hg ▸ hd_pg ..)
  have I := fun i => ((isS (dv (ev i) f)).cj.mul (isS (dv (ev i) g))).int
  --> I : ∀ (i : Fin 3), Integrable (fun x => (starRingEnd ℂ) (((dv (ev i)) f) x) * ((dv (ev i)) g) x) volume
  have J := fun a b k => (isS_pg a b s (ax (ctr p c q d))).int.const_mul k
  --> J : ∀ (a b : ℕ) (k : ℂ), Integrable (fun x => k * pg a b (p + q) (ax (ctr p c q d)) x) volume
  have e : ∀ x, ∑ i, conj (dv (ev i) f x) * dv (ev i) g x - (efac p c q d * 2 * (a * a' + b * b') * pg (b + a' - 1) (a + b' - 1) (p + q) (ax (ctr p c q d)) x -
      efac p c q d * 2 * (q * (a + b) + p * (a' + b')) * pg (b + a') (a + b') (p + q) (ax (ctr p c q d)) x) =
      efac p c q d * 4 * p * q * ((inner ℝ (x - ax c) (x - ax d) : ℝ) * pg (b + a') (a + b') (p + q) (ax (ctr p c q d)) x) := fun x => by
    --> x : Space
    --> ⊢ ∑ i, (starRingEnd ℂ) (((dv (ev i)) f) x) * ((dv (ev i)) g) x - (↑(efac p c q d) * 2 * (↑a * ↑a' + ↑b * ↑b') * pg (b + a' - 1) (a + b' - 1) (p + q) (ax (ctr p c q d)) x - ↑(efac p c q d) * 2 * (↑q * (↑a + ↑b) + ↑p * (↑a' + ↑b')) * pg (b + a') (a + b') (p + q) (ax (ctr p c q d)) x) = ↑(efac p c q d) * 4 * ↑p * ↑q * (↑(inner ℝ (x - ax c) (x - ax d)) * pg (b + a') (a + b') (p + q) (ax (ctr p c q d)) x)
    have e3 : ∀ z, ax z 0 = 0 ∧ ax z 1 = 0 ∧ ax z 2 = z := by simp [ax, ev]
    have E0 : (efac p c q d : ℂ) ≠ 0 := Complex.ofReal_ne_zero.2 (Real.exp_pos _).ne'
    have g3 : gs (p + q) (ax (ctr p c q d)) x = gs p (ax c) x * gs q (ax d) x / efac p c q d := by
      have := pg_mul s.ne' 0 0 0 0 c d x
      --> this : pg 0 0 p (ax c) x * pg 0 0 q (ax d) x = ↑(efac p c q d) * pg (0 + 0) (0 + 0) (p + q) (ax (ctr p c q d)) x
      simp only [pg00, add_zero] at this; rw [this]; /-> this : gs p (ax c) x * gs q (ax d) x = ↑(efac p c q d) * gs (p + q) (ax (ctr p c q d)) x  ⊢ gs (p + q) (ax (ctr p c q d)) x = ↑(efac p c q d) * gs (p + q) (ax (ctr p c q d)) x / ↑(efac p c q d) -/ field_simp
    have u1 : ∀ (a b : ℕ) p c, a * ze x * pg (a - 1) b p c x = a * pg a b p c x := fun a b p c => by cases a <;> simp [pg, mon]; ring
    have u2 : ∀ (a b : ℕ) p c, b * zb x * pg a (b - 1) p c x = b * pg a b p c x := fun a b p c => by cases b <;> simp [pg, mon]; ring
    have v1 : a * a' * (pg b (a - 1) p (ax c) x * pg (a' - 1) b' q (ax d) x) = a * a' * (efac p c q d * pg (b + a' - 1) (a + b' - 1) (p + q) (ax (ctr p c q d)) x) := by
      rw [pg_mul s.ne']; /-> ⊢ ↑a * ↑a' * (↑(efac p c q d) * pg (b + (a' - 1)) (a - 1 + b') (p + q) (ax (ctr p c q d)) x) = … -/ cases a <;> cases a' <;> simp
    have v2 : b * b' * (pg (b - 1) a p (ax c) x * pg a' (b' - 1) q (ax d) x) = b * b' * (efac p c q d * pg (b + a' - 1) (a + b' - 1) (p + q) (ax (ctr p c q d)) x) := by
      rw [pg_mul s.ne']; /-> ⊢ ↑b * ↑b' * (↑(efac p c q d) * pg (b - 1 + a') (a + (b' - 1)) (p + q) (ax (ctr p c q d)) x) = … -/ cases b <;> cases b' <;> simp
    have v3 := pg_mul s.ne' b a a' b' c d x
    --> v3 : pg b a p (ax c) x * pg a' b' q (ax d) x = ↑(efac p c q d) * pg (b + a') (a + b') (p + q) (ax (ctr p c q d)) x
    have w : ∑ i, conj (dv (ev i) f x) * dv (ev i) g x = 2 * a * a' * (pg b (a - 1) p (ax c) x * pg (a' - 1) b' q (ax d) x) + 2 * b * b' * (pg (b - 1) a p (ax c) x * pg a' (b' - 1) q (ax d) x)
        - 2 * q * (b * ze x * pg (b - 1) a p (ax c) x + a * zb x * pg b (a - 1) p (ax c) x) * pg a' b' q (ax d) x
        - 2 * p * (a' * ze x * pg (a' - 1) b' q (ax d) x + b' * zb x * pg a' (b' - 1) q (ax d) x) * pg b a p (ax c) x
        + 4 * p * q * (inner ℝ (x - ax c) (x - ax d) : ℝ) * (pg b a p (ax c) x * pg a' b' q (ax d) x) := by
      simp only [d1, d2, Fin.sum_univ_three, dpg, inner_ev, ze_ev]
      simp only [ze_eq, zb_eq, PiLp.inner_apply, Fin.sum_univ_three, PiLp.sub_apply, e3, RCLike.inner_apply, conj_trivial]
      simp only [map_sub, map_add, map_mul, map_neg, conj_pg, Complex.conj_ofReal, Complex.conj_I, map_natCast, map_one, map_zero, map_ofNat]
      push_cast; ring_nf; simp only [Complex.I_sq]; ring
    rw [w, u1, u1, u2, u2]
    --> ⊢ 2 * ↑a * ↑a' * (pg b (a - 1) p (ax c) x * pg (a' - 1) b' q (ax d) x) + 2 * ↑b * ↑b' * (pg (b - 1) a p (ax c) x * pg a' (b' - 1) q (ax d) x) - 2 * ↑q * (↑b * pg b a p (ax c) x + ↑a * pg b a p (ax c) x) * pg a' b' q (ax d) x - 2 * ↑p * (↑a' * pg a' b' q (ax d) x + ↑b' * pg a' b' q (ax d) x) * pg b a p (ax c) x + 4 * ↑p * ↑q * ↑(inner ℝ (x - ax c) (x - ax d)) * (pg b a p (ax c) x * pg a' b' q (ax d) x) - … = …
    linear_combination 2 * v1 + 2 * v2 + (4 * p * q * (inner ℝ (x - ax c) (x - ax d) : ℝ) - 2 * (q * (a + b) + p * (a' + b'))) * v3
  have := congrArg (fun f : Space → ℂ => ∫ x, f x) (funext e)
  rw [integral_sub (integrable_finset_sum _ fun i _ => I i) ((J _ _ _).sub' (J _ _ _)), integral_sub (J _ _ _) (J _ _ _), integral_finset_sum _ fun i _ => I i, sub_eq_iff_eq_add] at this
  simp only [Tf, inner_L2]; rw [this]
  --> ⊢ ((∫ (x : Space), ↑(efac p c q d) * 4 * ↑p * ↑q * (↑(inner ℝ (x - ax c) (x - ax d)) * pg (b + a') (a + b') (p + q) (ax (ctr p c q d)) x)) + ((∫ (a_1 : Space), ↑(efac p c q d) * 2 * (↑a * ↑a' + ↑b * ↑b') * pg (b + a' - 1) (a + b' - 1) (p + q) (ax (ctr p c q d)) a_1) - ∫ (a_1 : Space), ↑(efac p c q d) * 2 * (↑q * (↑a + ↑b) + ↑p * (↑a' + ↑b')) * pg (b + a') (a + b') (p + q) (ax (ctr p c q d)) a_1)) / 2 = …
  simp only [integral_const_mul, int_quad _ _ s, int_pg _ _ s]
  --> ⊢ (↑(efac p c q d) * 4 * ↑p * ↑q * ↑(if b + a' = a + b' then ((↑(b + a') + 3 / 2) / (p + q) + (ctr p c q d - c) * (ctr p c q d - d)) * mom (b + a') (p + q) else 0) + (… * ↑(if b + a' - 1 = a + b' - 1 then mom (b + a' - 1) (p + q) else 0) - … * ↑(if b + a' = a + b' then mom (b + a') (p + q) else 0))) / 2 = …
  clear this e I J d1 d2 hf hg
  have s' : (p + q : ℂ) ≠ 0 := by exact_mod_cast s.ne'
  by_cases h : m = k
  --> h : m = k
  · obtain rfl : a = a' := by omega
    --> ⊢ (↑(efac p c q d) * 4 * ↑p * ↑q * ↑(if b + a = a + b' then ((↑(b + a) + 3 / 2) / (p + q) + …) * mom (b + a) (p + q) else 0) + (↑(efac p c q d) * 2 * (↑a * ↑a + ↑b * ↑b') * ↑(if b + a - 1 = a + b' - 1 then mom (b + a - 1) (p + q) else 0) - ↑(efac p c q d) * 2 * (↑q * (↑a + ↑b) + ↑p * (↑a + ↑b')) * ↑(if b + a = a + b' then mom (b + a) (p + q) else 0))) / 2 = …
    obtain rfl : b = b' := by omega
    --> ⊢ (↑(efac p c q d) * 4 * ↑p * ↑q * ↑(if b + a = a + b then … else 0) + (↑(efac p c q d) * 2 * (↑a * ↑a + ↑b * ↑b) * ↑(if b + a - 1 = a + b - 1 then mom (b + a - 1) (p + q) else 0) - ↑(efac p c q d) * 2 * (↑q * (↑a + ↑b) + ↑p * (↑a + ↑b)) * ↑(if b + a = a + b then mom (b + a) (p + q) else 0))) / 2 = …
    have h1 : a + b = m.natAbs := by omega
    have h2 : (a * a + b * b : ℂ) = (a + b) ^ 2 := by obtain h | h : a = 0 ∨ b = 0 := (by omega); all_goals simp [h, sq]
    rw [add_comm b a, h2, ← Nat.cast_add, h1, if_pos h]; simp only [if_true]
    --> ⊢ (↑(efac p c q d) * 4 * ↑p * ↑q * ↑(((↑m.natAbs + 3 / 2) / (p + q) + …) * mom m.natAbs (p + q)) + (↑(efac p c q d) * 2 * ↑m.natAbs ^ 2 * ↑(mom (m.natAbs - 1) (p + q)) - ↑(efac p c q d) * 2 * (↑q * ↑m.natAbs + ↑p * ↑m.natAbs) * ↑(mom m.natAbs (p + q)))) / 2 = ↑(… * …)
    cases m.natAbs <;> simp only [ovl, mom, ctr, Nat.add_sub_cancel, Nat.factorial_succ] <;> push_cast <;> field_simp <;> ring
  --> h : ¬m = k
  · rw [if_neg h, if_neg (show ¬b + a' = a + b' by omega), if_neg (show ¬b + a' = a + b' by omega)]
    --> ⊢ (↑(efac p c q d) * 4 * ↑p * ↑q * ↑0 + (… - … * ↑0)) / 2 = ↑0
    split_ifs
    --> h✝ : b + a' - 1 = a + b' - 1
    --> ⊢ (↑(efac p c q d) * 4 * ↑p * ↑q * ↑0 + (… * ↑(mom (b + a' - 1) (p + q)) - …)) / 2 = ↑0
    · obtain ⟨h, h'⟩ | ⟨h, h'⟩ : (a = 0 ∧ b' = 0) ∨ (a' = 0 ∧ b = 0) := by omega
      all_goals simp [h, h']
    --> h✝ : ¬b + a' - 1 = a + b' - 1  ⊢ (↑(efac p c q d) * 4 * ↑p * ↑q * ↑0 + (… * ↑0 - …)) / 2 = ↑0
    · simp
lemma prim_conv (x : Space) : ∫ y, prim m p c y * gs q x y = ((q / (p + q)) ^ m.natAbs * mom 0 (p + q) : ℝ) * prim m (p * q / (p + q)) c x := by
  have s := add_pos hp hq
  --> s : 0 < p + q
  have := int_harm (a := m.toNat) (b := (-m).toNat) (by omega) s ((p / (p + q)) • ax c + (q / (p + q)) • x)
  --> this : ∫ (x_1 : Space), pg m.toNat (-m).toNat (p + q) ((p / (p + q)) • ax c + (q / (p + q)) • x) x_1 = mon m.toNat (-m).toNat ((p / (p + q)) • ax c + (q / (p + q)) • x) * ↑(mom 0 (p + q))
  simp only [prim, pg, mul_assoc, gs_mul s.ne'] at this ⊢
  --> this : ∫ (x_1 : Space), mon m.toNat (-m).toNat x_1 * gs (p + q) … x_1 = …
  --> ⊢ ∫ (y : Space), mon m.toNat (-m).toNat y * (gs (p * q / (p + q)) (ax c) x * gs (p + q) ((p / (p + q)) • ax c + (q / (p + q)) • x) y) = … * (mon m.toNat (-m).toNat x * gs (p * q / (p + q)) (ax c) x)
  simp only [mul_left_comm (mon _ _ _), integral_const_mul, this]
  --> ⊢ gs (p * q / (p + q)) (ax c) x * (mon m.toNat (-m).toNat … * ↑(mom 0 (p + q))) = …
  rw [gs_comm _ _ x, show m.natAbs = m.toNat + (-m).toNat by omega]
  --> ⊢ gs (p * q / (p + q)) x (ax c) * … = ↑((q / (p + q)) ^ (m.toNat + (-m).toNat) * mom 0 (p + q)) * (mon m.toNat (-m).toNat x * gs (p * q / (p + q)) x (ax c))
  simp only [mon, map_add, map_smul, ze_ax, zb_ax, Complex.real_smul, mul_zero, zero_add, mul_pow]; push_cast; /-> ⊢ gs (p * q / (p + q)) x (ax c) * ((↑q / (↑p + ↑q)) ^ m.toNat * ze x ^ m.toNat * ((↑q / (↑p + ↑q)) ^ (-m).toNat * zb x ^ (-m).toNat) * ↑(mom 0 (p + q))) = (↑q / (↑p + ↑q)) ^ (m.toNat + (-m).toNat) * ↑(mom 0 (p + q)) * (ze x ^ m.toNat * zb x ^ (-m).toNat * gs (p * q / (p + q)) x (ax c)) -/ ring
lemma prim_H {t : ℝ} (ht : 0 < t) : heat t (prim m p c) (prim k q d) =
    ((if m = k then ovl m.natAbs p c (q / (1 + 2 * t * q)) d / ((1 + 2 * t * q) ^ (m.natAbs + 1) * √(1 + 2 * t * q)) else 0 : ℝ) : ℂ) := by
  have g : 0 < 1 / (2 * t) := by positivity
  simp only [heat, prim_conv hq g, mul_div_right_comm _ (prim _ _ _ _), mul_left_comm (conj _), integral_const_mul]
  --> ⊢ ↑((1 / (2 * t) / (q + 1 / (2 * t))) ^ k.natAbs * mom 0 (q + 1 / (2 * t))) / ↑(mom 0 (1 / (2 * t))) * ∫ (a : Space), (starRingEnd ℂ) (prim m p c a) * prim k (q * (1 / (2 * t)) / (q + 1 / (2 * t))) d a = …
  rw [prim_S hp (by positivity), ← Complex.ofReal_div, ← Complex.ofReal_mul]; congr 1
  --> ⊢ (… * mom 0 (q + 1 / (2 * t)) / mom 0 (1 / (2 * t)) * if m = k then ovl m.natAbs p c … d else 0) = if m = k then … else 0
  split_ifs with h
  --> h : m = k
  --> ⊢ (1 / (2 * t) / (q + 1 / (2 * t))) ^ k.natAbs * mom 0 (q + 1 / (2 * t)) / mom 0 (1 / (2 * t)) * ovl m.natAbs p c (q * (1 / (2 * t)) / (q + 1 / (2 * t))) d = ovl m.natAbs p c (q / (1 + 2 * t * q)) d / ((1 + 2 * t * q) ^ (m.natAbs + 1) * √(1 + 2 * t * q))
  · subst h
    --> ⊢ (1 / (2 * t) / (q + 1 / (2 * t))) ^ m.natAbs * mom 0 (q + 1 / (2 * t)) / mom 0 (1 / (2 * t)) * … = …
    rw [show q + 1 / (2 * t) = (1 + 2 * t * q) * (1 / (2 * t)) by field_simp; /-> ⊢ q * 2 * t + 1 = 1 + q * 2 * t -/ ring]
    --> ⊢ (1 / (2 * t) / ((1 + 2 * t * q) * (1 / (2 * t)))) ^ m.natAbs * mom 0 ((1 + 2 * t * q) * (1 / (2 * t))) / mom 0 (1 / (2 * t)) * ovl m.natAbs p c (q * (1 / (2 * t)) / ((1 + 2 * t * q) * (1 / (2 * t)))) d = …
    have u : 0 < 1 + 2 * t * q := by positivity
    generalize 1 / (2 * t) = G at g; generalize 1 + 2 * t * q = U at u
    --> G : ℝ;  g : 0 < G;  U : ℝ;  u : 0 < U
    --> ⊢ (G / (U * G)) ^ m.natAbs * mom 0 (U * G) / mom 0 G * ovl m.natAbs p c (q * G / (U * G)) d = ovl m.natAbs p c (q / U) d / (U ^ (m.natAbs + 1) * √U)
    rw [mul_div_mul_right _ _ g.ne', show G / (U * G) = 1 / U by field_simp]
    --> ⊢ (1 / U) ^ m.natAbs * mom 0 (U * G) / mom 0 G * ovl m.natAbs p c (q / U) d = …
    simp only [mom, Real.sqrt_div Real.pi_pos.le, Real.sqrt_mul u.le, div_pow, one_pow, zero_add, pow_one]; field_simp; /-> ⊢ ovl m.natAbs p c (q / U) d * U ^ (m.natAbs + 1) = U ^ m.natAbs * U * ovl m.natAbs p c (q / U) d -/ ring
  --> h : ¬m = k
  --> ⊢ (1 / (2 * t) / (q + 1 / (2 * t))) ^ k.natAbs * mom 0 (q + 1 / (2 * t)) / mom 0 (1 / (2 * t)) * 0 = 0
  · simp
end

/-- A correlated Gaussian. -/
def ecg (p c q d g : ℝ) (x : Space × Space) : ℂ := prim 0 p c x.1 * prim 0 q d x.2 * gs g x.2 x.1
lemma ecg_swap (p c q d g x y) : ecg p c q d g (x, y) = ecg q d p c g (y, x) := by simp only [ecg, gs_comm g x y]; /-> ⊢ prim 0 p c x * prim 0 q d y * gs g y x = prim 0 q d y * prim 0 p c x * gs g y x -/ ring
lemma isS_ecg {p q g : ℝ} (hp : 0 < p) (hq : 0 < q) (hg : 0 < g) (c d) : IsS (ecg p c q d g) := by
  convert (isS (tp (isS_gs hp (ax c)).toS (isS_gs hq (ax d)).toS)).tmul
    ((isS_gs hg 0).temp.comp (ContinuousLinearMap.fst ℝ Space Space - ContinuousLinearMap.snd ℝ Space Space).hasTemperateGrowth) using 1
  --> ⊢ ecg p c q d g = fun x => (gs g 0 ∘ ⇑(ContinuousLinearMap.fst ℝ Space Space - ContinuousLinearMap.snd ℝ Space Space)) x * (tp ⋯.toS ⋯.toS) x
  ext x; simp [ecg, prim0, gs]; /-> x : Space × Space  ⊢ Complex.exp (-(↑p * ↑‖x.1 - ax c‖ ^ 2)) * Complex.exp (-(↑q * ↑‖x.2 - ax d‖ ^ 2)) * Complex.exp (-(↑g * ↑‖x.1 - x.2‖ ^ 2)) = Complex.exp (-(↑g * ↑‖x.1 - x.2‖ ^ 2)) * (Complex.exp (-(↑p * ↑‖x.1 - ax c‖ ^ 2)) * Complex.exp (-(↑q * ↑‖x.2 - ax d‖ ^ 2))) -/ ring
lemma ecg_long {p q g a : ℝ} (hq : 0 < q) (hg : 0 < g) (ha : 0 < a) (hp : 0 < p) (c d z m x) :
    ∫ y, prim m a z y * ecg p c q d g (x, y) =
      (efac a z q d * (g / (a + q + g)) ^ m.natAbs * mom 0 (a + q + g) * efac ((a + q) * g / (a + q + g)) (ctr a z q d) p c : ℝ) *
      prim m ((a + q) * g / (a + q + g) + p) (ctr ((a + q) * g / (a + q + g)) (ctr a z q d) p c) x := by
  have e : ∀ {a q : ℝ}, 0 < a + q → ∀ z d y, prim m a z y * prim 0 q d y = efac a z q d * prim m (a + q) (ctr a z q d) y := fun h z d y => pg_mul h.ne' ..
  trans ∫ y, efac a z q d * prim 0 p c x * (prim m (a + q) (ctr a z q d) y * gs g x y)
  --> ⊢ … = ∫ (y : Space), ↑(efac a z q d) * prim 0 p c x * (prim m (a + q) (ctr a z q d) y * gs g x y)
  · congr 1; ext y; rw [ecg, gs_comm]; /-> y : Space  ⊢ prim m a z y * (prim 0 p c (x, y).1 * prim 0 q d (x, y).2 * gs g (x, y).1 (x, y).2) = … -/ linear_combination prim 0 p c x * gs g x y * e (add_pos ha hq) z d y
  --> ⊢ ∫ (y : Space), ↑(efac a z q d) * prim 0 p c x * (prim m (a + q) (ctr a z q d) y * gs g x y) = …
  rw [integral_const_mul, prim_conv (add_pos ha hq) hg]
  --> ⊢ ↑(efac a z q d) * prim 0 p c x * (↑((g / (a + q + g)) ^ m.natAbs * mom 0 (a + q + g)) * prim m ((a + q) * g / (a + q + g)) (ctr a z q d) x) = …
  have := e (show 0 < (a + q) * g / (a + q + g) + p by positivity) (ctr a z q d) c x
  --> this : prim m ((a + q) * g / (a + q + g)) (ctr a z q d) x * prim 0 p c x = ↑(efac ((a + q) * g / (a + q + g)) (ctr a z q d) p c) * prim m ((a + q) * g / (a + q + g) + p) (ctr ((a + q) * g / (a + q + g)) (ctr a z q d) p c) x
  push_cast; /-> ⊢ ↑(efac a z q d) * prim 0 p c x * ((↑g / (↑a + ↑q + ↑g)) ^ m.natAbs * ↑(mom 0 (a + q + g)) * …) = ↑(efac a z q d) * (↑g / (↑a + ↑q + ↑g)) ^ m.natAbs * ↑(mom 0 (a + q + g)) * ↑(efac ((a + q) * g / (a + q + g)) (ctr a z q d) p c) * … -/ linear_combination (efac a z q d * (g / (a + q + g)) ^ m.natAbs * mom 0 (a + q + g)) * this

lemma gs_S {p q : ℝ} (h : 0 < p + q) (c d) : ∫ x, gs p c x * gs q d x = mom 0 (p + q) * gs (p * q / (p + q)) c d := by
  simp only [gs_mul h.ne', integral_const_mul, int_gs h]; /-> ⊢ gs (p * q / (p + q)) c d * ↑(mom 0 (p + q)) = ↑(mom 0 (p + q)) * gs (p * q / (p + q)) c d -/ ring
/-- The heat kernel, or the overlap at time zero. -/
def heat0 (t : ℝ) (f g : Space → ℂ) : ℂ := if t = 0 then ∫ x, conj (f x) * g x else heat t f g
lemma heat0_mul (t) (a b : ℂ) (f g) : heat0 t (fun x => a * f x) (fun x => b * g x) = conj a * b * heat0 t f g := by
  unfold heat0 heat; simp only [mul_assoc b, integral_const_mul]
  --> ⊢ (if t = 0 then ∫ (x : Space), (starRingEnd ℂ) (a * f x) * (b * g x) else ∫ (x : Space), (starRingEnd ℂ) (a * f x) * ((b * ∫ (a : Space), g a * gs (1 / (2 * t)) x a) / ↑(mom 0 (1 / (2 * t))))) = (starRingEnd ℂ) a * b * if t = 0 then ∫ (x : Space), (starRingEnd ℂ) (f x) * g x else ∫ (x : Space), (starRingEnd ℂ) (f x) * ((∫ (y : Space), g y * gs (1 / (2 * t)) x y) / ↑(mom 0 (1 / (2 * t))))
  split_ifs <;> rw [← integral_const_mul] <;> congr 1 <;> ext x <;> rw [map_mul] <;> ring
lemma gs_H {p q t : ℝ} (hp : 0 < p) (hq : 0 < q) (ht : 0 ≤ t) (c d) : heat0 t (gs p c) (gs q d) =
    mom 0 (p + q + 2 * t * p * q) * gs (p * q / (p + q + 2 * t * p * q)) c d := by
  unfold heat0; split_ifs with h
  --> h : t = 0  ⊢ ∫ (x : Space), (starRingEnd ℂ) (gs p c x) * gs q d x = …
  · simp [conj_gs, gs_S (add_pos hp hq), h]
  --> h : ¬t = 0
  --> ⊢ heat t (gs p c) (gs q d) = ↑(mom 0 (p + q + 2 * t * p * q)) * gs (p * q / (p + q + 2 * t * p * q)) c d
  have ht : 0 < t := ht.lt_of_ne' h
  simp only [heat, conj_gs, gs_S (show 0 < q + 1 / (2 * t) by positivity), mul_div_right_comm _ (gs _ _ _), mul_left_comm (gs p c _), integral_const_mul]
  --> ⊢ ↑(mom 0 (q + 1 / (2 * t))) / ↑(mom 0 (1 / (2 * t))) * ∫ (a : Space), gs p c a * gs (q * (1 / (2 * t)) / (q + 1 / (2 * t))) d a = …
  rw [gs_S (by positivity), ← mul_assoc]; congr 1
  --> ⊢ … * ↑(mom 0 (p + q * (1 / (2 * t)) / (q + 1 / (2 * t)))) = ↑(mom 0 (p + q + 2 * t * p * q))
  · norm_cast
    --> ⊢ mom 0 (q + 1 / (2 * t)) / mom 0 (1 / (2 * t)) * mom 0 … = mom 0 (p + q + 2 * t * p * q)
    rw [show p + q + 2 * t * p * q = (q + 1 / (2 * t)) * (p + q * (1 / (2 * t)) / (q + 1 / (2 * t))) / (1 / (2 * t)) by field_simp; /-> ⊢ p + q + p * q * 2 * t = p * (q * 2 * t + 1) + q -/ ring]
    --> ⊢ … = mom 0 ((q + 1 / (2 * t)) * (p + q * (1 / (2 * t)) / (q + 1 / (2 * t))) / (1 / (2 * t)))
    have k : ∀ a b c : ℝ, 0 < a → 0 < b → 0 < c → mom 0 a / mom 0 c * mom 0 b = mom 0 (a * b / c) := fun a b c ha hb hc => by
      --> a b c : ℝ;  ha : 0 < a;  hb : 0 < b;  hc : 0 < c  ⊢ mom 0 a / mom 0 c * mom 0 b = mom 0 (a * b / c)
      simp only [mom, Real.sqrt_div Real.pi_pos.le, Real.sqrt_div' _ hc.le, Real.sqrt_mul ha.le, zero_add, pow_one]; /-> ⊢ Real.pi * (√Real.pi / √a) * ↑(Nat.factorial 0) / a / (Real.pi * (√Real.pi / √c) * ↑(Nat.factorial 0) / c) * (Real.pi * (√Real.pi / √b) * ↑(Nat.factorial 0) / b) = Real.pi * (√Real.pi / (√a * √b / √c)) * ↑(Nat.factorial 0) / (a * b / c) -/ field_simp
    apply k <;> positivity
  --> ⊢ gs (p * … / (p + q * (1 / (2 * t)) / (q + 1 / (2 * t)))) c d = …
  · congr 1; field_simp; ring
def eheat (t p c q d g p' c' q' d' g' : ℝ) : ℝ :=
  let a := p * g / (p + g) + q
  let A := ctr (p * g / (p + g)) c q d
  let b := p' * g' / (p' + g') + q'
  let B := ctr (p' * g' / (p' + g')) c' q' d'
  let s := p + g + (p' + g') + 2 * t * (p + g) * (p' + g')
  let n := (p + g) * (p' + g') / s
  let k := g / (p + g) - g' / (p' + g')
  efac (p * g / (p + g)) c q d * efac (p' * g' / (p' + g')) c' q' d' * efac a A b B * mom 0 s * mom 0 (a + b + n * k ^ 2) *
    Real.exp (-(n * (a + b) / (a + b + n * k ^ 2) * (k * ctr a A b B + p / (p + g) * c - p' / (p' + g') * c') ^ 2))
lemma ecg_H {t p q g p' q' g' : ℝ} (ht : 0 ≤ t) (hp : 0 < p) (hq : 0 < q) (hg : 0 < g) (hp' : 0 < p') (hq' : 0 < q') (hg' : 0 < g') (c d c' d') :
    Integrable (fun y => heat0 t (fun x => ecg p c q d g (x, y)) fun x => ecg p' c' q' d' g' (x, y)) ∧
    ∫ y, heat0 t (fun x => ecg p c q d g (x, y)) (fun x => ecg p' c' q' d' g' (x, y)) = eheat t p c q d g p' c' q' d' g' := by
  have m : ∀ {a q : ℝ}, 0 < a + q → ∀ z d y, gs a (ax z) y * gs q (ax d) y = efac a z q d * gs (a + q) (ax (ctr a z q d)) y := fun h z d y => by
    --> h : 0 < a✝ + q✝;  z : ℝ;  y : Space
    --> ⊢ gs a✝ (ax z) y * gs q✝ (ax d) y = ↑(efac a✝ z q✝ d) * gs (a✝ + q✝) (ax (ctr a✝ z q✝ d)) y
    simpa only [pg00, add_zero] using pg_mul h.ne' 0 0 0 0 z d y
  have e : ∀ {p q g : ℝ}, 0 < p → 0 < q → 0 < g → ∀ c d x y, ecg p c q d g (x, y) = efac (p * g / (p + g)) c q d * gs (p * g / (p + g) + q) (ax (ctr (p * g / (p + g)) c q d)) y *
      gs (p + g) ((p / (p + g)) • ax c + (g / (p + g)) • y) x := fun {p q g} hp hq hg c d x y => by
    --> hp✝ : 0 < p✝;  hq✝ : 0 < q✝;  hg✝ : 0 < g✝;  x y : Space
    --> ⊢ ecg p c q d g (x, y) = ↑(efac (p * g / (p + g)) c q d) * gs (p * g / (p + g) + q) (ax (ctr (p * g / (p + g)) c q d)) y * gs (p + g) ((p / (p + g)) • ax c + (g / (p + g)) • y) x
    rw [← m (by positivity), ecg, prim0, prim0, mul_right_comm, gs_mul (add_pos hp hg).ne']; /-> ⊢ gs (p * g / (p + g)) (ax c) (x, y).2 * gs (p + g) ((p / (p + g)) • ax c + (g / (p + g)) • (x, y).2) (x, y).1 * gs q (ax d) (x, y).2 = gs (p * g / (p + g)) (ax c) y * gs q (ax d) y * … -/ ring
  simp only [e hp hq hg, e hp' hq' hg', heat0_mul, gs_H (add_pos hp hg) (add_pos hp' hg') ht, map_mul, conj_gs, Complex.conj_ofReal]
  unfold eheat; extract_lets a A b B s n k
  --> a A b B s n k : ℝ  ⊢ (long)
  have ab : 0 < a + b := by positivity
  have n0 : 0 < a + b + n * k ^ 2 := by positivity
  suffices ∃ W, ∀ y, gs a (ax A) y * gs b (ax B) y * gs n ((p / (p + g)) • ax c + (g / (p + g)) • y) ((p' / (p' + g')) • ax c' + (g' / (p' + g')) • y) =
      efac a A b B * (Real.exp (-(n * (a + b) / (a + b + n * k ^ 2) * (k * ctr a A b B + p / (p + g) * c - p' / (p' + g') * c') ^ 2)) * gs (a + b + n * k ^ 2) W y) by
    --> this : ∃ W, ∀ (y : Space), gs a (ax A) y * gs b (ax B) y * gs n ((p / (p + g)) • ax c + (g / (p + g)) • y) ((p' / (p' + g')) • ax c' + (g' / (p' + g')) • y) = ↑(efac a A b B) * (↑(Real.exp (-(n * (a + b) / (a + b + n * k ^ 2) * (k * ctr a A b B + p / (p + g) * c - p' / (p' + g') * c') ^ 2))) * gs (a + b + n * k ^ 2) W y)
    --> ⊢ (long)
    obtain ⟨W, h⟩ := this
    --> W : Space
    --> h : ∀ (y : Space), gs a (ax A) y * gs b (ax B) y * gs n ((p / (p + g)) • ax c + (g / (p + g)) • y) ((p' / (p' + g')) • ax c' + (g' / (p' + g')) • y) = ↑(efac a A b B) * (↑(Real.exp (-(n * (a + b) / (a + b + n * k ^ 2) * (k * ctr a A b B + p / (p + g) * c - p' / (p' + g') * c') ^ 2))) * gs (a + b + n * k ^ 2) W y)
    --> ⊢ (long)
    have r : ∀ a b c d e f : ℂ, a * b * (c * d) * (e * f) = a * c * e * (b * d * f) := fun _ _ _ _ _ _ => by ring
    rw [show (fun y => _) = _ from funext fun y => (r ..).trans (congrArg _ (h y))]
    refine ⟨(((isS_gs n0 W).int.const_mul _).const_mul _).const_mul _, ?_⟩
    simp only [integral_const_mul, int_gs n0, Complex.ofReal_mul, s]; ring
  refine ⟨ax (((a + b) * ctr a A b B - n * k * (p / (p + g) * c - p' / (p' + g') * c')) / (a + b + n * k ^ 2)), fun y => ?_⟩
  --> y : Space
  --> ⊢ … = ↑(efac a A b B) * (… * gs (a + b + n * k ^ 2) (ax (((a + b) * ctr a A b B - n * k * (p / (p + g) * c - p' / (p' + g') * c')) / (a + b + n * k ^ 2))) y)
  rw [m ab, mul_assoc]; congr 1
  --> ⊢ gs (a + b) (ax (ctr a A b B)) y * … = … * …
  have e3 : ∀ z, ax z 0 = 0 ∧ ax z 1 = 0 ∧ ax z 2 = z := by simp [ax, ev]
  rw [show g / (p + g) = k + g' / (p' + g') by simp [k]]
  --> ⊢ gs (a + b) (ax (ctr a A b B)) y * gs n ((p / (p + g)) • ax c + (k + g' / (p' + g')) • y) … = …
  clear_value k n; generalize a + b = u at n0; generalize p / (p + g) = x1; generalize p' / (p' + g') = x2; generalize g' / (p' + g') = x3
  --> u : ℝ;  n0 : 0 < u + n * k ^ 2;  x1 x2 x3 : ℝ
  --> ⊢ gs u (ax (ctr a A b B)) y * gs n (x1 • ax c + (k + x3) • y) (x2 • ax c' + x3 • y) = ↑(Real.exp (-(n * u / (u + n * k ^ 2) * (k * ctr a A b B + x1 * c - x2 * c') ^ 2))) * gs (u + n * k ^ 2) (ax ((u * ctr a A b B - n * k * (x1 * c - x2 * c')) / (u + n * k ^ 2))) y
  simp only [gs, ← Complex.ofReal_mul, ← Real.exp_add, nsq, PiLp.sub_apply, PiLp.add_apply, PiLp.smul_apply, smul_eq_mul, e3]
  --> ⊢ ↑(Real.exp (-u * ((y.ofLp 0 - 0) ^ 2 + (y.ofLp 1 - 0) ^ 2 + (y.ofLp 2 - ctr a A b B) ^ 2) + -n * ((x2 * 0 + x3 * y.ofLp 0 - (x1 * 0 + (k + x3) * y.ofLp 0)) ^ 2 + (x2 * 0 + x3 * y.ofLp 1 - (x1 * 0 + (k + x3) * y.ofLp 1)) ^ 2 + (x2 * c' + x3 * y.ofLp 2 - (x1 * c + (k + x3) * y.ofLp 2)) ^ 2))) = ↑(Real.exp (-… + -(u + n * k ^ 2) * ((y.ofLp 0 - 0) ^ 2 + (y.ofLp 1 - 0) ^ 2 + (y.ofLp 2 - … / (u + n * k ^ 2)) ^ 2)))
  congr 2; field_simp; /-> ⊢ (-(u * …) + -(n * ((0 * x2 + y.ofLp 0 * x3 - (0 * x1 + y.ofLp 0 * (k + x3))) ^ 2 + (0 * x2 + y.ofLp 1 * x3 - (0 * x1 + y.ofLp 1 * (k + x3))) ^ 2 + (x2 * c' + y.ofLp 2 * x3 - (x1 * c + y.ofLp 2 * (k + x3))) ^ 2))) * (u + n * k ^ 2) = -(u * n * (ctr a A b B * k + x1 * c - x2 * c') ^ 2) + -(((y.ofLp 0 - 0) ^ 2 + (y.ofLp 1 - 0) ^ 2) * (u + n * k ^ 2) ^ 2 + (y.ofLp 2 * (u + n * k ^ 2) - …) ^ 2) -/ ring

/-- The two-electron integral of four primitives. -/
def rad (k l1 l2 δ : ℕ) (p c q d p' c' q' d' g : ℝ) : ℝ := efac p c q d * efac p' c' q' d' *
  eri k ((l1 + δ) / 2) ((l1 - δ) / 2) ((l2 - δ) / 2) ((l2 + δ) / 2) (p + q) (p' + q') (ctr p c q d - ctr p' c' q' d') g
lemma prim_eri (k) (m1 m2 m3 m4 : ℤ) {p q p' q' g : ℝ} (hp : 0 < p + q) (hp' : 0 < p' + q') (hg : 0 ≤ g) (c d c' d') :
    ∫ x : Space × Space, (ker k ‖x.1 - x.2‖ : ℂ) * (conj (prim m1 p c x.1) * prim m2 q d x.1 * (conj (prim m3 p' c' x.2) * prim m4 q' d' x.2)) * gs g x.2 x.1 =
    ((if m1 + m3 = m2 + m4 then rad k (m1.natAbs + m2.natAbs) (m3.natAbs + m4.natAbs) (m1 - m2).natAbs p c q d p' c' q' d' g else 0 : ℝ) : ℂ) := by
  simp only [prim, conj_pg, pg_mul hp.ne', pg_mul hp'.ne']
  --> ⊢ ∫ (x : Space × Space), ↑(ker k ‖x.1 - x.2‖) * (↑(efac p c q d) * pg ((-m1).toNat + m2.toNat) (m1.toNat + (-m2).toNat) (p + q) (ax (ctr p c q d)) x.1 * (↑(efac p' c' q' d') * pg ((-m3).toNat + m4.toNat) (m3.toNat + (-m4).toNat) (p' + q') (ax (ctr p' c' q' d')) x.2)) * gs g x.2 x.1 = …
  have r : ∀ a b c d e f : ℂ, a * (b * c * (d * e)) * f = b * d * (a * (c * e) * f) := fun _ _ _ _ _ _ => by ring
  rw [show (fun x : Space × Space => _) = _ from funext fun y => r .., integral_const_mul, int_eri _ _ _ _ _ hp hp' hg, ← Complex.ofReal_mul, ← Complex.ofReal_mul]
  --> ⊢ ↑(efac p c q d * efac p' c' q' d' * if (-m1).toNat + m2.toNat + ((-m3).toNat + m4.toNat) = m1.toNat + (-m2).toNat + (m3.toNat + (-m4).toNat) then eri k ((-m1).toNat + m2.toNat) (m1.toNat + (-m2).toNat) ((-m3).toNat + m4.toNat) (m3.toNat + (-m4).toNat) (p + q) (p' + q') (ctr p c q d - ctr p' c' q' d') g else 0) = …
  congr 1; split_ifs with h1 h2 h2
  --> h1 : (-m1).toNat + m2.toNat + ((-m3).toNat + m4.toNat) = m1.toNat + (-m2).toNat + (m3.toNat + (-m4).toNat)
  --> h2 : m1 + m3 = m2 + m4  ⊢ efac p c q d * efac p' c' q' d' * … = …
  · unfold rad; congr 1
    --> ⊢ … = eri k ((m1.natAbs + m2.natAbs + (m1 - m2).natAbs) / 2) ((m1.natAbs + m2.natAbs - (m1 - m2).natAbs) / 2) ((m3.natAbs + m4.natAbs - (m1 - m2).natAbs) / 2) ((m3.natAbs + m4.natAbs + (m1 - m2).natAbs) / 2) (p + q) (p' + q') (ctr p c q d - ctr p' c' q' d') g
    rcases le_total m1 m2 with h | h
    --> h : m1 ≤ m2
    · congr 1 <;> omega
    --> h : m2 ≤ m1
    · have sw : ∀ a b c d p q D, a + c = b + d → eri k a b c d p q D g = eri k b a d c p q D g := fun a b c d p q D h => by
        --> hp : 0 < p✝ + q✝;  a b c d : ℕ;  D : ℝ;  h : a + c = b + d
        --> ⊢ eri k a b c d p q D g = eri k b a d c p q D g
        simp only [eri, h, mul_comm (ecf a c _ _ _)]
      rw [sw _ _ _ _ _ _ _ h1]; /-> ⊢ eri k (m1.toNat + (-m2).toNat) ((-m1).toNat + m2.toNat) (m3.toNat + (-m4).toNat) ((-m3).toNat + m4.toNat) (p + q) (p' + q') (ctr p c q d - ctr p' c' q' d') g = … -/ congr 1 <;> omega
  --> h1 : (-m1).toNat + m2.toNat + ((-m3).toNat + m4.toNat) = m1.toNat + (-m2).toNat + (m3.toNat + (-m4).toNat)
  --> h2 : ¬m1 + m3 = m2 + m4  ⊢ efac p c q d * efac p' c' q' d' * … = 0
  · omega
  --> h1 : ¬(-m1).toNat + m2.toNat + ((-m3).toNat + m4.toNat) = m1.toNat + (-m2).toNat + (m3.toNat + (-m4).toNat)
  --> h2 : m1 + m3 = m2 + m4  ⊢ efac p c q d * efac p' c' q' d' * 0 = …
  · omega
  --> h1 : ¬(-m1).toNat + m2.toNat + ((-m3).toNat + m4.toNat) = m1.toNat + (-m2).toNat + (m3.toNat + (-m4).toNat)
  --> h2 : ¬m1 + m3 = m2 + m4  ⊢ efac p c q d * efac p' c' q' d' * 0 = 0
  · simp

end Q
end

noncomputable section
namespace Q
open SchwartzMap Filter Topology ComplexConjugate Finset Matrix

section
variable {B P K : Type} [Fintype B] [Fintype P] [Fintype K]
def qf (A : Matrix B P ℝ) (x : B → ℂ) (y : P → ℂ) : ℝ := ∑ i, ∑ j, A i j * (conj (x i) * y j).re
def mv (A : Matrix B P ℝ) : (P → ℂ) →ₗ[ℂ] B → ℂ := (A.map Complex.ofReal).mulVecLin
lemma mv_apply (A : Matrix B P ℝ) (x i) : mv A x i = ∑ j, (A i j : ℂ) * x j := rfl
lemma qf_T (A : Matrix B P ℝ) (x y) : qf A x y = qf Aᵀ y x := by unfold qf; rw [sum_comm]; under; /-> x✝³ : P;  x✝² : x✝³ ∈ univ;  x✝¹ : B;  x✝ : x✝¹ ∈ univ  ⊢ A x✝¹ x✝³ * ((starRingEnd ℂ) (x x✝¹) * y x✝³).re = Aᵀ x✝³ x✝¹ * ((starRingEnd ℂ) (y x✝³) * x x✝¹).re -/ simp [mul_comm]
lemma qf_mvr (A : Matrix B P ℝ) (C : Matrix P K ℝ) (x y) : qf A x (mv C y) = qf (A * C) x y := by
  simp only [qf, mv_apply, Matrix.mul_apply, mul_sum, sum_mul, Complex.re_sum]
  --> ⊢ ∑ x_1, ∑ x_2, ∑ i, A x_1 x_2 * ((starRingEnd ℂ) (x x_1) * (↑(C x_2 i) * y i)).re = ∑ x_1, ∑ j, ∑ i, A x_1 i * C i j * ((starRingEnd ℂ) (x x_1) * y j).re
  refine sum_congr rfl fun _ _ => ?_; rw [sum_comm]; under; simp; /-> x✝⁵ : B;  x✝⁴ : x✝⁵ ∈ univ;  x✝³ : K;  x✝² : x✝³ ∈ univ;  x✝¹ : P;  x✝ : x✝¹ ∈ univ  ⊢ A x✝⁵ x✝¹ * ((x x✝⁵).re * (C x✝¹ x✝³ * (y x✝³).re) + (x x✝⁵).im * (C x✝¹ x✝³ * (y x✝³).im)) = A x✝⁵ x✝¹ * C x✝¹ x✝³ * ((x x✝⁵).re * (y x✝³).re + (x x✝⁵).im * (y x✝³).im) -/ ring
lemma qf_mvl (A : Matrix B P ℝ) (C : Matrix B K ℝ) (x y) : qf A (mv C x) y = qf (Cᵀ * A) x y := by
  rw [qf_T, qf_mvr, qf_T, transpose_mul, transpose_transpose]
lemma qf_add (A C : Matrix B P ℝ) (x y) : qf (A + C) x y = qf A x y + qf C x y := by simp only [qf, Matrix.add_apply, add_mul, sum_add_distrib]
lemma qf_sub (A C : Matrix B P ℝ) (x y) : qf (A - C) x y = qf A x y - qf C x y := by simp only [qf, Matrix.sub_apply, sub_mul, sum_sub_distrib]
lemma qf_smul (c : ℝ) (A : Matrix B P ℝ) (x y) : qf (c • A) x y = c * qf A x y := by simp only [qf, Matrix.smul_apply, smul_eq_mul, mul_sum, mul_assoc]
lemma qf_sum (n) (A : ℕ → Matrix B P ℝ) (x y) : qf (∑ a ∈ range n, A a) x y = ∑ a ∈ range n, qf (A a) x y := by
  induction n with
  --> ⊢ qf (∑ a ∈ range 0, A a) x y = ∑ a ∈ range 0, qf (A a) x y
  | zero => simp [qf]
  --> h : qf (∑ a ∈ range n, A a) x y = ∑ a ∈ range n, qf (A a) x y
  --> ⊢ qf (∑ a ∈ range (n + 1), A a) x y = ∑ a ∈ range (n + 1), qf (A a) x y
  | succ n h => simp only [sum_range_succ, qf_add, h]
lemma qf_addl (A : Matrix B P ℝ) (x x' y) : qf A (x + x') y = qf A x y + qf A x' y := by unfold qf; sums; under; simp; /-> x✝³ : B;  x✝² : x✝³ ∈ univ;  x✝¹ : P;  x✝ : x✝¹ ∈ univ  ⊢ A x✝³ x✝¹ * (((x x✝³).re + (x' x✝³).re) * (y x✝¹).re - (-(x x✝³).im + -(x' x✝³).im) * (y x✝¹).im) = A x✝³ x✝¹ * ((x x✝³).re * (y x✝¹).re + (x x✝³).im * (y x✝¹).im) + A x✝³ x✝¹ * ((x' x✝³).re * (y x✝¹).re + (x' x✝³).im * (y x✝¹).im) -/ ring
lemma qf_addr (A : Matrix B P ℝ) (x y y') : qf A x (y + y') = qf A x y + qf A x y' := by unfold qf; sums; under; simp; /-> x✝³ : B;  x✝² : x✝³ ∈ univ;  x✝¹ : P;  x✝ : x✝¹ ∈ univ  ⊢ A x✝³ x✝¹ * ((x x✝³).re * ((y x✝¹).re + (y' x✝¹).re) + (x x✝³).im * ((y x✝¹).im + (y' x✝¹).im)) = A x✝³ x✝¹ * ((x x✝³).re * (y x✝¹).re + (x x✝³).im * (y x✝¹).im) + A x✝³ x✝¹ * ((x x✝³).re * (y' x✝¹).re + (x x✝³).im * (y' x✝¹).im) -/ ring
lemma qf_negl (A : Matrix B P ℝ) (x y) : qf A (-x) y = -qf A x y := by unfold qf; sums; under; simp; /-> x✝³ : B;  x✝² : x✝³ ∈ univ;  x✝¹ : P;  x✝ : x✝¹ ∈ univ  ⊢ A x✝³ x✝¹ * (-((x x✝³).im * (y x✝¹).im) + -((x x✝³).re * (y x✝¹).re)) = -(A x✝³ x✝¹ * ((x x✝³).re * (y x✝¹).re + (x x✝³).im * (y x✝¹).im)) -/ ring
lemma qf_negr (A : Matrix B P ℝ) (x y) : qf A x (-y) = -qf A x y := by unfold qf; sums; under; simp; ring
lemma qf_zl (A : Matrix B P ℝ) (y) : qf A 0 y = 0 := by simp [qf]
lemma qf_zr (A : Matrix B P ℝ) (y) : qf A y 0 = 0 := by simp [qf]
lemma qf_split (A : Matrix B P ℝ) (x y) : qf A x y = (fun i => (x i).re) ⬝ᵥ A *ᵥ (fun i => (y i).re) + (fun i => (x i).im) ⬝ᵥ A *ᵥ (fun i => (y i).im) := by
  simp only [qf, dotProduct, mulVec]; sums; under; simp; /-> x✝³ : B;  x✝² : x✝³ ∈ univ;  x✝¹ : P;  x✝ : x✝¹ ∈ univ  ⊢ A x✝³ x✝¹ * ((x x✝³).re * (y x✝¹).re + (x x✝³).im * (y x✝¹).im) = (x x✝³).re * (A x✝³ x✝¹ * (y x✝¹).re) + (x x✝³).im * (A x✝³ x✝¹ * (y x✝¹).im) -/ ring
def Pos (A : Matrix B B ℝ) : Prop := ∀ x, 0 ≤ x ⬝ᵥ A *ᵥ x
def Pos2 (A C D : Matrix B B ℝ) : Prop := ∀ x y, 0 ≤ x ⬝ᵥ A *ᵥ x + 2 * (x ⬝ᵥ C *ᵥ y) + y ⬝ᵥ D *ᵥ y
lemma Pos.qf {A : Matrix B B ℝ} (h : Pos A) (x) : 0 ≤ qf A x x := by rw [qf_split]; /-> ⊢ 0 ≤ ((fun i => (x i).re) ⬝ᵥ A *ᵥ fun i => (x i).re) + (fun i => (x i).im) ⬝ᵥ A *ᵥ fun i => (x i).im -/ exact add_nonneg (h _) (h _)
lemma Pos2.qf {A C D : Matrix B B ℝ} (h : Pos2 A C D) (x y) : 0 ≤ qf A x x + 2 * qf C x y + qf D y y := by
  simp only [qf_split]; /-> ⊢ 0 ≤ (((fun i => (x i).re) ⬝ᵥ A *ᵥ fun i => (x i).re) + (fun i => (x i).im) ⬝ᵥ A *ᵥ fun i => (x i).im) + 2 * (((fun i => (x i).re) ⬝ᵥ C *ᵥ fun i => (y i).re) + (fun i => (x i).im) ⬝ᵥ C *ᵥ fun i => (y i).im) + (((fun i => (y i).re) ⬝ᵥ D *ᵥ fun i => (y i).re) + (fun i => (y i).im) ⬝ᵥ D *ᵥ fun i => (y i).im) -/ linarith [h (fun i => (x i).re) (fun i => (y i).re), h (fun i => (x i).im) (fun i => (y i).im)]
def col (A : Matrix B P ℝ) (q : P) : B → ℂ := fun p => A p q
lemma qf_col (A : Matrix B B ℝ) (X : Matrix B P ℝ) (q) : qf A (col X q) (col X q) = (Xᵀ * (A * X)) q q := by
  simp only [qf, col, Matrix.mul_apply, mul_sum]; under; simp; /-> x✝³ : B;  x✝² : x✝³ ∈ univ;  x✝¹ : B;  x✝ : x✝¹ ∈ univ  ⊢ A x✝³ x✝¹ * (X x✝³ q * X x✝¹ q) = X x✝³ q * (A x✝³ x✝¹ * X x✝¹ q) -/ ring
lemma mv_col (A : Matrix B P ℝ) (X : Matrix P K ℝ) (q) : mv A (col X q) = col (A * X) q := by ext p; /-> p : B  ⊢ (mv A) (col X q) p = col (A * X) q p -/ simp [mv_apply, col, Matrix.mul_apply]

variable {V H E : Type} [AddCommGroup V] [Module ℂ V] [NormedAddCommGroup H] [InnerProductSpace ℂ H] [NormedAddCommGroup E] [InnerProductSpace ℂ E]
lemma HQ.qf (A : Matrix B P ℝ) (L : V →ₗ[ℂ] B → ℂ) (M : V →ₗ[ℂ] P → ℂ) : HQ fun v => qf A (L v) (M v) :=
  HQ.sum _ fun i => HQ.sum _ fun j => (HQ.mul (LinearMap.proj i ∘ₗ L) (LinearMap.proj j ∘ₗ M)).cmul _
def cmb (χ : B → V) : (B → ℂ) →ₗ[ℂ] V := Fintype.linearCombination ℂ χ
lemma cmb_apply (χ : B → V) (x) : cmb χ x = ∑ p, x p • χ p := rfl
def bco (χ : B → H) : H →ₗ[ℂ] B → ℂ := LinearMap.pi fun p => innerₛₗ ℂ (χ p)
lemma bco_apply (χ : B → H) (w p) : bco χ w p = inner ℂ (χ p) w := rfl
lemma form_cmb (F : V →ₗ⋆[ℂ] V →ₗ[ℂ] ℂ) {χ : B → V} {A : Matrix B B ℝ} (h : ∀ p q, F (χ p) (χ q) = A p q) (x y) : (F (cmb χ x) (cmb χ y)).re = qf A x y := by
  rw [cmb_apply, map_sum F, LinearMap.sum_apply]; simp only [cmb_apply, map_sum, Complex.re_sum, qf]; under; simp [h]; /-> x✝³ : B;  x✝² : x✝³ ∈ univ;  x✝¹ : B;  x✝ : x✝¹ ∈ univ  ⊢ (y x✝¹).re * ((x x✝³).re * A x✝³ x✝¹) + (y x✝¹).im * ((x x✝³).im * A x✝³ x✝¹) = A x✝³ x✝¹ * ((x x✝³).re * (y x✝¹).re + (x x✝³).im * (y x✝¹).im) -/ ring
lemma norm_cmb (J : V →ₗ[ℂ] E) {χ : B → V} {A : Matrix B B ℝ} (h : ∀ p q, inner ℂ (J (χ p)) (J (χ q)) = A p q) (x) : ‖J (cmb χ x)‖ ^ 2 = qf A x x :=
  (re_self _).symm.trans (form_cmb (((innerₛₗ ℂ).comp J).compl₂ J) h x x)
lemma re_comm (x y : E) : (inner ℂ x y).re = (inner ℂ y x).re := inner_re_symm (𝕜 := ℂ) x y
lemma nadd (x y : E) : ‖x + y‖ ^ 2 = ‖x‖ ^ 2 + 2 * (inner ℂ x y).re + ‖y‖ ^ 2 := norm_add_sq (𝕜 := ℂ) x y
lemma nsub (x y : E) : ‖x - y‖ ^ 2 = ‖x‖ ^ 2 - 2 * (inner ℂ x y).re + ‖y‖ ^ 2 := norm_sub_sq (𝕜 := ℂ) x y
lemma amgm (a b : ℝ) {s : ℝ} (h : 0 < s) : 2 * (a * b) ≤ 1 / s * a ^ 2 + s * b ^ 2 := by
  rw [← sub_nonneg]; /-> ⊢ 0 ≤ 1 / s * a ^ 2 + s * b ^ 2 - 2 * (a * b) -/ exact (show 0 ≤ (a - s * b) ^ 2 / s by positivity).trans (le_of_eq (by field_simp; /-> ⊢ (a - s * b) ^ 2 = a ^ 2 + s ^ 2 * b ^ 2 - a * s * b * 2 -/ ring))
variable [DecidableEq B]
lemma inner_cmb (j : V →ₗ[ℂ] H) (χ : B → V) (x w) : (inner ℂ (j (cmb χ x)) w).re = qf (1 : Matrix B B ℝ) x (bco (fun p => j (χ p)) w) := by
  simp [cmb_apply, sum_inner, inner_smul_left, qf, Matrix.one_apply, bco_apply]; under; /-> x✝¹ : B;  x✝ : x✝¹ ∈ univ  ⊢ (inner ℂ (j (χ x✝¹)) w).re * (x x✝¹).re + (inner ℂ (j (χ x✝¹)) w).im * (x x✝¹).im = (x x✝¹).re * (inner ℂ (j (χ x✝¹)) w).re + (x x✝¹).im * (inner ℂ (j (χ x✝¹)) w).im -/ ring
lemma qf_one (x : B → ℂ) : qf (1 : Matrix B B ℝ) x x = ∑ p, ‖x p‖ ^ 2 := by simp [qf, Matrix.one_apply, Complex.sq_norm, Complex.normSq_apply]
lemma bco_cmb (j : V →ₗ[ℂ] H) {χ : B → V} (o : Orthonormal ℂ fun p => j (χ p)) (x) : bco (fun p => j (χ p)) (j (cmb χ x)) = x := by
  ext p; simp only [bco_apply, cmb_apply, map_sum, map_smul]; /-> p : B  ⊢ inner ℂ (j (χ p)) (∑ x_1, x x_1 • j (χ x_1)) = x p -/ exact o.inner_right_fintype x p

structure Par where
  (s0 s1 s2 t2 t3 t4 wf : ℝ)
/-- The numerical part of the one-electron certificate. -/
structure Cert (z β : ℕ → ℝ) (dim : ℕ → ℕ) (N S F G : Matrix B B ℝ) (Vm Rm : ℕ → Matrix B B ℝ) (k : Par) : Prop where
  pos : 0 < k.s0 ∧ 0 < k.s1 ∧ k.s1 < 1 ∧ 0 < k.s2 ∧ 0 < k.t2 ∧ 0 < k.t3 ∧ 0 < k.t4 ∧ 0 < k.wf
  tot : (∑ a ∈ range 5, z a * ((1 + k.s0) * ((β a + k.s2) / (1 - k.s1)))) + k.t2 + k.t3 + k.t4 + 1 / k.wf ≤ 1
  st : ∀ a < 5, ∃ (K : Type) (_ : Fintype K) (_ : DecidableEq K) (U : Matrix B K ℝ), dim a ≤ Fintype.card K ∧
    Pos (Uᵀ * ((1 + 1 / k.s1) • (Vm a * U) - β a • (N * U)) - (Vm a * U)ᵀ * (((1 / k.s1) • Rm a + (1 / k.s2) • S) * (Vm a * U)) - (0.000001 : ℝ) • 1)
  fs : Fᵀ = F
  fp : ∃ D : Matrix B B ℝ, Pos ((2 : ℝ) • Dᵀ - F - (1 / k.t3) • (Dᵀ * S * D))
  lmi : Pos2 (N - F - ∑ a ∈ range 5, z a • (Vm a + (1 / k.s0) • ((Vm a)ᵀ * (Rm a * Vm a) - Vm a)) -
    (1 / k.t2) • ((∑ a ∈ range 5, z a • Vm a + F)ᵀ * (S * (∑ a ∈ range 5, z a • Vm a + F)))) 1 G

theorem one (j : V →ₗ[ℂ] H) (J : V →ₗ[ℂ] E) (Sm : H →ₗ[ℂ] E) (χ : B → V) (o : Orthonormal ℂ fun p => j (χ p))
    (Vf : ℕ → V →ₗ⋆[ℂ] V →ₗ[ℂ] ℂ) {z β dim} {N S F G : Matrix B B ℝ} {Vm Rm k} (ce : Cert z β dim N S F G Vm Rm k) (z0 : ∀ a, 0 ≤ z a)
    (hN : ∀ p q, inner ℂ (J (χ p)) (J (χ q)) = N p q) (hV : ∀ a p q, Vf a (χ p) (χ q) = Vm a p q) (vs : ∀ a f g, (Vf a f g).re = (Vf a g f).re)
    (hR : ∀ a y f, 2 * (inner ℂ (j (cmb χ y)) (j f)).re ≤ qf (Rm a) y y + (Vf a f f).re)
    (hS : ∀ w g, (∀ x, inner ℂ (J (cmb χ x)) (J g) = 0) → inner ℂ (Sm w) (J g) = inner ℂ w (j g)) (hS2 : ∀ y, ‖Sm (j (cmb χ y))‖ ^ 2 ≤ qf S y y)
    (hy : ∀ a < 5, ∃ (K : Type) (_ : Fintype K) (l : V →ₗ[ℂ] K → ℂ), Fintype.card K ≤ dim a ∧ ∀ f, l f = 0 → (Vf a f f).re ≤ β a * ‖J f‖ ^ 2) (f w u) :
    let b := bco fun p => j (χ p)
    2 * (inner ℂ (w + j (cmb χ u)) (j f)).re - (qf G (b w + u) (b w + u) + 1 / k.t4 * qf S u u + k.wf * ‖Sm w‖ ^ 2) ≤
      ‖J f‖ ^ 2 - ∑ a ∈ range 5, z a * (Vf a f f).re - qf F (b (j f)) (b (j f)) := by
  intro b
  --> b : H →ₗ[ℂ] B → ℂ
  --> ⊢ 2 * (inner ℂ (w + j ((cmb χ) u)) (j f)).re - (qf G (b w + u) (b w + u) + 1 / k.t4 * qf S u u + k.wf * ‖Sm w‖ ^ 2) ≤ ‖J f‖ ^ 2 - ∑ a ∈ range 5, z a * (((Vf a) f) f).re - qf F (b (j f)) (b (j f))
  obtain ⟨p0, p1, p1', p2, q2, q3, q4, pw⟩ := ce.pos
  --> p0 : 0 < k.s0;  p1 : 0 < k.s1;  p1' : k.s1 < 1;  p2 : 0 < k.s2;  q2 : 0 < k.t2;  q3 : 0 < k.t3
  --> q4 : 0 < k.t4;  pw : 0 < k.wf
  obtain ⟨x, g, rfl, og⟩ : ∃ x g, f = cmb χ x + g ∧ ∀ x, inner ℂ (J (cmb χ x)) (J g) = 0 := by
    obtain ⟨_, ⟨x, rfl⟩, y, hy, e⟩ := (LinearMap.range (J ∘ₗ cmb χ)).exists_add_mem_mem_orthogonal (J f)
    --> x : B → ℂ;  y : E;  hy : y ∈ (J ∘ₗ cmb χ).rangeᗮ;  e : J f = (J ∘ₗ cmb χ) x + y
    exact ⟨x, f - cmb χ x, by abel, fun x' => by simpa [e] using hy _ ⟨x', rfl⟩⟩
  --> ⊢ 2 * (inner ℂ (w + j ((cmb χ) u)) (j ((cmb χ) x + g))).re - … ≤ ‖J ((cmb χ) x + g)‖ ^ 2 - ∑ a ∈ range 5, z a * (((Vf a) ((cmb χ) x + g)) ((cmb χ) x + g)).re - qf F (b (j ((cmb χ) x + g))) (b (j ((cmb χ) x + g)))
  have sch : ∀ w {s}, 0 < s → 2 * (inner ℂ w (j g)).re ≤ 1 / s * ‖Sm w‖ ^ 2 + s * ‖J g‖ ^ 2 := fun w s hs => by
    --> s : ℝ;  hs : 0 < s  ⊢ 2 * (inner ℂ w (j g)).re ≤ 1 / s * ‖Sm w‖ ^ 2 + s * ‖J g‖ ^ 2
    rw [← hS w g og]; /-> ⊢ 2 * (inner ℂ (Sm w) (J g)).re ≤ 1 / s * ‖Sm w‖ ^ 2 + s * ‖J g‖ ^ 2 -/ exact (mul_le_mul_of_nonneg_left (re_inner_le_norm (𝕜 := ℂ) _ _) zero_le_two).trans (amgm _ _ hs)
  have sc : ∀ y {s}, 0 < s → 2 * qf (1 : Matrix B B ℝ) y (b (j g)) ≤ 1 / s * qf S y y + s * ‖J g‖ ^ 2 := fun y s hs => by
    --> y : B → ℂ;  s : ℝ;  hs : 0 < s  ⊢ 2 * qf 1 y (b (j g)) ≤ 1 / s * qf S y y + s * ‖J g‖ ^ 2
    rw [← inner_cmb]; refine (sch _ hs).trans ?_; gcongr; /-> ⊢ ‖Sm (j ((cmb χ) y))‖ ^ 2 ≤ qf S y y -/ exact hS2 y
  have nn : ∀ x, ‖J (cmb χ x + g)‖ ^ 2 = qf N x x + ‖J g‖ ^ 2 := fun x => by rw [map_add, nadd, og, norm_cmb J hN]; /-> ⊢ qf N x x + 2 * Complex.re 0 + ‖J g‖ ^ 2 = qf N x x + ‖J g‖ ^ 2 -/ simp
  have vv : ∀ a x, (Vf a (cmb χ x + g) (cmb χ x + g)).re = qf (Vm a) x x + 2 * (Vf a (cmb χ x) g).re + (Vf a g g).re := fun a x => by
    --> a : ℕ  ⊢ … = qf (Vm a) x x + 2 * (((Vf a) ((cmb χ) x)) g).re + (((Vf a) g) g).re
    simp only [map_add, LinearMap.add_apply, Complex.add_re, form_cmb _ (hV a), vs a g (cmb χ x)]; /-> ⊢ qf (Vm a) x x + (((Vf a) ((cmb χ) x)) g).re + ((((Vf a) ((cmb χ) x)) g).re + (((Vf a) g) g).re) = … -/ ring
  have cr : ∀ a x {s}, 0 < s → 2 * (Vf a (cmb χ x) g).re ≤ 2 * qf (1 : Matrix B B ℝ) (mv (Vm a) x) (b (j g)) +
      1 / s * (qf (Rm a) (mv (Vm a) x) (mv (Vm a) x) - qf (Vm a) x x) + s * (Vf a g g).re := fun a x s hs => by
    --> a : ℕ;  s : ℝ;  hs : 0 < s
    --> ⊢ 2 * (((Vf a) ((cmb χ) x)) g).re ≤ 2 * qf 1 ((mv (Vm a)) x) (b (j g)) + 1 / s * (qf (Rm a) ((mv (Vm a)) x) ((mv (Vm a)) x) - qf (Vm a) x x) + s * (((Vf a) g) g).re
    have := hR a (mv (Vm a) x) (cmb χ x - (s : ℂ) • g)
    --> this : 2 * (inner ℂ (j ((cmb χ) ((mv (Vm a)) x))) (j ((cmb χ) x - ↑s • g))).re ≤ qf (Rm a) ((mv (Vm a)) x) ((mv (Vm a)) x) + (((Vf a) ((cmb χ) x - ↑s • g)) ((cmb χ) x - ↑s • g)).re
    simp only [map_sub, map_smulₛₗ, LinearMap.sub_apply, LinearMap.smul_apply, inner_sub_right, inner_smul_right, smul_eq_mul, RingHom.id_apply,
      Complex.conj_ofReal, Complex.sub_re, Complex.re_ofReal_mul, form_cmb _ (hV a), vs a g (cmb χ x), inner_cmb, bco_cmb j o] at this
    --> this : 2 * (qf 1 ((mv (Vm a)) x) x - s * qf 1 ((mv (Vm a)) x) ((bco fun p => j (χ p)) (j g))) ≤ … + (qf (Vm a) x x - s * (((Vf a) ((cmb χ) x)) g).re - s * ((((Vf a) ((cmb χ) x)) g).re - s * (((Vf a) g) g).re))
    rw [qf_mvl _ _ x x, Matrix.mul_one, ← qf_T] at this
    --> this : 2 * (qf (Vm a) x x - …) ≤ …
    rw [← sub_nonneg] at this ⊢; /-> this : 0 ≤ … - 2 * (qf (Vm a) x x - s * qf 1 ((mv (Vm a)) x) ((bco fun p => j (χ p)) (j g)))  ⊢ 0 ≤ … - 2 * (((Vf a) ((cmb χ) x)) g).re -/ exact (div_nonneg this hs.le).trans (le_of_eq (by simp only [b]; field_simp; /-> ⊢ … + (qf (Vm a) x x - s * (((Vf a) ((cmb χ) x)) g).re - s * ((((Vf a) ((cmb χ) x)) g).re - s * (((Vf a) g) g).re)) - 2 * (qf (Vm a) x x - s * qf 1 ((mv (Vm a)) x) ((bco fun p => j (χ p)) (j g))) = s * 2 * qf 1 ((mv (Vm a)) x) ((bco fun p => j (χ p)) (j g)) + (qf (Rm a) ((mv (Vm a)) x) ((mv (Vm a)) x) - qf (Vm a) x x) + s ^ 2 * (((Vf a) g) g).re - s * (((Vf a) ((cmb χ) x)) g).re * 2 -/ ring))
  have hyd : ∀ a < 5, (Vf a g g).re ≤ (β a + k.s2) / (1 - k.s1) * ‖J g‖ ^ 2 := fun a ha => by
    --> a : ℕ;  ha : a < 5  ⊢ (((Vf a) g) g).re ≤ (β a + k.s2) / (1 - k.s1) * ‖J g‖ ^ 2
    obtain ⟨K, _, l, c1, hl⟩ := hy a ha
    --> K : Type;  w✝ : Fintype K;  l : V →ₗ[ℂ] K → ℂ;  c1 : Fintype.card K ≤ dim a
    --> hl : ∀ (f : V), l f = 0 → (((Vf a) f) f).re ≤ β a * ‖J f‖ ^ 2
    obtain ⟨K', _, _, U, c2, hU⟩ := ce.st a ha
    --> K' : Type;  w✝¹ : Fintype K';  w✝ : DecidableEq K';  U : Matrix B K' ℝ;  c2 : dim a ≤ Fintype.card K'
    --> hU : Pos (Uᵀ * ((1 + 1 / k.s1) • (Vm a * U) - β a • (N * U)) - (Vm a * U)ᵀ * (((1 / k.s1) • Rm a + (1 / k.s2) • S) * (Vm a * U)) - 1e-6 • 1)
    have pu : ∀ y, 0.000001 * ∑ p, ‖y p‖ ^ 2 ≤ (1 + 1 / k.s1) * qf (Vm a) (mv U y) (mv U y) - β a * qf N (mv U y) (mv U y) -
        1 / k.s1 * qf (Rm a) (mv (Vm a) (mv U y)) (mv (Vm a) (mv U y)) - 1 / k.s2 * qf S (mv (Vm a) (mv U y)) (mv (Vm a) (mv U y)) := fun y => by
      --> y : K' → ℂ
      --> ⊢ 1e-6 * ∑ p, ‖y p‖ ^ 2 ≤ (1 + 1 / k.s1) * qf (Vm a) ((mv U) y) ((mv U) y) - β a * qf N ((mv U) y) ((mv U) y) - 1 / k.s1 * qf (Rm a) ((mv (Vm a)) ((mv U) y)) ((mv (Vm a)) ((mv U) y)) - 1 / k.s2 * qf S ((mv (Vm a)) ((mv U) y)) ((mv (Vm a)) ((mv U) y))
      have := hU.qf y
      --> this : 0 ≤ qf (Uᵀ * ((1 + 1 / k.s1) • (Vm a * U) - β a • (N * U)) - (Vm a * U)ᵀ * (((1 / k.s1) • Rm a + (1 / k.s2) • S) * (Vm a * U)) - 1e-6 • 1) y y
      simp only [qf_mvl, qf_mvr, Matrix.mul_sub, Matrix.mul_add, Matrix.add_mul, Matrix.mul_smul, Matrix.smul_mul, qf_sub, qf_add, qf_smul, qf_one, transpose_mul, Matrix.mul_assoc] at this ⊢
      --> this : 0 ≤ (1 + 1 / k.s1) * qf (Uᵀ * (Vm a * U)) y y - β a * qf (Uᵀ * (N * U)) y y - (1 / k.s1 * qf (Uᵀ * ((Vm a)ᵀ * (Rm a * (Vm a * U)))) y y + 1 / k.s2 * qf (Uᵀ * ((Vm a)ᵀ * (S * (Vm a * U)))) y y) - 1e-6 * ∑ p, ‖y p‖ ^ 2
      --> ⊢ 1e-6 * ∑ p, ‖y p‖ ^ 2 ≤ (1 + 1 / k.s1) * qf (Uᵀ * (Vm a * U)) y y - β a * qf (Uᵀ * (N * U)) y y - 1 / k.s1 * qf (Uᵀ * ((Vm a)ᵀ * (Rm a * (Vm a * U)))) y y - 1 / k.s2 * qf (Uᵀ * ((Vm a)ᵀ * (S * (Vm a * U)))) y y
      linarith
    have inj : Function.Injective (l ∘ₗ cmb χ ∘ₗ mv U) := by
      refine (injective_iff_map_eq_zero _).2 fun y hy => ?_
      --> y : K' → ℂ;  hy : (l ∘ₗ cmb χ ∘ₗ mv U) y = 0  ⊢ y = 0
      have a1 := hl (cmb χ (mv U y)) hy
      --> a1 : (((Vf a) ((cmb χ) ((mv U) y))) ((cmb χ) ((mv U) y))).re ≤ β a * ‖J ((cmb χ) ((mv U) y))‖ ^ 2
      have a2 := hR a (mv (Vm a) (mv U y)) (cmb χ (mv U y))
      --> a2 : 2 * (inner ℂ (j ((cmb χ) ((mv (Vm a)) ((mv U) y)))) (j ((cmb χ) ((mv U) y)))).re ≤ qf (Rm a) ((mv (Vm a)) ((mv U) y)) ((mv (Vm a)) ((mv U) y)) + (((Vf a) ((cmb χ) ((mv U) y))) ((cmb χ) ((mv U) y))).re
      rw [form_cmb _ (hV a)] at a1 a2; rw [norm_cmb J hN] at a1
      --> a1 : qf (Vm a) ((mv U) y) ((mv U) y) ≤ β a * qf N ((mv U) y) ((mv U) y)
      --> a2 : … ≤ … + qf (Vm a) ((mv U) y) ((mv U) y)
      rw [inner_cmb, bco_cmb j o, qf_mvl, Matrix.mul_one, ← qf_T] at a2
      --> a2 : 2 * qf (Vm a) ((mv U) y) ((mv U) y) ≤ …
      have a3 := mul_nonneg (one_div_pos.2 p2).le ((sq_nonneg _).trans (hS2 (mv (Vm a) (mv U y))))
      --> a3 : 0 ≤ 1 / k.s2 * qf S ((mv (Vm a)) ((mv U) y)) ((mv (Vm a)) ((mv U) y))
      have : ∑ p, ‖y p‖ ^ 2 = 0 := le_antisymm (by linarith [pu y, mul_le_mul_of_nonneg_left a2 (one_div_pos.2 p1).le]) (by positivity)
      ext p; /-> p : K'  ⊢ y p = 0 p -/ simpa using (sum_eq_zero_iff_of_nonneg fun _ _ => sq_nonneg _).1 this p
    obtain ⟨y, e⟩ := (LinearMap.injective_iff_surjective_of_finrank_eq_finrank (le_antisymm (LinearMap.finrank_le_finrank_of_injective inj) (by simpa using c1.trans c2))).1 inj (l g)
    --> y : K' → ℂ;  e : (l ∘ₗ cmb χ ∘ₗ mv U) y = l g
    have a1 := hl (cmb χ (-mv U y) + g) (by simp [← e])
    --> a1 : (((Vf a) ((cmb χ) (-(mv U) y) + g)) ((cmb χ) (-(mv U) y) + g)).re ≤ β a * ‖J ((cmb χ) (-(mv U) y) + g)‖ ^ 2
    rw [nn, vv] at a1; simp only [qf_negl, qf_negr, map_neg, LinearMap.neg_apply, Complex.neg_re] at a1
    --> a1 : - -qf (Vm a) ((mv U) y) ((mv U) y) + 2 * -(((Vf a) ((cmb χ) ((mv U) y))) g).re + (((Vf a) g) g).re ≤ β a * (- -qf N ((mv U) y) ((mv U) y) + ‖J g‖ ^ 2)
    rw [div_mul_eq_mul_div, le_div_iff₀ (by linarith)]
    --> ⊢ (((Vf a) g) g).re * (1 - k.s1) ≤ (β a + k.s2) * ‖J g‖ ^ 2
    linarith [pu y, cr a (mv U y) p1, sc (mv (Vm a) (mv U y)) p2, show 0 ≤ ∑ p, ‖y p‖ ^ 2 by positivity]
  have tot : ∑ a ∈ range 5, z a * (Vf a (cmb χ x + g) (cmb χ x + g)).re ≤ qf (∑ a ∈ range 5, z a • (Vm a + (1 / k.s0) • ((Vm a)ᵀ * (Rm a * Vm a) - Vm a))) x x
      + 2 * qf (∑ a ∈ range 5, z a • Vm a)ᵀ x (b (j g)) + (∑ a ∈ range 5, z a * ((1 + k.s0) * ((β a + k.s2) / (1 - k.s1)))) * ‖J g‖ ^ 2 := by
    rw [transpose_sum, qf_sum, qf_sum]; sums
    --> ⊢ … ≤ ∑ x_1 ∈ range 5, (qf (z x_1 • (Vm x_1 + (1 / k.s0) • ((Vm x_1)ᵀ * (Rm x_1 * Vm x_1) - Vm x_1))) x x + 2 * qf (z x_1 • Vm x_1)ᵀ x (b (j g)) + z x_1 * ((1 + k.s0) * ((β x_1 + k.s2) / (1 - k.s1))) * ‖J g‖ ^ 2)
    refine sum_le_sum fun a ha => ?_
    --> a : ℕ;  ha : a ∈ range 5
    --> ⊢ … ≤ qf (z a • (Vm a + (1 / k.s0) • ((Vm a)ᵀ * (Rm a * Vm a) - Vm a))) x x + 2 * qf (z a • Vm a)ᵀ x (b (j g)) + z a * ((1 + k.s0) * ((β a + k.s2) / (1 - k.s1))) * ‖J g‖ ^ 2
    have := mul_le_mul_of_nonneg_left (add_le_add (cr a x p0) (mul_le_mul_of_nonneg_left (hyd a (mem_range.1 ha)) (show 0 ≤ 1 + k.s0 by positivity))) (z0 a)
    --> this : z a * (2 * (((Vf a) ((cmb χ) x)) g).re + (1 + k.s0) * (((Vf a) g) g).re) ≤ z a * (2 * qf 1 ((mv (Vm a)) x) (b (j g)) + 1 / k.s0 * (qf (Rm a) ((mv (Vm a)) x) ((mv (Vm a)) x) - qf (Vm a) x x) + k.s0 * (((Vf a) g) g).re + (1 + k.s0) * ((β a + k.s2) / (1 - k.s1) * ‖J g‖ ^ 2))
    simp only [vv, qf_mvl, qf_mvr, qf_sub, qf_add, qf_smul, transpose_smul, Matrix.mul_one, Matrix.mul_assoc] at this ⊢; /-> this : … ≤ z a * (2 * qf (Vm a)ᵀ x (b (j g)) + 1 / k.s0 * (qf ((Vm a)ᵀ * (Rm a * Vm a)) x x - qf (Vm a) x x) + k.s0 * (((Vf a) g) g).re + …)  ⊢ z a * (qf (Vm a) x x + 2 * (((Vf a) ((cmb χ) x)) g).re + (((Vf a) g) g).re) ≤ z a * (qf (Vm a) x x + 1 / k.s0 * (qf ((Vm a)ᵀ * (Rm a * Vm a)) x x - qf (Vm a) x x)) + 2 * (z a * qf (Vm a)ᵀ x (b (j g))) + … -/ linarith
  obtain ⟨D, hD⟩ := ce.fp
  --> D : Matrix B B ℝ;  hD : Pos (2 • Dᵀ - F - (1 / k.t3) • (Dᵀ * S * D))
  have a1 := hD.qf (b (j g))
  --> a1 : 0 ≤ qf (2 • Dᵀ - F - (1 / k.t3) • (Dᵀ * S * D)) (b (j g)) (b (j g))
  have a2 := ce.lmi.qf (-x) (b w + u)
  --> a2 : 0 ≤ qf (N - F - ∑ a ∈ range 5, z a • (Vm a + (1 / k.s0) • ((Vm a)ᵀ * (Rm a * Vm a) - Vm a)) - (1 / k.t2) • ((∑ a ∈ range 5, z a • Vm a + F)ᵀ * (S * (∑ a ∈ range 5, z a • Vm a + F)))) (-x) (-x) + 2 * qf 1 (-x) (b w + u) + qf G (b w + u) (b w + u)
  have a3 := sc (mv D (b (j g))) q3
  --> a3 : 2 * qf 1 ((mv D) (b (j g))) (b (j g)) ≤ 1 / k.t3 * qf S ((mv D) (b (j g))) ((mv D) (b (j g))) + k.t3 * ‖J g‖ ^ 2
  have a4 := sc (mv (∑ a ∈ range 5, z a • Vm a + F) x) q2
  --> a4 : 2 * qf 1 ((mv (∑ a ∈ range 5, z a • Vm a + F)) x) (b (j g)) ≤ 1 / k.t2 * qf S ((mv (∑ a ∈ range 5, z a • Vm a + F)) x) ((mv (∑ a ∈ range 5, z a • Vm a + F)) x) + k.t2 * ‖J g‖ ^ 2
  have a5 := sch w (one_div_pos.2 pw)
  --> a5 : 2 * (inner ℂ w (j g)).re ≤ 1 / (1 / k.wf) * ‖Sm w‖ ^ 2 + 1 / k.wf * ‖J g‖ ^ 2
  have a6 := mul_le_mul_of_nonneg_right ce.tot (sq_nonneg ‖J g‖)
  --> a6 : (∑ a ∈ range 5, z a * ((1 + k.s0) * ((β a + k.s2) / (1 - k.s1))) + k.t2 + k.t3 + k.t4 + 1 / k.wf) * ‖J g‖ ^ 2 ≤ 1 * ‖J g‖ ^ 2
  have e1 : b (j (cmb χ x + g)) = x + b (j g) := by simp only [map_add, b, bco_cmb j o]
  have e2 : (inner ℂ (w + j (cmb χ u)) (j (cmb χ x + g))).re = qf (1 : Matrix B B ℝ) x (b w + u) + (inner ℂ w (j g)).re + qf (1 : Matrix B B ℝ) u (b (j g)) := by
    rw [map_add, inner_add_right, Complex.add_re, re_comm, inner_cmb, inner_add_left, Complex.add_re, inner_cmb, map_add, bco_cmb j o, add_assoc]
  rw [one_div_one_div] at a5
  --> a5 : 2 * (inner ℂ w (j g)).re ≤ k.wf * ‖Sm w‖ ^ 2 + 1 / k.wf * ‖J g‖ ^ 2
  rw [qf_mvl 1, Matrix.mul_one, transpose_add, ce.fs] at a4
  --> a4 : 2 * qf ((∑ a ∈ range 5, z a • Vm a)ᵀ + F) x (b (j g)) ≤ …
  rw [e1, e2, nn, qf_addl F, qf_addr F, qf_addr F, qf_T F (b (j g)) x, ce.fs]
  --> ⊢ 2 * (qf 1 x (b w + u) + (inner ℂ w (j g)).re + qf 1 u (b (j g))) - … ≤ qf N x x + ‖J g‖ ^ 2 - … - (qf F x x + qf F x (b (j g)) + (qf F x (b (j g)) + qf F (b (j g)) (b (j g))))
  simp only [qf_mvl, qf_mvr, qf_sub, qf_add, qf_smul, qf_negl, qf_negr, Matrix.mul_one, Matrix.mul_assoc] at a1 a2 a3 a4
  --> a1 : 0 ≤ 2 * qf Dᵀ (b (j g)) (b (j g)) - qf F (b (j g)) (b (j g)) - 1 / k.t3 * qf (Dᵀ * (S * D)) (b (j g)) (b (j g))
  --> a2 : 0 ≤ - -(qf N x x - qf F x x - qf (∑ a ∈ range 5, …) x x - 1 / k.t2 * qf … x x) + 2 * -qf 1 x (b w + u) + qf G (b w + u) (b w + u)
  --> a3 : 2 * qf Dᵀ (b (j g)) (b (j g)) ≤ 1 / k.t3 * qf (Dᵀ * (S * D)) (b (j g)) (b (j g)) + k.t3 * ‖J g‖ ^ 2
  --> a4 : 2 * (qf (∑ a ∈ range 5, z a • Vm a)ᵀ x (b (j g)) + qf F x (b (j g))) ≤ 1 / k.t2 * qf ((∑ a ∈ range 5, z a • Vm a + F)ᵀ * (S * (∑ a ∈ range 5, z a • Vm a + F))) x x + k.t2 * ‖J g‖ ^ 2
  linarith [sc u q4]

lemma riesz [CompleteSpace E] (j : V →ₗ[ℂ] H) (J : V →ₗ[ℂ] E) (i : H →ₗ[ℂ] E) (h : ∀ w f, inner ℂ (i w) (J f) = inner ℂ w (j f)) :
    ∃ L : H →ₗ[ℂ] E, (∀ w f, inner ℂ (L w) (J f) = inner ℂ w (j f)) ∧ (∀ w, ‖L w‖ ≤ ‖i w‖) ∧
      ∀ w, ∀ η > 0, ∃ f, ‖L w‖ ^ 2 ≤ 2 * (inner ℂ w (j f)).re - ‖J f‖ ^ 2 + η := by
  let K := (LinearMap.range J).topologicalClosure
  have a : ∀ w f, inner ℂ (K.starProjection (i w)) (J f) = inner ℂ w (j f) := fun w f => by
    --> w : H;  f : V  ⊢ inner ℂ (K.starProjection (i w)) (J f) = inner ℂ w (j f)
    rw [K.inner_starProjection_left_eq_right, Submodule.starProjection_eq_self_iff.2 (show J f ∈ K from Submodule.le_topologicalClosure _ (LinearMap.mem_range_self J f)), h]
  refine ⟨K.starProjection.toLinearMap ∘ₗ i, a, fun w => K.norm_starProjection_apply_le _, fun w η hη => ?_⟩
  --> w : H;  η : ℝ;  hη : η > 0
  --> ⊢ ∃ f, ‖(↑K.starProjection ∘ₗ i) w‖ ^ 2 ≤ 2 * (inner ℂ w (j f)).re - ‖J f‖ ^ 2 + η
  obtain ⟨_, ⟨f, rfl⟩, d⟩ := Metric.mem_closure_iff.1 (show K.starProjection (i w) ∈ closure (LinearMap.range J : Set E) from K.starProjection_apply_mem _) √η (by positivity)
  --> f : V;  d : dist (K.starProjection (i w)) (J f) < √η
  have := (Real.lt_sqrt dist_nonneg).1 d
  --> this : dist (K.starProjection (i w)) (J f) ^ 2 < η
  rw [dist_eq_norm, nsub, a] at this
  --> this : ‖K.starProjection (i w)‖ ^ 2 - 2 * (inner ℂ w (j f)).re + ‖J f‖ ^ 2 < η
  exact ⟨f, show ‖K.starProjection (i w)‖ ^ 2 ≤ _ by linarith⟩
end

abbrev H1 := H2 Space
lemma jets {c : ℝ} (hc : 0 < c) : ∃ (E : Type) (_ : NormedAddCommGroup E) (_ : InnerProductSpace ℂ E) (J : S1 →ₗ[ℂ] E) (L : H1 →ₗ[ℂ] E),
    (∀ f g, inner ℂ (J f) (J g) = Tf f g + c * inner ℂ (L2 f) (L2 g)) ∧ (∀ w f, inner ℂ (L w) (J f) = inner ℂ w (L2 f)) ∧ (∀ w, ‖L w‖ ^ 2 ≤ ‖w‖ ^ 2 / c) ∧
      ∀ w, ∀ η > 0, ∃ f, ‖L w‖ ^ 2 ≤ 2 * (inner ℂ w (L2 f)).re - ‖J f‖ ^ 2 + η := by
  suffices ∀ (H V : Type) [NormedAddCommGroup H] [InnerProductSpace ℂ H] [CompleteSpace H] [AddCommGroup V] [Module ℂ V] (j : V →ₗ[ℂ] H) (d : Fin 3 → V →ₗ[ℂ] H),
    ∃ (E : Type) (_ : NormedAddCommGroup E) (_ : InnerProductSpace ℂ E) (J : V →ₗ[ℂ] E) (L : H →ₗ[ℂ] E),
    (∀ f g, inner ℂ (J f) (J g) = (∑ i, inner ℂ (d i f) (d i g)) / 2 + c * inner ℂ (j f) (j g)) ∧ (∀ w f, inner ℂ (L w) (J f) = inner ℂ w (j f)) ∧ (∀ w, ‖L w‖ ^ 2 ≤ ‖w‖ ^ 2 / c) ∧
      ∀ w, ∀ η > 0, ∃ f, ‖L w‖ ^ 2 ≤ 2 * (inner ℂ w (j f)).re - ‖J f‖ ^ 2 + η from this H1 S1 L2 fun i => L2 ∘ₗ dv (ev i)
  intro H V _ _ _ _ _ j d
  --> H V : Type;  j : V →ₗ[ℂ] H;  d : Fin 3 → V →ₗ[ℂ] H
  --> ⊢ ∃ E x x_1 J L, (∀ (f g : V), inner ℂ (J f) (J g) = (∑ i, inner ℂ ((d i) f) ((d i) g)) / 2 + ↑c * inner ℂ (j f) (j g)) ∧ (∀ (w : H) (f : V), inner ℂ (L w) (J f) = inner ℂ w (j f)) ∧ (∀ (w : H), ‖L w‖ ^ 2 ≤ ‖w‖ ^ 2 / c) ∧ ∀ (w : H), ∀ η > 0, ∃ f, ‖L w‖ ^ 2 ≤ 2 * (inner ℂ w (j f)).re - ‖J f‖ ^ 2 + η
  obtain ⟨a, ha, rfl⟩ : ∃ a, 0 < a ∧ a ^ 2 = c := ⟨√c, by positivity, Real.sq_sqrt hc.le⟩
  --> ⊢ ∃ E x x_1 J L, (∀ (f g : V), inner ℂ (J f) (J g) = … + ↑(a ^ 2) * inner ℂ (j f) (j g)) ∧ … ∧ (∀ (w : H), ‖L w‖ ^ 2 ≤ ‖w‖ ^ 2 / a ^ 2) ∧ …
  obtain ⟨b, hb⟩ : ∃ b : ℝ, (b : ℂ) ^ 2 = 1 / 2 := ⟨√(1 / 2), by rw [← Complex.ofReal_pow, Real.sq_sqrt] <;> simp⟩
  let T := (WithLp.linearEquiv 2 ℂ (Fin 4 → H)).symm.toLinearMap
  let J := T ∘ₗ LinearMap.pi ![(a : ℂ) • j, (b : ℂ) • d 0, (b : ℂ) • d 1, (b : ℂ) • d 2]
  have a0 := Complex.ofReal_ne_zero.2 ha.ne'
  --> a0 : ↑a ≠ 0
  obtain ⟨L, h1, h2, h3⟩ := riesz j J (T ∘ₗ LinearMap.pi ![(a : ℂ)⁻¹ • LinearMap.id, 0, 0, 0]) fun w f => by
    --> w : H;  f : V
    --> ⊢ inner ℂ ((T ∘ₗ LinearMap.pi ![(↑a)⁻¹ • LinearMap.id, 0, 0, 0]) w) (J f) = inner ℂ w (j f)
    simp [J, T, PiLp.inner_apply, Fin.sum_univ_four, inner_smul_left, inner_smul_right, a0, -Complex.coe_smul]
  --> L : H →ₗ[ℂ] WithLp 2 (Fin 4 → H);  h1 : ∀ (w : H) (f : V), inner ℂ (L w) (J f) = inner ℂ w (j f)
  --> h2 : ∀ (w : H), ‖L w‖ ≤ ‖(T ∘ₗ LinearMap.pi ![(↑a)⁻¹ • LinearMap.id, 0, 0, 0]) w‖
  --> h3 : ∀ (w : H), ∀ η > 0, ∃ f, ‖L w‖ ^ 2 ≤ 2 * (inner ℂ w (j f)).re - ‖J f‖ ^ 2 + η
  refine ⟨_, _, inferInstance, J, L, fun f g => ?_, h1, fun w => (pow_le_pow_left₀ (norm_nonneg _) (h2 w) 2).trans (le_of_eq ?_), h3⟩
  --> f g : V
  --> ⊢ inner ℂ (J f) (J g) = (∑ i, inner ℂ ((d i) f) ((d i) g)) / 2 + ↑(a ^ 2) * inner ℂ (j f) (j g)
  · simp [J, T, PiLp.inner_apply, Fin.sum_univ_four, Fin.sum_univ_three, inner_smul_left, inner_smul_right, -Complex.coe_smul]
    --> ⊢ ↑a * (↑a * inner ℂ (j f) (j g)) + ↑b * (↑b * inner ℂ ((d 0) f) ((d 0) g)) + ↑b * (↑b * inner ℂ ((d 1) f) ((d 1) g)) + ↑b * (↑b * inner ℂ ((d 2) f) ((d 2) g)) = (inner ℂ ((d 0) f) ((d 0) g) + inner ℂ ((d 1) f) ((d 1) g) + inner ℂ ((d 2) f) ((d 2) g)) / 2 + ↑a ^ 2 * inner ℂ (j f) (j g)
    linear_combination (inner ℂ (d 0 f) (d 0 g) + inner ℂ (d 1 f) (d 1 g) + inner ℂ (d 2 f) (d 2 g)) * hb
  --> w : H  ⊢ ‖(T ∘ₗ LinearMap.pi ![(↑a)⁻¹ • LinearMap.id, 0, 0, 0]) w‖ ^ 2 = ‖w‖ ^ 2 / a ^ 2
  · simp [T, PiLp.norm_sq_eq_of_L2, Fin.sum_univ_four, norm_smul, abs_of_pos ha]; /-> ⊢ (a⁻¹ * ‖w‖) ^ 2 = ‖w‖ ^ 2 / a ^ 2 -/ ring

def ZN (a : ℕ) : ℝ := if a = 0 then 4 else if a = 1 then 2 else 1
def RN (a : ℕ) : ℝ := if a = 0 then -1.292 else if a = 1 then 0.843 else if a = 2 then 3.079 else if a = 3 then -4.462 else 4.866
def Vn (a : ℕ) (f : S1) : ℝ := (ip (fun x => ‖x - ax (RN a)‖⁻¹) f f).re
def hq (f : S1) : ℝ := Tq f - ∑ a ∈ range 5, ZN a * Vn a f
lemma Tf_self (f) : (Tf f f).re = Tq f := by simp only [Tf, Tq, Complex.div_ofNat_re, Complex.re_sum, re_self]
lemma hq_Tq : HQ Tq := (HQ.sum _ fun i => HQ.norm (L2 ∘ₗ dv (ev i))).div 2
lemma hq_hq : HQ hq := hq_Tq.sub (HQ.sum _ fun a => (tmp_coul _).hq.cmul _)
lemma soft {κ : ℝ} (h : 0 < κ) (a : Space) (f : S1) : (ip (fun x => ‖x - a‖⁻¹) f f).re ≤ Tq f / κ + κ / 2 * ‖L2 f‖ ^ 2 := by
  obtain ⟨l, hl⟩ := hydrogen h 0 a
  --> l : 𝓢(Space, ℂ) →ₗ[ℂ] ↥(hidx 0) → ℂ
  --> hl : ∀ (f : 𝓢(Space, ℂ)), l f = 0 → 2 * κ * (↑0 + 1) * (ip (fun x => ‖x - a‖⁻¹) f f).re ≤ κ ^ 2 * ‖L2 f‖ ^ 2 + ∑ i, ‖L2 ((dv (ev i)) f)‖ ^ 2
  have := hl f (funext fun p => absurd p.2 (by simp [hidx]))
  --> this : 2 * κ * (↑0 + 1) * (ip (fun x => ‖x - a‖⁻¹) f f).re ≤ κ ^ 2 * ‖L2 f‖ ^ 2 + ∑ i, ‖L2 ((dv (ev i)) f)‖ ^ 2
  rw [← sub_nonneg] at this ⊢; /-> this : 0 ≤ κ ^ 2 * ‖L2 f‖ ^ 2 + ∑ i, ‖L2 ((dv (ev i)) f)‖ ^ 2 - 2 * κ * (↑0 + 1) * (ip (fun x => ‖x - a‖⁻¹) f f).re  ⊢ 0 ≤ Tq f / κ + κ / 2 * ‖L2 f‖ ^ 2 - (ip (fun x => ‖x - a‖⁻¹) f f).re -/ exact (div_nonneg this (show 0 ≤ 2 * κ by positivity)).trans (le_of_eq (by unfold Tq; field_simp; /-> ⊢ κ ^ 2 * ‖L2 f‖ ^ 2 + ∑ x, ‖L2 ((dv (ev x)) f)‖ ^ 2 - κ * 2 * (↑0 + 1) * (ip (fun x => 1 / ‖x - a‖) f f).re = ∑ x, ‖L2 ((dv (ev x)) f)‖ ^ 2 + κ ^ 2 * ‖L2 f‖ ^ 2 - κ * 2 * (ip (fun x => 1 / ‖x - a‖) f f).re -/ ring))

abbrev HB := HilbertBasis ℕ ℂ H1
/-- What the four-electron argument needs from the one-electron certificate. -/
def KData (e : HB) (c : ℝ) (m J : ℕ) (F Kp : R2) (k : ℕ → ℝ) (z : ℕ → S2) (τ : ℕ → ℝ) (ρ : R2) : Prop :=
  ∃ (V : Type) (_ : AddCommGroup V) (_ : Module ℂ V) (emb : V →ₗ[ℂ] H1) (κ : V → ℝ) (N : Submodule ℂ V), HQ κ ∧ (∀ t, 0 ≤ κ t) ∧
    (∀ f t, 2 * (inner ℂ (emb t) (L2 f)).re - κ t ≤ hq f + c * ‖L2 f‖ ^ 2 - s2 m fun p q => F p q * (conj (inner ℂ (e p) (L2 f)) * inner ℂ (e q) (L2 f)).re) ∧
    (∀ x r : ℕ → ℝ, ∃ d, emb d = ∑ p ∈ range m, ((∑ q ∈ range m, Kp p q * x q + r p : ℝ) : ℂ) • e p ∧
      ∀ t ∈ N, κ (d + t) = q1 m Kp x + ∑ p ∈ range m, (2 * x p * r p + r p ^ 2 / k p) + κ t) ∧
    ∀ j < J, ∃ t : ℕ → V, (∀ q, emb (t q) = ZZ (L2 (z j)) (e q)) ∧ (∀ n, ∑ q ∈ range n, κ (t q) ≤ τ j) ∧ ∀ q < m, t q ∈ N ∧ κ (t q) ≤ ρ j q

variable {B : Type} [Fintype B] [DecidableEq B]
def gemB (χ : B → S1) (u : Matrix B B ℝ) : S2 := ∑ p, ∑ q, (u p q : ℂ) • tp (χ p) (χ q)
def lgv (χ : B → S1) (Y : S2) (Yb : Matrix B B ℝ) (f : B → ℝ) : ℝ := ‖ZZ (L2 Y) (L2 (cmb χ fun p => f p))‖ ^ 2 - ∑ p, (Yb *ᵥ f) p ^ 2
lemma swap_inner {Y : S2} {σ : ℝ} (h : ∀ x y, Y (x, y) = σ * Y (y, x)) (f g : H1) : inner ℂ (tL f g) (L2 Y) = σ * inner ℂ (tL g f) (L2 Y) := by
  rw [inner_ae (tL_ae .rfl .rfl) (L2_ae Y), inner_ae (tL_ae .rfl .rfl) (L2_ae Y), ← integral_const_mul]
  --> ⊢ ∫ (x : Space × Space), (starRingEnd ℂ) (↑↑f x.1 * ↑↑g x.2) * Y x = ∫ (a : Space × Space), ↑σ * ((starRingEnd ℂ) (↑↑g a.1 * ↑↑f a.2) * Y a)
  refine (integral_prod_swap _).symm.trans (integral_congr_ae (.of_forall fun ⟨x, y⟩ => ?_))
  --> x✝ : Space × Space;  x y : Space
  --> ⊢ (fun z => (starRingEnd ℂ) (↑↑f z.swap.1 * ↑↑g z.swap.2) * Y z.swap) (x, y) = (fun a => …) (x, y)
  simp only [Prod.swap, h y x, mul_comm (f y)]; /-> ⊢ (starRingEnd ℂ) (↑↑g x * ↑↑f y) * (↑σ * Y (x, y)) = ↑σ * ((starRingEnd ℂ) (↑↑g x * ↑↑f y) * Y (x, y)) -/ ring

theorem kdata (e : HB) (χ : B → S1) (eb : B ↪ ℕ) (he : ∀ p, e (eb p) = L2 (χ p)) (m : ℕ) (em : Fin m → B) (hm : ∀ p, eb (em p) = p)
    {c : ℝ} (hc : 0 < c) (T Hm C M F G : Matrix B B ℝ) (Vm Rm : ℕ → Matrix B B ℝ) (k : Par) (d : ℕ → ℕ)
    (hT : ∀ p q, Tf (χ p) (χ q) = T p q) (hV : ∀ a p q, ip (fun x => ‖x - ax (RN a)‖⁻¹) (χ p) (χ q) = Vm a p q)
    (hR : ∀ a p q, ip (fun x => ‖x - ax (RN a)‖) (χ p) (χ q) = Rm a p q) (Nb : S1 →ₗ⋆[ℂ] S1 →ₗ[ℂ] ℂ) (hH : ∀ p q, Nb (χ p) (χ q) = Hm p q)
    (hNb : ∀ y f, 2 * (inner ℂ (L2 y) (L2 f)).re ≤ Tq f + c * ‖L2 f‖ ^ 2 + (Nb y y).re) (hM : M = C + Cᵀ - Cᵀ * ((T + c • 1) * C))
    (ce : Cert ZN (fun a => 1 / (√(2 * c) * (d a + 1))) (fun a => (hidx (d a)).card) (T + c • 1) (Hm - M) F G Vm Rm k)
    (Fa Kp : R2) (kk : ℕ → ℝ) (hF : ∀ x : B → ℂ, qf F x x = qf (.of fun p q : Fin m => Fa p q) (x ∘ em) (x ∘ em))
    (Km κm : Matrix (Fin m) (Fin m) ℝ) (hK : ∀ p q, Km p q = Kp p q) (ks : Kmᵀ = Km) (G' : Matrix B B ℝ) (hG' : G' = G + (1 / k.t4) • (Hm - M))
    (gs : Gᵀ = G) (ss : (Hm - M)ᵀ = Hm - M) (hκ : κm = G'.submatrix em em)
    (hP : Pos2 (Km - Km * (κm * Km)) (1 - Km * κm) (diagonal (fun p : Fin m => 1 / kk p) - κm))
    {K : Type} [Fintype K] [DecidableEq K] (Pr : Matrix K B ℝ) (hPr : Pos (k.wf • M + Prᵀ * Pr - G))
    (J : ℕ) (Y : ℕ → S2) (ye ν τ : ℕ → ℝ) (ρ : R2) (Yb u : ℕ → Matrix B B ℝ) (Em : ℕ → Matrix (Fin m) (Fin m) ℝ) (tt : ℕ → B → ℝ)
    (hY : ∀ j < J, (∃ σ : ℝ, σ ^ 2 = 1 ∧ ∀ x y, Y j (x, y) = σ * Y j (y, x)) ∧ (∀ p q, inner ℂ (L2 (tp (χ p) (χ q))) (L2 (Y j)) = Yb j p q) ∧
      HI (fun y => (Nb (slice (Y j) y) (slice (Y j) y)).re) (ν j) ∧
      Em j = (G * (ye j • Yb j + u j) + (1 / k.t4) • ((Hm - M) * u j)).submatrix em em ∧
      (∀ q, tt j q = ((ye j • Yb j + u j)ᵀ * (G * (ye j • Yb j + u j))) q q + 1 / k.t4 * ((u j)ᵀ * ((Hm - M) * u j)) q q) ∧
      ∑ q, tt j q - ∑ q, ((Em j)ᵀ * (Km * Em j)) q q + ye j ^ 2 * (k.wf * (ν j - ∑ q, ((Yb j)ᵀ * (M * Yb j)) q q) + ∑ i, lgv χ (Y j) (Yb j) (Pr i)) ≤ τ j ∧
      ∀ q : Fin m, tt j (em q) - ((Em j)ᵀ * (Km * Em j)) q q +
        ye j ^ 2 * (2 * k.wf * (((Yb j)ᵀ * ((Hm - M) * Yb j)) (em q) (em q) + lgv χ (Y j) (Yb j) (Pi.single (em q) 1) / c)) ≤ ρ j q) :
    KData e c m J Fa Kp kk (fun j => (ye j : ℂ) • Y j + gemB χ (u j) - gemB (χ ∘ em) (Km * Em j)) τ ρ := by
  obtain ⟨E, _, _, Jm, L, hJ, L1, L3, L4⟩ := jets hc
  --> E : Type;  w✝¹ : NormedAddCommGroup E;  w✝ : InnerProductSpace ℂ E;  Jm : S1 →ₗ[ℂ] E;  L : ↥H1 →ₗ[ℂ] E
  --> hJ : ∀ (f g : S1), inner ℂ (Jm f) (Jm g) = Tf f g + ↑c * inner ℂ (L2 f) (L2 g)
  --> L1 : ∀ (w : ↥H1) (f : S1), inner ℂ (L w) (Jm f) = inner ℂ w (L2 f)
  --> L3 : ∀ (w : ↥H1), ‖L w‖ ^ 2 ≤ ‖w‖ ^ 2 / c
  --> L4 : ∀ (w : ↥H1), ∀ η > 0, ∃ f, ‖L w‖ ^ 2 ≤ 2 * (inner ℂ w (L2 f)).re - ‖Jm f‖ ^ 2 + η
  have eo := orthonormal_iff_ite.1 e.orthonormal
  --> eo : ∀ (i j : ℕ), inner ℂ (e i) (e j) = if i = j then 1 else 0
  have o : Orthonormal ℂ fun p => L2 (χ p) := by simpa only [Function.comp_def, he] using e.orthonormal.comp eb eb.injective
  have hN : ∀ p q, inner ℂ (Jm (χ p)) (Jm (χ q)) = (T + c • 1 : Matrix B B ℝ) p q := fun p q => by
    --> p q : B  ⊢ inner ℂ (Jm (χ p)) (Jm (χ q)) = ↑((T + c • 1) p q)
    rw [hJ, hT, orthonormal_iff_ite.1 o]; /-> ⊢ (↑(T p q) + ↑c * if p = q then 1 else 0) = ↑((T + c • 1) p q) -/ by_cases h : p = q <;> simp [h]
  have nJ : ∀ f, ‖Jm f‖ ^ 2 = Tq f + c * ‖L2 f‖ ^ 2 := fun f => by rw [← re_self, hJ, Complex.add_re, Tf_self, Complex.re_ofReal_mul, re_self]
  obtain ⟨b, hb⟩ : ∃ b, (bco fun p => L2 (χ p)) = b := ⟨_, rfl⟩
  have bc : ∀ x, b (L2 (cmb χ x)) = x := hb ▸ bco_cmb L2 o
  obtain ⟨Sm, sn, hS⟩ : ∃ Sm : H1 →ₗ[ℂ] E, (∀ w, ‖Sm w‖ ^ 2 = ‖L w‖ ^ 2 - qf M (b w) (b w)) ∧
      ∀ w g, (∀ x, inner ℂ (Jm (cmb χ x)) (Jm g) = 0) → inner ℂ (Sm w) (Jm g) = inner ℂ w (L2 g) := by
    refine ⟨L - Jm ∘ₗ cmb χ ∘ₗ mv C ∘ₗ b, fun w => ?_, fun w g h => ?_⟩ <;> simp only [LinearMap.sub_apply, LinearMap.comp_apply]
    --> w : ↥H1  ⊢ ‖L w - Jm ((cmb χ) ((mv C) (b w)))‖ ^ 2 = ‖L w‖ ^ 2 - qf M (b w) (b w)
    · rw [nsub, L1, re_comm, inner_cmb, norm_cmb Jm hN, hM, hb, qf_sub, qf_add C, qf_T C]; simp only [qf_mvl, qf_mvr, Matrix.mul_one, Matrix.mul_assoc]; /-> ⊢ ‖L w‖ ^ 2 - 2 * qf Cᵀ (b w) (b w) + qf (Cᵀ * ((T + c • 1) * C)) (b w) (b w) = ‖L w‖ ^ 2 - (qf Cᵀ (b w) (b w) + qf Cᵀ (b w) (b w) - qf (Cᵀ * ((T + c • 1) * C)) (b w) (b w)) -/ ring
    --> w : ↥H1;  g : S1;  h : ∀ (x : B → ℂ), inner ℂ (Jm ((cmb χ) x)) (Jm g) = 0
    --> ⊢ inner ℂ (L w - Jm ((cmb χ) ((mv C) (b w)))) (Jm g) = inner ℂ w (L2 g)
    · rw [inner_sub_left, h, L1, sub_zero]
  have hS2 : ∀ y, ‖Sm (L2 (cmb χ y))‖ ^ 2 ≤ qf (Hm - M) y y := fun y => by
    --> y : B → ℂ  ⊢ ‖Sm (L2 ((cmb χ) y))‖ ^ 2 ≤ qf (Hm - M) y y
    rw [sn, bc, qf_sub, ← form_cmb Nb hH, sub_le_sub_iff_right]
    --> ⊢ ‖L (L2 ((cmb χ) y))‖ ^ 2 ≤ ((Nb ((cmb χ) y)) ((cmb χ) y)).re
    refine le_of_forall_pos_le_add fun η hη => ?_
    --> η : ℝ;  hη : 0 < η  ⊢ ‖L (L2 ((cmb χ) y))‖ ^ 2 ≤ ((Nb ((cmb χ) y)) ((cmb χ) y)).re + η
    obtain ⟨f, h⟩ := L4 (L2 (cmb χ y)) η hη
    --> f : 𝓢(Space, ℂ)
    --> h : ‖L (L2 ((cmb χ) y))‖ ^ 2 ≤ 2 * (inner ℂ (L2 ((cmb χ) y)) (L2 f)).re - ‖Jm f‖ ^ 2 + η
    linarith [hNb (cmb χ y) f, nJ f]
  have main := one L2 Jm Sm χ o (fun a => (tmp_coul (ax (RN a))).form) ce (fun a => by unfold ZN; split_ifs <;> norm_num) hN hV
    (fun a f g => by rw [Tmp.form_apply, ← ip_conj]; /-> a : ℕ;  f g : 𝓢(Space, ℂ)  ⊢ ((starRingEnd ℂ) (ip (fun x => ‖x - ax (RN a)‖⁻¹) g f)).re = ((⋯.form g) f).re -/ rfl)
    (fun a y f => by rw [← form_cmb (tmp_dist _).form (hR a)]; exact bazley (tmp_dist _) (tmp_coul _) (ae_dist _) _ _) hS hS2 fun a _ => by
      --> a : ℕ;  x✝ : a < 5
      --> ⊢ ∃ K x l, Fintype.card K ≤ #(hidx (d a)) ∧ ∀ (f : 𝓢(Space, ℂ)), l f = 0 → ((⋯.form f) f).re ≤ 1 / (√(2 * c) * (↑(d a) + 1)) * ‖Jm f‖ ^ 2
      obtain ⟨l, hl⟩ := hydrogen (κ := √(2 * c)) (by positivity) (d a) (ax (RN a))
      --> l : 𝓢(Space, ℂ) →ₗ[ℂ] ↥(hidx (d a)) → ℂ
      --> hl : ∀ (f : 𝓢(Space, ℂ)), l f = 0 → 2 * √(2 * c) * (↑(d a) + 1) * (ip (fun x => ‖x - ax (RN a)‖⁻¹) f f).re ≤ √(2 * c) ^ 2 * ‖L2 f‖ ^ 2 + ∑ i, ‖L2 ((dv (ev i)) f)‖ ^ 2
      refine ⟨_, inferInstance, l, (Fintype.card_coe _).le, fun f hf => ?_⟩
      --> f : 𝓢(Space, ℂ);  hf : l f = 0
      have := hl f hf
      --> this : 2 * √(2 * c) * (↑(d a) + 1) * (ip (fun x => ‖x - ax (RN a)‖⁻¹) f f).re ≤ √(2 * c) ^ 2 * ‖L2 f‖ ^ 2 + ∑ i, ‖L2 ((dv (ev i)) f)‖ ^ 2
      rw [Real.sq_sqrt (by positivity)] at this
      --> this : … ≤ 2 * c * ‖L2 f‖ ^ 2 + ∑ i, ‖L2 ((dv (ev i)) f)‖ ^ 2
      rw [nJ, one_div_mul_eq_div, le_div_iff₀ (by positivity), Tmp.form_apply, Tq]; /-> ⊢ (ip (fun x => ‖x - ax (RN a)‖⁻¹) f f).re * (√(2 * c) * (↑(d a) + 1)) ≤ (∑ i, ‖L2 ((dv (ev i)) f)‖ ^ 2) / 2 + c * ‖L2 f‖ ^ 2 -/ linarith
  --> main : ∀ (f : 𝓢(Space, ℂ)) (w : ↥(H2 Space)) (u : B → ℂ), have b := bco fun p => L2 (χ p); 2 * (inner ℂ (w + L2 ((cmb χ) u)) (L2 f)).re - (qf G (b w + u) (b w + u) + 1 / k.t4 * qf (Hm - M) u u + k.wf * ‖Sm w‖ ^ 2) ≤ ‖Jm f‖ ^ 2 - ∑ a ∈ range 5, ZN a * ((⋯.form f) f).re - qf F (b (L2 f)) (b (L2 f))
  simp only [hb] at main
  --> main : ∀ (f : 𝓢(Space, ℂ)) (w : ↥(H2 Space)) (u : B → ℂ), …
  obtain ⟨-, -, -, -, -, -, q4, pw⟩ := ce.pos
  --> q4 : 0 < k.t4;  pw : 0 < k.wf
  have gp : ∀ y, 0 ≤ qf G y y := fun y => by simpa only [qf_zl, mul_zero, zero_add] using ce.lmi.qf 0 y
  clear ce hS hN hJ hV hR hT hM
  generalize Hm - M = S at *
  --> S : Matrix B B ℝ;  hG' : G' = G + (1 / k.t4) • S;  ss : Sᵀ = S
  --> hY : ∀ j < J, … ∧ … ∧ … ∧ Em j = (G * (ye j • Yb j + u j) + (1 / k.t4) • (S * u j)).submatrix em em ∧ (∀ (q : B), tt j q = … + 1 / k.t4 * ((u j)ᵀ * (S * u j)) q q) ∧ … ∧ ∀ (q : Fin m), … + ye j ^ 2 * (2 * k.wf * (((Yb j)ᵀ * (S * Yb j)) (em q) (em q) + …)) ≤ ρ j ↑q
  --> hS2 : ∀ (y : B → ℂ), ‖Sm (L2 ((cmb χ) y))‖ ^ 2 ≤ qf S y y
  --> main : ∀ (f : 𝓢(Space, ℂ)) (w : ↥(H2 Space)) (u : B → ℂ), … - (qf G (b w + u) (b w + u) + 1 / k.t4 * qf S u u + k.wf * ‖Sm w‖ ^ 2) ≤ …
  let Pm : Matrix B (Fin m) ℝ := (1 : Matrix B B ℝ).submatrix id em
  have pc : ∀ x, cmb χ (mv Pm x) = cmb (χ ∘ em) x := fun x => by
    --> x : Fin m → ℂ  ⊢ (cmb χ) ((mv Pm) x) = (cmb (χ ∘ em)) x
    simp only [cmb_apply, mv_apply, sum_smul]; rw [sum_comm]; /-> ⊢ ∑ y, ∑ x_1, (↑(Pm x_1 y) * x y) • χ x_1 = ∑ p, x p • (χ ∘ em) p -/ simp [Pm, Matrix.one_apply, apply_ite]
  have pt : ∀ x, mv Pmᵀ x = x ∘ em := fun x => by ext p; /-> x : B → ℂ;  p : Fin m  ⊢ (mv Pmᵀ) x p = (x ∘ em) p -/ simp [mv_apply, Pm, Matrix.one_apply, apply_ite]
  have pk : Pmᵀ * (G' * Pm) = κm := by ext p q; /-> p q : Fin m  ⊢ (Pmᵀ * (G' * Pm)) p q = κm p q -/ simp [hκ, Pm, Matrix.mul_apply, Matrix.one_apply]
  clear_value Pm
  obtain ⟨V, _, _, pw', pu, px, pr, mk⟩ : ∃ (V : Type) (_ : AddCommGroup V) (_ : Module ℂ V) (pw : V →ₗ[ℂ] H1) (pu : V →ₗ[ℂ] B → ℂ) (px pr : V →ₗ[ℂ] Fin m → ℂ),
      ∀ w u x r, ∃ t, pw t = w ∧ pu t = u ∧ px t = x ∧ pr t = r :=
    ⟨(H1 × (B → ℂ)) × (Fin m → ℂ) × (Fin m → ℂ), inferInstance, inferInstance, .fst .. ∘ₗ .fst .., .snd .. ∘ₗ .fst .., .fst .. ∘ₗ .snd .., .snd .. ∘ₗ .snd .., fun w u x r => ⟨((w, u), x, r), rfl, rfl, rfl, rfl⟩⟩
  --> V : Type;  w✝¹ : AddCommGroup V;  w✝ : Module ℂ V;  pw' : V →ₗ[ℂ] ↥H1;  pu : V →ₗ[ℂ] B → ℂ
  --> px pr : V →ₗ[ℂ] Fin m → ℂ
  --> mk : ∀ (w : ↥H1) (u : B → ℂ) (x r : Fin m → ℂ), ∃ t, pw' t = w ∧ pu t = u ∧ px t = x ∧ pr t = r
  obtain ⟨pd, hd⟩ : ∃ pd : V →ₗ[ℂ] Fin m → ℂ, ∀ t, pd t = mv Km (px t) + pr t := ⟨mv Km ∘ₗ px + pr, fun _ => rfl⟩
  obtain ⟨pv, hv⟩ : ∃ pv : V →ₗ[ℂ] B → ℂ, ∀ t, pv t = pu t + mv Pm (pd t) := ⟨pu + mv Pm ∘ₗ pd, fun _ => rfl⟩
  obtain ⟨pe, hE⟩ : ∃ pe : V →ₗ[ℂ] Fin m → ℂ, ∀ t, pe t = mv Pmᵀ (mv G (b (pw' t) + pu t) + mv ((1 / k.t4) • S) (pu t)) :=
    ⟨mv Pmᵀ ∘ₗ (mv G ∘ₗ (b ∘ₗ pw' + pu) + mv ((1 / k.t4) • S) ∘ₗ pu), fun _ => rfl⟩
  let κ : V → ℝ := fun t => qf G (b (pw' t) + pv t) (b (pw' t) + pv t) + 1 / k.t4 * qf S (pv t) (pv t) + k.wf * ‖Sm (pw' t)‖ ^ 2 +
    (qf (Km - Km * (κm * Km)) (px t) (px t) + 2 * qf (1 - Km * κm) (px t) (pr t) + qf (diagonal (fun p : Fin m => 1 / kk p) - κm) (pr t) (pr t))
  have κe : ∀ t, κ t = qf G (b (pw' t) + pu t) (b (pw' t) + pu t) + 1 / k.t4 * qf S (pu t) (pu t) + k.wf * ‖Sm (pw' t)‖ ^ 2 +
      2 * qf Km (px t) (pe t) + 2 * qf (1 : Matrix (Fin m) (Fin m) ℝ) (pr t) (pe t + px t) + qf Km (px t) (px t) + qf (diagonal (fun p : Fin m => 1 / kk p)) (pr t) (pr t) := fun t => by
    --> t : V
    --> ⊢ κ t = qf G (b (pw' t) + pu t) (b (pw' t) + pu t) + 1 / k.t4 * qf S (pu t) (pu t) + k.wf * ‖Sm (pw' t)‖ ^ 2 + 2 * qf Km (px t) (pe t) + 2 * qf 1 (pr t) (pe t + px t) + qf Km (px t) (px t) + qf (diagonal fun p => 1 / kk ↑p) (pr t) (pr t)
    have sq : ∀ {B : Type} [Fintype B] {A : Matrix B B ℝ}, Aᵀ = A → ∀ x y, qf A (x + y) (x + y) = qf A x x + 2 * qf A y x + qf A y y := fun h x y => by
      --> A✝ : Matrix B✝ B✝ ℝ;  h : A✝ᵀ = A✝;  x y : B✝ → ℂ
      --> ⊢ qf A✝ (x + y) (x + y) = qf A✝ x x + 2 * qf A✝ y x + qf A✝ y y
      rw [qf_addl, qf_addr, qf_addr, qf_T _ x y, h]; /-> ⊢ qf A✝ x x + qf A✝ y x + (qf A✝ y x + qf A✝ y y) = qf A✝ x x + 2 * qf A✝ y x + qf A✝ y y -/ ring
    have k2 : κmᵀ = κm := by rw [hκ, transpose_submatrix, hG', transpose_add, transpose_smul, gs, ss]
    have e1 : qf G (mv Pm (pd t)) (mv Pm (pd t)) + 1 / k.t4 * qf S (mv Pm (pd t)) (mv Pm (pd t)) = qf κm (pd t) (pd t) := by
      rw [← qf_smul, ← qf_add, ← hG', qf_mvr, qf_mvl, pk]
    have e2 : qf G (mv Pm (pd t)) (b (pw' t) + pu t) + 1 / k.t4 * qf S (mv Pm (pd t)) (pu t) = qf (1 : Matrix (Fin m) (Fin m) ℝ) (pd t) (pe t) := by
      simp only [hE, qf_mvr, qf_mvl, qf_addr, Matrix.one_mul, Matrix.mul_smul, qf_smul]
    conv_rhs at e1 => rw [hd, add_comm, sq k2]; simp only [qf_mvl, qf_mvr, ks, Matrix.mul_assoc]
    --> e1 : … = qf κm (pr t) (pr t) + 2 * qf (Km * κm) (px t) (pr t) + qf (Km * (κm * Km)) (px t) (px t)
    conv_rhs at e2 => rw [hd, qf_addl, qf_mvl, ks, Matrix.mul_one]
    --> e2 : … = qf Km (px t) (pe t) + qf 1 (pr t) (pe t)
    simp only [κ, hv]; rw [← add_assoc (b _), sq gs, sq ss, qf_addr 1, qf_T 1 (pr t) (px t), transpose_one]; simp only [qf_sub]; linarith
  have κp : ∀ t, 0 ≤ κ t := fun t => add_nonneg (add_nonneg (add_nonneg (gp _) (mul_nonneg (by positivity) ((sq_nonneg _).trans (hS2 _)))) (by positivity)) (hP.qf _ _)
  refine ⟨V, _, _, pw' + L2 ∘ₗ cmb χ ∘ₗ pv, κ, LinearMap.ker (pe + px) ⊓ LinearMap.ker pr,
    (((HQ.qf G (b ∘ₗ pw' + pv) (b ∘ₗ pw' + pv)).add ((HQ.qf S pv pv).cmul _)).add ((HQ.norm (Sm ∘ₗ pw')).cmul _)).add
      (((HQ.qf _ px px).add ((HQ.qf _ px pr).cmul 2)).add (HQ.qf _ pr pr)), κp, fun f t => ?_, fun x r => ?_, fun j hj => ?_⟩
  --> f : 𝓢(Space, ℂ);  t : V
  --> ⊢ 2 * (inner ℂ ((pw' + L2 ∘ₗ cmb χ ∘ₗ pv) t) (L2 f)).re - κ t ≤ hq f + c * ‖L2 f‖ ^ 2 - s2 m fun p q => Fa p q * ((starRingEnd ℂ) (inner ℂ (e p) (L2 f)) * inner ℂ (e q) (L2 f)).re
  · have h1 := main f (pw' t) (pv t)
    --> h1 : 2 * (inner ℂ (pw' t + L2 ((cmb χ) (pv t))) (L2 f)).re - (qf G (b (pw' t) + pv t) (b (pw' t) + pv t) + 1 / k.t4 * qf S (pv t) (pv t) + k.wf * ‖Sm (pw' t)‖ ^ 2) ≤ ‖Jm f‖ ^ 2 - ∑ a ∈ range 5, ZN a * ((⋯.form f) f).re - qf F (b (L2 f)) (b (L2 f))
    have h2 : qf F (b (L2 f)) (b (L2 f)) = s2 m fun p q => Fa p q * (conj (inner ℂ (e p) (L2 f)) * inner ℂ (e q) (L2 f)).re := by
      rw [hF]; /-> ⊢ qf (of fun p q => Fa ↑p ↑q) (b (L2 f) ∘ em) (b (L2 f) ∘ em) = … -/ simp only [qf, s2, sum_range, ← hb, Function.comp, bco_apply, ← he, hm, of_apply]
    simp only [κ, LinearMap.add_apply, LinearMap.comp_apply, hq, Vn, Tmp.form_apply] at h1 ⊢
    --> h1 : … ≤ ‖Jm f‖ ^ 2 - ∑ a ∈ range 5, ZN a * (ip (fun x => ‖x - ax (RN a)‖⁻¹) f f).re - qf F (b (L2 f)) (b (L2 f))
    --> ⊢ 2 * (inner ℂ (pw' t + L2 ((cmb χ) (pv t))) (L2 f)).re - (qf G (b (pw' t) + pv t) (b (pw' t) + pv t) + 1 / k.t4 * qf S (pv t) (pv t) + k.wf * ‖Sm (pw' t)‖ ^ 2 + (qf (Km - Km * (κm * Km)) (px t) (px t) + 2 * qf (1 - Km * κm) (px t) (pr t) + qf ((diagonal fun p => 1 / kk ↑p) - κm) (pr t) (pr t))) ≤ Tq f - ∑ a ∈ range 5, ZN a * (ip (fun x => ‖x - ax (RN a)‖⁻¹) f f).re + c * ‖L2 f‖ ^ 2 - …
    linarith [hP.qf (px t) (pr t), nJ f]
  --> x r : ℕ → ℝ
  --> ⊢ ∃ d, (pw' + L2 ∘ₗ cmb χ ∘ₗ pv) d = ∑ p ∈ range m, ↑(∑ q ∈ range m, Kp p q * x q + r p) • e p ∧ ∀ t ∈ (pe + px).ker ⊓ pr.ker, κ (d + t) = q1 m Kp x + ∑ p ∈ range m, (2 * x p * r p + r p ^ 2 / kk p) + κ t
  · obtain ⟨d, d1, d2, d3, d4⟩ := mk 0 0 (fun p => x p) (fun p => r p)
    --> d : V;  d1 : pw' d = 0;  d2 : pu d = 0;  d3 : px d = fun p => ↑(x ↑p);  d4 : pr d = fun p => ↑(r ↑p)
    refine ⟨d, ?_, fun t ht => ?_⟩
    --> ⊢ (pw' + L2 ∘ₗ cmb χ ∘ₗ pv) d = ∑ p ∈ range m, ↑(∑ q ∈ range m, Kp p q * x q + r p) • e p
    · simp only [LinearMap.add_apply, LinearMap.comp_apply, hv, d1, d2, zero_add, pc]
      --> ⊢ L2 ((cmb (χ ∘ em)) (pd d)) = ∑ p ∈ range m, ↑(∑ q ∈ range m, Kp p q * x q + r p) • e p
      simp only [cmb_apply, map_sum, map_smul, hd, d3, d4, sum_range, Function.comp, ← he, hm, Pi.add_apply, mv_apply, hK]; push_cast; /-> ⊢ ∑ x_1, (∑ x_2, ↑(Kp ↑x_1 ↑x_2) * ↑(x ↑x_2) + ↑(r ↑x_1)) • e ↑x_1 = ∑ x_1, (∑ x_2, ↑(Kp ↑x_1 ↑x_2) * ↑(x ↑x_2) + ↑(r ↑x_1)) • e ↑x_1 -/ rfl
    --> t : V;  ht : t ∈ (pe + px).ker ⊓ pr.ker
    have t1 : pe t = -px t := eq_neg_of_add_eq_zero_left ht.1
    have t2 : pr t = 0 := ht.2
    have d5 : pe d = 0 := by simp only [hE, d1, d2, map_zero, add_zero]
    have : q1 m Kp x + ∑ p ∈ range m, (2 * x p * r p + r p ^ 2 / kk p) = qf Km (px d) (px d) +
        (2 * qf (1 : Matrix (Fin m) (Fin m) ℝ) (pr d) (px d) + qf (diagonal (fun p : Fin m => 1 / kk p)) (pr d) (pr d)) := by
      congr 1
      --> ⊢ q1 m Kp x = qf Km (px d) (px d)
      · simp only [q1, s2, qf, sum_range, d3]; under; simp [hK]; /-> x✝³ : Fin m;  x✝² : x✝³ ∈ univ;  x✝¹ : Fin m;  x✝ : x✝¹ ∈ univ  ⊢ x ↑x✝³ * Kp ↑x✝³ ↑x✝¹ * x ↑x✝¹ = Kp ↑x✝³ ↑x✝¹ * (x ↑x✝³ * x ↑x✝¹) -/ ring
      --> ⊢ … = 2 * qf 1 (pr d) (px d) + …
      · simp only [qf, sum_range, d3, d4]; simp [Matrix.one_apply, diagonal]; sums; under; /-> x✝¹ : Fin m;  x✝ : x✝¹ ∈ univ  ⊢ 2 * x ↑x✝¹ * r ↑x✝¹ + r ↑x✝¹ ^ 2 / kk ↑x✝¹ = 2 * (r ↑x✝¹ * x ↑x✝¹) + (kk ↑x✝¹)⁻¹ * (r ↑x✝¹ * r ↑x✝¹) -/ ring
    rw [this, κe, κe]; simp only [map_add, d1, d2, d5, t1, t2, zero_add, add_zero, qf_zl]
    simp only [qf_addl Km, qf_addr Km, qf_addr 1, qf_negr]; rw [qf_T Km (px t) (px d), ks]; ring
  --> j : ℕ;  hj : j < J
  --> ⊢ ∃ t, (∀ (q : ℕ), (pw' + L2 ∘ₗ cmb χ ∘ₗ pv) (t q) = ZZ (L2 (… j)) (e q)) ∧ (∀ (n : ℕ), ∑ q ∈ range n, κ (t q) ≤ τ j) ∧ ∀ q < m, t q ∈ (pe + px).ker ⊓ pr.ker ∧ κ (t q) ≤ ρ j q
  obtain ⟨⟨σ, σ2, sy⟩, yb, hi, em', htt, hτ, hρ⟩ := hY j hj
  --> σ : ℝ;  σ2 : σ ^ 2 = 1;  sy : ∀ (x y : Space), (Y j) (x, y) = ↑σ * (Y j) (y, x)
  --> yb : ∀ (p q : B), inner ℂ (L2 (tp (χ p) (χ q))) (L2 (Y j)) = ↑(Yb j p q)
  --> hi : HI (fun y => ((Nb (slice (Y j) y)) (slice (Y j) y)).re) (ν j)
  --> em' : Em j = (G * (ye j • Yb j + u j) + (1 / k.t4) • (S * u j)).submatrix em em
  --> htt : ∀ (q : B), tt j q = ((ye j • Yb j + u j)ᵀ * (G * (ye j • Yb j + u j))) q q + 1 / k.t4 * ((u j)ᵀ * (S * u j)) q q
  --> hτ : ∑ q, tt j q - ∑ q, ((Em j)ᵀ * (Km * Em j)) q q + ye j ^ 2 * (k.wf * (ν j - ∑ q, ((Yb j)ᵀ * (M * Yb j)) q q) + ∑ i, lgv χ (Y j) (Yb j) (Pr i)) ≤ τ j
  --> hρ : ∀ (q : Fin m), tt j (em q) - ((Em j)ᵀ * (Km * Em j)) q q + ye j ^ 2 * (2 * k.wf * (((Yb j)ᵀ * (S * Yb j)) (em q) (em q) + lgv χ (Y j) (Yb j) (Pi.single (em q) 1) / c)) ≤ ρ j ↑q
  clear hY main hF hP
  have einj : Function.Injective em := fun p q h => Fin.ext (by rw [← hm, h, hm])
  let ζ := fun q => ZZ (L2 (Y j)) (e q)
  have bz : ∀ q, b (ζ (eb q)) = col (Yb j) q := fun q => by ext p; /-> q p : B  ⊢ b (ζ (eb q)) p = col (Yb j) q p -/ simp only [← hb, bco_apply, ζ, inner_ZZ, he, ← L2_tp, yb, col]
  choose t t1 t2 t3 t4 using fun q => mk ((ye j : ℂ) • ζ q) (∑ r, if q = eb r then col (u j) r else 0) (-∑ r : Fin m, if q = r then col (Em j) r else 0) 0
  --> t : ℕ → V;  t1 : ∀ (q : ℕ), pw' (t q) = ↑(ye j) • ζ q
  --> t2 : ∀ (q : ℕ), pu (t q) = ∑ r, if q = eb r then col (u j) r else 0
  --> t3 : ∀ (q : ℕ), px (t q) = -∑ r, if q = ↑r then col (Em j) r else 0;  t4 : ∀ (q : ℕ), pr (t q) = 0
  have t2' : ∀ q, pu (t (eb q)) = col (u j) q := fun q => by simp [t2]
  have tz : ∀ q, b (pw' (t (eb q))) + col (u j) q = col (ye j • Yb j + u j) q := fun q => by rw [t1, map_smul, bz]; ext p; /-> q p : B  ⊢ (↑(ye j) • col (Yb j) q + col (u j) q) p = col (ye j • Yb j + u j) q p -/ simp [col]
  have t3' : ∀ q, px (t (eb (em q))) = -col (Em j) q := fun q => by simp [t3, hm, Fin.val_inj]
  have t3n : ∀ q, (∀ r, q ≠ eb (em r)) → px (t q) = 0 := fun q h => by simp only [hm] at h; /-> q : ℕ;  h : ∀ (r : Fin m), q ≠ ↑r  ⊢ px (t q) = 0 -/ simp [t3, h]
  have t5 : ∀ q, pe (t (eb (em q))) = col (Em j) q := fun q => by
    --> q : Fin m  ⊢ pe (t (eb (em q))) = col (Em j) q
    rw [hE, t2', tz, mv_col, mv_col, pt, em', Matrix.smul_mul]; ext p; /-> p : Fin m  ⊢ ((col (G * (ye j • Yb j + u j)) (em q) + col ((1 / k.t4) • (S * u j)) (em q)) ∘ em) p = col ((G * (ye j • Yb j + u j) + (1 / k.t4) • (S * u j)).submatrix em em) q p -/ simp [col]
  have tw : ∀ q, ‖Sm (pw' (t q))‖ ^ 2 = ye j ^ 2 * ‖Sm (ζ q)‖ ^ 2 := fun q => by rw [t1, map_smul, norm_smul, mul_pow]; /-> q : ℕ  ⊢ ‖↑(ye j)‖ ^ 2 * ‖Sm (ζ q)‖ ^ 2 = ye j ^ 2 * ‖Sm (ζ q)‖ ^ 2 -/ simp
  have kb : ∀ q, κ (t (eb q)) = tt j q - (∑ r, if q = em r then ((Em j)ᵀ * (Km * Em j)) r r else 0) + ye j ^ 2 * (k.wf * ‖Sm (ζ (eb q))‖ ^ 2) := fun q => by
    --> q : B
    --> ⊢ κ (t (eb q)) = (tt j q - ∑ r, if q = em r then ((Em j)ᵀ * (Km * Em j)) r r else 0) + ye j ^ 2 * (k.wf * ‖Sm (ζ (eb q))‖ ^ 2)
    rw [κe, t2', tz, tw, t4, qf_zl, qf_zl, qf_col, qf_col, htt]
    --> ⊢ ((ye j • Yb j + u j)ᵀ * (G * (ye j • Yb j + u j))) q q + 1 / k.t4 * ((u j)ᵀ * (S * u j)) q q + k.wf * (ye j ^ 2 * ‖Sm (ζ (eb q))‖ ^ 2) + 2 * qf Km (px (t (eb q))) (pe (t (eb q))) + 2 * 0 + qf Km (px (t (eb q))) (px (t (eb q))) + 0 = (((ye j • Yb j + u j)ᵀ * (G * (ye j • Yb j + u j))) q q + 1 / k.t4 * ((u j)ᵀ * (S * u j)) q q - …) + …
    by_cases h : ∃ r, q = em r
    --> h : ∃ r, q = em r
    · obtain ⟨r, rfl⟩ := h
      --> r : Fin m
      --> ⊢ … (em r) (em r) + 1 / k.t4 * ((u j)ᵀ * (S * u j)) (em r) (em r) + k.wf * (ye j ^ 2 * ‖Sm (ζ (eb (em r)))‖ ^ 2) + 2 * qf Km (px (t (eb (em r)))) (pe (t (eb (em r)))) + 2 * 0 + qf Km (px (t (eb (em r)))) (px (t (eb (em r)))) + 0 = (… (em r) (em r) + 1 / k.t4 * ((u j)ᵀ * (S * u j)) (em r) (em r) - ∑ r_1, if em r = em r_1 then ((Em j)ᵀ * (Km * Em j)) r_1 r_1 else 0) + ye j ^ 2 * (k.wf * ‖Sm (ζ (eb (em r)))‖ ^ 2)
      simp only [t3', t5, qf_negl, qf_negr, qf_col, einj.eq_iff, sum_ite_eq, mem_univ, if_true]; /-> ⊢ … + 2 * -((Em j)ᵀ * (Km * Em j)) r r + 2 * 0 + - -((Em j)ᵀ * (Km * Em j)) r r + 0 = … - ((Em j)ᵀ * (Km * Em j)) r r + … -/ ring
    --> h : ¬∃ r, q = em r
    · rw [not_exists] at h; rw [t3n _ (by simpa using h)]; simp only [qf_zl, h, if_false, sum_const_zero]; /-> h : ∀ (x : Fin m), ¬q = em x  ⊢ … + 2 * 0 + 2 * 0 + 0 + 0 = … - 0 + … -/ ring
  have bz' : ∀ (f : B → ℝ) p, inner ℂ (e (eb p)) (ZZ (L2 (Y j)) (L2 (cmb χ fun p => f p))) = (Yb j *ᵥ f) p := fun f p => by
    --> f : B → ℝ;  p : B
    --> ⊢ inner ℂ (e (eb p)) (ZZ (L2 (Y j)) (L2 ((cmb χ) fun p => ↑(f p)))) = ↑((Yb j *ᵥ f) p)
    rw [inner_ZZ, he]; simp only [cmb_apply, map_sum, map_smul, sum_inner, inner_smul_left, ← L2_tp, yb]; /-> ⊢ ∑ x, (starRingEnd ℂ) ↑(f x) * ↑(Yb j p x) = ↑((Yb j *ᵥ f) p) -/ simp [mulVec, dotProduct, mul_comm]
  refine ⟨t, fun q => ext_inner_left ℂ fun w => ?_, fun n => ?_, fun q hq => ?_⟩
  --> q : ℕ;  w : ↥H1  ⊢ inner ℂ w ((pw' + L2 ∘ₗ cmb χ ∘ₗ pv) (t q)) = inner ℂ w (ZZ … (e q))
  · have g : ∀ {B : Type} [Fintype B] (χ : B → S1) (eb : B → ℕ) (he : ∀ p, e (eb p) = L2 (χ p)) (u : Matrix B B ℝ),
        inner ℂ (tL w (e q)) (L2 (gemB χ u)) = inner ℂ w (L2 (cmb χ (∑ r, if q = eb r then col u r else 0))) := fun χ eb he u => by
      --> he✝ : ∀ (p : B), e (eb✝ p) = L2 (χ✝ p);  hm : ∀ (p : Fin m), eb✝ (em p) = ↑p
      --> hH : ∀ (p q : B), (Nb (χ✝ p)) (χ✝ q) = ↑(Hm p q);  o : Orthonormal ℂ fun p => L2 (χ✝ p)
      --> hb : (bco fun p => L2 (χ✝ p)) = b;  bc : ∀ (x : B → ℂ), b (L2 ((cmb χ✝) x)) = x
      --> hS2 : ∀ (y : B → ℂ), ‖Sm (L2 ((cmb χ✝) y))‖ ^ 2 ≤ qf S y y
      --> pc : ∀ (x : Fin m → ℂ), (cmb χ✝) ((mv Pm) x) = (cmb (χ✝ ∘ em)) x
      --> yb : ∀ (p q : B), inner ℂ (L2 (tp (χ✝ p) (χ✝ q))) (L2 (Y j)) = ↑(Yb j p q)
      --> em' : Em j = (G * (ye j • Yb j + u✝ j) + (1 / k.t4) • (S * u✝ j)).submatrix em em
      --> htt : ∀ (q : B), tt j q = ((ye j • Yb j + u✝ j)ᵀ * (G * (ye j • Yb j + u✝ j))) q q + 1 / k.t4 * ((u✝ j)ᵀ * (S * u✝ j)) q q
      --> hτ : … + ye j ^ 2 * (… + ∑ i, lgv χ✝ (Y j) (Yb j) (Pr i)) ≤ τ j
      --> hρ : ∀ (q : Fin m), … + ye j ^ 2 * (2 * k.wf * (… + lgv χ✝ (Y j) (Yb j) (Pi.single (em q) 1) / c)) ≤ ρ j ↑q
      --> bz : ∀ (q : B), b (ζ (eb✝ q)) = col (Yb j) q
      --> t2 : ∀ (q : ℕ), pu (t q) = ∑ r, if q = eb✝ r then col (u✝ j) r else 0
      --> t2' : ∀ (q : B), pu (t (eb✝ q)) = col (u✝ j) q
      --> tz : ∀ (q : B), b (pw' (t (eb✝ q))) + col (u✝ j) q = col (ye j • Yb j + u✝ j) q
      --> t3' : ∀ (q : Fin m), px (t (eb✝ (em q))) = -col (Em j) q
      --> t3n : ∀ (q : ℕ), (∀ (r : Fin m), q ≠ eb✝ (em r)) → px (t q) = 0
      --> t5 : ∀ (q : Fin m), pe (t (eb✝ (em q))) = col (Em j) q
      --> kb : ∀ (q : B), κ (t (eb✝ q)) = … + ye j ^ 2 * (k.wf * ‖Sm (ζ (eb✝ q))‖ ^ 2)
      --> bz' : ∀ (f : B → ℝ) (p : B), inner ℂ (e (eb✝ p)) (ZZ (L2 (Y j)) (L2 ((cmb χ✝) fun p => ↑(f p)))) = ↑((Yb j *ᵥ f) p)
      --> χ : B✝ → S1;  eb : B✝ → ℕ;  he : ∀ (p : B✝), e (eb p) = L2 (χ p);  u : Matrix B✝ B✝ ℝ
      --> ⊢ inner ℂ ((tL w) (e q)) (L2 (gemB χ u)) = inner ℂ w (L2 ((cmb χ) (∑ r, if q = eb r then col u r else 0)))
      rw [gemB, sum_comm]; simp only [map_sum, inner_sum, map_smul, inner_smul_right, L2_tp, inner_tL, cmb_apply, ← he, eo]; under
      --> x✝³ : B✝;  x✝² : x✝³ ∈ univ;  x✝¹ : B✝;  x✝ : x✝¹ ∈ univ
      --> ⊢ ↑(u x✝¹ x✝³) * (inner ℂ w (e (eb x✝¹)) * if q = eb x✝³ then 1 else 0) = (if q = eb x✝³ then col u x✝³ else 0) x✝¹ * inner ℂ w (e (eb x✝¹))
      split_ifs <;> simp [col]
    have x : mv Km (∑ r : Fin m, if q = r then col (Em j) r else 0) = ∑ r : Fin m, if q = r then col (Km * Em j) r else 0 := by
      simp only [map_sum, apply_ite, mv_col, map_zero]
    simp only [inner_ZZ, LinearMap.add_apply, LinearMap.comp_apply, hv, hd, t1, t2, t3, t4, add_zero, map_neg, x, map_add, map_sub, map_smul, pc, inner_add_right, inner_sub_right,
      inner_smul_right, inner_neg_right, ζ, g χ eb he, g (χ ∘ em) Fin.val (fun p => hm p ▸ he _)]; /-> ⊢ ↑(ye j) * inner ℂ ((tL w) (e q)) (L2 (Y j)) + (inner ℂ w (L2 ((cmb χ) (∑ r, if q = eb r then col (u j) r else 0))) + -inner ℂ w (L2 ((cmb (χ ∘ em)) (∑ r, if q = ↑r then col (Km * Em j) r else 0)))) = ↑(ye j) * inner ℂ ((tL w) (e q)) (L2 (Y j)) + inner ℂ w (L2 ((cmb χ) (∑ r, if q = eb r then col (u j) r else 0))) - inner ℂ w (L2 ((cmb (χ ∘ em)) (∑ r, if q = ↑r then col (Km * Em j) r else 0))) -/ ring
  --> n : ℕ  ⊢ ∑ q ∈ range n, κ (t q) ≤ τ j
  · let R := range n \ univ.map eb
    have dj : Disjoint (univ.map eb) R := disjoint_sdiff
    refine (sum_le_sum_of_subset_of_nonneg (t := univ.map eb ∪ R) (by simp [R]) fun _ _ _ => κp _).trans (le_trans ?_ hτ)
    --> ⊢ ∑ i ∈ Finset.map eb univ ∪ R, κ (t i) ≤ ∑ q, tt j q - ∑ q, ((Em j)ᵀ * (Km * Em j)) q q + ye j ^ 2 * (k.wf * (ν j - ∑ q, ((Yb j)ᵀ * (M * Yb j)) q q) + ∑ i, lgv χ (Y j) (Yb j) (Pr i))
    have hs : ∀ S : Finset ℕ, ∑ q ∈ S, ‖L (ζ q)‖ ^ 2 ≤ ν j := fun S => le_of_forall_pos_le_add fun η hη => by
      --> hG' : G' = G + (1 / k.t4) • S✝;  ss : S✝ᵀ = S✝
      --> hS2 : ∀ (y : B → ℂ), ‖Sm (L2 ((cmb χ) y))‖ ^ 2 ≤ qf S✝ y y
      --> hE : ∀ (t : V), pe t = (mv Pmᵀ) ((mv G) (b (pw' t) + pu t) + (mv ((1 / k.t4) • S✝)) (pu t))
      --> κe : ∀ (t : V), κ t = … + 1 / k.t4 * qf S✝ (pu t) (pu t) + k.wf * ‖Sm (pw' t)‖ ^ 2 + 2 * qf Km (px t) (pe t) + 2 * qf 1 (pr t) (pe t + px t) + qf Km (px t) (px t) + …
      --> em' : Em j = (G * (ye j • Yb j + u j) + (1 / k.t4) • (S✝ * u j)).submatrix em em
      --> htt : ∀ (q : B), tt j q = … + 1 / k.t4 * ((u j)ᵀ * (S✝ * u j)) q q
      --> hρ : ∀ (q : Fin m), … + ye j ^ 2 * (2 * k.wf * (((Yb j)ᵀ * (S✝ * Yb j)) (em q) (em q) + …)) ≤ ρ j ↑q
      --> S : Finset ℕ;  η : ℝ;  hη : 0 < η  ⊢ ∑ q ∈ S, ‖L (ζ q)‖ ^ 2 ≤ ν j + η
      obtain ⟨η', h1, h2⟩ := exists_pos_mul_lt hη (S.card : ℝ)
      --> η' : ℝ;  h1 : 0 < η';  h2 : ↑(#S) * η' < η
      choose f hf using fun q => L4 (ζ q) η' h1
      --> f : ℕ → 𝓢(Space, ℂ)
      --> hf : ∀ (q : ℕ), ‖L (ζ q)‖ ^ 2 ≤ 2 * (inner ℂ (ζ q) (L2 (f q))).re - ‖Jm (f q)‖ ^ 2 + η'
      have := lift (Y j) (HQ.norm Jm) L2 hi.1 (fun y f => by rw [re_comm]; linarith [hNb (slice (Y j) y) f, nJ f]) e.orthonormal S f
      --> this : 2 * (∑ i ∈ S, inner ℂ ((tL (L2 (f i))) (e i)) (L2 (Y j))).re - ∑ i ∈ S, ‖Jm (f i)‖ ^ 2 ≤ ∫ (y : Space), ((Nb (slice (Y j) y)) (slice (Y j) y)).re
      refine (sum_le_sum fun q _ => hf q).trans ?_
      --> ⊢ ∑ i ∈ S, (2 * (inner ℂ (ζ i) (L2 (f i))).re - ‖Jm (f i)‖ ^ 2 + η') ≤ ν j + η
      simp only [hi.2, ← inner_ZZ, Complex.re_sum, re_comm (L2 _)] at this
      --> this : 2 * ∑ x ∈ S, (inner ℂ (ZZ (L2 (Y j)) (e x)) (L2 (f x))).re - ∑ i ∈ S, ‖Jm (f i)‖ ^ 2 ≤ ν j
      simp only [sum_add_distrib, sum_sub_distrib, ← mul_sum, sum_const, nsmul_eq_mul, ζ]; /-> ⊢ 2 * ∑ i ∈ S, (inner ℂ (ZZ (L2 (Y j)) (e i)) (L2 (f i))).re - ∑ x ∈ S, ‖Jm (f x)‖ ^ 2 + ↑(#S) * η' ≤ ν j + η -/ linarith
    have lg : ∑ q ∈ R, qf (Prᵀ * Pr) (b (ζ q)) (b (ζ q)) ≤ ∑ i, lgv χ (Y j) (Yb j) (Pr i) := by
      have : ∀ x, qf (Prᵀ * Pr) x x = ∑ i, ‖mv Pr x i‖ ^ 2 := fun x => by rw [← qf_one, qf_mvl, qf_mvr, Matrix.mul_one]
      simp only [this]; rw [sum_comm]; refine sum_le_sum fun i _ => ?_
      --> i : K;  x✝ : i ∈ univ  ⊢ ∑ x ∈ R, ‖(mv Pr) (b (ζ x)) i‖ ^ 2 ≤ lgv χ (Y j) (Yb j) (Pr i)
      have := e.orthonormal.sum_inner_products_le (ZZ (L2 (Y j)) (L2 (cmb χ fun p => Pr i p))) (s := univ.map eb ∪ R)
      --> this : ∑ i_1 ∈ Finset.map eb univ ∪ R, ‖inner ℂ (e i_1) (ZZ (L2 (Y j)) (L2 ((cmb χ) fun p => ↑(Pr i p))))‖ ^ 2 ≤ ‖ZZ (L2 (Y j)) (L2 ((cmb χ) fun p => ↑(Pr i p)))‖ ^ 2
      rw [sum_union dj, sum_map] at this; simp only [bz', Complex.norm_real, Real.norm_eq_abs, sq_abs] at this
      --> this : ∑ x, (Yb j *ᵥ Pr i) x ^ 2 + ∑ x ∈ R, ‖inner ℂ (e x) …‖ ^ 2 ≤ …
      refine le_trans (le_of_eq (sum_congr rfl fun q _ => ?_)) (le_sub_left_of_add_le this)
      --> q : ℕ;  x✝ : q ∈ R
      --> ⊢ ‖(mv Pr) (b (ζ q)) i‖ ^ 2 = ‖inner ℂ (e q) (ZZ (L2 (Y j)) (L2 ((cmb χ) fun p => ↑(Pr i p))))‖ ^ 2
      rw [inner_ZZ, swap_inner sy, ← inner_ZZ, norm_mul, mul_pow, Complex.norm_real, Real.norm_eq_abs, sq_abs, σ2, one_mul]
      --> ⊢ ‖(mv Pr) (b (ζ q)) i‖ ^ 2 = ‖inner ℂ (L2 ((cmb χ) fun p => ↑(Pr i p))) (ZZ (L2 (Y j)) (e q))‖ ^ 2
      simp only [cmb_apply, map_sum, map_smul, sum_inner, inner_smul_left, Complex.conj_ofReal, mv_apply, ← hb, bco_apply, ζ]
    have kr : ∑ q ∈ R, κ (t q) ≤ ∑ q ∈ R, ye j ^ 2 * (k.wf * ‖L (ζ q)‖ ^ 2 + qf (Prᵀ * Pr) (b (ζ q)) (b (ζ q))) := sum_le_sum fun q hq => by
      --> q : ℕ;  hq : q ∈ R  ⊢ κ (t q) ≤ ye j ^ 2 * (k.wf * ‖L (ζ q)‖ ^ 2 + qf (Prᵀ * Pr) (b (ζ q)) (b (ζ q)))
      have nq : ∀ r, q ≠ eb r := fun r h => (mem_sdiff.1 hq).2 (by simp [h])
      have := mul_nonneg (sq_nonneg (ye j)) (hPr.qf (b (ζ q)))
      --> this : 0 ≤ ye j ^ 2 * qf (k.wf • M + Prᵀ * Pr - G) (b (ζ q)) (b (ζ q))
      have sm := (HQ.qf G b b).smul (ye j) (ζ q)
      --> sm : qf G (b (↑(ye j) • ζ q)) (b (↑(ye j) • ζ q)) = ‖↑(ye j)‖ ^ 2 * qf G (b (ζ q)) (b (ζ q))
      rw [κe, tw, t3n q fun _ => nq _, t4, t1, t2, sn]
      --> ⊢ qf G (b (↑(ye j) • ζ q) + ∑ r, if q = eb r then col (u j) r else 0) (b (↑(ye j) • ζ q) + ∑ r, if q = eb r then col (u j) r else 0) + 1 / k.t4 * qf S (∑ r, if q = eb r then col (u j) r else 0) (∑ r, if q = eb r then col (u j) r else 0) + k.wf * (ye j ^ 2 * (‖L (ζ q)‖ ^ 2 - qf M (b (ζ q)) (b (ζ q)))) + 2 * qf Km 0 (pe (t q)) + 2 * qf 1 0 (pe (t q) + 0) + qf Km 0 0 + qf (diagonal fun p => 1 / kk ↑p) 0 0 ≤ …
      simp only [nq, if_false, sum_const_zero, qf_zl, add_zero, sm, Complex.norm_real, Real.norm_eq_abs, sq_abs, qf_sub, qf_add, qf_smul] at this ⊢; /-> this : 0 ≤ ye j ^ 2 * (k.wf * qf M (b (ζ q)) (b (ζ q)) + qf (Prᵀ * Pr) (b (ζ q)) (b (ζ q)) - qf G (b (ζ q)) (b (ζ q)))  ⊢ ye j ^ 2 * qf G (b (ζ q)) (b (ζ q)) + 1 / k.t4 * 0 + … + 2 * 0 + 2 * 0 ≤ … -/ linarith
    have hs := mul_le_mul_of_nonneg_left (add_le_add (mul_le_mul_of_nonneg_left (hs (univ.map eb ∪ R)) pw.le) lg) (sq_nonneg (ye j))
    --> hs : ye j ^ 2 * (k.wf * ∑ q ∈ Finset.map eb univ ∪ R, ‖L (ζ q)‖ ^ 2 + ∑ q ∈ R, qf (Prᵀ * Pr) (b (ζ q)) (b (ζ q))) ≤ ye j ^ 2 * (k.wf * ν j + ∑ i, lgv χ (Y j) (Yb j) (Pr i))
    rw [sum_union dj, sum_map] at hs ⊢
    --> hs : ye j ^ 2 * (k.wf * (∑ x, ‖L (ζ (eb x))‖ ^ 2 + ∑ x ∈ R, ‖L (ζ x)‖ ^ 2) + …) ≤ …
    --> ⊢ ∑ x, κ (t (eb x)) + ∑ x ∈ R, κ (t x) ≤ …
    simp only [kb, sn, bz, qf_col, sum_add_distrib, sum_sub_distrib, ← mul_sum] at kr ⊢
    --> kr : ∑ q ∈ R, κ (t q) ≤ ye j ^ 2 * (k.wf * ∑ i ∈ R, ‖L (ζ i)‖ ^ 2 + ∑ x ∈ R, qf (Prᵀ * Pr) (b (ζ x)) (b (ζ x)))
    --> ⊢ (∑ x, tt j x - ∑ x, ∑ r, if x = em r then ((Em j)ᵀ * (Km * Em j)) r r else 0) + ye j ^ 2 * (k.wf * (∑ x, ‖L (ζ (eb x))‖ ^ 2 - ∑ x, ((Yb j)ᵀ * (M * Yb j)) x x)) + ∑ x ∈ R, κ (t x) ≤ ∑ x, tt j x - ∑ q, ((Em j)ᵀ * (Km * Em j)) q q + ye j ^ 2 * (k.wf * (ν j - ∑ x, ((Yb j)ᵀ * (M * Yb j)) x x) + ∑ i, lgv χ (Y j) (Yb j) (Pr i))
    rw [sum_comm]; simp only [sum_ite_eq', mem_univ, if_true]; /-> ⊢ ∑ x, tt j x - ∑ x, ((Em j)ᵀ * (Km * Em j)) x x + … + ∑ x ∈ R, κ (t x) ≤ ∑ x, tt j x - ∑ x, ((Em j)ᵀ * (Km * Em j)) x x + … -/ linarith
  --> q : ℕ;  hq : q < m
  · obtain ⟨q, rfl⟩ : ∃ r : Fin m, q = r := ⟨⟨q, hq⟩, rfl⟩
    --> ⊢ t ↑q ∈ (pe + px).ker ⊓ pr.ker ∧ κ (t ↑q) ≤ ρ j ↑q
    refine ⟨⟨show pe _ + px _ = 0 by rw [← hm, t3', t5, add_neg_cancel], t4 _⟩, le_trans ?_ (hρ q)⟩
    --> ⊢ κ (t ↑q) ≤ tt j (em q) - ((Em j)ᵀ * (Km * Em j)) q q + ye j ^ 2 * (2 * k.wf * (((Yb j)ᵀ * (S * Yb j)) (em q) (em q) + lgv χ (Y j) (Yb j) (Pi.single (em q) 1) / c))
    rw [← hm, kb]; simp only [einj.eq_iff, sum_ite_eq, mem_univ, if_true]
    --> ⊢ … + ye j ^ 2 * (k.wf * ‖Sm (ζ (eb (em q)))‖ ^ 2) ≤ tt j (em q) - ((Em j)ᵀ * (Km * Em j)) q q + …
    gcongr _ + _ * ?_
    --> ⊢ k.wf * ‖Sm (ζ (eb (em q)))‖ ^ 2 ≤ 2 * k.wf * …
    have h1 := (HQ.norm Sm).tri2 (fun _ => sq_nonneg _) (L2 (cmb χ (col (Yb j) (em q)))) (ζ (eb (em q)) - L2 (cmb χ (col (Yb j) (em q))))
    --> h1 : ‖Sm (L2 ((cmb χ) (col (Yb j) (em q))) + (ζ (eb (em q)) - L2 ((cmb χ) (col (Yb j) (em q)))))‖ ^ 2 ≤ 2 * ‖Sm (L2 ((cmb χ) (col (Yb j) (em q))))‖ ^ 2 + 2 * ‖Sm (ζ (eb (em q)) - L2 ((cmb χ) (col (Yb j) (em q))))‖ ^ 2
    have h2 := hS2 (col (Yb j) (em q))
    --> h2 : ‖Sm (L2 ((cmb χ) (col (Yb j) (em q))))‖ ^ 2 ≤ qf S (col (Yb j) (em q)) (col (Yb j) (em q))
    have h3 := L3 (ζ (eb (em q)) - L2 (cmb χ (col (Yb j) (em q))))
    --> h3 : ‖L (ζ (eb (em q)) - L2 ((cmb χ) (col (Yb j) (em q))))‖ ^ 2 ≤ ‖ζ (eb (em q)) - L2 ((cmb χ) (col (Yb j) (em q)))‖ ^ 2 / c
    have h4 : ‖ζ (eb (em q)) - L2 (cmb χ (col (Yb j) (em q)))‖ ^ 2 = lgv χ (Y j) (Yb j) (Pi.single (em q) 1) := by
      rw [nsub, re_comm, ← re_self (L2 _), inner_cmb, inner_cmb, hb, bc, bz, qf_one, lgv]
      --> ⊢ ‖ζ (eb (em q))‖ ^ 2 - 2 * ∑ p, ‖col (Yb j) (em q) p‖ ^ 2 + ∑ p, ‖col (Yb j) (em q) p‖ ^ 2 = ‖ZZ (L2 (Y j)) (L2 ((cmb χ) fun p => ↑(Pi.single (em q) 1 p)))‖ ^ 2 - ∑ p, (Yb j *ᵥ Pi.single (em q) 1) p ^ 2
      rw [show cmb χ (fun p => ((Pi.single (em q) 1 : B → ℝ) p : ℂ)) = χ (em q) by simp [cmb_apply, Pi.single_apply, apply_ite]]
      --> ⊢ … = ‖ZZ (L2 (Y j)) (L2 (χ (em q)))‖ ^ 2 - …
      simp [ζ, he, col]; /-> ⊢ ‖ZZ (L2 (Y j)) (L2 (χ (em q)))‖ ^ 2 - 2 * ∑ x, Yb j x (em q) ^ 2 + ∑ x, Yb j x (em q) ^ 2 = ‖ZZ (L2 (Y j)) (L2 (χ (em q)))‖ ^ 2 - ∑ x, Yb j x (em q) ^ 2 -/ ring
    rw [add_sub_cancel, sn (_ - _), map_sub b, bc, bz, sub_self, qf_zl] at h1
    --> h1 : ‖Sm (ζ (eb (em q)))‖ ^ 2 ≤ … + 2 * (‖L …‖ ^ 2 - 0)
    rw [qf_col] at h2; rw [h4] at h3
    --> h2 : ‖Sm (L2 ((cmb χ) (col (Yb j) (em q))))‖ ^ 2 ≤ ((Yb j)ᵀ * (S * Yb j)) (em q) (em q)
    --> h3 : ‖L (ζ (eb (em q)) - L2 ((cmb χ) (col (Yb j) (em q))))‖ ^ 2 ≤ lgv χ (Y j) (Yb j) (Pi.single (em q) 1) / c
    rw [mul_comm 2, mul_assoc]; gcongr; /-> ⊢ ‖Sm (ζ (eb (em q)))‖ ^ 2 ≤ 2 * … -/ linarith

end Q
end

noncomputable section
namespace Q
open SchwartzMap Filter Topology ComplexConjugate Finset

section
variable {E F : Type} [NormedAddCommGroup E] [NormedSpace ℝ E] [NormedAddCommGroup F] [NormedSpace ℝ F]
def cmp (g : E ≃L[ℝ] F) : 𝓢(F, ℂ) →ₗ[ℂ] 𝓢(E, ℂ) := (compCLMOfContinuousLinearEquiv ℂ g).toLinearMap
@[simp] lemma cmp_apply (g : E ≃L[ℝ] F) (v x) : cmp g v x = v (g x) := rfl
lemma dv_cmp (g : E ≃L[ℝ] F) (u v) : dv u (cmp g v) = cmp g (dv (g u) v) := by ext x; /-> x : E  ⊢ ((dv u) ((cmp g) v)) x = ((cmp g) ((dv (g u)) v)) x -/ exact dv_congr fun t => by simp
variable [MeasureSpace E] [BorelSpace E] [FiniteDimensional ℝ E] [(volume : Measure E).IsAddHaarMeasure]
  [MeasureSpace F] [BorelSpace F] [FiniteDimensional ℝ F] [(volume : Measure F).IsAddHaarMeasure] {g : E ≃L[ℝ] F}
lemma int_cmp (h : MeasurePreserving g) (f : F → ℂ) : ∫ x, f (g x) = ∫ x, f x := h.integral_comp g.toHomeomorph.measurableEmbedding f
lemma ip_cmp (h : MeasurePreserving g) (w u v) : ip (fun x => w (g x)) (cmp g u) (cmp g v) = ip w u v := int_cmp h fun x => w x * (conj (u x) * v x)
lemma norm_cmp (h : MeasurePreserving g) (v) : ‖L2 (cmp g v)‖ = ‖L2 v‖ := by
  rw [← sq_eq_sq₀ (norm_nonneg _) (norm_nonneg _), ← re_self, ← re_self, ← ip_one, ← ip_one, ← ip_cmp h]
lemma tmp_cmp (h : MeasurePreserving g) {w : F → ℝ} (t : Tmp fun x => w (g x)) : Tmp w := by
  rintro _ ⟨f, rfl⟩; /-> f : 𝓢(F, ℂ)  ⊢ Integrable (fun x => ↑(w x) * f x) volume -/ exact (h.integrable_comp_emb g.toHomeomorph.measurableEmbedding).1 (t _ (isS (cmp g f)))
lemma mp_inv (f : E →ₗ[ℝ] E) (h : ∀ x, f (f x) = x) : MeasurePreserving f := by
  have d : LinearMap.det f * LinearMap.det f = 1 := by rw [← LinearMap.det_comp, show f ∘ₗ f = .id from LinearMap.ext h, LinearMap.det_id]
  refine ⟨f.continuous_of_finiteDimensional.measurable, ?_⟩
  --> ⊢ Measure.map (⇑f) volume = volume
  rw [Measure.map_linearMap_addHaar_eq_smul_addHaar _ (left_ne_zero_of_mul_eq_one d)]
  --> ⊢ ENNReal.ofReal |(LinearMap.det f)⁻¹| • volume = volume
  rcases mul_self_eq_one_iff.1 d with d | d <;> simp [d]
end

abbrev X4 := Fin 4 → Space
abbrev X2 := Space × Space
abbrev X3 := Space × X2
abbrev S4 := 𝓢(X4, ℂ)
instance : (volume : Measure X4).IsAddHaarMeasure := Measure.pi.isAddHaarMeasure _
def ne1 : (Space × X3) ≃L[ℝ] X4 := LinearEquiv.toContinuousLinearEquiv
  { toFun x := ![x.1, x.2.1, x.2.2.1, x.2.2.2], invFun x := (x 0, x 1, x 2, x 3), left_inv _ := rfl
    map_add' _ _ := by ext1 i; /-> i : Fin (Nat.succ 3)  ⊢ ![(x✝¹ + x✝).1, (x✝¹ + x✝).2.1, (x✝¹ + x✝).2.2.1, (x✝¹ + x✝).2.2.2] i = (![x✝¹.1, x✝¹.2.1, x✝¹.2.2.1, x✝¹.2.2.2] + ![x✝.1, x✝.2.1, x✝.2.2.1, x✝.2.2.2]) i -/ fin_cases i <;> rfl
    map_smul' _ _ := by ext1 i; /-> i : Fin (Nat.succ 3)  ⊢ ![(x✝¹ • x✝).1, (x✝¹ • x✝).2.1, (x✝¹ • x✝).2.2.1, (x✝¹ • x✝).2.2.2] i = ((RingHom.id ℝ) x✝¹ • ![x✝.1, x✝.2.1, x✝.2.2.1, x✝.2.2.2]) i -/ fin_cases i <;> rfl
    right_inv _ := by ext1 i; fin_cases i <;> rfl }
def ne2 : (X2 × X2) ≃L[ℝ] X4 := (ContinuousLinearEquiv.prodAssoc ℝ Space Space X2).trans ne1
def pe (σ : Equiv.Perm (Fin 4)) : X4 ≃L[ℝ] X4 := (LinearEquiv.funCongrLeft ℝ Space σ).toContinuousLinearEquiv
@[simp] lemma ne1_apply (x) : ne1 x = ![x.1, x.2.1, x.2.2.1, x.2.2.2] := rfl
@[simp] lemma ne1_symm (x) : ne1.symm x = (x 0, x 1, x 2, x 3) := rfl
@[simp] lemma ne2_apply (x) : ne2 x = ![x.1.1, x.1.2, x.2.1, x.2.2] := rfl
@[simp] lemma pe_apply (σ x) : pe σ x = x ∘ σ := rfl
lemma mp1 : MeasurePreserving ne1 := by
  refine ⟨ne1.continuous.measurable, (Measure.pi_eq fun s hs => ?_).symm⟩
  --> s : Fin 4 → Set Space;  hs : ∀ (i : Fin 4), MeasurableSet (s i)
  --> ⊢ (Measure.map (⇑ne1) volume) (Set.univ.pi s) = ∏ i, volume (s i)
  rw [Measure.map_apply ne1.continuous.measurable (.univ_pi hs), show ne1 ⁻¹' Set.univ.pi s = s 0 ×ˢ s 1 ×ˢ s 2 ×ˢ s 3 by ext x; /-> x : Space × X3  ⊢ x ∈ ⇑ne1 ⁻¹' Set.univ.pi s ↔ x ∈ s 0 ×ˢ s 1 ×ˢ s 2 ×ˢ s 3 -/ simp [Fin.forall_fin_succ]]
  --> ⊢ volume (s 0 ×ˢ s 1 ×ˢ s 2 ×ˢ s 3) = ∏ i, volume (s i)
  simp only [Measure.volume_eq_prod, Measure.prod_prod, Fin.prod_univ_four, mul_assoc]
lemma mp2 : MeasurePreserving ne2 := mp1.comp (volume_preserving_prodAssoc (α₁ := Space) (β₁ := Space) (γ₁ := X2))
lemma mpe (σ) : MeasurePreserving (pe σ) := (volume_measurePreserving_piCongrLeft (fun _ : Fin 4 => Space) σ).symm _
attribute [irreducible] ne1 ne2 pe
abbrev pm (σ) := cmp (pe σ)
def fl : Equiv.Perm (Fin 4) := Equiv.swap 0 2 * Equiv.swap 1 3
@[simp] lemma fl_apply : fl 0 = 2 ∧ fl 1 = 3 ∧ fl 2 = 0 ∧ fl 3 = 1 := by decide
lemma pm_pm (σ τ v) : pm σ (pm τ v) = pm (σ * τ) v := by ext x; /-> x : X4  ⊢ ((pm σ) ((pm τ) v)) x = ((pm (σ * τ)) v) x -/ simp [Function.comp_assoc]
lemma pm_one (v) : pm 1 v = v := by ext x; /-> x : X4  ⊢ ((pm 1) v) x = v x -/ simp

def Eh (i : Fin 4) (v : S4) : ℝ := (∑ k, ‖L2 (dv (Pi.single i (ev k)) v)‖ ^ 2) / 2 - ∑ a ∈ range 5, ZN a * (ip (fun x : X4 => ‖x i - ax (RN a)‖⁻¹) v v).re
def Ev (i j : Fin 4) (v : S4) : ℝ := (ip (fun x : X4 => ‖x i - x j‖⁻¹) v v).re
def En (v : S4) : ℝ := ∑ i, (Eh i v + ∑ j ∈ Iio i, Ev i j v)
def Vq (f : S2) : ℝ := (ip (fun x : X2 => ‖x.1 - x.2‖⁻¹) f f).re
def Rq (f : S2) : ℝ := (ip (fun x : X2 => ‖x.1 - x.2‖) f f).re
lemma tmp_v12 : Tmp fun x : X2 => ‖x.1 - x.2‖⁻¹ := by simpa only [ker, if_true] using tmp_ker2 0
lemma tmp_n1 (a : Space) : Tmp fun x : Space × X3 => ‖x.1 - a‖⁻¹ := by
  have := tmp_coul2 (E := X3) (a := fun _ => a) continuous_const; /-> this : Tmp fun x => ‖x.1 - a‖⁻¹ -/ exact this
lemma tmp_n (i) (a : Space) : Tmp fun x : X4 => ‖x i - a‖⁻¹ :=
  tmp_cmp (mpe (Equiv.swap 0 i)) (tmp_cmp mp1 (by simpa using tmp_n1 a))
lemma tmp_e (i j) : Tmp fun x : X4 => ‖x i - x j‖⁻¹ := by
  by_cases h : i = j; /-> h : i = j -/ simpa [h] using tmp_const (E := X4) 0
  --> h : ¬i = j
  obtain ⟨σ, a, b⟩ : ∃ σ : Equiv.Perm (Fin 4), σ i = 0 ∧ σ j = 1 := ⟨Equiv.swap 1 (Equiv.swap 0 i j) * Equiv.swap 0 i, by revert i j; /-> ⊢ ∀ (i j : Fin 4), ¬i = j → (Equiv.swap 1 ((Equiv.swap 0 i) j) * Equiv.swap 0 i) i = 0 ∧ (Equiv.swap 1 ((Equiv.swap 0 i) j) * Equiv.swap 0 i) j = 1 -/ decide⟩
  have := tmp_coul2 (E := X3) (a := fun x => x.1) continuous_fst
  --> this : Tmp fun x => ‖x.1 - x.2.1‖⁻¹
  exact tmp_cmp (mpe σ) (tmp_cmp mp1 (by simpa [a, b] using this))
lemma hq_Eh (i) : HQ (Eh i) := ((HQ.sum _ fun k => HQ.norm (L2 ∘ₗ dv (Pi.single i (ev k) : X4))).div 2).sub (HQ.sum _ fun a => (tmp_n i _).hq.cmul _)
lemma hq_Ev (i j) : HQ (Ev i j) := (tmp_e i j).hq
lemma hq_En : HQ En := HQ.sum _ fun i => (hq_Eh i).add (HQ.sum _ (hq_Ev i))
lemma hq_Vq : HQ Vq := tmp_v12.hq
lemma Vq_pos (f) : 0 ≤ Vq f := ip_nonneg (fun _ => by positivity) f
lemma Eh_pm (σ i v) : Eh (σ i) (pm σ v) = Eh i v := by
  have : ∀ u : Space, pe σ (Pi.single (σ i) u) = Pi.single i u := fun u => by ext1 j; /-> u : Space;  j : Fin 4  ⊢ (pe σ) (Pi.single (σ i) u) j = Pi.single i u j -/ simp [Pi.single_apply]
  simp only [Eh, dv_cmp, norm_cmp (mpe σ), this]; congr 1; under; rw [← ip_cmp (mpe σ) _ v]; /-> x✝¹ : ℕ;  x✝ : x✝¹ ∈ range 5  ⊢ ZN x✝¹ * (ip (fun x => ‖x (σ i) - ax (RN x✝¹)‖⁻¹) ((pm σ) v) ((pm σ) v)).re = ZN x✝¹ * (ip (fun x => ‖(pe σ) x i - ax (RN x✝¹)‖⁻¹) ((cmp (pe σ)) v) ((cmp (pe σ)) v)).re -/ simp only [pe_apply, Function.comp]
lemma Ev_pm (σ i j v) : Ev (σ i) (σ j) (pm σ v) = Ev i j v := by unfold Ev; rw [← ip_cmp (mpe σ) _ v]; /-> ⊢ (ip (fun x => ‖x (σ i) - x (σ j)‖⁻¹) ((pm σ) v) ((pm σ) v)).re = (ip (fun x => ‖(pe σ) x i - (pe σ) x j‖⁻¹) ((cmp (pe σ)) v) ((cmp (pe σ)) v)).re -/ simp only [pe_apply, Function.comp]
lemma hi_T {F : Type} [NormedAddCommGroup F] [NormedSpace ℝ F] [MeasureSpace F] [BorelSpace F] [FiniteDimensional ℝ F] [(volume : Measure F).IsAddHaarMeasure]
    (v : 𝓢(Space × F, ℂ)) : HI (fun y => Tq (slice v y)) ((∑ k, ‖L2 (dv (ev k, 0) v)‖ ^ 2) / 2) := by
  simp only [Tq, dv_slice]; /-> ⊢ HI (fun y => (∑ x, ‖L2 (slice ((dv (ev x, 0)) v) y)‖ ^ 2) / 2) ((∑ k, ‖L2 ((dv (ev k, 0)) v)‖ ^ 2) / 2) -/ exact (HI.sum _ fun k _ => hi_norm _).div 2
lemma hi_h (v : S4) : HI (fun y => hq (slice (cmp ne1 v) y)) (Eh 0 v) := by
  refine HI.sub ?_ (HI.sum _ fun a _ => HI.cmul ?_ _)
  --> ⊢ HI (fun y => Tq (slice ((cmp ne1) v) y)) ((∑ k, ‖L2 ((dv (Pi.single 0 (ev k))) v)‖ ^ 2) / 2)
  · have : ∀ u : Space, ne1 (u, 0) = Pi.single 0 u := fun u => by ext1 j; /-> u : Space;  j : Fin 4  ⊢ ne1 (u, 0) j = Pi.single 0 u j -/ fin_cases j <;> simp
    simpa only [dv_cmp, norm_cmp mp1, this] using hi_T (cmp ne1 v)
  --> a : ℕ;  x✝ : a ∈ range 5
  --> ⊢ HI (fun y => Vn a (slice ((cmp ne1) v) y)) (ip (fun x => ‖x 0 - ax (RN a)‖⁻¹) v v).re
  · rw [← ip_cmp mp1]; simp only [ne1_apply, Matrix.cons_val_zero]; /-> ⊢ HI (fun y => Vn a (slice ((cmp ne1) v) y)) (ip (fun x => ‖x.1 - ax (RN a)‖⁻¹) ((cmp ne1) v) ((cmp ne1) v)).re -/ exact HI.re (ip_slice (tmp_n1 _) _ _)
lemma hi_V (v : S4) : HI (fun y => Vq (slice (cmp ne2 v) y)) (Ev 0 1 v) := by
  have : Tmp fun x : X2 × X2 => ‖x.1.1 - x.1.2‖⁻¹ := by
    rintro _ ⟨f, rfl⟩
    --> f : 𝓢(X2 × X2, ℂ)  ⊢ Integrable (fun x => ↑((fun x => ‖x.1.1 - x.1.2‖⁻¹) x) * f x) volume
    have := mp2.integrable_comp_of_integrable (tmp_e 0 1 _ (isS (cmp ne2.symm f)))
    --> this : Integrable ((fun x => ↑((fun x => ‖x 0 - x 1‖⁻¹) x) * ((cmp ne2.symm) f) x) ∘ ⇑ne2) volume
    simp only [Function.comp_def, cmp_apply, ContinuousLinearEquiv.symm_apply_apply] at this; /-> this : Integrable (fun x => ↑‖ne2 x 0 - ne2 x 1‖⁻¹ * f x) volume -/ simpa using this
  rw [Ev, ← ip_cmp mp2]; simp only [ne2_apply, Matrix.cons_val_zero, Matrix.cons_val_one]; /-> ⊢ HI (fun y => Vq (slice ((cmp ne2) v) y)) (ip (fun x => ‖x.1.1 - x.1.2‖⁻¹) ((cmp ne2) v) ((cmp ne2) v)).re -/ exact HI.re (ip_slice this _ _)

def Anti (v : S4) : Prop := pm (Equiv.swap 0 1) v = -v ∧ pm (Equiv.swap 2 3) v = -v
def SymS (σ : ℝ) : Submodule ℂ S4 where
  carrier := {v | Anti v ∧ pm fl v = (σ : ℂ) • v}
  zero_mem' := by simp [Anti]
  add_mem' a b := ⟨⟨by rw [map_add, a.1.1, b.1.1, neg_add], by rw [map_add, a.1.2, b.1.2, neg_add]⟩, by rw [map_add, a.2, b.2, smul_add]⟩
  smul_mem' c _ a := ⟨⟨by rw [map_smul, a.1.1, smul_neg], by rw [map_smul, a.1.2, smul_neg]⟩, by rw [map_smul, a.2, smul_comm]⟩
lemma En_sym {σ : ℝ} (hσ : σ ^ 2 = 1) {v} (h : v ∈ SymS σ) : En v = 4 * Eh 0 v + 2 * Ev 0 1 v + 4 * Ev 0 1 (pm (Equiv.swap 1 2) v) := by
  have a1 := Eh_pm (Equiv.swap 0 1) 0 v; have a2 := Eh_pm (Equiv.swap 2 3) 2 v; have a3 := Eh_pm fl 0 v
  --> a1 : Eh ((Equiv.swap 0 1) 0) ((pm (Equiv.swap 0 1)) v) = Eh 0 v
  --> a2 : Eh ((Equiv.swap 2 3) 2) ((pm (Equiv.swap 2 3)) v) = Eh 2 v;  a3 : Eh (fl 0) ((pm fl) v) = Eh 0 v
  have b1 := Ev_pm (Equiv.swap 0 1) 0 2 v; have b2 := Ev_pm (Equiv.swap 2 3) 0 2 v; have b3 := Ev_pm (Equiv.swap 2 3) 1 2 v
  --> b1 : Ev ((Equiv.swap 0 1) 0) ((Equiv.swap 0 1) 2) ((pm (Equiv.swap 0 1)) v) = Ev 0 2 v
  --> b2 : Ev ((Equiv.swap 2 3) 0) ((Equiv.swap 2 3) 2) ((pm (Equiv.swap 2 3)) v) = Ev 0 2 v
  --> b3 : Ev ((Equiv.swap 2 3) 1) ((Equiv.swap 2 3) 2) ((pm (Equiv.swap 2 3)) v) = Ev 1 2 v
  have b4 := Ev_pm fl 0 1 v; have b5 := Ev_pm (Equiv.swap 1 2) 0 2 v
  --> b4 : Ev (fl 0) (fl 1) ((pm fl) v) = Ev 0 1 v
  --> b5 : Ev ((Equiv.swap 1 2) 0) ((Equiv.swap 1 2) 2) ((pm (Equiv.swap 1 2)) v) = Ev 0 2 v
  simp only [h.1.1, h.1.2, h.2, (hq_Eh _).neg, (hq_Ev _ _).neg, (hq_Eh _).smul, (hq_Ev _ _).smul, Complex.norm_real, Real.norm_eq_abs, sq_abs, hσ, fl_apply,
    Equiv.swap_apply_def, Fin.reduceEq, if_true, if_false] at a1 a2 a3 b1 b2 b3 b4 b5
  --> a1 : Eh 1 v = Eh 0 v;  a2 : Eh 3 v = Eh 2 v;  a3 : 1 * Eh 2 v = Eh 0 v;  b1 : Ev 1 2 v = Ev 0 2 v
  --> b2 : Ev 0 3 v = Ev 0 2 v;  b3 : Ev 1 3 v = Ev 1 2 v;  b4 : 1 * Ev 2 3 v = Ev 0 1 v
  --> b5 : Ev 0 1 ((pm (Equiv.swap 1 2)) v) = Ev 0 2 v
  have c : ∀ i j, Ev i j v = Ev j i v := fun i j => by unfold Ev; congr 2; ext x; /-> i j : Fin 4;  x : X4  ⊢ ‖x i - x j‖⁻¹ = ‖x j - x i‖⁻¹ -/ rw [norm_sub_rev]
  have : Iio (0 : Fin 4) = ∅ ∧ Iio (1 : Fin 4) = {0} ∧ Iio (2 : Fin 4) = {0, 1} ∧ Iio (3 : Fin 4) = {0, 1, 2} := by decide
  simp only [En, Fin.sum_univ_four, this]; simp; /-> ⊢ Eh 0 v + (Eh 1 v + Ev 1 0 v) + (Eh 2 v + (Ev 2 0 v + Ev 2 1 v)) + (Eh 3 v + (Ev 3 0 v + (Ev 3 1 v + Ev 3 2 v))) = … -/ linarith [c 0 1, c 0 2, c 0 3, c 1 2, c 1 3, c 2 3]
lemma En_low (v) : -162 * ‖L2 v‖ ^ 2 ≤ En v := by
  have : ∀ i, -40.5 * ‖L2 v‖ ^ 2 ≤ Eh i v + ∑ j ∈ Iio i, Ev i j v := fun i => by
    --> i : Fin 4  ⊢ -40.5 * ‖L2 v‖ ^ 2 ≤ Eh i v + ∑ j < i, Ev i j v
    refine le_add_of_le_of_nonneg ?_ (sum_nonneg fun j _ => ip_nonneg (fun _ => by positivity) v)
    --> ⊢ -40.5 * ‖L2 v‖ ^ 2 ≤ Eh i v
    rw [← Eh_pm (Equiv.swap 0 i), Equiv.swap_apply_right, ← norm_cmp (mpe (Equiv.swap 0 i)), ← norm_cmp mp1]
    --> ⊢ -40.5 * ‖L2 ((cmp ne1) ((cmp (pe (Equiv.swap 0 i))) v))‖ ^ 2 ≤ Eh 0 ((pm (Equiv.swap 0 i)) v)
    refine ((hi_norm _).cmul _).le (hi_h _) fun y => ?_
    --> y : X3  ⊢ -40.5 * ‖L2 (slice … y)‖ ^ 2 ≤ hq (slice ((cmp ne1) ((pm (Equiv.swap 0 i)) v)) y)
    generalize slice (cmp ne1 (pm (Equiv.swap 0 i) v)) y = f
    --> f : 𝓢(Space, ℂ)  ⊢ -40.5 * ‖L2 f‖ ^ 2 ≤ hq f
    have k := fun a => soft (κ := 9) (by norm_num) (ax (RN a)) f
    --> k : ∀ (a : ℕ), (ip (fun x => ‖x - ax (RN a)‖⁻¹) f f).re ≤ Tq f / 9 + 9 / 2 * ‖L2 f‖ ^ 2
    simp [hq, sum_range_succ, ZN, Vn]; /-> ⊢ 4 * (ip (fun x => ‖x - ax (RN 0)‖⁻¹) f f).re + 2 * (ip (fun x => ‖x - ax (RN 1)‖⁻¹) f f).re + (ip (fun x => ‖x - ax (RN 2)‖⁻¹) f f).re + (ip (fun x => ‖x - ax (RN 3)‖⁻¹) f f).re + (ip (fun x => ‖x - ax (RN 4)‖⁻¹) f f).re ≤ Tq f + 40.5 * ‖L2 f‖ ^ 2 -/ linarith [k 0, k 1, k 2, k 3, k 4]
  rw [En, Fin.sum_univ_four]; /-> ⊢ -162 * ‖L2 v‖ ^ 2 ≤ Eh 0 v + ∑ j < 0, Ev 0 j v + (Eh 1 v + ∑ j < 1, Ev 1 j v) + (Eh 2 v + ∑ j < 2, Ev 2 j v) + (Eh 3 v + ∑ j < 3, Ev 3 j v) -/ linarith [this 0, this 1, this 2, this 3]

def dens (A : ℝ) (x : X4) (f : ℂ) (d : X4 → ℂ) : ℝ := (∑ i, ∑ k, ‖d (Pi.single i (ev k))‖ ^ 2) / 2 + (coulomb nuclei x + A) * ‖f‖ ^ 2
lemma hi_dens (A) (v : S4) : HI (fun x => dens A x (v x) (dv · v x)) (En v + A * ‖L2 v‖ ^ 2) := by
  have a : ∀ v : S4, HI (fun x => ‖v x‖ ^ 2) (‖L2 v‖ ^ 2) := fun v => ⟨int2 v, (norm_L2 v).symm⟩
  have b : ∀ {w}, Tmp w → HI (fun x => w x * ‖v x‖ ^ 2) (ip w v v).re := fun h => ⟨h.int2 v, (ip_self _ v).symm⟩
  refine ((HI.sum _ fun i _ => (((HI.sum _ fun k _ => a _).div 2).sub (HI.sum _ fun n _ => (b (tmp_n i _)).cmul _)).add (HI.sum _ fun j _ => b (tmp_e i j))).add ((a v).cmul A)).cg fun x => ?_
  --> x : X4
  --> ⊢ ∑ i, ((∑ i_1, ‖((dv (Pi.single i (ev i_1))) v) x‖ ^ 2) / 2 - ∑ i_1 ∈ range 5, ZN i_1 * (‖x i - ax (RN i_1)‖⁻¹ * ‖v x‖ ^ 2) + ∑ i_1 < i, ‖x i - x i_1‖⁻¹ * ‖v x‖ ^ 2) + A * ‖v x‖ ^ 2 = …
  have e : ∀ z, !₂[0, 0, z] = ax z := fun z => by ext i; /-> z : ℝ;  i : Fin 3  ⊢ !₂[0, 0, z].ofLp i = (ax z).ofLp i -/ fin_cases i <;> simp [ax, ev]
  have c : coulomb nuclei x = ∑ i, (∑ j ∈ Iio i, ‖x i - x j‖⁻¹ - ∑ a ∈ range 5, ZN a * ‖x i - ax (RN a)‖⁻¹) := by
    unfold coulomb; under; simp [nuclei, e, sum_range_succ, ZN, RN]; /-> x✝¹ : Fin 4;  x✝ : x✝¹ ∈ univ  ⊢ 4 / ‖x x✝¹ - ax (-1.292)‖ + (2 / ‖x x✝¹ - ax 0.843‖ + (‖x x✝¹ - ax 3.079‖⁻¹ + (‖x x✝¹ - ax (-4.462)‖⁻¹ + ‖x x✝¹ - ax 4.866‖⁻¹))) = 4 * ‖x x✝¹ - ax (-1.292)‖⁻¹ + 2 * ‖x x✝¹ - ax 0.843‖⁻¹ + ‖x x✝¹ - ax 3.079‖⁻¹ + ‖x x✝¹ - ax (-4.462)‖⁻¹ + ‖x x✝¹ - ax 4.866‖⁻¹ -/ ring
  simp only [dens, c, Fin.sum_univ_four, ← mul_assoc, ← sum_mul]; ring
abbrev MOL := molecule 4 2 nuclei
lemma energy_eq {ψ : X4 → ℝ} {v : S4} (h : ∀ x, v x = ψ x) : ‖L2 v‖ ^ 2 = ∫ x, ψ x ^ 2 ∧ MOL.energy ψ = En v + nuclearRepulsion nuclei * ‖L2 v‖ ^ 2 := by
  refine ⟨by simp [norm_L2, h], Eq.trans ?_ (hi_dens _ v).2⟩
  --> ⊢ MOL.energy ψ = ∫ (y : X4), (fun x => dens (nuclearRepulsion nuclei) x (v x) fun x_1 => ((dv x_1) v) x) y
  have d : ∀ u x, dv u v x = fderiv ℝ ψ x u := fun u x => by
    --> u x : X4  ⊢ ((dv u) v) x = ↑((fderiv ℝ ψ x) u)
    have : DifferentiableAt ℝ ψ x := by simpa [Function.comp_def, h] using Complex.reCLM.differentiableAt.comp x v.differentiableAt
    exact (dv_line u v x).unique (by simpa only [h] using HasDerivAt.ofReal_comp (this.hasFDerivAt.hasLineDerivAt u))
  simp [Particles.energy, kinetic, molecule, dens, d, h, sum_div, ev]
lemma pauli_iff {ψ : X4 → ℝ} {v : S4} (h : ∀ x, v x = ψ x) : Pauli 2 ψ ↔ Anti v := by
  have : ∀ σ : Equiv.Perm (Fin 4), pm σ v = -v ↔ ∀ x, ψ (x ∘ σ) = -ψ x := fun σ => by
    --> σ : Equiv.Perm (Fin 4)  ⊢ (pm σ) v = -v ↔ ∀ (x : Fin 4 → Space), ψ (x ∘ ⇑σ) = -ψ x
    simp only [SchwartzMap.ext_iff, cmp_apply, pe_apply, SchwartzMap.neg_apply, h]; /-> ⊢ (∀ (x : X4), ↑(ψ (x ∘ ⇑σ)) = -↑(ψ x)) ↔ ∀ (x : Fin 4 → Space), ψ (x ∘ ⇑σ) = -ψ x -/ norm_cast
  rw [Anti, this, this]; refine ⟨fun p => ⟨p 0 1 (by decide) (by decide), p 2 3 (by decide) (by decide)⟩, fun p i j a b => ?_⟩
  --> p : (∀ (x : Fin 4 → Space), ψ (x ∘ ⇑(Equiv.swap 0 1)) = -ψ x) ∧ ∀ (x : Fin 4 → Space), ψ (x ∘ ⇑(Equiv.swap 2 3)) = -ψ x
  --> i j : Fin 4;  a : i ≠ j;  b : ↑i < 2 ↔ ↑j < 2
  --> ⊢ ∀ (x : Fin 4 → Space), ψ (x ∘ ⇑(Equiv.swap i j)) = -ψ x
  obtain e | e : Equiv.swap i j = Equiv.swap 0 1 ∨ Equiv.swap i j = Equiv.swap 2 3 := by revert i j; /-> ⊢ ∀ (i j : Fin 4), i ≠ j → (↑i < 2 ↔ ↑j < 2) → Equiv.swap i j = Equiv.swap 0 1 ∨ Equiv.swap i j = Equiv.swap 2 3 -/ decide
  exacts [e ▸ p.1, e ▸ p.2]
lemma of_state {ψ} (h : MOL.IsState ψ) : ∃ v : S4, (∀ x, v x = ψ x) ∧ Anti v ∧ ‖L2 v‖ ^ 2 = 1 ∧ MOL.energy ψ = En v + nuclearRepulsion nuclei := by
  have k : ∀ x, (postcompCLM (E := X4) (𝕜 := ℝ) Complex.ofRealCLM (h.2.1.toSchwartzMap h.1) : S4) x = ψ x := fun _ => rfl
  have n := (energy_eq k).1.trans h.2.2.2
  --> n : ‖L2 ((postcompCLM Complex.ofRealCLM) (⋯.toSchwartzMap ⋯))‖ ^ 2 = 1
  exact ⟨_, k, (pauli_iff k).1 h.2.2.1, n, by rw [(energy_eq k).2, n, mul_one]⟩
lemma anti_iff (v : S4) : Anti v ↔ (∀ x, v (x ∘ Equiv.swap 0 1) = -v x) ∧ ∀ x, v (x ∘ Equiv.swap 2 3) = -v x := by
  simp only [Anti, SchwartzMap.ext_iff, cmp_apply, pe_apply, SchwartzMap.neg_apply]

theorem variational {A : ℝ} (h : ∀ ψ, MOL.IsState ψ → A + nuclearRepulsion nuclei ≤ MOL.energy ψ) {v : S4} (av : Anti v) : A * ‖L2 v‖ ^ 2 ≤ En v := by
  have real : ∀ (ψ : X4 → ℝ) (v : S4), (∀ x, v x = ψ x) → Anti v → HasCompactSupport v → 0 ≤ En v + -A * ‖L2 v‖ ^ 2 := fun ψ v e a c => by
    --> av : Anti v✝;  ψ : X4 → ℝ;  e : ∀ (x : X4), v x = ↑(ψ x);  a : Anti v;  c : HasCompactSupport ⇑v
    --> ⊢ 0 ≤ En v + -A * ‖L2 v‖ ^ 2
    rcases (norm_nonneg (L2 v)).eq_or_lt with z | z
    --> z : 0 = ‖L2 v‖
    · simpa [← z] using En_low v
    --> z : 0 < ‖L2 v‖
    have k : ∀ x, (((‖L2 v‖⁻¹ : ℝ) : ℂ) • v) x = (‖L2 v‖⁻¹ * (v x).re : ℝ) := by simp [e]
    have n : ‖L2 (((‖L2 v‖⁻¹ : ℝ) : ℂ) • v)‖ ^ 2 = 1 := by rw [map_smul, norm_smul]; /-> ⊢ (‖↑‖L2 v‖⁻¹‖ * ‖L2 v‖) ^ 2 = 1 -/ simp [z.ne']
    have := h _ ⟨contDiff_const.mul (Complex.reCLM.contDiff.comp (v.smooth ⊤)), c.comp_left (g := fun z : ℂ => ‖L2 v‖⁻¹ * z.re) (by simp),
      (pauli_iff k).2 ⟨by rw [map_smul, a.1, smul_neg], by rw [map_smul, a.2, smul_neg]⟩, (energy_eq k).1.symm.trans n⟩
    --> this : A + nuclearRepulsion nuclei ≤ MOL.energy fun x => ‖L2 v‖⁻¹ * (⇑Complex.reCLM ∘ ⇑v) x
    have := this.trans (energy_eq k).2.le
    --> this : A + nuclearRepulsion nuclei ≤ En (↑‖L2 v‖⁻¹ • v) + nuclearRepulsion nuclei * ‖L2 (↑‖L2 v‖⁻¹ • v)‖ ^ 2
    rw [n, mul_one, add_le_add_iff_right, hq_En.smul, Complex.norm_real, norm_inv, norm_norm, inv_pow, le_inv_mul_iff₀ (by positivity)] at this; /-> this : ‖L2 v‖ ^ 2 * A ≤ En v -/ linarith
  have cpt : ∀ v : S4, Anti v → HasCompactSupport v → 0 ≤ En v + -A * ‖L2 v‖ ^ 2 := fun v a c => by
    --> av : Anti v✝;  a : Anti v;  c : HasCompactSupport ⇑v  ⊢ 0 ≤ En v + -A * ‖L2 v‖ ^ 2
    let w : (ℂ →L[ℝ] ℝ) → S4 := fun L => postcompCLM (E := X4) (Complex.ofRealCLM ∘L L) v
    have e : ∀ L x, w L x = L (v x) := fun _ _ => rfl
    have d : ∀ L u x, dv u (w L) x = L (dv u v x) := fun L u x => (dv_line u _ x).unique (L.hasFDerivAt.comp_hasDerivAt 0 (dv_line u v x)).ofReal_comp
    have k := fun L => real _ (w L) (e L) (by rw [anti_iff] at a ⊢; simp [e, a]) (c.comp_left (g := fun z => (L z : ℂ)) (by simp))
    --> k : ∀ (L : ℂ →L[ℝ] ℝ), 0 ≤ En (w L) + -A * ‖L2 (w L)‖ ^ 2
    refine (add_nonneg (k Complex.reCLM) (k Complex.imCLM)).trans (((hi_dens _ _).add (hi_dens _ _)).le (hi_dens _ _) fun x => le_of_eq ?_)
    --> x : X4
    --> ⊢ ((dens (-A) x ((w Complex.reCLM) x) fun x_1 => ((dv x_1) (w Complex.reCLM)) x) + dens (-A) x ((w Complex.imCLM) x) fun x_1 => ((dv x_1) (w Complex.imCLM)) x) = dens (-A) x (v x) fun x_1 => ((dv x_1) v) x
    simp only [dens, e, d, nrm2]; simp [sum_add_distrib]; /-> ⊢ (∑ x_1, ∑ x_2, (((dv (Pi.single x_1 (ev x_2))) v) x).re ^ 2) / 2 + (coulomb nuclei x + -A) * (v x).re ^ 2 + ((∑ x_1, ∑ x_2, (((dv (Pi.single x_1 (ev x_2))) v) x).im ^ 2) / 2 + (coulomb nuclei x + -A) * (v x).im ^ 2) = (∑ x_1, ∑ x_2, (((dv (Pi.single x_1 (ev x_2))) v) x).re ^ 2 + ∑ x_1, ∑ x_2, (((dv (Pi.single x_1 (ev x_2))) v) x).im ^ 2) / 2 + (coulomb nuclei x + -A) * ((v x).re ^ 2 + (v x).im ^ 2) -/ ring
  obtain ⟨θ, sm, cs, θ0, inv⟩ : ∃ θ : X4 → ℂ, ContDiff ℝ (⊤ : ℕ∞) θ ∧ HasCompactSupport θ ∧ θ 0 = 1 ∧ ∀ (σ : Equiv.Perm (Fin 4)) x, θ (x ∘ σ) = θ x := by
    let b : ContDiffBump (0 : Space) := ⟨1, 2, one_pos, one_lt_two⟩
    refine ⟨fun x => ∏ i, (b (x i) : ℂ), contDiff_prod fun i _ => Complex.ofRealCLM.contDiff.comp (b.contDiff.comp (contDiff_apply ℝ Space i)),
      .intro (isCompact_univ_pi fun _ => b.hasCompactSupport) fun x hx => ?_, by simp [b.one_of_mem_closedBall (Metric.mem_closedBall_self zero_le_one)], fun σ x => σ.prod_comp univ (fun i => (b (x i) : ℂ)) (by simp)⟩
    --> x : X4;  hx : x ∉ Set.univ.pi fun x => tsupport ↑b  ⊢ ∏ i, ↑(↑b (x i)) = 0
    obtain ⟨i, hi⟩ := not_forall.1 (Set.mem_univ_pi.not.1 hx)
    --> i : Fin 4;  hi : x i ∉ tsupport ↑b
    exact prod_eq_zero (mem_univ i) (by simp [image_eq_zero_of_notMem_tsupport hi])
  obtain ⟨θ, rfl⟩ : IsS θ := ⟨cs.toSchwartzMap sm, rfl⟩
  let F := fun (t : ℝ) (x : X4) => dens (-A) x (θ (t • x) * v x) fun u => t * dv u θ (t • x) * v x + θ (t • x) * dv u v x
  have pos : ∀ t ≠ 0, 0 ≤ ∫ x, F t x := fun t ht => by
    --> t : ℝ;  ht : t ≠ 0  ⊢ 0 ≤ ∫ (x : X4), F t x
    obtain ⟨w, hw⟩ := (isS v).tmul (g := fun x => θ (t • x)) (θ.hasTemperateGrowth.comp (t • ContinuousLinearMap.id ℝ X4).hasTemperateGrowth)
    --> w : 𝓢(X4, ℂ);  hw : ⇑w = fun x => θ (t • x) * v x
    refine (cpt w ?_ (hw ▸ (cs.comp_smul ht).mul_right)).trans (le_of_eq ((hi_dens _ w).2.symm.trans ?_))
    --> ⊢ Anti w
    · rw [anti_iff] at av ⊢; /-> av : (∀ (x : Fin 4 → Space), v (x ∘ ⇑(Equiv.swap 0 1)) = -v x) ∧ ∀ (x : Fin 4 → Space), v (x ∘ ⇑(Equiv.swap 2 3)) = -v x  ⊢ (∀ (x : Fin 4 → Space), w (x ∘ ⇑(Equiv.swap 0 1)) = -w x) ∧ ∀ (x : Fin 4 → Space), w (x ∘ ⇑(Equiv.swap 2 3)) = -w x -/ simp [hw, av, show ∀ (σ : Equiv.Perm (Fin 4)) (x : X4), θ (t • x ∘ σ) = θ (t • x) from fun σ x => inv σ (t • x)]
    --> ⊢ ∫ (y : X4), (fun x => dens (-A) x (w x) fun x_1 => ((dv x_1) w) x) y = ∫ (x : X4), F t x
    · refine integral_congr_ae (.of_forall fun x => congrArg₂ (dens _ x) (congrFun hw x) (funext fun u => (dv_line u w x).unique ?_))
      --> x u : X4
      --> ⊢ HasDerivAt (fun t => w (x + t • u)) (↑t * ((dv u) θ) (t • x) * v x + θ (t • x) * ((dv u) v) x) 0
      have := (dv_line (t • u) θ (t • x)).fun_mul (dv_line u v x)
      --> this : HasDerivAt (fun i => θ (t • x + i • t • u) * v (x + i • u)) (((dv (t • u)) θ) (t • x) * v (x + 0 • u) + θ (t • x + 0 • t • u) * ((dv u) v) x) 0
      simpa [hw, dv_apply, smul_comm t] using this
  have lim : ContinuousAt (fun t => ∫ x, F t x) 0 := by
    obtain ⟨C, hC⟩ := sdecay0 θ 0
    --> C : ℝ;  hC : ∀ (x : X4), (1 + ‖x‖) ^ 0 * ‖θ x‖ ≤ C
    choose D hD using fun u => sdecay0 (dv u θ) 0
    --> D : X4 → ℝ;  hD : ∀ (u x : X4), (1 + ‖x‖) ^ 0 * ‖((dv u) θ) x‖ ≤ D u
    simp only [pow_zero, one_mul] at hC hD
    --> hC : ∀ (x : X4), ‖θ x‖ ≤ C;  hD : ∀ (u x : X4), ‖((dv u) θ) x‖ ≤ D u
    have ik : Integrable fun x => (∑ i, ∑ k, ‖dv (Pi.single i (ev k)) v x‖ ^ 2) / 2 := (integrable_finset_sum _ fun _ _ => integrable_finset_sum _ fun _ _ => int2 _).div_const _
    have iv : Integrable fun x => (coulomb nuclei x + -A) * ‖v x‖ ^ 2 := by simpa only [dens, add_sub_cancel_left] using (hi_dens (-A) v).1.sub' ik
    have e : ∀ t x, F t x = (∑ i, ∑ k, ‖t * dv (Pi.single i (ev k)) θ (t • x) * v x + θ (t • x) * dv (Pi.single i (ev k)) v x‖ ^ 2) / 2 + ‖θ (t • x)‖ ^ 2 * ((coulomb nuclei x + -A) * ‖v x‖ ^ 2) := fun t x => by
      --> t : ℝ;  x : X4
      --> ⊢ F t x = (∑ i, ∑ k, ‖↑t * ((dv (Pi.single i (ev k))) θ) (t • x) * v x + θ (t • x) * ((dv (Pi.single i (ev k))) v) x‖ ^ 2) / 2 + ‖θ (t • x)‖ ^ 2 * ((coulomb nuclei x + -A) * ‖v x‖ ^ 2)
      simp only [F, dens, norm_mul]; /-> ⊢ (∑ x_1, ∑ x_2, ‖↑t * ((dv (Pi.single x_1 (ev x_2))) θ) (t • x) * v x + θ (t • x) * ((dv (Pi.single x_1 (ev x_2))) v) x‖ ^ 2) / 2 + (coulomb nuclei x + -A) * (‖θ (t • x)‖ * ‖v x‖) ^ 2 = … -/ ring
    simp only [e]
    --> ⊢ ContinuousAt (fun t => ∫ (x : X4), (∑ i, ∑ k, ‖↑t * ((dv (Pi.single i (ev k))) θ) (t • x) * v x + θ (t • x) * ((dv (Pi.single i (ev k))) v) x‖ ^ 2) / 2 + ‖θ (t • x)‖ ^ 2 * ((coulomb nuclei x + -A) * ‖v x‖ ^ 2)) 0
    refine continuousAt_of_dominated (bound := fun x => (∑ i, ∑ k, 2 * (D (Pi.single i (ev k)) ^ 2 * ‖v x‖ ^ 2 + C ^ 2 * ‖dv (Pi.single i (ev k)) v x‖ ^ 2)) / 2 + C ^ 2 * ‖(coulomb nuclei x + -A) * ‖v x‖ ^ 2‖)
      (.of_forall fun t => (Continuous.aestronglyMeasurable (by fun_prop)).add ((Continuous.aestronglyMeasurable (by fun_prop)).mul iv.1)) ?_
      (((integrable_finset_sum _ fun _ _ => integrable_finset_sum _ fun _ _ => (((int2 _).const_mul _).add ((int2 _).const_mul _)).const_mul _).div_const _).add (iv.norm.const_mul _))
      (.of_forall fun x => Continuous.continuousAt (by fun_prop))
    --> ⊢ ∀ᶠ (x : ℝ) in 𝓝 0, ∀ᵐ (a : X4), ‖(∑ i, ∑ k, ‖↑x * ((dv (Pi.single i (ev k))) θ) (x • a) * v a + θ (x • a) * ((dv (Pi.single i (ev k))) v) a‖ ^ 2) / 2 + ‖θ (x • a)‖ ^ 2 * ((coulomb nuclei a + -A) * ‖v a‖ ^ 2)‖ ≤ (∑ i, ∑ k, 2 * (D (Pi.single i (ev k)) ^ 2 * ‖v a‖ ^ 2 + C ^ 2 * ‖((dv (Pi.single i (ev k))) v) a‖ ^ 2)) / 2 + C ^ 2 * ‖(coulomb nuclei a + -A) * ‖v a‖ ^ 2‖
    filter_upwards [Metric.closedBall_mem_nhds (0 : ℝ) one_pos] with t ht
    --> t : ℝ;  ht : t ∈ Metric.closedBall 0 1
    --> ⊢ ∀ᵐ (a : X4), ‖(∑ i, ∑ k, ‖↑t * ((dv (Pi.single i (ev k))) θ) (t • a) * v a + θ (t • a) * ((dv (Pi.single i (ev k))) v) a‖ ^ 2) / 2 + ‖θ (t • a)‖ ^ 2 * …‖ ≤ …
    refine .of_forall fun x => (norm_add_le _ _).trans (add_le_add ?_ ?_)
    --> x : X4
    --> ⊢ ‖(∑ i, ∑ k, ‖↑t * ((dv (Pi.single i (ev k))) θ) (t • x) * v x + θ (t • x) * ((dv (Pi.single i (ev k))) v) x‖ ^ 2) / 2‖ ≤ (∑ i, ∑ k, 2 * (D (Pi.single i (ev k)) ^ 2 * ‖v x‖ ^ 2 + C ^ 2 * ‖((dv (Pi.single i (ev k))) v) x‖ ^ 2)) / 2
    · rw [Real.norm_of_nonneg (by positivity)]; gcongr with i _ k _
      --> i : Fin 4;  a✝¹ : i ∈ univ;  k : Fin 3;  a✝ : k ∈ univ
      --> ⊢ ‖↑t * ((dv (Pi.single i (ev k))) θ) (t • x) * v x + θ (t • x) * ((dv (Pi.single i (ev k))) v) x‖ ^ 2 ≤ 2 * (D (Pi.single i (ev k)) ^ 2 * ‖v x‖ ^ 2 + C ^ 2 * ‖((dv (Pi.single i (ev k))) v) x‖ ^ 2)
      refine (pow_le_pow_left₀ (norm_nonneg _) (norm_add_le _ _) 2).trans (add_sq_le.trans ?_)
      --> ⊢ 2 * (‖…‖ ^ 2 + ‖…‖ ^ 2) ≤ …
      simp only [norm_mul, ← mul_pow]; gcongr 2 * ((?_ * _) ^ 2 + (?_ * _) ^ 2)
      --> ⊢ ‖↑t‖ * ‖((dv (Pi.single i (ev k))) θ) (t • x)‖ ≤ D (Pi.single i (ev k))
      exacts [(mul_le_of_le_one_left (norm_nonneg _) (by simpa using ht)).trans (hD _ _), hC _]
    --> x : X4
    --> ⊢ ‖‖θ (t • x)‖ ^ 2 * ((coulomb nuclei x + -A) * ‖v x‖ ^ 2)‖ ≤ C ^ 2 * ‖(coulomb nuclei x + -A) * ‖v x‖ ^ 2‖
    · rw [norm_mul, norm_pow, norm_norm]; gcongr; /-> ⊢ ‖θ (t • x)‖ ≤ C -/ exact hC _
  have := ge_of_tendsto (lim.tendsto.mono_left (nhdsWithin_le_nhds (s := {0}ᶜ))) (eventually_nhdsWithin_of_forall pos)
  --> this : 0 ≤ ∫ (x : X4), F 0 x
  simp only [F, zero_smul, θ0, one_mul, Complex.ofReal_zero, zero_mul, zero_add, (hi_dens _ v).2] at this; /-> this : 0 ≤ En v + -A * ‖L2 v‖ ^ 2 -/ linarith

variable (e : HB)
def E3 := pb e (pb e e)
lemma E3_apply (α) : E3 e α = tL (e α.1) (tL (e α.2.1) (e α.2.2)) := by simp only [E3, pb_apply]
def co : S4 →ₗ[ℂ] C4 := LinearMap.pi fun p => LinearMap.pi fun q => LinearMap.pi fun r => LinearMap.pi fun s => innerₛₗ ℂ (tL (e p) (E3 e (q, r, s))) ∘ₗ L2 ∘ₗ cmp ne1
lemma co1 (v p q r s) : inner ℂ (tL (e p) (E3 e (q, r, s))) (L2 (cmp ne1 v)) = co e v p q r s := rfl
attribute [irreducible] co E3
lemma co_int (v p q r s) : co e v p q r s = ∫ x, conj (e p (x 0) * e q (x 1) * e r (x 2) * e s (x 3)) * v x := by
  rw [← co1, E3_apply, inner_ae (tL_ae .rfl (tL_ae .rfl (tL_ae .rfl .rfl))) (L2_ae _), ← int_cmp mp1]; /-> ⊢ ∫ (x : Space × Space × Space × Space), (starRingEnd ℂ) (↑↑(e p) x.1 * (↑↑(e (q, r, s).1) x.2.1 * (↑↑(e (q, r, s).2.1) x.2.2.1 * ↑↑(e (q, r, s).2.2) x.2.2.2))) * ((cmp ne1) v) x = ∫ (x : Space × X3), (starRingEnd ℂ) (↑↑(e p) (ne1 x 0) * ↑↑(e q) (ne1 x 1) * ↑↑(e r) (ne1 x 2) * ↑↑(e s) (ne1 x 3)) * v (ne1 x) -/ simp [mul_assoc]
lemma co2 (v p q r s) : inner ℂ (tL (tL (e p) (e q)) (tL (e r) (e s))) (L2 (cmp ne2 v)) = co e v p q r s := by
  rw [co_int, inner_ae (tL_ae (tL_ae .rfl .rfl) (tL_ae .rfl .rfl)) (L2_ae _), ← int_cmp mp2]; /-> ⊢ ∫ (x : (Space × Space) × Space × Space), (starRingEnd ℂ) (↑↑(e p) x.1.1 * ↑↑(e q) x.1.2 * (↑↑(e r) x.2.1 * ↑↑(e s) x.2.2)) * ((cmp ne2) v) x = ∫ (x : X2 × X2), (starRingEnd ℂ) (↑↑(e p) (ne2 x 0) * ↑↑(e q) (ne2 x 1) * ↑↑(e r) (ne2 x 2) * ↑↑(e s) (ne2 x 3)) * v (ne2 x) -/ simp [mul_assoc]
lemma co_pm (σ v) (n : Fin 4 → ℕ) : co e (pm σ v) (n 0) (n 1) (n 2) (n 3) = co e v (n (σ 0)) (n (σ 1)) (n (σ 2)) (n (σ 3)) := by
  rw [co_int, co_int, eq_comm, ← int_cmp (mpe σ)]; congr 1; ext x
  --> x : X4
  --> ⊢ (starRingEnd ℂ) (↑↑(e (n (σ 0))) ((pe σ) x 0) * ↑↑(e (n (σ 1))) ((pe σ) x 1) * ↑↑(e (n (σ 2))) ((pe σ) x 2) * ↑↑(e (n (σ 3))) ((pe σ) x 3)) * v ((pe σ) x) = (starRingEnd ℂ) (↑↑(e (n 0)) (x 0) * ↑↑(e (n 1)) (x 1) * ↑↑(e (n 2)) (x 2) * ↑↑(e (n 3)) (x 3)) * ((pm σ) v) x
  have := Equiv.prod_comp σ fun i => e (n i) (x i)
  --> this : ∏ i, ↑↑(e (n (σ i))) (x (σ i)) = ∏ i, ↑↑(e (n i)) (x i)
  simp only [Fin.prod_univ_four] at this; /-> this : ↑↑(e (n (σ 0))) (x (σ 0)) * ↑↑(e (n (σ 1))) (x (σ 1)) * ↑↑(e (n (σ 2))) (x (σ 2)) * ↑↑(e (n (σ 3))) (x (σ 3)) = ↑↑(e (n 0)) (x 0) * ↑↑(e (n 1)) (x 1) * ↑↑(e (n 2)) (x 2) * ↑↑(e (n 3)) (x 3) -/ simp only [cmp_apply, pe_apply, Function.comp_apply, this]
lemma co_12 (v p q r s) : co e (pm (Equiv.swap 1 2) v) p q r s = co e v p r q s := by
  have := co_pm e (Equiv.swap 1 2) v ![p, q, r, s]; /-> this : (co e) ((pm (Equiv.swap 1 2)) v) (![p, q, r, s] 0) (![p, q, r, s] 1) (![p, q, r, s] 2) (![p, q, r, s] 3) = (co e) v (![p, q, r, s] ((Equiv.swap 1 2) 0)) (![p, q, r, s] ((Equiv.swap 1 2) 1)) (![p, q, r, s] ((Equiv.swap 1 2) 2)) (![p, q, r, s] ((Equiv.swap 1 2) 3)) -/ simpa [Equiv.swap_apply_def] using this
lemma co_sym {σ v} (h : v ∈ SymS σ) : Sym (σ : ℂ) (co e v) := by
  refine ⟨fun p q r s => ?_, fun p q r s => ?_, fun p q r s => ?_⟩
  --> p q r s : ℕ  ⊢ (co e) v q p r s = -(co e) v p q r s
  · have := co_pm e (Equiv.swap 0 1) v ![p, q, r, s]; rw [h.1.1, map_neg] at this; /-> this : (-(co e) v) (![p, q, r, s] 0) (![p, q, r, s] 1) (![p, q, r, s] 2) (![p, q, r, s] 3) = (co e) v (![p, q, r, s] ((Equiv.swap 0 1) 0)) (![p, q, r, s] ((Equiv.swap 0 1) 1)) (![p, q, r, s] ((Equiv.swap 0 1) 2)) (![p, q, r, s] ((Equiv.swap 0 1) 3)) -/ simpa [Equiv.swap_apply_def] using this.symm
  --> p q r s : ℕ  ⊢ (co e) v p q s r = -(co e) v p q r s
  · have := co_pm e (Equiv.swap 2 3) v ![p, q, r, s]; rw [h.1.2, map_neg] at this; /-> this : (-(co e) v) (![p, q, r, s] 0) (![p, q, r, s] 1) (![p, q, r, s] 2) (![p, q, r, s] 3) = (co e) v (![p, q, r, s] ((Equiv.swap 2 3) 0)) (![p, q, r, s] ((Equiv.swap 2 3) 1)) (![p, q, r, s] ((Equiv.swap 2 3) 2)) (![p, q, r, s] ((Equiv.swap 2 3) 3)) -/ simpa [Equiv.swap_apply_def] using this.symm
  --> p q r s : ℕ  ⊢ (co e) v r s p q = ↑σ * (co e) v p q r s
  · have := co_pm e fl v ![p, q, r, s]; rw [h.2, map_smul] at this; /-> this : (↑σ • (co e) v) (![p, q, r, s] 0) (![p, q, r, s] 1) (![p, q, r, s] 2) (![p, q, r, s] 3) = (co e) v (![p, q, r, s] (fl 0)) (![p, q, r, s] (fl 1)) (![p, q, r, s] (fl 2)) (![p, q, r, s] (fl 3)) -/ simpa [Equiv.swap_apply_def] using this.symm

lemma lim_prod {ι κ : Type} {a : ℕ → Finset ι} {b : ℕ → Finset κ} (h : Tendsto a atTop atTop) (k : Tendsto b atTop atTop) : Tendsto (fun n => a n ×ˢ b n) atTop atTop := by
  classical
  rw [tendsto_atTop] at *; intro s
  filter_upwards [h (s.image Prod.fst), k (s.image Prod.snd)] with n x y using subset_product.trans (product_subset_product x y)
lemma lim3 {M : Type} [AddCommMonoid M] [TopologicalSpace M] {f : ℕ × ℕ × ℕ → M} {a} (h : HasSum f a) : Tendsto (fun n => s3 n fun p q r => f (p, q, r)) atTop (𝓝 a) := by
  simpa only [Function.comp_def, sum_product, s3] using Tendsto.comp h (lim_prod tendsto_finset_range (lim_prod tendsto_finset_range tendsto_finset_range))
lemma lim4 {M : Type} [AddCommMonoid M] [TopologicalSpace M] {f : ℕ × ℕ × ℕ × ℕ → M} {a} (h : HasSum f a) : Tendsto (fun n => s4 n fun p q r s => f (p, q, r, s)) atTop (𝓝 a) := by
  simpa only [Function.comp_def, sum_product, s4] using Tendsto.comp h (lim_prod tendsto_finset_range (lim_prod tendsto_finset_range (lim_prod tendsto_finset_range tendsto_finset_range)))
lemma lim_norm (v) : Tendsto (fun n => nC n (co e v)) atTop (𝓝 (‖L2 v‖ ^ 2)) := by
  have := lim4 (Complex.hasSum_re ((pb e (E3 e)).hasSum_inner_mul_inner (L2 (cmp ne1 v)) (L2 (cmp ne1 v))))
  --> this : Tendsto (fun n => s4 n fun p q r s => (inner ℂ (L2 ((cmp ne1) v)) ((pb e (E3 e)) (p, q, r, s)) * inner ℂ ((pb e (E3 e)) (p, q, r, s)) (L2 ((cmp ne1) v))).re) atTop (𝓝 (inner ℂ (L2 ((cmp ne1) v)) (L2 ((cmp ne1) v))).re)
  rw [re_self, norm_cmp mp1] at this
  --> this : Tendsto … atTop (𝓝 (‖L2 v‖ ^ 2))
  refine this.congr fun n => s4_cg fun p _ q _ r _ s _ => ?_
  --> n p : ℕ;  x✝³ : p < n;  q : ℕ;  x✝² : q < n;  r : ℕ;  x✝¹ : r < n;  s : ℕ;  x✝ : s < n
  --> ⊢ (inner ℂ (L2 ((cmp ne1) v)) ((pb e (E3 e)) (p, q, r, s)) * inner ℂ ((pb e (E3 e)) (p, q, r, s)) (L2 ((cmp ne1) v))).re = ‖(co e) v p q r s‖ ^ 2
  rw [← inner_conj_symm, pb_apply, co1, nrm2]; /-> ⊢ ((starRingEnd ℂ) ((co e) v (p, q, r, s).1 q r s) * (co e) v (p, q, r, s).1 q r s).re = ((co e) v p q r s).re ^ 2 + ((co e) v p q r s).im ^ 2 -/ simp [sq]

set_option synthInstance.maxSize 2000 in
set_option synthInstance.maxHeartbeats 200000 in
lemma mp_sw : MeasurePreserving fun x : (Space × X3) × Space × X3 => ((x.2.1, x.1.2), x.1.1, x.2.2) :=
  mp_inv (E := (Space × X3) × Space × X3) ⟨⟨fun x => ((x.2.1, x.1.2), x.1.1, x.2.2), fun _ _ => rfl⟩, fun _ _ => rfl⟩ fun _ => rfl
lemma exists_T0 {A B : Type} [MeasureSpace A] [MeasureSpace B] [SigmaFinite (volume : Measure A)] [SigmaFinite (volume : Measure B)]
    (mp : MeasurePreserving fun x : (A × B) × A × B => ((x.2.1, x.1.2), x.1.1, x.2.2)) : ∃ T : H2 (A × B) → H2 (A × B) → ℂ,
    (∀ (F K : H2 (A × B)) (f g : A × B → ℂ), ⇑F =ᵐ[volume] f → ⇑K =ᵐ[volume] g → T F K = ∫ x, ∫ y, conj (f x * g y) * (f (y.1, x.2) * g (x.1, y.2))) ∧
    (∀ f g h, ‖f‖ ≤ 1 → ‖g‖ ≤ 1 → ‖h‖ ≤ 1 → ‖T f g - T h h‖ ≤ 2 * (‖f - h‖ + ‖g - h‖)) ∧
    ∀ (a : HilbertBasis ℕ ℂ (H2 A)) (b : HilbertBasis (ℕ × ℕ × ℕ) ℂ (H2 B)) (F : H2 (A × B)) (c : C4), (∀ p q r s, inner ℂ (tL (A := A) (B := B) (a p) (b (q, r, s))) F = c p q r s) →
      Tendsto (fun n => s2 n fun p r => ‖G n c c p r‖ ^ 2) atTop (𝓝 (T F F).re) := by
  obtain ⟨S, hS⟩ : ∃ S : H2 ((A × B) × A × B) →ₗᵢ[ℂ] H2 ((A × B) × A × B), ∀ {F : H2 ((A × B) × A × B)} {f : (A × B) × A × B → ℂ}, ⇑F =ᵐ[volume] f → S F =ᵐ[volume] fun x => f ((x.2.1, x.1.2), x.1.1, x.2.2) :=
    ⟨Lp.compMeasurePreservingₗᵢ ℂ _ mp, fun {F f} h => (Lp.coeFn_compMeasurePreserving F mp).trans (mp.quasiMeasurePreserving.ae h)⟩
  have St : ∀ (a c : H2 A) (b d : H2 B), S (tL (tL a b) (tL c d)) = tL (tL c b) (tL a d) := fun a c b d =>
    Lp.ext ((hS (tL_ae (tL_ae .rfl .rfl) (tL_ae .rfl .rfl))).trans ((tL_ae (tL_ae .rfl .rfl) (tL_ae .rfl .rfl)).trans (.of_forall fun x => by simp only []; ring)).symm)
  have ct : Continuous fun p : H2 (A × B) × H2 (A × B) => inner ℂ (tL p.1 p.2) (S (tL p.1 p.2)) := tL.continuous₂.inner (S.continuous.comp tL.continuous₂)
  refine ⟨fun f g => inner ℂ (tL f g) (S (tL f g)), fun F K f g hf hg => ?_, fun f g h a b c => ?_, fun a b F c hc => ?_⟩
  --> F K : ↥(H2 (A × B));  f g : A × B → ℂ;  hf : ↑↑F =ᵐ[volume] f;  hg : ↑↑K =ᵐ[volume] g
  --> ⊢ (fun f g => inner ℂ ((tL f) g) (S ((tL f) g))) F K = …
  · have a := tL_ae hf hg
    --> a : ↑↑((tL F) K) =ᵐ[volume] fun x => f x.1 * g x.2
    exact (inner_ae a (hS a)).trans (integral_prod _ ((int_H2 (tL F K) (S (tL F K))).congr (by filter_upwards [a, hS a] with x a b; /-> x : (A × B) × A × B;  a : ↑↑((tL F) K) x = f x.1 * g x.2;  b : ↑↑(S ((tL F) K)) x = f (x.2.1, x.1.2) * g (x.1.1, x.2.2)  ⊢ (starRingEnd ℂ) (↑↑((tL F) K) x) * ↑↑(S ((tL F) K)) x = (starRingEnd ℂ) (f x.1 * g x.2) * (f (x.2.1, x.1.2) * g (x.1.1, x.2.2)) -/ rw [a, b])))
  --> f g h : ↥(H2 (A × B));  a : ‖f‖ ≤ 1;  b : ‖g‖ ≤ 1;  c : ‖h‖ ≤ 1
  --> ⊢ ‖(fun f g => inner ℂ ((tL f) g) (S ((tL f) g))) f g - (fun f g => inner ℂ ((tL f) g) (S ((tL f) g))) h h‖ ≤ 2 * (‖f - h‖ + ‖g - h‖)
  · have k : ∀ {H K : Type} [NormedAddCommGroup H] [InnerProductSpace ℂ H] [NormedAddCommGroup K] [InnerProductSpace ℂ K] (t : H →L[ℂ] H →L[ℂ] K) (S : K →ₗᵢ[ℂ] K),
        (∀ f g, ‖t f g‖ = ‖f‖ * ‖g‖) → ∀ f g h, ‖f‖ ≤ 1 → ‖g‖ ≤ 1 → ‖h‖ ≤ 1 → ‖inner ℂ (t f g) (S (t f g)) - inner ℂ (t h h) (S (t h h))‖ ≤ 2 * (‖f - h‖ + ‖g - h‖) := fun t S n f g h a b c => by
      --> hS : ∀ {F : ↥(H2 ((A × B) × A × B))} {f : (A × B) × A × B → ℂ}, ↑↑F =ᵐ[volume] f → ↑↑(S✝ F) =ᵐ[volume] …
      --> St : ∀ (a c : ↥(H2 A)) (b d : ↥(H2 B)), S✝ ((tL ((tL a) b)) ((tL c) d)) = (tL ((tL c) b)) ((tL a) d)
      --> ct : Continuous fun p => inner ℂ ((tL p.1) p.2) (S✝ ((tL p.1) p.2));  a✝ : ‖f✝‖ ≤ 1;  b✝ : ‖g✝‖ ≤ 1
      --> c✝ : ‖h✝‖ ≤ 1;  t : H✝ →L[ℂ] H✝ →L[ℂ] K✝;  S : K✝ →ₗᵢ[ℂ] K✝;  n : ∀ (f g : H✝), ‖(t f) g‖ = ‖f‖ * ‖g‖
      --> f g h : H✝
      --> ⊢ ‖inner ℂ ((t f) g) (S ((t f) g)) - inner ℂ ((t h) h) (S ((t h) h))‖ ≤ 2 * (‖f - h‖ + ‖g - h‖)
      have d : ‖t f g - t h h‖ ≤ ‖f - h‖ + ‖g - h‖ := by
        rw [show t f g - t h h = t (f - h) g + t h (g - h) by simp]
        --> ⊢ ‖(t (f - h)) g + (t h) (g - h)‖ ≤ ‖f - h‖ + ‖g - h‖
        refine (norm_add_le _ _).trans ?_; rw [n, n]; /-> ⊢ ‖f - h‖ * ‖g‖ + ‖h‖ * ‖g - h‖ ≤ ‖f - h‖ + ‖g - h‖ -/ exact add_le_add (mul_le_of_le_one_right (norm_nonneg _) b) (mul_le_of_le_one_left (norm_nonneg _) c)
      have x : ‖t f g‖ ≤ 1 := n f g ▸ mul_le_one₀ a (norm_nonneg _) b
      have y : ‖t h h‖ ≤ 1 := n h h ▸ mul_le_one₀ c (norm_nonneg _) c
      generalize t f g = u at *; generalize t h h = w at *
      --> u : K✝;  x : ‖u‖ ≤ 1;  w : K✝;  y : ‖w‖ ≤ 1;  d : ‖u - w‖ ≤ ‖f - h‖ + ‖g - h‖
      --> ⊢ ‖inner ℂ u (S u) - inner ℂ w (S w)‖ ≤ 2 * (‖f - h‖ + ‖g - h‖)
      rw [show inner ℂ u (S u) - inner ℂ w (S w) = inner ℂ (u - w) (S u) + inner ℂ w (S (u - w)) by simp [inner_sub_left, inner_sub_right]]
      --> ⊢ ‖inner ℂ (u - w) (S u) + inner ℂ w (S (u - w))‖ ≤ 2 * (‖f - h‖ + ‖g - h‖)
      refine (norm_add_le_of_le (norm_inner_le_norm _ _) (norm_inner_le_norm _ _)).trans ?_
      --> ⊢ ‖u - w‖ * ‖S u‖ + ‖w‖ * ‖S (u - w)‖ ≤ 2 * (‖f - h‖ + ‖g - h‖)
      rw [S.norm_map, S.norm_map]; /-> ⊢ ‖u - w‖ * ‖u‖ + ‖w‖ * ‖u - w‖ ≤ 2 * (‖f - h‖ + ‖g - h‖) -/ nlinarith only [d, x, y, norm_nonneg (u - w)]
    exact k tL S norm_tL f g h a b c
  --> a : HilbertBasis ℕ ℂ ↥(H2 A);  b : HilbertBasis (ℕ × ℕ × ℕ) ℂ ↥(H2 B);  F : ↥(H2 (A × B));  c : C4
  --> hc : ∀ (p q r s : ℕ), inner ℂ ((tL (a p)) (b (q, r, s))) F = c p q r s
  --> ⊢ Tendsto … atTop (𝓝 ((fun f g => inner ℂ ((tL f) g) (S ((tL f) g))) F F).re)
  · obtain ⟨g, hg⟩ : ∃ g : ℕ → ℕ → H2 B, ∀ n p, g n p = ∑ α ∈ range n ×ˢ range n ×ˢ range n, c p α.1 α.2.1 α.2.2 • b α := ⟨_, fun _ _ => rfl⟩
    have g2 : ∀ n p r, inner ℂ (g n r) (g n p) = G n c c p r := fun n p r => by
      --> n p r : ℕ  ⊢ inner ℂ (g n r) (g n p) = G n c c p r
      rw [hg, hg, b.orthonormal.inner_sum]; /-> ⊢ ∑ i ∈ range n ×ˢ range n ×ˢ range n, (starRingEnd ℂ) (c r i.1 i.2.1 i.2.2) * c p i.1 i.2.1 i.2.2 = G n c c p r -/ simp only [G, s3, sum_product, mul_comm]
    have h : Tendsto (fun n => ∑ p ∈ range n, tL (A := A) (B := B) (a p) (g n p)) atTop (𝓝 F) := by
      refine (lim4 ((pb a b).hasSum_repr F)).congr fun n => sum_congr rfl fun p _ => ?_
      --> n p : ℕ;  x✝ : p ∈ range n
      --> ⊢ ∑ q ∈ range n, ∑ r ∈ range n, ∑ s ∈ range n, (fun p q r s => ↑((pb a b).repr F) (p, q, r, s) • (pb a b) (p, q, r, s)) p q r s = (tL (a p)) (g n p)
      rw [hg, map_sum (tL (A := A) (B := B) (a p))]
      --> ⊢ … = ∑ x ∈ range n ×ˢ range n ×ˢ range n, (tL (a p)) (c p x.1 x.2.1 x.2.2 • b x)
      simp only [HilbertBasis.repr_apply_apply, pb_apply, hc, sum_product, ContinuousLinearMap.map_smul]
    refine (((Complex.continuous_re.comp ct).tendsto _).comp (h.prodMk_nhds h)).congr fun n => ?_
    --> n : ℕ
    --> ⊢ ((Complex.re ∘ fun p => inner ℂ ((tL p.1) p.2) (S ((tL p.1) p.2))) ∘ fun c => (∑ p ∈ range c, (tL (a p)) (g c p), ∑ p ∈ range c, (tL (a p)) (g c p))) n = s2 n fun p r => ‖G n c c p r‖ ^ 2
    have k : ∀ {H K : Type} [NormedAddCommGroup H] [InnerProductSpace ℂ H] [NormedAddCommGroup K] [InnerProductSpace ℂ K] (t : H →L[ℂ] H →L[ℂ] K) (S : K →ₗᵢ[ℂ] K) (u : ℕ → H),
        inner ℂ (t (∑ p ∈ range n, u p) (∑ p ∈ range n, u p)) (S (t (∑ p ∈ range n, u p) (∑ p ∈ range n, u p))) = s4 n fun p q r s => inner ℂ (t (u p) (u q)) (S (t (u r) (u s))) := fun t S u => by
      --> hS : ∀ {F : ↥(H2 ((A × B) × A × B))} {f : (A × B) × A × B → ℂ}, ↑↑F =ᵐ[volume] f → ↑↑(S✝ F) =ᵐ[volume] …
      --> St : ∀ (a c : ↥(H2 A)) (b d : ↥(H2 B)), S✝ ((tL ((tL a) b)) ((tL c) d)) = (tL ((tL c) b)) ((tL a) d)
      --> ct : Continuous fun p => inner ℂ ((tL p.1) p.2) (S✝ ((tL p.1) p.2));  t : H✝ →L[ℂ] H✝ →L[ℂ] K✝
      --> S : K✝ →ₗᵢ[ℂ] K✝;  u : ℕ → H✝
      --> ⊢ inner ℂ ((t (∑ p ∈ range n, u p)) (∑ p ∈ range n, u p)) (S ((t (∑ p ∈ range n, u p)) (∑ p ∈ range n, u p))) = s4 n fun p q r s => inner ℂ ((t (u p)) (u q)) (S ((t (u r)) (u s)))
      rw [map_sum t, ContinuousLinearMap.sum_apply]; simp only [map_sum, sum_inner]; /-> ⊢ ∑ x ∈ range n, ∑ i ∈ range n, inner ℂ ((t (u x)) (u i)) (∑ x ∈ range n, ∑ x_1 ∈ range n, S ((t (u x)) (u x_1))) = … -/ simp only [inner_sum, s4]
    refine (congrArg Complex.re (k (tL (A := A × B) (B := A × B)) S fun p => tL (A := A) (B := B) (a p) (g n p))).trans ?_
    --> ⊢ (s4 n fun p q r s => inner ℂ ((tL ((tL (a p)) (g n p))) ((tL (a q)) (g n q))) (S ((tL ((tL (a r)) (g n r))) ((tL (a s)) (g n s))))).re = s2 n fun p r => ‖G n c c p r‖ ^ 2
    simp only [s4, s2, St, inner_tL, g2, orthonormal_iff_ite.1 a.orthonormal]
    --> ⊢ (∑ x ∈ range n, ∑ x_1 ∈ range n, ∑ x_2 ∈ range n, ∑ x_3 ∈ range n, (if x = x_3 then 1 else 0) * G n c c x_2 x * ((if x_1 = x_2 then 1 else 0) * G n c c x_3 x_1)).re = ∑ x ∈ range n, ∑ x_1 ∈ range n, ‖G n c c x x_1‖ ^ 2
    rw [Complex.re_sum]; refine sum_congr rfl fun p hp => ?_
    --> p : ℕ;  hp : p ∈ range n
    --> ⊢ (∑ x ∈ range n, ∑ x_1 ∈ range n, ∑ x_2 ∈ range n, (if p = x_2 then 1 else 0) * G n c c x_1 p * ((if x = x_1 then 1 else 0) * G n c c x_2 x)).re = ∑ x ∈ range n, ‖G n c c p x‖ ^ 2
    rw [Complex.re_sum]; refine sum_congr rfl fun r hr => ?_
    --> r : ℕ;  hr : r ∈ range n
    --> ⊢ (∑ x ∈ range n, ∑ x_1 ∈ range n, (if p = x_1 then 1 else 0) * G n c c x p * ((if r = x then 1 else 0) * G n c c x_1 r)).re = ‖G n c c p r‖ ^ 2
    simp only [ite_mul, mul_ite, zero_mul, mul_zero, one_mul, sum_ite_irrel, sum_const_zero, sum_ite_eq, hp, hr, if_true]
    --> ⊢ (G n c c r p * G n c c p r).re = ‖G n c c p r‖ ^ 2
    rw [← G_conj n _ _ p r, nrm2]; /-> ⊢ ((starRingEnd ℂ) (G n c c p r) * G n c c p r).re = (G n c c p r).re ^ 2 + (G n c c p r).im ^ 2 -/ simp [sq]
lemma exists_TT : ∃ T : H2 (Space × X3) → H2 (Space × X3) → ℂ, True ∧
    (∀ f g, T (L2 f) (L2 g) = ∫ x, ∫ y, conj (f x * g y) * (f (y.1, x.2) * g (x.1, y.2))) ∧
    (∀ f g h, ‖f‖ ≤ 1 → ‖g‖ ≤ 1 → ‖h‖ ≤ 1 → ‖T f g - T h h‖ ≤ 2 * (‖f - h‖ + ‖g - h‖)) ∧
    ∀ v, Tendsto (fun n => s2 n fun p r => ‖G n (co e v) (co e v) p r‖ ^ 2) atTop (𝓝 (T (L2 (cmp ne1 v)) (L2 (cmp ne1 v))).re) := by
  obtain ⟨T, a, b, c⟩ := exists_T0 (A := Space) (B := X3) mp_sw
  --> T : ↥(H2 (Space × X3)) → ↥(H2 (Space × X3)) → ℂ
  --> a : ∀ (F K : ↥(H2 (Space × X3))) (f g : Space × X3 → ℂ), ↑↑F =ᵐ[volume] f → ↑↑K =ᵐ[volume] g → T F K = ∫ (x : Space × X3) (y : Space × X3), (starRingEnd ℂ) (f x * g y) * (f (y.1, x.2) * g (x.1, y.2))
  --> b : ∀ (f g h : ↥(H2 (Space × X3))), ‖f‖ ≤ 1 → ‖g‖ ≤ 1 → ‖h‖ ≤ 1 → ‖T f g - T h h‖ ≤ 2 * (‖f - h‖ + ‖g - h‖)
  --> c : ∀ (a : HilbertBasis ℕ ℂ ↥(H2 Space)) (b : HilbertBasis (ℕ × ℕ × ℕ) ℂ ↥(H2 X3)) (F : ↥(H2 (Space × X3))) (c : C4), (∀ (p q r s : ℕ), inner ℂ ((tL (a p)) (b (q, r, s))) F = c p q r s) → Tendsto (fun n => s2 n fun p r => ‖G n c c p r‖ ^ 2) atTop (𝓝 (T F F).re)
  exact ⟨T, trivial, fun f g => a _ _ _ _ (L2_ae f) (L2_ae g), b, fun v => c e (E3 e) (L2 (cmp ne1 v)) (co e v) (co1 e v)⟩

theorem unp_lim {ψ : X4 → ℝ} {v w : S4} (h : ∀ x, v x = ψ x) (av : Anti v) (n1 : ‖L2 v‖ ≤ 1) (hw : w ∈ SymS 1) (n2 : ‖L2 w‖ ≤ 1) :
    ∃ U, |unpaired ψ - U| ≤ 64 * ‖L2 (v - w)‖ + 8 * (1 - ‖L2 w‖ ^ 4) ∧ Tendsto (fun n => UU n (co e w)) atTop (𝓝 U) := by
  obtain ⟨T, -, t1, t2, t3⟩ := exists_TT e
  --> T : ↥(H2 (Space × X3)) → ↥(H2 (Space × X3)) → ℂ
  --> t1 : ∀ (f g : 𝓢(Space × X3, ℂ)), T (L2 f) (L2 g) = ∫ (x : Space × X3) (y : Space × X3), (starRingEnd ℂ) (f x * g y) * (f (y.1, x.2) * g (x.1, y.2))
  --> t2 : ∀ (f g h : ↥(H2 (Space × X3))), ‖f‖ ≤ 1 → ‖g‖ ≤ 1 → ‖h‖ ≤ 1 → ‖T f g - T h h‖ ≤ 2 * (‖f - h‖ + ‖g - h‖)
  --> t3 : ∀ (v : S4), Tendsto (fun n => s2 n fun p r => ‖G n ((co e) v) ((co e) v) p r‖ ^ 2) atTop (𝓝 (T (L2 ((cmp ne1) v)) (L2 ((cmp ne1) v))).re)
  refine ⟨_, ?_, (((lim_norm e w).pow 2).const_mul 8).sub ((t3 w).const_mul 16)⟩
  --> ⊢ |unpaired ψ - (8 * (‖L2 w‖ ^ 2) ^ 2 - 16 * (T (L2 ((cmp ne1) w)) (L2 ((cmp ne1) w))).re)| ≤ …
  have ex : ∀ i : Fin 4, ∃ (σ : Equiv.Perm (Fin 4)) (s : ℝ), σ i = 0 ∧ s ^ 2 = 1 ∧ pm σ ((s : ℂ) • w) = w := fun i => by
    --> i : Fin 4  ⊢ ∃ σ s, σ i = 0 ∧ s ^ 2 = 1 ∧ (pm σ) (↑s • w) = w
    fin_cases i
    --> ⊢ ∃ σ s, σ ((fun i => i) ⟨0, ⋯⟩) = 0 ∧ s ^ 2 = 1 ∧ (pm σ) (↑s • w) = w
    · exact ⟨1, 1, rfl, by simp, by simp [pm_one]⟩
    --> ⊢ ∃ σ s, σ ((fun i => i) ⟨1, ⋯⟩) = 0 ∧ s ^ 2 = 1 ∧ (pm σ) (↑s • w) = w
    · exact ⟨Equiv.swap 0 1, -1, rfl, by simp, by simp [hw.1.1]⟩
    --> ⊢ ∃ σ s, σ ((fun i => i) ⟨2, ⋯⟩) = 0 ∧ s ^ 2 = 1 ∧ (pm σ) (↑s • w) = w
    · exact ⟨fl, 1, rfl, by simp, by simp [hw.2]⟩
    --> ⊢ ∃ σ s, σ ((fun i => i) ⟨3, ⋯⟩) = 0 ∧ s ^ 2 = 1 ∧ (pm σ) (↑s • w) = w
    · exact ⟨Equiv.swap 0 1 * fl, -1, rfl, by simp, by simp [← pm_pm, hw.2, hw.1.1]⟩
  choose σ s h0 hs hσ using ex
  --> σ : Fin 4 → Equiv.Perm (Fin 4);  s : Fin 4 → ℝ;  h0 : ∀ (i : Fin 4), (σ i) i = 0
  --> hs : ∀ (i : Fin 4), s i ^ 2 = 1;  hσ : ∀ (i : Fin 4), (pm (σ i)) (↑(s i) • w) = w
  have nn : ∀ i v, ‖L2 (cmp ne1 (pm (σ i) ((s i : ℂ) • v)))‖ = ‖L2 v‖ := fun i v => by
    --> h : ∀ (x : X4), v✝ x = ↑(ψ x);  av : Anti v✝;  n1 : ‖L2 v✝‖ ≤ 1;  i : Fin 4;  v : 𝓢(X4, ℂ)
    --> ⊢ ‖L2 ((cmp ne1) ((pm (σ i)) (↑(s i) • v)))‖ = ‖L2 v‖
    rw [norm_cmp mp1, norm_cmp (mpe _), map_smul, norm_smul]; /-> ⊢ ‖↑(s i)‖ * ‖L2 v‖ = ‖L2 v‖ -/ rcases sq_eq_one_iff.1 (hs i) with k | k <;> simp [k]
  have k : ∀ i j, |(∫ x, ∫ y, ψ x * ψ y * ψ (Function.update x i (y j)) * ψ (Function.update y j (x i))) - (T (L2 (cmp ne1 w)) (L2 (cmp ne1 w))).re| ≤ 4 * ‖L2 (v - w)‖ := fun i j => by
    --> i j : Fin 4
    --> ⊢ |(∫ (x : X4) (y : X4), ψ x * ψ y * ψ (Function.update x i (y j)) * ψ (Function.update y j (x i))) - …| ≤ 4 * ‖L2 (v - w)‖
    have d : ∀ i, ‖L2 (cmp ne1 (pm (σ i) ((s i : ℂ) • v))) - L2 (cmp ne1 w)‖ = ‖L2 (v - w)‖ := fun i => by rw [← nn i (v - w)]; /-> ⊢ ‖L2 ((cmp ne1) ((pm (σ i)) (↑(s i) • v))) - L2 ((cmp ne1) w)‖ = ‖L2 ((cmp ne1) ((pm (σ i)) (↑(s i) • (v - w))))‖ -/ simp only [smul_sub, map_sub, hσ]
    have := (Complex.abs_re_le_norm _).trans (t2 _ _ _ ((nn i v).le.trans n1) ((nn j v).le.trans n1) ((norm_cmp mp1 w).le.trans n2))
    --> this : |(T (L2 ((cmp ne1) ((pm (σ i)) (↑(s i) • v)))) (L2 ((cmp ne1) ((pm (σ j)) (↑(s j) • v)))) - T (L2 ((cmp ne1) w)) (L2 ((cmp ne1) w))).re| ≤ 2 * (‖L2 ((cmp ne1) ((pm (σ i)) (↑(s i) • v))) - L2 ((cmp ne1) w)‖ + ‖L2 ((cmp ne1) ((pm (σ j)) (↑(s j) • v))) - L2 ((cmp ne1) w)‖)
    rw [d, d, Complex.sub_re, t1] at this
    --> this : |(∫ (x : Space × X3) (y : Space × X3), (starRingEnd ℂ) (… x * … y) * (… (y.1, x.2) * … (x.1, y.2))).re - (T (L2 ((cmp ne1) w)) (L2 ((cmp ne1) w))).re| ≤ 2 * (‖L2 (v - w)‖ + ‖L2 (v - w)‖)
    refine le_trans (le_of_eq (congrArg (|· - _|) ?_)) (this.trans (by linarith))
    --> ⊢ ∫ (x : X4) (y : X4), … = (∫ (x : Space × X3) (y : Space × X3), (starRingEnd ℂ) (((cmp ne1) ((pm (σ i)) (↑(s i) • v))) x * ((cmp ne1) ((pm (σ j)) (↑(s j) • v))) y) * (((cmp ne1) ((pm (σ i)) (↑(s i) • v))) (y.1, x.2) * ((cmp ne1) ((pm (σ j)) (↑(s j) • v))) (x.1, y.2))).re
    rw [← Complex.ofReal_re (∫ x, _)]; congr 1
    --> ⊢ ↑(∫ (x : X4) (y : X4), …) = ∫ (x : Space × X3) (y : Space × X3), …
    rw [← integral_complex_ofReal, ← int_cmp (mpe (σ i)), ← int_cmp mp1]; congr 1; ext x
    --> x : Space × X3
    --> ⊢ ↑(∫ (y : X4), ψ ((pe (σ i)) (ne1 x)) * ψ y * ψ (Function.update ((pe (σ i)) (ne1 x)) i (y j)) * ψ (Function.update y j ((pe (σ i)) (ne1 x) i))) = ∫ (y : Space × X3), …
    rw [← integral_complex_ofReal, ← int_cmp (mpe (σ j)), ← int_cmp mp1]; congr 1; ext y
    --> y : Space × X3
    --> ⊢ ↑(ψ ((pe (σ i)) (ne1 x)) * ψ ((pe (σ j)) (ne1 y)) * ψ (Function.update ((pe (σ i)) (ne1 x)) i ((pe (σ j)) (ne1 y) j)) * ψ (Function.update ((pe (σ j)) (ne1 y)) j ((pe (σ i)) (ne1 x) i))) = …
    have u : ∀ i (x : Space × X3) z, Function.update (pe (σ i) (ne1 x)) i z = pe (σ i) (ne1 (z, x.2)) := fun i x z => by
      --> this : |(∫ (x : Space × X3) (y : Space × X3), (starRingEnd ℂ) (((cmp ne1) ((pm (σ i✝)) (↑(s i✝) • v))) x * …) * (((cmp ne1) ((pm (σ i✝)) (↑(s i✝) • v))) (y.1, x.2) * …)).re - …| ≤ 2 * (‖L2 (v - w)‖ + ‖L2 (v - w)‖)
      --> z : Space  ⊢ Function.update ((pe (σ i)) (ne1 x)) i z = (pe (σ i)) (ne1 (z, x.2))
      rw [pe_apply, pe_apply, ← Function.update_comp_eq_of_injective _ (σ i).injective, h0]; congr 1; ext1 k; /-> k : Fin 4  ⊢ Function.update (ne1 x) 0 z k = ne1 (z, x.2) k -/ fin_cases k <;> simp
    have z : ∀ i (x : Space × X3), pe (σ i) (ne1 x) i = x.1 := by simp [h0]
    simp only [u, z, cmp_apply, SchwartzMap.smul_apply, h, smul_eq_mul, ← Complex.ofReal_mul, Complex.conj_ofReal]; congr 1
    --> ⊢ … * ψ ((pe (σ i)) (ne1 (y.1, x.2))) * ψ ((pe (σ j)) (ne1 (x.1, y.2))) = s i * ψ ((pe (σ i)) (ne1 x)) * (s j * ψ ((pe (σ j)) (ne1 y))) * (s i * ψ ((pe (σ i)) (ne1 (y.1, x.2))) * (s j * ψ ((pe (σ j)) (ne1 (x.1, y.2)))))
    rcases sq_eq_one_iff.1 (hs i) with a | a <;> rcases sq_eq_one_iff.1 (hs j) with b | b <;> rw [a, b] <;> ring
  have b := (abs_sum_le_sum_abs _ univ).trans (sum_le_sum fun i _ => (abs_sum_le_sum_abs _ univ).trans (sum_le_sum fun j _ => k i j))
  --> b : |∑ i, ∑ i_1, ((∫ (x : X4) (y : X4), ψ x * ψ y * ψ (Function.update x i (y i_1)) * ψ (Function.update y i_1 (x i))) - (T (L2 ((cmp ne1) w)) (L2 ((cmp ne1) w))).re)| ≤ ∑ i, ∑ i, 4 * ‖L2 (v - w)‖
  simp only [sum_sub_distrib, sum_const, card_univ, Fintype.card_fin, nsmul_eq_mul, abs_le, unpaired, Nat.cast_ofNat] at b ⊢
  --> b : -(4 * (4 * (4 * ‖L2 (v - w)‖))) ≤ (∑ x, ∑ x_1, ∫ (x_2 : X4) (y : X4), ψ x_2 * ψ y * ψ (Function.update x_2 x (y x_1)) * ψ (Function.update y x_1 (x_2 x))) - 4 * (4 * …) ∧ (∑ x, ∑ x_1, ∫ (x_2 : X4) (y : X4), ψ x_2 * ψ y * ψ (Function.update x_2 x (y x_1)) * ψ (Function.update y x_1 (x_2 x))) - 4 * (4 * (T (L2 ((cmp ne1) w)) (L2 ((cmp ne1) w))).re) ≤ 4 * (4 * (4 * ‖L2 (v - w)‖))
  --> ⊢ -(64 * ‖L2 (v - w)‖ + 8 * (1 - ‖L2 w‖ ^ 4)) ≤ (2 * 4 - ∑ i, ∑ j, ∫ (x : Fin 4 → Space) (y : Fin 4 → Space), ψ x * ψ y * ψ (Function.update x i (y j)) * ψ (Function.update y j (x i))) - … ∧ (2 * 4 - ∑ i, ∑ j, ∫ (x : Fin 4 → Space) (y : Fin 4 → Space), ψ x * ψ y * ψ (Function.update x i (y j)) * ψ (Function.update y j (x i))) - (8 * (‖L2 w‖ ^ 2) ^ 2 - 16 * (T (L2 ((cmp ne1) w)) (L2 ((cmp ne1) w))).re) ≤ …
  have := pow_le_one₀ (n := 4) (norm_nonneg _) n2
  --> this : ‖L2 w‖ ^ 4 ≤ 1
  constructor <;> linarith [b.1, b.2]

def orb (χ : ℕ → S1) (n : ℕ) (x : ℕ → ℝ) : S1 := ∑ p ∈ range n, (x p : ℂ) • χ p
def gem (χ : ℕ → S1) (n : ℕ) (x : R2) : S2 := s2 n fun p q => (x p q : ℂ) • tp (χ p) (χ q)
lemma sapp {E ι : Type} [NormedAddCommGroup E] [NormedSpace ℝ E] (s : Finset ι) (f : ι → 𝓢(E, ℂ)) (x) : (∑ i ∈ s, f i) x = ∑ i ∈ s, f i x := by simp
theorem trial {χ : ℕ → S1} {n : ℕ} (he : ∀ p < n, e p = L2 (χ p)) {X : R4} (sx : Sym 1 X) (su : Supp n X) : ∃ v ∈ SymS 1, co e v = cx X ∧
    En v = 4 * s3 n (fun q r s => hq (orb χ n (X · q r s))) + 2 * s2 n (fun r s => Vq (gem χ n fun p q => X p q r s)) + 4 * s2 n fun q s => Vq (gem χ n fun p r => X p q r s) := by
  obtain ⟨v, hv⟩ : ∃ v, cmp ne1 v = s4 n fun p q r s => (X p q r s : ℂ) • tp (χ p) (tp (χ q) (tp (χ r) (χ s))) :=
    ⟨cmp ne1.symm _, by ext x; /-> x : Space × X3  ⊢ ((cmp ne1) ((cmp ne1.symm) ?m.137)) x = (s4 n fun p q r s => ↑(X p q r s) • tp (χ p) (tp (χ q) (tp (χ r) (χ s)))) x -/ rw [cmp_apply, cmp_apply, ContinuousLinearEquiv.symm_apply_apply]⟩
  have ev : ∀ x, v x = s4 n fun p q r s => X p q r s * (χ p (x 0) * (χ q (x 1) * (χ r (x 2) * χ s (x 3)))) := fun x => by
    --> x : X4
    --> ⊢ v x = s4 n fun p q r s => ↑(X p q r s) * ((χ p) (x 0) * ((χ q) (x 1) * ((χ r) (x 2) * (χ s) (x 3))))
    have := congrArg (· (ne1.symm x)) hv
    --> this : ((cmp ne1) v) (ne1.symm x) = (s4 n fun p q r s => ↑(X p q r s) • tp (χ p) (tp (χ q) (tp (χ r) (χ s)))) (ne1.symm x)
    simp only [cmp_apply, ContinuousLinearEquiv.apply_symm_apply] at this
    --> this : v x = (s4 n fun p q r s => ↑(X p q r s) • tp (χ p) (tp (χ q) (tp (χ r) (χ s)))) (ne1.symm x)
    simp only [this, s4, sapp, SchwartzMap.smul_apply, tp_apply, ne1_symm, smul_eq_mul]
  have sv : v ∈ SymS 1 := by
    refine ⟨(anti_iff v).2 ⟨fun x => ?_, fun x => ?_⟩, ?_⟩
    --> x : Fin 4 → Space  ⊢ v (x ∘ ⇑(Equiv.swap 0 1)) = -v x
    · rw [ev, ev, s4_01]; sums; refine s4_cg fun p _ q _ r _ s _ => ?_; /-> p : ℕ;  x✝³ : p < n;  q : ℕ;  x✝² : q < n;  r : ℕ;  x✝¹ : r < n;  s : ℕ;  x✝ : s < n  ⊢ ↑(X q p r s) * ((χ q) ((x ∘ ⇑(Equiv.swap 0 1)) 0) * ((χ p) ((x ∘ ⇑(Equiv.swap 0 1)) 1) * ((χ r) ((x ∘ ⇑(Equiv.swap 0 1)) 2) * (χ s) ((x ∘ ⇑(Equiv.swap 0 1)) 3)))) = -(↑(X p q r s) * ((χ p) (x 0) * ((χ q) (x 1) * ((χ r) (x 2) * (χ s) (x 3))))) -/ simp [sx.a p q, Equiv.swap_apply_def, mul_left_comm]
    --> x : Fin 4 → Space  ⊢ v (x ∘ ⇑(Equiv.swap 2 3)) = -v x
    · rw [ev, ev, s4_23]; sums; refine s4_cg fun p _ q _ r _ s _ => ?_; /-> p : ℕ;  x✝³ : p < n;  q : ℕ;  x✝² : q < n;  r : ℕ;  x✝¹ : r < n;  s : ℕ;  x✝ : s < n  ⊢ ↑(X p q s r) * ((χ p) ((x ∘ ⇑(Equiv.swap 2 3)) 0) * ((χ q) ((x ∘ ⇑(Equiv.swap 2 3)) 1) * ((χ s) ((x ∘ ⇑(Equiv.swap 2 3)) 2) * (χ r) ((x ∘ ⇑(Equiv.swap 2 3)) 3)))) = -(↑(X p q r s) * ((χ p) (x 0) * ((χ q) (x 1) * ((χ r) (x 2) * (χ s) (x 3))))) -/ simp [sx.b p q r s, Equiv.swap_apply_def, mul_comm]
    --> ⊢ (pm fl) v = ↑1 • v
    · ext x; rw [Complex.ofReal_one, one_smul, cmp_apply, ev, ev, s4_fl]; refine s4_cg fun p _ q _ r _ s _ => ?_
      --> x : X4;  p : ℕ;  x✝³ : p < n;  q : ℕ;  x✝² : q < n;  r : ℕ;  x✝¹ : r < n;  s : ℕ;  x✝ : s < n
      --> ⊢ ↑(X r s p q) * ((χ r) ((pe fl) x 0) * ((χ s) ((pe fl) x 1) * ((χ p) ((pe fl) x 2) * (χ q) ((pe fl) x 3)))) = ↑(X p q r s) * ((χ p) (x 0) * ((χ q) (x 1) * ((χ r) (x 2) * (χ s) (x 3))))
      simp only [sx.f p q r s, pe_apply, Function.comp, fl_apply, one_mul]; /-> ⊢ ↑(X p q r s) * ((χ r) (x 2) * ((χ s) (x 3) * ((χ p) (x 0) * (χ q) (x 1)))) = … -/ ring
  have o : ∀ p < n, ∀ q, inner ℂ (e q) (L2 (χ p)) = if q = p then 1 else 0 := fun p hp q => by rw [← he p hp, orthonormal_iff_ite.1 e.orthonormal]
  have V : ∀ (X : R4) (v : S4), (∀ x, v x = s4 n fun p q r s => X p q r s * (χ p (x 0) * (χ q (x 1) * (χ r (x 2) * χ s (x 3))))) →
      Ev 0 1 v = s2 n fun r s => Vq (gem χ n fun p q => X p q r s) := fun X v ev => by
    --> sx : Sym 1 X✝;  su : Supp n X✝
    --> hv : (cmp ne1) v✝ = s4 n fun p q r s => ↑(X✝ p q r s) • tp (χ p) (tp (χ q) (tp (χ r) (χ s)))
    --> ev✝ : ∀ (x : X4), v✝ x = s4 n fun p q r s => ↑(X✝ p q r s) * ((χ p) (x 0) * ((χ q) (x 1) * ((χ r) (x 2) * (χ s) (x 3))))
    --> sv : v✝ ∈ SymS 1;  v : S4  ⊢ Ev 0 1 v = s2 n fun r s => Vq (gem χ n fun p q => X p q r s)
    have := (hq_Vq.integral (fun α : ℕ × ℕ => tp (χ α.1) (χ α.2)) (fun _ _ => ((isS _).cj.mul (isS _)).int) (range n ×ˢ range n) (fun a ha b hb => by
      --> a : ℕ × ℕ;  ha : a ∈ range n ×ˢ range n;  b : ℕ × ℕ;  hb : b ∈ range n ×ˢ range n
      --> ⊢ ∫ (x : Space × Space), (starRingEnd ℂ) ((tp (χ a.1) (χ a.2)) x) * (tp (χ b.1) (χ b.2)) x = if a = b then 1 else 0
      simp only [mem_product, mem_range] at ha hb
      --> ha : a.1 < n ∧ a.2 < n;  hb : b.1 < n ∧ b.2 < n
      rw [← inner_L2, ← orthonormal_iff_ite.1 (pb e e).orthonormal]; simp only [L2_tp, pb_apply, he, ha, hb]) fun α => gem χ n fun p q => X p q α.1 α.2).2
    --> this : ∫ (x : Space × Space), Vq (∑ i ∈ range n ×ˢ range n, (tp (χ i.1) (χ i.2)) x • gem χ n fun p q => X p q i.1 i.2) = ∑ i ∈ range n ×ˢ range n, Vq (gem χ n fun p q => X p q i.1 i.2)
    rw [← (hi_V v).2, s2, ← sum_product', ← this]; refine integral_congr_ae (.of_forall fun y => congrArg _ (SchwartzMap.ext fun x => ?_))
    --> y : X2;  x : Space × Space
    --> ⊢ (slice ((cmp ne2) v) y) x = (∑ i ∈ range n ×ˢ range n, (tp (χ i.1) (χ i.2)) y • gem χ n fun p q => X p q i.1 i.2) x
    rw [slice_apply, cmp_apply, ev, s4_fl]; simp only [gem, s2, sapp, SchwartzMap.smul_apply, smul_eq_mul, sum_product]; sums; under; simp; /-> x✝⁶ : x✝⁷ ∈ range n;  x✝⁴ : x✝⁵ ∈ range n;  x✝² : x✝³ ∈ range n;  x✝ : x✝¹ ∈ range n  ⊢ ↑(X x✝³ x✝¹ x✝⁷ x✝⁵) * ((χ x✝³) x.1 * ((χ x✝¹) x.2 * ((χ x✝⁷) y.1 * (χ x✝⁵) y.2))) = (χ x✝⁷) y.1 * (χ x✝⁵) y.2 * (↑(X x✝³ x✝¹ x✝⁷ x✝⁵) * ((χ x✝³) x.1 * (χ x✝¹) x.2)) -/ ring
  refine ⟨v, sv, ?_, ?_⟩
  --> ⊢ (co e) v = cx X
  · ext p q r s
    --> p q r s : ℕ  ⊢ (co e) v p q r s = cx X p q r s
    rw [← co1, hv]; simp only [s4, map_sum, inner_sum]
    --> ⊢ ∑ x ∈ range n, ∑ x_1 ∈ range n, ∑ x_2 ∈ range n, ∑ i ∈ range n, inner ℂ ((tL (e p)) ((E3 e) (q, r, s))) (L2 (↑(X x x_1 x_2 i) • tp (χ x) (tp (χ x_1) (tp (χ x_2) (χ i))))) = cx X p q r s
    refine (s4_cg (g := fun a b c d => if s = d then if r = c then if q = b then if p = a then (X a b c d : ℂ) else 0 else 0 else 0 else 0) fun a ha b hb c hc d hd => ?_).trans ?_
    --> a : ℕ;  ha : a < n;  b : ℕ;  hb : b < n;  c : ℕ;  hc : c < n;  d : ℕ;  hd : d < n
    --> ⊢ inner ℂ ((tL (e p)) ((E3 e) (q, r, s))) (L2 (↑(X a b c d) • tp (χ a) (tp (χ b) (tp (χ c) (χ d))))) = if s = d then if r = c then if q = b then if p = a then ↑(X a b c d) else 0 else 0 else 0 else 0
    · simp only [map_smul, inner_smul_right, E3_apply, L2_tp, inner_tL, o, ha, hb, hc, hd]; /-> ⊢ ↑(X a b c d) * ((if p = a then 1 else 0) * ((if q = b then 1 else 0) * ((if r = c then 1 else 0) * if s = d then 1 else 0))) = … -/ simp only [mul_ite, mul_one, mul_zero]
    --> ⊢ (s4 n fun a b c d => if s = d then if r = c then if q = b then if p = a then ↑(X a b c d) else 0 else 0 else 0 else 0) = cx X p q r s
    · simp [s4, cx]; /-> ⊢ (if s < n then if r < n then if q < n then if p < n then ↑(X p q r s) else 0 else 0 else 0 else 0) = ↑(X p q r s) -/ split_ifs <;> first | rfl | simp [su p q r s (by omega)]
  --> ⊢ En v = ((4 * s3 n fun q r s => hq (orb χ n fun x => X x q r s)) + 2 * s2 n fun r s => Vq (gem χ n fun p q => X p q r s)) + 4 * s2 n fun q s => Vq (gem χ n fun p r => X p q r s)
  rw [En_sym (by simp) sv, V X v ev, V (fun p r q s => X p q r s) (pm (Equiv.swap 1 2) v) fun x => by
    --> x : X4
    --> ⊢ ((pm (Equiv.swap 1 2)) v) x = s4 n fun p q r s => ↑(X p r q s) * ((χ p) (x 0) * ((χ q) (x 1) * ((χ r) (x 2) * (χ s) (x 3))))
    rw [cmp_apply, ev, s4_12]; /-> ⊢ (s4 n fun p q r s => ↑(X p r q s) * ((χ p) ((pe (Equiv.swap 1 2)) x 0) * ((χ r) ((pe (Equiv.swap 1 2)) x 1) * ((χ q) ((pe (Equiv.swap 1 2)) x 2) * (χ s) ((pe (Equiv.swap 1 2)) x 3))))) = … -/ exact s4_cg fun p _ q _ r _ s _ => by simp [Equiv.swap_apply_def, mul_left_comm]]
  --> ⊢ ((4 * Eh 0 v + …) + 4 * s2 n fun r s => Vq (gem χ n fun p q => X p r q s)) = ((4 * s3 n fun q r s => hq (orb χ n fun x => X x q r s)) + 2 * s2 n fun r s => Vq (gem χ n fun p q => X p q r s)) + …
  rw [add_left_inj, add_left_inj, mul_right_inj' four_ne_zero]
  --> ⊢ Eh 0 v = s3 n fun q r s => hq (orb χ n fun x => X x q r s)
  have := (hq_hq.integral (fun α : ℕ × ℕ × ℕ => tp (χ α.1) (tp (χ α.2.1) (χ α.2.2))) (fun _ _ => ((isS _).cj.mul (isS _)).int) (range n ×ˢ range n ×ˢ range n) (fun a ha b hb => by
    --> a : ℕ × ℕ × ℕ;  ha : a ∈ range n ×ˢ range n ×ˢ range n;  b : ℕ × ℕ × ℕ
    --> hb : b ∈ range n ×ˢ range n ×ˢ range n
    --> ⊢ ∫ (x : Space × Space × Space), (starRingEnd ℂ) ((tp (χ a.1) (tp (χ a.2.1) (χ a.2.2))) x) * (tp (χ b.1) (tp (χ b.2.1) (χ b.2.2))) x = if a = b then 1 else 0
    simp only [mem_product, mem_range] at ha hb
    --> ha : a.1 < n ∧ a.2.1 < n ∧ a.2.2 < n;  hb : b.1 < n ∧ b.2.1 < n ∧ b.2.2 < n
    rw [← inner_L2, ← orthonormal_iff_ite.1 (E3 e).orthonormal]; simp only [L2_tp, E3_apply, he, ha, hb]) fun α => orb χ n (X · α.1 α.2.1 α.2.2)).2
  --> this : ∫ (x : Space × Space × Space), hq (∑ i ∈ range n ×ˢ range n ×ˢ range n, (tp (χ i.1) (tp (χ i.2.1) (χ i.2.2))) x • orb χ n fun x => X x i.1 i.2.1 i.2.2) = ∑ i ∈ range n ×ˢ range n ×ˢ range n, hq (orb χ n fun x => X x i.1 i.2.1 i.2.2)
  simp only [sum_product] at this
  --> this : ∫ (x : Space × Space × Space), hq (∑ x_1 ∈ range n, ∑ x_2 ∈ range n, ∑ x_3 ∈ range n, (tp (χ x_1) (tp (χ x_2) (χ x_3))) x • orb χ n fun x => X x x_1 x_2 x_3) = ∑ x ∈ range n, ∑ x_1 ∈ range n, ∑ x_2 ∈ range n, hq (orb χ n fun x_3 => X x_3 x x_1 x_2)
  rw [← (hi_h v).2, s3, ← this]; refine integral_congr_ae (.of_forall fun y => congrArg _ (SchwartzMap.ext fun x => ?_))
  --> y : X3;  x : Space
  --> ⊢ (slice ((cmp ne1) v) y) x = (∑ x ∈ range n, ∑ x_1 ∈ range n, ∑ x_2 ∈ range n, (tp (χ x) (tp (χ x_1) (χ x_2))) y • orb χ n fun x_3 => X x_3 x x_1 x_2) x
  rw [slice_apply, cmp_apply, ev, s4_in]; simp only [orb, sapp, SchwartzMap.smul_apply, smul_eq_mul]; sums; under; simp; /-> x✝⁶ : x✝⁷ ∈ range n;  x✝⁴ : x✝⁵ ∈ range n;  x✝² : x✝³ ∈ range n;  x✝ : x✝¹ ∈ range n  ⊢ ↑(X x✝¹ x✝⁷ x✝⁵ x✝³) * ((χ x✝¹) x * ((χ x✝⁷) y.1 * ((χ x✝⁵) y.2.1 * (χ x✝³) y.2.2))) = (χ x✝⁷) y.1 * ((χ x✝⁵) y.2.1 * (χ x✝³) y.2.2) * (↑(X x✝¹ x✝⁷ x✝⁵ x✝³) * (χ x✝¹) x) -/ ring

end Q
end

noncomputable section
namespace Q
open SchwartzMap Filter Topology ComplexConjugate Finset

def cf (e : HB) (d : H2 X2) (p q : ℕ) : ℂ := inner ℂ (tL (e p) (e q)) d
def qc (m : ℕ) (W : R4) (x : ℕ → ℕ → ℂ) : ℝ := q2 m W (fun p q => (x p q).re) + q2 m W fun p q => (x p q).im
def VData (e : HB) (m J : ℕ) (W : R4) (y : ℕ → S2) (Γ : R2) : Prop := ∀ (d : H2 X2) (ξ : ℕ → ℝ), ∃ t : S2,
  qc m W (cf e d) + 2 * ∑ j ∈ range J, ξ j * (inner ℂ (L2 (y j)) d).re - q1 J Γ ξ ≤ 2 * (inner ℂ (L2 t) d).re - Rq t
lemma bazley2 (t f : S2) : 2 * (inner ℂ (L2 t) (L2 f)).re - Rq t ≤ Vq f :=
  sub_left_le_of_le_add (bazley tmp_r12 tmp_v12 ((Measure.ae_prod_iff_ae_ae (measurableSet_lt measurable_const (by fun_prop))).2
    (.of_forall fun x => by simpa only [norm_sub_rev x] using ae_dist x)) t f)
variable {e : HB} {m J : ℕ}
def DD (e : HB) (v : S4) (r s : ℕ) : H2 X2 := ZZ (L2 (cmp ne2 v)) (tL (e r) (e s))
lemma cf_DD (v r s) : cf e (DD e v r s) = fun p q => co e v p q r s := by ext p q; /-> p q : ℕ  ⊢ cf e (DD e v r s) p q = (co e) v p q r s -/ rw [cf, DD, inner_ZZ, co2]
lemma vpiece {W y Γ} (h : VData e m J W y Γ) (v : S4) (ξ : ℕ → R2) {n} (l : m ≤ n) : s2 n (fun r s => qc m W fun p q => co e v p q r s) +
    s2 m (fun r s => 2 * ∑ j ∈ range J, ξ j r s * (inner ℂ (L2 (y j)) (DD e v r s)).re - q1 J Γ (ξ · r s)) ≤ Ev 0 1 v := by
  choose t ht using fun α : ℕ × ℕ => h (DD e v α.1 α.2) (if α.1 < m ∧ α.2 < m then (ξ · α.1 α.2) else 0)
  --> t : ℕ × ℕ → S2
  --> ht : ∀ (α : ℕ × ℕ), qc m W (cf e (DD e v α.1 α.2)) + 2 * ∑ j ∈ range J, (if α.1 < m ∧ α.2 < m then fun x => ξ x α.1 α.2 else 0) j * (inner ℂ (L2 (y j)) (DD e v α.1 α.2)).re - q1 J Γ (if α.1 < m ∧ α.2 < m then fun x => ξ x α.1 α.2 else 0) ≤ 2 * (inner ℂ (L2 (t α)) (DD e v α.1 α.2)).re - Rq (t α)
  have := lift (cmp ne2 v) (q := Rq) tmp_r12.hq L2 (hi_V v).1 (fun y t => bazley2 t _) (pb e e).orthonormal (range n ×ˢ range n) t
  --> this : 2 * (∑ i ∈ range n ×ˢ range n, inner ℂ ((tL (L2 (t i))) ((pb e e) i)) (L2 ((cmp ne2) v))).re - ∑ i ∈ range n ×ˢ range n, Rq (t i) ≤ ∫ (y : X2), Vq (slice ((cmp ne2) v) y)
  rw [(hi_V v).2, Complex.re_sum, mul_sum, ← sum_sub_distrib] at this
  --> this : ∑ x ∈ range n ×ˢ range n, (2 * (inner ℂ ((tL (L2 (t x))) ((pb e e) x)) (L2 ((cmp ne2) v))).re - Rq (t x)) ≤ Ev 0 1 v
  simp only [← inner_ZZ, pb_apply] at this
  --> this : ∑ x ∈ range n ×ˢ range n, (2 * (inner ℂ (L2 (t x)) (ZZ (L2 ((cmp ne2) v)) ((tL (e x.1)) (e x.2)))).re - Rq (t x)) ≤ Ev 0 1 v
  refine le_trans (le_of_eq ?_) ((sum_le_sum fun α _ => ht α).trans this)
  --> ⊢ … = ∑ i ∈ range n ×ˢ range n, (qc m W (cf e (DD e v i.1 i.2)) + 2 * ∑ j ∈ range J, (if i.1 < m ∧ i.2 < m then fun x => ξ x i.1 i.2 else 0) j * (inner ℂ (L2 (y j)) (DD e v i.1 i.2)).re - q1 J Γ (if i.1 < m ∧ i.2 < m then fun x => ξ x i.1 i.2 else 0))
  simp only [add_sub_assoc, sum_add_distrib, sum_product, cf_DD]; congr 1
  --> ⊢ (s2 m …) = ∑ x ∈ range n, ∑ x_1 ∈ range n, (2 * ∑ x_2 ∈ range J, (if x < m ∧ x_1 < m then fun x_3 => ξ x_3 x x_1 else 0) x_2 * (inner ℂ (L2 (y x_2)) (DD e v x x_1)).re - q1 J Γ (if x < m ∧ x_1 < m then fun x_2 => ξ x_2 x x_1 else 0))
  refine Eq.trans (s2_cg fun p a q b => ?_) (s2_sub l fun p q k => ?_).symm
  --> p : ℕ;  a : p < m;  q : ℕ;  b : q < m
  --> ⊢ (2 * ∑ j ∈ range J, ξ j p q * (inner ℂ (L2 (y j)) (DD e v p q)).re - q1 J Γ fun x => ξ x p q) = 2 * ∑ x ∈ range J, (if p < m ∧ q < m then fun x => ξ x p q else 0) x * (inner ℂ (L2 (y x)) (DD e v p q)).re - q1 J Γ (if p < m ∧ q < m then fun x => ξ x p q else 0)
  · simp only [a, b, and_self, if_true]
  --> p q : ℕ;  k : ¬(p < m ∧ q < m)
  --> ⊢ 2 * ∑ x ∈ range J, (if p < m ∧ q < m then fun x => ξ x p q else 0) x * (inner ℂ (L2 (y x)) (DD e v p q)).re - q1 J Γ (if p < m ∧ q < m then fun x => ξ x p q else 0) = 0
  · rw [if_neg k]; /-> ⊢ 2 * ∑ x ∈ range J, 0 x * (inner ℂ (L2 (y x)) (DD e v p q)).re - q1 J Γ 0 = 0 -/ simp [q1, s2]

lemma HQ.real {V : Type} [AddCommGroup V] [Module ℂ V] {q : V → ℝ} (h : HQ q) : ∃ B : V →ₗ[ℝ] V →ₗ[ℝ] ℝ, (∀ x y, B x y = B y x) ∧ ∀ x, B x x = q x := by
  obtain ⟨B, h⟩ := h
  --> B : V →ₗ⋆[ℂ] V →ₗ[ℂ] ℂ;  h : ∀ (v : V), q v = ((B v) v).re
  refine ⟨LinearMap.mk₂ ℝ (fun x y => ((B x y).re + (B y x).re) / 2) ?_ ?_ ?_ ?_, fun x y => show ((B x y).re + (B y x).re) / 2 = ((B y x).re + (B x y).re) / 2 by rw [add_comm], fun x => (add_self_div_two _).trans (h x).symm⟩
  --> ⊢ ∀ (m₁ m₂ n : V), (((B (m₁ + m₂)) n).re + ((B n) (m₁ + m₂)).re) / 2 = (((B m₁) n).re + ((B n) m₁).re) / 2 + (((B m₂) n).re + ((B n) m₂).re) / 2
  all_goals intro a b c; simp only [← Complex.coe_smul (E := V), map_smulₛₗ, map_add, LinearMap.smul_apply, LinearMap.add_apply]; simp; ring

structure Spect (m J : ℕ) (s : ℕ → R2) (σ L ν : ℕ → ℝ) : Prop where
  sg : ∀ j < J, σ j ^ 2 = 1
  sy : ∀ j < J, ∀ p < m, ∀ q < m, s j q p = σ j * s j p q
  L0 : ∀ j < J, 0 ≤ L j
  ν0 : ∀ q < m, 0 ≤ ν q
  hL : ∀ y, 0 ≤ q1 J (fun j k => L j * dl j k - ((1 - σ j) * (1 - σ k) + 2) * s2 m fun p q => s j p q * s k p q) y
  hν : ∀ y, 0 ≤ q1 m (fun p q => ν p * dl p q - ∑ k ∈ range J, 2 * ((1 - σ k) ^ 2 + 2) * ∑ r ∈ range m, s k p r * s k q r) y
def dj (e : HB) (m : ℕ) (v : S4) (s : R2) (σ : ℝ) : H2 X2 :=
  s2 m fun q u => (((1 - σ) * s q u : ℝ) : ℂ) • DD e v q u + ((2 * s q u : ℝ) : ℂ) • DD e (pm (Equiv.swap 1 2) v) q u
lemma cf_dj (v s σ p r) : cf e (dj e m v s σ) p r = s2 m fun q u => s q u * ((1 - σ) * co e v p r q u + 2 * co e v p q r u) := by
  simp only [cf, dj, s2, inner_sum, inner_add_right, inner_smul_right, DD, inner_ZZ, co2, co_12]; under; push_cast; /-> x✝² : x✝³ ∈ range m;  x✝ : x✝¹ ∈ range m  ⊢ (1 - ↑σ) * ↑(s x✝³ x✝¹) * (co e) v p r x✝³ x✝¹ + 2 * ↑(s x✝³ x✝¹) * (co e) v p x✝³ r x✝¹ = ↑(s x✝³ x✝¹) * ((1 - ↑σ) * (co e) v p r x✝³ x✝¹ + 2 * (co e) v p x✝³ r x✝¹) -/ ring

theorem kpiece {c F Kp k z τ ρ} (h : KData e c m J F Kp k z τ ρ) {v : S4} {ς} (sv : Sym ς (co e v)) (Z r : R4) {s σ L ν} (hs : Spect m J s σ L ν) :
    ∃ A, Tendsto (fun n => s3 n fun q r u => q1 m F (rE (co e v) · q r u) + q1 m F (iM (co e v) · q r u)) atTop (𝓝 A) ∧
    A + 2 * dot m (op1 m Kp Z + r) (rE (co e v)) - 2 * ∑ j ∈ range J, (inner ℂ (L2 (z j)) (dj e m v (s j) (σ j))).re -
      (s4 m (fun p q a b => op1 m Kp Z p q a b * Z p q a b + (2 * Z p q a b * r p q a b + r p q a b ^ 2 / k p)) +
        ∑ j ∈ range J, (L j * τ j + ∑ q ∈ range m, ν q * ρ j q)) ≤ Eh 0 v + c * ‖L2 v‖ ^ 2 := by
  obtain ⟨V, _, _, emb, κ, N, hκ, κ0, ineq, de, ta⟩ := h
  --> V : Type;  w✝¹ : AddCommGroup V;  w✝ : Module ℂ V;  emb : V →ₗ[ℂ] ↥H1;  κ : V → ℝ;  N : Submodule ℂ V
  --> hκ : HQ κ;  κ0 : ∀ (t : V), 0 ≤ κ t
  --> ineq : ∀ (f : 𝓢(Space, ℂ)) (t : V), 2 * (inner ℂ (emb t) (L2 f)).re - κ t ≤ hq f + c * ‖L2 f‖ ^ 2 - s2 m fun p q => F p q * ((starRingEnd ℂ) (inner ℂ (e p) (L2 f)) * inner ℂ (e q) (L2 f)).re
  --> de : ∀ (x r : ℕ → ℝ), ∃ d, emb d = ∑ p ∈ range m, ↑(∑ q ∈ range m, Kp p q * x q + r p) • e p ∧ ∀ t ∈ N, κ (d + t) = q1 m Kp x + ∑ p ∈ range m, (2 * x p * r p + r p ^ 2 / k p) + κ t
  --> ta : ∀ j < J, ∃ t, (∀ (q : ℕ), emb (t q) = ZZ (L2 (z j)) (e q)) ∧ (∀ (n : ℕ), ∑ q ∈ range n, κ (t q) ≤ τ j) ∧ ∀ q < m, t q ∈ N ∧ κ (t q) ≤ ρ j q
  choose A A1 A2 using fun p q => hi_pair (cmp ne1 v) (e p) (e q) (E3 e)
  --> A : ℕ → ℕ → ℝ
  --> A1 : ∀ (p q : ℕ), HI (fun y => ((starRingEnd ℂ) (inner ℂ (e p) (L2 (slice ((cmp ne1) v) y))) * inner ℂ (e q) (L2 (slice ((cmp ne1) v) y))).re) (A p q)
  --> A2 : ∀ (p q : ℕ), HasSum (fun i => ((starRingEnd ℂ) (inner ℂ ((tL (e p)) ((E3 e) i)) (L2 ((cmp ne1) v))) * inner ℂ ((tL (e q)) ((E3 e) i)) (L2 ((cmp ne1) v))).re) (A p q)
  refine ⟨s2 m fun p q => F p q * A p q, (lim3 (hasSum_sum fun p _ => hasSum_sum fun q _ => (A2 p q).mul_left (F p q))).congr fun n => s3_cg fun q _ r _ u _ => ?_, ?_⟩
  --> n q : ℕ;  x✝² : q < n;  r : ℕ;  x✝¹ : r < n;  u : ℕ;  x✝ : u < n
  --> ⊢ ∑ i ∈ range m, ∑ i_1 ∈ range m, F i i_1 * ((starRingEnd ℂ) (inner ℂ ((tL (e i)) ((E3 e) (q, r, u))) (L2 ((cmp ne1) v))) * inner ℂ ((tL (e i_1)) ((E3 e) (q, r, u))) (L2 ((cmp ne1) v))).re = …
  · simp only [co1, q1]; sums; under; simp [rE, iM]; /-> x✝² : x✝³ ∈ range m;  x✝ : x✝¹ ∈ range m  ⊢ F x✝³ x✝¹ * (((co e) v x✝³ q r u).re * ((co e) v x✝¹ q r u).re + ((co e) v x✝³ q r u).im * ((co e) v x✝¹ q r u).im) = ((co e) v x✝³ q r u).re * F x✝³ x✝¹ * ((co e) v x✝¹ q r u).re + ((co e) v x✝³ q r u).im * F x✝³ x✝¹ * ((co e) v x✝¹ q r u).im -/ ring
  --> ⊢ (s2 m fun p q => F p q * A p q) + … - … - … ≤ Eh 0 v + c * ‖L2 v‖ ^ 2
  have hi := ((hi_h v).add ((hi_norm (cmp ne1 v)).cmul c)).sub (HI.sum (range m) fun p _ => HI.sum (range m) fun q _ => (A1 p q).cmul (F p q))
  --> hi : HI (fun y => hq (slice ((cmp ne1) v) y) + c * ‖L2 (slice ((cmp ne1) v) y)‖ ^ 2 - ∑ i ∈ range m, ∑ i_1 ∈ range m, F i i_1 * ((starRingEnd ℂ) (inner ℂ (e i) (L2 (slice ((cmp ne1) v) y))) * inner ℂ (e i_1) (L2 (slice ((cmp ne1) v) y))).re) (Eh 0 v + c * ‖L2 ((cmp ne1) v)‖ ^ 2 - ∑ i ∈ range m, ∑ i_1 ∈ range m, F i i_1 * A i i_1)
  rw [norm_cmp mp1] at hi
  --> hi : HI … (Eh 0 v + c * ‖L2 v‖ ^ 2 - …)
  have li := fun n => lift (cmp ne1 v) hκ emb hi.1 (fun y t => ineq _ t) (E3 e).orthonormal (range n ×ˢ range n ×ˢ range n)
  --> li : ∀ (n : ℕ) (t : ℕ × ℕ × ℕ → V), 2 * (∑ i ∈ range n ×ˢ range n ×ˢ range n, inner ℂ ((tL (emb (t i))) ((E3 e) i)) (L2 ((cmp ne1) v))).re - ∑ i ∈ range n ×ˢ range n ×ˢ range n, κ (t i) ≤ ∫ (y : X3), hq (slice ((cmp ne1) v) y) + c * ‖L2 (slice ((cmp ne1) v) y)‖ ^ 2 - ∑ i ∈ range m, ∑ i_1 ∈ range m, F i i_1 * ((starRingEnd ℂ) (inner ℂ (e i) (L2 (slice ((cmp ne1) v) y))) * inner ℂ (e i_1) (L2 (slice ((cmp ne1) v) y))).re
  simp only [hi.2, ← inner_ZZ] at li
  --> li : ∀ (n : ℕ) (t : ℕ × ℕ × ℕ → V), 2 * (∑ x ∈ range n ×ˢ range n ×ˢ range n, inner ℂ (emb (t x)) (ZZ (L2 ((cmp ne1) v)) ((E3 e) x))).re - … ≤ Eh 0 v + c * ‖L2 v‖ ^ 2 - ∑ i ∈ range m, ∑ i_1 ∈ range m, F i i_1 * A i i_1
  obtain ⟨w, hw⟩ : ∃ w : ℕ × ℕ × ℕ → H1, ∀ α, ZZ (L2 (cmp ne1 v)) (E3 e α) = w α := ⟨_, fun _ => rfl⟩
  have wc : ∀ p q r u, inner ℂ (e p) (w (q, r, u)) = co e v p q r u := fun p q r u => by rw [← hw, inner_ZZ, co1]
  simp only [hw, sum_product] at li
  --> li : ∀ (n : ℕ) (t : ℕ × ℕ × ℕ → V), 2 * (∑ x ∈ range n, ∑ x_1 ∈ range n, ∑ y ∈ range n, inner ℂ (emb (t (x, x_1, y))) (w (x, x_1, y))).re - ∑ x ∈ range n, ∑ x_1 ∈ range n, ∑ y ∈ range n, κ (t (x, x_1, y)) ≤ …
  clear hi A1 A2 ineq hw
  choose d d1 d2 using de
  --> d : (ℕ → ℝ) → (ℕ → ℝ) → V
  --> d1 : ∀ (x r : ℕ → ℝ), emb (d x r) = ∑ p ∈ range m, ↑(∑ q ∈ range m, Kp p q * x q + r p) • e p
  --> d2 : ∀ (x r : ℕ → ℝ), ∀ t ∈ N, κ (d x r + t) = q1 m Kp x + ∑ p ∈ range m, (2 * x p * r p + r p ^ 2 / k p) + κ t
  choose! t t1 t2 t3 using ta
  --> t : ℕ → ℕ → V;  t1 : ∀ j < J, ∀ (q : ℕ), emb (t j q) = ZZ (L2 (z j)) (e q)
  --> t2 : ∀ j < J, ∀ (n : ℕ), ∑ q ∈ range n, κ (t j q) ≤ τ j
  --> t3 : ∀ j < J, ∀ q < m, t j q ∈ N ∧ κ (t j q) ≤ ρ j q
  have lim : ∀ j ∈ range J, Tendsto (fun n => (∑ q ∈ range n, inner ℂ (emb (t j q)) (ZZ (dj e m v (s j) (σ j)) (e q))).re) atTop (𝓝 (inner ℂ (L2 (z j)) (dj e m v (s j) (σ j))).re) := fun j hj => by
    --> j : ℕ;  hj : j ∈ range J
    --> ⊢ Tendsto (fun n => (∑ q ∈ range n, inner ℂ (emb (t j q)) (ZZ (dj e m v (s j) (σ j)) (e q))).re) atTop (𝓝 …)
    generalize dj e m v (s j) (σ j) = D
    --> D : ↥(H2 X2)
    --> ⊢ Tendsto (fun n => (∑ q ∈ range n, inner ℂ (emb (t j q)) (ZZ D (e q))).re) atTop (𝓝 (inner ℂ (L2 (z j)) D).re)
    refine (Complex.continuous_re.tendsto _).comp (((Equiv.prodComm ℕ ℕ).hasSum_iff.2 ((pb e e).hasSum_inner_mul_inner (L2 (z j)) D)).prod_fiberwise fun q => ?_).tendsto_sum_nat
    --> q : ℕ
    --> ⊢ HasSum (fun c => ((fun i => inner ℂ (L2 (z j)) ((pb e e) i) * inner ℂ ((pb e e) i) D) ∘ ⇑(Equiv.prodComm ℕ ℕ)) (q, c)) (inner ℂ (emb (t j q)) (ZZ D (e q)))
    refine (e.hasSum_inner_mul_inner _ _).congr_fun fun p => ?_
    --> p : ℕ  ⊢ … (q, p) = inner ℂ (emb (t j q)) (e p) * inner ℂ (e p) (ZZ D (e q))
    rw [t1 j (mem_range.1 hj), ← inner_conj_symm (ZZ _ _), inner_ZZ, inner_ZZ, inner_conj_symm]; simp only [Function.comp, pb_apply]; /-> ⊢ inner ℂ (L2 (z j)) ((tL (e ((Equiv.prodComm ℕ ℕ) (q, p)).1)) (e ((Equiv.prodComm ℕ ℕ) (q, p)).2)) * inner ℂ ((tL (e ((Equiv.prodComm ℕ ℕ) (q, p)).1)) (e ((Equiv.prodComm ℕ ℕ) (q, p)).2)) D = inner ℂ (L2 (z j)) ((tL (e p)) (e q)) * inner ℂ ((tL (e p)) (e q)) D -/ rfl
  refine le_of_tendsto ((((tendsto_finset_sum _ lim).const_mul 2).const_sub _).sub_const _) ?_
  --> ⊢ ∀ᶠ (c_1 : ℕ) in atTop, … - 2 * ∑ c ∈ range J, (∑ q ∈ range c_1, inner ℂ (emb (t c q)) (ZZ (dj e m v (s c) (σ c)) (e q))).re - … ≤ Eh 0 v + c * ‖L2 v‖ ^ 2
  filter_upwards [eventually_ge_atTop m] with n l
  --> n : ℕ;  l : m ≤ n  ⊢ … - 2 * ∑ c ∈ range J, (∑ q ∈ range n, …).re - … ≤ Eh 0 v + c * ‖L2 v‖ ^ 2
  obtain ⟨B, b1, b2⟩ := hκ.real
  --> B : V →ₗ[ℝ] V →ₗ[ℝ] ℝ;  b1 : ∀ (x y : V), (B x) y = (B y) x;  b2 : ∀ (x : V), (B x) x = κ x
  let s' : ℕ → R2 := fun j p q => if p < m ∧ q < m then s j p q else 0
  have rg := rings B b1 (fun x => b2 x ▸ κ0 x) n J t s' σ (fun j => σ j - 1) (fun _ => -1) (fun _ => 1) L (fun q => if q < m then ν q else 0) hs.sg
    (fun j hj p q => by by_cases a : p < m <;> by_cases b : q < m <;> simp only [s', a, b, and_true, and_false, if_true, if_false, mul_zero]; /-> j : ℕ;  hj : j < J;  p q : ℕ;  a : p < m;  b : q < m  ⊢ s j q p = σ j * s j p q -/ exact hs.sy j hj p a q b)
    (fun y => (hs.hL y).trans (le_of_eq (s2_cg fun j _ k _ => by
      --> d2 : ∀ (x r : ℕ → ℝ), ∀ t ∈ N, κ (d x r + t) = q1 m Kp x + ∑ p ∈ range m, (2 * x p * r p + r p ^ 2 / k✝ p) + κ t
      --> y : ℕ → ℝ;  j : ℕ;  x✝¹ : j < J;  k : ℕ;  x✝ : k < J
      --> ⊢ y j * (fun j k => L j * dl j k - ((1 - σ j) * (1 - σ k) + 2) * s2 m fun p q => s j p q * s k p q) j k * y k = y j * (fun j k => L j * dl j k - ((σ j - 1) * (σ k - 1) + -1 * -1 + 1 * 1) * s2 n fun p q => s' j p q * s' k p q) j k * y k
      have : s2 n (fun p q => s' j p q * s' k p q) = s2 m fun p q => s j p q * s k p q := (s2_sub l fun p q h => by simp only [s', if_neg h, mul_zero]).trans (s2_cg fun p a q b => by simp [s', a, b])
      simp only [this]; /-> ⊢ y j * (L j * dl j k - …) * y k = y j * (L j * dl j k - … * s2 m fun p q => s j p q * s k p q) * y k -/ ring)))
    (fun y => (hs.hν y).trans (ge_of_eq ((s2_sub l fun p q h => by
      --> y : ℕ → ℝ;  p q : ℕ;  h : ¬(p < m ∧ q < m)
      --> ⊢ y p * (fun p q => (if p < m then ν p else 0) * dl p q - ∑ k ∈ range J, 2 * ((σ k - 1) ^ 2 + (-1) ^ 2 + 1 ^ 2) * ∑ r ∈ range n, s' k p r * s' k q r) p q * y q = 0
      by_cases a : p < m
      --> a : p < m
      · simp [s', dl, show ¬q < m by omega, show p ≠ q by omega]
      --> a : ¬p < m
      · simp [s', a]).trans (s2_cg fun p a q b => by
      --> y : ℕ → ℝ;  p : ℕ;  a : p < m;  q : ℕ;  b : q < m
      --> ⊢ y p * (fun p q => (if p < m then ν p else 0) * dl p q - ∑ k ∈ range J, 2 * ((σ k - 1) ^ 2 + (-1) ^ 2 + 1 ^ 2) * ∑ r ∈ range n, s' k p r * s' k q r) p q * y q = y p * (fun p q => ν p * dl p q - ∑ k ∈ range J, 2 * ((1 - σ k) ^ 2 + 2) * ∑ r ∈ range m, s k p r * s k q r) p q * y q
      have : ∀ k, ∑ r ∈ range n, s' k p r * s' k q r = ∑ r ∈ range m, s k p r * s k q r := fun k =>
        (s1_sub l fun r h => by simp [s', h.not_gt]).trans (sum_congr rfl fun r h => by simp [s', a, b, mem_range.1 h])
      simp only [this, a, if_true]; congr 3; under; /-> x✝ : x✝¹ ∈ range J  ⊢ 2 * ((σ x✝¹ - 1) ^ 2 + (-1) ^ 2 + 1 ^ 2) * ∑ r ∈ range m, s x✝¹ p r * s x✝¹ q r = 2 * ((1 - σ x✝¹) ^ 2 + 2) * ∑ r ∈ range m, s x✝¹ p r * s x✝¹ q r -/ ring))))
  --> rg : have T := fun q r u => ∑ j ∈ range J, ((σ j - 1) * s' j r u) • t j q + ∑ j ∈ range J, (-1 * s' j q u) • t j r + ∑ j ∈ range J, (1 * s' j q r) • t j u; (s3 n fun q r u => (B (T q r u)) (T q r u)) ≤ ∑ j ∈ range J, ∑ q ∈ range n, (L j + if q < m then ν q else 0) * (B (t j q)) (t j q)
  extract_lets T at rg
  --> T : ℕ → ℕ → ℕ → V
  --> rg : (s3 n fun q r u => (B (T q r u)) (T q r u)) ≤ ∑ j ∈ range J, ∑ q ∈ range n, (L j + if q < m then ν q else 0) * (B (t j q)) (t j q)
  simp only [b2] at rg
  --> rg : (s3 n fun q r u => κ (T q r u)) ≤ ∑ x ∈ range J, ∑ x_1 ∈ range n, (L x + if x_1 < m then ν x_1 else 0) * κ (t x x_1)
  have li := li n fun α => (if α.1 < m ∧ α.2.1 < m ∧ α.2.2 < m then d (Z · α.1 α.2.1 α.2.2) (r · α.1 α.2.1 α.2.2) else 0) + T α.1 α.2.1 α.2.2
  have e1 : s3 n (fun q a b => κ ((if q < m ∧ a < m ∧ b < m then d (Z · q a b) (r · q a b) else 0) + T q a b) - κ (T q a b)) =
      s4 m (fun p q a b => op1 m Kp Z p q a b * Z p q a b + (2 * Z p q a b * r p q a b + r p q a b ^ 2 / k p)) := by
    rw [s3_sub l fun q a b h => by rw [if_neg h]; simp, s4_in]; refine s3_cg fun q hq a ha b hb => ?_
    --> q : ℕ;  hq : q < m;  a : ℕ;  ha : a < m;  b : ℕ;  hb : b < m
    --> ⊢ … = ∑ p ∈ range m, (op1 m Kp Z p q a b * Z p q a b + …)
    have : ∀ (x : ℕ → ℝ), ∀ q < m, ∑ j ∈ range J, x j • t j q ∈ N := fun x q hq => sum_mem fun j hj => N.smul_of_tower_mem _ (t3 j (mem_range.1 hj) q hq).1
    rw [if_pos ⟨hq, ha, hb⟩, d2 _ _ (T q a b) (add_mem (add_mem (this _ _ hq) (this _ _ ha)) (this _ _ hb)), add_sub_cancel_right, sum_add_distrib (f := fun p => op1 m Kp Z p q a b * _)]
    --> ⊢ (q1 m Kp fun x => Z x q a b) + ∑ p ∈ range m, … = ∑ x ∈ range m, op1 m Kp Z x q a b * Z x q a b + ∑ x ∈ range m, (2 * Z x q a b * r x q a b + r x q a b ^ 2 / k x)
    congr 1; simp only [q1, op1]; sums; under; /-> x✝² : x✝³ ∈ range m;  x✝ : x✝¹ ∈ range m  ⊢ Z x✝³ q a b * Kp x✝³ x✝¹ * Z x✝¹ q a b = Kp x✝³ x✝¹ * Z x✝¹ q a b * Z x✝³ q a b -/ ring
  have e2 : (s3 n fun q a b => inner ℂ (emb (if q < m ∧ a < m ∧ b < m then d (Z · q a b) (r · q a b) else 0)) (w (q, a, b))).re = dot m (op1 m Kp Z + r) (rE (co e v)) := by
    rw [s3_sub l fun q a b h => by rw [if_neg h]; simp, dot, s4_in]; simp only [s3, Complex.re_sum]; refine s3_cg fun q hq a ha b hb => ?_
    --> q : ℕ;  hq : q < m;  a : ℕ;  ha : a < m;  b : ℕ;  hb : b < m
    --> ⊢ (inner ℂ … (w (q, a, b))).re = ∑ p ∈ range m, (op1 m Kp Z + r) p q a b * rE ((co e) v) p q a b
    rw [if_pos ⟨hq, ha, hb⟩, d1]; simp only [sum_inner, inner_smul_left, wc, Complex.re_sum, Complex.conj_ofReal, Complex.re_ofReal_mul]; /-> ⊢ ∑ x ∈ range m, (∑ q_1 ∈ range m, Kp x q_1 * Z q_1 q a b + r x q a b) * ((co e) v x q a b).re = … -/ rfl
  have e3 : (s3 n fun q a b => inner ℂ (emb (T q a b)) (w (q, a, b))) = -∑ j ∈ range J, ∑ q ∈ range n, inner ℂ (emb (t j q)) (ZZ (dj e m v (s j) (σ j)) (e q)) := by
    simp only [T, ← sum_add_distrib, map_sum, sum_inner, s3, sum_comm (s := range n) (t := range J)]; rw [← sum_neg_distrib]; refine sum_congr rfl fun j _ => ?_
    --> j : ℕ;  x✝ : j ∈ range J
    --> ⊢ ∑ x ∈ range n, ∑ x_1 ∈ range n, ∑ x_2 ∈ range n, inner ℂ (emb (((σ j - 1) * s' j x_1 x_2) • t j x + (-1 * s' j x x_2) • t j x_1 + (1 * s' j x x_1) • t j x_2)) (w (x, x_1, x_2)) = -…
    have : ∀ q, ZZ (dj e m v (s j) (σ j)) (e q) = s2 n fun a b => (s' j a b : ℂ) • ((1 - σ j : ℂ) • w (q, a, b) + w (a, q, b) - w (a, b, q)) := fun q => ext_basis e fun p => by
      --> q p : ℕ
      --> ⊢ inner ℂ (e p) (ZZ (dj e m v (s j) (σ j)) (e q)) = inner ℂ (e p) (s2 n fun a b => ↑(s' j a b) • ((1 - ↑(σ j)) • w (q, a, b) + w (a, q, b) - w (a, b, q)))
      rw [inner_ZZ, ← cf, cf_dj, s2_sub l fun a b h => by simp [s', if_neg h]]; simp only [s2, inner_sum]; refine s2_cg fun a ha b hb => ?_
      --> a : ℕ;  ha : a < m;  b : ℕ;  hb : b < m
      --> ⊢ ↑(s j a b) * ((1 - ↑(σ j)) * (co e) v p q a b + 2 * (co e) v p a q b) = inner ℂ (e p) (↑(s' j a b) • …)
      simp only [inner_smul_right, inner_add_right, inner_sub_right, wc, s', ha, hb, and_self, if_true, sv.b p a q b]; /-> ⊢ … = ↑(s j a b) * ((1 - ↑(σ j)) * (co e) v p q a b + (co e) v p a q b - -(co e) v p a q b) -/ ring
    simp only [this, s2, inner_sum, ← Complex.coe_smul (E := V), map_add, map_smul, inner_add_left, inner_smul_left, Complex.conj_ofReal, sum_add_distrib]
    change s3 n _ + s3 n _ + s3 n _ = _
    --> ⊢ (((s3 n fun p q r => ↑((σ j - 1) * s' j q r) * inner ℂ (emb (t j p)) (w (p, q, r))) + s3 n fun p q r => ↑(-1 * s' j p r) * inner ℂ (emb (t j q)) (w (p, q, r))) + s3 n fun p q r => ↑(1 * s' j p q) * inner ℂ (emb (t j r)) (w (p, q, r))) = -∑ x ∈ range n, ∑ x_1 ∈ range n, ∑ i ∈ range n, inner ℂ (emb (t j x)) (↑(s' j x_1 i) • ((1 - ↑(σ j)) • w (x, x_1, i) + w (x_1, x, i) - w (x_1, i, x)))
    conv_lhs => enter [1, 2]; rw [s3_01]
    --> ⊢ ((… + s3 n fun p q r => ↑(-1 * s' j q r) * inner ℂ (emb (t j p)) (w (q, p, r))) + …) = …
    conv_lhs => enter [2]; rw [s3_12, s3_01]
    --> ⊢ (… + s3 n fun p q r => ↑(1 * s' j q r) * inner ℂ (emb (t j p)) (w (q, r, p))) = …
    sums; under; simp only [inner_smul_right, inner_add_right, inner_sub_right]; push_cast; ring
  have e4 := rg.trans (sum_le_sum (g := fun j => L j * τ j + ∑ q ∈ range m, ν q * ρ j q) fun j hj => by
    --> j : ℕ;  hj : j ∈ range J
    --> ⊢ ∑ x ∈ range n, (L j + if x < m then ν x else 0) * κ (t j x) ≤ L j * τ j + ∑ q ∈ range m, ν q * ρ j q
    rw [mem_range] at hj; simp only [add_mul, sum_add_distrib, ← mul_sum]
    --> hj : j < J
    --> ⊢ L j * ∑ i ∈ range n, κ (t j i) + ∑ x ∈ range n, (if x < m then ν x else 0) * κ (t j x) ≤ …
    refine add_le_add (mul_le_mul_of_nonneg_left (t2 j hj n) (hs.L0 j hj)) ?_
    --> ⊢ ∑ x ∈ range n, (if x < m then ν x else 0) * κ (t j x) ≤ ∑ q ∈ range m, ν q * ρ j q
    rw [s1_sub l fun q h => by simp [h.not_gt]]; refine sum_le_sum fun q hq => ?_
    --> q : ℕ;  hq : q ∈ range m  ⊢ (if q < m then ν q else 0) * κ (t j q) ≤ ν q * ρ j q
    rw [mem_range] at hq; rw [if_pos hq]; /-> hq : q < m  ⊢ ν q * κ (t j q) ≤ ν q * ρ j q -/ exact mul_le_mul_of_nonneg_left (t3 j hj q hq).2 (hs.ν0 q hq))
  --> e4 : (s3 n fun q r u => κ (T q r u)) ≤ ∑ i ∈ range J, (L i * τ i + ∑ q ∈ range m, ν q * ρ i q)
  clear_value T
  simp only [s3, s2, sum_sub_distrib, map_add, inner_add_left] at li e1 e2 e3 e4 ⊢
  --> li : 2 * (∑ x ∈ range n, ∑ x_1 ∈ range n, ∑ x_2 ∈ range n, (inner ℂ (emb (if x < m ∧ x_1 < m ∧ x_2 < m then d (fun x_3 => Z x_3 x x_1 x_2) fun x_3 => r x_3 x x_1 x_2 else 0)) (w (x, x_1, x_2)) + inner ℂ (emb (T x x_1 x_2)) (w (x, x_1, x_2)))).re - ∑ x ∈ range n, ∑ x_1 ∈ range n, ∑ x_2 ∈ range n, κ ((if x < m ∧ x_1 < m ∧ x_2 < m then d (fun x_3 => Z x_3 x x_1 x_2) fun x_3 => r x_3 x x_1 x_2 else 0) + T x x_1 x_2) ≤ …
  --> e1 : ∑ x ∈ range n, ∑ x_1 ∈ range n, ∑ x_2 ∈ range n, κ ((if x < m ∧ x_1 < m ∧ x_2 < m then d (fun x_3 => Z x_3 x x_1 x_2) fun x_3 => r x_3 x x_1 x_2 else 0) + T x x_1 x_2) - ∑ x ∈ range n, ∑ x_1 ∈ range n, ∑ x_2 ∈ range n, κ (T x x_1 x_2) = …
  --> e2 : (∑ x ∈ range n, ∑ x_1 ∈ range n, ∑ x_2 ∈ range n, inner ℂ (emb (if x < m ∧ x_1 < m ∧ x_2 < m then d (fun x_3 => Z x_3 x x_1 x_2) fun x_3 => r x_3 x x_1 x_2 else 0)) (w (x, x_1, x_2))).re = …
  --> e3 : ∑ x ∈ range n, ∑ x_1 ∈ range n, ∑ x_2 ∈ range n, inner ℂ (emb (T x x_1 x_2)) (w (x, x_1, x_2)) = …
  --> e4 : ∑ x ∈ range n, ∑ x_1 ∈ range n, ∑ x_2 ∈ range n, κ (T x x_1 x_2) ≤ …
  --> ⊢ ∑ x ∈ range m, ∑ x_1 ∈ range m, F x x_1 * A x x_1 + … - … - … ≤ Eh 0 v + c * ‖L2 v‖ ^ 2
  simp only [sum_add_distrib (M := ℂ)] at li
  --> li : 2 * (∑ x ∈ range n, ∑ x_1 ∈ range n, ∑ x_2 ∈ range n, … + ∑ x ∈ range n, ∑ x_1 ∈ range n, ∑ x_2 ∈ range n, …).re - … ≤ …
  rw [Complex.add_re, e2, e3, Complex.neg_re, Complex.re_sum] at li; /-> li : 2 * (dot m (op1 m Kp Z + r) (rE ((co e) v)) + -∑ i ∈ range J, (∑ q ∈ range n, inner ℂ (emb (t i q)) (ZZ (dj e m v (s i) (σ i)) (e q))).re) - … ≤ … -/ linarith only [li, e1, e4]

def op2 (m : ℕ) (W : R4) (x : R4) : R4 := fun p q r s => s2 m fun a b => W p q a b * x a b r s
def t12 (x : R4) : R4 := fun p q r s => x p r q s
def GZ (m : ℕ) (W : R4) (F : R2) (c0 : ℝ) (Z : R4) : R4 := fun p q r s => 2 * op2 m W Z p q r s + 4 * op2 m W (t12 Z) p r q s + 4 * op1 m F Z p q r s + c0 * Z p q r s
lemma gform_shift {n} (l : m ≤ n) {W : R4} {F : R2} (c0) (hW : ∀ p < m, ∀ q < m, ∀ r < m, ∀ s < m, W r s p q = W p q r s) (hF : ∀ p < m, ∀ q < m, F q p = F p q) {Z} (hZ : Supp m Z) (x : R4) :
    gform m n W F c0 x = gform m n W F c0 (x - Z) + dot m (GZ m W F c0 Z) fun p q r s => 2 * x p q r s - Z p q r s := by
  have a : ∀ x Z : R4, Supp m Z → s2 n (fun r s => q2 m W fun p q => x p q r s) - s2 n (fun r s => q2 m W fun p q => (x - Z) p q r s) =
      s4 m fun p q r s => op2 m W Z p q r s * (2 * x p q r s - Z p q r s) := fun x Z hZ => by
    --> hZ✝ : Supp m Z✝
    --> ⊢ ((s2 n fun r s => q2 m W fun p q => x p q r s) - s2 n fun r s => q2 m W fun p q => (x - Z) p q r s) = s4 m fun p q r s => op2 m W Z p q r s * (2 * x p q r s - Z p q r s)
    rw [s4_fl]; simp only [s2, ← sum_sub_distrib]
    --> ⊢ ∑ x_1 ∈ range n, ∑ x_2 ∈ range n, ((q2 m W fun p q => x p q x_1 x_2) - q2 m W fun p q => (x - Z) p q x_1 x_2) = s4 m fun p q r s => op2 m W Z r s p q * (2 * x r s p q - Z r s p q)
    refine (s2_sub l fun r s h => by simp [fun p q => hZ p q r s (by omega)]).trans (s2_cg fun r _ s _ => ?_)
    --> r : ℕ;  x✝¹ : r < m;  s : ℕ;  x✝ : s < m
    --> ⊢ ((q2 m W fun p q => x p q r s) - q2 m W fun p q => (x - Z) p q r s) = ∑ r_1 ∈ range m, ∑ s_1 ∈ range m, (fun p q r s => …) r s r_1 s_1
    have : s4 m (fun p q a b => Z p q r s * W p q a b * x a b r s) = s4 m fun p q a b => x p q r s * W p q a b * Z a b r s := by
      rw [s4_fl]; /-> ⊢ (s4 m fun p q r_1 s_1 => Z r_1 s_1 r s * W r_1 s_1 p q * x p q r s) = … -/ exact s4_cg fun p hp q hq a ha b hb => by rw [hW p hp q hq a ha b hb]; /-> p : ℕ;  hp : p < m;  q : ℕ;  hq : q < m;  a : ℕ;  ha : a < m;  b : ℕ;  hb : b < m  ⊢ Z a b r s * W p q a b * x p q r s = x p q r s * W p q a b * Z a b r s -/ ring
    refine add_right_cancel (Eq.trans ?_ (congrArg _ this)); simp only [q2, op2, Pi.sub_apply]; sums; under; /-> x✝⁶ : x✝⁷ ∈ range m;  x✝⁴ : x✝⁵ ∈ range m;  x✝² : x✝³ ∈ range m;  x✝ : x✝¹ ∈ range m  ⊢ x x✝⁷ x✝⁵ r s * W x✝⁷ x✝⁵ x✝³ x✝¹ * x x✝³ x✝¹ r s - (x x✝⁷ x✝⁵ r s - Z x✝⁷ x✝⁵ r s) * W x✝⁷ x✝⁵ x✝³ x✝¹ * (x x✝³ x✝¹ r s - Z x✝³ x✝¹ r s) + x x✝⁷ x✝⁵ r s * W x✝⁷ x✝⁵ x✝³ x✝¹ * Z x✝³ x✝¹ r s = W x✝⁷ x✝⁵ x✝³ x✝¹ * Z x✝³ x✝¹ r s * (2 * x x✝⁷ x✝⁵ r s - Z x✝⁷ x✝⁵ r s) + Z x✝⁷ x✝⁵ r s * W x✝⁷ x✝⁵ x✝³ x✝¹ * x x✝³ x✝¹ r s -/ ring
  have b : s3 n (fun q r s => 4 * q1 m F (x · q r s) + c0 * n1 n (x · q r s)) - s3 n (fun q r s => 4 * q1 m F ((x - Z) · q r s) + c0 * n1 n ((x - Z) · q r s)) =
      s4 m fun p q r s => (4 * op1 m F Z p q r s + c0 * Z p q r s) * (2 * x p q r s - Z p q r s) := by
    rw [s4_in]; simp only [s3, ← sum_sub_distrib]
    --> ⊢ ∑ x_1 ∈ range n, ∑ x_2 ∈ range n, ∑ x_3 ∈ range n, (((4 * q1 m F fun x_4 => x x_4 x_1 x_2 x_3) + c0 * n1 n fun x_4 => x x_4 x_1 x_2 x_3) - ((4 * q1 m F fun x_4 => (x - Z) x_4 x_1 x_2 x_3) + c0 * n1 n fun x_4 => (x - Z) x_4 x_1 x_2 x_3)) = ∑ x_1 ∈ range m, ∑ x_2 ∈ range m, ∑ x_3 ∈ range m, ∑ p ∈ range m, (4 * op1 m F Z p x_1 x_2 x_3 + c0 * Z p x_1 x_2 x_3) * (2 * x p x_1 x_2 x_3 - Z p x_1 x_2 x_3)
    refine (s3_sub l fun q r s h => by simp [fun p => hZ p q r s (by omega)]).trans (s3_cg fun q _ r _ s _ => ?_)
    --> q : ℕ;  x✝² : q < m;  r : ℕ;  x✝¹ : r < m;  s : ℕ;  x✝ : s < m
    --> ⊢ ((4 * q1 m F fun x_1 => x x_1 q r s) + c0 * n1 n fun x_1 => x x_1 q r s) - ((4 * q1 m F fun x_1 => (x - Z) x_1 q r s) + c0 * n1 n fun x_1 => (x - Z) x_1 q r s) = ∑ p ∈ range m, (4 * op1 m F Z p q r s + c0 * Z p q r s) * (2 * x p q r s - Z p q r s)
    have u : n1 n (x · q r s) - n1 n ((x - Z) · q r s) = ∑ p ∈ range m, Z p q r s * (2 * x p q r s - Z p q r s) := by
      rw [n1, n1, ← sum_sub_distrib, s1_sub l fun p h => by simp [hZ p q r s (by omega)]]; under; simp only [Pi.sub_apply]; /-> x✝ : x✝¹ ∈ range m  ⊢ x x✝¹ q r s ^ 2 - (x x✝¹ q r s - Z x✝¹ q r s) ^ 2 = Z x✝¹ q r s * (2 * x x✝¹ q r s - Z x✝¹ q r s) -/ ring
    have : s2 m (fun p a => Z p q r s * F p a * x a q r s) = s2 m fun p a => x p q r s * F p a * Z a q r s := by
      rw [s2_comm]; /-> ⊢ (s2 m fun p q_1 => Z q_1 q r s * F q_1 p * x p q r s) = s2 m fun p a => x p q r s * F p a * Z a q r s -/ exact s2_cg fun p hp a ha => by rw [hF p hp a ha]; /-> p : ℕ;  hp : p < m;  a : ℕ;  ha : a < m  ⊢ Z a q r s * F p a * x p q r s = x p q r s * F p a * Z a q r s -/ ring
    have v : q1 m F (x · q r s) - q1 m F ((x - Z) · q r s) = ∑ p ∈ range m, op1 m F Z p q r s * (2 * x p q r s - Z p q r s) := by
      refine add_right_cancel (Eq.trans ?_ (congrArg _ this)); simp only [q1, op1, Pi.sub_apply]; sums; under; /-> x✝² : x✝³ ∈ range m;  x✝ : x✝¹ ∈ range m  ⊢ x x✝³ q r s * F x✝³ x✝¹ * x x✝¹ q r s - (x x✝³ q r s - Z x✝³ q r s) * F x✝³ x✝¹ * (x x✝¹ q r s - Z x✝¹ q r s) + x x✝³ q r s * F x✝³ x✝¹ * Z x✝¹ q r s = F x✝³ x✝¹ * Z x✝¹ q r s * (2 * x x✝³ q r s - Z x✝³ q r s) + Z x✝³ q r s * F x✝³ x✝¹ * x x✝¹ q r s -/ ring
    simp only [add_mul, sum_add_distrib, mul_assoc, ← mul_sum, ← u, ← v]; /-> ⊢ … = 4 * ((q1 m F fun x_1 => x x_1 q r s) - q1 m F fun x_1 => (x - Z) x_1 q r s) + c0 * ((n1 n fun x_1 => x x_1 q r s) - n1 n fun x_1 => (x - Z) x_1 q r s) -/ ring
  have a2 := a (t12 x) (t12 Z) fun p q r s h => hZ p r q s (by omega)
  --> a2 : ((s2 n fun r s => q2 m W fun p q => t12 x p q r s) - s2 n fun r s => q2 m W fun p q => (t12 x - t12 Z) p q r s) = s4 m fun p q r s => op2 m W (t12 Z) p q r s * (2 * t12 x p q r s - t12 Z p q r s)
  rw [s4_12] at a2
  --> a2 : … = s4 m fun p q r s => op2 m W (t12 Z) p r q s * (2 * t12 x p r q s - t12 Z p r q s)
  have := congrArg₂ (· + ·) (congrArg₂ (2 * · + 4 * ·) (a x Z hZ) a2) b
  refine eq_add_of_sub_eq' (Eq.trans ?_ (this.trans ?_))
  · simp only [gform, t12, Pi.sub_apply]; ring
  --> ⊢ (((2 * s4 m fun p q r s => op2 m W Z p q r s * (2 * x p q r s - Z p q r s)) + 4 * s4 m fun p q r s => op2 m W (t12 Z) p r q s * (2 * t12 x p r q s - t12 Z p r q s)) + s4 m fun p q r s => (4 * op1 m F Z p q r s + c0 * Z p q r s) * (2 * x p q r s - Z p q r s)) = …
  · simp only [dot, GZ]; sums; under; simp only [t12]; /-> x✝⁶ : x✝⁷ ∈ range m;  x✝⁴ : x✝⁵ ∈ range m;  x✝² : x✝³ ∈ range m;  x✝ : x✝¹ ∈ range m  ⊢ (long) -/ ring

def YS (J : ℕ) (yv s : ℕ → R2) (σ : ℕ → ℝ) : R4 := fun p q r u => ∑ j ∈ range J, ((1 - σ j) * yv j p q * s j r u + 2 * yv j p r * s j q u)
lemma dot_YS (yv s σ x) : dot m (YS J yv s σ) x = ∑ j ∈ range J, s2 m fun p r => yv j p r * s2 m fun q u => s j q u * ((1 - σ j) * x p r q u + 2 * x p q r u) := by
  simp only [dot, YS, s4, sum_mul, sum_comm (s := range m) (t := range J)]; refine sum_congr rfl fun j _ => ?_
  --> j : ℕ;  x✝ : j ∈ range J
  --> ⊢ ∑ x_1 ∈ range m, ∑ x_2 ∈ range m, ∑ x_3 ∈ range m, ∑ x_4 ∈ range m, ((1 - σ j) * yv j x_1 x_2 * s j x_3 x_4 + 2 * yv j x_1 x_3 * s j x_2 x_4) * x x_1 x_2 x_3 x_4 = …
  simp only [add_mul, sum_add_distrib]; change s4 m _ + s4 m _ = _
  --> ⊢ ((s4 m fun p q r s_1 => (1 - σ j) * yv j p q * s j r s_1 * x p q r s_1) + s4 m fun p q r s_1 => 2 * yv j p r * s j q s_1 * x p q r s_1) = …
  conv_lhs => enter [2]; rw [s4_12]
  --> ⊢ (… + s4 m fun p q r s_1 => 2 * yv j p q * s j r s_1 * x p r q s_1) = …
  sums; under; /-> x✝⁶ : x✝⁷ ∈ range m;  x✝⁴ : x✝⁵ ∈ range m;  x✝² : x✝³ ∈ range m;  x✝ : x✝¹ ∈ range m  ⊢ (1 - σ j) * yv j x✝⁷ x✝⁵ * s j x✝³ x✝¹ * x x✝⁷ x✝⁵ x✝³ x✝¹ + 2 * yv j x✝⁷ x✝⁵ * s j x✝³ x✝¹ * x x✝⁷ x✝³ x✝⁵ x✝¹ = yv j x✝⁷ x✝⁵ * (s j x✝³ x✝¹ * ((1 - σ j) * x x✝⁷ x✝⁵ x✝³ x✝¹ + 2 * x x✝⁷ x✝³ x✝⁵ x✝¹)) -/ ring
lemma split_k {k : ℕ → ℝ} (k0 : ∀ p < m, 0 < k p) {x y : R4} (a : Sym 1 x) (b : Sym 1 y) :
    s4 m (fun p q r s => 4 * k p / (k p + k q + k r + k s) * (x p q r s * y p q r s)) = dot m x y := by
  have : ∀ {a b c d : ℝ}, a = b → a = c → a = d → a = (a + b + c + d) / 4 := by intros; /-> a✝³ b✝ c✝ d✝ : ℝ;  a✝² : a✝³ = b✝;  a✝¹ : a✝³ = c✝;  a✝ : a✝³ = d✝  ⊢ a✝³ = (a✝³ + b✝ + c✝ + d✝) / 4 -/ linarith
  rw [this (s4_01 ..) (s4_fl ..) ((s4_01 ..).trans (s4_fl ..)), dot]; sums; refine s4_cg fun p hp q hq r hr s hs => ?_
  --> p : ℕ;  hp : p < m;  q : ℕ;  hq : q < m;  r : ℕ;  hr : r < m;  s : ℕ;  hs : s < m
  --> ⊢ (… + 4 * k q / (k q + k p + k r + k s) * (x q p r s * y q p r s) + 4 * k r / (k r + k s + k p + k q) * (x r s p q * y r s p q) + 4 * k s / (k s + k r + k p + k q) * (x s r p q * y s r p q)) / 4 = x p q r s * y p q r s
  have := k0 p hp; have := k0 q hq; have := k0 r hr; have := k0 s hs
  --> this✝² : 0 < k p;  this✝¹ : 0 < k q;  this✝ : 0 < k r;  this : 0 < k s
  rw [a.a p q, a.a r s, a.f p q r s, b.a p q, b.a r s, b.f p q r s]; field_simp; /-> ⊢ x p q r s * y p q r s * (((k p * (k q + k p + k r + k s) + k q * (k p + k q + k r + k s)) * (k r + k s + k p + k q) + k r * (k p + k q + k r + k s) * (k q + k p + k r + k s)) * (k s + k r + k p + k q) + k s * (k p + k q + k r + k s) * (k q + k p + k r + k s) * (k r + k s + k p + k q)) = (k p + k q + k r + k s) * x p q r s * y p q r s * (k q + k p + k r + k s) * (k r + k s + k p + k q) * (k s + k r + k p + k q) -/ ring
def gC (m n : ℕ) (W : R4) (F : R2) (c0 : ℝ) (x : C4) : ℝ := gform m n W F c0 (rE x) + gform m n W F c0 (iM x)
def tcost (m J : ℕ) (s : ℕ → R2) (σ L ν τ : ℕ → ℝ) (ρ Γ : R2) : ℝ := 4 * ∑ j ∈ range J, (L j * τ j + ∑ q ∈ range m, ν q * ρ j q) +
  s2 m fun p q => 2 * q1 J Γ (fun j => (1 - σ j) * s j p q) + 4 * q1 J Γ (s · p q)

lemma dual0 {c F Kp k z τ ρ W y Γ} (hK : KData e c m J F Kp k z τ ρ) (hV : VData e m J W y Γ) {ς : ℝ} (hς : ς ^ 2 = 1) {v} (sv : v ∈ SymS ς) (Z r : R4) {s σ L ν}
    (hs : Spect m J s σ L ν) (E : ℝ) {η} (hη : 0 < η) : ∀ᶠ n in atTop, gC m n W F (-4 * c - E) (co e v) + 8 * dot m (op1 m Kp Z + r) (rE (co e v)) +
      4 * ∑ j ∈ range J, ((inner ℂ (L2 (y j)) (dj e m v (s j) (σ j))).re - 2 * (inner ℂ (L2 (z j)) (dj e m v (s j) (σ j))).re) -
      4 * s4 m (fun p q a b => op1 m Kp Z p q a b * Z p q a b + (2 * Z p q a b * r p q a b + r p q a b ^ 2 / k p)) - tcost m J s σ L ν τ ρ Γ ≤ En v - E * ‖L2 v‖ ^ 2 + η := by
  obtain ⟨A, a1, a2⟩ := kpiece hK (co_sym e sv) Z r hs
  --> A : ℝ
  --> a1 : Tendsto (fun n => s3 n fun q r u => (q1 m F fun x => rE ((co e) v) x q r u) + q1 m F fun x => iM ((co e) v) x q r u) atTop (𝓝 A)
  --> a2 : A + 2 * dot m (op1 m Kp Z + r) (rE ((co e) v)) - 2 * ∑ j ∈ range J, (inner ℂ (L2 (z j)) (dj e m v (s j) (σ j))).re - ((s4 m fun p q a b => op1 m Kp Z p q a b * Z p q a b + (2 * Z p q a b * r p q a b + r p q a b ^ 2 / k p)) + ∑ j ∈ range J, (L j * τ j + ∑ q ∈ range m, ν q * ρ j q)) ≤ Eh 0 v + c * ‖L2 v‖ ^ 2
  filter_upwards [eventually_ge_atTop m, ((a1.const_mul 4).add ((lim_norm e v).const_mul (-4 * c - E))).eventually_le_const (lt_add_of_pos_right _ hη)] with n l h
  --> n : ℕ;  l : m ≤ n
  --> h : (4 * s3 n fun q r u => (q1 m F fun x => rE ((co e) v) x q r u) + q1 m F fun x => iM ((co e) v) x q r u) + (-4 * c - E) * nC n ((co e) v) ≤ 4 * A + (-4 * c - E) * ‖L2 v‖ ^ 2 + η
  have v1 := vpiece hV v (fun j p q => (1 - σ j) * s j p q) l
  --> v1 : ((s2 n fun r s => qc m W fun p q => (co e) v p q r s) + s2 m fun r s_1 => 2 * ∑ j ∈ range J, (1 - σ j) * s j r s_1 * (inner ℂ (L2 (y j)) (DD e v r s_1)).re - q1 J Γ fun x => (1 - σ x) * s x r s_1) ≤ Ev 0 1 v
  have v2 := vpiece hV (pm (Equiv.swap 1 2) v) s l
  --> v2 : ((s2 n fun r s => qc m W fun p q => (co e) ((pm (Equiv.swap 1 2)) v) p q r s) + s2 m fun r s_1 => 2 * ∑ j ∈ range J, s j r s_1 * (inner ℂ (L2 (y j)) (DD e ((pm (Equiv.swap 1 2)) v) r s_1)).re - q1 J Γ fun x => s x r s_1) ≤ Ev 0 1 ((pm (Equiv.swap 1 2)) v)
  have e1 : ∀ c0, gC m n W F c0 (co e v) = 2 * s2 n (fun r s => qc m W fun p q => co e v p q r s) + 4 * s2 n (fun r s => qc m W fun p q => co e v p r q s) +
      (4 * (s3 n fun q r u => q1 m F (rE (co e v) · q r u) + q1 m F (iM (co e v) · q r u)) + c0 * nC n (co e v)) := fun c0 => by
    --> c0 : ℝ
    --> ⊢ gC m n W F c0 ((co e) v) = ((2 * s2 n fun r s => qc m W fun p q => (co e) v p q r s) + 4 * s2 n fun r s => qc m W fun p q => (co e) v p r q s) + ((4 * s3 n fun q r u => (q1 m F fun x => rE ((co e) v) x q r u) + q1 m F fun x => iM ((co e) v) x q r u) + c0 * nC n ((co e) v))
    simp only [gC, gform, nC_eq, nR, s4_in, qc, n1, s2, s3, sum_add_distrib, ← mul_sum, rE, iM]; ring
  have e2 : ∑ j ∈ range J, (inner ℂ (L2 (y j)) (dj e m v (s j) (σ j))).re = s2 m (fun p q => ∑ j ∈ range J, (1 - σ j) * s j p q * (inner ℂ (L2 (y j)) (DD e v p q)).re) +
      2 * s2 m fun p q => ∑ j ∈ range J, s j p q * (inner ℂ (L2 (y j)) (DD e (pm (Equiv.swap 1 2) v) p q)).re := by
    simp only [dj, s2, inner_sum, inner_add_right, inner_smul_right, Complex.re_sum, Complex.add_re, Complex.re_ofReal_mul, sum_comm (s := range m) (t := range J)]; sums; under; /-> x✝⁴ : x✝⁵ ∈ range J;  x✝² : x✝³ ∈ range m;  x✝ : x✝¹ ∈ range m  ⊢ (1 - σ x✝⁵) * s x✝⁵ x✝³ x✝¹ * (inner ℂ (L2 (y x✝⁵)) (DD e v x✝³ x✝¹)).re + 2 * s x✝⁵ x✝³ x✝¹ * (inner ℂ (L2 (y x✝⁵)) (DD e ((pm (Equiv.swap 1 2)) v) x✝³ x✝¹)).re = (1 - σ x✝⁵) * s x✝⁵ x✝³ x✝¹ * (inner ℂ (L2 (y x✝⁵)) (DD e v x✝³ x✝¹)).re + 2 * (s x✝⁵ x✝³ x✝¹ * (inner ℂ (L2 (y x✝⁵)) (DD e ((pm (Equiv.swap 1 2)) v) x✝³ x✝¹)).re) -/ ring
  simp only [co_12] at v2
  --> v2 : ((s2 n fun r s => qc m W fun p q => (co e) v p r q s) + …) ≤ Ev 0 1 ((pm (Equiv.swap 1 2)) v)
  rw [En_sym hς sv, e1, sum_sub_distrib, e2]
  simp only [tcost, s2, sum_sub_distrib, sum_add_distrib, ← mul_sum] at v1 v2 a2 ⊢; linarith only [v1, v2, a2, h]

lemma dual_zero {c F Kp k z τ ρ W y Γ} (hK : KData e c m J F Kp k z τ ρ) (hV : VData e m J W y Γ) {ς : ℝ} (hς : ς ^ 2 = 1) {v} (sv : v ∈ SymS ς)
    (E : ℝ) {η} (hη : 0 < η) : ∀ᶠ n in atTop, gC m n W F (-4 * c - E) (co e v) ≤ En v - E * ‖L2 v‖ ^ 2 + η := by
  filter_upwards [dual0 hK hV hς sv 0 0 (s := 0) (σ := 1) (L := 0) (ν := 0) (by constructor <;> simp [q1, s2]) E hη] with n h
  --> n : ℕ
  --> h : (gC m n W F (-4 * c - E) ((co e) v) + 8 * dot m (op1 m Kp 0 + 0) (rE ((co e) v)) + 4 * ∑ j ∈ range J, ((inner ℂ (L2 (y j)) (dj e m v (0 j) (1 j))).re - 2 * (inner ℂ (L2 (z j)) (dj e m v (0 j) (1 j))).re) - 4 * s4 m fun p q a b => op1 m Kp 0 p q a b * 0 p q a b + (2 * 0 p q a b * 0 p q a b + 0 p q a b ^ 2 / k p)) - tcost m J 0 1 0 0 τ ρ Γ ≤ En v - E * ‖L2 v‖ ^ 2 + η
  refine le_trans (le_of_eq ?_) h; /-> ⊢ gC m n W F (-4 * c - E) ((co e) v) = (gC m n W F (-4 * c - E) ((co e) v) + 8 * dot m (op1 m Kp 0 + 0) (rE ((co e) v)) + 4 * ∑ j ∈ range J, ((inner ℂ (L2 (y j)) (dj e m v (0 j) (1 j))).re - 2 * (inner ℂ (L2 (z j)) (dj e m v (0 j) (1 j))).re) - 4 * s4 m fun p q a b => op1 m Kp 0 p q a b * 0 p q a b + (2 * 0 p q a b * 0 p q a b + 0 p q a b ^ 2 / k p)) - tcost m J 0 1 0 0 τ ρ Γ -/ simp [dot, op1, s4, dj, s2, tcost, q1]

lemma dot_sub (x y z : R4) : dot m x (y - z) = dot m x y - dot m x z := by simp only [dot, Pi.sub_apply]; sums; under; /-> x✝⁶ : x✝⁷ ∈ range m;  x✝⁴ : x✝⁵ ∈ range m;  x✝² : x✝³ ∈ range m;  x✝ : x✝¹ ∈ range m  ⊢ x x✝⁷ x✝⁵ x✝³ x✝¹ * (y x✝⁷ x✝⁵ x✝³ x✝¹ - z x✝⁷ x✝⁵ x✝³ x✝¹) = x x✝⁷ x✝⁵ x✝³ x✝¹ * y x✝⁷ x✝⁵ x✝³ x✝¹ - x x✝⁷ x✝⁵ x✝³ x✝¹ * z x✝⁷ x✝⁵ x✝³ x✝¹ -/ ring
lemma dot_add (x y z : R4) : dot m (x + y) z = dot m x z + dot m y z := by simp only [dot, Pi.add_apply]; sums; under; /-> x✝⁶ : x✝⁷ ∈ range m;  x✝⁴ : x✝⁵ ∈ range m;  x✝² : x✝³ ∈ range m;  x✝ : x✝¹ ∈ range m  ⊢ (x x✝⁷ x✝⁵ x✝³ x✝¹ + y x✝⁷ x✝⁵ x✝³ x✝¹) * z x✝⁷ x✝⁵ x✝³ x✝¹ = x x✝⁷ x✝⁵ x✝³ x✝¹ * z x✝⁷ x✝⁵ x✝³ x✝¹ + y x✝⁷ x✝⁵ x✝³ x✝¹ * z x✝⁷ x✝⁵ x✝³ x✝¹ -/ ring
lemma dot_smul (c : ℝ) (x z : R4) : dot m (c • x) z = c * dot m x z := by simp only [dot, Pi.smul_apply, smul_eq_mul]; sums; under; /-> x✝⁶ : x✝⁷ ∈ range m;  x✝⁴ : x✝⁵ ∈ range m;  x✝² : x✝³ ∈ range m;  x✝ : x✝¹ ∈ range m  ⊢ c * x x✝⁷ x✝⁵ x✝³ x✝¹ * z x✝⁷ x✝⁵ x✝³ x✝¹ = c * (x x✝⁷ x✝⁵ x✝³ x✝¹ * z x✝⁷ x✝⁵ x✝³ x✝¹) -/ ring
lemma dot_comm (x z : R4) : dot m x z = dot m z x := by simp only [dot, mul_comm]
lemma dot_ext {n} (l : m ≤ n) {x} (h : Supp m x) (y) : dot n x y = dot m x y := s4_sub l fun p q r s k => by simp [h p q r s k]

theorem dual {c F Kp k z τ ρ W y Γ} (hK : KData e c m J F Kp k z τ ρ) (hV : VData e m J W y Γ) (k0 : ∀ p < m, 0 < k p)
    (hW : ∀ p < m, ∀ q < m, ∀ r < m, ∀ s < m, W r s p q = W p q r s) (hF : ∀ p < m, ∀ q < m, F q p = F p q) {Z res g : R4} (sZ : Sym 1 Z) (hZ : Supp m Z) (sr : Sym 1 res)
    {s σ L ν} (hs : Spect m J s σ L ν) (E : ℝ) (N : ℕ) (yv Fx : ℕ → R2)
    (hz : ∀ j < J, ∀ p q, cf e (L2 (y j)) p q - (cf e (L2 (z j)) p q + σ j * cf e (L2 (z j)) q p) =
      ((if p < m ∧ q < m then yv j p q else 0) - (if p < N ∧ q < N then Fx j p q else 0) : ℝ))
    (hres : ∀ x, Sym 1 x → x 0 1 0 1 = 0 → dot m (GZ m W F (-4 * c - E) Z + (4 : ℝ) • op1 m Kp Z + (2 : ℝ) • YS J yv s σ) x = dot m res x + dot m g x)
    {v} (sv : v ∈ SymS 1) (v0 : co e v 0 1 0 1 = Z 0 1 0 1) {η} (hη : 0 < η) : ∀ᶠ n in atTop,
    gC m n W F (-4 * c - E) (co e v - cx Z) + 2 * dot m g (rE (co e v) - Z) -
      4 * ∑ j ∈ range J, s2 N (fun p r => Fx j p r * s2 m fun q u => s j q u * ((1 - σ j) * rE (co e v) p r q u + 2 * rE (co e v) p q r u)) +
      (dot m (GZ m W F (-4 * c - E) Z + (4 : ℝ) • op1 m Kp Z + (2 : ℝ) • YS J yv s σ) Z + 2 * dot m (YS J yv s σ) Z -
        s4 m (fun p q r u => res p q r u ^ 2 / (k p + k q + k r + k u)) - tcost m J s σ L ν τ ρ Γ) ≤ En v - E * ‖L2 v‖ ^ 2 + η := by
  let r : R4 := fun p q a b => -(k p / (k p + k q + k a + k b) * res p q a b)
  filter_upwards [dual0 hK hV (by simp) sv Z r hs E hη, eventually_ge_atTop m] with n h l
  --> n : ℕ
  --> h : (gC m n W F (-4 * c - E) ((co e) v) + 8 * dot m (op1 m Kp Z + r) (rE ((co e) v)) + 4 * ∑ j ∈ range J, ((inner ℂ (L2 (y j)) (dj e m v (s j) (σ j))).re - 2 * (inner ℂ (L2 (z j)) (dj e m v (s j) (σ j))).re) - 4 * s4 m fun p q a b => op1 m Kp Z p q a b * Z p q a b + (2 * Z p q a b * r p q a b + r p q a b ^ 2 / k p)) - tcost m J s σ L ν τ ρ Γ ≤ En v - E * ‖L2 v‖ ^ 2 + η
  --> l : m ≤ n
  refine le_trans (le_of_eq ?_) h
  --> ⊢ … = (gC m n W F (-4 * c - E) ((co e) v) + 8 * dot m (op1 m Kp Z + r) (rE ((co e) v)) + 4 * ∑ j ∈ range J, ((inner ℂ (L2 (y j)) (dj e m v (s j) (σ j))).re - 2 * (inner ℂ (L2 (z j)) (dj e m v (s j) (σ j))).re) - 4 * s4 m fun p q a b => op1 m Kp Z p q a b * Z p q a b + (2 * Z p q a b * r p q a b + r p q a b ^ 2 / k p)) - tcost m J s σ L ν τ ρ Γ
  have sc := co_sym e sv
  --> sc : Sym (↑1) ((co e) v)
  have r1 : ∀ {x}, Sym 1 x → dot m r x = -dot m res x / 4 := fun sx => by rw [← split_k k0 sr sx, dot]; sums; under; simp only [r]; /-> x✝⁸ : ℕ → ℕ → ℕ → ℕ → ℝ;  sx : Sym 1 x✝⁸;  x✝⁶ : x✝⁷ ∈ range m;  x✝⁴ : x✝⁵ ∈ range m;  x✝² : x✝³ ∈ range m;  x✝ : x✝¹ ∈ range m  ⊢ -(k x✝⁷ / (k x✝⁷ + k x✝⁵ + k x✝³ + k x✝¹) * res x✝⁷ x✝⁵ x✝³ x✝¹) * x✝⁸ x✝⁷ x✝⁵ x✝³ x✝¹ = -(4 * k x✝⁷ / (k x✝⁷ + k x✝⁵ + k x✝³ + k x✝¹) * (res x✝⁷ x✝⁵ x✝³ x✝¹ * x✝⁸ x✝⁷ x✝⁵ x✝³ x✝¹)) / 4 -/ ring
  have r2 : s4 m (fun p q a b => op1 m Kp Z p q a b * Z p q a b + (2 * Z p q a b * r p q a b + r p q a b ^ 2 / k p)) =
      dot m (op1 m Kp Z) Z + 2 * dot m r Z + s4 m (fun p q r u => res p q r u ^ 2 / (k p + k q + k r + k u)) / 4 := by
    have := split_k k0 sr (y := fun p q r u => res p q r u / (k p + k q + k r + k u))
      ⟨fun p q r s => by rw [sr.a]; ring, fun p q r s => by rw [sr.b]; ring, fun p q r s => by rw [sr.f]; ring⟩
    --> this : (s4 m fun p q r s => 4 * k p / (k p + k q + k r + k s) * (res p q r s * (res p q r s / (k p + k q + k r + k s)))) = dot m res fun p q r u => res p q r u / (k p + k q + k r + k u)
    conv_rhs at this => simp only [dot, ← mul_div_assoc, ← sq]
    --> this : … = s4 m fun p q r s => res p q r s ^ 2 / (k p + k q + k r + k s)
    rw [← this]; simp only [dot]; sums; refine s4_cg fun p hp q _ a _ b _ => ?_
    --> p : ℕ;  hp : p < m;  q : ℕ;  x✝² : q < m;  a : ℕ;  x✝¹ : a < m;  b : ℕ;  x✝ : b < m
    --> ⊢ … = op1 m Kp Z p q a b * Z p q a b + 2 * (r p q a b * Z p q a b) + 4 * k p / (k p + k q + k a + k b) * (res p q a b * (res p q a b / (k p + k q + k a + k b))) / 4
    have := k0 p hp
    --> this : 0 < k p
    simp only [r, div_eq_mul_inv]; generalize (k p + k q + k a + k b)⁻¹ = w; field_simp; /-> w : ℝ  ⊢ op1 m Kp Z p q a b * Z p q a b + k p * w * res p q a b * (-(Z p q a b * 2) + w * res p q a b) = Z p q a b * (op1 m Kp Z p q a b + -(2 * k p * w * res p q a b)) + k p * w ^ 2 * res p q a b ^ 2 -/ ring
  have t : ∀ j ∈ range J, (inner ℂ (L2 (y j)) (dj e m v (s j) (σ j))).re - 2 * (inner ℂ (L2 (z j)) (dj e m v (s j) (σ j))).re =
      s2 m (fun p r => yv j p r * s2 m fun q u => s j q u * ((1 - σ j) * rE (co e v) p r q u + 2 * rE (co e v) p q r u)) -
      s2 N (fun p r => Fx j p r * s2 m fun q u => s j q u * ((1 - σ j) * rE (co e v) p r q u + 2 * rE (co e v) p q r u)) := fun j hj => by
    --> j : ℕ;  hj : j ∈ range J
    --> ⊢ … - … = (s2 m fun p r => yv j p r * s2 m fun q u => s j q u * ((1 - σ j) * rE ((co e) v) p r q u + 2 * rE ((co e) v) p q r u)) - s2 N fun p r => Fx j p r * s2 m fun q u => s j q u * ((1 - σ j) * rE ((co e) v) p r q u + 2 * rE ((co e) v) p q r u)
    rw [mem_range] at hj
    --> hj : j < J
    have d1 : ∀ p r, (s2 m fun q u => s j q u * ((1 - σ j) * rE (co e v) p r q u + 2 * rE (co e v) p q r u)) = (cf e (dj e m v (s j) (σ j)) p r).re := fun p r => by
      --> h : (gC m n W F (-4 * c - E) ((co e) v) + 8 * dot m (op1 m Kp Z + r✝) (rE ((co e) v)) + … - 4 * s4 m fun p q a b => op1 m Kp Z p q a b * Z p q a b + (2 * Z p q a b * r✝ p q a b + r✝ p q a b ^ 2 / k p)) - tcost m J s σ L ν τ ρ Γ ≤ En v - E * ‖L2 v‖ ^ 2 + η
      --> r1 : ∀ {x : ℕ → ℕ → ℕ → ℕ → ℝ}, Sym 1 x → dot m r✝ x = -dot m res x / 4
      --> r2 : (s4 m fun p q a b => op1 m Kp Z p q a b * Z p q a b + (2 * Z p q a b * r✝ p q a b + r✝ p q a b ^ 2 / k p)) = dot m (op1 m Kp Z) Z + 2 * dot m r✝ Z + …
      --> p r : ℕ  ⊢ (s2 m …) = (cf e (dj e m v (s j) (σ j)) p r).re
      simp [cf_dj, s2, rE]
    have d2 : ∀ p r, cf e (dj e m v (s j) (σ j)) r p = σ j * cf e (dj e m v (s j) (σ j)) p r := fun p r => by
      --> h : (gC m n W F (-4 * c - E) ((co e) v) + 8 * dot m (op1 m Kp Z + r✝) (rE ((co e) v)) + … - 4 * s4 m fun p q a b => op1 m Kp Z p q a b * Z p q a b + (2 * Z p q a b * r✝ p q a b + r✝ p q a b ^ 2 / k p)) - tcost m J s σ L ν τ ρ Γ ≤ En v - E * ‖L2 v‖ ^ 2 + η
      --> r1 : ∀ {x : ℕ → ℕ → ℕ → ℕ → ℝ}, Sym 1 x → dot m r✝ x = -dot m res x / 4
      --> r2 : (s4 m fun p q a b => op1 m Kp Z p q a b * Z p q a b + (2 * Z p q a b * r✝ p q a b + r✝ p q a b ^ 2 / k p)) = dot m (op1 m Kp Z) Z + 2 * dot m r✝ Z + …
      --> p r : ℕ  ⊢ cf e (dj e m v (s j) (σ j)) r p = ↑(σ j) * cf e (dj e m v (s j) (σ j)) p r
      simp only [cf_dj, s2, mul_add, sum_add_distrib]; congr 1
      --> ⊢ ∑ x ∈ range m, ∑ x_1 ∈ range m, ↑(s j x x_1) * ((1 - ↑(σ j)) * (co e) v r p x x_1) = ↑(σ j) * ∑ x ∈ range m, ∑ x_1 ∈ range m, ↑(s j x x_1) * ((1 - ↑(σ j)) * (co e) v p r x x_1)
      · sums; under; rw [sc.a]; /-> x✝² : x✝³ ∈ range m;  x✝ : x✝¹ ∈ range m  ⊢ ↑(s j x✝³ x✝¹) * ((1 - ↑(σ j)) * -(co e) v p r x✝³ x✝¹) = ↑(σ j) * (↑(s j x✝³ x✝¹) * ((1 - ↑(σ j)) * (co e) v p r x✝³ x✝¹)) -/ rcases sq_eq_one_iff.1 (hs.sg j hj) with h | h <;> simp [h]
      --> ⊢ ∑ x ∈ range m, ∑ x_1 ∈ range m, ↑(s j x x_1) * (2 * (co e) v r x p x_1) = ↑(σ j) * ∑ x ∈ range m, ∑ x_1 ∈ range m, ↑(s j x x_1) * (2 * (co e) v p x r x_1)
      · rw [sum_comm]; sums; refine s2_cg fun q a u b => ?_; rw [sc.f, hs.sy j hj q a u b]; push_cast; /-> q : ℕ;  a : q < m;  u : ℕ;  b : u < m  ⊢ ↑(σ j) * ↑(s j q u) * (2 * (1 * (co e) v p q r u)) = ↑(σ j) * (↑(s j q u) * (2 * (co e) v p q r u)) -/ ring
    simp only [d1]; generalize dj e m v (s j) (σ j) = d at d2
    --> d : ↥(H2 X2);  d2 : ∀ (p r : ℕ), cf e d r p = ↑(σ j) * cf e d p r
    --> ⊢ (inner ℂ (L2 (y j)) d).re - 2 * (inner ℂ (L2 (z j)) d).re = (s2 m fun p r => yv j p r * (cf e d p r).re) - s2 N fun p r => Fx j p r * (cf e d p r).re
    have H : ∀ f, HasSum (fun i : ℕ × ℕ => (conj (cf e f i.1 i.2) * cf e d i.1 i.2).re) (inner ℂ f d).re := fun f =>
      Complex.hasSum_re (by simpa only [pb_apply, cf, inner_conj_symm] using (pb e e).hasSum_inner_mul_inner f d)
    have K : ∀ m (x : R2), HasSum (fun i : ℕ × ℕ => (if i.1 < m ∧ i.2 < m then x i.1 i.2 else 0) * (cf e d i.1 i.2).re) (s2 m fun p r => x p r * (cf e d p r).re) := fun m x => by
      --> hK : KData e c m✝ J F Kp k z τ ρ;  hV : VData e m✝ J W y Γ;  k0 : ∀ p < m✝, 0 < k p
      --> hW : ∀ p < m✝, ∀ q < m✝, ∀ r < m✝, ∀ s < m✝, W r s p q = W p q r s
      --> hF : ∀ p < m✝, ∀ q < m✝, F q p = F p q;  hZ : Supp m✝ Z;  hs : Spect m✝ J s σ L ν
      --> hz : ∀ j < J, ∀ (p q : ℕ), … = ↑((if p < m✝ ∧ q < m✝ then yv j p q else 0) - …)
      --> hres : ∀ (x : ℕ → ℕ → ℕ → ℕ → ℝ), Sym 1 x → x 0 1 0 1 = 0 → dot m✝ (GZ m✝ W F (-4 * c - E) Z + 4 • op1 m✝ Kp Z + 2 • YS J yv s σ) x = dot m✝ res x + dot m✝ g x
      --> h : (gC m✝ n W F (-4 * c - E) ((co e) v) + 8 * dot m✝ (op1 m✝ Kp Z + r) (rE ((co e) v)) + 4 * ∑ j ∈ range J, ((inner ℂ (L2 (y j)) (dj e m✝ v (s j) (σ j))).re - 2 * (inner ℂ (L2 (z j)) (dj e m✝ v (s j) (σ j))).re) - 4 * s4 m✝ fun p q a b => op1 m✝ Kp Z p q a b * Z p q a b + …) - tcost m✝ J s σ L ν τ ρ Γ ≤ En v - E * ‖L2 v‖ ^ 2 + η
      --> l : m✝ ≤ n;  r1 : ∀ {x : ℕ → ℕ → ℕ → ℕ → ℝ}, Sym 1 x → dot m✝ r x = -dot m✝ res x / 4
      --> r2 : (s4 m✝ fun p q a b => op1 m✝ Kp Z p q a b * Z p q a b + …) = dot m✝ (op1 m✝ Kp Z) Z + 2 * dot m✝ r Z + (s4 m✝ …) / 4
      --> d1 : ∀ (p r : ℕ), (s2 m✝ …) = (cf e (dj e m✝ v (s j) (σ j)) p r).re;  x : R2
      --> ⊢ HasSum (fun i => (if i.1 < m ∧ i.2 < m then x i.1 i.2 else 0) * (cf e d i.1 i.2).re) (s2 m fun p r => x p r * (cf e d p r).re)
      rw [s2, ← sum_product', sum_congr rfl (g := fun i => (if i.1 < m ∧ i.2 < m then x i.1 i.2 else 0) * (cf e d i.1 i.2).re) fun i h => by rw [if_pos (by simpa using h)]]
      --> ⊢ HasSum … (∑ i ∈ range m ×ˢ range m, (if i.1 < m ∧ i.2 < m then x i.1 i.2 else 0) * (cf e d i.1 i.2).re)
      exact hasSum_sum_of_ne_finset_zero fun i h => by rw [if_neg (by simpa using h), zero_mul]
    rw [two_mul]
    --> ⊢ (inner ℂ (L2 (y j)) d).re - ((inner ℂ (L2 (z j)) d).re + (inner ℂ (L2 (z j)) d).re) = …
    refine ((H _).sub ((H _).add ((Equiv.prodComm ℕ ℕ).hasSum_iff.2 (H _)))).unique (((K m (yv j)).sub (K N (Fx j))).congr_fun fun ⟨p, q⟩ => ?_)
    --> x✝ : ℕ × ℕ;  p q : ℕ  ⊢ (long)
    simp only []; rw [← sub_mul, ← Complex.re_ofReal_mul, ← Complex.conj_ofReal, ← hz j hj]; simp [d2 p q]; ring
  have x := hres (rE (co e v) - Z) (sc.re.sub sZ) (by simp [rE, v0])
  --> x : dot m (GZ m W F (-4 * c - E) Z + 4 • op1 m Kp Z + 2 • YS J yv s σ) (rE ((co e) v) - Z) = dot m res (rE ((co e) v) - Z) + dot m g (rE ((co e) v) - Z)
  have e1 : rE (co e v - cx Z) = rE (co e v) - Z := by ext; /-> ⊢ rE ((co e) v - cx Z) x✝³ x✝² x✝¹ x✝ = (rE ((co e) v) - Z) x✝³ x✝² x✝¹ x✝ -/ simp [rE, cx]
  have e2 : iM (co e v - cx Z) = iM (co e v) := by ext; /-> ⊢ iM ((co e) v - cx Z) x✝³ x✝² x✝¹ x✝ = iM ((co e) v) x✝³ x✝² x✝¹ x✝ -/ simp [iM, cx]
  have e3 : ∀ A x : R4, (dot m A fun p q r s => 2 * x p q r s - Z p q r s) = 2 * dot m A x - dot m A Z := fun A x => by unfold dot; sums; under; /-> A x : R4;  x✝⁶ : x✝⁷ ∈ range m;  x✝⁴ : x✝⁵ ∈ range m;  x✝² : x✝³ ∈ range m;  x✝ : x✝¹ ∈ range m  ⊢ A x✝⁷ x✝⁵ x✝³ x✝¹ * (2 * x x✝⁷ x✝⁵ x✝³ x✝¹ - Z x✝⁷ x✝⁵ x✝³ x✝¹) = 2 * (A x✝⁷ x✝⁵ x✝³ x✝¹ * x x✝⁷ x✝⁵ x✝³ x✝¹) - A x✝⁷ x✝⁵ x✝³ x✝¹ * Z x✝⁷ x✝⁵ x✝³ x✝¹ -/ ring
  rw [sum_congr rfl t, sum_sub_distrib, ← dot_YS, r2, gC, gC, gform_shift l _ hW hF hZ (rE (co e v)), e1, e2, e3]
  simp only [dot_sub, dot_add, dot_smul, r1 sZ, r1 sc.re] at x ⊢; /-> x : dot m (GZ m W F (-4 * c - E) Z) (rE ((co e) v)) + 4 * dot m (op1 m Kp Z) (rE ((co e) v)) + 2 * dot m (YS J yv s σ) (rE ((co e) v)) - (dot m (GZ m W F (-4 * c - E) Z) Z + 4 * dot m (op1 m Kp Z) Z + 2 * dot m (YS J yv s σ) Z) = dot m res (rE ((co e) v)) - dot m res Z + (dot m g (rE ((co e) v)) - dot m g Z)  ⊢ (long) -/ linarith only [x]

end Q
end

noncomputable section
namespace Q
open SchwartzMap Filter Topology ComplexConjugate Finset

def xC (n : ℕ) (x : C4) : ℝ := nexc n (rE x) + nexc n (iM x)
def sC (n : ℕ) (x : C4) : ℝ := nsing n (rE x) + nsing n (iM x)
lemma nC_le {n} (h : 2 ≤ n) {σ : ℝ} (hσ : σ ^ 2 = 1) {x : C4} (a : Sym (σ : ℂ) x) (x0 : x 0 1 0 1 = 0) : nC n x ≤ xC n x ∧ sC n x ≤ xC n x ∧ 0 ≤ sC n x := by
  have r := nR_le h hσ a.re (by simp [rE, x0]); have i := nR_le h hσ a.im (by simp [iM, x0])
  --> r : nR n (rE x) ≤ nexc n (rE x) ∧ nsing n (rE x) ≤ nexc n (rE x) ∧ 0 ≤ nsing n (rE x)
  --> i : nR n (iM x) ≤ nexc n (iM x) ∧ nsing n (iM x) ≤ nexc n (iM x) ∧ 0 ≤ nsing n (iM x)
  exact ⟨nC_eq n x ▸ add_le_add r.1 i.1, add_le_add r.2.1 i.2.1, add_nonneg r.2.2 i.2.2⟩
/-- A tensor of double excitations outside the active space. -/
structure Tail (m N : ℕ) (Δ : R4) : Prop where
  sym : Sym 1 Δ
  supp : Supp N Δ
  act : ∀ p < m, ∀ q < m, ∀ r < m, ∀ s < m, Δ p q r s = 0
  dbl : ∀ p q r s, (4 - (dl p 0 + dl p 1) - (dl q 0 + dl q 1) - (dl r 0 + dl r 1) - (dl s 0 + dl s 1)) * Δ p q r s = 2 * Δ p q r s
/-- The primal and the dual bound for one side. -/
structure Side (e : HB) (m N : ℕ) (φ Z Δ : R4) (E α β l μ D P : ℝ) : Prop where
  sym : Sym 1 Z
  supp : Supp m Z
  tail : Tail m N Δ
  z : 0.485 ≤ Z 0 1 0 1 ∧ Z 0 1 0 1 ≤ 0.51
  perp : nR m Z - 4 * Z 0 1 0 1 ^ 2 + nR N Δ ≤ 0.049
  orth : |dot m φ Z - nR m φ| ≤ 0.00001
  dual : ∀ v ∈ SymS 1, co e v 0 1 0 1 = Z 0 1 0 1 → ∀ η > 0, ∀ᶠ n in atTop,
    α * xC n (co e v - cx Z) - β * sC n (co e v - cx Z) + 2 * l * dot m (src m φ) (rE (co e v) - Z) + 2 * μ * dot N Δ (rE (co e v)) + D ≤ En v - E * ‖L2 v‖ ^ 2 + η
  primal : ∃ X ∈ SymS 1, co e X = cx ((2 : ℝ) • φ - Z + Δ) ∧ En X - E * ‖L2 X‖ ^ 2 ≤ P
  Pb : P ≤ 1

variable {e : HB} {m N : ℕ} {φ : R4}
lemma co_le {v} (sv : v ∈ SymS 1) : 4 * ‖co e v 0 1 0 1‖ ^ 2 ≤ ‖L2 v‖ ^ 2 := by
  refine ge_of_tendsto (lim_norm e v) ?_
  --> ⊢ ∀ᶠ (c : ℕ) in atTop, 4 * ‖(co e) v 0 1 0 1‖ ^ 2 ≤ nC c ((co e) v)
  filter_upwards [eventually_ge_atTop 2] with n h
  --> n : ℕ;  h : 2 ≤ n  ⊢ 4 * ‖(co e) v 0 1 0 1‖ ^ 2 ≤ nC n ((co e) v)
  have a := (nR_pos ..).trans (perp h (co_sym e sv).re).le; have b := (nR_pos ..).trans (perp h (co_sym e sv).im).le
  --> a : 0 ≤ nR n (rE ((co e) v)) - 4 * rE ((co e) v) 0 1 0 1 ^ 2
  --> b : 0 ≤ nR n (iM ((co e) v)) - 4 * iM ((co e) v) 0 1 0 1 ^ 2
  rw [nC_eq, nrm2]; simp only [rE, iM] at a b; /-> a : 0 ≤ nR n (rE ((co e) v)) - 4 * ((co e) v 0 1 0 1).re ^ 2;  b : 0 ≤ nR n (iM ((co e) v)) - 4 * ((co e) v 0 1 0 1).im ^ 2  ⊢ 4 * (((co e) v 0 1 0 1).re ^ 2 + ((co e) v 0 1 0 1).im ^ 2) ≤ nR n (rE ((co e) v)) + nR n (iM ((co e) v)) -/ linarith

lemma side_ineq (m2 : 2 ≤ m) (mN : m ≤ N) (hφ : Ref m φ) {Z Δ E α β l a b D P} (h : Side e m N φ Z Δ E α β l (2 * a) D P) (ha : a ≤ α) (hb : a - b ≤ α - β)
    {E0 κ : ℝ} (hE : |E0 - E| ≤ κ) (κ1 : κ ≤ 0.01) (pos : ∀ v ∈ SymS 1, 0 ≤ En v - E0 * ‖L2 v‖ ^ 2) {ψ} (sψ : ψ ∈ SymS 1) {x : C4} (hx : co e ψ = cx φ + x) (x0 : x 0 1 0 1 = 0)
    (sm : En ψ - E0 * ‖L2 ψ‖ ^ 2 ≤ 1e-24) : ∀ᶠ n in atTop,
    4 * l * dot m (src m φ) (rE x) + (4 * a - 23 * κ) * xC n x - 4 * b * sC n x ≤ P - D + 2 * a * nR N Δ + 0.0104 * κ + 1e-8 := by
  obtain ⟨X, sX, cX, pX⟩ := h.primal
  --> X : S4;  sX : X ∈ SymS 1;  cX : (co e) X = cx (2 • φ - Z + Δ);  pX : En X - E * ‖L2 X‖ ^ 2 ≤ P
  have sx : Sym 1 x := by rw [show x = co e ψ - cx φ by simp [hx]]; /-> ⊢ Sym 1 ((co e) ψ - cx φ) -/ exact (co_sym e sψ).sub hφ.sym.cx
  have Δ0 := h.tail.act 0 (by omega) 1 (by omega) 0 (by omega) 1 (by omega)
  --> Δ0 : Δ 0 1 0 1 = 0
  have hB := hq_En.sub ((HQ.norm (L2 : S4 →ₗ[ℂ] _)).cmul E0)
  --> hB : HQ fun v => En v - E0 * ‖L2 v‖ ^ 2
  obtain ⟨w, hw⟩ := hB.expand ψ X
  --> w : ℝ
  --> hw : ∀ (a b : ℝ), En (↑a • ψ + ↑b • X) - E0 * ‖L2 (↑a • ψ + ↑b • X)‖ ^ 2 = a ^ 2 * (En ψ - E0 * ‖L2 ψ‖ ^ 2) + a * b * w + b ^ 2 * (En X - E0 * ‖L2 X‖ ^ 2)
  have mem : ∀ a b : ℝ, (a : ℂ) • ψ + (b : ℂ) • X ∈ SymS 1 := fun a b => add_mem (Submodule.smul_mem _ _ sψ) (Submodule.smul_mem _ _ sX)
  have w1 := (pos _ (mem 1 1e-12)).trans (hw _ _).le
  --> w1 : 0 ≤ 1 ^ 2 * (En ψ - E0 * ‖L2 ψ‖ ^ 2) + 1 * 1e-12 * w + 1e-12 ^ 2 * (En X - E0 * ‖L2 X‖ ^ 2)
  have w2 := hw 2 (-1)
  --> w2 : En (↑2 • ψ + ↑(-1) • X) - E0 * ‖L2 (↑2 • ψ + ↑(-1) • X)‖ ^ 2 = 2 ^ 2 * (En ψ - E0 * ‖L2 ψ‖ ^ 2) + 2 * -1 * w + (-1) ^ 2 * (En X - E0 * ‖L2 X‖ ^ 2)
  have sv := mem 2 (-1)
  --> sv : ↑2 • ψ + ↑(-1) • X ∈ SymS 1
  have cv : co e (((2 : ℝ) : ℂ) • ψ + ((-1 : ℝ) : ℂ) • X) = fun p q r s => Z p q r s + 2 * x p q r s - Δ p q r s := by
    simp only [map_add, map_smul, hx, cX]; ext; simp [cx]; /-> ⊢ 2 * ↑(φ x✝³ x✝² x✝¹ x✝) + 2 * x x✝³ x✝² x✝¹ x✝ + (-↑(Δ x✝³ x✝² x✝¹ x✝) + (↑(Z x✝³ x✝² x✝¹ x✝) - 2 * ↑(φ x✝³ x✝² x✝¹ x✝))) = ↑(Z x✝³ x✝² x✝¹ x✝) + 2 * x x✝³ x✝² x✝¹ x✝ - ↑(Δ x✝³ x✝² x✝¹ x✝) -/ ring
  generalize ((2 : ℝ) : ℂ) • ψ + ((-1 : ℝ) : ℂ) • X = v at w2 sv cv
  --> v : S4
  --> w2 : En v - E0 * ‖L2 v‖ ^ 2 = 2 ^ 2 * (En ψ - E0 * ‖L2 ψ‖ ^ 2) + 2 * -1 * w + (-1) ^ 2 * (En X - E0 * ‖L2 X‖ ^ 2)
  --> sv : v ∈ SymS 1;  cv : (co e) v = fun p q r s => ↑(Z p q r s) + 2 * x p q r s - ↑(Δ p q r s)
  have lim := (((lim_norm e v).sub (lim_norm e X)).const_mul (E0 - E)).sub ((lim_norm e X).const_mul (2e-12 * (E0 - E)))
  --> lim : Tendsto (fun x => (E0 - E) * (nC x ((co e) v) - nC x ((co e) X)) - 2e-12 * (E0 - E) * nC x ((co e) X)) atTop (𝓝 ((E0 - E) * (‖L2 v‖ ^ 2 - ‖L2 X‖ ^ 2) - 2e-12 * (E0 - E) * ‖L2 X‖ ^ 2))
  filter_upwards [h.dual v sv (by simp [cv, x0, Δ0]) 1e-10 (by norm_num), eventually_ge_atTop N, lim.eventually_const_le (sub_lt_self _ (show (0 : ℝ) < 1e-10 by norm_num))] with n d lN li
  --> n : ℕ
  --> d : α * xC n ((co e) v - cx Z) - β * sC n ((co e) v - cx Z) + 2 * l * dot m (src m φ) (rE ((co e) v) - Z) + 2 * (2 * a) * dot N Δ (rE ((co e) v)) + D ≤ En v - E * ‖L2 v‖ ^ 2 + 1e-10
  --> lN : N ≤ n
  --> li : (E0 - E) * (‖L2 v‖ ^ 2 - ‖L2 X‖ ^ 2) - 2e-12 * (E0 - E) * ‖L2 X‖ ^ 2 - 1e-10 ≤ (E0 - E) * (nC n ((co e) v) - nC n ((co e) X)) - 2e-12 * (E0 - E) * nC n ((co e) X)
  have lm := mN.trans lN
  --> lm : m ≤ n
  have n2 := m2.trans lm
  --> n2 : 2 ≤ n
  have sy : Sym 1 (co e v - cx Z) := (co_sym e sv).sub h.sym.cx
  obtain ⟨-, y1, y2⟩ := nC_le n2 (σ := 1) (by simp) sy (by simp [cv, x0, Δ0, cx])
  --> y1 : sC n ((co e) v - cx Z) ≤ xC n ((co e) v - cx Z);  y2 : 0 ≤ sC n ((co e) v - cx Z)
  obtain ⟨x1, -, -⟩ := nC_le n2 (σ := 1) (by simp) sx x0
  --> x1 : nC n x ≤ xC n x
  have sr := Sym.re (σ := 1) sx
  --> sr : Sym 1 (rE x)
  have e1 : xC n (co e v - cx Z) = 4 * xC n x - 8 * dot n Δ (rE x) + 2 * nR n Δ := by
    rw [xC, xC, nexc_eq n2 (one_pow 2) (Sym.re (σ := 1) sy), nexc_eq n2 (one_pow 2) (Sym.im (σ := 1) sy), nexc_eq n2 (one_pow 2) sr, nexc_eq n2 (one_pow 2) (Sym.im (σ := 1) sx), dot, nR]
    sums; refine s4_cg fun p _ q _ r _ s _ => ?_
    --> p : ℕ;  x✝³ : p < n;  q : ℕ;  x✝² : q < n;  r : ℕ;  x✝¹ : r < n;  s : ℕ;  x✝ : s < n  ⊢ (long)
    simp [rE, iM, cv, cx]; linear_combination (Δ p q r s - 4 * (x p q r s).re) * h.tail.dbl p q r s
  have e2 : sC n (co e v - cx Z) = 4 * sC n x := by
    have : ∀ p, Δ p 0 1 0 = 0 := fun p => by have := h.tail.dbl p 0 1 0; /-> p : ℕ;  this : (4 - (dl p 0 + dl p 1) - (dl 0 0 + dl 0 1) - (dl 1 0 + dl 1 1) - (dl 0 0 + dl 0 1)) * Δ p 0 1 0 = 2 * Δ p 0 1 0  ⊢ Δ p 0 1 0 = 0 -/ rcases p with _ | _ | p <;> norm_num [dl] at this <;> linarith
    simp only [sC, nsing, n1]; sums; under; simp [rE, iM, cv, cx, this]; /-> x✝ : x✝¹ ∈ range n  ⊢ 8 * (2 * (x x✝¹ 0 1 0).re) ^ 2 + 8 * (2 * (x x✝¹ 0 1 0).im) ^ 2 = 4 * (8 * (x x✝¹ 0 1 0).re ^ 2 + 8 * (x x✝¹ 0 1 0).im ^ 2) -/ ring
  have e3 : dot m (src m φ) (rE (co e v) - Z) = 2 * dot m (src m φ) (rE x) := by
    unfold dot; sums; refine s4_cg fun p a q b r c s d => ?_; simp [rE, cv, h.tail.act p a q b r c s d]; ring
  have z : ∀ {Y}, Supp m Y → ∀ p q r s, Δ p q r s * Y p q r s = 0 := fun hY p q r s => by
    --> hY : Supp m Y✝;  p q r s : ℕ  ⊢ Δ p q r s * Y✝ p q r s = 0
    by_cases k : p < m ∧ q < m ∧ r < m ∧ s < m
    --> k : p < m ∧ q < m ∧ r < m ∧ s < m
    · simp [h.tail.act p k.1 q k.2.1 r k.2.2.1 s k.2.2.2]
    --> k : ¬(p < m ∧ q < m ∧ r < m ∧ s < m)
    · simp [hY p q r s k]
  have e4 : dot N Δ (rE (co e v)) = 2 * dot n Δ (rE x) - nR n Δ := by
    rw [← dot_ext lN h.tail.supp]; unfold dot nR; sums; refine s4_cg fun p _ q _ r _ s _ => ?_; simp [rE, cv]; /-> p : ℕ;  x✝³ : p < n;  q : ℕ;  x✝² : q < n;  r : ℕ;  x✝¹ : r < n;  s : ℕ;  x✝ : s < n  ⊢ Δ p q r s * (Z p q r s + 2 * (x p q r s).re - Δ p q r s) = 2 * (Δ p q r s * (x p q r s).re) - Δ p q r s ^ 2 -/ linear_combination z h.supp p q r s
  have ne : ∀ {m Y}, m ≤ n → Supp m Y → nR n Y = nR m Y := fun l h => s4_sub l fun p q r s k => by simp [h p q r s k]
  have e5 : nC n (co e v) - nC n (co e X) = 4 * (dot n φ Z - nR n φ + dot n (Z - Δ) (rE x) + nC n x) := by
    simp only [nC, dot, nR, nrm2, cv, cX]; sums; refine s4_cg fun p _ q _ r _ s _ => ?_; simp [rE, cx]; /-> p : ℕ;  x✝³ : p < n;  q : ℕ;  x✝² : q < n;  r : ℕ;  x✝¹ : r < n;  s : ℕ;  x✝ : s < n  ⊢ (Z p q r s + 2 * (x p q r s).re - Δ p q r s) ^ 2 + (2 * (x p q r s).im) ^ 2 - (2 * φ p q r s - Z p q r s + Δ p q r s) ^ 2 = 4 * (φ p q r s * Z p q r s - φ p q r s ^ 2 + (Z p q r s - Δ p q r s) * (x p q r s).re + ((x p q r s).re ^ 2 + (x p q r s).im ^ 2)) -/ linear_combination -4 * z hφ.supp p q r s
  have e6 : nR n (Z - Δ) = nR n Z + nR n Δ := by
    unfold nR; sums; refine s4_cg fun p _ q _ r _ s _ => ?_; simp only [Pi.sub_apply]; /-> p : ℕ;  x✝³ : p < n;  q : ℕ;  x✝² : q < n;  r : ℕ;  x✝¹ : r < n;  s : ℕ;  x✝ : s < n  ⊢ (Z p q r s - Δ p q r s) ^ 2 = Z p q r s ^ 2 + Δ p q r s ^ 2 -/ linear_combination -2 * z h.supp p q r s
  have e7 : nC n (co e X) = 4 * nR n φ - 4 * dot n φ Z + nR n Z + nR n Δ := by
    simp only [nC, dot, nR, nrm2, cX]; sums; refine s4_cg fun p _ q _ r _ s _ => ?_; simp [cx]; /-> p : ℕ;  x✝³ : p < n;  q : ℕ;  x✝² : q < n;  r : ℕ;  x✝¹ : r < n;  s : ℕ;  x✝ : s < n  ⊢ (2 * φ p q r s - Z p q r s + Δ p q r s) ^ 2 = 4 * φ p q r s ^ 2 - 4 * (φ p q r s * Z p q r s) + Z p q r s ^ 2 + Δ p q r s ^ 2 -/ linear_combination 4 * z hφ.supp p q r s - 2 * z h.supp p q r s
  have dp := dot_perp n2 (h.sym.sub h.tail.sym) sr (by simp [rE, x0])
  --> dp : dot n (Z - Δ) (rE x) ^ 2 ≤ (nR n (Z - Δ) - 4 * (Z - Δ) 0 1 0 1 ^ 2) * nR n (rE x)
  simp only [e6, Pi.sub_apply, Δ0, sub_zero, ne lm h.supp, ne lm hφ.supp, ne lN h.tail.supp, dot_ext lm hφ.supp] at dp e1 e4 e5 e7
  --> dp : dot n (Z - Δ) (rE x) ^ 2 ≤ (nR m Z + nR N Δ - 4 * Z 0 1 0 1 ^ 2) * nR n (rE x)
  --> e1 : xC n ((co e) v - cx Z) = 4 * xC n x - 8 * dot n Δ (rE x) + 2 * nR N Δ
  --> e4 : dot N Δ (rE ((co e) v)) = 2 * dot n Δ (rE x) - nR N Δ
  --> e5 : nC n ((co e) v) - nC n ((co e) X) = 4 * (dot m φ Z - nR m φ + dot n (Z - Δ) (rE x) + nC n x)
  --> e7 : nC n ((co e) X) = 4 * nR m φ - 4 * dot m φ Z + nR m Z + nR N Δ
  have np := nC_pos n x
  --> np : 0 ≤ nC n x
  have dp := dp.trans (mul_le_mul (show _ ≤ (0.049 : ℝ) by linarith only [h.perp]) (show nR n (rE x) ≤ nC n x by linarith [nC_eq n x, nR_pos n (iM x)]) (nR_pos ..) (by norm_num))
  --> dp : dot n (Z - Δ) (rE x) ^ 2 ≤ 49e-3 * nC n x
  have dq := abs_le_of_sq_le_sq' (b := 0.00258 + 4.75 * nC n x) (dp.trans (by linarith [sq_nonneg (0.00258 - 4.75 * nC n x)])) (by positivity)
  --> dq : -(258e-5 + 4.75 * nC n x) ≤ dot n (Z - Δ) (rE x) ∧ dot n (Z - Δ) (rE x) ≤ 258e-5 + 4.75 * nC n x
  have o := abs_le.1 h.orth
  --> o : -1e-5 ≤ dot m φ Z - nR m φ ∧ dot m φ Z - nR m φ ≤ 1e-5
  have κ0 := (abs_nonneg _).trans hE
  --> κ0 : 0 ≤ κ
  have b1 : (E0 - E) * (nC n (co e v) - nC n (co e X)) ≤ κ * (0.0104 + 23 * xC n x) :=
    (le_abs_self _).trans (by rw [abs_mul]; /-> ⊢ |E0 - E| * |nC n ((co e) v) - nC n ((co e) X)| ≤ κ * (104e-4 + 23 * xC n x) -/ exact mul_le_mul hE (abs_le.2 ⟨by linarith [dq.1, o.1], by linarith [dq.2, o.2]⟩) (abs_nonneg _) κ0)
  have b2 : -(0.01 * 2) ≤ (E0 - E) * nC n (co e X) := by
    have : Z 0 1 0 1 ^ 2 ≤ 0.3 := by nlinarith only [h.z.1, h.z.2]
    exact (abs_le.1 (by rw [abs_mul, abs_of_nonneg (nC_pos ..)]; exact mul_le_mul (hE.trans κ1) (by linarith [o.1, h.perp]) (nC_pos ..) (by norm_num))).1
  have g : a * xC n (co e v - cx Z) - b * sC n (co e v - cx Z) ≤ α * xC n (co e v - cx Z) - β * sC n (co e v - cx Z) := by nlinarith only [y1, y2, ha, hb]
  rw [e3, e4] at d; nth_rw 1 [e1, e2] at g
  --> d : … + 2 * l * (2 * dot m (src m φ) (rE x)) + 2 * (2 * a) * (2 * dot n Δ (rE x) - nR N Δ) + D ≤ En v - E * ‖L2 v‖ ^ 2 + 1e-10
  --> g : a * (4 * xC n x - 8 * dot n Δ (rE x) + 2 * nR N Δ) - b * (4 * sC n x) ≤ …
  linarith only [d, g, b1, b2, li, w1, w2, sm, pX, h.Pb]

lemma UU_smul (n) (a : ℂ) (x : C4) : UU n (a • x) = (‖a‖ ^ 2) ^ 2 * UU n x := by
  have g : ∀ p r, G n (a • x) (a • x) p r = a * conj a * G n x x p r := fun p r => by unfold G; sums; under; simp; /-> p r : ℕ;  x✝⁴ : x✝⁵ ∈ range n;  x✝² : x✝³ ∈ range n;  x✝ : x✝¹ ∈ range n  ⊢ a * x p x✝⁵ x✝³ x✝¹ * ((starRingEnd ℂ) a * (starRingEnd ℂ) (x r x✝⁵ x✝³ x✝¹)) = a * (starRingEnd ℂ) a * (x p x✝⁵ x✝³ x✝¹ * (starRingEnd ℂ) (x r x✝⁵ x✝³ x✝¹)) -/ ring
  have c : nC n (a • x) = ‖a‖ ^ 2 * nC n x := by unfold nC; sums; under; /-> x✝⁶ : x✝⁷ ∈ range n;  x✝⁴ : x✝⁵ ∈ range n;  x✝² : x✝³ ∈ range n;  x✝ : x✝¹ ∈ range n  ⊢ ‖(a • x) x✝⁷ x✝⁵ x✝³ x✝¹‖ ^ 2 = ‖a‖ ^ 2 * ‖x x✝⁷ x✝⁵ x✝³ x✝¹‖ ^ 2 -/ simp [mul_pow]
  simp only [UU, g, c, norm_mul, Complex.norm_conj, mul_pow, s2, ← mul_sum]; /-> ⊢ 8 * ((‖a‖ ^ 2) ^ 2 * nC n x ^ 2) - 16 * (‖a‖ ^ 2 * ‖a‖ ^ 2 * ∑ i ∈ range n, ∑ i_1 ∈ range n, ‖G n x x i i_1‖ ^ 2) = (‖a‖ ^ 2) ^ 2 * (8 * nC n x ^ 2 - 16 * ∑ x_1 ∈ range n, ∑ x_2 ∈ range n, ‖G n x x x_1 x_2‖ ^ 2) -/ ring

theorem final (m2 : 2 ≤ m) (mN : m ≤ N) (hφ : Ref m φ) {E α β κ ε lo hi : ℝ} (Z Δ : ℕ → R4) (l a b D P α' β' : ℕ → ℝ)
    (h : ∀ s < 3, Side e m N φ (Z s) (Δ s) E (α' s) (β' s) (l s) (2 * a s) (D s) (P s) ∧ a s ≤ α' s ∧ a s - b s ≤ α' s - β' s)
    (gp : ∀ σ : ℝ, σ ^ 2 = 1 → ∀ v ∈ SymS σ, ∀ η > 0, ∀ᶠ n in atTop, α * xC n (co e v) - β * sC n (co e v) ≤ En v - E * ‖L2 v‖ ^ 2 + η)
    (h2 : α' 2 = α ∧ β' 2 = β) (R : ℕ → ℝ) (hR : ∀ s < 2, P s - D s + 2 * a s * nR N (Δ s) + 0.0104 * κ + 1e-8 ≤ R s ∧ 0 ≤ R s ∧ 0 ≤ b s)
    (c1 : 0 ≤ β ∧ 0.2 ≤ α - β ∧ 0 ≤ κ ∧ κ ≤ 0.01 ∧ 0 < ε ∧ l 2 = 0 ∧ a 2 = 0 ∧ P 2 ≤ 0.94 * κ ∧ -D 2 + 1e-8 ≤ 0.94 * κ ∧ 0 < l 0 ∧ l 1 < 0)
    (c2 : l 0 * R 1 - l 1 * R 0 < 0.0009 * (l 0 * (4 * (a 1 - b 1) - 23 * κ) - l 1 * (4 * (a 0 - b 0) - 23 * κ)))
    (c3 : 2 * l 0 * (4 + ε) ≤ 4 * a 0 - 23 * κ ∧ 2 * l 0 * (4 + ε - (3.59 - 0.2075 / ε)) ≤ 4 * (a 0 - b 0) - 23 * κ ∧ -1.44 * l 1 ≤ 4 * (a 1 - b 1) - 23 * κ)
    (c4 : 8 - tg m φ + (R 0 / (2 * l 0) + 0.000003) / 0.9939 + 1e-8 ≤ hi ∧ lo ≤ 8 - tg m φ - (R 1 / (-2 * l 1) + 0.000002) / 0.9878 - 1e-8) :
    Claim lo ∧ ¬Claim hi := by
  rw [show (0.9939 : ℝ) = 9939 / 10000 by norm_num, show (0.9878 : ℝ) = 9878 / 10000 by norm_num] at c4
  --> c4 : 8 - tg m φ + (R 0 / (2 * l 0) + 3e-6) / (9939 / 10000) + 1e-8 ≤ hi ∧ lo ≤ 8 - tg m φ - (R 1 / (-2 * l 1) + 2e-6) / (9878 / 10000) - 1e-8
  obtain ⟨β0, γ0, κ0, κ1, ε0, l2, a2, P2, D2, l0, l1⟩ := c1
  --> β0 : 0 ≤ β;  γ0 : 0.2 ≤ α - β;  κ0 : 0 ≤ κ;  κ1 : κ ≤ 1e-2;  ε0 : 0 < ε;  l2 : l 2 = 0;  a2 : a 2 = 0
  --> P2 : P 2 ≤ 0.94 * κ;  D2 : -D 2 + 1e-8 ≤ 0.94 * κ;  l0 : 0 < l 0;  l1 : l 1 < 0
  have gx : ∀ {n σ x}, 2 ≤ n → σ ^ 2 = (1 : ℝ) → Sym (σ : ℂ) x → x 0 1 0 1 = 0 → 0.2 * nC n x ≤ α * xC n x - β * sC n x := fun {n σ x} n2 hσ sx x0 => by
    --> n : ℕ;  σ : ℝ;  x : ℕ → ℕ → ℕ → ℕ → ℂ;  n2 : 2 ≤ n;  hσ : σ ^ 2 = 1;  sx : Sym (↑σ) x
    --> x0 : x 0 1 0 1 = 0  ⊢ 0.2 * nC n x ≤ α * xC n x - β * sC n x
    obtain ⟨u, v, w⟩ := nC_le n2 hσ sx x0; /-> u : nC n x ≤ xC n x;  v : sC n x ≤ xC n x;  w : 0 ≤ sC n x -/ nlinarith only [u, v, w, β0, γ0]
  have gap : ∀ σ : ℝ, σ ^ 2 = 1 → ∀ v ∈ SymS σ, co e v 0 1 0 1 = 0 → 0.2 * ‖L2 v‖ ^ 2 ≤ En v - E * ‖L2 v‖ ^ 2 := fun σ hσ v sv v0 =>
    le_of_forall_pos_le_add fun η hη => le_of_tendsto ((lim_norm e v).const_mul 0.2) (by
      --> σ : ℝ;  hσ : σ ^ 2 = 1;  v : S4;  sv : v ∈ SymS σ;  v0 : (co e) v 0 1 0 1 = 0;  η : ℝ;  hη : 0 < η
      --> ⊢ ∀ᶠ (c : ℕ) in atTop, 0.2 * nC c ((co e) v) ≤ En v - E * ‖L2 v‖ ^ 2 + η
      filter_upwards [gp σ hσ v sv η hη, eventually_ge_atTop 2] with n a n2 using (gx n2 hσ (co_sym e sv) v0).trans a)
  obtain ⟨E0, hE0⟩ : ∃ E0, MOL.groundEnergy = E0 + nuclearRepulsion nuclei := ⟨_, (sub_add_cancel _ _).symm⟩
  have bdd : BddBelow (MOL.energy '' {ψ | MOL.IsState ψ}) := ⟨-162 + nuclearRepulsion nuclei, by
    --> ⊢ -162 + nuclearRepulsion nuclei ∈ lowerBounds (MOL.energy '' {ψ | MOL.IsState ψ})
    rintro _ ⟨ψ, st, rfl⟩; obtain ⟨v, -, -, n, en⟩ := of_state st; /-> ψ : (Fin 4 → Space) → ℝ;  st : ψ ∈ {ψ | MOL.IsState ψ};  v : S4;  n : ‖L2 v‖ ^ 2 = 1;  en : MOL.energy ψ = En v + nuclearRepulsion nuclei  ⊢ -162 + nuclearRepulsion nuclei ≤ MOL.energy ψ -/ linarith [En_low v]⟩
  have pos : ∀ {σ}, ∀ v ∈ SymS σ, 0 ≤ En v - E0 * ‖L2 v‖ ^ 2 := fun v sv => sub_nonneg.2 (variational (fun ψ st => hE0 ▸ csInf_le bdd ⟨ψ, st, rfl⟩) sv.1)
  have S := (h 2 (by omega)).1
  --> S : Side e m N φ (Z 2) (Δ 2) E (α' 2) (β' 2) (l 2) (2 * a 2) (D 2) (P 2)
  obtain ⟨X, sX, cX, pX⟩ := S.primal
  --> X : S4;  sX : X ∈ SymS 1;  cX : (co e) X = cx (2 • φ - Z 2 + Δ 2);  pX : En X - E * ‖L2 X‖ ^ 2 ≤ P 2
  have X0 : 0.485 ≤ ‖co e X 0 1 0 1‖ := le_trans (by
    --> ⊢ 0.485 ≤ ((co e) X 0 1 0 1).re
    simp [cX, cx, S.tail.act 0 (by omega) 1 (by omega) 0 (by omega) 1 (by omega)]; linarith [S.z.2, hφ.z]) (Complex.re_le_norm _)
  have nX : 0.94 ≤ ‖L2 X‖ ^ 2 := by nlinarith only [co_le (e := e) sX, X0]
  have up : ∀ A, A * ‖L2 X‖ ^ 2 ≤ En X → A - E ≤ κ := fun A hA => by by_contra! k; /-> A : ℝ;  hA : A * ‖L2 X‖ ^ 2 ≤ En X;  k : κ < A - E  ⊢ False -/ nlinarith only [k, hA, pX, P2, nX, κ0]
  have Eu := up E0 (sub_nonneg.1 (pos X sX))
  --> Eu : E0 - E ≤ κ
  have ne : (MOL.energy '' {ψ | MOL.IsState ψ}).Nonempty := by
    by_contra k; /-> k : ¬(MOL.energy '' {ψ | MOL.IsState ψ}).Nonempty  ⊢ False -/ linarith [up (E + 1) (variational (fun ψ st => (k ⟨_, ψ, st, rfl⟩).elim) sX.1)]
  suffices ∃ δ > 0, ∀ ψ, MOL.IsState ψ → MOL.energy ψ ≤ MOL.groundEnergy + δ → lo ≤ unpaired ψ ∧ unpaired ψ ≤ hi - 1e-9 by
    --> this : ∃ δ > 0, ∀ (ψ : (Fin 4 → Space) → ℝ), MOL.IsState ψ → MOL.energy ψ ≤ MOL.groundEnergy + δ → lo ≤ unpaired ψ ∧ unpaired ψ ≤ hi - 1e-9
    obtain ⟨δ, δ0, H⟩ := this
    --> δ : ℝ;  δ0 : δ > 0
    --> H : ∀ (ψ : (Fin 4 → Space) → ℝ), MOL.IsState ψ → MOL.energy ψ ≤ MOL.groundEnergy + δ → lo ≤ unpaired ψ ∧ unpaired ψ ≤ hi - 1e-9
    have m : lo ∈ {a | ∃ ε > 0, ∀ ψ, MOL.IsState ψ → MOL.energy ψ ≤ MOL.groundEnergy + ε → a ≤ unpaired ψ} := ⟨δ, δ0, fun ψ a b => (H ψ a b).1⟩
    have u : ∀ x ∈ {a | ∃ ε > 0, ∀ ψ, MOL.IsState ψ → MOL.energy ψ ≤ MOL.groundEnergy + ε → a ≤ unpaired ψ}, x ≤ hi - 1e-9 := fun x ⟨η, η0, k⟩ => by
      --> x : ℝ
      --> x✝ : x ∈ {a | ∃ ε > 0, ∀ (ψ : (Fin 4 → Space) → ℝ), MOL.IsState ψ → MOL.energy ψ ≤ MOL.groundEnergy + ε → a ≤ unpaired ψ}
      --> η : ℝ;  η0 : η > 0
      --> k : ∀ (ψ : (Fin 4 → Space) → ℝ), MOL.IsState ψ → MOL.energy ψ ≤ MOL.groundEnergy + η → x ≤ unpaired ψ
      --> ⊢ x ≤ hi - 1e-9
      obtain ⟨_, ⟨ψ, st, rfl⟩, lt⟩ := Real.lt_sInf_add_pos ne (lt_min δ0 η0)
      --> ψ : (Fin 4 → Space) → ℝ;  st : ψ ∈ {ψ | MOL.IsState ψ}
      --> lt : MOL.energy ψ < sInf (MOL.energy '' {ψ | MOL.IsState ψ}) + min δ η
      exact (k ψ st (lt.le.trans (add_le_add le_rfl (min_le_right _ _)))).trans (H ψ st (lt.le.trans (add_le_add le_rfl (min_le_left _ _)))).2
    exact ⟨le_csSup ⟨_, u⟩ m, fun k => by linarith [le_trans k (csSup_le ⟨_, m⟩ u)]⟩
  refine ⟨1e-26 / ‖L2 X‖ ^ 2, div_pos (by norm_num) (by linarith), fun ψ st en => ?_⟩
  --> ψ : (Fin 4 → Space) → ℝ;  st : MOL.IsState ψ
  --> en : MOL.energy ψ ≤ MOL.groundEnergy + 1e-26 / ‖L2 X‖ ^ 2
  obtain ⟨v, hv, av, n1, ev⟩ := of_state st
  --> v : S4;  hv : ∀ (x : X4), v x = ↑(ψ x);  av : Anti v;  n1 : ‖L2 v‖ ^ 2 = 1
  --> ev : MOL.energy ψ = En v + nuclearRepulsion nuclei
  have hn := HQ.norm (L2 : S4 →ₗ[ℂ] _)
  --> hn : HQ fun v => ‖L2 v‖ ^ 2
  have hB := hq_En.sub (hn.cmul E0)
  --> hB : HQ fun v => En v - E0 * ‖L2 v‖ ^ 2
  have δ1 : 1e-26 / ‖L2 X‖ ^ 2 * ‖L2 X‖ ^ 2 = 1e-26 := div_mul_cancel₀ _ (by linarith)
  generalize 1e-26 / ‖L2 X‖ ^ 2 = δ at en δ1
  --> δ : ℝ;  en : MOL.energy ψ ≤ MOL.groundEnergy + δ;  δ1 : δ * ‖L2 X‖ ^ 2 = 1e-26
  have δ2 : δ ≤ 2e-26 := by nlinarith only [δ1, nX]
  have sp : ∀ σ : ℝ, σ ^ 2 = 1 → ((1 / 2 : ℝ) : ℂ) • v + ((σ / 2 : ℝ) : ℂ) • pm fl v ∈ SymS σ := fun σ hσ => by
    --> σ : ℝ;  hσ : σ ^ 2 = 1  ⊢ ↑(1 / 2) • v + ↑(σ / 2) • (pm fl) v ∈ SymS σ
    have p : Equiv.swap 0 1 * fl = fl * Equiv.swap 2 3 ∧ Equiv.swap 2 3 * fl = fl * Equiv.swap 0 1 ∧ fl * fl = 1 := by decide
    refine ⟨⟨?_, ?_⟩, ?_⟩ <;> simp only [map_add, map_smul, pm_pm, p] <;> simp only [← pm_pm, av.1, av.2, map_neg, pm_one]
    --> ⊢ ↑(1 / 2) • -v + ↑(σ / 2) • -(pm fl) v = -(↑(1 / 2) • v + ↑(σ / 2) • (pm fl) v)
    · module
    --> ⊢ ↑(1 / 2) • -v + ↑(σ / 2) • -(pm fl) v = -(↑(1 / 2) • v + ↑(σ / 2) • (pm fl) v)
    · module
    --> ⊢ ↑(1 / 2) • (pm fl) v + ↑(σ / 2) • v = ↑σ • (↑(1 / 2) • v + ↑(σ / 2) • (pm fl) v)
    · rcases sq_eq_one_iff.1 hσ with rfl | rfl <;> push_cast <;> module
  obtain ⟨w, u, sw, su, vw, n2, b2⟩ : ∃ w u, w ∈ SymS 1 ∧ u ∈ SymS (-1) ∧ v - w = u ∧ ‖L2 w‖ ^ 2 + ‖L2 u‖ ^ 2 = 1 ∧ En w + En u = En v := by
    refine ⟨_, _, sp 1 (by simp), sp (-1) (by simp), by push_cast; module, ?_, ?_⟩
    --> ⊢ ‖L2 (↑(1 / 2) • v + ↑(1 / 2) • (pm fl) v)‖ ^ 2 + ‖L2 (↑(1 / 2) • v + ↑(-1 / 2) • (pm fl) v)‖ ^ 2 = 1
    · obtain ⟨k, hk⟩ := hn.expand v (pm fl v); rw [hk, hk, norm_cmp (mpe _), n1]; /-> k : ℝ;  hk : ∀ (a b : ℝ), ‖L2 (↑a • v + ↑b • (pm fl) v)‖ ^ 2 = a ^ 2 * ‖L2 v‖ ^ 2 + a * b * k + b ^ 2 * ‖L2 ((pm fl) v)‖ ^ 2  ⊢ (1 / 2) ^ 2 * 1 + 1 / 2 * (1 / 2) * k + (1 / 2) ^ 2 * 1 + ((1 / 2) ^ 2 * 1 + 1 / 2 * (-1 / 2) * k + (-1 / 2) ^ 2 * 1) = 1 -/ ring
    --> ⊢ En (↑(1 / 2) • v + ↑(1 / 2) • (pm fl) v) + En (↑(1 / 2) • v + ↑(-1 / 2) • (pm fl) v) = En v
    · have : En (pm fl v) = En v := by
        have a := fun i => Eh_pm fl (fl i) v; have b := fun i j => Ev_pm fl (fl i) (fl j) v
        --> h : ∀ s < 3, Side e m N φ (Z s) (Δ s) E (α' s) (β' s) (l s) (2 * a✝ s) (D s) (P s) ∧ a✝ s ≤ α' s ∧ a✝ s - b✝ s ≤ α' s - β' s
        --> hR : ∀ s < 2, P s - D s + 2 * a✝ s * nR N (Δ s) + 104e-4 * κ + 1e-8 ≤ R s ∧ 0 ≤ R s ∧ 0 ≤ b✝ s
        --> c2 : l 0 * R 1 - l 1 * R 0 < 9e-4 * (l 0 * (4 * (a✝ 1 - b✝ 1) - 23 * κ) - l 1 * (4 * (a✝ 0 - b✝ 0) - 23 * κ))
        --> c3 : 2 * l 0 * (4 + ε) ≤ 4 * a✝ 0 - 23 * κ ∧ … ≤ 4 * (a✝ 0 - b✝ 0) - 23 * κ ∧ -1.44 * l 1 ≤ 4 * (a✝ 1 - b✝ 1) - 23 * κ
        --> a2 : a✝ 2 = 0;  S : Side e m N φ (Z 2) (Δ 2) E (α' 2) (β' 2) (l 2) (2 * a✝ 2) (D 2) (P 2)
        --> a : ∀ (i : Fin 4), Eh (fl (fl i)) ((pm fl) v) = Eh (fl i) v
        --> b : ∀ (i j : Fin 4), Ev (fl (fl i)) (fl (fl j)) ((pm fl) v) = Ev (fl i) (fl j) v
        simp only [show ∀ i, fl (fl i) = i by decide] at a b
        --> a : ∀ (i : Fin 4), Eh i ((pm fl) v) = Eh (fl i) v
        --> b : ∀ (i j : Fin 4), Ev i j ((pm fl) v) = Ev (fl i) (fl j) v
        have c : ∀ i j, Ev i j v = Ev j i v := fun i j => by unfold Ev; congr 2; ext x; rw [norm_sub_rev]
        have : Iio (0 : Fin 4) = ∅ ∧ Iio (1 : Fin 4) = {0} ∧ Iio (2 : Fin 4) = {0, 1} ∧ Iio (3 : Fin 4) = {0, 1, 2} := by decide
        simp only [En, Fin.sum_univ_four, this, a, b]; simp; /-> ⊢ Eh 2 v + (Eh 3 v + Ev 3 2 v) + (Eh 0 v + (Ev 0 2 v + Ev 0 3 v)) + (Eh 1 v + (Ev 1 2 v + (Ev 1 3 v + Ev 1 0 v))) = Eh 0 v + (Eh 1 v + Ev 1 0 v) + (Eh 2 v + (Ev 2 0 v + Ev 2 1 v)) + (Eh 3 v + (Ev 3 0 v + (Ev 3 1 v + Ev 3 2 v))) -/ linarith only [c 0 2, c 0 3, c 1 2, c 1 3]
      obtain ⟨k, hk⟩ := hq_En.expand v (pm fl v); rw [hk, hk, this]; /-> k : ℝ;  hk : ∀ (a b : ℝ), En (↑a • v + ↑b • (pm fl) v) = a ^ 2 * En v + a * b * k + b ^ 2 * En ((pm fl) v)  ⊢ (1 / 2) ^ 2 * En v + 1 / 2 * (1 / 2) * k + (1 / 2) ^ 2 * En v + ((1 / 2) ^ 2 * En v + 1 / 2 * (-1 / 2) * k + (-1 / 2) ^ 2 * En v) = En v -/ ring
  have n3 : En w - E0 * ‖L2 w‖ ^ 2 + (En u - E0 * ‖L2 u‖ ^ 2) ≤ δ := by linarith only [b2, congrArg (E0 * ·) n2, en, ev, hE0]
  have gap' : ∀ σ : ℝ, σ ^ 2 = 1 → ∀ v ∈ SymS σ, co e v 0 1 0 1 = 0 → 0.19 * ‖L2 v‖ ^ 2 ≤ En v - E0 * ‖L2 v‖ ^ 2 := fun σ a v b c => by
    --> h : ∀ s < 3, Side e m N φ (Z s) (Δ s) E (α' s) (β' s) (l s) (2 * a✝ s) (D s) (P s) ∧ a✝ s ≤ α' s ∧ a✝ s - b✝ s ≤ α' s - β' s
    --> hR : ∀ s < 2, P s - D s + 2 * a✝ s * nR N (Δ s) + 104e-4 * κ + 1e-8 ≤ R s ∧ 0 ≤ R s ∧ 0 ≤ b✝ s
    --> c2 : l 0 * R 1 - l 1 * R 0 < 9e-4 * (l 0 * (4 * (a✝ 1 - b✝ 1) - 23 * κ) - l 1 * (4 * (a✝ 0 - b✝ 0) - 23 * κ))
    --> c3 : 2 * l 0 * (4 + ε) ≤ 4 * a✝ 0 - 23 * κ ∧ … ≤ 4 * (a✝ 0 - b✝ 0) - 23 * κ ∧ -1.44 * l 1 ≤ 4 * (a✝ 1 - b✝ 1) - 23 * κ
    --> a2 : a✝ 2 = 0;  S : Side e m N φ (Z 2) (Δ 2) E (α' 2) (β' 2) (l 2) (2 * a✝ 2) (D 2) (P 2)
    --> hv : ∀ (x : X4), v✝ x = ↑(ψ x);  av : Anti v✝;  n1 : ‖L2 v✝‖ ^ 2 = 1
    --> ev : MOL.energy ψ = En v✝ + nuclearRepulsion nuclei
    --> sp : ∀ (σ : ℝ), σ ^ 2 = 1 → ↑(1 / 2) • v✝ + ↑(σ / 2) • (pm fl) v✝ ∈ SymS σ;  vw : v✝ - w = u
    --> b2 : En w + En u = En v✝;  σ : ℝ;  a : σ ^ 2 = 1;  b : v ∈ SymS σ;  c : (co e) v 0 1 0 1 = 0
    --> ⊢ 0.19 * ‖L2 v‖ ^ 2 ≤ En v - E0 * ‖L2 v‖ ^ 2
    linarith only [gap σ a v b c, mul_le_mul_of_nonneg_right (Eu.trans κ1) (sq_nonneg ‖L2 v‖)]
  have nu : ‖L2 u‖ ^ 2 ≤ 1e-12 ^ 2 := by
    have := gap' (-1) (by simp) u su (by have := (co_sym e su).f 0 1 0 1; push_cast at this; /-> this : (co e) u 0 1 0 1 = -1 * (co e) u 0 1 0 1  ⊢ (co e) u 0 1 0 1 = 0 -/ linear_combination this / 2)
    --> this : 0.19 * ‖L2 u‖ ^ 2 ≤ En u - E0 * ‖L2 u‖ ^ 2
    linarith only [this, n3, pos w sw, δ2]
  have bw : En w - E0 * ‖L2 w‖ ^ 2 ≤ δ := by linarith only [n3, pos u su]
  have El0 : E - 1 ≤ E0 ∨ E0 < E - 1 := le_or_gt _ _
  have w0 : co e w 0 1 0 1 ≠ 0 := fun k => by linarith only [gap' 1 (by simp) w sw k, bw, δ2, nu, n2]
  have El : -κ - 1e-25 ≤ E0 - E - 1e-9 / ‖L2 ((Z 2 0 1 0 1 / co e w 0 1 0 1) • w)‖ ^ 2 ∧ 0.94 ≤ ‖L2 ((Z 2 0 1 0 1 / co e w 0 1 0 1) • w)‖ ^ 2 := by
    have c : co e ((Z 2 0 1 0 1 / co e w 0 1 0 1) • w) 0 1 0 1 = Z 2 0 1 0 1 := by simp [w0]
    generalize Z 2 0 1 0 1 / co e w 0 1 0 1 = t at c
    --> t : ℂ;  c : (co e) (t • w) 0 1 0 1 = ↑(Z 2 0 1 0 1)
    --> ⊢ -κ - 1e-25 ≤ E0 - E - 1e-9 / ‖L2 (t • w)‖ ^ 2 ∧ 0.94 ≤ ‖L2 (t • w)‖ ^ 2
    have sv := Submodule.smul_mem _ t sw
    --> sv : t • w ∈ SymS 1
    obtain ⟨n, d, k⟩ := ((S.dual _ sv c 1e-9 (by norm_num)).and (eventually_ge_atTop 2)).exists
    --> n : ℕ
    --> d : α' 2 * xC n ((co e) (t • w) - cx (Z 2)) - β' 2 * sC n ((co e) (t • w) - cx (Z 2)) + 2 * l 2 * dot m (src m φ) (rE ((co e) (t • w)) - Z 2) + 2 * (2 * a 2) * dot N (Δ 2) (rE ((co e) (t • w))) + D 2 ≤ En (t • w) - E * ‖L2 (t • w)‖ ^ 2 + 1e-9
    --> k : 2 ≤ n
    have g := gx k (one_pow 2) ((co_sym e sv).sub S.sym.cx) (by simp only [Pi.sub_apply, c, cx, sub_self])
    --> g : 0.2 * nC n ((co e) (t • w) - cx (Z 2)) ≤ α * xC n ((co e) (t • w) - cx (Z 2)) - β * sC n ((co e) (t • w) - cx (Z 2))
    have nz := co_le (e := e) sv
    --> nz : 4 * ‖(co e) (t • w) 0 1 0 1‖ ^ 2 ≤ ‖L2 (t • w)‖ ^ 2
    rw [c, Complex.norm_real, Real.norm_eq_abs, sq_abs] at nz
    --> nz : 4 * Z 2 0 1 0 1 ^ 2 ≤ ‖L2 (t • w)‖ ^ 2
    have nz : 0.94 ≤ ‖L2 (t • w)‖ ^ 2 := by nlinarith only [nz, S.z.1]
    have b : En (t • w) - E0 * ‖L2 (t • w)‖ ^ 2 ≤ 1e-25 * ‖L2 (t • w)‖ ^ 2 := by
      rw [hB.smul, hn.smul, mul_left_comm 1e-25]; gcongr; /-> ⊢ En w - E0 * ‖L2 w‖ ^ 2 ≤ 1e-25 * ‖L2 w‖ ^ 2 -/ linarith only [bw, δ2, nu, n2]
    rw [l2, a2, h2.1, h2.2] at d
    --> d : α * xC n ((co e) (t • w) - cx (Z 2)) - β * sC n ((co e) (t • w) - cx (Z 2)) + 2 * 0 * … + 2 * (2 * 0) * dot N (Δ 2) (rE ((co e) (t • w))) + D 2 ≤ …
    refine ⟨le_sub_comm.1 ((div_le_iff₀ (by linarith only [nz])).2 ?_), nz⟩
    --> ⊢ 1e-9 ≤ (E0 - E - (-κ - 1e-25)) * ‖L2 (t • w)‖ ^ 2
    linarith only [d, g, nC_pos n (co e (t • w) - cx (Z 2)), b, D2, mul_le_mul_of_nonneg_left nz κ0]
  have El1 : E - E0 ≤ 0.011 := by linarith only [El.1, κ1, show 0 ≤ 1e-9 / ‖L2 ((Z 2 0 1 0 1 / co e w 0 1 0 1) • w)‖ ^ 2 by positivity]
  have nX2 : ‖L2 X‖ ^ 2 ≤ 20 := by
    refine le_of_tendsto (lim_norm e X) ?_
    --> ⊢ ∀ᶠ (c : ℕ) in atTop, nC c ((co e) X) ≤ 20
    filter_upwards [eventually_ge_atTop N] with n lN
    --> n : ℕ;  lN : N ≤ n  ⊢ nC n ((co e) X) ≤ 20
    have ne : ∀ {m Y}, m ≤ n → Supp m Y → nR n Y = nR m Y := fun l h => s4_sub l fun p q r s k => by simp [h p q r s k]
    have : nC n (co e X) ≤ 12 * nR n φ + 3 * nR n (Z 2) + 3 * nR n (Δ 2) := by
      simp only [nC, nR, nrm2, cX]; sums; refine s4_le fun p q r s => ?_; simp [cx]
      --> p q r s : ℕ
      --> ⊢ (2 * φ p q r s - Z 2 p q r s + Δ 2 p q r s) ^ 2 ≤ 12 * φ p q r s ^ 2 + 3 * Z 2 p q r s ^ 2 + 3 * Δ 2 p q r s ^ 2
      linarith only [sq_nonneg (2 * φ p q r s + Z 2 p q r s), sq_nonneg (2 * φ p q r s - Δ 2 p q r s), sq_nonneg (Z 2 p q r s + Δ 2 p q r s)]
    rw [ne (mN.trans lN) hφ.supp, ne (mN.trans lN) S.supp, ne lN S.tail.supp] at this
    --> this : nC n ((co e) X) ≤ 12 * nR m φ + 3 * nR m (Z 2) + 3 * nR N (Δ 2)
    nlinarith only [this, S.perp, S.z.1, S.z.2, (abs_le.1 hφ.nrm).2]
  have big : 0.004 ≤ ‖co e w 0 1 0 1‖ ^ 2 := by
    obtain ⟨t, ht⟩ : ∃ t, co e w 0 1 0 1 = t * co e X 0 1 0 1 := ⟨_, (div_mul_cancel₀ _ (norm_pos_iff.1 (by linarith only [X0]))).symm⟩
    have st := Submodule.smul_mem _ t sX
    --> st : t • X ∈ SymS 1
    have mem : ∀ a b : ℝ, (a : ℂ) • w + (b : ℂ) • t • X ∈ SymS 1 := fun a b => add_mem (Submodule.smul_mem _ _ sw) (Submodule.smul_mem _ _ st)
    obtain ⟨k, hk⟩ := hB.expand w (t • X); obtain ⟨j, hj⟩ := hn.expand w (t • X)
    --> k : ℝ
    --> hk : ∀ (a b : ℝ), En (↑a • w + ↑b • t • X) - E0 * ‖L2 (↑a • w + ↑b • t • X)‖ ^ 2 = a ^ 2 * (En w - E0 * ‖L2 w‖ ^ 2) + a * b * k + b ^ 2 * (En (t • X) - E0 * ‖L2 (t • X)‖ ^ 2)
    --> j : ℝ
    --> hj : ∀ (a b : ℝ), ‖L2 (↑a • w + ↑b • t • X)‖ ^ 2 = a ^ 2 * ‖L2 w‖ ^ 2 + a * b * j + b ^ 2 * ‖L2 (t • X)‖ ^ 2
    have g := gap' 1 (by simp) _ (mem 1 (-1)) (by simp [ht])
    --> g : 0.19 * ‖L2 (↑1 • w + ↑(-1) • t • X)‖ ^ 2 ≤ En (↑1 • w + ↑(-1) • t • X) - E0 * ‖L2 (↑1 • w + ↑(-1) • t • X)‖ ^ 2
    have p := pos _ (mem 1 1)
    --> p : 0 ≤ En (↑1 • w + ↑1 • t • X) - E0 * ‖L2 (↑1 • w + ↑1 • t • X)‖ ^ 2
    have q := (sq_nonneg _).trans (hj 1 (-2)).le
    --> q : 0 ≤ 1 ^ 2 * ‖L2 w‖ ^ 2 + 1 * -2 * j + (-2) ^ 2 * ‖L2 (t • X)‖ ^ 2
    rw [hk, hB.smul] at g p; rw [hj, hn.smul] at g; rw [hn.smul] at q
    --> g : 0.19 * (1 ^ 2 * ‖L2 w‖ ^ 2 + 1 * -1 * j + (-1) ^ 2 * (‖t‖ ^ 2 * ‖L2 X‖ ^ 2)) ≤ 1 ^ 2 * (En w - E0 * ‖L2 w‖ ^ 2) + 1 * -1 * k + (-1) ^ 2 * (‖t‖ ^ 2 * (En X - E0 * ‖L2 X‖ ^ 2))
    --> p : 0 ≤ 1 ^ 2 * (En w - E0 * ‖L2 w‖ ^ 2) + 1 * 1 * k + 1 ^ 2 * (‖t‖ ^ 2 * (En X - E0 * ‖L2 X‖ ^ 2))
    --> q : 0 ≤ 1 ^ 2 * ‖L2 w‖ ^ 2 + 1 * -2 * j + (-2) ^ 2 * (‖t‖ ^ 2 * ‖L2 X‖ ^ 2)
    have bX : En X - E0 * ‖L2 X‖ ^ 2 ≤ 0.25 := by nlinarith only [pX, P2, κ1, El1, nX, nX2]
    have : 0.02 ≤ ‖t‖ ^ 2 := by linarith only [g, p, q, bw, δ2, nu, n2, mul_le_mul_of_nonneg_left bX (sq_nonneg ‖t‖), mul_le_mul_of_nonneg_left nX2 (sq_nonneg ‖t‖)]
    rw [ht, norm_mul, mul_pow]; /-> ⊢ 4e-3 ≤ ‖t‖ ^ 2 * ‖(co e) X 0 1 0 1‖ ^ 2 -/ exact le_trans (by norm_num) (mul_le_mul this (pow_le_pow_left₀ (by norm_num) X0 2) (by norm_num) (sq_nonneg _))
  have sc : ∀ z : ℝ, z ^ 2 ≤ 0.3 → ‖z / co e w 0 1 0 1‖ ^ 2 ≤ 75 := fun z hz => by
    --> z : ℝ;  hz : z ^ 2 ≤ 0.3  ⊢ ‖↑z / (co e) w 0 1 0 1‖ ^ 2 ≤ 75
    rw [norm_div, div_pow, div_le_iff₀ (by linarith only [big]), Complex.norm_real, Real.norm_eq_abs, sq_abs]; /-> ⊢ z ^ 2 ≤ 75 * ‖(co e) w 0 1 0 1‖ ^ 2 -/ linarith only [hz, big]
  have hE : |E0 - E| ≤ κ := by
    have a := mul_le_mul (sc (Z 2 0 1 0 1) (by nlinarith only [S.z.1, S.z.2])) (show ‖L2 w‖ ^ 2 ≤ 1 by linarith only [n2, sq_nonneg ‖L2 u‖]) (sq_nonneg _) (by norm_num)
    --> h : ∀ s < 3, Side e m N φ (Z s) (Δ s) E (α' s) (β' s) (l s) (2 * a✝ s) (D s) (P s) ∧ a✝ s ≤ α' s ∧ a✝ s - b s ≤ α' s - β' s
    --> hR : ∀ s < 2, P s - D s + 2 * a✝ s * nR N (Δ s) + 104e-4 * κ + 1e-8 ≤ R s ∧ 0 ≤ R s ∧ 0 ≤ b s
    --> c2 : l 0 * R 1 - l 1 * R 0 < 9e-4 * (l 0 * (4 * (a✝ 1 - b 1) - 23 * κ) - l 1 * (4 * (a✝ 0 - b 0) - 23 * κ))
    --> c3 : 2 * l 0 * (4 + ε) ≤ 4 * a✝ 0 - 23 * κ ∧ … ≤ 4 * (a✝ 0 - b 0) - 23 * κ ∧ -1.44 * l 1 ≤ 4 * (a✝ 1 - b 1) - 23 * κ
    --> a2 : a✝ 2 = 0;  S : Side e m N φ (Z 2) (Δ 2) E (α' 2) (β' 2) (l 2) (2 * a✝ 2) (D 2) (P 2)
    --> a : ‖↑(Z 2 0 1 0 1) / (co e) w 0 1 0 1‖ ^ 2 * ‖L2 w‖ ^ 2 ≤ 75 * 1
    rw [← hn.smul] at a
    --> a : ‖L2 ((↑(Z 2 0 1 0 1) / (co e) w 0 1 0 1) • w)‖ ^ 2 ≤ 75 * 1
    have := div_le_div_of_nonneg_left (a := 1e-9) (by norm_num) (by linarith only [El.2]) a
    --> this : 1e-9 / (75 * 1) ≤ 1e-9 / ‖L2 ((↑(Z 2 0 1 0 1) / (co e) w 0 1 0 1) • w)‖ ^ 2
    exact abs_le.2 ⟨by linarith only [this, El.1], Eu⟩
  have t1 := sc (φ 0 1 0 1) (by linarith only [(nR_pos ..).trans (perp m2 hφ.sym).le, (abs_le.1 hφ.nrm).2])
  --> t1 : ‖↑(φ 0 1 0 1) / (co e) w 0 1 0 1‖ ^ 2 ≤ 75
  have t2 : φ 0 1 0 1 / co e w 0 1 0 1 * co e w 0 1 0 1 = φ 0 1 0 1 := div_mul_cancel₀ _ w0
  generalize φ 0 1 0 1 / co e w 0 1 0 1 = t at t1 t2
  --> t : ℂ;  t1 : ‖t‖ ^ 2 ≤ 75;  t2 : t * (co e) w 0 1 0 1 = ↑(φ 0 1 0 1)
  have t0 : 0 < (‖t‖ ^ 2) ^ 2 := by
    have : t ≠ 0 := left_ne_zero_of_mul (t2 ▸ Complex.ofReal_ne_zero.2 (by linarith only [hφ.z])); positivity
  obtain ⟨x, hx⟩ : ∃ x, co e (t • w) = cx φ + x := ⟨_, (add_sub_cancel _ _).symm⟩
  have x0 : x 0 1 0 1 = 0 := by simpa [cx, t2] using congrArg (· 0 1 0 1) hx
  have sψ := Submodule.smul_mem _ t sw
  --> sψ : t • w ∈ SymS 1
  have sx : Sym 1 x := by rw [show x = co e (t • w) - cx φ by rw [hx]; simp]; /-> ⊢ Sym 1 ((co e) (t • w) - cx φ) -/ exact (co_sym e sψ).sub hφ.sym.cx
  have si := fun s (hs : s < 3) => side_ineq m2 mN hφ (h s hs).1 (h s hs).2.1 (h s hs).2.2 hE κ1 pos sψ hx x0 (by
    --> s : ℕ;  hs : s < 3  ⊢ En (t • w) - E0 * ‖L2 (t • w)‖ ^ 2 ≤ 1e-24
    rw [hB.smul]; /-> ⊢ ‖t‖ ^ 2 * (En w - E0 * ‖L2 w‖ ^ 2) ≤ 1e-24 -/ exact (mul_le_mul t1 (bw.trans (show δ ≤ 1.1e-26 by nlinarith only [δ1, nX])) (pos w sw) (by norm_num)).trans (by norm_num))
  --> si : ∀ s < 3, ∀ᶠ (n : ℕ) in atTop, 4 * l s * dot m (src m φ) (rE x) + (4 * a s - 23 * κ) * xC n x - 4 * b s * sC n x ≤ P s - D s + 2 * a s * nR N (Δ s) + 104e-4 * κ + 1e-8
  obtain ⟨U, u1, u2⟩ := unp_lim e hv av ((sq_le_one_iff₀ (norm_nonneg _)).1 n1.le) sw ((sq_le_one_iff₀ (norm_nonneg _)).1 (by linarith only [n2, sq_nonneg ‖L2 u‖]))
  --> U : ℝ;  u1 : |unpaired ψ - U| ≤ 64 * ‖L2 (v - w)‖ + 8 * (1 - ‖L2 w‖ ^ 4)
  --> u2 : Tendsto (fun n => UU n ((co e) w)) atTop (𝓝 U)
  obtain ⟨r0, r0', b0⟩ := hR 0 (by omega); obtain ⟨r1, r1', b1⟩ := hR 1 (by omega)
  --> r0 : P 0 - D 0 + 2 * a 0 * nR N (Δ 0) + 104e-4 * κ + 1e-8 ≤ R 0;  r0' : 0 ≤ R 0;  b0 : 0 ≤ b 0
  --> r1 : P 1 - D 1 + 2 * a 1 * nR N (Δ 1) + 104e-4 * κ + 1e-8 ≤ R 1;  r1' : 0 ≤ R 1;  b1 : 0 ≤ b 1
  have l1' : 0 < -2 * l 1 := by linarith only [l1]
  have key : ∀ᶠ n in atTop, (lo + 1e-8) * nC n (co e (t • w)) ^ 2 ≤ UU n (co e (t • w)) ∧ UU n (co e (t • w)) ≤ (hi - 1e-8) * nC n (co e (t • w)) ^ 2 := by
    filter_upwards [si 0 (by omega), si 1 (by omega), eventually_ge_atTop m] with n s0 s1 ln
    --> n : ℕ
    --> s0 : 4 * l 0 * dot m (src m φ) (rE x) + (4 * a 0 - 23 * κ) * xC n x - 4 * b 0 * sC n x ≤ P 0 - D 0 + 2 * a 0 * nR N (Δ 0) + 104e-4 * κ + 1e-8
    --> s1 : 4 * l 1 * dot m (src m φ) (rE x) + (4 * a 1 - 23 * κ) * xC n x - 4 * b 1 * sC n x ≤ P 1 - D 1 + 2 * a 1 * nR N (Δ 1) + 104e-4 * κ + 1e-8
    --> ln : m ≤ n
    obtain ⟨x1, x2, x3⟩ := nC_le (m2.trans ln) (σ := 1) (by simp) sx x0
    --> x1 : nC n x ≤ xC n x;  x2 : sC n x ≤ xC n x;  x3 : 0 ≤ sC n x
    replace s0 := s0.trans r0; replace s1 := s1.trans r1
    --> s0 : 4 * l 0 * dot m (src m φ) (rE x) + (4 * a 0 - 23 * κ) * xC n x - 4 * b 0 * sC n x ≤ R 0
    --> s1 : 4 * l 1 * dot m (src m φ) (rE x) + (4 * a 1 - 23 * κ) * xC n x - 4 * b 1 * sC n x ≤ R 1
    have q0 := mul_le_mul_of_nonneg_left x2 b0; have q1 := mul_le_mul_of_nonneg_left x2 b1
    --> q0 : b 0 * sC n x ≤ b 0 * xC n x;  q1 : b 1 * sC n x ≤ b 1 * xC n x
    have sm : xC n x ≤ 0.0009 := by
      have p : 0 ≤ l 0 * R 1 - l 1 * R 0 := by nlinarith only [l0, l1, r0', r1']
      have : xC n x * (l 0 * (4 * (a 1 - b 1) - 23 * κ) - l 1 * (4 * (a 0 - b 0) - 23 * κ)) ≤ l 0 * R 1 - l 1 * R 0 := by
        linarith only [mul_le_mul_of_nonneg_left s0 l1'.le, mul_le_mul_of_nonneg_left q0 l1'.le, mul_le_mul_of_nonneg_left s1 l0.le, mul_le_mul_of_nonneg_left q1 l0.le]
      exact le_of_mul_le_mul_right (this.trans c2.le) (by linarith only [p, c2])
    obtain ⟨N1, L, H⟩ := unp m2 ln hφ sx x0 (x1.trans sm) ε0
    --> N1 : 0.9939 ≤ nC n (cx φ + x)
    --> L : 2 * dot m (src m φ) (rE x) - 0.72 * (nexc n (rE x) + nexc n (iM x)) - 2e-6 ≤ UU n (cx φ + x) - (8 - tg m φ) * nC n (cx φ + x) ^ 2
    --> H : UU n (cx φ + x) - (8 - tg m φ) * nC n (cx φ + x) ^ 2 ≤ nC n (cx φ + x) * (2 * dot m (src m φ) (rE x) + (4 + ε) * (nexc n (rE x) + nexc n (iM x)) - (3.59 - 0.2075 / ε) * (nsing n (rE x) + nsing n (iM x)) + 3e-6)
    rw [← xC] at L H; rw [← sC] at H; rw [hx]
    --> L : 2 * dot m (src m φ) (rE x) - 0.72 * xC n x - 2e-6 ≤ UU n (cx φ + x) - (8 - tg m φ) * nC n (cx φ + x) ^ 2
    --> H : … ≤ nC n (cx φ + x) * (2 * dot m (src m φ) (rE x) + (4 + ε) * xC n x - (3.59 - 0.2075 / ε) * sC n x + 3e-6)
    --> ⊢ (lo + 1e-8) * nC n (cx φ + x) ^ 2 ≤ UU n (cx φ + x) ∧ UU n (cx φ + x) ≤ (hi - 1e-8) * nC n (cx φ + x) ^ 2
    generalize nC n (cx φ + x) = M at *; generalize dot m (src m φ) (rE x) = g at *
    --> M : ℝ;  N1 : 0.9939 ≤ M;  g : ℝ
    --> si : ∀ s < 3, ∀ᶠ (n : ℕ) in atTop, 4 * l s * g + (4 * a s - 23 * κ) * xC n x - 4 * b s * sC n x ≤ …
    --> s0 : 4 * l 0 * g + (4 * a 0 - 23 * κ) * xC n x - 4 * b 0 * sC n x ≤ R 0
    --> s1 : 4 * l 1 * g + (4 * a 1 - 23 * κ) * xC n x - 4 * b 1 * sC n x ≤ R 1
    --> L : 2 * g - 0.72 * xC n x - 2e-6 ≤ UU n (cx φ + x) - (8 - tg m φ) * M ^ 2
    --> H : UU n (cx φ + x) - (8 - tg m φ) * M ^ 2 ≤ M * (2 * g + (4 + ε) * xC n x - (3.59 - 0.2075 / ε) * sC n x + 3e-6)
    --> ⊢ (lo + 1e-8) * M ^ 2 ≤ UU n (cx φ + x) ∧ UU n (cx φ + x) ≤ (hi - 1e-8) * M ^ 2
    have A : 2 * g + (4 + ε) * xC n x - (3.59 - 0.2075 / ε) * sC n x ≤ R 0 / (2 * l 0) := by
      rw [le_div_iff₀ (by positivity)]; /-> ⊢ (2 * g + (4 + ε) * xC n x - (3.59 - 0.2075 / ε) * sC n x) * (2 * l 0) ≤ R 0 -/ linarith only [s0, mul_le_mul_of_nonneg_right c3.1 (sub_nonneg.2 x2), mul_le_mul_of_nonneg_right c3.2.1 x3]
    have B : 0.72 * xC n x - 2 * g ≤ R 1 / (-2 * l 1) := by
      rw [le_div_iff₀ l1']; /-> ⊢ (0.72 * xC n x - 2 * g) * (-2 * l 1) ≤ R 1 -/ linarith only [s1, q1, mul_le_mul_of_nonneg_right c3.2.2 (x3.trans x2)]
    have A0 : 0 ≤ R 0 / (2 * l 0) + 0.000003 := by positivity
    have B0 : 0 ≤ R 1 / (-2 * l 1) + 0.000002 := by positivity
    have M0 : 0 ≤ M := by linarith only [N1]
    generalize R 0 / (2 * l 0) = A' at *; generalize R 1 / (-2 * l 1) = B' at *
    --> A' : ℝ;  A : 2 * g + (4 + ε) * xC n x - (3.59 - 0.2075 / ε) * sC n x ≤ A';  A0 : 0 ≤ A' + 3e-6
    --> B' : ℝ;  B : 0.72 * xC n x - 2 * g ≤ B';  B0 : 0 ≤ B' + 2e-6
    --> c4 : 8 - tg m φ + (A' + 3e-6) / (9939 / 10000) + 1e-8 ≤ hi ∧ lo ≤ 8 - tg m φ - (B' + 2e-6) / (9878 / 10000) - 1e-8
    exact ⟨by linarith only [L, B, mul_le_mul_of_nonneg_right c4.2 (sq_nonneg M), mul_le_mul_of_nonneg_left (show 0.9878 ≤ M ^ 2 by nlinarith only [N1]) B0],
      by linarith only [H, mul_le_mul_of_nonneg_left A M0, mul_le_mul_of_nonneg_right c4.1 (sq_nonneg M), mul_le_mul_of_nonneg_left N1 (mul_nonneg A0 M0)]⟩
  have u3 : Tendsto (fun n => UU n (co e (t • w))) atTop (𝓝 ((‖t‖ ^ 2) ^ 2 * U)) := by simpa only [map_smul, UU_smul] using u2.const_mul _
  have k1 := le_of_tendsto_of_tendsto (((lim_norm e (t • w)).pow 2).const_mul _) u3 (key.mono fun _ => And.left)
  --> k1 : (lo + 1e-8) * (‖L2 (t • w)‖ ^ 2) ^ 2 ≤ (‖t‖ ^ 2) ^ 2 * U
  have k2 := le_of_tendsto_of_tendsto u3 (((lim_norm e (t • w)).pow 2).const_mul _) (key.mono fun _ => And.right)
  --> k2 : (‖t‖ ^ 2) ^ 2 * U ≤ (hi - 1e-8) * (‖L2 (t • w)‖ ^ 2) ^ 2
  rw [hn.smul, mul_pow, mul_left_comm] at k1 k2
  --> k1 : (‖t‖ ^ 2) ^ 2 * ((lo + 1e-8) * (‖L2 w‖ ^ 2) ^ 2) ≤ (‖t‖ ^ 2) ^ 2 * U
  --> k2 : (‖t‖ ^ 2) ^ 2 * U ≤ (‖t‖ ^ 2) ^ 2 * ((hi - 1e-8) * (‖L2 w‖ ^ 2) ^ 2)
  replace k1 := le_of_mul_le_mul_left k1 t0; replace k2 := le_of_mul_le_mul_left k2 t0
  --> k1 : (lo + 1e-8) * (‖L2 w‖ ^ 2) ^ 2 ≤ U;  k2 : U ≤ (hi - 1e-8) * (‖L2 w‖ ^ 2) ^ 2
  have w4 : 1 - 1e-20 ≤ (‖L2 w‖ ^ 2) ^ 2 ∧ (‖L2 w‖ ^ 2) ^ 2 ≤ 1 := by
    rw [eq_sub_of_add_eq n2]; /-> ⊢ 1 - 1e-20 ≤ (1 - ‖L2 u‖ ^ 2) ^ 2 ∧ (1 - ‖L2 u‖ ^ 2) ^ 2 ≤ 1 -/ constructor <;> nlinarith only [nu, sq_nonneg ‖L2 u‖]
  have lo1 : lo + 1e-8 ≤ 1 := by linarith only [c4.2, hφ.tg1, show 0 ≤ R 1 / (-2 * l 1) by positivity]
  have hi0 : 0 ≤ hi - 1e-8 := by linarith only [c4.1, hφ.tg2, show 0 ≤ R 0 / (2 * l 0) by positivity]
  rw [vw, abs_le] at u1
  --> u1 : -(64 * ‖L2 u‖ + 8 * (1 - ‖L2 w‖ ^ 4)) ≤ unpaired ψ - U ∧ unpaired ψ - U ≤ 64 * ‖L2 u‖ + 8 * (1 - ‖L2 w‖ ^ 4)
  have nu' := (abs_le_of_sq_le_sq' nu (by norm_num)).2
  --> nu' : ‖L2 u‖ ≤ 1e-12
  exact ⟨by linarith only [k1, u1.1, nu', w4.1, mul_le_mul_of_nonneg_right lo1 (sub_nonneg.2 w4.2)], by linarith only [k2, u1.2, nu', w4.1, mul_le_mul_of_nonneg_left w4.2 hi0]⟩

end Q
end

noncomputable section
namespace Q
open SchwartzMap Filter Topology ComplexConjugate Finset

variable {e : HB} {m N : ℕ} {χ : ℕ → S1}
def del1 (F : R2) (o : ℕ) : R4 := fun p q r s => dl q o * dl s o * F p r - dl s o * (dl p o * F q r) - dl q o * (F s p * dl r o) + F q s * (dl p o * dl r o)
def del (F : ℕ → R2) : R4 := del1 (F 0) 0 + del1 (F 1) 1
structure TailF (m N : ℕ) (F : R2) : Prop where
  sy : ∀ p q, F p q = F q p
  z : ∀ p q, p < 2 ∨ q < 2 ∨ N ≤ p ∨ N ≤ q ∨ (p < m ∧ q < m) → F p q = 0
lemma TailF.z0 {F} (h : TailF m N F) : (∀ q, F 0 q = 0) ∧ (∀ q, F 1 q = 0) ∧ (∀ q, F q 0 = 0) ∧ ∀ q, F q 1 = 0 := by
  refine ⟨?_, ?_, ?_, ?_⟩ <;> exact fun q => h.z _ _ (by omega)
lemma tail_del (m2 : 2 ≤ m) (mN : m ≤ N) {F : ℕ → R2} (h : ∀ o < 2, TailF m N (F o)) : Tail m N (del F) := by
  have k : ∀ o < 2, Tail m N (del1 (F o) o) := fun o ho => by
    --> o : ℕ;  ho : o < 2  ⊢ Tail m N (del1 (F o) o)
    have h := h o ho; generalize F o = F at h
    --> h✝ : ∀ o < 2, TailF m N (F✝ o);  F : R2;  h : TailF m N F  ⊢ Tail m N (del1 F o)
    refine ⟨⟨fun p q r s => ?_, fun p q r s => ?_, fun p q r s => ?_⟩, fun p q r s k => ?_, fun p _ q _ r _ s _ => ?_, fun p q r s => ?_⟩
    --> p q r s : ℕ  ⊢ del1 F o q p r s = -del1 F o p q r s
    iterate 3 simp only [del1, h.sy s q, h.sy s p, h.sy r p, h.sy r q]; ring
    --> p q r s : ℕ;  k : ¬(p < N ∧ q < N ∧ r < N ∧ s < N)  ⊢ del1 F o p q r s = 0
    · have a : ∀ p, ¬p < N → dl p o = 0 ∧ (∀ q, F p q = 0) ∧ ∀ q, F q p = 0 := fun p k => ⟨if_neg (by omega), fun q => h.z _ _ (by omega), fun q => h.z _ _ (by omega)⟩
      simp only [not_and_or] at k; /-> k : ¬p < N ∨ ¬q < N ∨ ¬r < N ∨ ¬s < N -/ rcases k with k | k | k | k <;> simp [del1, a _ k]
    --> p : ℕ;  x✝³ : p < m;  q : ℕ;  x✝² : q < m;  r : ℕ;  x✝¹ : r < m;  s : ℕ;  x✝ : s < m
    --> ⊢ del1 F o p q r s = 0
    · simp (disch := omega) [del1, h.z]
    --> p q r s : ℕ
    --> ⊢ (4 - (dl p 0 + dl p 1) - (dl q 0 + dl q 1) - (dl r 0 + dl r 1) - (dl s 0 + dl s 1)) * del1 F o p q r s = 2 * del1 F o p q r s
    · have a : ∀ p, (dl p 0 + dl p 1) * dl p o = dl p o := fun p => by unfold dl; /-> ⊢ (((if p = 0 then 1 else 0) + if p = 1 then 1 else 0) * if p = o then 1 else 0) = if p = o then 1 else 0 -/ split_ifs <;> first | omega | simp
      have b : ∀ p q, (dl p 0 + dl p 1 + dl q 0 + dl q 1) * F p q = 0 := fun p q => by rcases p with _ | _ | p <;> rcases q with _ | _ | q <;> simp [dl, h.z0]
      have c : ∀ p q r s, (2 - (dl p 0 + dl p 1) - (dl q 0 + dl q 1) - (dl r 0 + dl r 1) - (dl s 0 + dl s 1)) * (dl q o * dl s o * F p r) = 0 := fun p q r s => by
        --> ⊢ (2 - (dl p 0 + dl p 1) - (dl q 0 + dl q 1) - (dl r 0 + dl r 1) - (dl s 0 + dl s 1)) * (dl q o * dl s o * F p r) = 0
        linear_combination -(dl q o * dl s o * b p r + dl s o * F p r * a q + dl q o * F p r * a s)
      unfold del1; /-> ⊢ … * (dl q o * dl s o * F p r - dl s o * (dl p o * F q r) - dl q o * (F s p * dl r o) + F q s * (dl p o * dl r o)) = 2 * (dl q o * dl s o * F p r - dl s o * (dl p o * F q r) - dl q o * (F s p * dl r o) + F q s * (dl p o * dl r o)) -/ linear_combination c p q r s - c q p r s - c s q p r + c q p s r
  have a := k 0 (by omega); have b := k 1 (by omega)
  --> a : Tail m N (del1 (F 0) 0);  b : Tail m N (del1 (F 1) 1)
  exact ⟨a.sym.add b.sym, fun p q r s k => by simp [del, a.supp p q r s k, b.supp p q r s k], fun p hp q hq r hr s hs => by simp [del, a.act p hp q hq r hr s hs, b.act p hp q hq r hr s hs],
    fun p q r s => by simp only [del, Pi.add_apply, mul_add, a.dbl, b.dbl]⟩
lemma dot_del1 {F : R2} (sy : ∀ p q, F p q = F q p) {o} (ho : o < N) {Y : R4} (b : ∀ p q r s, Y p q s r = -Y p q r s) :
    dot N (del1 F o) Y = 2 * s2 N fun p r => F p r * (Y p o r o - Y o p r o) := by
  simp [dot, del1, s4, dl, sub_mul, add_mul, sum_add_distrib, ho]
  --> ⊢ ∑ x ∈ range N, ∑ x_1 ∈ range N, F x x_1 * Y x o x_1 o - ∑ x ∈ range N, ∑ x_1 ∈ range N, F x x_1 * Y o x x_1 o - ∑ x ∈ range N, ∑ x_1 ∈ range N, F x_1 x * Y x o o x_1 + ∑ x ∈ range N, ∑ x_1 ∈ range N, F x x_1 * Y o x o x_1 = …
  sums; refine s2_cg fun p _ r _ => ?_; rw [b p o r o, b o p r o, sy r p]; /-> p : ℕ;  x✝¹ : p < N;  r : ℕ;  x✝ : r < N  ⊢ F p r * Y p o r o - F p r * Y o p r o - F p r * -Y p o r o + F p r * -Y o p r o = 2 * (F p r * (Y p o r o - Y o p r o)) -/ ring
lemma dot_del (n2 : 2 ≤ N) {F : ℕ → R2} (h : ∀ o < 2, TailF m N (F o)) {Y : R4} (b : ∀ p q r s, Y p q s r = -Y p q r s) :
    dot N (del F) Y = ∑ o ∈ range 2, 2 * s2 N fun p r => F o p r * (Y p o r o - Y o p r o) := by
  rw [del, dot_add, dot_del1 (h 0 (by omega)).sy (by omega) b, dot_del1 (h 1 (by omega)).sy (by omega) b, sum_range_succ, sum_range_one]
lemma del_row {F : ℕ → R2} (h : ∀ o < 2, TailF m N (F o)) {o} (ho : o < 2) (p r) : del F p o r o = F o p r := by
  interval_cases o <;> simp [del, del1, dl, (h 0 (by omega)).z0, (h 1 (by omega)).z0]
lemma nR_del (m2 : 2 ≤ m) (mN : m ≤ N) {F : ℕ → R2} (h : ∀ o < 2, TailF m N (F o)) : nR N (del F) = ∑ o ∈ range 2, 4 * s2 N fun p q => F o p q ^ 2 := by
  have sy := (tail_del m2 mN h).sym
  --> sy : Sym 1 (del F)
  simp only [nR, sq]; refine (dot_del (m2.trans mN) h sy.b).trans (sum_congr rfl fun o ho => ?_)
  --> o : ℕ;  ho : o ∈ range 2
  --> ⊢ (2 * s2 N fun p r => F o p r * (del F p o r o - del F o p r o)) = 4 * s2 N fun p q => F o p q * F o p q
  sums; refine s2_cg fun p _ r _ => ?_; rw [sy.a p o, del_row h (mem_range.1 ho)]; /-> p : ℕ;  x✝¹ : p < N;  r : ℕ;  x✝ : r < N  ⊢ 2 * (F o p r * (F o p r - -F o p r)) = 4 * (F o p r * F o p r) -/ ring

lemma gem_add (n) (x y : R2) : gem χ n (fun p q => x p q + y p q) = gem χ n x + gem χ n y := by simp only [gem, s2, Complex.ofReal_add, add_smul, sum_add_distrib]
lemma gem_sub (n) (x y : R2) : gem χ n (fun p q => x p q - y p q) = gem χ n x - gem χ n y := by simp only [gem, s2, Complex.ofReal_sub, sub_smul, sum_sub_distrib]
lemma gem_mul (n) (c : ℝ) (x : R2) : gem χ n (fun p q => c * x p q) = (c : ℂ) • gem χ n x := by simp only [gem, s2, Complex.ofReal_mul, mul_smul, smul_sum]
lemma gem_tp (n) (x y : ℕ → ℝ) : gem χ n (fun p q => x p * y q) = tp (orb χ n x) (orb χ n y) := by
  ext z; simp only [gem, orb, s2, tp_apply, sapp, sum_mul_sum]; under; simp; /-> z : Space × Space;  x✝² : x✝³ ∈ range n;  x✝ : x✝¹ ∈ range n  ⊢ ↑(x x✝³) * ↑(y x✝¹) * ((χ x✝³) z.1 * (χ x✝¹) z.2) = ↑(x x✝³) * (χ x✝³) z.1 * (↑(y x✝¹) * (χ x✝¹) z.2) -/ ring
lemma gem_ext (l : m ≤ N) {x : R2} (h : ∀ p q, ¬(p < m ∧ q < m) → x p q = 0) : gem χ N x = gem χ m x := s2_sub l fun p q k => by simp [h p q k]
lemma orb_dl {n o} (h : o < n) : orb χ n (dl · o) = χ o := by simp [orb, dl, h]
lemma cf_gem {n} (he : ∀ p < n, e p = L2 (χ p)) (x p q) : cf e (L2 (gem χ n x)) p q = (if p < n ∧ q < n then x p q else 0 : ℝ) := by
  simp only [cf, gem, s2, map_sum, inner_sum]
  --> ⊢ ∑ x_1 ∈ range n, ∑ i ∈ range n, inner ℂ ((tL (e p)) (e q)) (L2 (↑(x x_1 i) • tp (χ x_1) (χ i))) = …
  refine (s2_cg (g := fun a b => if q = b then if p = a then (x a b : ℂ) else 0 else 0) fun a ha b hb => ?_).trans ?_
  --> a : ℕ;  ha : a < n;  b : ℕ;  hb : b < n
  --> ⊢ inner ℂ ((tL (e p)) (e q)) (L2 (↑(x a b) • tp (χ a) (χ b))) = if q = b then if p = a then ↑(x a b) else 0 else 0
  · simp only [map_smul, inner_smul_right, L2_tp, inner_tL, ← he a ha, ← he b hb, orthonormal_iff_ite.1 e.orthonormal]; /-> ⊢ ↑(x a b) * ((if p = a then 1 else 0) * if q = b then 1 else 0) = … -/ simp only [mul_ite, mul_one, mul_zero]
  --> ⊢ (s2 n fun a b => if q = b then if p = a then ↑(x a b) else 0 else 0) = ↑(if p < n ∧ q < n then x p q else 0)
  · by_cases a : p < n <;> by_cases b : q < n <;> simp [s2, a, b]
lemma cf_add (f g : S2) (p q) : cf e (L2 (f + g)) p q = cf e (L2 f) p q + cf e (L2 g) p q := by simp only [cf, map_add, inner_add_right]
lemma cf_sub (f g : S2) (p q) : cf e (L2 (f - g)) p q = cf e (L2 f) p q - cf e (L2 g) p q := by simp only [cf, map_sub, inner_sub_right]
lemma cf_smul (c : ℂ) (g : S2) (p q) : cf e (L2 (c • g)) p q = c * cf e (L2 g) p q := by simp only [cf, map_smul, inner_smul_right]
lemma VData.row {J W y Γ} (h : VData e m J W y Γ) (u t : S2) (g : R2) (hg : ∀ p < m, ∀ q < m, cf e (L2 (u - t)) p q = g p q) (ξ : ℕ → ℝ) :
    Vq (u + t) ≤ 2 * Vq u - q2 m W g + 2 * Vq t - (2 * ∑ j ∈ range J, ξ j * (inner ℂ (L2 (y j)) (L2 (u - t))).re - q1 J Γ ξ) := by
  obtain ⟨w, hw⟩ := h (L2 (u - t)) ξ
  --> w : S2
  --> hw : qc m W (cf e (L2 (u - t))) + 2 * ∑ j ∈ range J, ξ j * (inner ℂ (L2 (y j)) (L2 (u - t))).re - q1 J Γ ξ ≤ 2 * (inner ℂ (L2 w) (L2 (u - t))).re - Rq w
  obtain ⟨k, hk⟩ := hq_Vq.expand u t
  --> k : ℝ;  hk : ∀ (a b : ℝ), Vq (↑a • u + ↑b • t) = a ^ 2 * Vq u + a * b * k + b ^ 2 * Vq t
  have a := hk 1 1; have b := hk 1 (-1)
  --> a : Vq (↑1 • u + ↑1 • t) = 1 ^ 2 * Vq u + 1 * 1 * k + 1 ^ 2 * Vq t
  --> b : Vq (↑1 • u + ↑(-1) • t) = 1 ^ 2 * Vq u + 1 * -1 * k + (-1) ^ 2 * Vq t
  simp only [Complex.ofReal_neg, Complex.ofReal_one, one_smul, neg_smul, ← sub_eq_add_neg] at a b
  --> a : Vq (u + t) = 1 ^ 2 * Vq u + 1 * 1 * k + 1 ^ 2 * Vq t
  --> b : Vq (u - t) = 1 ^ 2 * Vq u + 1 * -1 * k + (-1) ^ 2 * Vq t
  have : qc m W (cf e (L2 (u - t))) = q2 m W g := by
    simp only [qc, q2]; sums; /-> ⊢ ∑ x ∈ range m, ∑ x_1 ∈ range m, ∑ x_2 ∈ range m, ∑ x_3 ∈ range m, ((cf e (L2 (u - t)) x x_1).re * W x x_1 x_2 x_3 * (cf e (L2 (u - t)) x_2 x_3).re + (cf e (L2 (u - t)) x x_1).im * W x x_1 x_2 x_3 * (cf e (L2 (u - t)) x_2 x_3).im) = ∑ x ∈ range m, ∑ x_1 ∈ range m, ∑ x_2 ∈ range m, ∑ x_3 ∈ range m, g x x_1 * W x x_1 x_2 x_3 * g x_2 x_3 -/ exact s4_cg fun p a q b r c s d => by rw [hg p a q b, hg r c s d]; /-> p : ℕ;  a : p < m;  q : ℕ;  b : q < m;  r : ℕ;  c : r < m;  s : ℕ;  d : s < m  ⊢ (↑(g p q)).re * W p q r s * (↑(g r s)).re + (↑(g p q)).im * W p q r s * (↑(g r s)).im = g p q * W p q r s * g r s -/ simp
  linarith [bazley2 w (u - t)]
lemma Vq_swap (f g : S1) : Vq (tp f g) = Vq (tp g f) := by
  simp only [Vq, ip_self]; refine (integral_prod_swap _).symm.trans (integral_congr_ae (.of_forall fun ⟨x, y⟩ => ?_))
  --> x✝ : Space × Space;  x y : Space
  --> ⊢ (fun z => ‖z.swap.1 - z.swap.2‖⁻¹ * ‖(tp f g) z.swap‖ ^ 2) (x, y) = (fun x => ‖x.1 - x.2‖⁻¹ * ‖(tp g f) x‖ ^ 2) (x, y)
  simp only [Prod.swap, tp_apply, mul_comm (f y), norm_sub_rev y]
def wt (m q : ℕ) : ℝ := if q < m then 2 else 1

theorem primal (m2 : 2 ≤ m) (mN : m ≤ N) (he : ∀ p < N, e p = L2 (χ p)) {J W y Γ} (hV : VData e m J W y Γ) {X : R4} (sX : Sym 1 X) (uX : Supp m X)
    {F : ℕ → R2} (hF : ∀ o < 2, TailF m N (F o)) (h : R2) (hs : ∀ p < N, ∀ q < N, h q p = h p q) (hh : ∀ x, hq (orb χ N x) = q1 N h x) (M C : ℕ → ℝ) (E : ℝ)
    (w : R2) (w0 : ∀ r s, 0 ≤ w r s) (w1 : ∀ r < m, ∀ s < m, 1 ≤ w r s ∨ r + s = 1 ∨ (2 ≤ r ∧ 2 ≤ s))
    (hM : ∀ o < 2, Vq (gem χ m (X · o · o) + gem χ N (F o)) ≤ 2 * Vq (gem χ m (X · o · o)) - q2 m W (X · o · o) + M o)
    (hC : ∀ o < 2, ∑ q ∈ range N, wt m q * Vq (tp (χ o) (orb χ N (F o q))) ≤ C o) :
    ∃ v ∈ SymS 1, co e v = cx (X + del F) ∧ En v - E * ‖L2 v‖ ^ 2 ≤ 4 * s3 m (fun q r s => q1 m h (X · q r s)) - E * nR m X +
      2 * s2 m (fun r s => (1 + w r s) * Vq (gem χ m (X · · r s)) - w r s * q2 m W (X · · r s)) + 4 * s2 m (fun q s => (1 + w q s) * Vq (gem χ m (X · q · s)) - w q s * q2 m W (X · q · s)) +
      ∑ o ∈ range 2, (16 * s2 m (fun a r => X a o r o * ∑ p ∈ range N, h a p * F o p r) + 8 * ∑ r ∈ range N, q1 N h (F o · r) +
        (8 * h o o - 4 * E + (5.6 + 8.4 * o) * Vq (tp (χ o) (χ o))) * s2 N (fun p q => F o p q ^ 2) + 4 * M o + 24 * C o) := by
  have T := tail_del m2 mN hF
  --> T : Tail m N (del F)
  have n2 := m2.trans mN
  --> n2 : 2 ≤ N
  have su : Supp N (X + del F) := fun p q r s k => by simp only [Pi.add_apply, T.supp p q r s k, uX p q r s (by omega), add_zero]
  obtain ⟨v, sv, cv, ev⟩ := trial e he (sX.add T.sym) su
  --> v : S4;  sv : v ∈ SymS 1;  cv : (co e) v = cx (X + del F)
  --> ev : En v = ((4 * s3 N fun q r s => hq (orb χ N fun x => (X + del F) x q r s)) + 2 * s2 N fun r s => Vq (gem χ N fun p q => (X + del F) p q r s)) + 4 * s2 N fun q s => Vq (gem χ N fun p r => (X + del F) p q r s)
  refine ⟨v, sv, cv, ?_⟩
  have nv : ‖L2 v‖ ^ 2 = nR m X + nR N (del F) := tendsto_nhds_unique (lim_norm e v) (tendsto_atTop_of_eventually_const (i₀ := N) fun n l => by
    --> n : ℕ;  l : n ≥ N  ⊢ nC n ((co e) v) = nR m X + nR N (del F)
    rw [cv, nC, s4_sub l fun p q r s k => by rw [cx, su p q r s k]; simp, nR, ← s4_sub mN fun p q r s k => by simp [uX p q r s k], nR]
    --> ⊢ (s4 N fun p q r s => ‖cx (X + del F) p q r s‖ ^ 2) = (s4 N fun p q r s => X p q r s ^ 2) + s4 N fun p q r s => del F p q r s ^ 2
    sums; refine s4_cg fun p _ q _ r _ s _ => ?_
    --> p : ℕ;  x✝³ : p < N;  q : ℕ;  x✝² : q < N;  r : ℕ;  x✝¹ : r < N;  s : ℕ;  x✝ : s < N
    --> ⊢ ‖cx (X + del F) p q r s‖ ^ 2 = X p q r s ^ 2 + del F p q r s ^ 2
    by_cases k : p < m ∧ q < m ∧ r < m ∧ s < m
    --> k : p < m ∧ q < m ∧ r < m ∧ s < m
    · simp [cx, T.act p k.1 q k.2.1 r k.2.2.1 s k.2.2.2]
    --> k : ¬(p < m ∧ q < m ∧ r < m ∧ s < m)
    · simp [cx, uX p q r s k])
  have one : s3 N (fun q r s => hq (orb χ N ((X + del F) · q r s))) = s3 m (fun q r s => q1 m h (X · q r s)) + ∑ o ∈ range 2,
      (4 * s2 m (fun a r => X a o r o * ∑ p ∈ range N, h a p * F o p r) + 2 * ∑ r ∈ range N, q1 N h (F o · r) + 2 * h o o * s2 N (fun p q => F o p q ^ 2)) := by
    trans s3 N (fun q r s => q1 N h (X · q r s)) + (2 * dot N (del F) (op1 N h X) + dot N (del F) (op1 N h (del F)))
    --> ⊢ … = (s3 N fun q r s => q1 N h fun x => X x q r s) + (2 * dot N (del F) (op1 N h X) + dot N (del F) (op1 N h (del F)))
    · simp only [dot, s4_in, hh]; sums; refine s3_cg fun q _ r _ s _ => ?_
      --> q : ℕ;  x✝² : q < N;  r : ℕ;  x✝¹ : r < N;  s : ℕ;  x✝ : s < N
      --> ⊢ (q1 N h fun x => (X + del F) x q r s) = (q1 N h fun x => X x q r s) + ∑ x ∈ range N, (2 * (del F x q r s * op1 N h X x q r s) + del F x q r s * op1 N h (del F) x q r s)
      have : s2 N (fun p a => del F p q r s * h p a * X a q r s) = s2 N fun p a => X p q r s * h p a * del F a q r s := by
        rw [s2_comm]; /-> ⊢ (s2 N fun p q_1 => del F q_1 q r s * h q_1 p * X p q r s) = s2 N fun p a => X p q r s * h p a * del F a q r s -/ exact s2_cg fun p hp a ha => by rw [hs p hp a ha]; /-> p : ℕ;  hp : p < N;  a : ℕ;  ha : a < N  ⊢ del F a q r s * h p a * X p q r s = X p q r s * h p a * del F a q r s -/ ring
      refine add_right_cancel (Eq.trans ?_ (congrArg _ this.symm)); simp only [q1, op1, Pi.add_apply]; sums; under; /-> x✝² : x✝³ ∈ range N;  x✝ : x✝¹ ∈ range N  ⊢ (X x✝³ q r s + del F x✝³ q r s) * h x✝³ x✝¹ * (X x✝¹ q r s + del F x✝¹ q r s) + del F x✝³ q r s * h x✝³ x✝¹ * X x✝¹ q r s = X x✝³ q r s * h x✝³ x✝¹ * X x✝¹ q r s + (2 * (del F x✝³ q r s * (h x✝³ x✝¹ * X x✝¹ q r s)) + del F x✝³ q r s * (h x✝³ x✝¹ * del F x✝¹ q r s)) + X x✝³ q r s * h x✝³ x✝¹ * del F x✝¹ q r s -/ ring
    --> ⊢ (s3 N fun q r s => q1 N h fun x => X x q r s) + (2 * dot N (del F) (op1 N h X) + dot N (del F) (op1 N h (del F))) = …
    have ob : ∀ {Y}, Sym 1 Y → ∀ p q r s, op1 N h Y p q s r = -op1 N h Y p q r s := fun sY p q r s => by simp [op1, sY.b _ q r s]
    congr 1
    --> ⊢ (s3 N fun q r s => q1 N h fun x => X x q r s) = s3 m fun q r s => q1 m h fun x => X x q r s
    · rw [s3_sub mN fun q r s k => by simp [q1, s2, fun p => uX p q r s (by omega)]]
      --> ⊢ (s3 m fun q r s => q1 N h fun x => X x q r s) = s3 m fun q r s => q1 m h fun x => X x q r s
      refine s3_cg fun q _ r _ s _ => s2_sub mN fun p a k => ?_
      --> q : ℕ;  x✝² : q < m;  r : ℕ;  x✝¹ : r < m;  s : ℕ;  x✝ : s < m;  p a : ℕ;  k : ¬(p < m ∧ a < m)
      --> ⊢ (fun x => X x q r s) p * h p a * (fun x => X x q r s) a = 0
      by_cases b : p < m
      --> b : p < m
      · simp [uX a q r s (by omega)]
      --> b : ¬p < m
      · simp [uX p q r s (by omega)]
    --> ⊢ 2 * dot N (del F) (op1 N h X) + dot N (del F) (op1 N h (del F)) = …
    rw [dot_del n2 hF (ob sX), dot_del n2 hF (ob T.sym), mul_sum, ← sum_add_distrib]; refine sum_congr rfl fun o ho => ?_
    --> o : ℕ;  ho : o ∈ range 2
    --> ⊢ (2 * (2 * s2 N fun p r => F o p r * (op1 N h X p o r o - op1 N h X o p r o)) + 2 * s2 N fun p r => F o p r * (op1 N h (del F) p o r o - op1 N h (del F) o p r o)) = … + …
    rw [mem_range] at ho
    --> ho : o < 2
    have a : s2 N (fun p r => F o p r * (op1 N h X p o r o - op1 N h X o p r o)) = s2 m (fun a r => X a o r o * ∑ p ∈ range N, h a p * F o p r) := by
      rw [← s2_sub mN fun a r k => by simp [uX a o r o (by omega)]]
      --> ⊢ (s2 N fun p r => F o p r * (op1 N h X p o r o - op1 N h X o p r o)) = s2 N fun a r => X a o r o * ∑ p ∈ range N, h a p * F o p r
      trans s3 N fun p r a => F o p r * (h p a * X a o r o)
      --> ⊢ … = s3 N fun p r a => F o p r * (h p a * X a o r o)
      · refine s2_cg fun p _ r _ => ?_
        --> p : ℕ;  x✝¹ : p < N;  r : ℕ;  x✝ : r < N
        --> ⊢ … = ∑ r_1 ∈ range N, (fun p r a => F o p r * (h p a * X a o r o)) p r r_1
        by_cases k : p < m ∧ r < m
        --> k : p < m ∧ r < m
        · simp [(hF o ho).z p r (by omega)]
        --> k : ¬(p < m ∧ r < m)
        · simp [op1, fun a => uX a p r o (by omega), mul_sum]
      --> ⊢ (s3 N fun p r a => F o p r * (h p a * X a o r o)) = s2 N fun a r => X a o r o * ∑ p ∈ range N, h a p * F o p r
      · rw [s3_01, s3_12, s3_01]; sums; /-> ⊢ ∑ x ∈ range N, ∑ x_1 ∈ range N, ∑ x_2 ∈ range N, F o x_2 x_1 * (h x_2 x * X x o x_1 o) = ∑ x ∈ range N, ∑ x_1 ∈ range N, ∑ i ∈ range N, X x o x_1 o * (h x i * F o i x_1) -/ exact s3_cg fun a ha r _ p hp => by rw [hs a ha p hp]; /-> a : ℕ;  ha : a < N;  r : ℕ;  x✝ : r < N;  p : ℕ;  hp : p < N  ⊢ F o p r * (h a p * X a o r o) = X a o r o * (h a p * F o p r) -/ ring
    have b : s2 N (fun p r => F o p r * (op1 N h (del F) p o r o - op1 N h (del F) o p r o)) = ∑ r ∈ range N, q1 N h (F o · r) + h o o * s2 N (fun p q => F o p q ^ 2) := by
      simp only [q1, s2]; rw [sum_comm (f := fun r p => ∑ q ∈ range N, _)]; sums; refine s2_cg fun p _ r _ => ?_
      --> p : ℕ;  x✝¹ : p < N;  r : ℕ;  x✝ : r < N
      --> ⊢ … = ∑ q ∈ range N, F o p r * h p q * F o q r + h o o * F o p r ^ 2
      by_cases k : p < 2 ∨ r < 2
      --> k : p < 2 ∨ r < 2
      · simp [(hF o ho).z p r (by omega)]
      --> k : ¬(p < 2 ∨ r < 2)
      have : ∀ a, del F a p r o = -(dl a o * F o p r) := fun a => by
        --> a : ℕ  ⊢ del F a p r o = -(dl a o * F o p r)
        interval_cases o <;> simp [del, del1, dl, show p ≠ 0 ∧ p ≠ 1 ∧ r ≠ 0 ∧ r ≠ 1 by omega]
      simp [op1, del_row hF ho, this, dl, show o < N by omega, mul_add, mul_sum, mul_assoc]; /-> ⊢ F o p r * (h o o * F o p r) = h o o * F o p r ^ 2 -/ ring
    rw [a, b]; /-> ⊢ 2 * (2 * …) + 2 * ((∑ r ∈ range N, q1 N h fun x => F o x r) + h o o * s2 N fun p q => F o p q ^ 2) = ((4 * s2 m fun a r => X a o r o * ∑ p ∈ range N, h a p * F o p r) + …) + … -/ ring
  have row : ∀ (X D : R4) (B : R2), Supp m X → (∀ p < m, ∀ q < m, ∀ r < m, ∀ s < m, D p q r s = 0) → (∀ r s, (if r < m ∧ s < m then 2 else 1) * Vq (gem χ N (D · · r s)) ≤ B r s ∨
      Vq (gem χ m (X · · r s) + gem χ N (D · · r s)) ≤ 2 * Vq (gem χ m (X · · r s)) - q2 m W (X · · r s) + B r s) →
      (∀ r < m, ∀ s < m, r + s = 1 ∨ (2 ≤ r ∧ 2 ≤ s) → B r s = 0 ∧ ∀ p q, D p q r s = 0) →
      s2 N (fun r s => Vq (gem χ N fun p q => X p q r s + D p q r s)) ≤ s2 m (fun r s => (1 + w r s) * Vq (gem χ m (X · · r s)) - w r s * q2 m W (X · · r s)) + s2 N B := fun X D B uX aD hB hZ => by
    --> sX : Sym 1 X✝;  uX✝ : Supp m X✝
    --> hM : ∀ o < 2, Vq ((gem χ m fun x1 x2 => X✝ x1 o x2 o) + gem χ N (F o)) ≤ (2 * Vq (gem χ m fun x1 x2 => X✝ x1 o x2 o) - q2 m W fun x1 x2 => X✝ x1 o x2 o) + M o
    --> su : Supp N (X✝ + del F);  cv : (co e) v = cx (X✝ + del F)
    --> ev : En v = ((4 * s3 N fun q r s => hq (orb χ N fun x => (X✝ + del F) x q r s)) + 2 * s2 N fun r s => Vq (gem χ N fun p q => (X✝ + del F) p q r s)) + 4 * s2 N fun q s => Vq (gem χ N fun p r => (X✝ + del F) p q r s)
    --> nv : ‖L2 v‖ ^ 2 = nR m X✝ + nR N (del F)
    --> one : (s3 N fun q r s => hq (orb χ N fun x => (X✝ + del F) x q r s)) = (s3 m fun q r s => q1 m h fun x => X✝ x q r s) + ∑ o ∈ range 2, (((4 * s2 m fun a r => X✝ a o r o * ∑ p ∈ range N, h a p * F o p r) + …) + …)
    --> D : R4;  B : R2;  aD : ∀ p < m, ∀ q < m, ∀ r < m, ∀ s < m, D p q r s = 0
    --> hB : ∀ (r s : ℕ), (if r < m ∧ s < m then 2 else 1) * Vq (gem χ N fun x1 x2 => D x1 x2 r s) ≤ B r s ∨ Vq ((gem χ m fun x1 x2 => X x1 x2 r s) + gem χ N fun x1 x2 => D x1 x2 r s) ≤ (2 * Vq (gem χ m fun x1 x2 => X x1 x2 r s) - q2 m W fun x1 x2 => X x1 x2 r s) + B r s
    --> hZ : ∀ r < m, ∀ s < m, r + s = 1 ∨ 2 ≤ r ∧ 2 ≤ s → B r s = 0 ∧ ∀ (p q : ℕ), D p q r s = 0
    --> ⊢ (s2 N fun r s => Vq (gem χ N fun p q => X p q r s + D p q r s)) ≤ (s2 m …) + s2 N B
    have z : ∀ r s, ¬(r < m ∧ s < m) → gem χ m (X · · r s) = 0 ∧ q2 m W (X · · r s) = 0 := fun r s k => by simp [gem, s2, q2, s4, fun p q => uX p q r s (by omega)]
    rw [← s2_sub mN fun r s k => by simp [z r s k, hq_Vq.zero]]; sums; refine s2_le fun r _ s _ => ?_
    --> r : ℕ;  x✝¹ : r < N;  s : ℕ;  x✝ : s < N  ⊢ … ≤ (… - …) + B r s
    rw [gem_add, gem_ext mN fun p q k => uX p q r s (by omega)]
    --> ⊢ Vq ((gem χ m fun p q => X p q r s) + gem χ N fun p q => D p q r s) ≤ …
    have vw := hV.row (gem χ m (X · · r s)) 0 (X · · r s) (fun p a q b => by rw [sub_zero, cf_gem fun p a => he p (by omega)]; simp [a, b]) 0
    --> vw : Vq ((gem χ m fun x1 x2 => X x1 x2 r s) + 0) ≤ (2 * Vq (gem χ m fun x1 x2 => X x1 x2 r s) - q2 m W fun x1 x2 => X x1 x2 r s) + 2 * Vq 0 - (2 * ∑ j ∈ range J, 0 j * (inner ℂ (L2 (y j)) (L2 ((gem χ m fun x1 x2 => X x1 x2 r s) - 0))).re - q1 J Γ 0)
    simp only [q1, s2, Pi.zero_apply, zero_mul, sum_const_zero, add_zero, hq_Vq.zero] at vw
    --> vw : … ≤ (2 * Vq (gem χ m fun x1 x2 => X x1 x2 r s) - q2 m W fun x1 x2 => X x1 x2 r s) + 2 * 0 - (2 * 0 - 0)
    replace vw : q2 m W (X · · r s) ≤ Vq (gem χ m (X · · r s)) := by linarith only [vw]
    suffices a : Vq (gem χ m (X · · r s) + gem χ N (D · · r s)) ≤ 2 * Vq (gem χ m (X · · r s)) - q2 m W (X · · r s) + B r s by
      --> a : Vq ((gem χ m fun x1 x2 => X x1 x2 r s) + gem χ N fun x1 x2 => D x1 x2 r s) ≤ (2 * Vq (gem χ m fun x1 x2 => X x1 x2 r s) - q2 m W fun x1 x2 => X x1 x2 r s) + B r s
      by_cases k : r < m ∧ s < m
      --> k : r < m ∧ s < m
      · rcases w1 r k.1 s k.2 with b | b
        --> b : 1 ≤ w r s
        · linarith only [a, mul_le_mul_of_nonneg_right b (sub_nonneg.2 vw)]
        --> b : r + s = 1 ∨ 2 ≤ r ∧ 2 ≤ s
        · obtain ⟨b1, b2⟩ := hZ r k.1 s k.2 b
          --> b1 : B r s = 0;  b2 : ∀ (p q : ℕ), D p q r s = 0
          rw [b1, show gem χ N (fun p q => D p q r s) = 0 by simp [gem, s2, b2], add_zero]; /-> ⊢ Vq (gem χ m fun p q => X p q r s) ≤ … + 0 -/ linarith only [mul_le_mul_of_nonneg_left vw (w0 r s)]
      --> k : ¬(r < m ∧ s < m)
      · simpa only [z r s k, hq_Vq.zero, mul_zero] using a
    refine (hB r s).elim (fun b => ?_) id
    --> b : (if r < m ∧ s < m then 2 else 1) * Vq (gem χ N fun x1 x2 => D x1 x2 r s) ≤ B r s
    split_ifs at b with k
    --> k : r < m ∧ s < m;  b : 2 * Vq (gem χ N fun x1 x2 => D x1 x2 r s) ≤ B r s
    · have := hV.row (gem χ m (X · · r s)) (gem χ N (D · · r s)) (X · · r s) (fun p a q b => by
        --> p : ℕ;  a : p < m;  q : ℕ;  b : q < m
        --> ⊢ cf e (L2 ((gem χ m fun x1 x2 => X x1 x2 r s) - gem χ N fun x1 x2 => D x1 x2 r s)) p q = ↑(X p q r s)
        rw [cf_sub, cf_gem he, cf_gem fun p a => he p (by omega)]; simp [a, b, aD p a q b r k.1 s k.2]) 0
      --> this : Vq ((gem χ m fun x1 x2 => X x1 x2 r s) + gem χ N fun x1 x2 => D x1 x2 r s) ≤ (2 * Vq (gem χ m fun x1 x2 => X x1 x2 r s) - q2 m W fun x1 x2 => X x1 x2 r s) + 2 * Vq (gem χ N fun x1 x2 => D x1 x2 r s) - (2 * ∑ j ∈ range J, 0 j * (inner ℂ (L2 (y j)) (L2 ((gem χ m fun x1 x2 => X x1 x2 r s) - gem χ N fun x1 x2 => D x1 x2 r s))).re - q1 J Γ 0)
      simp only [q1, s2, Pi.zero_apply, zero_mul, sum_const_zero] at this; /-> this : … ≤ … - (2 * 0 - 0) -/ linarith
    --> k : ¬(r < m ∧ s < m);  b : 1 * Vq (gem χ N fun x1 x2 => D x1 x2 r s) ≤ B r s
    · simpa [z r s k, hq_Vq.zero] using b
  obtain ⟨K, hK⟩ : ∃ K : R2, ∀ o q, Vq (tp (χ o) (orb χ N (F o q))) = K o q := ⟨_, fun _ _ => rfl⟩
  have K0 : ∀ o q, 0 ≤ wt m q * K o q := fun o q => mul_nonneg (by unfold wt; positivity) (hK o q ▸ Vq_pos _)
  have z0 := (hF 0 (by omega)).z0; have z1 := (hF 1 (by omega)).z0
  --> z0 : (∀ (q : ℕ), F 0 0 q = 0) ∧ (∀ (q : ℕ), F 0 1 q = 0) ∧ (∀ (q : ℕ), F 0 q 0 = 0) ∧ ∀ (q : ℕ), F 0 q 1 = 0
  --> z1 : (∀ (q : ℕ), F 1 0 q = 0) ∧ (∀ (q : ℕ), F 1 1 q = 0) ∧ (∀ (q : ℕ), F 1 q 0 = 0) ∧ ∀ (q : ℕ), F 1 q 1 = 0
  --> ⊢ (long)
  have m0 : 0 < m := by omega
  have m1 : 1 < m := by omega
  have o0 := orb_dl (χ := χ) (show 0 < N by omega); have o1 := orb_dl (χ := χ) (show 1 < N by omega)
  --> o0 : (orb χ N fun x => dl x 0) = χ 0;  o1 : (orb χ N fun x => dl x 1) = χ 1  ⊢ (long)
  have Kz : K 0 0 = 0 ∧ K 0 1 = 0 ∧ K 1 0 = 0 ∧ K 1 1 = 0 := by
    simp only [← hK, orb, z0, z1, Complex.ofReal_zero, zero_smul, sum_const_zero, show ∀ f : S1, tp f (0 : S1) = 0 from fun f => by ext; simp, hq_Vq.zero, and_self]
  have g0 : gem χ N (fun _ _ => 0) = 0 := by simp [gem, s2]
  --> g0 : (gem χ N fun x x_1 => 0) = 0  ⊢ (long)
  have d : dl 0 0 = 1 ∧ dl 1 1 = 1 ∧ dl 0 1 = 0 ∧ dl 1 0 = 0 ∧ ∀ q, dl (q + 1 + 1) 0 = 0 ∧ dl (q + 1 + 1) 1 = 0 := by simp [dl]
  have gn : ∀ x : R2, gem χ N (fun p q => -x p q) = -gem χ N x := by simp [gem, s2]
  have opp := row (t12 X) (t12 (del F)) (fun q s => ∑ o ∈ range 2, (dl q o * dl s o * M o + dl s o * (wt m q * K o q) + dl q o * (wt m s * K o s) + (1.4 + 2.1 * o) * Vq (tp (χ o) (χ o)) * F o q s ^ 2))
    (fun p q r s k => uX p r q s (by omega)) (fun p a q b r c s d => T.act p a r c q b s d) fun q s => by
      --> q s : ℕ  ⊢ (long)
      simp only [t12, del, del1, Pi.add_apply, sum_range_succ, sum_range_zero]
      rcases q with _ | _ | q <;> rcases s with _ | _ | s <;>
        simp only [z0, z1, d, Kz, zero_add, add_zero, zero_mul, mul_zero, one_mul, sub_zero, zero_sub, g0, gn, hq_Vq.zero, hq_Vq.neg, zero_pow two_ne_zero, le_refl, true_or, m0, m1, true_and, and_true]
      --> ⊢ (if True then 2 else 1) * Vq (gem χ N fun x1 x2 => F 0 x1 x2) ≤ M 0 ∨ Vq ((gem χ m fun x1 x2 => X x1 0 x2 0) + gem χ N fun x1 x2 => F 0 x1 x2) ≤ (2 * Vq (gem χ m fun x1 x2 => X x1 0 x2 0) - q2 m W fun x1 x2 => X x1 0 x2 0) + M 0
      · right; /-> ⊢ Vq ((gem χ m fun x1 x2 => X x1 0 x2 0) + gem χ N fun x1 x2 => F 0 x1 x2) ≤ (2 * Vq (gem χ m fun x1 x2 => X x1 0 x2 0) - q2 m W fun x1 x2 => X x1 0 x2 0) + M 0 -/ linarith only [hM 0 (by omega), K0 0 0]
      --> ⊢ (if s + 1 + 1 < m then 2 else 1) * Vq (gem χ N fun p q => F 0 (s + 1 + 1) p * dl q 0) ≤ wt m (s + 1 + 1) * K 0 (s + 1 + 1) ∨ Vq ((gem χ m fun x1 x2 => X x1 0 x2 (s + 1 + 1)) + -gem χ N fun p q => F 0 (s + 1 + 1) p * dl q 0) ≤ (2 * Vq (gem χ m fun x1 x2 => X x1 0 x2 (s + 1 + 1)) - q2 m W fun x1 x2 => X x1 0 x2 (s + 1 + 1)) + wt m (s + 1 + 1) * K 0 (s + 1 + 1)
      · left; /-> ⊢ (if s + 1 + 1 < m then 2 else 1) * Vq (gem χ N fun p q => F 0 (s + 1 + 1) p * dl q 0) ≤ wt m (s + 1 + 1) * K 0 (s + 1 + 1) -/ rw [gem_tp, o0, Vq_swap, hK, wt]
      --> ⊢ (if True then 2 else 1) * Vq (gem χ N fun x1 x2 => F 1 x1 x2) ≤ M 1 ∨ Vq ((gem χ m fun x1 x2 => X x1 1 x2 1) + gem χ N fun x1 x2 => F 1 x1 x2) ≤ (2 * Vq (gem χ m fun x1 x2 => X x1 1 x2 1) - q2 m W fun x1 x2 => X x1 1 x2 1) + M 1
      · right; /-> ⊢ Vq ((gem χ m fun x1 x2 => X x1 1 x2 1) + gem χ N fun x1 x2 => F 1 x1 x2) ≤ (2 * Vq (gem χ m fun x1 x2 => X x1 1 x2 1) - q2 m W fun x1 x2 => X x1 1 x2 1) + M 1 -/ linarith only [hM 1 (by omega), K0 1 1]
      --> ⊢ (if s + 1 + 1 < m then 2 else 1) * Vq (gem χ N fun p q => F 1 (s + 1 + 1) p * dl q 1) ≤ wt m (s + 1 + 1) * K 1 (s + 1 + 1) ∨ Vq ((gem χ m fun x1 x2 => X x1 1 x2 (s + 1 + 1)) + -gem χ N fun p q => F 1 (s + 1 + 1) p * dl q 1) ≤ (2 * Vq (gem χ m fun x1 x2 => X x1 1 x2 (s + 1 + 1)) - q2 m W fun x1 x2 => X x1 1 x2 (s + 1 + 1)) + wt m (s + 1 + 1) * K 1 (s + 1 + 1)
      · left; /-> ⊢ (if s + 1 + 1 < m then 2 else 1) * Vq (gem χ N fun p q => F 1 (s + 1 + 1) p * dl q 1) ≤ wt m (s + 1 + 1) * K 1 (s + 1 + 1) -/ rw [gem_tp, o1, Vq_swap, hK, wt]
      --> ⊢ (if q + 1 + 1 < m then 2 else 1) * Vq (gem χ N fun p q_1 => dl p 0 * F 0 (q + 1 + 1) q_1) ≤ wt m (q + 1 + 1) * K 0 (q + 1 + 1) ∨ Vq ((gem χ m fun x1 x2 => X x1 (q + 1 + 1) x2 0) + -gem χ N fun p q_1 => dl p 0 * F 0 (q + 1 + 1) q_1) ≤ (2 * Vq (gem χ m fun x1 x2 => X x1 (q + 1 + 1) x2 0) - q2 m W fun x1 x2 => X x1 (q + 1 + 1) x2 0) + wt m (q + 1 + 1) * K 0 (q + 1 + 1)
      · left; /-> ⊢ (if q + 1 + 1 < m then 2 else 1) * Vq (gem χ N fun p q_1 => dl p 0 * F 0 (q + 1 + 1) q_1) ≤ wt m (q + 1 + 1) * K 0 (q + 1 + 1) -/ rw [gem_tp, o0, hK, wt]
      --> ⊢ (if q + 1 + 1 < m then 2 else 1) * Vq (gem χ N fun p q_1 => dl p 1 * F 1 (q + 1 + 1) q_1) ≤ wt m (q + 1 + 1) * K 1 (q + 1 + 1) ∨ Vq ((gem χ m fun x1 x2 => X x1 (q + 1 + 1) x2 1) + -gem χ N fun p q_1 => dl p 1 * F 1 (q + 1 + 1) q_1) ≤ (2 * Vq (gem χ m fun x1 x2 => X x1 (q + 1 + 1) x2 1) - q2 m W fun x1 x2 => X x1 (q + 1 + 1) x2 1) + wt m (q + 1 + 1) * K 1 (q + 1 + 1)
      · left; /-> ⊢ (if q + 1 + 1 < m then 2 else 1) * Vq (gem χ N fun p q_1 => dl p 1 * F 1 (q + 1 + 1) q_1) ≤ wt m (q + 1 + 1) * K 1 (q + 1 + 1) -/ rw [gem_tp, o1, hK, wt]
      left; split_ifs with k
      --> k : q + 1 + 1 < m ∧ s + 1 + 1 < m
      --> ⊢ 2 * Vq (gem χ N fun x1 x2 => F 0 (q + 1 + 1) (s + 1 + 1) * (dl x1 0 * dl x2 0) + F 1 (q + 1 + 1) (s + 1 + 1) * (dl x1 1 * dl x2 1)) ≤ (1.4 + 2.1 * ↑0) * Vq (tp (χ 0) (χ 0)) * F 0 (q + 1 + 1) (s + 1 + 1) ^ 2 + (1.4 + 2.1 * ↑1) * Vq (tp (χ 1) (χ 1)) * F 1 (q + 1 + 1) (s + 1 + 1) ^ 2
      · simp [(hF 0 (by omega)).z _ _ (.inr (.inr (.inr (.inr k)))), (hF 1 (by omega)).z _ _ (.inr (.inr (.inr (.inr k)))), g0, hq_Vq.zero]
      --> k : ¬(q + 1 + 1 < m ∧ s + 1 + 1 < m)
      --> ⊢ 1 * Vq (gem χ N fun x1 x2 => F 0 (q + 1 + 1) (s + 1 + 1) * (dl x1 0 * dl x2 0) + F 1 (q + 1 + 1) (s + 1 + 1) * (dl x1 1 * dl x2 1)) ≤ (1.4 + 2.1 * ↑0) * Vq (tp (χ 0) (χ 0)) * F 0 (q + 1 + 1) (s + 1 + 1) ^ 2 + (1.4 + 2.1 * ↑1) * Vq (tp (χ 1) (χ 1)) * F 1 (q + 1 + 1) (s + 1 + 1) ^ 2
      rw [gem_add, gem_mul, gem_mul, gem_tp, gem_tp, o0, o1, one_mul]; refine (hq_Vq.tri Vq_pos _ _ (s := 0.4) (by norm_num)).trans (le_of_eq ?_)
      --> ⊢ (1 + 0.4) * Vq (↑(F 0 (q + 1 + 1) (s + 1 + 1)) • tp (χ 0) (χ 0)) + (1 + 1 / 0.4) * Vq (↑(F 1 (q + 1 + 1) (s + 1 + 1)) • tp (χ 1) (χ 1)) = …
      simp only [hq_Vq.smul, Complex.norm_real, Real.norm_eq_abs, sq_abs]; norm_num; /-> ⊢ 7 / 5 * (F 0 (q + 1 + 1) (s + 1 + 1) ^ 2 * Vq (tp (χ 0) (χ 0))) + 7 / 2 * (F 1 (q + 1 + 1) (s + 1 + 1) ^ 2 * Vq (tp (χ 1) (χ 1))) = 7 / 5 * Vq (tp (χ 0) (χ 0)) * F 0 (q + 1 + 1) (s + 1 + 1) ^ 2 + 7 / 2 * Vq (tp (χ 1) (χ 1)) * F 1 (q + 1 + 1) (s + 1 + 1) ^ 2 -/ ring
  have same := row X (del F) (fun q s => ∑ o ∈ range 2, 4 * (dl s o * (wt m q * K o q) + dl q o * (wt m s * K o s))) uX T.act fun q s => .inl (by
    --> q s : ℕ
    --> ⊢ (if q < m ∧ s < m then 2 else 1) * Vq (gem χ N fun x1 x2 => del F x1 x2 q s) ≤ ∑ o ∈ range 2, 4 * (dl s o * (wt m q * K o q) + dl q o * (wt m s * K o s))
    have t : ∀ o < 2, ∀ q, wt m q * Vq (gem χ N fun p r => F o q p * dl r o - dl p o * F o q r) ≤ 4 * (wt m q * K o q) := fun o ho q => by
      --> o : ℕ;  ho : o < 2
      --> ⊢ wt m q * Vq (gem χ N fun p r => F o q p * dl r o - dl p o * F o q r) ≤ 4 * (wt m q * K o q)
      rw [gem_sub, gem_tp, gem_tp, orb_dl (by omega), sub_eq_add_neg, mul_left_comm]
      --> ⊢ wt m q * Vq (tp (orb χ N (F o q)) (χ o) + -tp (χ o) (orb χ N (F o q))) ≤ wt m q * (4 * K o q)
      refine mul_le_mul_of_nonneg_left ((hq_Vq.tri2 Vq_pos _ _).trans ?_) (by unfold wt; /-> ⊢ 0 ≤ if q < m then 2 else 1 -/ positivity)
      --> ⊢ 2 * Vq (tp (orb χ N (F o q)) (χ o)) + 2 * Vq (-tp (χ o) (orb χ N (F o q))) ≤ 4 * K o q
      rw [hq_Vq.neg, Vq_swap, hK]; /-> ⊢ 2 * K o q + 2 * K o q ≤ 4 * K o q -/ linarith
    have y0 := (hF 0 (by omega)).sy; have y1 := (hF 1 (by omega)).sy
    --> y0 : ∀ (p q : ℕ), F 0 p q = F 0 q p;  y1 : ∀ (p q : ℕ), F 1 p q = F 1 q p
    simp only [del, del1, Pi.add_apply, sum_range_succ, sum_range_zero]
    rcases q with _ | _ | q <;> rcases s with _ | _ | s <;>
      simp only [z0, z1, d, Kz, zero_add, add_zero, zero_mul, mul_zero, one_mul, mul_one, sub_zero, zero_sub, g0, hq_Vq.zero, le_refl, m0, m1, true_and, and_true]
    --> ⊢ (if s + 1 + 1 < m then 2 else 1) * Vq (gem χ N fun x1 x2 => -(dl x2 0 * F 0 (s + 1 + 1) x1) + F 0 x2 (s + 1 + 1) * dl x1 0) ≤ 4 * (wt m (s + 1 + 1) * K 0 (s + 1 + 1))
    · refine le_trans (le_of_eq ?_) (t 0 (by omega) _); rw [← hq_Vq.neg, ← gn, wt]; congr 3; ext p r; rw [y0 r]; /-> p r : ℕ  ⊢ -(-(dl r 0 * F 0 (s + 1 + 1) p) + F 0 (s + 1 + 1) r * dl p 0) = F 0 (s + 1 + 1) p * dl r 0 - dl p 0 * F 0 (s + 1 + 1) r -/ ring
    --> ⊢ (if s + 1 + 1 < m then 2 else 1) * Vq (gem χ N fun x1 x2 => -(dl x2 1 * F 1 (s + 1 + 1) x1) + F 1 x2 (s + 1 + 1) * dl x1 1) ≤ 4 * (wt m (s + 1 + 1) * K 1 (s + 1 + 1))
    · refine le_trans (le_of_eq ?_) (t 1 (by omega) _); rw [← hq_Vq.neg, ← gn, wt]; congr 3; ext p r; rw [y1 r]; /-> p r : ℕ  ⊢ -(-(dl r 1 * F 1 (s + 1 + 1) p) + F 1 (s + 1 + 1) r * dl p 1) = F 1 (s + 1 + 1) p * dl r 1 - dl p 1 * F 1 (s + 1 + 1) r -/ ring
    --> ⊢ (if q + 1 + 1 < m then 2 else 1) * Vq (gem χ N fun x1 x2 => dl x2 0 * F 0 x1 (q + 1 + 1) - dl x1 0 * F 0 x2 (q + 1 + 1)) ≤ 4 * (wt m (q + 1 + 1) * K 0 (q + 1 + 1))
    · refine le_trans (le_of_eq ?_) (t 0 (by omega) _); rw [wt]; congr 3; ext p r; rw [y0 r, y0 p]; /-> p r : ℕ  ⊢ dl r 0 * F 0 (q + 1 + 1) p - dl p 0 * F 0 (q + 1 + 1) r = F 0 (q + 1 + 1) p * dl r 0 - dl p 0 * F 0 (q + 1 + 1) r -/ ring
    --> ⊢ (if q + 1 + 1 < m then 2 else 1) * Vq (gem χ N fun x1 x2 => dl x2 1 * F 1 x1 (q + 1 + 1) - dl x1 1 * F 1 x2 (q + 1 + 1)) ≤ 4 * (wt m (q + 1 + 1) * K 1 (q + 1 + 1))
    · refine le_trans (le_of_eq ?_) (t 1 (by omega) _); rw [wt]; congr 3; ext p r; rw [y1 r, y1 p]; /-> p r : ℕ  ⊢ dl r 1 * F 1 (q + 1 + 1) p - dl p 1 * F 1 (q + 1 + 1) r = F 1 (q + 1 + 1) p * dl r 1 - dl p 1 * F 1 (q + 1 + 1) r -/ ring)
  have zz : ∀ r < m, ∀ s < m, r + s = 1 ∨ (2 ≤ r ∧ 2 ≤ s) → (r = 0 ∧ s = 1) ∨ (r = 1 ∧ s = 0) ∨ (dl r 0 = 0 ∧ dl r 1 = 0 ∧ dl s 0 = 0 ∧ dl s 1 = 0 ∧ F 0 r s = 0 ∧ F 1 r s = 0) := fun r a s b k => by
    --> r : ℕ;  a : r < m;  s : ℕ;  b : s < m;  k : r + s = 1 ∨ 2 ≤ r ∧ 2 ≤ s
    --> ⊢ r = 0 ∧ s = 1 ∨ r = 1 ∧ s = 0 ∨ dl r 0 = 0 ∧ dl r 1 = 0 ∧ dl s 0 = 0 ∧ dl s 1 = 0 ∧ F 0 r s = 0 ∧ F 1 r s = 0
    by_cases c : 2 ≤ r ∧ 2 ≤ s
    --> c : 2 ≤ r ∧ 2 ≤ s
    · exact .inr (.inr ⟨if_neg (by omega), if_neg (by omega), if_neg (by omega), if_neg (by omega), (hF 0 (by omega)).z _ _ (by omega), (hF 1 (by omega)).z _ _ (by omega)⟩)
    --> c : ¬(2 ≤ r ∧ 2 ≤ s)
    · rw [← or_assoc]; left; /-> ⊢ r = 0 ∧ s = 1 ∨ r = 1 ∧ s = 0 -/ omega
  replace opp := opp fun r a s b k => by rcases zz r a s b k with ⟨rfl, rfl⟩ | ⟨rfl, rfl⟩ | k <;> simp [t12, del, del1, sum_range_succ, z0, z1, d, Kz, k]
  --> opp : (s2 N fun r s => Vq (gem χ N fun p q => t12 X p q r s + t12 (del F) p q r s)) ≤ (s2 m fun r s => (1 + w r s) * Vq (gem χ m fun x1 x2 => t12 X x1 x2 r s) - w r s * q2 m W fun x1 x2 => t12 X x1 x2 r s) + s2 N fun q s => ∑ o ∈ range 2, (dl q o * dl s o * M o + dl s o * (wt m q * K o q) + dl q o * (wt m s * K o s) + (1.4 + 2.1 * ↑o) * Vq (tp (χ o) (χ o)) * F o q s ^ 2)
  --> ⊢ (long)
  replace same := same fun r a s b k => by rcases zz r a s b k with ⟨rfl, rfl⟩ | ⟨rfl, rfl⟩ | k <;> simp [t12, del, del1, sum_range_succ, z0, z1, d, Kz, k]
  --> same : (s2 N fun r s => Vq (gem χ N fun p q => X p q r s + del F p q r s)) ≤ (s2 m fun r s => (1 + w r s) * Vq (gem χ m fun x1 x2 => X x1 x2 r s) - w r s * q2 m W fun x1 x2 => X x1 x2 r s) + s2 N fun q s => ∑ o ∈ range 2, 4 * (dl s o * (wt m q * K o q) + dl q o * (wt m s * K o s))
  --> ⊢ (long)
  have a : ∀ o < N, ∀ f : R2, s2 N (fun q s => dl s o * f q s) = ∑ q ∈ range N, f q o := fun o ho f => by simp [s2, dl, ho]
  have b : ∀ o < N, ∀ f : R2, s2 N (fun q s => dl q o * f q s) = ∑ q ∈ range N, f o q := fun o ho f => by simp [s2, dl, ho]
  have c : ∀ o < N, ∀ x, s2 N (fun q s => dl q o * dl s o * x) = x := fun o ho f => by simp [s2, dl, ho]
  have la : ∀ f g : R2, s2 N (fun q s => f q s + g q s) = s2 N f + s2 N g := by simp [s2, sum_add_distrib]
  have lm : ∀ (c : ℝ) (f : R2), s2 N (fun q s => c * f q s) = c * s2 N f := by simp [s2, mul_sum]
  have C0 := hC 0 (by omega); have C1 := hC 1 (by omega)
  --> C0 : ∑ q ∈ range N, wt m q * Vq (tp (χ 0) (orb χ N (F 0 q))) ≤ C 0
  --> C1 : ∑ q ∈ range N, wt m q * Vq (tp (χ 1) (orb χ N (F 1 q))) ≤ C 1  ⊢ (long)
  rw [ev, nv, nR_del m2 mN hF, one]
  simp only [sum_range_succ, sum_range_zero, zero_add, la, lm, a, b, c, show 0 < N by omega, show 1 < N by omega, t12, Pi.add_apply, hK, Nat.cast_zero, Nat.cast_one] at opp same C0 C1 ⊢
  --> same : … ≤ … + (4 * (∑ q ∈ range N, wt m q * K 0 q + ∑ q ∈ range N, wt m q * K 0 q) + 4 * (∑ q ∈ range N, wt m q * K 1 q + ∑ q ∈ range N, wt m q * K 1 q))
  --> C0 : ∑ x ∈ range N, wt m x * K 0 x ≤ C 0;  C1 : ∑ x ∈ range N, wt m x * K 1 x ≤ C 1  ⊢ (long)
  linarith only [opp, same, C0, C1]

lemma VData.row2 {J W y Γ} (h : VData e m J W y Γ) (u t : S2) (g : R2) (hg : ∀ p < m, ∀ q < m, cf e (L2 (u - t - t)) p q = g p q) (ξ : ℕ → ℝ) :
    2 * Vq (u + t) ≤ 3 * Vq u - q2 m W g + 6 * Vq t - (2 * ∑ j ∈ range J, ξ j * (inner ℂ (L2 (y j)) (L2 (u - t - t))).re - q1 J Γ ξ) := by
  have r := h.row (u - t - t) 0 g (by rwa [sub_zero]) ξ
  --> r : Vq (u - t - t + 0) ≤ 2 * Vq (u - t - t) - q2 m W g + 2 * Vq 0 - (2 * ∑ j ∈ range J, ξ j * (inner ℂ (L2 (y j)) (L2 (u - t - t - 0))).re - q1 J Γ ξ)
  obtain ⟨k, hk⟩ := hq_Vq.expand u t
  --> k : ℝ;  hk : ∀ (a b : ℝ), Vq (↑a • u + ↑b • t) = a ^ 2 * Vq u + a * b * k + b ^ 2 * Vq t
  have a := hk 1 1; have b := hk 1 (-1 + -1)
  --> a : Vq (↑1 • u + ↑1 • t) = 1 ^ 2 * Vq u + 1 * 1 * k + 1 ^ 2 * Vq t
  --> b : Vq (↑1 • u + ↑(-1 + -1) • t) = 1 ^ 2 * Vq u + 1 * (-1 + -1) * k + (-1 + -1) ^ 2 * Vq t
  simp only [Complex.ofReal_add, Complex.ofReal_neg, Complex.ofReal_one, add_smul, one_smul, neg_smul, ← add_assoc] at a b
  --> a : Vq (u + t) = 1 ^ 2 * Vq u + 1 * 1 * k + 1 ^ 2 * Vq t
  --> b : Vq (u + -t + -t) = 1 ^ 2 * Vq u + 1 * (-1 + -1) * k + (-1 + -1) ^ 2 * Vq t
  rw [← sub_eq_add_neg u, ← sub_eq_add_neg (u - t)] at b
  --> b : Vq (u - t - t) = 1 ^ 2 * Vq u + 1 * (-1 + -1) * k + (-1 + -1) ^ 2 * Vq t
  rw [add_zero, sub_zero, hq_Vq.zero] at r
  --> r : Vq (u - t - t) ≤ 2 * Vq (u - t - t) - q2 m W g + 2 * 0 - (2 * ∑ j ∈ range J, ξ j * (inner ℂ (L2 (y j)) (L2 (u - t - t))).re - q1 J Γ ξ)
  linarith only [a, b, r]
theorem primal2 (m2 : 2 ≤ m) (mN : m ≤ N) (he : ∀ p < N, e p = L2 (χ p)) {J W y Γ} (hV : VData e m J W y Γ) {X : R4} (sX : Sym 1 X) (uX : Supp m X)
    {F : ℕ → R2} (hF : ∀ o < 2, TailF m N (F o)) (h : R2) (hs : ∀ p < N, ∀ q < N, h q p = h p q) (hh : ∀ x, hq (orb χ N x) = q1 N h x) (M C : ℕ → ℝ) (E : ℝ)
    (w : R2) (w0 : ∀ r s, 0 ≤ w r s) (w1 : ∀ r < m, ∀ s < m, (if r = s then 1 else 2) ≤ 2 * w r s ∨ r + s = 1 ∨ (2 ≤ r ∧ 2 ≤ s))
    (hM : ∀ o < 2, 2 * Vq (gem χ m (X · o · o) + gem χ N (F o)) ≤ 3 * Vq (gem χ m (X · o · o)) - q2 m W (X · o · o) + 2 * M o)
    (hC : ∀ o < 2, ∑ q ∈ range N, wt m q * Vq (tp (χ o) (orb χ N (F o q))) ≤ C o) :
    ∃ v ∈ SymS 1, co e v = cx (X + del F) ∧ En v - E * ‖L2 v‖ ^ 2 ≤ 4 * s3 m (fun q r s => q1 m h (X · q r s)) - E * nR m X +
      2 * s2 m (fun r s => (1 + w r s) * Vq (gem χ m (X · · r s)) - w r s * q2 m W (X · · r s)) + 4 * s2 m (fun q s => (1 + w q s) * Vq (gem χ m (X · q · s)) - w q s * q2 m W (X · q · s)) +
      ∑ o ∈ range 2, (16 * s2 m (fun a r => X a o r o * ∑ p ∈ range N, h a p * F o p r) + 8 * ∑ r ∈ range N, q1 N h (F o · r) +
        (8 * h o o - 4 * E + (5.6 + 8.4 * o) * Vq (tp (χ o) (χ o))) * s2 N (fun p q => F o p q ^ 2) + 4 * M o + 24 * C o) := by
  obtain ⟨v, sv, cv, ev⟩ := primal m2 mN he hV sX uX hF h hs hh (fun o => M o - (Vq (gem χ m (X · o · o)) - q2 m W (X · o · o)) / 2) C E
    (fun r s => w r s + (dl r 0 * dl s 0 + dl r 1 * dl s 1) / 2) (fun r s => add_nonneg (w0 r s) (by unfold dl; positivity)) (fun r a s b => by
      --> r : ℕ;  a : r < m;  s : ℕ;  b : s < m
      --> ⊢ 1 ≤ w r s + (dl r 0 * dl s 0 + dl r 1 * dl s 1) / 2 ∨ r + s = 1 ∨ 2 ≤ r ∧ 2 ≤ s
      by_cases k : 2 ≤ r ∧ 2 ≤ s; /-> k : 2 ≤ r ∧ 2 ≤ s -/ exact .inr (.inr k)
      --> k : ¬(2 ≤ r ∧ 2 ≤ s)
      refine (w1 r a s b).imp_left fun j => ?_
      --> j : (if r = s then 1 else 2) ≤ 2 * w r s  ⊢ 1 ≤ w r s + (dl r 0 * dl s 0 + dl r 1 * dl s 1) / 2
      beta_reduce; unfold dl; split_ifs at j ⊢ <;> first | linarith only [j] | omega) (fun o ho => by linarith only [hM o ho]) hC
  --> v : S4;  sv : v ∈ SymS 1;  cv : (co e) v = cx (X + del F)
  refine ⟨v, sv, cv, ev.trans (le_of_eq ?_)⟩
  have k : ∀ f g : R2, s2 m (fun r s => (1 + (w r s + (dl r 0 * dl s 0 + dl r 1 * dl s 1) / 2)) * f r s - (w r s + (dl r 0 * dl s 0 + dl r 1 * dl s 1) / 2) * g r s) =
      s2 m (fun r s => (1 + w r s) * f r s - w r s * g r s) + (f 0 0 - g 0 0) / 2 + (f 1 1 - g 1 1) / 2 := fun f g => by
    --> f g : R2
    --> ⊢ (s2 m fun r s => (1 + (w r s + (dl r 0 * dl s 0 + dl r 1 * dl s 1) / 2)) * f r s - (w r s + (dl r 0 * dl s 0 + dl r 1 * dl s 1) / 2) * g r s) = (s2 m fun r s => (1 + w r s) * f r s - w r s * g r s) + (f 0 0 - g 0 0) / 2 + (f 1 1 - g 1 1) / 2
    have c : ∀ o < m, (f o o - g o o) / 2 = s2 m (fun q s => dl q o * dl s o * ((f q s - g q s) / 2)) := fun o ho => by simp [s2, dl, ho]
    rw [c 0 (by omega), c 1 (by omega)]; sums; under; /-> x✝² : x✝³ ∈ range m;  x✝ : x✝¹ ∈ range m  ⊢ (1 + (w x✝³ x✝¹ + (dl x✝³ 0 * dl x✝¹ 0 + dl x✝³ 1 * dl x✝¹ 1) / 2)) * f x✝³ x✝¹ - (w x✝³ x✝¹ + (dl x✝³ 0 * dl x✝¹ 0 + dl x✝³ 1 * dl x✝¹ 1) / 2) * g x✝³ x✝¹ = (1 + w x✝³ x✝¹) * f x✝³ x✝¹ - w x✝³ x✝¹ * g x✝³ x✝¹ + dl x✝³ 0 * dl x✝¹ 0 * ((f x✝³ x✝¹ - g x✝³ x✝¹) / 2) + dl x✝³ 1 * dl x✝¹ 1 * ((f x✝³ x✝¹ - g x✝³ x✝¹) / 2) -/ ring
  have z : ∀ p q r, X p q r r = 0 := fun p q r => by linarith only [sX.b p q r r]
  simp only [k, z, sum_range_succ, sum_range_zero, show gem χ m (fun _ _ => 0) = 0 by simp [gem, s2], show q2 m W (fun _ _ => 0) = 0 by simp [q2, s4], hq_Vq.zero]; ring

lemma soft2 {κ : ℝ} (h : 0 < κ) (f : S2) {T} (hT : HI (fun y => Tq (slice f y)) T) : Vq f ≤ T / κ + κ / 2 * ‖L2 f‖ ^ 2 :=
  (HI.re (ip_slice tmp_v12 f f)).le ((hT.div κ).add ((hi_norm f).cmul _)) fun y => soft h y _
lemma newton {p : ℝ} (hp : 0 < p) (c y : Space) (hy : 0 < ‖y - c‖) : (∫ x, ((‖x - y‖⁻¹ : ℝ) : ℂ) * gs p c x).re ≤ mom 0 p * ‖y - c‖⁻¹ := by
  have hs : ∀ u : ℝ, 0 < p + u ^ 2 := fun u => by positivity
  rw [coul_rep (isS_gs hp c)]; simp only [gs_S (hs _)]; simp only [gs, ← Complex.ofReal_mul, integral_complex_ofReal, Complex.ofReal_re]
  --> ⊢ ∫ (x : ℝ) in Set.Ioi 0, 2 / √Real.pi * (mom 0 (p + x ^ 2) * Real.exp (-(p * x ^ 2 / (p + x ^ 2)) * ‖y - c‖ ^ 2)) ≤ mom 0 p * ‖y - c‖⁻¹
  generalize ‖y - c‖ = r at hy
  --> r : ℝ;  hy : 0 < r
  --> ⊢ ∫ (x : ℝ) in Set.Ioi 0, 2 / √Real.pi * (mom 0 (p + x ^ 2) * Real.exp (-(p * x ^ 2 / (p + x ^ 2)) * r ^ 2)) ≤ mom 0 p * r⁻¹
  calc _ = 2 * Real.pi / p * ∫ t in (0 : ℝ)..1, Real.exp (-(p * r ^ 2) * t ^ 2) := by
        rw [subst_t hp, ← integral_const_mul]; congr 1; ext u
        --> u : ℝ
        --> ⊢ 2 / √Real.pi * (mom 0 (p + u ^ 2) * Real.exp (-(p * u ^ 2 / (p + u ^ 2)) * r ^ 2)) = 2 * Real.pi / p * (p / ((p + u ^ 2) * √(p + u ^ 2)) * Real.exp (-(p * r ^ 2) * (u / √(p + u ^ 2)) ^ 2))
        rw [div_pow, Real.sq_sqrt (hs u).le, mom, Real.sqrt_div Real.pi_pos.le]; simp only [Nat.factorial_zero, zero_add, pow_one]; push_cast; /-> ⊢ 2 / √Real.pi * (Real.pi * (√Real.pi / √(p + u ^ 2)) * 1 / (p + u ^ 2) * …) = 2 * Real.pi / p * (p / ((p + u ^ 2) * √(p + u ^ 2)) * Real.exp (-(p * r ^ 2) * (u ^ 2 / (p + u ^ 2)))) -/ field_simp
    _ ≤ 2 * Real.pi / p * ∫ t in Set.Ioi (0 : ℝ), Real.exp (-(p * r ^ 2) * t ^ 2) := by
        rw [intervalIntegral.integral_of_le zero_le_one]
        --> ⊢ 2 * Real.pi / p * ∫ (x : ℝ) in Set.Ioc 0 1, Real.exp (-(p * r ^ 2) * x ^ 2) ∂volume ≤ …
        exact mul_le_mul_of_nonneg_left (setIntegral_mono_set (integrable_exp_neg_mul_sq (by positivity)).integrableOn (.of_forall fun _ => (Real.exp_pos _).le) Set.Ioc_subset_Ioi_self.eventuallyLE) (by positivity)
    _ = _ := by
        rw [integral_gaussian_Ioi, mom, ← div_div, Real.sqrt_div' _ (sq_nonneg r), Real.sqrt_sq hy.le]; simp only [Nat.factorial_zero]; push_cast; /-> ⊢ 2 * Real.pi / p * (√(Real.pi / p) / r / 2) = Real.pi * √(Real.pi / p) * 1 / p ^ 1 * r⁻¹ -/ ring
/-- A bound on the potential of an orbital, from a spherical approximation. -/
lemma jbound (o a : S1) (n : ℕ) (w p : ℕ → ℝ) (hp : ∀ i < n, 0 < w i ∧ 0 < p i) (A : ℕ) (ha : ∀ x, a x = ∑ i ∈ range n, w i * gs (p i) (ax (RN A)) x) {s κ : ℝ} (hs : 0 < s) (hκ : 0 < κ) (f : S1) :
    Vq (tp o f) ≤ (1 + s) * ‖L2 a‖ ^ 2 * Vn A f + (1 + 1 / s) * (Tq (o - a) / κ + κ / 2 * ‖L2 (o - a)‖ ^ 2) * ‖L2 f‖ ^ 2 := by
  have e : ∀ {u}, Tmp u → (ip u a a).re = s2 n fun i j => w i * w j * (∫ x, (u x : ℂ) * gs (p i + p j) (ax (RN A)) x).re := fun {u} hu => by
    --> u : Space → ℝ;  hu : Tmp u
    --> ⊢ (ip u a a).re = s2 n fun i j => w i * w j * (∫ (x : Space), ↑(u x) * gs (p i + p j) (ax (RN A)) x).re
    refine ((HI.re ⟨hu.int a a, rfl⟩).cg fun x => ?_).2.symm.trans (HI.sum _ fun i hi => HI.sum _ fun j hj =>
      (HI.re ⟨hu _ (isS_gs (add_pos (hp i (mem_range.1 hi)).2 (hp j (mem_range.1 hj)).2) _), rfl⟩).cmul _).2
    --> x : Space
    --> ⊢ (↑(u x) * ((starRingEnd ℂ) (a x) * a x)).re = ∑ i ∈ range n, ∑ i_1 ∈ range n, w i * w i_1 * (↑(u x) * gs (p i + p i_1) (ax (RN A)) x).re
    simp only [ha, gs, ← Complex.ofReal_mul, ← Complex.ofReal_sum, Complex.conj_ofReal, Complex.ofReal_re]
    --> ⊢ u x * ((∑ i ∈ range n, w i * Real.exp (-p i * ‖x - ax (RN A)‖ ^ 2)) * ∑ i ∈ range n, w i * Real.exp (-p i * ‖x - ax (RN A)‖ ^ 2)) = ∑ x_1 ∈ range n, ∑ x_2 ∈ range n, w x_1 * w x_2 * (u x * Real.exp (-(p x_1 + p x_2) * ‖x - ax (RN A)‖ ^ 2))
    rw [sum_mul_sum]; sums; under; rw [neg_add, add_mul, Real.exp_add]; /-> x✝² : x✝³ ∈ range n;  x✝ : x✝¹ ∈ range n  ⊢ u x * (w x✝³ * Real.exp (-p x✝³ * ‖x - ax (RN A)‖ ^ 2) * (w x✝¹ * Real.exp (-p x✝¹ * ‖x - ax (RN A)‖ ^ 2))) = w x✝³ * w x✝¹ * (u x * (Real.exp (-p x✝³ * ‖x - ax (RN A)‖ ^ 2) * Real.exp (-p x✝¹ * ‖x - ax (RN A)‖ ^ 2))) -/ ring
  have h1 := HI.re (ip_slice tmp_v12 (tp o f) (tp o f))
  --> h1 : HI (fun y => (ip (fun x => ‖(x, y).1 - (x, y).2‖⁻¹) (slice (tp o f) y) (slice (tp o f) y)).re) (ip (fun x => ‖x.1 - x.2‖⁻¹) (tp o f) (tp o f)).re
  have h2 := (HI.cmul ⟨(tmp_coul (ax (RN A))).int2 f, (ip_self _ f).symm⟩ ((1 + s) * ‖L2 a‖ ^ 2)).add (HI.cmul ⟨int2 f, (norm_L2 f).symm⟩ ((1 + 1 / s) * (Tq (o - a) / κ + κ / 2 * ‖L2 (o - a)‖ ^ 2)))
  --> h2 : HI (fun y => (1 + s) * ‖L2 a‖ ^ 2 * (‖y - ax (RN A)‖⁻¹ * ‖f y‖ ^ 2) + (1 + 1 / s) * (Tq (o - a) / κ + κ / 2 * ‖L2 (o - a)‖ ^ 2) * ‖f y‖ ^ 2) ((1 + s) * ‖L2 a‖ ^ 2 * (ip (fun y => ‖y - ax (RN A)‖⁻¹) f f).re + (1 + 1 / s) * (Tq (o - a) / κ + κ / 2 * ‖L2 (o - a)‖ ^ 2) * ‖L2 f‖ ^ 2)
  refine h1.2.ge.trans ((integral_mono_ae h1.1 h2.1 ?_).trans h2.2.le)
  --> ⊢ (fun y => (ip (fun x => ‖(x, y).1 - (x, y).2‖⁻¹) (slice (tp o f) y) (slice (tp o f) y)).re) ≤ᵐ[volume] fun y => (1 + s) * ‖L2 a‖ ^ 2 * (‖y - ax (RN A)‖⁻¹ * ‖f y‖ ^ 2) + … * ‖f y‖ ^ 2
  filter_upwards [ae_dist (ax (RN A))] with y hy
  --> y : Space;  hy : 0 < ‖y - ax (RN A)‖
  --> ⊢ (ip (fun x => ‖x - y‖⁻¹) (slice (tp o f) y) (slice (tp o f) y)).re ≤ …
  rw [show slice (tp o f) y = f y • (a + (o - a)) by ext x; simp [mul_comm], (tmp_coul y).hq.smul]
  --> ⊢ ‖f y‖ ^ 2 * (ip (fun x => ‖x - y‖⁻¹) (a + (o - a)) (a + (o - a))).re ≤ …
  have b := (tmp_coul y).hq.tri (ip_nonneg fun _ => by positivity) a (o - a) hs
  --> b : (ip (fun x => ‖x - y‖⁻¹) (a + (o - a)) (a + (o - a))).re ≤ (1 + s) * (ip (fun x => ‖x - y‖⁻¹) a a).re + (1 + 1 / s) * (ip (fun x => ‖x - y‖⁻¹) (o - a) (o - a)).re
  have c : (ip (fun x => ‖x - y‖⁻¹) a a).re ≤ ‖L2 a‖ ^ 2 * ‖y - ax (RN A)‖⁻¹ := by
    rw [← re_self, ← ip_one, e (tmp_coul y), e (tmp_const 1)]; sums; refine s2_le fun i hi j hj => ?_
    --> i : ℕ;  hi : i < n;  j : ℕ;  hj : j < n
    --> ⊢ w i * w j * (∫ (x : Space), ↑‖x - y‖⁻¹ * gs (p i + p j) (ax (RN A)) x).re ≤ w i * w j * (∫ (x : Space), ↑1 * gs (p i + p j) (ax (RN A)) x).re * ‖y - ax (RN A)‖⁻¹
    have q := add_pos (hp i hi).2 (hp j hj).2
    --> q : 0 < p i + p j
    rw [mul_assoc (w i * w j)]; simp only [Complex.ofReal_one, one_mul, int_gs q, Complex.ofReal_re]
    --> ⊢ … ≤ w i * w j * (mom 0 (p i + p j) * ‖y - ax (RN A)‖⁻¹)
    exact mul_le_mul_of_nonneg_left (newton q _ y hy) (mul_pos (hp i hi).1 (hp j hj).1).le
  refine (mul_le_mul_of_nonneg_left (b.trans (add_le_add (mul_le_mul_of_nonneg_left c (by positivity)) (mul_le_mul_of_nonneg_left (soft hκ y _) (by positivity)))) (sq_nonneg _)).trans (le_of_eq (by ring))

lemma gs_quad {p : ℝ} (hp : 0 < p) (W : Space) {f : Space → ℂ} (A B : ℝ) (u : Space) (h : ∀ x, f x = (A * ‖x - W‖ ^ 2 + inner ℝ (x - W) u + B : ℝ) * gs p W x) :
    ∫ x, f x = ((A * 3 / (2 * p) + B) * mom 0 p : ℝ) := by
  have p0 := Complex.ofReal_ne_zero.2 hp.ne'
  --> p0 : ↑p ≠ 0
  have k := fun i : Fin 3 => ((isS_pg 0 0 hp W).tmul (g := fun x => ((A * (x i - W i) + u i : ℝ) : ℂ))
    (Complex.ofRealCLM.hasTemperateGrowth.comp (((Function.HasTemperateGrowth.const A).mul ((EuclideanSpace.proj i : Space →L[ℝ] ℝ).hasTemperateGrowth.sub (.const _))).add (.const _)))).ibp (ev i)
    (g := fun x => A * pg 0 0 p W x + ((A * (x i - W i) + u i : ℝ) : ℂ) * dpg 0 0 p W (ev i) x) fun x => by
      --> i : Fin 3;  x : Space
      --> ⊢ HasDerivAt (fun t => ↑(A * ((x + t • ev i).ofLp i - W.ofLp i) + u.ofLp i) * pg 0 0 p W (x + t • ev i)) (↑A * pg 0 0 p W x + ↑(A * (x.ofLp i - W.ofLp i) + u.ofLp i) * dpg 0 0 p W (ev i) x) 0
      simpa [ev] using ((((((hasDerivAt_id' (0 : ℝ)).const_add (x i)).sub_const (W i)).const_mul A).add_const (u i)).ofReal_comp).fun_mul (hd_pg 0 0 p W (ev i) x)
  --> k : ∀ (i : Fin 3), Integrable (fun x => ↑A * pg 0 0 p W x + ↑(A * (x.ofLp i - W.ofLp i) + u.ofLp i) * dpg 0 0 p W (ev i) x) volume ∧ ∫ (x : Space), ↑A * pg 0 0 p W x + ↑(A * (x.ofLp i - W.ofLp i) + u.ofLp i) * dpg 0 0 p W (ev i) x = 0
  rw [sum_ibp k (fun _ => -1 / (2 * p)) ((isS_gs hp W).int.const_mul (A * 3 / (2 * p) + B : ℝ)), integral_const_mul, int_gs hp, Complex.ofReal_mul]
  --> ⊢ ∀ (x : Space), f x = ↑(A * 3 / (2 * p) + B) * gs p W x + ∑ i, -1 / (2 * ↑p) * (↑A * pg 0 0 p W x + ↑(A * (x.ofLp i - W.ofLp i) + u.ofLp i) * dpg 0 0 p W (ev i) x)
  intro x; simp only [h, Fin.sum_univ_three, dpg, inner_ev, pg00, nsq]
  --> x : Space  ⊢ (long)
  simp only [PiLp.inner_apply, Fin.sum_univ_three, PiLp.sub_apply, RCLike.inner_apply, conj_trivial]; push_cast; field_simp; ring
def ekin (p c q d g p' c' q' d' g' : ℝ) : ℝ :=
  let a := p * g / (p + g) + q
  let A := ctr (p * g / (p + g)) c q d
  let b := p' * g' / (p' + g') + q'
  let B := ctr (p' * g' / (p' + g')) c' q' d'
  let s := p + g + (p' + g')
  let n := (p + g) * (p' + g') / s
  let k := g / (p + g) - g' / (p' + g')
  let D := k * ctr a A b B + p / (p + g) * c - p' / (p' + g') * c'
  let w := n * (a + b) / (a + b + n * k ^ 2)
  efac (p * g / (p + g)) c q d * efac (p' * g' / (p' + g')) c' q' d' * efac a A b B * mom 0 s * mom 0 (a + b + n * k ^ 2) * Real.exp (-(w * D ^ 2)) * w * (3 - 2 * w * D ^ 2)
lemma gs_T {p q : ℝ} (hs : 0 < p + q) {c d} {a b : ℂ} {f g : S1} (hf : ∀ x, f x = a * gs p c x) (hg : ∀ x, g x = b * gs q d x) :
    Tf f g = conj a * b * gs (p * q / (p + q)) c d * (mom 0 (p + q) * (p * q / (p + q)) * (3 - 2 * (p * q / (p + q)) * ‖d - c‖ ^ 2) : ℝ) := by
  have d1 : ∀ v x, dv v f x = a * dpg 0 0 p c v x := fun v x => (dv_line v f x).unique (by simpa only [hf, pg00] using (hd_pg 0 0 p c v x).const_mul a)
  have d2 : ∀ v x, dv v g x = b * dpg 0 0 q d v x := fun v x => (dv_line v g x).unique (by simpa only [hg, pg00] using (hd_pg 0 0 q d v x).const_mul b)
  simp only [Tf, inner_L2]; rw [← integral_finset_sum _ fun i _ => ((isS (dv (ev i) f)).cj.mul (isS (dv (ev i) g))).int, ← integral_div]
  --> ⊢ ∫ (a : Space), (∑ i, (starRingEnd ℂ) (((dv (ev i)) f) a) * ((dv (ev i)) g) a) / 2 = …
  trans ∫ x, conj a * b * gs (p * q / (p + q)) c d * ((2 * p * q * inner ℝ (x - c) (x - d) : ℝ) * gs (p + q) ((p / (p + q)) • c + (q / (p + q)) • d) x)
  --> ⊢ … = ∫ (x : Space), … * (↑(2 * p * q * inner ℝ (x - c) (x - d)) * gs (p + q) ((p / (p + q)) • c + (q / (p + q)) • d) x)
  · congr 1; ext x
    --> x : Space  ⊢ (∑ i, (starRingEnd ℂ) (((dv (ev i)) f) x) * ((dv (ev i)) g) x) / 2 = …
    trans conj a * b * (2 * p * q * inner ℝ (x - c) (x - d) : ℝ) * (gs p c x * gs q d x)
    --> ⊢ … = (starRingEnd ℂ) a * b * … * (gs p c x * gs q d x)
    · simp only [d1, d2, dpg, inner_ev, pg00]; simp [PiLp.inner_apply, Fin.sum_univ_three, conj_gs, map_ofNat]; ring
    --> ⊢ (starRingEnd ℂ) a * b * … * (gs p c x * gs q d x) = (starRingEnd ℂ) a * b * gs (p * q / (p + q)) c d * (↑(2 * p * q * inner ℝ (x - c) (x - d)) * …)
    · rw [gs_mul hs.ne']; /-> ⊢ … * (gs (p * q / (p + q)) c d * …) = (starRingEnd ℂ) a * b * gs (p * q / (p + q)) c d * (↑(2 * p * q * inner ℝ (x - c) (x - d)) * gs (p + q) ((p / (p + q)) • c + (q / (p + q)) • d) x) -/ ring
  --> ⊢ ∫ (x : Space), … * (↑(2 * p * q * inner ℝ (x - c) (x - d)) * gs (p + q) ((p / (p + q)) • c + (q / (p + q)) • d) x) = (starRingEnd ℂ) a * b * gs (p * q / (p + q)) c d * …
  rw [integral_const_mul, gs_quad hs ((p / (p + q)) • c + (q / (p + q)) • d) (2 * p * q) (-2 * (p * q / (p + q)) ^ 2 * ‖d - c‖ ^ 2) ((2 * p * q * (q - p) / (p + q)) • (d - c))]
  --> ⊢ … * ↑((2 * p * q * 3 / (2 * (p + q)) + -2 * (p * q / (p + q)) ^ 2 * ‖d - c‖ ^ 2) * mom 0 (p + q)) = …
  · congr 2; field_simp; /-> ⊢ p * q * (3 * (p + q) + -(2 * p * q * ‖d - c‖ ^ 2)) * mom 0 (p + q) = p * q * mom 0 (p + q) * (3 * (p + q) - 2 * p * q * ‖d - c‖ ^ 2) -/ ring
  --> ⊢ ∀ (x : Space), … * … = ↑(2 * p * q * ‖x - ((p / (p + q)) • c + (q / (p + q)) • d)‖ ^ 2 + inner ℝ (x - ((p / (p + q)) • c + (q / (p + q)) • d)) ((2 * p * q * (q - p) / (p + q)) • (d - c)) + -2 * (p * q / (p + q)) ^ 2 * ‖d - c‖ ^ 2) * gs (p + q) ((p / (p + q)) • c + (q / (p + q)) • d) x
  · intro x; congr 2; simp only [PiLp.inner_apply, Fin.sum_univ_three, PiLp.sub_apply, PiLp.add_apply, PiLp.smul_apply, smul_eq_mul, RCLike.inner_apply, conj_trivial, nsq]; field_simp; ring
lemma ecg_T {p q g p' q' g' : ℝ} (hp : 0 < p) (hq : 0 < q) (hg : 0 < g) (hp' : 0 < p') (hq' : 0 < q') (hg' : 0 < g') {c d c' d'} {f f' : S2}
    (hf : ⇑f = ecg p c q d g) (hf' : ⇑f' = ecg p' c' q' d' g') : ∫ y, Tf (slice f y) (slice f' y) = ekin p c q d g p' c' q' d' g' := by
  have m : ∀ {a q : ℝ}, 0 < a + q → ∀ z d y, gs a (ax z) y * gs q (ax d) y = efac a z q d * gs (a + q) (ax (ctr a z q d)) y := fun h z d y => by
    --> hf : ⇑f = ecg p c q d✝ g;  h : 0 < a✝ + q✝;  z : ℝ;  y : Space
    --> ⊢ gs a✝ (ax z) y * gs q✝ (ax d) y = ↑(efac a✝ z q✝ d) * gs (a✝ + q✝) (ax (ctr a✝ z q✝ d)) y
    simpa only [pg00, add_zero] using pg_mul h.ne' 0 0 0 0 z d y
  have e : ∀ {p q g c d : ℝ} {f : S2}, 0 < p → 0 < q → 0 < g → ⇑f = ecg p c q d g → ∀ y x, slice f y x = efac (p * g / (p + g)) c q d * gs (p * g / (p + g) + q) (ax (ctr (p * g / (p + g)) c q d)) y *
      gs (p + g) ((p / (p + g)) • ax c + (g / (p + g)) • y) x := fun {p q g c d f} hp hq hg hf y x => by
    --> hp✝ : 0 < p✝;  hq✝ : 0 < q✝;  hg✝ : 0 < g✝;  hf✝ : ⇑f✝ = ecg p✝ c✝ q✝ d✝ g✝;  y x : Space
    --> ⊢ (slice f y) x = ↑(efac (p * g / (p + g)) c q d) * gs (p * g / (p + g) + q) (ax (ctr (p * g / (p + g)) c q d)) y * gs (p + g) ((p / (p + g)) • ax c + (g / (p + g)) • y) x
    rw [← m (by positivity), slice_apply, hf, ecg, prim0, prim0, mul_right_comm, gs_mul (add_pos hp hg).ne']; ring
  simp only [fun y => gs_T (by positivity) (e hp hq hg hf y) (e hp' hq' hg' hf' y), map_mul, conj_gs, Complex.conj_ofReal]
  unfold ekin; extract_lets a A b B s n k D w
  --> a A b B s n k D w : ℝ  ⊢ (long)
  have ab : 0 < a + b := by positivity
  have n0 : 0 < a + b + n * k ^ 2 := by positivity
  change ∫ y, _ * gs a (ax A) y * (_ * gs b (ax B) y) * gs n _ _ * ((mom 0 s * n * (3 - 2 * n * _) : ℝ) : ℂ) = _
  generalize efac (p * g / (p + g)) c q d = E1; generalize efac (p' * g' / (p' + g')) c' q' d' = E2
  --> E1 E2 : ℝ
  --> ⊢ ∫ (y : Space), ↑E1 * gs a (ax A) y * (↑E2 * gs b (ax B) y) * gs n ((p / (p + g)) • ax c + (g / (p + g)) • y) ((p' / (p' + g')) • ax c' + (g' / (p' + g')) • y) * ↑(mom 0 s * n * (3 - 2 * n * ‖(p' / (p' + g')) • ax c' + (g' / (p' + g')) • y - ((p / (p + g)) • ax c + (g / (p + g)) • y)‖ ^ 2)) = ↑(E1 * E2 * efac a A b B * mom 0 s * mom 0 (a + b + n * k ^ 2) * Real.exp (-(w * D ^ 2)) * w * (3 - 2 * w * D ^ 2))
  have v : ∀ y : Space, ‖(p' / (p' + g')) • ax c' + (g' / (p' + g')) • y - ((p / (p + g)) • ax c + (g / (p + g)) • y)‖ = ‖k • (y - ax (ctr a A b B)) + ax D‖ := fun y => by
    --> y : Space  ⊢ … = ‖k • (y - ax (ctr a A b B)) + ax D‖
    rw [norm_sub_rev]; congr 1; simp only [ax, D, k]; /-> ⊢ (p / (p + g)) • c • ev 2 + (g / (p + g)) • y - ((p' / (p' + g')) • c' • ev 2 + (g' / (p' + g')) • y) = (g / (p + g) - g' / (p' + g')) • (y - ctr a A b B • ev 2) + ((g / (p + g) - g' / (p' + g')) * ctr a A b B + p / (p + g) * c - p' / (p' + g') * c') • ev 2 -/ module
  have hw : w = n * (a + b) / (a + b + n * k ^ 2) := rfl
  clear_value w D k n s B b A a
  let C := E1 * E2 * efac a A b B * mom 0 s * Real.exp (-(w * D ^ 2))
  have e3 : ∀ z, ax z 0 = 0 ∧ ax z 1 = 0 ∧ ax z 2 = z := by simp [ax, ev]
  rw [gs_quad n0 (ax (ctr a A b B - n * k * D / (a + b + n * k ^ 2))) (C * (-2 * n ^ 2 * k ^ 2)) (C * (3 * n - 2 * w ^ 2 * D ^ 2)) (ax (C * (-4 * n * k * w * D)))]
  --> ⊢ ↑((C * (-2 * n ^ 2 * k ^ 2) * 3 / (2 * (a + b + n * k ^ 2)) + C * (3 * n - 2 * w ^ 2 * D ^ 2)) * mom 0 (a + b + n * k ^ 2)) = …
  · congr 1; simp only [C]; generalize Real.exp _ = X; rw [hw]; field_simp; /-> X : ℝ  ⊢ E1 * E2 * efac a A b B * mom 0 s * X * n * (-(n * k ^ 2 * 3 * (a + b + n * k ^ 2)) + (3 * (a + b + n * k ^ 2) ^ 2 - 2 * n * (a + b) ^ 2 * D ^ 2)) * mom 0 (a + b + n * k ^ 2) = E1 * E2 * efac a A b B * mom 0 s * X * n * (a + b) * mom 0 (a + b + n * k ^ 2) * (3 * (a + b + n * k ^ 2) - 2 * n * (a + b) * D ^ 2) -/ ring
  intro y
  --> y : Space
  --> ⊢ … = ↑(C * (-2 * n ^ 2 * k ^ 2) * ‖y - ax (ctr a A b B - n * k * D / (a + b + n * k ^ 2))‖ ^ 2 + inner ℝ (y - ax (ctr a A b B - n * k * D / (a + b + n * k ^ 2))) (ax (C * (-4 * n * k * w * D))) + C * (3 * n - 2 * w ^ 2 * D ^ 2)) * gs (a + b + n * k ^ 2) (ax (ctr a A b B - n * k * D / (a + b + n * k ^ 2))) y
  have h1 := m ab A B y
  --> h1 : gs a (ax A) y * gs b (ax B) y = ↑(efac a A b B) * gs (a + b) (ax (ctr a A b B)) y
  have h2 : gs (a + b) (ax (ctr a A b B)) y * Real.exp (-n * ‖k • (y - ax (ctr a A b B)) + ax D‖ ^ 2) = Real.exp (-(w * D ^ 2)) * gs (a + b + n * k ^ 2) (ax (ctr a A b B - n * k * D / (a + b + n * k ^ 2))) y := by
    simp only [gs, ← Complex.ofReal_mul, ← Real.exp_add, nsq, PiLp.sub_apply, PiLp.add_apply, PiLp.smul_apply, smul_eq_mul, e3, hw]
    --> ⊢ ↑(Real.exp (-(a + b) * ((y.ofLp 0 - 0) ^ 2 + (y.ofLp 1 - 0) ^ 2 + (y.ofLp 2 - ctr a A b B) ^ 2) + -n * ((k * (y.ofLp 0 - 0) + 0) ^ 2 + (k * (y.ofLp 1 - 0) + 0) ^ 2 + (k * (y.ofLp 2 - ctr a A b B) + D) ^ 2))) = ↑(Real.exp (-(n * (a + b) / (a + b + n * k ^ 2) * D ^ 2) + -(a + b + n * k ^ 2) * ((y.ofLp 0 - 0) ^ 2 + (y.ofLp 1 - 0) ^ 2 + (y.ofLp 2 - …) ^ 2)))
    congr 2; generalize a + b = u at n0; field_simp; /-> u : ℝ;  n0 : 0 < u + n * k ^ 2  ⊢ (-(u * …) + -(n * (((y.ofLp 0 - 0) * k + 0) ^ 2 + ((y.ofLp 1 - 0) * k + 0) ^ 2 + ((y.ofLp 2 - ctr a A b B) * k + D) ^ 2))) * (u + n * k ^ 2) = -(u * n * D ^ 2) + -(((y.ofLp 0 - 0) ^ 2 + (y.ofLp 1 - 0) ^ 2) * (u + n * k ^ 2) ^ 2 + (y.ofLp 2 * (u + n * k ^ 2) - (ctr a A b B * (u + n * k ^ 2) - n * k * D)) ^ 2) -/ ring
  rw [gs.eq_1 n, v]
  --> ⊢ … * ↑(Real.exp (-n * ‖k • (y - ax (ctr a A b B)) + ax D‖ ^ 2)) * ↑(mom 0 s * n * (3 - 2 * n * ‖k • (y - ax (ctr a A b B)) + ax D‖ ^ 2)) = …
  trans ((C * (n * (3 - 2 * n * ‖k • (y - ax (ctr a A b B)) + ax D‖ ^ 2)) : ℝ) : ℂ) * gs (a + b + n * k ^ 2) (ax (ctr a A b B - n * k * D / (a + b + n * k ^ 2))) y
  --> ⊢ … = ↑(C * (n * (3 - 2 * n * ‖k • (y - ax (ctr a A b B)) + ax D‖ ^ 2))) * …
  · simp only [C, Complex.ofReal_mul]; generalize ((3 - 2 * n * _ : ℝ) : ℂ) = P; generalize (Real.exp (-n * _) : ℂ) = X at h2
    --> P X : ℂ;  h2 : gs (a + b) (ax (ctr a A b B)) y * X = …
    --> ⊢ … * X * (↑(mom 0 s) * ↑n * P) = ↑E1 * ↑E2 * ↑(efac a A b B) * ↑(mom 0 s) * ↑(Real.exp (-(w * D ^ 2))) * (↑n * P) * …
    linear_combination E1 * E2 * mom 0 s * n * P * (X * h1 + efac a A b B * h2)
  --> ⊢ ↑(C * (n * …)) * … = ↑(C * (-2 * n ^ 2 * k ^ 2) * ‖y - ax (ctr a A b B - n * k * D / (a + b + n * k ^ 2))‖ ^ 2 + inner ℝ (y - ax (ctr a A b B - n * k * D / (a + b + n * k ^ 2))) (ax (C * (-4 * n * k * w * D))) + C * (3 * n - 2 * w ^ 2 * D ^ 2)) * gs (a + b + n * k ^ 2) (ax (ctr a A b B - n * k * D / (a + b + n * k ^ 2))) y
  · congr 2; simp only [PiLp.inner_apply, Fin.sum_univ_three, PiLp.sub_apply, PiLp.add_apply, PiLp.smul_apply, smul_eq_mul, RCLike.inner_apply, conj_trivial, nsq, e3]
    --> ⊢ C * (n * (3 - 2 * n * ((k * (y.ofLp 0 - 0) + 0) ^ 2 + (k * (y.ofLp 1 - 0) + 0) ^ 2 + (k * (y.ofLp 2 - ctr a A b B) + D) ^ 2))) = C * (-2 * n ^ 2 * k ^ 2) * ((y.ofLp 0 - 0) ^ 2 + (y.ofLp 1 - 0) ^ 2 + (y.ofLp 2 - …) ^ 2) + (0 * (y.ofLp 0 - 0) + 0 * (y.ofLp 1 - 0) + C * (-4 * n * k * w * D) * (y.ofLp 2 - …)) + C * (3 * n - 2 * w ^ 2 * D ^ 2)
    clear_value C; rw [hw]; generalize a + b = u at n0; field_simp; /-> u : ℝ;  n0 : 0 < u + n * k ^ 2  ⊢ (long) -/ ring

end Q
end

noncomputable section
namespace Q
open Finset Matrix

/-- An enumeration of the pairs of a magnetic and a radial number. -/
structure Flat (T : Type) (L : ℕ) (n : ℕ → ℕ) where
  mz : T → ℤ
  ri : T → ℕ
  lt : ∀ p, (mz p).natAbs < L ∧ ri p < n (mz p).natAbs
  inj : ∀ p q, mz p = mz q → ri p = ri q → p = q
  surj : ∀ μ : ℤ, μ.natAbs < L → ∀ i < n μ.natAbs, ∃ p, mz p = μ ∧ ri p = i
def dg (l : ℕ) : ℕ := if l = 0 then 1 else 2
section
variable {T U V : Type} [Fintype T] [Fintype U] [Fintype V] {L : ℕ} {n k r : ℕ → ℕ} (A : Flat T L n) (B : Flat U L k) (C : Flat V L r)
def Flat.neg : Flat T L n := ⟨fun p => -A.mz p, A.ri, by simpa using A.lt, by simpa using A.inj, fun μ h i hi => by
  --> ⊢ ∃ p, -A.mz p = μ ∧ A.ri p = i
  simpa [neg_eq_iff_eq_neg] using A.surj (-μ) (by simpa) i (by simpa)⟩
lemma Flat.sum {M : Type} [AddCommMonoid M] (g : ℤ → ℕ → M) : ∑ p, g (A.mz p) (A.ri p) = ∑ μ ∈ Ioo (-L : ℤ) L, ∑ i ∈ range (n μ.natAbs), g μ i := by
  rw [sum_sigma']
  --> ⊢ ∑ p, g (A.mz p) (A.ri p) = ∑ x ∈ (Ioo (-↑L) ↑L).sigma fun μ => range (n μ.natAbs), g x.fst x.snd
  refine sum_bij (fun p _ => ⟨A.mz p, A.ri p⟩) (fun p _ => by have := A.lt p; simp; omega) (fun p _ q _ h => by simp at h; exact A.inj p q h.1 h.2) (fun ⟨μ, i⟩ h => ?_) fun _ _ => rfl
  --> x✝ : (_ : ℤ) × ℕ;  μ : ℤ;  i : ℕ;  h : ⟨μ, i⟩ ∈ (Ioo (-↑L) ↑L).sigma fun μ => range (n μ.natAbs)
  --> ⊢ ∃ a, ∃ (_ : a ∈ univ), ⟨A.mz a, A.ri a⟩ = ⟨μ, i⟩
  simp at h; /-> h : (-↑L < μ ∧ μ < ↑L) ∧ i < n μ.natAbs -/ simpa using A.surj μ (by omega) i h.2
lemma Flat.blk {M : Type} [AddCommMonoid M] {μ : ℤ} (h : μ.natAbs < L) (f : ℕ → M) : ∑ p, (if A.mz p = μ then f (A.ri p) else 0) = ∑ i ∈ range (n μ.natAbs), f i := by
  rw [A.sum fun ν i => if ν = μ then f i else 0, sum_eq_single_of_mem μ (by simp; omega) fun ν _ k => by simp [k]]; /-> ⊢ (∑ i ∈ range (n μ.natAbs), if μ = μ then f i else 0) = ∑ i ∈ range (n μ.natAbs), f i -/ simp
lemma Flat.all (f : R2) : ∑ p, f (A.mz p).natAbs (A.ri p) = ∑ l ∈ range L, dg l * ∑ i ∈ range (n l), f l i := by
  rw [A.sum fun μ i => f μ.natAbs i, ← sum_fiberwise_of_maps_to' (g := Int.natAbs) (t := range L) (by intro μ; simp; omega) fun l => ∑ i ∈ range (n l), f l i]
  --> ⊢ ∑ j ∈ range L, ∑ i ∈ Ioo (-↑L) ↑L with i.natAbs = j, ∑ i ∈ range (n j), f j i = …
  refine sum_congr rfl fun l h => ?_
  --> l : ℕ;  h : l ∈ range L
  --> ⊢ ∑ i ∈ Ioo (-↑L) ↑L with i.natAbs = l, ∑ i ∈ range (n l), f l i = ↑(dg l) * ∑ i ∈ range (n l), f l i
  rw [mem_range] at h; rw [sum_const, nsmul_eq_mul, show filter (fun μ : ℤ => μ.natAbs = l) (Ioo (-L : ℤ) L) = {(l : ℤ), -(l : ℤ)} by ext μ; simp; /-> h : l < L;  μ : ℤ  ⊢ (-↑L < μ ∧ μ < ↑L) ∧ μ.natAbs = l ↔ μ = ↑l ∨ μ = -↑l -/ omega]
  --> h : l < L  ⊢ ↑(#{↑l, -↑l}) * ∑ i ∈ range (n l), f l i = ↑(dg l) * ∑ i ∈ range (n l), f l i
  unfold dg; split_ifs with z
  --> z : l = 0  ⊢ ↑(#{↑l, -↑l}) * ∑ i ∈ range (n l), f l i = ↑1 * ∑ i ∈ range (n l), f l i
  · simp [z]
  --> z : ¬l = 0  ⊢ ↑(#{↑l, -↑l}) * ∑ i ∈ range (n l), f l i = ↑2 * ∑ i ∈ range (n l), f l i
  · rw [card_pair (by omega)]
lemma flat_exists (L n) : ∃ (T : Type) (_ : Fintype T) (_ : DecidableEq T) (_ : Flat T L n), Fintype.card T = ∑ l ∈ range L, dg l * n l := by
  let A : Flat ((Ioo (-L : ℤ) L).sigma fun μ => range (n μ.natAbs)) L n := ⟨fun p => p.1.1, fun p => p.1.2, fun p => by have := p.2; simp only [mem_sigma, mem_Ioo, mem_range] at this; /-> p : ↥((Ioo (-↑L) ↑L).sigma fun μ => range (n μ.natAbs));  this : (-↑L < (↑p).fst ∧ (↑p).fst < ↑L) ∧ (↑p).snd < n (↑p).fst.natAbs  ⊢ (↑p).fst.natAbs < L ∧ (↑p).snd < n (↑p).fst.natAbs -/ omega,
    fun p q a b => Subtype.ext (Sigma.ext a (heq_of_eq b)), fun μ h i hi => ⟨⟨⟨μ, i⟩, by simp; omega⟩, rfl, rfl⟩⟩
  refine ⟨_, inferInstance, inferInstance, A, ?_⟩
  --> ⊢ Fintype.card ↥((Ioo (-↑L) ↑L).sigma fun μ => range (n μ.natAbs)) = ∑ l ∈ range L, dg l * n l
  have := A.all fun _ _ => 1
  --> this : ∑ p, 1 = ∑ l ∈ range L, ↑(dg l) * ∑ i ∈ range (n l), 1
  simp only [sum_const, card_univ, nsmul_eq_mul, mul_one, card_range] at this; /-> this : ↑(Fintype.card ↥((Ioo (-↑L) ↑L).sigma fun μ => range (n μ.natAbs))) = ∑ x ∈ range L, ↑(dg x) * ↑(n x) -/ exact_mod_cast this
def bd (M : ℕ → R2) : Matrix T U ℝ := .of fun p q => if B.mz q = A.mz p then M (A.mz p).natAbs (A.ri p) (B.ri q) else 0
lemma bd_apply (M p q) : bd A B M p q = if B.mz q = A.mz p then M (A.mz p).natAbs (A.ri p) (B.ri q) else 0 := rfl
lemma bd_diag (M p) : bd A A M p p = M (A.mz p).natAbs (A.ri p) (A.ri p) := if_pos rfl
lemma bd_mul (M N) : bd A B M * bd B C N = bd A C fun l i j => ∑ a ∈ range (k l), M l i a * N l a j := by
  ext p q; simp only [Matrix.mul_apply, bd_apply]; split_ifs with h
  --> p : T;  q : V;  h : C.mz q = A.mz p
  --> ⊢ (∑ j, (if B.mz j = A.mz p then M (A.mz p).natAbs (A.ri p) (B.ri j) else 0) * if C.mz q = B.mz j then N (B.mz j).natAbs (B.ri j) (C.ri q) else 0) = ∑ a ∈ range (k (A.mz p).natAbs), M (A.mz p).natAbs (A.ri p) a * N (A.mz p).natAbs a (C.ri q)
  · rw [← B.blk (A.lt p).1]; refine sum_congr rfl fun a _ => ?_; /-> a : U;  x✝ : a ∈ univ  ⊢ ((if B.mz a = A.mz p then M (A.mz p).natAbs (A.ri p) (B.ri a) else 0) * if C.mz q = B.mz a then N (B.mz a).natAbs (B.ri a) (C.ri q) else 0) = if B.mz a = A.mz p then M (A.mz p).natAbs (A.ri p) (B.ri a) * N (A.mz p).natAbs (B.ri a) (C.ri q) else 0 -/ by_cases e : B.mz a = A.mz p <;> simp [e, h]
  --> p : T;  q : V;  h : ¬C.mz q = A.mz p
  --> ⊢ (∑ j, (if B.mz j = A.mz p then M (A.mz p).natAbs (A.ri p) (B.ri j) else 0) * if C.mz q = B.mz j then N (B.mz j).natAbs (B.ri j) (C.ri q) else 0) = 0
  · refine sum_eq_zero fun a _ => ?_; /-> a : U;  x✝ : a ∈ univ  ⊢ ((if B.mz a = A.mz p then M (A.mz p).natAbs (A.ri p) (B.ri a) else 0) * if C.mz q = B.mz a then N (B.mz a).natAbs (B.ri a) (C.ri q) else 0) = 0 -/ by_cases e : B.mz a = A.mz p <;> simp [e, h]
lemma bd_T (M) : (bd A B M)ᵀ = bd B A fun l i j => M l j i := by
  ext p q; simp only [transpose_apply, bd_apply, eq_comm (a := A.mz q)]; /-> p : U;  q : T  ⊢ (if B.mz p = A.mz q then M (A.mz q).natAbs (A.ri q) (B.ri p) else 0) = if B.mz p = A.mz q then M (B.mz p).natAbs (A.ri q) (B.ri p) else 0 -/ split_ifs with h <;> simp [h]
lemma bd_add (M N) : bd A B M + bd A B N = bd A B fun l i j => M l i j + N l i j := by ext p q; simp only [Matrix.add_apply, bd_apply]; /-> p : T;  q : U  ⊢ ((if B.mz q = A.mz p then M (A.mz p).natAbs (A.ri p) (B.ri q) else 0) + if B.mz q = A.mz p then N (A.mz p).natAbs (A.ri p) (B.ri q) else 0) = if B.mz q = A.mz p then M (A.mz p).natAbs (A.ri p) (B.ri q) + N (A.mz p).natAbs (A.ri p) (B.ri q) else 0 -/ split_ifs <;> simp
lemma bd_sub (M N) : bd A B M - bd A B N = bd A B fun l i j => M l i j - N l i j := by ext p q; simp only [Matrix.sub_apply, bd_apply]; /-> p : T;  q : U  ⊢ ((if B.mz q = A.mz p then M (A.mz p).natAbs (A.ri p) (B.ri q) else 0) - if B.mz q = A.mz p then N (A.mz p).natAbs (A.ri p) (B.ri q) else 0) = if B.mz q = A.mz p then M (A.mz p).natAbs (A.ri p) (B.ri q) - N (A.mz p).natAbs (A.ri p) (B.ri q) else 0 -/ split_ifs <;> simp
lemma bd_smul (c : ℝ) (M) : c • bd A B M = bd A B fun l i j => c * M l i j := by ext p q; /-> p : T;  q : U  ⊢ (c • bd A B M) p q = bd A B (fun l i j => c * M l i j) p q -/ simp [bd_apply]
lemma bd_sum (s : Finset ℕ) (M : ℕ → ℕ → R2) : ∑ a ∈ s, bd A B (M a) = bd A B fun l i j => ∑ a ∈ s, M a l i j := by ext p q; /-> p : T;  q : U  ⊢ (∑ a ∈ s, bd A B (M a)) p q = bd A B (fun l i j => ∑ a ∈ s, M a l i j) p q -/ simp [bd_apply, Matrix.sum_apply]
lemma bd_cg {M N} (h : ∀ l < L, ∀ i < n l, ∀ j < k l, M l i j = N l i j) : bd A B M = bd A B N := by
  ext p q; /-> p : T;  q : U  ⊢ bd A B M p q = bd A B N p q -/ exact ite_congr rfl (fun e => h _ (A.lt p).1 _ (A.lt p).2 _ (e ▸ (B.lt q).2)) fun _ => rfl
lemma bd_dg [DecidableEq T] (d : R2) : diagonal (fun p => d (A.mz p).natAbs (A.ri p)) = bd A A fun l i j => d l i * dl i j := by
  ext p q; by_cases h : p = q
  --> p q : T;  h : p = q
  --> ⊢ diagonal (fun p => d (A.mz p).natAbs (A.ri p)) p q = bd A A (fun l i j => d l i * dl i j) p q
  · simp [h, bd_apply, dl]
  --> p q : T;  h : ¬p = q
  --> ⊢ diagonal (fun p => d (A.mz p).natAbs (A.ri p)) p q = bd A A (fun l i j => d l i * dl i j) p q
  · simp [h, bd_apply, dl]; /-> ⊢ A.mz q = A.mz p → A.ri p = A.ri q → 0 = d (A.mz p).natAbs (A.ri p) -/ exact fun a b => (h (A.inj p q a.symm b)).elim
lemma bd_one [DecidableEq T] : 1 = bd A A fun _ => dl := by simpa using bd_dg A fun _ _ => 1
lemma bd_form (x y : ℤ → ℕ → ℝ) (M) : (fun p => x (A.mz p) (A.ri p)) ⬝ᵥ bd A A M *ᵥ (fun p => y (A.mz p) (A.ri p)) =
    ∑ μ ∈ Ioo (-L : ℤ) L, s2 (n μ.natAbs) fun i j => x μ i * M μ.natAbs i j * y μ j := by
  refine Eq.trans (sum_congr rfl fun p _ => ?_) (A.sum fun μ i => ∑ j ∈ range (n μ.natAbs), x μ i * M μ.natAbs i j * y μ j)
  --> p : T;  x✝ : p ∈ univ
  --> ⊢ (fun p => x (A.mz p) (A.ri p)) p * (bd A A M *ᵥ fun p => y (A.mz p) (A.ri p)) p = ∑ j ∈ range (n (A.mz p).natAbs), x (A.mz p) (A.ri p) * M (A.mz p).natAbs (A.ri p) j * y (A.mz p) j
  rw [← A.blk (A.lt p).1, mulVec, dotProduct, mul_sum]; refine sum_congr rfl fun q _ => ?_
  --> q : T;  x✝ : q ∈ univ
  --> ⊢ (fun p => x (A.mz p) (A.ri p)) p * (bd A A M p q * y (A.mz q) (A.ri q)) = if A.mz q = A.mz p then x (A.mz p) (A.ri p) * M (A.mz p).natAbs (A.ri p) (A.ri q) * y (A.mz p) (A.ri q) else 0
  rw [bd_apply]; /-> ⊢ (fun p => x (A.mz p) (A.ri p)) p * ((if A.mz q = A.mz p then M (A.mz p).natAbs (A.ri p) (A.ri q) else 0) * y (A.mz q) (A.ri q)) = … -/ split_ifs with h <;> simp [h, mul_assoc]
lemma Flat.fn (x : T → ℝ) : ∃ y : ℤ → ℕ → ℝ, x = fun p => y (A.mz p) (A.ri p) :=
  ⟨fun μ i => Function.extend (fun p => (A.mz p, A.ri p)) x 0 (μ, i), funext fun p =>
    (Function.Injective.extend_apply (f := fun p => (A.mz p, A.ri p)) (fun p q h => A.inj p q (congrArg Prod.fst h) (congrArg Prod.snd h)) x 0 p).symm⟩
lemma bd_pos {M N : ℕ → R2} (h : ∀ l < L, Numerics.psd (n l) (N l)) (e : ∀ l < L, ∀ i < n l, ∀ j < n l, M l i j = N l i j) : Pos (bd A A M) := fun x => by
  --> ⊢ 0 ≤ x ⬝ᵥ bd A A M *ᵥ x
  obtain ⟨x, rfl⟩ := A.fn x
  --> x : ℤ → ℕ → ℝ  ⊢ 0 ≤ (fun p => x (A.mz p) (A.ri p)) ⬝ᵥ bd A A M *ᵥ fun p => x (A.mz p) (A.ri p)
  rw [bd_cg A A e, bd_form]; /-> ⊢ 0 ≤ ∑ μ ∈ Ioo (-↑L) ↑L, s2 (n μ.natAbs) fun i j => x μ i * N μ.natAbs i j * x μ j -/ exact sum_nonneg fun μ k => h _ (by simp at k; omega) _
lemma bd_pos2 {M N K M' N' K' : ℕ → R2} (h : ∀ l < L, Numerics.psd (n l + n l) fun i j =>
      if i < n l then if j < n l then M' l i j else N' l i (j - n l) else if j < n l then N' l j (i - n l) else K' l (i - n l) (j - n l))
    (e : ∀ l < L, ∀ i < n l, ∀ j < n l, M l i j = M' l i j ∧ N l i j = N' l i j ∧ K l i j = K' l i j) : Pos2 (bd A A M) (bd A A N) (bd A A K) := fun x y => by
  --> ⊢ 0 ≤ x ⬝ᵥ bd A A M *ᵥ x + 2 * x ⬝ᵥ bd A A N *ᵥ y + y ⬝ᵥ bd A A K *ᵥ y
  obtain ⟨x, rfl⟩ := A.fn x; obtain ⟨y, rfl⟩ := A.fn y
  --> x y : ℤ → ℕ → ℝ
  --> ⊢ 0 ≤ (((fun p => x (A.mz p) (A.ri p)) ⬝ᵥ bd A A M *ᵥ fun p => x (A.mz p) (A.ri p)) + 2 * (fun p => x (A.mz p) (A.ri p)) ⬝ᵥ bd A A N *ᵥ fun p => y (A.mz p) (A.ri p)) + (fun p => y (A.mz p) (A.ri p)) ⬝ᵥ bd A A K *ᵥ fun p => y (A.mz p) (A.ri p)
  rw [bd_cg A A fun l a i b j c => (e l a i b j c).1, bd_cg A A fun l a i b j c => (e l a i b j c).2.1, bd_cg A A fun l a i b j c => (e l a i b j c).2.2]
  --> ⊢ 0 ≤ (((fun p => x (A.mz p) (A.ri p)) ⬝ᵥ bd A A M' *ᵥ fun p => x (A.mz p) (A.ri p)) + 2 * (fun p => x (A.mz p) (A.ri p)) ⬝ᵥ bd A A N' *ᵥ fun p => y (A.mz p) (A.ri p)) + (fun p => y (A.mz p) (A.ri p)) ⬝ᵥ bd A A K' *ᵥ fun p => y (A.mz p) (A.ri p)
  rw [bd_form, bd_form, bd_form, mul_sum, ← sum_add_distrib, ← sum_add_distrib]
  --> ⊢ 0 ≤ ∑ x_1 ∈ Ioo (-↑L) ↑L, (((s2 (n x_1.natAbs) fun i j => x x_1 i * M' x_1.natAbs i j * x x_1 j) + 2 * s2 (n x_1.natAbs) fun i j => x x_1 i * N' x_1.natAbs i j * y x_1 j) + s2 (n x_1.natAbs) fun i j => y x_1 i * K' x_1.natAbs i j * y x_1 j)
  refine sum_nonneg fun μ k => (h μ.natAbs (by simp at k; omega) fun i => if i < n μ.natAbs then x μ i else y μ (i - n μ.natAbs)).trans (le_of_eq ?_)
  --> μ : ℤ;  k : μ ∈ Ioo (-↑L) ↑L  ⊢ (long)
  rw [two_mul]; nth_rw 3 [s2_comm]
  simp only [sum_range_add]; sums; refine s2_cg fun i a j b => ?_; simp [a, b]; /-> i : ℕ;  a : i < n μ.natAbs;  j : ℕ;  b : j < n μ.natAbs  ⊢ x μ i * M' μ.natAbs i j * x μ j + x μ i * N' μ.natAbs i j * y μ j + (y μ i * N' μ.natAbs j i * x μ j + y μ i * K' μ.natAbs i j * y μ j) = x μ i * M' μ.natAbs i j * x μ j + (x μ i * N' μ.natAbs i j * y μ j + x μ j * N' μ.natAbs j i * y μ i) + y μ i * K' μ.natAbs i j * y μ j -/ ring
end

section
variable (m S : ℕ) (n : ℕ → ℕ) (β γ : ℕ → ℕ → R2)
def Cls (mu : R2) : Prop := ∀ t < S, ∀ u < S, ∀ I < n t, ∀ J < n u, s2 m (fun p q => β t I p q * β u J p q) = if u = t then if J = I then mu t I else 0 else 0
def vec (y : R2) : R2 := fun p q => ∑ t ∈ range S, ∑ I ∈ range (n t), y t I * β t I p q
def red (x : R2) : R2 := fun t I => s2 m fun p q => β t I p q * x p q
def CF (T : ℕ → R2) : R4 := fun p q r s => vec S n β (fun t I => ∑ J ∈ range (n t), T t I J * γ t J r s) p q
variable {m S n β γ} {mu : R2}
lemma s2_sum {ι : Type} (s : Finset ι) (f : ι → R2) : s2 m (fun p q => ∑ i ∈ s, f i p q) = ∑ i ∈ s, s2 m (f i) := by simp only [s2, sum_comm (t := s)]
lemma s2_mul (c : ℝ) (f : R2) : s2 m (fun p q => c * f p q) = c * s2 m f := by simp only [s2, mul_sum]
lemma s2_add (f g : R2) : s2 m (fun p q => f p q + g p q) = s2 m f + s2 m g := by simp only [s2, sum_add_distrib]
lemma s2_minus (f g : R2) : s2 m (fun p q => f p q - g p q) = s2 m f - s2 m g := by simp only [s2, sum_sub_distrib]
lemma sr_cg {M : Type} [AddCommMonoid M] {n} {f g : ℕ → M} (h : ∀ i < n, f i = g i) : ∑ i ∈ range n, f i = ∑ i ∈ range n, g i := sum_congr rfl fun i a => h i (mem_range.1 a)
lemma dot_vec (y x : R2) : s2 m (fun p q => vec S n β y p q * x p q) = ∑ t ∈ range S, ∑ I ∈ range (n t), y t I * red m β x t I := by
  simp only [vec, sum_mul, s2_sum, mul_assoc, s2_mul, red]
lemma Cls.red (h : Cls m S n β mu) (y) {t I} (a : t < S) (b : I < n t) : red m β (vec S n β y) t I = mu t I * y t I := by
  simp only [Q.red, mul_comm (β t I _ _), dot_vec]
  --> ⊢ (∑ t_1 ∈ range S, ∑ I_1 ∈ range (n t_1), y t_1 I_1 * s2 m fun p q => β t_1 I_1 p q * β t I p q) = mu t I * y t I
  refine (sr_cg fun u c => sr_cg fun J d => congrArg _ (h u c t a J d I b)).trans ?_; /-> ⊢ (∑ i ∈ range S, ∑ i_1 ∈ range (n i), y i i_1 * if t = i then if I = i_1 then mu i i_1 else 0 else 0) = mu t I * y t I -/ simp [a, b, mul_comm]
lemma CF_apply (T x p q) : s2 m (fun r s => CF S n β γ T p q r s * x r s) = vec S n β (fun t I => ∑ J ∈ range (n t), T t I J * red m γ x t J) p q := by
  simp only [CF, vec, sum_mul, s2_sum, red]; under; sums; under; /-> x✝⁸ : x✝⁹ ∈ range S;  x✝⁶ : x✝⁷ ∈ range (n x✝⁹);  x✝⁴ : x✝⁵ ∈ range (n x✝⁹);  x✝² : x✝³ ∈ range m;  x✝ : x✝¹ ∈ range m  ⊢ T x✝⁹ x✝⁷ x✝⁵ * γ x✝⁹ x✝⁵ x✝³ x✝¹ * β x✝⁹ x✝⁷ p q * x x✝³ x✝¹ = T x✝⁹ x✝⁷ x✝⁵ * (γ x✝⁹ x✝⁵ x✝³ x✝¹ * x x✝³ x✝¹) * β x✝⁹ x✝⁷ p q -/ ring
lemma q2_eq (K : R4) (x) : q2 m K x = s2 m fun p q => s2 m (fun r s => K p q r s * x r s) * x p q := by unfold q2; sums; under; /-> x✝⁶ : x✝⁷ ∈ range m;  x✝⁴ : x✝⁵ ∈ range m;  x✝² : x✝³ ∈ range m;  x✝ : x✝¹ ∈ range m  ⊢ x x✝⁷ x✝⁵ * K x✝⁷ x✝⁵ x✝³ x✝¹ * x x✝³ x✝¹ = K x✝⁷ x✝⁵ x✝³ x✝¹ * x x✝³ x✝¹ * x x✝⁷ x✝⁵ -/ ring
lemma q2_CF (T x) : q2 m (CF S n β β T) x = ∑ t ∈ range S, q1 (n t) (T t) (red m β x t) := by
  simp only [q2_eq, CF_apply, dot_vec, q1]; sums; under; /-> x✝⁴ : x✝⁵ ∈ range S;  x✝² : x✝³ ∈ range (n x✝⁵);  x✝ : x✝¹ ∈ range (n x✝⁵)  ⊢ T x✝⁵ x✝³ x✝¹ * red m β x x✝⁵ x✝¹ * red m β x x✝⁵ x✝³ = red m β x x✝⁵ x✝³ * T x✝⁵ x✝³ x✝¹ * red m β x x✝⁵ x✝¹ -/ ring
lemma Cls.cols (h : Cls m S n γ mu) {t} (ht : t < S) (a b : ℕ → ℝ) :
    s2 m (fun r s => (∑ J ∈ range (n t), a J * γ t J r s) * ∑ J ∈ range (n t), b J * γ t J r s) = ∑ J ∈ range (n t), mu t J * (a J * b J) := by
  simp only [sum_mul_sum, s2_sum, mul_mul_mul_comm (a _) (γ _ _ _ _), s2_mul]
  --> ⊢ (∑ x ∈ range (n t), ∑ x_1 ∈ range (n t), a x * b x_1 * s2 m fun p q => γ t x p q * γ t x_1 p q) = …
  refine sr_cg fun I c => (sr_cg fun J d => congrArg _ (h t ht t ht I c J d)).trans ?_; /-> I : ℕ;  c : I < n t  ⊢ (∑ i ∈ range (n t), a I * b i * if t = t then if i = I then mu t I else 0 else 0) = mu t I * (a I * b I) -/ simp [c, mul_comm]
lemma q2_approx (hm : m ≤ 200) {K K' : R4} {τ : ℝ} (h : ∀ p < m, ∀ q < m, ∀ r < m, ∀ s < m, |K p q r s + τ * (dl p r * dl q s) - K' p q r s| ≤ 0.000000000000001) (x : R2) :
    |q2 m K x + τ * s2 m (fun p q => x p q ^ 2) - q2 m K' x| ≤ 0.0000000001 * s2 m fun p q => x p q ^ 2 := by
  have e : q2 m K x + τ * s2 m (fun p q => x p q ^ 2) - q2 m K' x = s4 m fun p q r s => x p q * x r s * (K p q r s + τ * (dl p r * dl q s) - K' p q r s) := by
    have : s2 m (fun p q => x p q ^ 2) = s4 m fun p q r s => x p q * x r s * (dl p r * dl q s) := s2_cg fun p a q b => by simp [dl, a, b, sq]
    rw [this]; unfold q2; sums; under; /-> x✝⁶ : x✝⁷ ∈ range m;  x✝⁴ : x✝⁵ ∈ range m;  x✝² : x✝³ ∈ range m;  x✝ : x✝¹ ∈ range m  ⊢ x x✝⁷ x✝⁵ * K x✝⁷ x✝⁵ x✝³ x✝¹ * x x✝³ x✝¹ + τ * (x x✝⁷ x✝⁵ * x x✝³ x✝¹ * (dl x✝⁷ x✝³ * dl x✝⁵ x✝¹)) - x x✝⁷ x✝⁵ * K' x✝⁷ x✝⁵ x✝³ x✝¹ * x x✝³ x✝¹ = x x✝⁷ x✝⁵ * x x✝³ x✝¹ * (K x✝⁷ x✝⁵ x✝³ x✝¹ + τ * (dl x✝⁷ x✝³ * dl x✝⁵ x✝¹) - K' x✝⁷ x✝⁵ x✝³ x✝¹) -/ ring
  have p := s2_pos (n := m) fun p q => sq_nonneg (x p q)
  --> p : 0 ≤ s2 m fun p q => x p q ^ 2
  have b : s4 m (fun p q r s => 0.0000000000000005 * (x p q ^ 2 + x r s ^ 2)) ≤ 0.0000000001 * s2 m fun p q => x p q ^ 2 := by
    have : (m : ℝ) * m ≤ 200 * 200 := by exact_mod_cast Nat.mul_le_mul hm hm
    have := mul_le_mul_of_nonneg_right this p
    --> this : (↑m * ↑m * s2 m fun p q => x p q ^ 2) ≤ 200 * 200 * s2 m fun p q => x p q ^ 2
    simp only [s4, s2, ← mul_sum, sum_add_distrib, sum_const, card_range, nsmul_eq_mul] at this p ⊢; /-> this : ↑m * ↑m * ∑ x_1 ∈ range m, ∑ x_2 ∈ range m, x x_1 x_2 ^ 2 ≤ 200 * 200 * ∑ x_1 ∈ range m, ∑ x_2 ∈ range m, x x_1 x_2 ^ 2;  p : 0 ≤ ∑ x_1 ∈ range m, ∑ x_2 ∈ range m, x x_1 x_2 ^ 2  ⊢ 5e-16 * (↑m * (↑m * ∑ x_1 ∈ range m, ∑ x_2 ∈ range m, x x_1 x_2 ^ 2) + ↑m * (↑m * ∑ x_1 ∈ range m, ∑ x_2 ∈ range m, x x_1 x_2 ^ 2)) ≤ 1e-10 * ∑ x_1 ∈ range m, ∑ x_2 ∈ range m, x x_1 x_2 ^ 2 -/ linarith
  have k : ∀ {f g : ℕ → ℝ}, (∀ p < m, |f p| ≤ g p) → |∑ p ∈ range m, f p| ≤ ∑ p ∈ range m, g p := fun h => (abs_sum_le_sum_abs _ _).trans (sum_le_sum fun p a => h p (mem_range.1 a))
  rw [e]; refine le_trans (k fun p hp => k fun q hq => k fun r hr => k fun s hs => ?_) b
  --> p : ℕ;  hp : p < m;  q : ℕ;  hq : q < m;  r : ℕ;  hr : r < m;  s : ℕ;  hs : s < m
  --> ⊢ |(fun p q r s => x p q * x r s * (K p q r s + τ * (dl p r * dl q s) - K' p q r s)) p q r s| ≤ 5e-16 * (x p q ^ 2 + x r s ^ 2)
  simp only []; rw [abs_mul, abs_mul]; refine (mul_le_mul_of_nonneg_left (h p hp q hq r hr s hs) (by positivity)).trans ?_
  --> ⊢ |x p q| * |x r s| * 1e-15 ≤ 5e-16 * (x p q ^ 2 + x r s ^ 2)
  linarith [sq_nonneg (|x p q| - |x r s|), sq_abs (x p q), sq_abs (x r s)]
lemma half_form {n} {A : R2} (h : ∀ i < n, ∀ j < n, A j i = A i j) (x : ℕ → ℝ) : q1 n A x = ∑ i ∈ range n, x i * (A i i * x i + 2 * ∑ k ∈ range i, A i k * x k) := by
  induction n with
  --> h : ∀ i < 0, ∀ j < 0, A j i = A i j
  --> ⊢ q1 0 A x = ∑ i ∈ range 0, x i * (A i i * x i + 2 * ∑ k ∈ range i, A i k * x k)
  | zero => simp [q1, s2]
  | succ n ih =>
    --> ih : (∀ i < n, ∀ j < n, A j i = A i j) → q1 n A x = ∑ i ∈ range n, x i * (A i i * x i + 2 * ∑ k ∈ range i, A i k * x k)
    --> h : ∀ i < n + 1, ∀ j < n + 1, A j i = A i j
    --> ⊢ q1 (n + 1) A x = ∑ i ∈ range (n + 1), x i * (A i i * x i + 2 * ∑ k ∈ range i, A i k * x k)
    rw [sum_range_succ, ← ih fun i a j b => h i (by omega) j (by omega)]; simp only [q1, s2, sum_range_succ, sum_add_distrib]
    --> ⊢ ∑ x_1 ∈ range n, ∑ x_2 ∈ range n, x x_1 * A x_1 x_2 * x x_2 + ∑ x_1 ∈ range n, x n * A n x_1 * x x_1 + (∑ x_1 ∈ range n, x x_1 * A x_1 n * x n + x n * A n n * x n) = ∑ x_1 ∈ range n, ∑ x_2 ∈ range n, x x_1 * A x_1 x_2 * x x_2 + x n * (A n n * x n + 2 * ∑ k ∈ range n, A n k * x k)
    have a : ∑ k ∈ range n, x k * A k n * x n = x n * ∑ k ∈ range n, A n k * x k := by rw [mul_sum]; /-> ⊢ ∑ k ∈ range n, x k * A k n * x n = ∑ i ∈ range n, x n * (A n i * x i) -/ exact sr_cg fun k b => by rw [h n (by omega) k (by omega)]; /-> k : ℕ;  b : k < n  ⊢ x k * A n k * x n = x n * (A n k * x k) -/ ring
    rw [a]; simp only [mul_assoc (x n), ← mul_sum]; /-> ⊢ … + x n * ∑ i ∈ range n, A n i * x i + (x n * ∑ k ∈ range n, A n k * x k + x n * (A n n * x n)) = … -/ ring
lemma q1_eq {n} (A : R2) (x : ℕ → ℝ) : ∑ i ∈ range n, x i * ∑ j ∈ range n, A i j * x j = q1 n A x := by simp only [q1, s2, mul_sum, mul_assoc]

def sym8 (f : R4) : R4 := fun p q r s => (f p q r s - f q p r s - f p q s r + f q p s r + (f r s p q - f s r p q - f r s q p + f s r q p)) / 8
lemma sym8_sym (f) : Sym 1 (sym8 f) := by constructor <;> intros <;> unfold sym8 <;> ring
lemma s4_avg (f : R4) : s4 m f = s4 m fun p q r s => (f p q r s + f q p r s + f p q s r + f q p s r + (f r s p q + f s r p q + f r s q p + f s r q p)) / 8 := by
  have k : ∀ {f g : R4}, s4 m f = s4 m g → s4 m f = s4 m fun p q r s => (f p q r s + g p q r s) / 2 := fun {f g} h => by
    --> g : R4;  h : s4 m f = s4 m g  ⊢ s4 m f = s4 m fun p q r s => (f p q r s + g p q r s) / 2
    trans (s4 m f + s4 m g) / 2; linarith; /-> ⊢ (s4 m f + s4 m g) / 2 = s4 m fun p q r s => (f p q r s + g p q r s) / 2 -/ sums
  rw [k (s4_01 ..), k (s4_23 ..), k (s4_fl ..)]; /-> ⊢ (s4 m fun p q r s => (((f p q r s + f q p r s) / 2 + (f p q s r + f q p s r) / 2) / 2 + ((f r s p q + f s r p q) / 2 + (f r s q p + f s r q p) / 2) / 2) / 2) = … -/ exact s4_cg fun _ _ _ _ _ _ _ _ => by ring
lemma dot_sym8 (f) {x} (h : Sym 1 x) : dot m f x = dot m (sym8 f) x := by
  rw [dot, s4_avg]; refine s4_cg fun p _ q _ r _ s _ => ?_
  --> p : ℕ;  x✝³ : p < m;  q : ℕ;  x✝² : q < m;  r : ℕ;  x✝¹ : r < m;  s : ℕ;  x✝ : s < m
  --> ⊢ (f p q r s * x p q r s + f q p r s * x q p r s + f p q s r * x p q s r + f q p s r * x q p s r + (f r s p q * x r s p q + f s r p q * x s r p q + f r s q p * x r s q p + f s r q p * x s r q p)) / 8 = sym8 f p q r s * x p q r s
  simp only [sym8, h.a p q, h.a r s, h.b _ _ r s, h.b _ _ p q, h.f p q r s]; /-> ⊢ (f p q r s * x p q r s + f q p r s * -x p q r s + f p q s r * -x p q r s + f q p s r * - -x p q r s + (f r s p q * (1 * x p q r s) + f s r p q * -(1 * x p q r s) + f r s q p * -(1 * x p q r s) + f s r q p * - -(1 * x p q r s))) / 8 = (f p q r s - f q p r s - f p q s r + f q p s r + (f r s p q - f s r p q - f r s q p + f s r q p)) / 8 * x p q r s -/ ring
lemma s4_red {f : R4} (a : ∀ p q r s, f q p r s = f p q r s) (b : ∀ p q r s, f r s p q = f p q r s) (z : ∀ p r s, f p p r s = 0) :
    s4 m f = 4 * s4 m fun p q r s => (if p < q then 1 else 0) * (if r < s then 1 else 0) * (if p + q < r + s then 2 else if p + q = r + s then 1 else 0) * f p q r s := by
  conv_rhs => rw [s4_avg]
  sums; refine s4_cg fun p _ q _ r _ s _ => ?_
  --> p : ℕ;  x✝³ : p < m;  q : ℕ;  x✝² : q < m;  r : ℕ;  x✝¹ : r < m;  s : ℕ;  x✝ : s < m  ⊢ (long)
  have c : f p q s r = f p q r s := by rw [b, a, b]
  have d : f r s q p = f p q r s := by rw [b, a]
  simp only [a p q, a r s, b p q r s, c, d, add_comm q p, add_comm s r]
  by_cases h : p = q; /-> h : p = q  ⊢ (long) -/ simp [h, z]
  --> h : ¬p = q  ⊢ (long)
  by_cases k : r = s; rw [← b, k, z]; /-> k : r = s  ⊢ (long) -/ simp
  --> k : ¬r = s  ⊢ (long)
  have u : ∀ {p q : ℕ}, ¬p = q → (if q < p then 1 else 0 : ℝ) = 1 - if p < q then 1 else 0 := fun h => by split_ifs <;> first | omega | norm_num
  have v : ∀ p q : ℕ, (if q < p then 2 else if q = p then 1 else 0 : ℝ) = 2 - if p < q then 2 else if p = q then 1 else 0 := fun p q => by split_ifs <;> first | omega | norm_num
  rw [u h, u k, v (p + q) (r + s)]; ring
end

/-- Real linear functionals. -/
structure RL {V : Type} [AddCommGroup V] [Module ℂ V] (f : V → ℂ) : Prop where
  add : ∀ x y, f (x + y) = f x + f y
  smul : ∀ (c : ℝ) x, f ((c : ℂ) • x) = c * f x
structure RB {V : Type} [AddCommGroup V] [Module ℂ V] (f : V → V → ℂ) : Prop where
  l : ∀ y, RL (f · y)
  r : ∀ x, RL (f x)
section
variable {V : Type} [AddCommGroup V] [Module ℂ V]
lemma RL.sum' {f : V → ℂ} (h : RL f) (s : Finset ℕ) (x : ℕ → V) : f (∑ i ∈ s, x i) = ∑ i ∈ s, f (x i) := map_sum (AddMonoidHom.mk' f h.add) x s
lemma RL.sub {f : V → ℂ} (h : RL f) (x y : V) : f (x - y) = f x - f y := map_sub (AddMonoidHom.mk' f h.add) x y
lemma RL.sum {f : V → ℂ} (h : RL f) {n} {x : ℕ → V} {v : ℕ → ℝ} (e : ∀ i < n, f (x i) = v i) (c : ℕ → ℝ) : f (∑ i ∈ range n, (c i : ℂ) • x i) = (∑ i ∈ range n, c i * v i : ℝ) := by
  rw [h.sum']; push_cast; /-> ⊢ ∑ i ∈ range n, f (↑(c i) • x i) = ∑ x ∈ range n, ↑(c x) * ↑(v x) -/ exact sr_cg fun i a => by rw [h.smul, e i a]
lemma RB.sum {f : V → V → ℂ} (h : RB f) {n k} {x y : ℕ → V} {v : R2} (e : ∀ i < n, ∀ j < k, f (x i) (y j) = v i j) (c d : ℕ → ℝ) :
    f (∑ i ∈ range n, (c i : ℂ) • x i) (∑ j ∈ range k, (d j : ℂ) • y j) = (∑ i ∈ range n, c i * ∑ j ∈ range k, d j * v i j : ℝ) :=
  (h.l _).sum (fun i a => (h.r _).sum (e i a) d) c
lemma rb_form (B : V →ₗ⋆[ℂ] V →ₗ[ℂ] ℂ) : RB (B · ·) := by
  constructor <;> intro <;> constructor <;> intros <;> simp only [map_add, map_smulₛₗ, LinearMap.add_apply, LinearMap.smul_apply, Complex.conj_ofReal, RingHom.id_apply, smul_eq_mul]
lemma rb_inner {H : Type} [NormedAddCommGroup H] [InnerProductSpace ℂ H] (L : V →ₗ[ℂ] H) : RB fun x y => inner ℂ (L x) (L y) := rb_form (((innerₛₗ ℂ).comp L).compl₂ L)
lemma rb_T {H : Type} [NormedAddCommGroup H] [InnerProductSpace ℂ H] (L : Fin 3 → V →ₗ[ℂ] H) : RB fun x y => (∑ i, inner ℂ (L i x) (L i y)) / 2 := by
  constructor <;> intro <;> constructor <;> intros <;> simp only [map_add, map_smul, inner_add_left, inner_add_right, inner_smul_left, inner_smul_right, Complex.conj_ofReal, Fin.sum_univ_three] <;> ring
lemma RL.gem {f : S2 → ℂ} (h : RL f) {n χ} {v : R2} (e : ∀ p < n, ∀ q < n, f (tp (χ p) (χ q)) = v p q) (x : R2) : f (gem χ n x) = (s2 n fun p q => x p q * v p q : ℝ) := by
  rw [Q.gem, s2, s2, h.sum', Complex.ofReal_sum]; /-> ⊢ ∑ i ∈ range n, f (∑ q ∈ range n, ↑(x i q) • tp (χ i) (χ q)) = ∑ i ∈ range n, ↑(∑ q ∈ range n, x i q * v i q) -/ exact sr_cg fun p a => h.sum (e p a) _
end

open Numerics in
lemma boys_rec (n : ℕ) (x : ℝ) : (2 * n + 1) * boys n x = 2 * x * boys (n + 1) x + Real.exp (-x) := …  -- left out, as it's proved elsewhere
open Numerics in
lemma boys_erf {x : ℝ} (h : 0 < x) : √(Real.pi / x) / 2 * erf √x = boys 0 x := by
  have := intervalIntegral.integral_comp_mul_left (a := 0) (b := 1) (fun t => Real.exp (-t ^ 2)) (Real.sqrt_pos.2 h).ne'
  --> this : ∫ (x_1 : ℝ) in 0..1, Real.exp (-(√x * x_1) ^ 2) = (√x)⁻¹ • ∫ (x : ℝ) in √x * 0..√x * 1, Real.exp (-x ^ 2)
  simp only [mul_pow, Real.sq_sqrt h.le, mul_zero, mul_one, smul_eq_mul] at this
  --> this : ∫ (x_1 : ℝ) in 0..1, Real.exp (-(x * x_1 ^ 2)) = (√x)⁻¹ * ∫ (x : ℝ) in 0..√x, Real.exp (-x ^ 2)
  simp only [boys, erf, mul_zero, pow_zero, one_mul, neg_mul, this, Real.sqrt_div Real.pi_pos.le]; field_simp
open Numerics in
lemma II_eq (n x) : ∑ i ∈ range (n + 1), (n.choose i : ℝ) * (-1) ^ i * boys i x = II n x := by
  simp only [boys, ← intervalIntegral.integral_const_mul]
  --> ⊢ ∑ i ∈ range (n + 1), ∫ (x_1 : ℝ) in 0..1, ↑(n.choose i) * (-1) ^ i * (x_1 ^ (2 * i) * Real.exp (-x * x_1 ^ 2)) = II n x
  rw [← intervalIntegral.integral_finset_sum fun _ _ => Continuous.intervalIntegrable (by fun_prop) _ _, II]; congr 1; ext t
  --> t : ℝ
  --> ⊢ ∑ i ∈ range (n + 1), ↑(n.choose i) * (-1) ^ i * (t ^ (2 * i) * Real.exp (-x * t ^ 2)) = (1 - t ^ 2) ^ n * Real.exp (-x * t ^ 2)
  rw [sub_eq_neg_add, add_pow, sum_mul]; under; rw [neg_pow (t ^ 2)]; /-> x✝ : x✝¹ ∈ range (n + 1)  ⊢ ↑(n.choose x✝¹) * (-1) ^ x✝¹ * (t ^ (2 * x✝¹) * Real.exp (-x * t ^ 2)) = (-1) ^ x✝¹ * (t ^ 2) ^ x✝¹ * 1 ^ (n - x✝¹) * ↑(n.choose x✝¹) * Real.exp (-x * t ^ 2) -/ ring

end Q
end

structure FF : Prop where
  f_quad0 : (((0 : ℝ) < Numerics.«CE») ∧ ((∀ «j» : ℕ, «j» < Numerics.«NQ» → (((0 : ℝ) < (Numerics.«qt» «j»)) ∧ ((0 : ℝ) < (Numerics.«qw» «j»)))) ∧ (((1 : ℝ) / ((Numerics.«qx» (Numerics.«ipar» (9 : ℕ))) + Numerics.«CE»)) ≤ Numerics.«QD»)))
  f_quad1 : (∀ «k» : ℕ, «k» < … (the rest restates the numerics in Lean)

noncomputable section
namespace Q
open SchwartzMap ComplexConjugate Finset Numerics

lemma xmom_eq : xmom = mom := rfl
lemma xefac_eq : xefac = efac := rfl
lemma xctr_eq : xctr = ctr := rfl
lemma xovl_eq : xovl = ovl := rfl
lemma kd_eq : kd = dl := rfl
lemma deg_eq : deg = dg := rfl
lemma zn_eq : zn = ZN := rfl
lemma rn_eq : rn = RN := rfl
lemma xeheat_eq : xeheat = eheat := rfl
lemma xekin_eq : xekin = ekin := rfl
lemma Ftop_eq (n x) : Ftop n x = boys n x := by
  unfold Ftop; split_ifs with h; /-> h : x < 0.5  ⊢ boys n x = boys n x -/ rfl
  --> h : ¬x < 0.5  ⊢ Fup n x (√(PI / x) / 2 * erf √x) (Real.exp (-x)) = boys n x
  have x0 : 0 < x := by linarith
  rw [PI, boys_erf x0]
  --> ⊢ Fup n x (boys 0 x) (Real.exp (-x)) = boys n x
  induction n with
  --> ⊢ Fup 0 x (boys 0 x) (Real.exp (-x)) = boys 0 x
  | zero => rw [Fup]; /-> ⊢ (if 0 = 0 then boys 0 x else (↑(2 * 0 - 1) * Fup (0 - 1) x (boys 0 x) (Real.exp (-x)) - Real.exp (-x)) / (2 * x)) = boys 0 x -/ simp
  --> ih : Fup n x (boys 0 x) (Real.exp (-x)) = boys n x
  --> ⊢ Fup (n + 1) x (boys 0 x) (Real.exp (-x)) = boys (n + 1) x
  | succ n ih => rw [Fup, if_neg (by omega), Nat.add_sub_cancel, ih, show 2 * (n + 1) - 1 = 2 * n + 1 by omega]; push_cast; rw [boys_rec]; field_simp; /-> ⊢ 2 * x * boys (n + 1) x + Real.exp (-x) - Real.exp (-x) = 2 * x * boys (n + 1) x -/ ring
lemma Fdn_eq (k n x) : Fdn k n (2 * x) (boys (n + k) x) (Real.exp (-x)) = boys n x := by
  induction k generalizing n with
  --> ⊢ Fdn 0 n (2 * x) (boys (n + 0) x) (Real.exp (-x)) = boys n x
  | zero => rw [Fdn]; /-> ⊢ (if 0 = 0 then boys (n + 0) x else (2 * x * Fdn (0 - 1) (n + 1) (2 * x) (boys (n + 0) x) (Real.exp (-x)) + Real.exp (-x)) / ↑(2 * n + 1)) = boys n x -/ simp
  --> ih : ∀ (n : ℕ), Fdn k n (2 * x) (boys (n + k) x) (Real.exp (-x)) = boys n x
  --> ⊢ Fdn (k + 1) n (2 * x) (boys (n + (k + 1)) x) (Real.exp (-x)) = boys n x
  | succ k ih => rw [Fdn, if_neg (by omega), Nat.add_sub_cancel, show n + (k + 1) = n + 1 + k by omega, ih, ← boys_rec]; push_cast; /-> ⊢ (2 * ↑n + 1) * boys n x / (2 * ↑n + 1) = boys n x -/ field_simp
lemma I_eq {N n} (h : n ≤ N) (x) : ∑ i ∈ range (n + 1), sbin n i * Fdn (N - i) i (2 * x) (boys N x) (Real.exp (-x)) = II n x := by
  rw [← II_eq]; /-> ⊢ … = ∑ i ∈ range (n + 1), ↑(n.choose i) * (-1) ^ i * boys i x -/ exact sr_cg fun i a => by rw [← Fdn_eq (N - i) i, Nat.add_sub_cancel' (by omega), sbin]
lemma xpot_eq (k n p x) : xpot k n p x = pot k n p x := by simp only [xpot, Ftop_eq, I_eq le_rfl, I_eq (Nat.le_add_right n 1), pot, PI, fac]
lemma xecf_eq (a c n l k) : xecf a c n l k = ecf a c n l k := by
  unfold xecf; split_ifs with h; simp [h, ecf]; /-> h : ¬n = 0  ⊢ (∑ i ∈ range (a + 1), if i ≤ n ∧ n ≤ c + i then bino a i * bino c (n - i) * l ^ i * k ^ (n - i) else 0) = ecf a c n l k -/ rfl
lemma xeri_eq (k l1 l2 d) {p q v : ℝ} (hs : 0 < p + q) (hv : 0 < v) (x) : xeri k l1 l2 d p q v x (boys ((l1 + d) / 2 + (l2 - d) / 2 + 1) x) =
    ∑ n ∈ range ((l1 + d) / 2 + (l2 - d) / 2 + 1), ecf ((l1 + d) / 2) ((l2 - d) / 2) n (q / (p + q)) (-(p / (p + q))) * ecf ((l1 - d) / 2) ((l2 + d) / 2) n (q / (p + q)) (-(p / (p + q))) *
      mom ((l1 + d) / 2 + (l2 - d) / 2 - n) (p + q) * pot k n v x := by
  simp only [xeri, xecf_eq]; generalize (l1 + d) / 2 + (l2 - d) / 2 = N
  --> N : ℕ  ⊢ (long)
  rw [mul_sum]; refine sr_cg fun n h => ?_
  --> n : ℕ;  h : n < N + 1  ⊢ (long)
  rw [I_eq h.le, I_eq h]; obtain ⟨j, rfl⟩ := Nat.exists_eq_add_of_le (Nat.le_of_lt_succ h)
  --> j : ℕ;  h : n < n + j + 1
  --> ⊢ PPI / (√(p + q) * (p + q) ^ (n + j + 1) * v) * (… * fac (n + j - n) * fac n * ((p + q) / v) ^ n * if k = 0 then II n x else (↑(n + 1) * II n x + x * II n.succ x) / v) = ecf ((l1 + d) / 2) ((l2 - d) / 2) n (q / (p + q)) (-(p / (p + q))) * ecf ((l1 - d) / 2) ((l2 + d) / 2) n (q / (p + q)) (-(p / (p + q))) * mom (n + j - n) (p + q) * pot k n v x
  simp only [pot, mom, PPI, PI, fac, Nat.add_sub_cancel_left, Nat.cast_succ, Nat.succ_eq_add_one, Real.sqrt_div Real.pi_pos.le, div_pow]
  --> ⊢ 2 * Real.pi * Real.pi * √Real.pi / … * (… * ↑j.factorial * ↑n.factorial * ((p + q) ^ n / v ^ n) * if k = 0 then II n x else ((↑n + 1) * II n x + x * II (n + 1) x) / v) = … * (Real.pi * (√Real.pi / √(p + q)) * ↑j.factorial / (p + q) ^ (j + 1)) * (2 * Real.pi * ↑n.factorial / v ^ (n + 1) * if k = 0 then II n x else ((↑n + 1) * II n x + x * II (n + 1) x) / v)
  generalize (if k = 0 then II n x else _) = y; generalize ecf _ _ _ _ _ = e1; generalize ecf _ _ _ _ _ = e2; generalize p + q = s at hs; field_simp; /-> y e1 e2 s : ℝ;  hs : 0 < s  ⊢ e1 * e2 * s ^ n * y * s ^ (j + 1) * v ^ (n + 1) = s ^ (n + j + 1) * v * e1 * e2 * v ^ n * y -/ ring
lemma xrad_eq (k l1 l2 m) {p q p' q' g : ℝ} (h : 0 < p + q) (h' : 0 < p' + q') (hg : 0 ≤ g) (c d c' d') :
    xrad k l1 l2 m p c q d p' c' q' d' g = rad k l1 l2 m p c q d p' c' q' d' g := by
  simp only [xrad, Ftop_eq]; rw [xeri_eq _ _ _ _ (by positivity) (by positivity)]; rfl
lemma efac_comm (p c q d) : efac p c q d = efac q d p c := by unfold efac; congr 1; /-> ⊢ -(p * q / (p + q) * (c - d) ^ 2) = -(q * p / (q + p) * (d - c) ^ 2) -/ ring
lemma ctr_comm (p c q d) : ctr p c q d = ctr q d p c := by unfold ctr; ring

def gp (μ : ℤ) (p c : ℝ) : S1 := if h : 0 < p then (isS_pg μ.toNat (-μ).toNat h (ax c)).toS else 0
lemma gp_coe {p} (h : 0 < p) (μ c) : ⇑(gp μ p c) = prim μ p c := by rw [gp, dif_pos h, IsS.coe, prim]
def ge (p c q d g : ℝ) : S2 := if h : 0 < p ∧ 0 < q ∧ 0 < g then (isS_ecg h.1 h.2.1 h.2.2 c d).toS else 0
lemma ge_coe {p q g} (h : 0 < p ∧ 0 < q ∧ 0 < g) (c d) : ⇑(ge p c q d g) = ecg p c q d g := by rw [ge, dif_pos h, IsS.coe]
attribute [irreducible] gp ge
lemma gp_S {p q} (hp : 0 < p) (hq : 0 < q) (μ ν c d) : inner ℂ (L2 (gp μ p c)) (L2 (gp ν q d)) = (if μ = ν then xovl μ.natAbs p c q d else 0 : ℝ) := by
  rw [inner_L2, gp_coe hp, gp_coe hq, prim_S hp hq]; /-> ⊢ ↑(if μ = ν then ovl μ.natAbs p c q d else 0) = ↑(if μ = ν then xovl μ.natAbs p c q d else 0) -/ rfl
lemma gp_T {p q} (hp : 0 < p) (hq : 0 < q) (μ ν c d) : Tf (gp μ p c) (gp ν q d) = (if μ = ν then xkin μ.natAbs p c q d else 0 : ℝ) :=
  prim_T hp hq μ ν c d _ _ (gp_coe hp ..) (gp_coe hq ..)
lemma rb_Tf : RB Tf := rb_T fun i => L2 ∘ₗ dv (ev i)
def pr (μ : ℤ) (a : ℕ) : S1 := gp μ (alp μ.natAbs a) (cen μ.natAbs a)
def ob (μ : ℤ) (i : ℕ) : S1 := ∑ a ∈ range (wid μ.natAbs i), (CCt μ.natAbs a i : ℂ) • pr μ a
def mz (p : ℕ) : ℤ := mq p - MO
def ch (p : ℕ) : S1 := ob (mz p) (rq p)
def tr (l : ℕ) (M : R2) (i j : ℕ) : ℝ := ∑ a ∈ range (wid l i), CCt l a i * ∑ b ∈ range (wid l j), CCt l b j * M a b
lemma lq_eq (p) : (mz p).natAbs = lq p := by unfold mz lq dif; /-> ⊢ (↑(mq p) - ↑MO).natAbs = mq p - MO + (MO - mq p) -/ omega
lemma ix_add (l i a) : ix l i 0 + a = ix l i a := rfl
def Ek (j k : ℕ) : S2 := ge (ep j k 0) (ep j k 1) (ep j k 2) (ep j k 3) (ep j k 4)
def Ys (j : ℕ) : S2 := ∑ k ∈ range (en j), (ep j k 5 : ℂ) • Ek j k
def lz (j : ℕ) (μ : ℤ) (b : ℕ) : S1 := ∑ k ∈ range (en j), ((ep j k 5 * LG j μ.natAbs b k 0 : ℝ) : ℂ) • gp (-μ) (LG j μ.natAbs b k 1) (LG j μ.natAbs b k 2)
lemma sig_sq (j) : sig j ^ 2 = 1 := by unfold sig; /-> ⊢ (if eod j = 0 then 1 else -1) ^ 2 = 1 -/ split_ifs <;> norm_num
lemma rb_Y (Y : H2 X2) : RB fun f g : S1 => inner ℂ (tL (L2 f) (L2 g)) Y := by
  constructor <;> intro <;> constructor <;> intros <;> simp only [map_add, map_smul, ContinuousLinearMap.add_apply, ContinuousLinearMap.smul_apply, inner_add_left, inner_smul_left, Complex.conj_ofReal]
lemma slice_sum (n) (c : ℕ → ℝ) (f : ℕ → S2) (y) : slice (∑ k ∈ range n, (c k : ℂ) • f k) y = ∑ k ∈ range n, (c k : ℂ) • slice (f k) y := by
  ext x; /-> x : Space  ⊢ (slice (∑ k ∈ range n, ↑(c k) • f k) y) x = (∑ k ∈ range n, ↑(c k) • slice (f k) y) x -/ simp only [slice_apply, sapp, SchwartzMap.smul_apply]
def TF (f g : S2) : ℂ := (∑ k, inner ℂ (L2 (dv (ev k, 0) f)) (L2 (dv (ev k, 0) g))) / 2
lemma rb_TF : RB TF := rb_T fun i => L2 ∘ₗ dv ((ev i, 0) : X2)
lemma TF_int (f g) : TF f g = ∫ y, Tf (slice f y) (slice g y) := by
  have := fun u v : S2 => ip_slice (tmp_const 1) u v
  --> this : ∀ (u v : S2), Integrable (fun y => ip (fun x => 1) (slice u y) (slice v y)) volume ∧ ∫ (y : Space), ip (fun x => 1) (slice u y) (slice v y) = ip (fun x => 1) u v
  simp only [ip_one] at this
  --> this : ∀ (u v : S2), Integrable (fun y => inner ℂ (L2 (slice u y)) (L2 (slice v y))) volume ∧ ∫ (y : Space), inner ℂ (L2 (slice u y)) (L2 (slice v y)) = inner ℂ (L2 u) (L2 v)
  simp only [TF, Tf, dv_slice, integral_div, integral_finset_sum _ fun _ _ => (this _ _).1, (this _ _).2]
lemma TF_tp (a b z : S1) (Y : S2) (h : ZZ (L2 Y) (L2 b) = L2 z) : TF (tp a b) Y = Tf a z := by
  obtain ⟨w, hw⟩ : ∃ w : H1, ∀ f, Tf a f = inner ℂ w (L2 f) / 2 := by
    refine ⟨∑ i, -L2 (dv (ev i) (dv (ev i) a)), fun f => ?_⟩
    --> f : S1  ⊢ Tf a f = inner ℂ (∑ i, -L2 ((dv (ev i)) ((dv (ev i)) a))) (L2 f) / 2
    rw [Tf, sum_inner]; congr 1; refine sum_congr rfl fun i _ => ?_
    --> i : Fin 3;  x✝ : i ∈ univ
    --> ⊢ inner ℂ (L2 ((dv (ev i)) a)) (L2 ((dv (ev i)) f)) = inner ℂ (-L2 ((dv (ev i)) ((dv (ev i)) a))) (L2 f)
    rw [inner_neg_left, inner_L2, inner_L2]
    --> ⊢ ∫ (x : Space), (starRingEnd ℂ) (((dv (ev i)) a) x) * ((dv (ev i)) f) x = -∫ (x : Space), (starRingEnd ℂ) (((dv (ev i)) ((dv (ev i)) a)) x) * f x
    exact integral_bilinear_lineDerivOp_right_eq_neg_left (μ := volume) (dv (ev i) a) f ((ContinuousLinearMap.mul ℝ ℂ).comp (Complex.conjCLE : ℂ →L[ℝ] ℂ)) (ev i)
  rw [hw, ← h, inner_ZZ, ← (int_contr Y w (L2 b)).2, TF_int, ← integral_div]
  --> ⊢ ∫ (y : Space), Tf (slice (tp a b) y) (slice Y y) = ∫ (a : Space), (starRingEnd ℂ) (↑↑(L2 b) a) * inner ℂ w (L2 (slice Y a)) / 2
  apply integral_congr_ae; filter_upwards [L2_ae b] with y e
  --> y : Space;  e : ↑↑(L2 b) y = b y
  --> ⊢ Tf (slice (tp a b) y) (slice Y y) = (starRingEnd ℂ) (↑↑(L2 b) y) * inner ℂ w (L2 (slice Y y)) / 2
  rw [e, mul_div_assoc, ← hw, show slice (tp a b) y = b y • a by ext x; /-> x : Space  ⊢ (slice (tp a b) y) x = (b y • a) x -/ simp [mul_comm]]
  --> ⊢ Tf (b y • a) (slice Y y) = (starRingEnd ℂ) (b y) * Tf a (slice Y y)
  simp only [Tf, map_smul, inner_smul_left, ← mul_sum, mul_div_assoc]

variable (H : FF)
include H
lemma dec {l i j} (a : l < LB) (b : i < nb l) (c : j < nb l) : pol (ix l i j) = l ∧ poi (ix l i j) = i ∧ poj (ix l i j) = j := H.f_pos l a i b j c
lemma sz {l} (a : l < LB) : na l ≤ nep l ∧ nep l ≤ npr l ∧ npr l ≤ nb l ∧ (l < LA ∨ nep l = 0) := by have := H.f_blk l a; /-> this : na l ≤ nep l ∧ nep l ≤ npr l ∧ npr l ≤ nb l ∧ (l < LA ∨ nep l = 0) ∧ ∀ i < nb l, 0 < alp l i -/ tauto
lemma al0 {l i} (a : l < LB) (b : i < nb l) : 0 < alp l i := (H.f_blk l a).2.2.2.2 i b
lemma nk_le {l} (a : l < LB) (k) : nep l ≤ nk k l ∧ nk k l ≤ nb l := by have := sz H a; unfold nk; /-> this : na l ≤ nep l ∧ nep l ≤ npr l ∧ npr l ≤ nb l ∧ (l < LA ∨ nep l = 0)  ⊢ (nep l ≤ if k < 24 then nb l else npr l) ∧ (if k < 24 then nb l else npr l) ≤ nb l -/ split_ifs <;> omega
lemma wid_le {l i} (a : l < LB) (b : i < nb l) : wid l i ≤ nb l := by have := sz H a; unfold wid; /-> this : na l ≤ nep l ∧ nep l ≤ npr l ∧ npr l ≤ nb l ∧ (l < LA ∨ nep l = 0)  ⊢ max (nep l) (i + 1) ≤ nb l -/ omega
lemma CC_eq {l i j} (a : l < LB) (b : i < nb l) (c : j < nb l) : CC (ix l i j) = CCt l j i := by simp only [CC, dec H a b c]
lemma PM_eq {k l i j} (a : l < LB) (b : i < nk k l) (c : j < nk k l) (s : pkind k l i j = if kod k = 0 then pkind k l j i else -pkind k l j i) : PM k (ix l i j) = pkind k l i j := by
  have n := (nk_le H a k).2
  --> n : nk k l ≤ nb l
  simp only [PM, PMt, dec H a (b.trans_le n) (c.trans_le n), dec H a (c.trans_le n) (b.trans_le n), b, c, true_and]
  --> ⊢ (if j ≤ i then if j ≤ i then pkind k l i j else 0 else if kod k = 0 then if i ≤ j then pkind k l j i else 0 else -if i ≤ j then pkind k l j i else 0) = pkind k l i j
  by_cases h : j ≤ i
  --> h : j ≤ i
  · simp only [h, if_true]
  --> h : ¬j ≤ i
  · simp only [h, if_false, if_true, show i ≤ j by omega, ← s]
/-- From the primitives to the orthonormal orbitals. -/
lemma to_ob {F : S1 → S1 → ℂ} (hF : RB F) {k} (k12 : k ≠ 12) (r : ℤ → ℤ) (hr : ∀ μ, (r μ).natAbs = μ.natAbs)
    (e : ∀ μ ν : ℤ, μ.natAbs < LB → ν.natAbs < LB → ∀ a < nb μ.natAbs, ∀ b < nb ν.natAbs, F (pr μ a) (pr ν b) = (if μ = r ν then pkind k μ.natAbs a b else 0 : ℝ))
    (s : ∀ l < LB, ∀ i < nb l, ∀ j < nb l, pkind k l i j = if kod k = 0 then pkind k l j i else -pkind k l j i)
    {μ ν : ℤ} (hμ : μ.natAbs < LB) (hν : ν.natAbs < LB) {i j} (hi : i < nk k μ.natAbs) (hj : j < nk k ν.natAbs) :
    F (ob μ i) (ob ν j) = (if μ = r ν then OM k (ix μ.natAbs i j) else 0 : ℝ) := by
  have n1 := nk_le H hμ k; have n2 := nk_le H hν k
  --> n1 : nep μ.natAbs ≤ nk k μ.natAbs ∧ nk k μ.natAbs ≤ nb μ.natAbs
  --> n2 : nep ν.natAbs ≤ nk k ν.natAbs ∧ nk k ν.natAbs ≤ nb ν.natAbs
  rw [ob, ob, hF.sum fun a ha b hb => e μ ν hμ hν a (ha.trans_le (wid_le H hμ (by omega))) b (hb.trans_le (wid_le H hν (by omega)))]
  --> ⊢ ↑(∑ i_1 ∈ range (wid μ.natAbs i), CCt μ.natAbs i_1 i * ∑ j_1 ∈ range (wid ν.natAbs j), CCt ν.natAbs j_1 j * if μ = r ν then pkind k μ.natAbs i_1 j_1 else 0) = …
  congr 1; split_ifs with h; swap; /-> h : ¬μ = r ν  ⊢ ∑ x ∈ range (wid μ.natAbs i), CCt μ.natAbs x i * ∑ x ∈ range (wid ν.natAbs j), CCt ν.natAbs x j * 0 = 0 -/ simp
  --> h : μ = r ν
  --> ⊢ ∑ x ∈ range (wid μ.natAbs i), CCt μ.natAbs x i * ∑ x_1 ∈ range (wid ν.natAbs j), CCt ν.natAbs x_1 j * pkind k μ.natAbs x x_1 = OM k (ix μ.natAbs i j)
  rw [show ν.natAbs = μ.natAbs by rw [h, hr]] at hj ⊢
  --> hj : j < nk k μ.natAbs
  --> ⊢ ∑ x ∈ range (wid μ.natAbs i), CCt μ.natAbs x i * ∑ x_1 ∈ range (wid μ.natAbs j), CCt μ.natAbs x_1 j * pkind k μ.natAbs x x_1 = OM k (ix μ.natAbs i j)
  clear h n2; generalize μ.natAbs = l at *
  --> l : ℕ;  hμ : l < LB;  hi : i < nk k l;  hj : j < nk k l;  n1 : nep l ≤ nk k l ∧ nk k l ≤ nb l
  --> ⊢ ∑ x ∈ range (wid l i), CCt l x i * ∑ x_1 ∈ range (wid l j), CCt l x_1 j * pkind k l x x_1 = OM k (ix l i j)
  have w : ∀ {i}, i < nk k l → ∀ {a}, a < wid l i → a < nk k l := fun {i} a b c => by unfold wid at c; /-> hi : i✝ < nk k l;  a : i < nk k l;  b : ℕ;  c : b < max (nep l) (i + 1)  ⊢ b < nk k l -/ omega
  have o : ∀ {i j}, i < nk k l → j < nk k l → i ≤ j → O1 k (ix l i j) = tr l (pkind k l) i j := fun {i j} hi hj le => by
    --> hi✝ : i✝ < nk k l;  hj✝ : j✝ < nk k l;  le : i ≤ j  ⊢ O1 k (ix l i j) = tr l (pkind k l) i j
    simp only [O1, dec H hμ (hi.trans_le n1.2) (hj.trans_le n1.2), fO1, hj, le, k12, ne_eq, not_false_eq_true, and_self, if_true, ix_add]
    --> ⊢ ∑ x ∈ range (wid l i), CC (ix l i x) * O0 k (ix l j x) = tr l (pkind k l) i j
    refine sr_cg fun a ha => ?_
    --> a : ℕ;  ha : a < wid l i
    --> ⊢ CC (ix l i a) * O0 k (ix l j a) = CCt l a i * ∑ b ∈ range (wid l j), CCt l b j * pkind k l a b
    have a1 := w hi ha
    --> a1 : a < nk k l
    simp only [CC_eq H hμ (hi.trans_le n1.2) (a1.trans_le n1.2), O0, dec H hμ (hj.trans_le n1.2) (a1.trans_le n1.2), fO0, hj, k12, ne_eq, not_false_eq_true, and_self, if_true, ix_add,
      show a < wid l j by unfold wid at *; /-> w : ∀ {i : ℕ}, i < nk k l → ∀ {a : ℕ}, a < max (nep l) (i + 1) → a < nk k l;  ha : a < max (nep l) (i + 1)  ⊢ a < max (nep l) (j + 1) -/ omega]
    --> ⊢ CCt l a i * ∑ x ∈ range (wid l j), CC (ix l j x) * PM k (ix l a x) = …
    congr 1; refine sr_cg fun b hb => ?_
    --> b : ℕ;  hb : b < wid l j  ⊢ CC (ix l j b) * PM k (ix l a b) = CCt l b j * pkind k l a b
    have b1 := w hj hb
    --> b1 : b < nk k l
    rw [CC_eq H hμ (by omega) (by omega), PM_eq H hμ a1 b1 (s l hμ a (by omega) b (by omega))]
  simp only [OM, dec H hμ (hi.trans_le n1.2) (hj.trans_le n1.2)]
  --> ⊢ … = if i ≤ j then O1 k (ix l i j) else if kod k = 0 then O1 k (ix l j i) else -O1 k (ix l j i)
  by_cases le : i ≤ j
  --> le : i ≤ j
  · rw [if_pos le, o hi hj le, tr]
  --> le : ¬i ≤ j
  rw [if_neg le, o hj hi (by omega), tr]
  --> ⊢ … = if kod k = 0 then ∑ a ∈ range (wid l j), CCt l a j * ∑ b ∈ range (wid l i), CCt l b i * pkind k l a b else -∑ a ∈ range (wid l j), CCt l a j * ∑ b ∈ range (wid l i), CCt l b i * pkind k l a b
  split_ifs with z <;> sums <;> rw [sum_comm] <;> refine sr_cg fun b hb => sr_cg fun a ha => ?_ <;> rw [s l hμ a ((w hi ha).trans_le n1.2) b ((w hj hb).trans_le n1.2)] <;> simp only [z, if_true, if_false] <;> ring
lemma to_ob1 {F : S1 → S1 → ℂ} (hF : RB F) (he : ∀ f g, (F f g).re = (F g f).re) {k} (k12 : k < 12 ∨ 22 ≤ k)
    (e : ∀ μ ν : ℤ, μ.natAbs < LB → ν.natAbs < LB → ∀ a < nb μ.natAbs, ∀ b < nb ν.natAbs, F (pr μ a) (pr ν b) = (if μ = ν then pkind k μ.natAbs a b else 0 : ℝ))
    {μ ν : ℤ} (hμ : μ.natAbs < LB) (hν : ν.natAbs < LB) {i j} (hi : i < nk k μ.natAbs) (hj : j < nk k ν.natAbs) :
    F (ob μ i) (ob ν j) = (if μ = ν then OM k (ix μ.natAbs i j) else 0 : ℝ) :=
  to_ob H hF (by omega) (fun μ => μ) (fun _ => rfl) e (fun l a i b j c => by
    --> ⊢ pkind k l i j = if kod k = 0 then pkind k l j i else -pkind k l j i
    have := he (pr l i) (pr l j)
    --> this : (F (pr (↑l) i) (pr (↑l) j)).re = (F (pr (↑l) j) (pr (↑l) i)).re
    rw [e l l a a i b j c, e l l a a j c i b] at this
    --> this : (↑(if ↑l = ↑l then pkind k (↑l).natAbs i j else 0)).re = (↑(if ↑l = ↑l then pkind k (↑l).natAbs j i else 0)).re
    rw [if_pos (by unfold kod; rw [if_neg (by omega)])]; simpa using this) hμ hν hi hj
lemma fl1 {p} (h : p < NTOT) : (mz p).natAbs < LB ∧ rq p < nb (mz p).natAbs := by have := H.f_flat1 p h; rw [lq_eq]; /-> this : lq p < LB ∧ rq p < nb (lq p) ∧ fx (mq p) (rq p) = p ∧ (p < NO ∨ na (lq p) ≤ rq p) ∧ (NO ≤ p ∨ rq p < na (lq p))  ⊢ lq p < LB ∧ rq p < nb (lq p) -/ tauto
lemma fl2 {p} (h : p < NO) : p < NTOT ∧ lq p < LB ∧ rq p < na (lq p) ∧ rq p < nb (lq p) ∧ lq p < LA := by
  have b := H.f_basic.2.1; have a := H.f_flat1 p (by omega); have := sz H a.1; /-> b : NO ≤ NTOT;  a : lq p < LB ∧ rq p < nb (lq p) ∧ fx (mq p) (rq p) = p ∧ (p < NO ∨ na (lq p) ≤ rq p) ∧ (NO ≤ p ∨ rq p < na (lq p));  this : na (lq p) ≤ nep (lq p) ∧ nep (lq p) ≤ npr (lq p) ∧ npr (lq p) ≤ nb (lq p) ∧ (lq p < LA ∨ nep (lq p) = 0) -/ omega
def bn (M : ℕ → R2) (p q : ℕ) : ℝ := if mq p = mq q then M (lq p) (rq p) (rq q) else 0
def bx (M : ℕ → R2) (p q : ℕ) : ℝ := if mq p + mq q = 2 * MO then M (lq p) (rq p) (rq q) else 0
def om (k l i j : ℕ) : ℝ := OM k (ix l i j)
omit H in
lemma mz_eq (p q) : (mz p = mz q ↔ mq p = mq q) ∧ (mz p = -mz q ↔ mq p + mq q = 2 * MO) := by unfold mz; /-> ⊢ (↑(mq p) - ↑MO = ↑(mq q) - ↑MO ↔ mq p = mq q) ∧ (↑(mq p) - ↑MO = -(↑(mq q) - ↑MO) ↔ mq p + mq q = 2 * MO) -/ omega
lemma to_ch {F : S1 → S1 → ℂ} (hF : RB F) (he : ∀ f g, (F f g).re = (F g f).re) {k} (k12 : k < 12)
    (e : ∀ μ ν : ℤ, ∀ a b, 0 < alp μ.natAbs a → 0 < alp ν.natAbs b → F (pr μ a) (pr ν b) = (if μ = ν then pkind k μ.natAbs a b else 0 : ℝ))
    {p q} (hp : p < NTOT) (hq : q < NTOT) : F (ch p) (ch q) = bn (om k) p q := by
  have n : ∀ l, nk k l = nb l := fun l => if_pos (by omega)
  rw [ch, ch, to_ob1 H hF he (.inl k12) (fun μ ν a b i c j d => e μ ν i j (al0 H a c) (al0 H b d)) (fl1 H hp).1 (fl1 H hq).1 (n _ ▸ (fl1 H hp).2) (n _ ▸ (fl1 H hq).2)]
  --> ⊢ ↑(if mz p = mz q then OM k (ix (mz p).natAbs (rq p) (rq q)) else 0) = ↑(bn (om k) p q)
  simp only [mz_eq, lq_eq, bn, om]
omit H in
lemma Tf_re (f g) : (Tf f g).re = (Tf g f).re := by simp only [Tf, Complex.div_ofNat_re, Complex.re_sum]; congr 1; /-> ⊢ ∑ i, (inner ℂ (L2 ((dv (ev i)) f)) (L2 ((dv (ev i)) g))).re = ∑ i, (inner ℂ (L2 ((dv (ev i)) g)) (L2 ((dv (ev i)) f))).re -/ exact sum_congr rfl fun _ _ => re_comm ..
lemma ch_T {p q} (hp : p < NTOT) (hq : q < NTOT) : Tf (ch p) (ch q) = bn (om 10) p q :=
  to_ch H rb_Tf Tf_re (by omega) (fun μ ν a b c d => by rw [pr, pr, gp_T c d]; congr 1; exact ite_congr rfl (fun h => by subst h; rfl) fun _ => rfl) hp hq
lemma ch_V {k a} (hk : k < 2) (ha : a < 5) {p q} (hp : p < NTOT) (hq : q < NTOT) : ip (fun x => ker k ‖x - ax (RN a)‖) (ch p) (ch q) = bn (om (a + 5 * k)) p q :=
  to_ch H (F := ip _) (rb_form (tmp_ker k _).form) (fun f g => by rw [← ip_conj]; rfl) (by omega) (fun μ ν i j c d => by
    --> ⊢ ip (fun x => ker k ‖x - ax (RN a)‖) (pr μ i) (pr ν j) = ↑(if μ = ν then pkind (a + 5 * k) μ.natAbs i j else 0)
    rw [ip, pr, pr, gp_coe c, gp_coe d, prim_V c d]; congr 1; refine ite_congr rfl (fun h => ?_) fun _ => rfl
    --> h : μ = ν
    --> ⊢ efac (alp μ.natAbs i) (cen μ.natAbs i) (alp ν.natAbs j) (cen ν.natAbs j) * pot k μ.natAbs (alp μ.natAbs i + alp ν.natAbs j) ((alp μ.natAbs i + alp ν.natAbs j) * (ctr (alp μ.natAbs i) (cen μ.natAbs i) (alp ν.natAbs j) (cen ν.natAbs j) - RN a) ^ 2) = pkind (a + 5 * k) μ.natAbs i j
    subst h; interval_cases k <;> simp [pkind, ha, show a + 5 < 10 by omega, pV, xpot_eq, xefac_eq, xctr_eq, rn_eq]) hp hq
lemma ch_N : ∃ B : S1 →ₗ⋆[ℂ] S1 →ₗ[ℂ] ℂ, (∀ f g, B f g = QD * heat0 0 f g + ∑ j ∈ range NQ, qw j * heat0 (qt j) f g) ∧
    (∀ y f, 2 * (inner ℂ (L2 y) (L2 f)).re ≤ Tq f + CE * ‖L2 f‖ ^ 2 + (B y y).re) ∧ ∀ p < NTOT, ∀ q < NTOT, B (ch p) (ch q) = bn (om 11) p q := by
  obtain ⟨c0, t0, xN⟩ := H.f_quad0
  --> c0 : 0 < CE;  t0 : ∀ j < NQ, 0 < qt j ∧ 0 < qw j;  xN : 1 / (qx (ipar 9) + CE) ≤ QD
  obtain ⟨B, b1, b2⟩ := nbar CE QD c0 NQ qt qw (fun j h => (t0 j h).1)
    (quad_check CE QD c0 NQ qt qw (fun j h => (t0 j h).2) (ipar 9) qx (by simp [qx]) (fun k => by rw [qx, sub_add_cancel]; positivity) xN H.f_quad1)
  --> B : S1 →ₗ⋆[ℂ] S1 →ₗ[ℂ] ℂ
  --> b1 : ∀ (f g : S1), (B f) g = ↑QD * inner ℂ (L2 f) (L2 g) + ∑ j ∈ range NQ, ↑(qw j) * heat (qt j) ⇑f ⇑g
  --> b2 : ∀ (y f : 𝓢(Space, ℂ)), 2 * (inner ℂ (L2 y) (L2 f)).re ≤ Tq f + CE * ‖L2 f‖ ^ 2 + ((B y) y).re
  refine ⟨B, fun f g => ?_, b2, fun p hp q hq => to_ch H (rb_form B) (fun f g => ?_) (by omega) (fun μ ν a b c d => ?_) hp hq⟩
  --> f g : S1  ⊢ (B f) g = ↑QD * heat0 0 ⇑f ⇑g + ∑ j ∈ range NQ, ↑(qw j) * heat0 (qt j) ⇑f ⇑g
  · rw [b1, heat0, if_pos rfl, inner_L2]; congr 1; /-> ⊢ ∑ j ∈ range NQ, ↑(qw j) * heat (qt j) ⇑f ⇑g = ∑ j ∈ range NQ, ↑(qw j) * heat0 (qt j) ⇑f ⇑g -/ exact sr_cg fun j h => by rw [heat0, if_neg (t0 j h).1.ne']
  --> p : ℕ;  hp : p < NTOT;  q : ℕ;  hq : q < NTOT;  f g : S1  ⊢ ((B f) g).re = ((B g) f).re
  · simp only [b1, Complex.add_re, Complex.re_sum, Complex.re_ofReal_mul, re_comm (L2 f)]; congr 1
    --> ⊢ ∑ x ∈ range NQ, qw x * (heat (qt x) ⇑f ⇑g).re = ∑ x ∈ range NQ, qw x * (heat (qt x) ⇑g ⇑f).re
    exact sr_cg fun j h => by rw [heat_eq (t0 j h).1, heat_eq (t0 j h).1, ← ip_conj]; /-> j : ℕ;  h : j < NQ  ⊢ qw j * ((starRingEnd ℂ) (ip (fun ξ => Real.exp (-qt j * ek ξ)) (FourierTransform.fourier g) (FourierTransform.fourier f))).re = qw j * (ip (fun ξ => Real.exp (-qt j * ek ξ)) (FourierTransform.fourier g) (FourierTransform.fourier f)).re -/ rfl
  --> p : ℕ;  hp : p < NTOT;  q : ℕ;  hq : q < NTOT;  μ ν : ℤ;  a b : ℕ;  c : 0 < alp μ.natAbs a
  --> d : 0 < alp ν.natAbs b  ⊢ (B (pr μ a)) (pr ν b) = ↑(if μ = ν then pkind 11 μ.natAbs a b else 0)
  · rw [b1, pr, pr, gp_S c d, gp_coe c, gp_coe d, sr_cg fun j h => congrArg _ (prim_H c d μ ν _ _ (t0 j h).1)]
    --> ⊢ ↑QD * ↑(if μ = ν then xovl μ.natAbs (alp μ.natAbs a) (cen μ.natAbs a) (alp ν.natAbs b) (cen ν.natAbs b) else 0) + ∑ i ∈ range NQ, ↑(qw i) * ↑(if μ = ν then ovl μ.natAbs (alp μ.natAbs a) (cen μ.natAbs a) (alp ν.natAbs b / (1 + 2 * qt i * alp ν.natAbs b)) (cen ν.natAbs b) / ((1 + 2 * qt i * alp ν.natAbs b) ^ (μ.natAbs + 1) * √(1 + 2 * qt i * alp ν.natAbs b)) else 0) = …
    simp only [← Complex.ofReal_mul, ← Complex.ofReal_sum, ← Complex.ofReal_add]; congr 1; split_ifs with h
    --> h : μ = ν
    --> ⊢ QD * … + ∑ x ∈ range NQ, qw x * (ovl μ.natAbs (alp μ.natAbs a) (cen μ.natAbs a) (alp ν.natAbs b / (1 + 2 * qt x * alp ν.natAbs b)) (cen ν.natAbs b) / ((1 + 2 * qt x * alp ν.natAbs b) ^ (μ.natAbs + 1) * √(1 + 2 * qt x * alp ν.natAbs b))) = pkind 11 μ.natAbs a b
    · subst h; /-> d : 0 < alp μ.natAbs b  ⊢ QD * xovl μ.natAbs (alp μ.natAbs a) (cen μ.natAbs a) (alp μ.natAbs b) (cen μ.natAbs b) + ∑ x ∈ range NQ, qw x * (ovl μ.natAbs (alp μ.natAbs a) (cen μ.natAbs a) (alp μ.natAbs b / (1 + 2 * qt x * alp μ.natAbs b)) (cen μ.natAbs b) / ((1 + 2 * qt x * alp μ.natAbs b) ^ (μ.natAbs + 1) * √(1 + 2 * qt x * alp μ.natAbs b))) = pkind 11 μ.natAbs a b -/ rfl
    --> h : ¬μ = ν  ⊢ QD * 0 + ∑ x ∈ range NQ, qw x * 0 = 0
    · simp

lemma tr_S {l i j} (hl : l < LB) (hi : i < nb l) (hj : j < nb l) : tr l (pS l) i j = dl i j := by
  have z : ∀ {i j}, i < j → CL l i j = 0 := fun h => by rw [CL, CLt, if_pos (.inr h)]
  have cz : ∀ {i a}, wid l i ≤ a → CCt l a i = 0 := fun h => by rw [CCt, if_pos (.inr h)]
  have ps : ∀ a b, pS l a b = pS l b a := fun a b => by simp only [pS, xovl_eq, ovl]; /-> a b : ℕ  ⊢ efac (alp l a) (cen l a) (alp l b) (cen l b) * mom l (alp l a + alp l b) = efac (alp l b) (cen l b) (alp l a) (cen l a) * mom l (alp l b + alp l a) -/ rw [efac_comm, add_comm]
  let L : Matrix (Fin (nb l)) (Fin (nb l)) ℝ := .of fun i j => CL l i j
  let C : Matrix (Fin (nb l)) (Fin (nb l)) ℝ := .of fun i a => CCt l a i
  let S : Matrix (Fin (nb l)) (Fin (nb l)) ℝ := .of fun i j => pS l i j
  have LC : L * C = .of fun i a : Fin (nb l) => if a < wid l i then C0 (ix l i a) else 0 := by
    ext i a; refine (sum_range fun k => CL l i k * CCt l a k).symm.trans ?_
    --> hi : i✝ < nb l;  i a : Fin (nb l)
    --> ⊢ ∑ i_1 ∈ range (nb l), CL l (↑i) i_1 * CCt l (↑a) i_1 = Matrix.of (fun i a => …) i a
    rw [s1_sub (Nat.succ_le_of_lt i.2) fun k h => by rw [z h, zero_mul], Matrix.of_apply]; split_ifs with h
    --> h : ↑a < wid l ↑i  ⊢ ∑ p ∈ range (↑i).succ, CL l (↑i) p * CCt l (↑a) p = C0 (ix l ↑i ↑a)
    · rw [sum_range_succ, CCt, if_neg (by omega), mul_div_cancel₀ _ (H.f_chol l hl i i.2).ne', add_sub_cancel]
    --> h : ¬↑a < wid l ↑i  ⊢ ∑ p ∈ range (↑i).succ, CL l (↑i) p * CCt l (↑a) p = 0
    · exact sum_eq_zero fun k e => by rw [mem_range] at e; /-> k : ℕ;  e : k < (↑i).succ  ⊢ CL l (↑i) k * CCt l (↑a) k = 0 -/ rw [cz (by unfold wid at *; omega), mul_zero]
  have sand : ∀ (c : R2), (∀ i a, wid l i ≤ a → c i a = 0) → ∀ i j : Fin (nb l), (Matrix.of (fun i a : Fin (nb l) => c i a) * S * (Matrix.of fun i a : Fin (nb l) => c i a).transpose) i j =
      ∑ b ∈ range (wid l j), c j b * ∑ a ∈ range (wid l i), c i a * pS l a b := fun c h i j => by
    --> hi : i✝ < nb l;  hj : j✝ < nb l;  c : R2;  h : ∀ (i a : ℕ), wid l i ≤ a → c i a = 0;  i j : Fin (nb l)
    --> ⊢ ((Matrix.of fun i a => c ↑i ↑a) * S * (Matrix.of fun i a => c ↑i ↑a).transpose) i j = ∑ b ∈ range (wid l ↑j), c (↑j) b * ∑ a ∈ range (wid l ↑i), c (↑i) a * pS l a b
    rw [← s1_sub (wid_le H hl j.2) fun b k => by rw [h j b k, zero_mul], sum_range, Matrix.mul_apply]; refine sum_congr rfl fun b _ => ?_
    --> b : Fin (nb l);  x✝ : b ∈ univ
    --> ⊢ ((Matrix.of fun i a => c ↑i ↑a) * S) i b * … b j = c ↑j ↑b * ∑ a ∈ range (wid l ↑i), c (↑i) a * pS l a ↑b
    rw [← s1_sub (wid_le H hl i.2) fun b k => by rw [h i b k, zero_mul], sum_range, mul_comm]; /-> ⊢ … * ((Matrix.of fun i a => c ↑i ↑a) * S) i b = c ↑j ↑b * ∑ i_1, c ↑i ↑i_1 * pS l ↑i_1 ↑b -/ rfl
  have St : S.transpose = S := by ext a b; /-> a b : Fin (nb l)  ⊢ S.transpose a b = S a b -/ exact ps ..
  have lo : ∀ i j : Fin (nb l), j.1 ≤ i → (L * C * S * (L * C).transpose) i j = (L * L.transpose) i j := fun i j le => by
    --> hi : i✝ < nb l;  hj : j✝ < nb l;  i j : Fin (nb l);  le : ↑j ≤ ↑i
    --> ⊢ (L * C * S * (L * C).transpose) i j = (L * L.transpose) i j
    rw [LC, sand (fun i a => if a < wid l i then C0 (ix l i a) else 0) fun i a h => if_neg (by omega)]
    --> ⊢ ∑ b ∈ range (wid l ↑j), (if b < wid l ↑j then C0 (ix l (↑j) b) else 0) * ∑ a ∈ range (wid l ↑i), (if a < wid l ↑i then C0 (ix l (↑i) a) else 0) * pS l a b = (L * L.transpose) i j
    trans GS1 (ix l i j)
    --> ⊢ … = GS1 (ix l ↑i ↑j)
    · simp only [GS1, dec H hl i.2 j.2, fS1, le, if_true]; refine sr_cg fun b hb => ?_
      --> b : ℕ;  hb : b < wid l ↑j  ⊢ … = C0 (ix l (↑j) b) * GS0 (ix l (↑i) b)
      have b1 := hb.trans_le (wid_le H hl j.2)
      --> b1 : b < nb l
      simp only [hb, if_true, GS0, dec H hl i.2 b1, fS0, show b < wid l i by unfold wid at *; omega]; congr 1
      --> ⊢ … = ∑ x ∈ range (wid l ↑i), C0 (ix l (↑i) x) * PM 12 (ix l x b)
      exact sr_cg fun a ha => by rw [if_pos ha, PM_eq H (k := 12) hl (ha.trans_le (wid_le H hl i.2)) b1 (ps a b)]; /-> a : ℕ;  ha : a < wid l ↑i  ⊢ C0 (ix l (↑i) a) * pS l a b = C0 (ix l (↑i) a) * pkind 12 l a b -/ rfl
    --> ⊢ GS1 (ix l ↑i ↑j) = (L * L.transpose) i j
    refine Eq.trans ?_ (sum_range fun k => CL l i k * CL l j k)
    --> ⊢ GS1 (ix l ↑i ↑j) = ∑ i_1 ∈ range (nb l), CL l (↑i) i_1 * CL l (↑j) i_1
    rw [s1_sub (Nat.succ_le_of_lt j.2) fun k h => by rw [z h, mul_zero], sum_range_succ]
    --> ⊢ GS1 (ix l ↑i ↑j) = ∑ x ∈ range ↑j, CL l (↑i) x * CL l (↑j) x + CL l ↑i ↑j * CL l ↑j ↑j
    have p := H.f_chol l hl j j.2
    --> p : 0 < CL l ↑j ↑j
    have d := CLt.eq_def l j i
    --> d : CLt l ↑j ↑i = have x := if nb l ≤ ↑i ∨ ↑i < ↑j then 0 else GS1 (ix l ↑i ↑j) - ∑ k ∈ range ↑j, CLt l k ↑i * CLt l k ↑j; if nb l ≤ ↑i ∨ ↑i < ↑j then 0 else if ↑j < ↑i then x / CLt l ↑j ↑j else √x
    unfold CL at p ⊢
    --> p : 0 < CLt l ↑j ↑j
    --> ⊢ GS1 (ix l ↑i ↑j) = ∑ x ∈ range ↑j, CLt l x ↑i * CLt l x ↑j + CLt l ↑j ↑i * CLt l ↑j ↑j
    simp only [if_neg (show ¬(nb l ≤ i ∨ i.1 < j) by omega)] at d
    --> d : CLt l ↑j ↑i = if ↑j < ↑i then (GS1 (ix l ↑i ↑j) - …) / CLt l ↑j ↑j else √(GS1 (ix l ↑i ↑j) - ∑ k ∈ range ↑j, CLt l k ↑i * CLt l k ↑j)
    rcases le.lt_or_eq with h | h
    --> h : ↑j < ↑i
    · rw [if_pos h] at d; /-> d : CLt l ↑j ↑i = (GS1 (ix l ↑i ↑j) - ∑ k ∈ range ↑j, CLt l k ↑i * CLt l k ↑j) / CLt l ↑j ↑j -/ rw [d, div_mul_cancel₀ _ p.ne', add_sub_cancel]
    --> h : ↑j = ↑i
    · rw [if_neg (by omega)] at d; simp only [← h] at d ⊢; rw [d] at p; /-> p : 0 < √(GS1 (ix l ↑j ↑j) - ∑ x ∈ range ↑j, CLt l x ↑j * CLt l x ↑j);  d : CLt l ↑j ↑j = √(GS1 (ix l ↑j ↑j) - ∑ x ∈ range ↑j, CLt l x ↑j * CLt l x ↑j)  ⊢ GS1 (ix l ↑j ↑j) = ∑ x ∈ range ↑j, CLt l x ↑j * CLt l x ↑j + CLt l ↑j ↑j * CLt l ↑j ↑j -/ rw [d, Real.mul_self_sqrt (Real.sqrt_pos.1 p).le, add_sub_cancel]
  have all : L * C * S * (L * C).transpose = L * L.transpose := by
    ext i j; rcases le_total j.1 i with h | h; /-> hi : i✝ < nb l;  hj : j✝ < nb l;  i j : Fin (nb l);  h : ↑j ≤ ↑i  ⊢ (L * C * S * (L * C).transpose) i j = (L * L.transpose) i j -/ exact lo i j h
    --> hi : i✝ < nb l;  hj : j✝ < nb l;  i j : Fin (nb l);  h : ↑i ≤ ↑j
    --> ⊢ (L * C * S * (L * C).transpose) i j = (L * L.transpose) i j
    have := lo j i h
    --> this : (L * C * S * (L * C).transpose) j i = (L * L.transpose) j i
    rwa [← Matrix.transpose_apply (L * L.transpose), ← Matrix.transpose_apply (L * C * S * _), Matrix.transpose_mul (L * C * S), Matrix.transpose_mul (L * C), St,
      Matrix.transpose_mul L L.transpose, Matrix.transpose_transpose, Matrix.transpose_transpose, ← Matrix.mul_assoc] at this
  have u : IsUnit L := (Matrix.isUnit_iff_isUnit_det L).2 (by
    --> ⊢ IsUnit L.det
    rw [Matrix.det_of_lowerTriangular L fun i j h => z h]; /-> ⊢ IsUnit (∏ i, L i i) -/ exact (prod_pos fun (i : Fin (nb l)) _ => H.f_chol l hl i i.2).ne'.isUnit)
  have : C * S * C.transpose = 1 := u.mul_left_cancel (((Matrix.isUnit_transpose L).2 u).mul_right_cancel (by simpa only [Matrix.transpose_mul, Matrix.mul_assoc, Matrix.one_mul] using all))
  have := (sand (fun i a => CCt l a i) (fun _ _ => cz) ⟨j, hj⟩ ⟨i, hi⟩).symm.trans (congrFun₂ this _ _)
  --> this : ∑ b ∈ range (wid l ↑⟨i, hi⟩), CCt l b ↑⟨i, hi⟩ * ∑ a ∈ range (wid l ↑⟨j, hj⟩), CCt l a ↑⟨j, hj⟩ * pS l a b = 1 ⟨j, hj⟩ ⟨i, hi⟩
  simpa only [tr, dl, ps _ (_ : ℕ), Matrix.one_apply, Fin.mk.injEq, eq_comm (a := j)] using this
def Fb : Flat (Fin NTOT) LB nb where
  mz p := mz p
  ri p := rq p
  lt p := fl1 H p.2
  inj p q a b := Fin.ext (by rw [← (H.f_flat1 p p.2).2.2.1, (mz_eq p q).1.1 a, b, (H.f_flat1 q q.2).2.2.1])
  surj μ h i hi := by
    --> ⊢ ∃ p, mz ↑p = μ ∧ rq ↑p = i
    unfold LB at h
    --> h : μ.natAbs < MO + 1
    obtain ⟨a, b, c⟩ := H.f_flat2 (μ + MO).toNat (by omega) i (by rwa [show dif (μ + MO).toNat MO = μ.natAbs by unfold dif; /-> ⊢ (μ + ↑MO).toNat - MO + (MO - (μ + ↑MO).toNat) = μ.natAbs -/ omega])
    --> a : fx (μ + ↑MO).toNat i < NTOT;  b : mq (fx (μ + ↑MO).toNat i) = (μ + ↑MO).toNat
    --> c : rq (fx (μ + ↑MO).toNat i) = i
    exact ⟨⟨_, a⟩, by simp only [mz, b]; omega, c⟩
def em (p : Fin NO) : Fin NTOT := ⟨p, (fl2 H p.2).1⟩
def Fa : Flat (Fin NO) LB na where
  mz p := mz p
  ri p := rq p
  lt p := by have := fl2 H p.2; rw [lq_eq]; /-> this : ↑p < NTOT ∧ lq ↑p < LB ∧ rq ↑p < na (lq ↑p) ∧ rq ↑p < nb (lq ↑p) ∧ lq ↑p < LA  ⊢ lq ↑p < LB ∧ rq ↑p < na (lq ↑p) -/ tauto
  inj p q a b := by have := congrArg Fin.val ((Fb H).inj (em H p) (em H q) a b); /-> this : ↑(em H p) = ↑(em H q)  ⊢ p = q -/ exact Fin.ext this
  surj μ h i hi := by
    --> ⊢ ∃ p, mz ↑p = μ ∧ rq ↑p = i
    obtain ⟨p, rfl, rfl⟩ := (Fb H).surj μ h i (by have := sz H h; /-> this : na μ.natAbs ≤ nep μ.natAbs ∧ nep μ.natAbs ≤ npr μ.natAbs ∧ npr μ.natAbs ≤ nb μ.natAbs ∧ (μ.natAbs < LA ∨ nep μ.natAbs = 0)  ⊢ i < nb μ.natAbs -/ omega)
    --> p : Fin NTOT;  h : ((Fb H).mz p).natAbs < LB;  hi : (Fb H).ri p < na ((Fb H).mz p).natAbs
    --> ⊢ ∃ p_1, mz ↑p_1 = (Fb H).mz p ∧ rq ↑p_1 = (Fb H).ri p
    exact ⟨⟨p, (H.f_flat1 p p.2).2.2.2.1.resolve_right (not_le.2 (lq_eq p ▸ hi))⟩, rfl, rfl⟩
lemma ch_S {p q} (hp : p < NTOT) (hq : q < NTOT) : inner ℂ (L2 (ch p)) (L2 (ch q)) = dl p q := by
  obtain ⟨a, b⟩ := fl1 H hp; obtain ⟨c, d⟩ := fl1 H hq
  --> a : (mz p).natAbs < LB;  b : rq p < nb (mz p).natAbs;  c : (mz q).natAbs < LB
  --> d : rq q < nb (mz q).natAbs
  refine ((rb_inner L2).sum (fun i hi j hj => gp_S (al0 H a (hi.trans_le (wid_le H a b))) (al0 H c (hj.trans_le (wid_le H c d))) _ _ _ _) _ _).trans (congrArg _ ?_)
  --> ⊢ (∑ i ∈ range (wid (mz p).natAbs (rq p)), CCt (mz p).natAbs i (rq p) * ∑ j ∈ range (wid (mz q).natAbs (rq q)), CCt (mz q).natAbs j (rq q) * if mz p = mz q then xovl (mz p).natAbs (alp (mz p).natAbs i) (cen (mz p).natAbs i) (alp (mz q).natAbs j) (cen (mz q).natAbs j) else 0) = dl p q
  by_cases h : mz p = mz q
  --> h : mz p = mz q
  · simp only [← h, if_true] at d ⊢; /-> d : rq q < nb (mz p).natAbs  ⊢ ∑ x ∈ range (wid (mz p).natAbs (rq p)), CCt (mz p).natAbs x (rq p) * ∑ x_1 ∈ range (wid (mz p).natAbs (rq q)), CCt (mz p).natAbs x_1 (rq q) * xovl (mz p).natAbs (alp (mz p).natAbs x) (cen (mz p).natAbs x) (alp (mz p).natAbs x_1) (cen (mz p).natAbs x_1) = dl p q -/ refine (tr_S H a b d).trans (if_congr ⟨fun k => Fin.ext_iff.1 ((Fb H).inj ⟨p, hp⟩ ⟨q, hq⟩ h k), congrArg _⟩ rfl rfl)
  --> h : ¬mz p = mz q
  · simp [h, dl, show p ≠ q from fun k => h (k ▸ rfl)]
lemma basis : ∃ e : HB, ∀ p < NTOT, e p = L2 (ch p) := by
  have : Fact ((2 : ENNReal) ≠ ⊤) := ⟨by simp⟩
  obtain ⟨e, h⟩ := exists_nat_basis (H := H1) (fun _ => Module.Finite.not_linearIndependent_of_infinite (R := ℂ) (fun μ : ℤ => L2 (gp μ 1 0))
    (linearIndependent_of_ne_zero_of_inner_eq_zero (fun μ => (inner_self_ne_zero (𝕜 := ℂ)).1 (by
      --> x✝ : FiniteDimensional ℂ ↥H1;  μ : ℤ  ⊢ inner ℂ (L2 (gp μ 1 0)) (L2 (gp μ 1 0)) ≠ 0
      rw [gp_S one_pos one_pos, if_pos rfl]; exact Complex.ofReal_ne_zero.2 (mul_pos (Real.exp_pos _) (mom_pos _ (by norm_num))).ne')) fun μ ν h => by
      --> x✝ : FiniteDimensional ℂ ↥H1;  μ ν : ℤ;  h : μ ≠ ν
      --> ⊢ (fun i j => inner ℂ (L2 (gp i 1 0)) (L2 (gp j 1 0)) = 0) μ ν
      simp only [gp_S one_pos one_pos, if_neg h, Complex.ofReal_zero])) NTOT (fun p => L2 (ch p))
    (orthonormal_iff_ite.2 fun p q => by rw [ch_S H p.2 q.2]; /-> p q : Fin NTOT  ⊢ ↑(dl ↑p ↑q) = if p = q then 1 else 0 -/ simp [dl, Fin.ext_iff, apply_ite])
  --> e : HilbertBasis ℕ ℂ ↥H1;  h : ∀ (i : Fin NTOT), e ↑i = L2 (ch ↑i)
  exact ⟨e, fun p hp => h ⟨p, hp⟩⟩

lemma ep0 {j k} (a : j < 9) (b : k < en j) : 0 < ep j k 0 ∧ 0 < ep j k 2 ∧ 0 < ep j k 4 := by have := H.f_ecg j a k b; /-> this : 0 < ep j k 0 ∧ 0 < ep j k 2 ∧ 0 < ep j k 4 ∧ mate j k < en j ∧ mate j (mate j k) = k ∧ ep j (mate j k) 0 = ep j k 2 ∧ ep j (mate j k) 1 = ep j k 3 ∧ ep j (mate j k) 2 = ep j k 0 ∧ ep j (mate j k) 3 = ep j k 1 ∧ ep j (mate j k) 4 = ep j k 4 ∧ ep j k 5 = sig j * ep j (mate j k) 5 -/ exact ⟨this.1, this.2.1, this.2.2.1⟩
lemma Ys_swap {j} (a : j < 9) (x y) : Ys j (x, y) = sig j * Ys j (y, x) := by
  simp only [Ys, sapp, mul_sum]
  --> ⊢ ∑ i ∈ range (en j), (↑(ep j i 5) • Ek j i) (x, y) = ∑ i ∈ range (en j), ↑(sig j) * (↑(ep j i 5) • Ek j i) (y, x)
  have m := fun k (h : k ∈ range (en j)) => (H.f_ecg j a k (mem_range.1 h)).2.2.2
  --> m : ∀ k ∈ range (en j), mate j k < en j ∧ mate j (mate j k) = k ∧ ep j (mate j k) 0 = ep j k 2 ∧ ep j (mate j k) 1 = ep j k 3 ∧ ep j (mate j k) 2 = ep j k 0 ∧ ep j (mate j k) 3 = ep j k 1 ∧ ep j (mate j k) 4 = ep j k 4 ∧ ep j k 5 = sig j * ep j (mate j k) 5
  refine sum_nbij' (mate j) (mate j) (fun k h => mem_range.2 (m k h).1) (fun k h => mem_range.2 (m k h).1) (fun k h => (m k h).2.1) (fun k h => (m k h).2.1) fun k h => ?_
  --> k : ℕ;  h : k ∈ range (en j)
  --> ⊢ (↑(ep j k 5) • Ek j k) (x, y) = ↑(sig j) * (↑(ep j (mate j k) 5) • Ek j (mate j k)) (y, x)
  obtain ⟨b, -, c1, c2, c3, c4, c5, c6⟩ := m k h
  --> b : mate j k < en j;  c1 : ep j (mate j k) 0 = ep j k 2;  c2 : ep j (mate j k) 1 = ep j k 3
  --> c3 : ep j (mate j k) 2 = ep j k 0;  c4 : ep j (mate j k) 3 = ep j k 1
  --> c5 : ep j (mate j k) 4 = ep j k 4;  c6 : ep j k 5 = sig j * ep j (mate j k) 5
  simp only [SchwartzMap.smul_apply, Ek]; rw [ge_coe (ep0 H a b), ge_coe (ep0 H a (mem_range.1 h)), c1, c2, c3, c4, c5, c6, ecg_swap]; /-> ⊢ ↑(sig j * ep j (mate j k) 5) • ecg (ep j k 2) (ep j k 3) (ep j k 0) (ep j k 1) (ep j k 4) (y, x) = ↑(sig j) * ↑(ep j (mate j k) 5) • ecg (ep j k 2) (ep j k 3) (ep j k 0) (ep j k 1) (ep j k 4) (y, x) -/ simp [mul_assoc]
lemma LG0 {j k l b} (a : j < 9) (c : k < en j) (h : 0 < alp l b) : 0 < LG j l b k 1 := by
  obtain ⟨_, _, _⟩ := ep0 H a c; simp only [LG, h, c, and_self, xlong, one_ne_zero, if_false, if_true]; /-> left✝¹ : 0 < ep j k 0;  left✝ : 0 < ep j k 2;  right✝ : 0 < ep j k 4  ⊢ 0 < (alp l b + ep j k 2) * ep j k 4 / (alp l b + ep j k 2 + ep j k 4) + ep j k 0 -/ positivity
lemma ZZ_pr {j} (a : j < 9) {μ : ℤ} {b} (h : 0 < alp μ.natAbs b) : ZZ (L2 (Ys j)) (L2 (pr μ b)) = L2 (lz j μ b) := ext_inner_left ℂ fun w => by
  --> ⊢ inner ℂ w (ZZ (L2 (Ys j)) (L2 (pr μ b))) = inner ℂ w (L2 (lz j μ b))
  rw [inner_ZZ]; simp only [Ys, lz, map_sum, map_smul, inner_sum, inner_smul_right, Complex.ofReal_mul, mul_assoc]
  --> ⊢ ∑ x ∈ range (en j), ↑(ep j x 5) * inner ℂ ((tL w) (L2 (pr μ b))) (L2 (Ek j x)) = ∑ x ∈ range (en j), ↑(ep j x 5) * (↑(LG j μ.natAbs b x 0) * inner ℂ w (L2 (gp (-μ) (LG j μ.natAbs b x 1) (LG j μ.natAbs b x 2))))
  refine sr_cg fun k c => congrArg _ ?_
  --> k : ℕ;  c : k < en j
  --> ⊢ inner ℂ ((tL w) (L2 (pr μ b))) (L2 (Ek j k)) = ↑(LG j μ.natAbs b k 0) * inner ℂ w (L2 (gp (-μ) (LG j μ.natAbs b k 1) (LG j μ.natAbs b k 2)))
  have p := ep0 H a c
  --> p : 0 < ep j k 0 ∧ 0 < ep j k 2 ∧ 0 < ep j k 4
  have ae := tL_ae (f := w) .rfl (L2_ae (pr μ b))
  --> ae : ↑↑((tL w) (L2 (pr μ b))) =ᵐ[volume] fun x => ↑↑w x.1 * (pr μ b) x.2
  rw [inner_ae ae (L2_ae _), inner_ae .rfl (L2_ae _), ← integral_const_mul]
  --> ⊢ ∫ (x : Space × Space), (starRingEnd ℂ) (↑↑w x.1 * (pr μ b) x.2) * (Ek j k) x = ∫ (a : Space), ↑(LG j μ.natAbs b k 0) * ((starRingEnd ℂ) (↑↑w a) * … a)
  refine (integral_prod _ ((int_H2 (tL w (L2 (pr μ b))) (L2 (Ek j k))).congr (by filter_upwards [ae, L2_ae (Ek j k)] with x a b; rw [a, b]))).trans (integral_congr_ae (.of_forall fun x => ?_))
  --> x : Space
  --> ⊢ (fun x => ∫ (y : Space), (starRingEnd ℂ) (↑↑w (x, y).1 * (pr μ b) (x, y).2) * (Ek j k) (x, y)) x = (fun a => …) x
  simp only [map_mul, mul_assoc, integral_const_mul, pr, gp_coe h, gp_coe (LG0 H a c h), Ek, ge_coe p, conj_prim]
  --> ⊢ (starRingEnd ℂ) (↑↑w x) * ∫ (a : Space), prim (-μ) (alp μ.natAbs b) (cen μ.natAbs b) a * ecg (ep j k 0) (ep j k 1) (ep j k 2) (ep j k 3) (ep j k 4) (x, a) = ↑(LG j μ.natAbs b k 0) * ((starRingEnd ℂ) (↑↑w x) * prim (-μ) (LG j μ.natAbs b k 1) (LG j μ.natAbs b k 2) x)
  rw [ecg_long p.2.1 p.2.2 h p.1, Int.natAbs_neg, mul_left_comm]; simp only [LG, h, c, and_self, if_true]; rfl
lemma pr_Y {j} (hj : j < 9) {μ ν : ℤ} {a b} (ha : 0 < alp μ.natAbs a) (hb : 0 < alp ν.natAbs b) :
    inner ℂ (tL (L2 (pr μ a)) (L2 (pr ν b))) (L2 (Ys j)) = (if μ = -ν then pY j μ.natAbs a b else 0 : ℝ) ∧
    TF (tp (pr μ a) (pr ν b)) (Ys j) = (if μ = -ν then pK j μ.natAbs a b else 0 : ℝ) := by
  rw [← inner_ZZ, TF_tp _ _ _ _ (ZZ_pr H hj hb), ZZ_pr H hj hb]
  --> ⊢ inner ℂ (L2 (pr μ a)) (L2 (lz j ν b)) = … ∧ Tf (pr μ a) (lz j ν b) = …
  refine ⟨(((rb_inner L2).r _).sum (fun k c => gp_S ha (LG0 H hj c hb) ..) _).trans (congrArg _ ?_), ((rb_Tf.r _).sum (fun k c => gp_T ha (LG0 H hj c hb) ..) _).trans (congrArg _ ?_)⟩
  --> ⊢ (∑ i ∈ range (en j), ep j i 5 * LG j ν.natAbs b i 0 * if μ = -ν then xovl μ.natAbs (alp μ.natAbs a) (cen μ.natAbs a) (LG j ν.natAbs b i 1) (LG j ν.natAbs b i 2) else 0) = if μ = -ν then pY j μ.natAbs a b else 0
  all_goals by_cases h : μ = -ν <;> simp only [h, if_true, if_false, Int.natAbs_neg, pY, pK, mul_zero, sum_const_zero]
lemma ob_Y {j} (hj : j < 9) {μ ν : ℤ} (hμ : μ.natAbs < LB) (hν : ν.natAbs < LB) {a b} (ha : a < nb μ.natAbs) (hb : b < nb ν.natAbs) :
    inner ℂ (tL (L2 (ob μ a)) (L2 (ob ν b))) (L2 (Ys j)) = (if μ = -ν then om (j + 13) μ.natAbs a b else 0 : ℝ) := by
  have k : pkind (j + 13) = pY j ∧ kod (j + 13) = eod j ∧ nk (j + 13) = nb := by interval_cases j <;> exact ⟨rfl, rfl, rfl⟩
  refine to_ob H (rb_Y _) (by omega) (-·) Int.natAbs_neg (fun μ ν a b i c j d => k.1 ▸ (pr_Y H hj (al0 H a c) (al0 H b d)).1) (fun l a i b n c => ?_) hμ hν (k.2.2 ▸ ha) (k.2.2 ▸ hb)
  --> ha : a✝ < nb μ.natAbs;  hb : b✝ < nb ν.natAbs;  l : ℕ;  a : l < LB;  i : ℕ;  b : i < nb l;  n : ℕ
  --> c : n < nb l
  --> ⊢ pkind (j + 13) l i n = if kod (j + 13) = 0 then pkind (j + 13) l n i else -pkind (j + 13) l n i
  have := swap_inner (Ys_swap H hj) (L2 (pr l i)) (L2 (pr (-l) n))
  --> this : inner ℂ ((tL (L2 (pr (↑l) i))) (L2 (pr (-↑l) n))) (L2 (Ys j)) = ↑(sig j) * inner ℂ ((tL (L2 (pr (-↑l) n))) (L2 (pr (↑l) i))) (L2 (Ys j))
  have c : 0 < alp (-(l : ℤ)).natAbs n := by simpa using al0 H a c
  rw [(pr_Y H hj (μ := l) (al0 H a b) c).1, (pr_Y H hj (ν := l) c (al0 H a b)).1, ← Complex.ofReal_mul, Complex.ofReal_inj] at this
  --> this : (if ↑l = - -↑l then pY j (↑l).natAbs i n else 0) = sig j * if -↑l = -↑l then pY j (-↑l).natAbs n i else 0
  simpa [k, sig] using this
lemma ch_Y {j} (hj : j < 9) {p q} (hp : p < NTOT) (hq : q < NTOT) : inner ℂ (L2 (tp (ch p) (ch q))) (L2 (Ys j)) = bx (om (j + 13)) p q := by
  rw [L2_tp, ch, ch, ob_Y H hj (fl1 H hp).1 (fl1 H hq).1 (fl1 H hp).2 (fl1 H hq).2]; /-> ⊢ ↑(if mz p = -mz q then om (j + 13) (mz p).natAbs (rq p) (rq q) else 0) = ↑(bx (om (j + 13)) p q) -/ simp only [mz_eq, lq_eq, bx]
lemma om_Y {j l a b} (hj : j < 9) (hl : l < LB) (ha : a < nb l) (hb : b < nb l) : om (j + 13) l a b = sig j * om (j + 13) l b a := by
  have := swap_inner (Ys_swap H hj) (L2 (ob l a)) (L2 (ob (-l) b))
  --> this : inner ℂ ((tL (L2 (ob (↑l) a))) (L2 (ob (-↑l) b))) (L2 (Ys j)) = ↑(sig j) * inner ℂ ((tL (L2 (ob (-↑l) b))) (L2 (ob (↑l) a))) (L2 (Ys j))
  rw [ob_Y H hj (μ := l) hl (by simpa) ha (by simpa), ob_Y H hj (ν := l) (by simpa) hl (by simpa) ha, ← Complex.ofReal_mul, Complex.ofReal_inj] at this
  --> this : (if ↑l = - -↑l then om (j + 13) (↑l).natAbs a b else 0) = sig j * if -↑l = -↑l then om (j + 13) (-↑l).natAbs b a else 0
  simpa using this
omit H in
lemma tp_lin : (∀ f g h : S1, tp (f + g) h = tp f h + tp g h ∧ tp h (f + g) = tp h f + tp h g) ∧ ∀ (c : ℂ) (f h : S1), tp (c • f) h = c • tp f h ∧ tp h (c • f) = c • tp h f := by
  constructor <;> intros <;> constructor <;> ext <;> simp <;> ring
lemma ch_K {o} (ho : o < 2) {p q} (hp : p < NTOT) (hq : q < NTOT) : TF (tp (ch p) (ch q)) (Ys (o + 7)) + TF (tp (ch q) (ch p)) (Ys (o + 7)) = bx (om (o + 22)) p q := by
  have k : pkind (o + 22) = (fun l a b => pK (o + 7) l a b + pK (o + 7) l b a) ∧ kod (o + 22) = 0 ∧ nk (o + 22) = nb := by interval_cases o <;> exact ⟨rfl, rfl, rfl⟩
  refine (to_ob H (F := fun f g => TF (tp f g) (Ys (o + 7)) + TF (tp g f) (Ys (o + 7))) ?_ (k := o + 22) (by omega) (-·) Int.natAbs_neg (fun μ ν a b i c j d => ?_)
    (by simp only [k, if_true]; exact fun _ _ _ _ _ _ => add_comm ..) (fl1 H hp).1 (fl1 H hq).1 (k.2.2 ▸ (fl1 H hp).2) (k.2.2 ▸ (fl1 H hq).2)).trans (by simp only [mz_eq, lq_eq, bx, om])
  --> ⊢ RB fun f g => TF (tp f g) (Ys (o + 7)) + TF (tp g f) (Ys (o + 7))
  · constructor <;> intro <;> constructor <;> intros <;> simp only [tp_lin, (rb_TF.l _).add, (rb_TF.l _).smul] <;> ring
  --> μ ν : ℤ;  a : μ.natAbs < LB;  b : ν.natAbs < LB;  i : ℕ;  c : i < nb μ.natAbs;  j : ℕ
  --> d : j < nb ν.natAbs
  --> ⊢ TF (tp (pr μ i) (pr ν j)) (Ys (o + 7)) + TF (tp (pr ν j) (pr μ i)) (Ys (o + 7)) = ↑(if μ = -ν then pkind (o + 22) μ.natAbs i j else 0)
  · simp only [(pr_Y H (show o + 7 < 9 by omega) (al0 H a c) (al0 H b d)).2, (pr_Y H (show o + 7 < 9 by omega) (al0 H b d) (al0 H a c)).2, k, show ν = -μ ↔ μ = -ν by omega]
    --> ⊢ ↑(if μ = -ν then pK (o + 7) μ.natAbs i j else 0) + ↑(if μ = -ν then pK (o + 7) ν.natAbs j i else 0) = ↑(if μ = -ν then pK (o + 7) μ.natAbs i j + pK (o + 7) μ.natAbs j i else 0)
    split_ifs with h <;> simp [h]
omit H in
lemma rb_Z (Y : H2 X2) : RB fun f g : S1 => inner ℂ (ZZ Y (L2 f)) (ZZ Y (L2 g)) := by
  have a : ∀ f g : S1, ZZ Y (L2 (f + g)) = ZZ Y (L2 f) + ZZ Y (L2 g) := fun f g => ext_inner_left ℂ fun w => by simp only [inner_add_right, inner_ZZ, map_add, inner_add_left]
  have b : ∀ (c : ℝ) (f : S1), ZZ Y (L2 ((c : ℂ) • f)) = (c : ℂ) • ZZ Y (L2 f) := fun f g => ext_inner_left ℂ fun w => by simp only [inner_smul_right, inner_ZZ, map_smul, inner_smul_left, Complex.conj_ofReal]
  constructor <;> intro <;> constructor <;> intros <;> simp only [a, b, inner_add_left, inner_add_right, inner_smul_left, inner_smul_right, Complex.conj_ofReal]
lemma ob_L {j} (hj : j < 7) {μ : ℤ} (hμ : μ.natAbs < LB) {a b} (ha : a < npr μ.natAbs) (hb : b < npr μ.natAbs) :
    inner ℂ (ZZ (L2 (Ys j)) (L2 (ob μ a))) (ZZ (L2 (Ys j)) (L2 (ob μ b))) = om (j + 24) μ.natAbs a b := by
  have k : pkind (j + 24) = pL j ∧ nk (j + 24) = npr := by interval_cases j <;> exact ⟨rfl, rfl⟩
  have j8 : j < 9 := by omega
  refine (to_ob1 H (rb_Z _) (fun _ _ => re_comm ..) (k := j + 24) (by omega) (fun μ ν a b i c n d => ?_) hμ hμ (k.2 ▸ ha) (k.2 ▸ hb)).trans (by rw [if_pos rfl, om])
  --> hμ : μ✝.natAbs < LB;  ha : a✝ < npr μ✝.natAbs;  hb : b✝ < npr μ✝.natAbs;  ν : ℤ;  a : μ.natAbs < LB
  --> b : ν.natAbs < LB;  i : ℕ;  c : i < nb μ.natAbs;  n : ℕ;  d : n < nb ν.natAbs
  --> ⊢ inner ℂ (ZZ (L2 (Ys j)) (L2 (pr μ i))) (ZZ (L2 (Ys j)) (L2 (pr ν n))) = ↑(if μ = ν then pkind (j + 24) μ.natAbs i n else 0)
  simp only [ZZ_pr H j8 (al0 H a c), ZZ_pr H j8 (al0 H b d), k]
  --> ⊢ inner ℂ (L2 (lz j μ i)) (L2 (lz j ν n)) = ↑(if μ = ν then pL j μ.natAbs i n else 0)
  refine ((rb_inner L2).sum (fun x hx y hy => gp_S (LG0 H j8 hx (al0 H a c)) (LG0 H j8 hy (al0 H b d)) ..) _ _).trans (congrArg _ ?_)
  --> ⊢ (∑ i_1 ∈ range (en j), ep j i_1 5 * LG j μ.natAbs i i_1 0 * ∑ j_1 ∈ range (en j), ep j j_1 5 * LG j ν.natAbs n j_1 0 * if -μ = -ν then xovl (-μ).natAbs (LG j μ.natAbs i i_1 1) (LG j μ.natAbs i i_1 2) (LG j ν.natAbs n j_1 1) (LG j ν.natAbs n j_1 2) else 0) = if μ = ν then pL j μ.natAbs i n else 0
  by_cases h : μ = ν <;> simp only [neg_inj, Int.natAbs_neg, h, if_true, if_false, pL, mul_zero, sum_const_zero]
lemma Ek_H {i j k n t} (a : i < 9) (b : j < 9) (c : k < en i) (d : n < en j) (ht : 0 ≤ t) : Integrable (fun y => heat0 t (slice (Ek i k) y) (slice (Ek j n) y)) ∧
    ∫ y, heat0 t (slice (Ek i k) y) (slice (Ek j n) y) = xeheat t (ep i k 0) (ep i k 1) (ep i k 2) (ep i k 3) (ep i k 4) (ep j n 0) (ep j n 1) (ep j n 2) (ep j n 3) (ep j n 4) := by
  have p := ep0 H a c; have q := ep0 H b d
  --> p : 0 < ep i k 0 ∧ 0 < ep i k 2 ∧ 0 < ep i k 4;  q : 0 < ep j n 0 ∧ 0 < ep j n 2 ∧ 0 < ep j n 4
  simp only [show ∀ (f : S2) y, ⇑(slice f y) = fun x => f (x, y) from fun _ _ => rfl, Ek, ge_coe p, ge_coe q, xeheat_eq]
  exact ecg_H ht p.1 p.2.1 p.2.2 q.1 q.2.1 q.2.2 ..
lemma Ys_S {i j} (a : i < 9) (b : j < 9) : inner ℂ (L2 (Ys i)) (L2 (Ys j)) = eeH 0 i j := by
  refine (rb_inner L2).sum (fun k c n d => Eq.trans ?_ (Ek_H H a b c d le_rfl).2) _ _
  --> k : ℕ;  c : k < en i;  n : ℕ;  d : n < en j
  --> ⊢ inner ℂ (L2 (Ek i k)) (L2 (Ek j n)) = ∫ (y : Space), heat0 0 ⇑(slice (Ek i k) y) ⇑(slice (Ek j n) y)
  simp only [heat0, if_true, inner_L2]; /-> ⊢ ∫ (x : Space × Space), (starRingEnd ℂ) ((Ek i k) x) * (Ek j n) x = ∫ (y : Space) (x : Space), (starRingEnd ℂ) ((slice (Ek i k) y) x) * (slice (Ek j n) y) x -/ exact integral_prod_symm _ ((isS _).cj.mul (isS _)).int
lemma Ys_T {j} (a : j < 9) : TF (Ys j) (Ys j) = eeT j := by
  refine rb_TF.sum (fun k c n d => ?_) _ _
  --> k : ℕ;  c : k < en j;  n : ℕ;  d : n < en j
  --> ⊢ TF (Ek j k) (Ek j n) = ↑(xekin (ep j k 0) (ep j k 1) (ep j k 2) (ep j k 3) (ep j k 4) (ep j n 0) (ep j n 1) (ep j n 2) (ep j n 3) (ep j n 4))
  have p := ep0 H a c; have q := ep0 H a d
  --> p : 0 < ep j k 0 ∧ 0 < ep j k 2 ∧ 0 < ep j k 4;  q : 0 < ep j n 0 ∧ 0 < ep j n 2 ∧ 0 < ep j n 4
  rw [TF_int, xekin_eq]; /-> ⊢ ∫ (y : Space), Tf (slice (Ek j k) y) (slice (Ek j n) y) = ↑(ekin (ep j k 0) (ep j k 1) (ep j k 2) (ep j k 3) (ep j k 4) (ep j n 0) (ep j n 1) (ep j n 2) (ep j n 3) (ep j n 4)) -/ exact ecg_T p.1 p.2.1 p.2.2 q.1 q.2.1 q.2.2 (ge_coe p ..) (ge_coe q ..)
lemma Ys_N {j} (a : j < 9) {B : S1 →ₗ⋆[ℂ] S1 →ₗ[ℂ] ℂ} (h : ∀ f g, B f g = QD * heat0 0 f g + ∑ j ∈ range NQ, qw j * heat0 (qt j) f g) :
    HI (fun y => (B (slice (Ys j) y) (slice (Ys j) y)).re) (eeN j) := by
  have k := fun t ht => HI.sum (range (en j)) fun k c => (HI.sum (range (en j)) fun n d => (HI.re (Ek_H H (t := t) a a (mem_range.1 c) (mem_range.1 d) ht)).cmul (ep j n 5)).cmul (ep j k 5)
  --> k : ∀ (t : ℝ), 0 ≤ t → HI (fun y => ∑ i ∈ range (en j), ep j i 5 * ∑ i_1 ∈ range (en j), ep j i_1 5 * (heat0 t ⇑(slice (Ek j i) y) ⇑(slice (Ek j i_1) y)).re) (∑ i ∈ range (en j), ep j i 5 * ∑ i_1 ∈ range (en j), ep j i_1 5 * (↑(xeheat t (ep j i 0) (ep j i 1) (ep j i 2) (ep j i 3) (ep j i 4) (ep j i_1 0) (ep j i_1 1) (ep j i_1 2) (ep j i_1 3) (ep j i_1 4))).re)
  refine (((k 0 le_rfl).cmul QD).add (HI.sum (range NQ) fun t c => (k _ (H.f_quad0.2.1 t (mem_range.1 c)).1.le).cmul (qw t))).cg fun y => ?_
  --> y : Space
  --> ⊢ QD * ∑ i ∈ range (en j), ep j i 5 * ∑ i_1 ∈ range (en j), ep j i_1 5 * (heat0 0 ⇑(slice (Ek j i) y) ⇑(slice (Ek j i_1) y)).re + ∑ i ∈ range NQ, qw i * ∑ i_1 ∈ range (en j), ep j i_1 5 * ∑ i_2 ∈ range (en j), ep j i_2 5 * (heat0 (qt i) ⇑(slice (Ek j i_1) y) ⇑(slice (Ek j i_2) y)).re = …
  rw [Ys, slice_sum, map_sum B, LinearMap.sum_apply]; simp only [map_sum, ((rb_form B).l _).smul, ((rb_form B).r _).smul]
  --> ⊢ … = (∑ x ∈ range (en j), ↑(ep j x 5) * ∑ x_1 ∈ range (en j), ↑(ep j x_1 5) * (B (slice (Ek j x) y)) (slice (Ek j x_1) y)).re
  simp only [h, Complex.re_sum, Complex.re_ofReal_mul, Complex.add_re, mul_add, mul_sum, sum_comm (s := range NQ)]
  simp only [sum_add_distrib]; congr 1 <;> under <;> ring

end Q
end

noncomputable section
namespace Q
open SchwartzMap ComplexConjugate Finset Numerics Matrix

def kpa : R2 := bn KP
def un (j : ℕ) : R2 := bx fun l i q => UM j (ix l q i)
def tb (f : ℕ → ℝ) (l i j : ℕ) : ℝ := f (ix l i j)
lemma KP_sym (l i j) : KP l j i = KP l i j := by simp only [KP, max_comm, min_comm]
lemma FA_sym (l i j) : FA l j i = FA l i j := by simp only [FA, KP, max_comm, min_comm]
lemma FB_sym (l i j) : FB l j i = FB l i j := by simp only [FB, FA_sym l i j, and_comm]
lemma gemB_eq (χ : ℕ → S1) (n) {M : Matrix (Fin n) (Fin n) ℝ} {x : R2} (h : ∀ p q, M p q = x p q) : gemB (fun p : Fin n => χ p) M = gem χ n x := by simp only [gemB, gem, s2, sum_range, h]
variable (H : FF)
lemma Fb_eq (M) (p q : Fin NTOT) : bd (Fb H) (Fb H) M p q = bn M p q ∧ bd (Fb H) (Fb H).neg M p q = bx M p q := by
  simp only [bd_apply, Fb, Flat.neg, eq_comm (b := mz p), mz_eq, lq_eq, bn, bx, and_self]
lemma Fa_eq (M) (p q : Fin NO) : bd (Fa H) (Fa H) M p q = bn M p q ∧ bd (Fa H) (Fa H).neg M p q = bx M p q := Fb_eq H M (em H p) (em H q)
include H
section
variable {l i j : ℕ} (a : l < LB) (b : i < nb l) (c : j < nb l)
include a b c
lemma low_sym : low (ix l j i) = low (ix l i j) := by simp only [low, dec H a b c, dec H a c b, max_comm, min_comm]
lemma OM_sym {k} (h : k < 13) : OM k (ix l j i) = OM k (ix l i j) := by
  simp only [OM, dec H a b c, dec H a c b, show kod k = 0 from if_neg (by omega), if_true]; /-> ⊢ (if j ≤ i then O1 k (ix l j i) else O1 k (ix l i j)) = if i ≤ j then O1 k (ix l i j) else O1 k (ix l j i) -/ split_ifs <;> first | rfl | omega | rw [show i = j by omega]
lemma NM_eq : NM (ix l i j) = OM 10 (ix l i j) + CE * dl i j := by simp only [NM, dec H a b c, kd_eq]
lemma NM_sym : NM (ix l j i) = NM (ix l i j) := by simp only [NM_eq H a b c, NM_eq H a c b, OM_sym H a b c (k := 10) (by omega), dl, eq_comm (a := i)]
lemma MM_sym : MM (ix l j i) = MM (ix l i j) := by simp only [MM, CI, low_sym H a b c]
lemma SG_sym : SG (ix l j i) = SG (ix l i j) := by simp only [SG, MM_sym H a b c, OM_sym H a b c (k := 11) (by omega)]
lemma GD_sym : GD (ix l j i) = GD (ix l i j) := by simp only [GD, low_sym H a b c]
lemma ZV_sym : ∑ k ∈ range 5, zn k * OM k (ix l j i) = ∑ k ∈ range 5, zn k * OM k (ix l i j) := sr_cg fun k h => by rw [OM_sym H a b c (by omega)]
lemma HM_sym : HM (ix l j i) = HM (ix l i j) := by simp only [HM, ZV_sym H a b c, OM_sym H a b c (k := 10) (by omega)]
lemma rows : ru (ix l i j) = ix l i 0 ∧ rv (ix l i j) = ix l j 0 := by simp only [ru, rv, dec H a b c, and_self]
lemma sandw {X M P R : ℕ → ℝ} (hX : ∀ i < nb l, ∀ j < nb l, X (ix l j i) = X (ix l i j)) (hM : ∀ i < nb l, ∀ j < nb l, M (ix l j i) = M (ix l i j))
    (hP : ∀ z, P z = ∑ k ∈ range (nb (pol z)), X (ru z + k) * M (rv z + k))
    (hR : ∀ z, R z = if poj z ≤ poi z then ∑ k ∈ range (nb (pol z)), X (ru z + k) * P (rv z + k) else 0) :
    R (low (ix l i j)) = ∑ k ∈ range (nb l), X (ix l k i) * ∑ n ∈ range (nb l), M (ix l k n) * X (ix l n j) := by
  have k : ∀ i < nb l, ∀ j < nb l, j ≤ i → R (ix l i j) = ∑ k ∈ range (nb l), X (ix l k i) * ∑ n ∈ range (nb l), M (ix l k n) * X (ix l n j) := fun i b j c le => by
    --> b✝ : i✝ < nb l;  c✝ : j✝ < nb l;  le : j ≤ i
    --> ⊢ R (ix l i j) = ∑ k ∈ range (nb l), X (ix l k i) * ∑ n ∈ range (nb l), M (ix l k n) * X (ix l n j)
    simp only [hR, dec H a b c, rows H a b c, le, if_true, ix_add]; refine sr_cg fun k d => ?_
    --> k : ℕ;  d : k < nb l
    --> ⊢ X (ix l i k) * P (ix l j k) = X (ix l k i) * ∑ n ∈ range (nb l), M (ix l k n) * X (ix l n j)
    simp only [hP, dec H a c d, rows H a c d, ix_add, hX i b k d]; congr 1; /-> ⊢ ∑ x ∈ range (nb l), X (ix l j x) * M (ix l k x) = ∑ n ∈ range (nb l), M (ix l k n) * X (ix l n j) -/ exact sr_cg fun n e => by rw [hX j c n e, mul_comm]
  simp only [low, dec H a b c]; rcases le_total j i with h | h
  --> h : j ≤ i  ⊢ R (ix l (max i j) (min i j)) = …
  · rw [max_eq_left h, min_eq_right h, k i b j c h]
  --> h : i ≤ j  ⊢ R (ix l (max i j) (min i j)) = …
  · rw [max_eq_right h, min_eq_left h, k j c i b h]; sums; rw [sum_comm]; /-> ⊢ ∑ y ∈ range (nb l), ∑ x ∈ range (nb l), X (ix l x j) * (M (ix l x y) * X (ix l y i)) = ∑ x ∈ range (nb l), ∑ i_1 ∈ range (nb l), X (ix l x i) * (M (ix l x i_1) * X (ix l i_1 j)) -/ exact s2_cg fun k d n e => by rw [hM k d n e]; /-> k : ℕ;  d : k < nb l;  n : ℕ;  e : n < nb l  ⊢ X (ix l n j) * (M (ix l k n) * X (ix l k i)) = X (ix l k i) * (M (ix l k n) * X (ix l n j)) -/ ring
end

lemma cert : Cert ZN (fun a => 1 / (√(2 * CE) * (nst a + 1))) (fun a => (hidx (nst a)).card) (bd (Fb H) (Fb H) (tb NM)) (bd (Fb H) (Fb H) (tb SG)) (bd (Fb H) (Fb H) FB) (bd (Fb H) (Fb H) (tb GD))
    (fun a => bd (Fb H) (Fb H) (om (min a 4))) (fun a => bd (Fb H) (Fb H) (om (min a 4 + 5))) ⟨S0, SA, SB, TA, TB, TC, WF⟩ := by
  generalize Fb H = A
  --> A : Flat (Fin NTOT) LB nb
  --> ⊢ Cert ZN … (fun a => #(hidx (nst a))) (bd A A (tb NM)) (bd A A (tb SG)) (bd A A FB) (bd A A (tb GD)) (fun a => bd A A (om (min a 4))) (fun a => bd A A (om (min a 4 + 5))) …
  refine ⟨H.f_par.1, H.f_par.2, fun a ha => ?_, by rw [bd_T]; exact bd_cg _ _ fun l _ i _ j _ => FB_sym .., ⟨bd A A fun l i j => FPd l i * dl i j, ?_⟩, ?_⟩
  --> a : ℕ;  ha : a < 5  ⊢ (long)
  · obtain ⟨T, _, _, U, c⟩ := flat_exists LB (nu a)
    --> T : Type;  w✝¹ : Fintype T;  w✝ : DecidableEq T;  U : Flat T LB (nu a)
    --> c : Fintype.card T = ∑ l ∈ range LB, dg l * nu a l  ⊢ (long)
    refine ⟨T, inferInstance, inferInstance, bd A U fun l i k => UD a (ix l k i), c ▸ le_trans (le_of_eq ?_) (H.f_dim a ha).1, ?_⟩
    --> ⊢ #(hidx (nst a)) = ∑ i ∈ range (nst a), ∑ j ∈ range (nst a), ∑ k ∈ range (nst a), ∑ e ∈ range 2, if i + j + k + e < nst a then 1 else 0
    · simp only [hidx, card_filter, sum_product]
    rw [bd_one U, show min a 4 = a by omega]; simp only [bd_mul, bd_T, bd_smul, bd_add, bd_sub]
    refine bd_pos U (H.f_sturm a ha) fun l hl i hi j hj => ?_
    --> l : ℕ;  hl : l < LB;  i : ℕ;  hi : i < nu a l;  j : ℕ;  hj : j < nu a l  ⊢ (long)
    have n := (H.f_dim a ha).2 l hl
    --> n : nu a l ≤ nb l  ⊢ (long)
    have u : ∀ i < nu a l, ∀ k < nb l, UV a (ix l i k) = ∑ x ∈ range (nb l), om a l k x * UD a (ix l i x) ∧ UN a (ix l i k) = ∑ x ∈ range (nb l), tb NM l k x * UD a (ix l i x) := fun i hi k hk => by
      --> hi✝ : i✝ < nu a l;  k : ℕ;  hk : k < nb l
      --> ⊢ UV a (ix l i k) = ∑ x ∈ range (nb l), om a l k x * UD a (ix l i x) ∧ UN a (ix l i k) = ∑ x ∈ range (nb l), tb NM l k x * UD a (ix l i x)
      simp only [UV, UN, dec H hl (hi.trans_le n) hk, rows H hl (hi.trans_le n) hk, hi, if_true, ix_add, om, tb, mul_comm, and_self]
    congr 2 <;> refine sr_cg fun k hk => ?_
    --> k : ℕ;  hk : k < nb l
    --> ⊢ UD a (ix l i k) * ((1 + 1 / SA) * ∑ a_1 ∈ range (nb l), om a l k a_1 * UD a (ix l j a_1) - 1 / (√(2 * CE) * (↑(nst a) + 1)) * ∑ a_1 ∈ range (nb l), tb NM l k a_1 * UD a (ix l j a_1)) = UD a (ix l i k) * ((1 + 1 / SA) * UV a (ix l j k) - bet a * UN a (ix l j k))
    · rw [(u j hj k hk).1, (u j hj k hk).2]; /-> ⊢ … = UD a (ix l i k) * ((1 + 1 / SA) * ∑ x ∈ range (nb l), om a l k x * UD a (ix l j x) - bet a * ∑ x ∈ range (nb l), tb NM l k x * UD a (ix l j x)) -/ rfl
    --> k : ℕ;  hk : k < nb l
    --> ⊢ (∑ a_1 ∈ range (nb l), om a l k a_1 * UD a (ix l i a_1)) * ∑ a_1 ∈ range (nb l), (1 / SA * om (a + 5) l k a_1 + 1 / SB * tb SG l k a_1) * ∑ a_2 ∈ range (nb l), om a l a_1 a_2 * UD a (ix l j a_2) = UV a (ix l i k) * UR a (ix l j k)
    · simp only [(u i hi k hk).1, UR, dec H hl (hj.trans_le n) hk, rows H hl (hj.trans_le n) hk, hj, if_true, ix_add]; congr 1
      --> ⊢ … = ∑ x ∈ range (nb l), UV a (ix l j x) * RS a (ix l k x)
      exact sr_cg fun x hx => by rw [(u j hj x hx).1, mul_comm]; /-> x : ℕ;  hx : x < nb l  ⊢ (∑ a_1 ∈ range (nb l), om a l x a_1 * UD a (ix l j a_1)) * (1 / SA * om (a + 5) l k x + 1 / SB * tb SG l k x) = (∑ x_1 ∈ range (nb l), om a l x x_1 * UD a (ix l j x_1)) * RS a (ix l k x) -/ rfl
  --> ⊢ Pos (2 • (bd A A fun l i j => FPd l i * dl i j)ᵀ - bd A A FB - (1 / ….t3) • ((bd A A fun l i j => FPd l i * dl i j)ᵀ * bd A A (tb SG) * bd A A fun l i j => FPd l i * dl i j))
  · simp only [bd_mul, bd_T, bd_smul, bd_sub]
    --> ⊢ Pos (bd A A fun l i j => 2 * (FPd l j * dl j i) - FB l i j - 1 / TB * ∑ a ∈ range (nb l), (∑ a_1 ∈ range (nb l), FPd l a_1 * dl a_1 i * tb SG l a_1 a) * (FPd l a * dl a j))
    refine bd_pos A H.f_fp fun l hl i hi j hj => ?_
    --> l : ℕ;  hl : l < LB;  i : ℕ;  hi : i < nb l;  j : ℕ;  hj : j < nb l
    --> ⊢ … = 2 * (FPd l i * kd i j) - FB l i j - 1 / TB * (FPd l i * SG (ix l i j) * FPd l j)
    simp [dl, kd_eq, hi, hj, tb]; /-> ⊢ (if j = i then 2 * FPd l j else 0) = if i = j then 2 * FPd l i else 0 -/ all_goals by_cases h : i = j <;> simp [h, eq_comm (a := j)]
  · have y : ∑ a ∈ range 5, ZN a • bd A A (om (min a 4)) + bd A A FB = bd A A (tb YF) := by
      simp only [bd_smul, bd_sum, bd_add]; refine bd_cg _ _ fun l a i b j c => ?_
      --> l : ℕ;  a : l < LB;  i : ℕ;  b : i < nb l;  j : ℕ;  c : j < nb l
      --> ⊢ ∑ a ∈ range 5, ZN a * om (min a 4) l i j + FB l i j = tb YF l i j
      simp only [tb, YF, dec H a b c]; /-> ⊢ ∑ a ∈ range 5, ZN a * om (min a 4) l i j + FB l i j = ∑ a ∈ range 5, zn a * OM a (ix l i j) + FB l i j -/ exact congrArg (· + FB l i j) (sr_cg fun k h => by rw [show min k 4 = k by omega]; /-> k : ℕ;  h : k < 5  ⊢ ZN k * om k l i j = zn k * OM k (ix l i j) -/ rfl)
    rw [y, bd_one A]; simp only [bd_mul, bd_T, bd_smul, bd_add, bd_sub, bd_sum]
    --> ⊢ Pos2 (bd A A fun l i j => tb NM l i j - FB l i j - ∑ a ∈ range 5, ZN a * (om (min a 4) l i j + 1 / S0 * (∑ a_1 ∈ range (nb l), om (min a 4) l a_1 i * ∑ a_2 ∈ range (nb l), om (min a 4 + 5) l a_1 a_2 * om (min a 4) l a_2 j - om (min a 4) l i j)) - 1 / TA * ∑ a ∈ range (nb l), tb YF l a i * ∑ a_1 ∈ range (nb l), tb SG l a a_1 * tb YF l a_1 j) (bd A A fun x => dl) (bd A A (tb GD))
    refine bd_pos2 A (M' := KL) (N' := fun _ => kd) (K' := tb GD) H.f_lmi fun l a i b j c => ⟨?_, rfl, rfl⟩
    --> l : ℕ;  a : l < LB;  i : ℕ;  b : i < nb l;  j : ℕ;  c : j < nb l  ⊢ … = KL l i j
    simp only [KL]; congr 2
    --> ⊢ … = ∑ a ∈ range 5, zn a * (OM a (ix l i j) + 1 / S0 * (VRV a (low (ix l i j)) - OM a (ix l i j)))
    · refine sr_cg fun k h => ?_
      --> k : ℕ;  h : k < 5
      --> ⊢ ZN k * (om (min k 4) l i j + 1 / S0 * (∑ a ∈ range (nb l), om (min k 4) l a i * ∑ a_1 ∈ range (nb l), om (min k 4 + 5) l a a_1 * om (min k 4) l a_1 j - om (min k 4) l i j)) = zn k * (OM k (ix l i j) + 1 / S0 * (VRV k (low (ix l i j)) - OM k (ix l i j)))
      rw [show min k 4 = k by omega, sandw H a b c (X := OM k) (M := OM (k + 5)) (P := VR k) (R := VRV k) (fun i b j c => OM_sym H a b c (by omega)) (fun i b j c => OM_sym H a b c (by omega)) (fun _ => rfl) fun _ => rfl]; /-> ⊢ ZN k * (om k l i j + 1 / S0 * (∑ a ∈ range (nb l), om k l a i * ∑ a_1 ∈ range (nb l), om (k + 5) l a a_1 * om k l a_1 j - om k l i j)) = zn k * (OM k (ix l i j) + 1 / S0 * (∑ k_1 ∈ range (nb l), OM k (ix l k_1 i) * ∑ n ∈ range (nb l), OM (k + 5) (ix l k_1 n) * OM k (ix l n j) - OM k (ix l i j))) -/ rfl
    --> ⊢ ∑ a ∈ range (nb l), tb YF l a i * ∑ a_1 ∈ range (nb l), tb SG l a a_1 * tb YF l a_1 j = YGY (low (ix l i j))
    · exact (sandw H a b c (X := YF) (M := SG) (P := YG) (R := YGY) (fun i b j c => by simp only [YF, dec H a b c, dec H a c b, ZV_sym H a b c, FB_sym l i j]) (fun i b j c => SG_sym H a b c) (fun _ => rfl) fun _ => rfl).symm

lemma lgv_eq {j} (hj : j < 7) {μ : ℤ} (hμ : μ.natAbs < LB) (g : ℕ → ℝ) (g0 : ∀ i, npr μ.natAbs ≤ i → g i = 0) :
    lgv (fun p : Fin NTOT => ch p) (Ys j) (bd (Fb H) (Fb H).neg (om (j + 13))) (fun p => if (Fb H).mz p = μ then g ((Fb H).ri p) else 0) = q1 (npr μ.natAbs) (tb (LV j) μ.natAbs) g := by
  have n := (sz H hμ).2.2.1
  --> n : npr μ.natAbs ≤ nb μ.natAbs
  have a : cmb (fun p : Fin NTOT => ch p) (fun p => ((if (Fb H).mz p = μ then g ((Fb H).ri p) else 0 : ℝ) : ℂ)) = ∑ i ∈ range (npr μ.natAbs), (g i : ℂ) • ob μ i := by
    rw [← s1_sub n fun i h => by simp [g0 i h], ← (Fb H).blk hμ, cmb_apply]; refine sum_congr rfl fun p _ => ?_
    --> p : Fin NTOT;  x✝ : p ∈ univ
    --> ⊢ … • ch ↑p = if (Fb H).mz p = μ then ↑(g ((Fb H).ri p)) • ob μ ((Fb H).ri p) else 0
    split_ifs with h; rw [← h]; rfl; /-> h : ¬(Fb H).mz p = μ  ⊢ ↑0 • ch ↑p = 0 -/ simp
  have b : ∀ A : Flat (Fin NTOT) LB nb, ∑ p, (bd A A.neg (om (j + 13)) *ᵥ fun p => if A.mz p = μ then g (A.ri p) else 0) p ^ 2 = ∑ k ∈ range (nb μ.natAbs), (∑ i ∈ range (npr μ.natAbs), om (j + 13) μ.natAbs k i * g i) ^ 2 := fun A => by
    --> A : Flat (Fin NTOT) LB nb
    --> ⊢ ∑ p, (bd A A.neg (om (j + 13)) *ᵥ fun p => if A.mz p = μ then g (A.ri p) else 0) p ^ 2 = ∑ k ∈ range (nb μ.natAbs), (∑ i ∈ range (npr μ.natAbs), om (j + 13) μ.natAbs k i * g i) ^ 2
    rw [← A.neg.blk hμ]; refine sum_congr rfl fun p _ => ?_
    --> p : Fin NTOT;  x✝ : p ∈ univ
    --> ⊢ … = if A.neg.mz p = μ then (∑ i ∈ range (npr μ.natAbs), om (j + 13) μ.natAbs (A.neg.ri p) i * g i) ^ 2 else 0
    by_cases h : A.neg.mz p = μ <;> simp only [h, if_true, if_false] <;> replace h := (show A.neg.mz p = -A.mz p from rfl) ▸ h <;>
      simp only [mulVec, dotProduct, bd_apply, show ∀ q, A.neg.mz q = -A.mz q from fun _ => rfl, show A.neg.ri = A.ri from rfl]
    --> h : -A.mz p = μ
    --> ⊢ (∑ x, (if -A.mz x = A.mz p then om (j + 13) (A.mz p).natAbs (A.ri p) (A.ri x) else 0) * if A.mz x = μ then g (A.ri x) else 0) ^ 2 = (∑ x ∈ range (npr μ.natAbs), om (j + 13) μ.natAbs (A.ri p) x * g x) ^ 2
    · rw [← s1_sub n fun i h => by simp [g0 i h], ← A.blk hμ]; congr 1; refine sum_congr rfl fun q _ => ?_
      --> q : Fin NTOT;  x✝ : q ∈ univ
      --> ⊢ ((if -A.mz q = A.mz p then om (j + 13) (A.mz p).natAbs (A.ri p) (A.ri q) else 0) * if A.mz q = μ then g (A.ri q) else 0) = if A.mz q = μ then om (j + 13) μ.natAbs (A.ri p) (A.ri q) * g (A.ri q) else 0
      rw [show (A.mz p).natAbs = μ.natAbs by omega]; /-> ⊢ ((if -A.mz q = A.mz p then … else 0) * if A.mz q = μ then g (A.ri q) else 0) = if A.mz q = μ then om (j + 13) μ.natAbs (A.ri p) (A.ri q) * g (A.ri q) else 0 -/ split_ifs <;> first | omega | simp
    --> h : ¬-A.mz p = μ
    --> ⊢ (∑ x, (if -A.mz x = A.mz p then om (j + 13) (A.mz p).natAbs (A.ri p) (A.ri x) else 0) * if A.mz x = μ then g (A.ri x) else 0) ^ 2 = 0
    · rw [sum_eq_zero fun q _ => by split_ifs <;> first | omega | simp]; /-> ⊢ 0 ^ 2 = 0 -/ simp
  rw [lgv, a, b, ← re_self, (rb_Z _).sum fun a ha b hb => ob_L H hj hμ ha hb, Complex.ofReal_re]
  --> ⊢ ∑ i ∈ range (npr μ.natAbs), g i * ∑ j_1 ∈ range (npr μ.natAbs), g j_1 * om (j + 24) μ.natAbs i j_1 - ∑ k ∈ range (nb μ.natAbs), (∑ i ∈ range (npr μ.natAbs), om (j + 13) μ.natAbs k i * g i) ^ 2 = …
  simp only [sq, sum_mul_sum, sum_comm (s := range (nb μ.natAbs)), q1]; sums; refine s2_cg fun a ha b hb => ?_
  --> a : ℕ;  ha : a < npr μ.natAbs;  b : ℕ;  hb : b < npr μ.natAbs
  --> ⊢ g a * (g b * om (j + 24) μ.natAbs a b) - ∑ x ∈ range (nb μ.natAbs), om (j + 13) μ.natAbs x a * g a * (om (j + 13) μ.natAbs x b * g b) = g a * tb (LV j) μ.natAbs a b * g b
  simp only [tb, LV, dec H hμ (ha.trans_le n) (hb.trans_le n), ha, hb, and_self, if_true, om, mul_sub, sub_mul]; congr 1; ring; sums; under; /-> x✝ : x✝¹ ∈ range (nb μ.natAbs)  ⊢ OM (j + 13) (ix μ.natAbs x✝¹ a) * g a * (OM (j + 13) (ix μ.natAbs x✝¹ b) * g b) = g a * (OM (j + 13) (ix μ.natAbs x✝¹ a) * OM (j + 13) (ix μ.natAbs x✝¹ b)) * g b -/ ring

theorem kd_final {e : HB} (he : ∀ p < NTOT, e p = L2 (ch p)) :
    KData e CE NO 7 fma kpa kk (fun j => ((0.5 : ℝ) : ℂ) • Ys j + gem ch NTOT (un j) - gem ch NO (KMA j)) TAU RH := by
  obtain ⟨B, b1, b2, b3⟩ := ch_N H
  --> B : S1 →ₗ⋆[ℂ] S1 →ₗ[ℂ] ℂ
  --> b1 : ∀ (f g : S1), (B f) g = ↑QD * heat0 0 ⇑f ⇑g + ∑ j ∈ range NQ, ↑(qw j) * heat0 (qt j) ⇑f ⇑g
  --> b2 : ∀ (y f : 𝓢(Space, ℂ)), 2 * (inner ℂ (L2 y) (L2 f)).re ≤ Tq f + CE * ‖L2 f‖ ^ 2 + ((B y) y).re
  --> b3 : ∀ p < NTOT, ∀ q < NTOT, (B (ch p)) (ch q) = ↑(bn (om 11) p q)
  have hN : bd (Fb H) (Fb H) (om 10) + CE • 1 = bd (Fb H) (Fb H) (tb NM) := by
    rw [bd_one (Fb H), bd_smul, bd_add]; /-> ⊢ (bd (Fb H) (Fb H) fun l i j => om 10 l i j + CE * dl i j) = bd (Fb H) (Fb H) (tb NM) -/ exact bd_cg _ _ fun l a i b j c => (NM_eq H a b c).symm
  have hS : bd (Fb H) (Fb H) (om 11) - bd (Fb H) (Fb H) (tb MM) = bd (Fb H) (Fb H) (tb SG) := bd_sub ..
  have rm : ∀ a, RN a = RN (min a 4) := fun a => by rcases a with _ | _ | _ | _ | a <;> simp [RN]
  have sub : ∀ M, (bd (Fb H) (Fb H) M).submatrix (em H) (em H) = bd (Fa H) (Fa H) M ∧ (bd (Fb H) (Fb H).neg M).submatrix (em H) (em H) = bd (Fa H) (Fa H).neg M := fun _ => ⟨rfl, rfl⟩
  obtain ⟨K, _, _, P, -⟩ := flat_exists LB npb
  --> K : Type;  w✝¹ : Fintype K;  w✝ : DecidableEq K;  P : Flat K LB npb
  have key := kdata e (fun p : Fin NTOT => ch p) Fin.valEmbedding (fun p => he p p.2) NO (em H) (fun _ => rfl) H.f_quad0.1
    (bd (Fb H) (Fb H) (om 10)) (bd (Fb H) (Fb H) (om 11)) (bd (Fb H) (Fb H) (tb CI)) (bd (Fb H) (Fb H) (tb MM)) (bd (Fb H) (Fb H) FB) (bd (Fb H) (Fb H) (tb GD))
    (fun a => bd (Fb H) (Fb H) (om (min a 4))) (fun a => bd (Fb H) (Fb H) (om (min a 4 + 5))) ⟨S0, SA, SB, TA, TB, TC, WF⟩ nst
    (fun p q => by rw [(Fb_eq H ..).1, ch_T H p.2 q.2]) (fun a p q => by rw [(Fb_eq H ..).1, rm]; /-> a : ℕ;  p q : Fin NTOT  ⊢ ip (fun x => ‖x - ax (RN (min a 4))‖⁻¹) (ch ↑p) (ch ↑q) = ↑(bn (om (min a 4)) ↑p ↑q) -/ exact ch_V H (k := 0) (by omega) (by omega) p.2 q.2)
    (fun a p q => by rw [(Fb_eq H ..).1, rm]; exact ch_V H (k := 1) (by omega) (by omega) p.2 q.2) B (fun p q => by rw [(Fb_eq H ..).1, b3 p p.2 q q.2]) b2
    ?hM (by rw [hN, hS]; exact cert H) fma kpa kk ?hF (bd (Fa H) (Fa H) KP) (bd (Fa H) (Fa H) KA) (fun p q => (Fa_eq H ..).1)
    (by rw [bd_T]; exact bd_cg _ _ fun l _ i _ j _ => KP_sym ..) (bd (Fb H) (Fb H) KA) (by rw [hS, bd_smul, bd_add]; /-> ⊢ bd (Fb H) (Fb H) KA = bd (Fb H) (Fb H) fun l i j => tb GD l i j + 1 / { s0 := S0, s1 := SA, s2 := SB, t2 := TA, t3 := TB, t4 := TC, wf := WF }.t4 * tb SG l i j -/ rfl)
    (by rw [bd_T]; exact bd_cg _ _ fun l a i b j c => GD_sym H a b c) (by rw [hS, bd_T]; exact bd_cg _ _ fun l a i b j c => SG_sym H a b c) (sub _).1.symm ?hP
    (bd P (Fb H) PR) (by simp only [bd_T, bd_mul, bd_smul, bd_add, bd_sub]; /-> ⊢ Pos (bd (Fb H) (Fb H) fun l i j => WF * tb MM l i j + ∑ a ∈ range (npb l), PR l a i * PR l a j - tb GD l i j) -/ exact bd_pos _ H.f_probe fun _ _ _ _ _ _ => rfl)
    7 Ys (fun _ => 0.5) eeN TAU RH (fun j => bd (Fb H) (Fb H).neg (om (j + 13))) (fun j => bd (Fb H) (Fb H).neg fun l i q => UM j (ix l q i))
    (fun j => bd (Fa H) (Fa H).neg (EM j)) (fun j q => TT j ((Fb H).neg.mz q).natAbs ((Fb H).neg.ri q)) ?hY
  --> key : KData e CE NO 7 fma kpa kk (fun j => ↑0.5 • Ys j + gemB (fun p => ch ↑p) (bd (Fb H) (Fb H).neg fun l i q => UM j (ix l q i)) - gemB ((fun p => ch ↑p) ∘ em H) (bd (Fa H) (Fa H) KP * bd (Fa H) (Fa H).neg (EM j))) TAU RH
  · refine cast (congrArg (KData e CE NO 7 fma kpa kk · TAU RH) (funext fun j => ?_)) key
    --> j : ℕ
    --> ⊢ ↑0.5 • Ys j + gemB (fun p => ch ↑p) (bd (Fb H) (Fb H).neg fun l i q => UM j (ix l q i)) - gemB ((fun p => ch ↑p) ∘ em H) (bd (Fa H) (Fa H) KP * bd (Fa H) (Fa H).neg (EM j)) = …
    rw [bd_mul]; /-> ⊢ … - gemB ((fun p => ch ↑p) ∘ em H) (bd (Fa H) (Fa H).neg fun l i j_1 => ∑ a ∈ range (na l), KP l i a * EM j l a j_1) = … -/ exact congrArg₂ (_ + · - ·) (gemB_eq ch _ fun p q => (Fb_eq H ..).2) (gemB_eq ch _ fun p q => (Fa_eq H (KM j) p q).2)
  --> ⊢ bd (Fb H) (Fb H) (tb MM) = bd (Fb H) (Fb H) (tb CI) + (bd (Fb H) (Fb H) (tb CI))ᵀ - (bd (Fb H) (Fb H) (tb CI))ᵀ * ((bd (Fb H) (Fb H) (om 10) + CE • 1) * bd (Fb H) (Fb H) (tb CI))
  case hM =>
    rw [hN]; simp only [bd_T, bd_mul, bd_add, bd_sub]; refine bd_cg _ _ fun l a i b j c => ?_
    --> l : ℕ;  a : l < LB;  i : ℕ;  b : i < nb l;  j : ℕ;  c : j < nb l
    --> ⊢ tb MM l i j = tb CI l i j + tb CI l j i - ∑ a ∈ range (nb l), tb CI l a i * ∑ a_1 ∈ range (nb l), tb NM l a a_1 * tb CI l a_1 j
    have s : ∀ i < nb l, ∀ j < nb l, CI (ix l j i) = CI (ix l i j) := fun i b j c => by simp only [CI, low_sym H a b c]
    simp only [tb]; /-> ⊢ MM (ix l i j) = CI (ix l i j) + CI (ix l j i) - ∑ a ∈ range (nb l), CI (ix l a i) * ∑ a_1 ∈ range (nb l), NM (ix l a a_1) * CI (ix l a_1 j) -/ rw [MM, sandw H a b c (X := CI) (M := NM) (P := CN) (R := CNC) s (fun i b j c => NM_sym H a b c) (fun _ => rfl) fun _ => rfl, s i b j c]
  --> ⊢ ∀ (x : Fin NTOT → ℂ), qf (bd (Fb H) (Fb H) FB) x x = qf (of fun p q => fma ↑p ↑q) (x ∘ em H) (x ∘ em H)
  case hF =>
    intro x
    --> x : Fin NTOT → ℂ
    have inj : Function.Injective (em H) := fun p q h => by have := congrArg Fin.val h; /-> p q : Fin NO;  h : em H p = em H q;  this : ↑(em H p) = ↑(em H q)  ⊢ p = q -/ exact Fin.ext this
    have z : ∀ p : Fin NTOT, p ∉ Set.range (em H) → ¬rq p < na (lq p) := fun p h => not_lt.2 ((H.f_flat1 p p.2).2.2.2.1.resolve_left fun k => h ⟨⟨p, k⟩, rfl⟩)
    simp only [qf, Fb_eq]
    --> ⊢ ∑ x_1, ∑ x_2, bn FB ↑x_1 ↑x_2 * ((starRingEnd ℂ) (x x_1) * x x_2).re = ∑ i, ∑ j, of (fun p q => fma ↑p ↑q) i j * ((starRingEnd ℂ) ((x ∘ em H) i) * (x ∘ em H) j).re
    refine (Fintype.sum_of_injective _ inj _ _ (fun p h => by simp [bn, FB, z p h]) fun p => Fintype.sum_of_injective _ inj _ _ (fun q h => ?_) fun q => ?_).symm
    --> p : Fin NO;  q : Fin NTOT;  h : q ∉ Set.range (em H)
    --> ⊢ bn FB ↑(em H p) ↑q * ((starRingEnd ℂ) (x (em H p)) * x q).re = 0
    · rw [bn]; split_ifs with k; rw [FB, lq, k, ← lq, if_neg fun a => z q h a.2]; /-> k : mq ↑(em H p) = mq ↑q  ⊢ 0 * ((starRingEnd ℂ) (x (em H p)) * x q).re = 0 -/ all_goals exact zero_mul _
    --> p q : Fin NO
    --> ⊢ of (fun p q => fma ↑p ↑q) p q * ((starRingEnd ℂ) ((x ∘ em H) p) * (x ∘ em H) q).re = bn FB ↑(em H p) ↑(em H q) * ((starRingEnd ℂ) (x (em H p)) * x (em H q)).re
    · congr 1; refine ite_congr rfl (fun k => (if_pos ⟨(fl2 H p.2).2.2.1, ?_⟩).symm) fun _ => rfl
      --> k : mq ↑(em H p) = mq ↑(em H q)  ⊢ rq ↑(em H q) < na (lq ↑(em H p))
      rw [lq, k]; /-> ⊢ rq ↑(em H q) < na (dif (mq ↑(em H q)) MO) -/ exact (fl2 H q.2).2.2.1
  --> ⊢ Pos2 (bd (Fa H) (Fa H) KP - bd (Fa H) (Fa H) KP * (bd (Fa H) (Fa H) KA * bd (Fa H) (Fa H) KP)) (1 - bd (Fa H) (Fa H) KP * bd (Fa H) (Fa H) KA) ((diagonal fun p => 1 / kk ↑p) - bd (Fa H) (Fa H) KA)
  case hP =>
    rw [show (fun p : Fin NO => 1 / kk p) = fun p => (fun l i => 1 / KKd l i) ((Fa H).mz p).natAbs ((Fa H).ri p) by simp only [kk, Fa, lq_eq], bd_dg (Fa H) fun l i => 1 / KKd l i, bd_one (Fa H)]
    --> ⊢ Pos2 … ((bd (Fa H) (Fa H) fun x => dl) - …) ((bd (Fa H) (Fa H) fun l i j => 1 / KKd l i * dl i j) - bd (Fa H) (Fa H) KA)
    simp only [bd_mul, bd_sub]; /-> ⊢ Pos2 (bd (Fa H) (Fa H) fun l i j => KP l i j - ∑ a ∈ range (na l), KP l i a * ∑ a_1 ∈ range (na l), KA l a a_1 * KP l a_1 j) (bd (Fa H) (Fa H) fun l i j => dl i j - ∑ a ∈ range (na l), KP l i a * KA l a j) (bd (Fa H) (Fa H) fun l i j => 1 / KKd l i * dl i j - KA l i j) -/ exact bd_pos2 _ (M' := KC) (N' := KB) (K' := KE) H.f_act fun _ _ _ _ _ _ => ⟨rfl, rfl, rfl⟩
  intro j hj
  --> j : ℕ;  hj : j < 7  ⊢ (long)
  have j8 : j < 9 := by omega
  refine ⟨⟨_, sig_sq j, Ys_swap H j8⟩, fun p q => by rw [(Fb_eq H ..).2, ch_Y H j8 p.2 q.2], Ys_N H j8 b1, ?_⟩
  rw [hS]; simp only [bd_T, bd_mul, bd_smul, bd_add, sub, bd_diag, q1_eq]
  have zm : ∀ l < LB, ∀ q < nb l, ∀ k < nb l, 0.5 * om (j + 13) l k q + UM j (ix l q k) = ZM j (ix l q k) := fun l a q b k c => by simp only [ZM, dec H a b c, om]
  refine ⟨bd_cg _ _ fun l a p b q c => ?_, fun q => ?_, le_of_eq ?_, fun q => le_of_eq ?_⟩
  --> l : ℕ;  a : l < LB;  p : ℕ;  b : p < na l;  q : ℕ;  c : q < na l
  --> ⊢ EM j l p q = ∑ a ∈ range (nb l), tb GD l p a * (0.5 * om (j + 13) l a q + UM j (ix l q a)) + 1 / TC * ∑ a ∈ range (nb l), tb SG l p a * UM j (ix l q a)
  · rw [EM, if_pos ⟨b, c⟩]; congr 1; /-> ⊢ ∑ k ∈ range (nb l), GD (ix l p k) * ZM j (ix l q k) = … -/ exact sr_cg fun k d => by rw [zm l a q (by have := sz H a; omega) k d, tb]
  --> q : Fin NTOT
  --> ⊢ TT j ((Fb H).neg.mz q).natAbs ((Fb H).neg.ri q) = (q1 (nb ((Fb H).neg.mz q).natAbs) (tb GD ((Fb H).neg.mz q).natAbs) fun i => 0.5 * om (j + 13) ((Fb H).neg.mz q).natAbs i ((Fb H).neg.ri q) + UM j (ix ((Fb H).neg.mz q).natAbs ((Fb H).neg.ri q) i)) + 1 / TC * q1 (nb ((Fb H).neg.mz q).natAbs) (tb SG ((Fb H).neg.mz q).natAbs) fun i => UM j (ix ((Fb H).neg.mz q).natAbs ((Fb H).neg.ri q) i)
  · obtain ⟨a, b⟩ := (Fb H).neg.lt q
    --> a : ((Fb H).neg.mz q).natAbs < LB;  b : (Fb H).neg.ri q < nb ((Fb H).neg.mz q).natAbs
    generalize ((Fb H).neg.mz q).natAbs = l at *; generalize (Fb H).neg.ri q = q at *
    --> l : ℕ;  a : l < LB;  q : ℕ;  b : q < nb l
    --> ⊢ TT j l q = (q1 (nb l) (tb GD l) fun i => 0.5 * om (j + 13) l i q + UM j (ix l q i)) + 1 / TC * q1 (nb l) (tb SG l) fun i => UM j (ix l q i)
    rw [TT, if_pos b]; refine congrArg₂ (· + _ * ·) ?_ (half_form (A := tb SG l) (fun i b j c => SG_sym H a b c) fun k => UM j (ix l q k)).symm
    --> ⊢ qG j l q = q1 (nb l) (tb GD l) fun i => 0.5 * om (j + 13) l i q + UM j (ix l q i)
    exact (half_form (A := tb GD l) (fun i b j c => GD_sym H a b c) fun k => ZM j (ix l q k)).symm.trans (s2_cg fun i c k d => by simp only [zm l a q b i c, zm l a q b k d])
  · refine congrArg₂ (· + _ * ·) (congrArg₂ (· - ·) ((Fb H).neg.all (TT j)) (Eq.trans ?_ ((Fa H).neg.all (EKE j)))) (congrArg₂ (fun a b => WF * (eeN j - a) + b) (Eq.trans ?_ ((Fb H).neg.all (qM j)))
      (Eq.trans ?_ (P.all fun l k => q1 (npr l) (tb (LV j) l) (PR l k)))) <;> refine sum_congr rfl fun q _ => ?_
    --> q : Fin NO;  x✝ : q ∈ univ
    --> ⊢ (q1 (na ((Fa H).neg.mz q).natAbs) (KP ((Fa H).neg.mz q).natAbs) fun i => EM j ((Fa H).neg.mz q).natAbs i ((Fa H).neg.ri q)) = EKE j ((Fa H).neg.mz q).natAbs ((Fa H).neg.ri q)
    · exact (q1_eq ..).symm
    --> q : Fin NTOT;  x✝ : q ∈ univ
    --> ⊢ (q1 (nb ((Fb H).neg.mz q).natAbs) (tb MM ((Fb H).neg.mz q).natAbs) fun i => om (j + 13) ((Fb H).neg.mz q).natAbs i ((Fb H).neg.ri q)) = qM j ((Fb H).neg.mz q).natAbs ((Fb H).neg.ri q)
    · obtain ⟨a, b⟩ := (Fb H).neg.lt q
      --> a : ((Fb H).neg.mz q).natAbs < LB;  b : (Fb H).neg.ri q < nb ((Fb H).neg.mz q).natAbs
      generalize ((Fb H).neg.mz q).natAbs = l at *; generalize (Fb H).neg.ri q = q at *
      --> x✝ : q✝ ∈ univ;  l : ℕ;  a : l < LB;  q : ℕ;  b : q < nb l
      --> ⊢ (q1 (nb l) (tb MM l) fun i => om (j + 13) l i q) = qM j l q
      refine Eq.trans ?_ ((q1_sg _ _ (sig_sq j) _).trans (half_form (A := tb MM l) (fun i b j c => MM_sym H a b c) (om (j + 13) l q)))
      --> ⊢ (q1 (nb l) (tb MM l) fun i => om (j + 13) l i q) = q1 (nb l) (tb MM l) fun p => sig j * om (j + 13) l q p
      exact s2_cg fun i c k d => by simp only [om_Y H j8 a c b, om_Y H j8 a d b]
    --> q : K;  x✝ : q ∈ univ
    --> ⊢ lgv (fun p => ch ↑p) (Ys j) (bd (Fb H) (Fb H).neg (om (j + 13))) (bd P (Fb H) PR q) = q1 (npr (P.mz q).natAbs) (tb (LV j) (P.mz q).natAbs) (PR (P.mz q).natAbs (P.ri q))
    · exact lgv_eq H hj (P.lt q).1 (PR _ (P.ri q)) fun i h => if_neg (by omega)
  --> q : Fin NO  ⊢ (long)
  · obtain ⟨-, a, b, -⟩ := fl2 H q.2
    --> a : lq ↑q < LB;  b : rq ↑q < na (lq ↑q)  ⊢ (long)
    have n : rq q < npr (lq q) := by have := sz H a; /-> this : na (lq ↑q) ≤ nep (lq ↑q) ∧ nep (lq ↑q) ≤ npr (lq ↑q) ∧ npr (lq ↑q) ≤ nb (lq ↑q) ∧ (lq ↑q < LA ∨ nep (lq ↑q) = 0) -/ omega
    have := lgv_eq H hj (μ := mz q) (by rwa [lq_eq]) (dl (rq q)) fun i h => if_neg (by rw [lq_eq] at h; /-> i : ℕ;  h : npr (lq ↑q) ≤ i  ⊢ ¬rq ↑q = i -/ omega)
    --> this : (lgv (fun p => ch ↑p) (Ys j) (bd (Fb H) (Fb H).neg (om (j + 13))) fun p => if (Fb H).mz p = mz ↑q then dl (rq ↑q) ((Fb H).ri p) else 0) = q1 (npr (mz ↑q).natAbs) (tb (LV j) (mz ↑q).natAbs) (dl (rq ↑q))
    --> ⊢ (long)
    rw [show Pi.single (em H q) (1 : ℝ) = (1 : Matrix _ _ ℝ) (em H q) by ext p; simp [Matrix.one_apply, Pi.single_apply, eq_comm], bd_one (Fb H)]
    erw [this]; simp only [Fb, Fa, Flat.neg, em, Int.natAbs_neg, lq_eq]
    --> ⊢ (TT j (lq ↑q) (rq ↑q) - q1 (na (lq ↑q)) (KP (lq ↑q)) fun i => EM j (lq ↑q) i (rq ↑q)) + 0.5 ^ 2 * (2 * WF * ((q1 (nb (lq ↑q)) (tb SG (lq ↑q)) fun i => om (j + 13) (lq ↑q) i (rq ↑q)) + q1 (npr (lq ↑q)) (tb (LV j) (lq ↑q)) (dl (rq ↑q)) / CE)) = RH j ↑q
    rw [show q1 (npr (lq q)) (tb (LV j) (lq q)) (dl (rq q)) = LV j (ix (lq q) (rq q) (rq q)) by simp [q1, s2, dl, n, tb]]; simp only [← q1_eq]; /-> ⊢ TT j (lq ↑q) (rq ↑q) - ∑ i ∈ range (na (lq ↑q)), EM j (lq ↑q) i (rq ↑q) * ∑ j_1 ∈ range (na (lq ↑q)), KP (lq ↑q) i j_1 * EM j (lq ↑q) j_1 (rq ↑q) + 0.5 ^ 2 * (2 * WF * (∑ i ∈ range (nb (lq ↑q)), om (j + 13) (lq ↑q) i (rq ↑q) * ∑ j_1 ∈ range (nb (lq ↑q)), tb SG (lq ↑q) i j_1 * om (j + 13) (lq ↑q) j_1 (rq ↑q) + LV j (ix (lq ↑q) (rq ↑q) (rq ↑q)) / CE)) = RH j ↑q -/ rfl

def KF (k : ℕ) (f g : S2) : ℂ := ip (fun x : X2 => ker k ‖x.1 - x.2‖) f g
omit H in
lemma rb_KF (k) : RB (KF k) := rb_form (tmp_ker2 k).form
def prd (k d l1 l2 l3 l4 a b c e : ℕ) : ℝ := rad k (l1 + l2) (l3 + l4) d (alp l1 a) (cen l1 a) (alp l2 b) (cen l2 b) (alp l3 c) (cen l3 c) (alp l4 e) (cen l4 e) 0
def h2 (l k i j : ℕ) (f : R2) : ℝ := ∑ a ∈ range (nep l), CCt l a i * ∑ b ∈ range (nep k), CCt k b j * f a b
omit H in
lemma h2_sym (l k i j f) : h2 l k i j f = h2 k l j i fun b a => f a b := by unfold h2; sums; rw [sum_comm]; under; /-> x✝² : x✝³ ∈ range (nep k);  x✝ : x✝¹ ∈ range (nep l)  ⊢ CCt l x✝¹ i * (CCt k x✝³ j * f x✝¹ x✝³) = CCt k x✝³ j * (CCt l x✝¹ i * f x✝¹ x✝³) -/ ring
omit H in
lemma prd_sym (k d l1 l2 l3 l4 a b c e) : prd k d l1 l2 l3 l4 a b c e = prd k d l2 l1 l3 l4 b a c e ∧ prd k d l1 l2 l3 l4 a b c e = prd k d l1 l2 l4 l3 a b e c := by
  unfold prd rad; constructor
  · rw [efac_comm (alp l1 a), ctr_comm (alp l1 a), add_comm l1, add_comm (alp l1 a)]
  · rw [efac_comm (alp l3 c), ctr_comm (alp l3 c), add_comm l3, add_comm (alp l3 c)]
omit H in
lemma pr_eri (k) {m1 m2 m3 m4 : ℤ} {a b c e} (ha : 0 < alp m1.natAbs a) (hb : 0 < alp m2.natAbs b) (hc : 0 < alp m3.natAbs c) (he : 0 < alp m4.natAbs e) :
    KF k (tp (pr m1 a) (pr m3 c)) (tp (pr m2 b) (pr m4 e)) = (if m1 + m3 = m2 + m4 then prd k (m1 - m2).natAbs m1.natAbs m2.natAbs m3.natAbs m4.natAbs a b c e else 0 : ℝ) := by
  refine Eq.trans (integral_congr_ae (.of_forall fun x => ?_)) (prim_eri k m1 m2 m3 m4 (add_pos ha hb) (add_pos hc he) le_rfl ..)
  --> x : X2
  --> ⊢ (fun x => ↑((fun x => ker k ‖x.1 - x.2‖) x) * ((starRingEnd ℂ) ((tp (pr m1 a) (pr m3 c)) x) * (tp (pr m2 b) (pr m4 e)) x)) x = ↑(ker k ‖x.1 - x.2‖) * ((starRingEnd ℂ) (prim m1 (alp m1.natAbs a) (cen m1.natAbs a) x.1) * prim m2 (alp m2.natAbs b) (cen m2.natAbs b) x.1 * ((starRingEnd ℂ) (prim m3 (alp m3.natAbs c) (cen m3.natAbs c) x.2) * prim m4 (alp m4.natAbs e) (cen m4.natAbs e) x.2)) * gs 0 x.2 x.1
  simp only [tp_apply, pr, gp_coe ha, gp_coe hb, gp_coe hc, gp_coe he, gs, neg_zero, zero_mul, Real.exp_zero, Complex.ofReal_one, map_mul]; /-> ⊢ ↑(ker k ‖x.1 - x.2‖) * (… * … * (prim m2 (alp m2.natAbs b) (cen m2.natAbs b) x.1 * …)) = ↑(ker k ‖x.1 - x.2‖) * ((starRingEnd ℂ) (prim m1 (alp m1.natAbs a) (cen m1.natAbs a) x.1) * prim m2 (alp m2.natAbs b) (cen m2.natAbs b) x.1 * ((starRingEnd ℂ) (prim m3 (alp m3.natAbs c) (cen m3.natAbs c) x.2) * prim m4 (alp m4.natAbs e) (cen m4.natAbs e) x.2)) * 1 -/ ring
lemma al1 {l d i j} (a : l < LA) (b : d ≤ 2 * l) (c : i < nep l) (e : j < nep (dif l d)) : 0 < alp l i ∧ 0 < alp (dif l d) j := by
  have x := a.trans_le H.f_basic.2.2.2.1
  --> x : l < LB
  have y : dif l d < LB := by unfold dif; /-> ⊢ l - d + (d - l) < LB -/ omega
  exact ⟨al0 H x (by have := sz H x; omega), al0 H y (by have := sz H y; /-> this : na (dif l d) ≤ nep (dif l d) ∧ nep (dif l d) ≤ npr (dif l d) ∧ npr (dif l d) ≤ nb (dif l d) ∧ (dif l d < LA ∨ nep (dif l d) = 0)  ⊢ j < nb (dif l d) -/ omega)⟩
lemma T0_eq (k) {d l i j l' i' j'} (a : l < LA) (b : d ≤ 2 * l) (c : i < nep l) (e : j < nep (dif l d)) (a' : l' < LA) (b' : d ≤ 2 * l') (c' : i' < nep l') (e' : j' < nep (dif l' d)) :
    T0 k (max (drow 0 d l' i' j') (dst 0 d + dix 0 d l i j)) (min (drow 0 d l' i' j' - dst 0 d) (dix 0 d l i j)) = prd k d l (dif l d) l' (dif l' d) i j i' j' := by
  have ds : ∀ {l i j}, l < LA → d ≤ 2 * l → i < nep l → j < nep (dif l d) → let r := dst 0 d + dix 0 d l i j; drw 0 r = d ∧ DL r = l + dif l d ∧ DP r = alp l i + alp (dif l d) j ∧
      DC r = ctr (alp l i) (cen l i) (alp (dif l d) j) (cen (dif l d) j) ∧ DE r = efac (alp l i) (cen l i) (alp (dif l d) j) (cen (dif l d) j) := fun {l i j} a b c e => by
    --> a✝ : l✝ < LA;  b✝ : d ≤ 2 * l✝;  c✝ : i✝ < nep l✝;  e✝ : j✝ < nep (dif l✝ d)
    --> ⊢ let r := dst 0 d + dix 0 d l i j; drw 0 r = d ∧ DL r = l + dif l d ∧ DP r = alp l i + alp (dif l d) j ∧ DC r = ctr (alp l i) (cen l i) (alp (dif l d) j) (cen (dif l d) j) ∧ DE r = efac (alp l i) (cen l i) (alp (dif l d) j) (cen (dif l d) j)
    obtain ⟨-, x, y, z⟩ := H.f_dix 0 (by omega) l a d (by omega) i c j e
    --> x : drw 0 (drow 0 d l i j) = d;  y : ddl 0 (drow 0 d l i j) = l
    --> z : ddi 0 (drow 0 d l i j) = i ∧ ddj 0 (drow 0 d l i j) = j ∨ 0 ≠ 1 ∧ dif l d = l ∧ ddi 0 (drow 0 d l i j) = j ∧ ddj 0 (drow 0 d l i j) = i
    simp only [drow] at x y z; simp only [DL, DP, DC, DE, dl2, x, y, xctr_eq, xefac_eq, true_and]
    --> x : drw 0 (dst 0 d + dix 0 d l i j) = d;  y : ddl 0 (dst 0 d + dix 0 d l i j) = l
    --> z : ddi 0 (dst 0 d + dix 0 d l i j) = i ∧ ddj 0 (dst 0 d + dix 0 d l i j) = j ∨ 0 ≠ 1 ∧ dif l d = l ∧ ddi 0 (dst 0 d + dix 0 d l i j) = j ∧ ddj 0 (dst 0 d + dix 0 d l i j) = i
    --> ⊢ (long)
    rcases z with z | ⟨-, z⟩ <;> simp only [z, and_self]
    --> z : dif l d = l ∧ ddi 0 (dst 0 d + dix 0 d l i j) = j ∧ ddj 0 (dst 0 d + dix 0 d l i j) = i
    --> ⊢ alp l j + alp l i = alp l i + alp l j ∧ ctr (alp l j) (cen l j) (alp l i) (cen l i) = ctr (alp l i) (cen l i) (alp l j) (cen l j) ∧ efac (alp l j) (cen l j) (alp l i) (cen l i) = efac (alp l i) (cen l i) (alp l j) (cen l j)
    exact ⟨add_comm .., ctr_comm .., efac_comm ..⟩
  have t : ∀ {l i j l' i' j'}, l < LA → d ≤ 2 * l → i < nep l → j < nep (dif l d) → l' < LA → d ≤ 2 * l' → i' < nep l' → j' < nep (dif l' d) → dix 0 d l' i' j' ≤ dix 0 d l i j →
      T0 k (dst 0 d + dix 0 d l i j) (dix 0 d l' i' j') = prd k d l (dif l d) l' (dif l' d) i j i' j' := fun a b c e a' b' c' e' le => by
    --> a : l✝ < LA;  b : d ≤ 2 * l✝;  c : i✝ < nep l✝;  e : j✝ < nep (dif l✝ d);  a' : l'✝ < LA
    --> b' : d ≤ 2 * l'✝;  c' : i'✝ < nep l'✝;  e' : j'✝ < nep (dif l'✝ d)
    --> le : dix 0 d l'✝ i'✝ j'✝ ≤ dix 0 d l✝ i✝ j✝
    --> ⊢ T0 k (dst 0 d + dix 0 d l✝ i✝ j✝) (dix 0 d l'✝ i'✝ j'✝) = prd k d l✝ (dif l✝ d) l'✝ (dif l'✝ d) i✝ j✝ i'✝ j'✝
    obtain ⟨_, _⟩ := al1 H a b c e; obtain ⟨_, _⟩ := al1 H a' b' c' e'
    --> left✝¹ : 0 < alp l✝ i✝;  right✝¹ : 0 < alp (dif l✝ d) j✝;  left✝ : 0 < alp l'✝ i'✝
    --> right✝ : 0 < alp (dif l'✝ d) j'✝
    have x := ds a b c e; have y := ds a' b' c' e'
    --> x : let r := dst 0 d + dix 0 d l✝ i✝ j✝; drw 0 r = d ∧ DL r = l✝ + dif l✝ d ∧ DP r = alp l✝ i✝ + alp (dif l✝ d) j✝ ∧ DC r = ctr (alp l✝ i✝) (cen l✝ i✝) (alp (dif l✝ d) j✝) (cen (dif l✝ d) j✝) ∧ DE r = efac (alp l✝ i✝) (cen l✝ i✝) (alp (dif l✝ d) j✝) (cen (dif l✝ d) j✝)
    --> y : let r := dst 0 d + dix 0 d l'✝ i'✝ j'✝; drw 0 r = d ∧ DL r = l'✝ + dif l'✝ d ∧ DP r = alp l'✝ i'✝ + alp (dif l'✝ d) j'✝ ∧ DC r = ctr (alp l'✝ i'✝) (cen l'✝ i'✝) (alp (dif l'✝ d) j'✝) (cen (dif l'✝ d) j'✝) ∧ DE r = efac (alp l'✝ i'✝) (cen l'✝ i'✝) (alp (dif l'✝ d) j'✝) (cen (dif l'✝ d) j'✝)
    dsimp only at x y
    --> x : drw 0 (dst 0 d + dix 0 d l✝ i✝ j✝) = d ∧ DL (dst 0 d + dix 0 d l✝ i✝ j✝) = l✝ + dif l✝ d ∧ DP (dst 0 d + dix 0 d l✝ i✝ j✝) = alp l✝ i✝ + alp (dif l✝ d) j✝ ∧ DC (dst 0 d + dix 0 d l✝ i✝ j✝) = … ∧ DE (dst 0 d + dix 0 d l✝ i✝ j✝) = …
    --> y : drw 0 (dst 0 d + dix 0 d l'✝ i'✝ j'✝) = d ∧ DL (dst 0 d + dix 0 d l'✝ i'✝ j'✝) = l'✝ + dif l'✝ d ∧ DP (dst 0 d + dix 0 d l'✝ i'✝ j'✝) = alp l'✝ i'✝ + alp (dif l'✝ d) j'✝ ∧ DC (dst 0 d + dix 0 d l'✝ i'✝ j'✝) = … ∧ DE (dst 0 d + dix 0 d l'✝ i'✝ j'✝) = …
    simp only [T0, FT, fT0, fFT, x, y, add_le_add_iff_left, le, if_true, Ftop_eq]
    rw [xeri_eq _ _ _ _ (by positivity) (by positivity), prd, rad, eri, add_zero, show ∀ u D, efac u D 0 0 = 1 by simp [efac], one_mul,
      show ∀ u D, 0 < u → ctr u D 0 0 = D from fun u D h => by simp [ctr, h.ne']]; /-> ⊢ 0 < (alp l✝ i✝ + alp (dif l✝ d) j✝) * (alp l'✝ i'✝ + alp (dif l'✝ d) j'✝) / (alp l✝ i✝ + alp (dif l✝ d) j✝ + (alp l'✝ i'✝ + alp (dif l'✝ d) j'✝)) -/ positivity
  rw [drow, Nat.add_sub_cancel_left]
  --> ⊢ T0 k (max (dst 0 d + dix 0 d l' i' j') (dst 0 d + dix 0 d l i j)) (min (dix 0 d l' i' j') (dix 0 d l i j)) = …
  rcases le_total (dix 0 d l' i' j') (dix 0 d l i j) with h | h
  --> h : dix 0 d l' i' j' ≤ dix 0 d l i j
  · rw [max_eq_right (by omega), min_eq_left h, t a b c e a' b' c' e' h]
  --> h : dix 0 d l i j ≤ dix 0 d l' i' j'
  rw [max_eq_left (by omega), min_eq_right h, t a' b' c' e' a b c e h]
  --> ⊢ prd k d l' (dif l' d) l (dif l d) i' j' i j = prd k d l (dif l d) l' (dif l' d) i j i' j'
  have n : ((l : ℤ) - d).natAbs = dif l d ∧ ((d : ℤ) - l').natAbs = dif l' d := by unfold dif; /-> ⊢ (↑l - ↑d).natAbs = l - d + (d - l) ∧ (↑d - ↑l').natAbs = l' - d + (d - l') -/ omega
  obtain ⟨p1, p2⟩ := al1 H a b c e; obtain ⟨p3, p4⟩ := al1 H a' b' c' e'
  --> p1 : 0 < alp l i;  p2 : 0 < alp (dif l d) j;  p3 : 0 < alp l' i';  p4 : 0 < alp (dif l' d) j'
  rw [← n.1] at p2; rw [← n.2] at p4; replace p3 : 0 < alp (-(l' : ℤ)).natAbs i' := by simpa using p3
  --> p2 : 0 < alp (↑l - ↑d).natAbs j;  p4 : 0 < alp (↑d - ↑l').natAbs j'
  have := (pr_eri k (m3 := l) p3 p4 p1 p2).symm.trans (((integral_prod_swap _).symm.trans (integral_congr_ae (.of_forall fun ⟨x, y⟩ => by
    --> x✝ : Space × Space;  x y : Space
    --> ⊢ (fun z => ↑((fun x => ker k ‖x.1 - x.2‖) z.swap) * ((starRingEnd ℂ) ((tp (pr (-↑l') i') (pr (↑l) i)) z.swap) * (tp (pr (↑d - ↑l') j') (pr (↑l - ↑d) j)) z.swap)) (x, y) = ↑((fun x => ker k ‖x.1 - x.2‖) (x, y)) * ((starRingEnd ℂ) ((tp (pr (↑l) i) (pr (-↑l') i')) (x, y)) * (tp (pr (↑l - ↑d) j) (pr (↑d - ↑l') j')) (x, y))
    simp only [Prod.swap, tp_apply, norm_sub_rev y, map_mul]; ring))).trans (pr_eri k (m1 := l) p1 p2 p3 p4))
  --> this : ↑(if -↑l' + ↑l = ↑d - ↑l' + (↑l - ↑d) then prd k (-↑l' - (↑d - ↑l')).natAbs (-↑l').natAbs (↑d - ↑l').natAbs (↑l).natAbs (↑l - ↑d).natAbs i' j' i j else 0) = ↑(if ↑l + -↑l' = ↑l - ↑d + (↑d - ↑l') then prd k (↑l - (↑l - ↑d)).natAbs (↑l).natAbs (↑l - ↑d).natAbs (-↑l').natAbs (↑d - ↑l').natAbs i j i' j' else 0)
  rwa [if_pos (by omega), if_pos (by omega), Complex.ofReal_inj, n.1, n.2, show (-(l' : ℤ) - (d - l')).natAbs = d by omega, show ((l : ℤ) - (l - d)).natAbs = d by omega, Int.natAbs_neg] at this
lemma half_tr {d l a b} (U W : ℕ → ℝ) (f : ℕ → R2) (g : R2) (hl : l < LA) (hd : d ≤ 2 * l) (ha : a < na l) (hb : b < na (dif l d))
    (hU : ∀ c < dcn 1 d, let r := dst 1 d + c; U c = ∑ j ∈ range (nep (dif (ddl 1 r) d)), CC (ix (dif (ddl 1 r) d) (ddj 1 r) j) * f (ddl 1 r) (ddi 1 r) j)
    (hW : ∀ c < dcn 2 d, let r := dst 2 d + c; W c = ∑ i ∈ range (nep (ddl 2 r)), CC (ix (ddl 2 r) (ddi 2 r) i) * U (dix 1 d (ddl 2 r) i (ddj 2 r)))
    (e : ∀ i < nep l, ∀ j < nep (dif l d), f l i j = g i j) (s : dif l d = l → ∀ i j, g j i = g i j) : W (dix 2 d l a b) = h2 l (dif l d) a b g := by
  have x := hl.trans_le H.f_basic.2.2.2.1
  --> x : l < LB
  have y : dif l d < LB := by unfold dif; omega
  have sx := sz H x; have sy := sz H y
  --> sx : na l ≤ nep l ∧ nep l ≤ npr l ∧ npr l ≤ nb l ∧ (l < LA ∨ nep l = 0)
  --> sy : na (dif l d) ≤ nep (dif l d) ∧ nep (dif l d) ≤ npr (dif l d) ∧ npr (dif l d) ≤ nb (dif l d) ∧ (dif l d < LA ∨ nep (dif l d) = 0)
  have k : ∀ a < na l, ∀ b < na (dif l d), ∑ i ∈ range (nep l), CC (ix l a i) * U (dix 1 d l i b) = h2 l (dif l d) a b g := fun a ha b hb => sr_cg fun i hi => by
    --> ha✝ : a✝ < na l;  hb✝ : b✝ < na (dif l d);  i : ℕ;  hi : i < nep l
    --> ⊢ CC (ix l a i) * U (dix 1 d l i b) = CCt l i a * ∑ b_1 ∈ range (nep (dif l d)), CCt (dif l d) b_1 b * g i b_1
    obtain ⟨c, -, u, v⟩ := H.f_dix 1 (by omega) l hl d (by omega) i hi b hb
    --> c : dix 1 d l i b < dcn 1 d;  u : ddl 1 (drow 1 d l i b) = l
    --> v : ddi 1 (drow 1 d l i b) = i ∧ ddj 1 (drow 1 d l i b) = b ∨ 1 ≠ 1 ∧ dif l d = l ∧ ddi 1 (drow 1 d l i b) = b ∧ ddj 1 (drow 1 d l i b) = i
    simp only [drow, ne_eq, not_true_eq_false, false_and, or_false] at u v
    --> u : ddl 1 (dst 1 d + dix 1 d l i b) = l
    --> v : ddi 1 (dst 1 d + dix 1 d l i b) = i ∧ ddj 1 (dst 1 d + dix 1 d l i b) = b
    rw [CC_eq H x (by omega) (by omega), hU _ c, u, v.1, v.2]; congr 1; /-> ⊢ ∑ j ∈ range (nep (dif l d)), CC (ix (dif l d) b j) * f l i j = … -/ exact sr_cg fun j hj => by rw [CC_eq H y (by omega) (by omega), e i hi j hj]
  obtain ⟨c, -, u, v⟩ := H.f_dix 2 (by omega) l hl d (by omega) a ha b hb
  --> c : dix 2 d l a b < dcn 2 d;  u : ddl 2 (drow 2 d l a b) = l
  --> v : ddi 2 (drow 2 d l a b) = a ∧ ddj 2 (drow 2 d l a b) = b ∨ 2 ≠ 1 ∧ dif l d = l ∧ ddi 2 (drow 2 d l a b) = b ∧ ddj 2 (drow 2 d l a b) = a
  simp only [drow] at u v
  --> u : ddl 2 (dst 2 d + dix 2 d l a b) = l
  --> v : ddi 2 (dst 2 d + dix 2 d l a b) = a ∧ ddj 2 (dst 2 d + dix 2 d l a b) = b ∨ 2 ≠ 1 ∧ dif l d = l ∧ ddi 2 (dst 2 d + dix 2 d l a b) = b ∧ ddj 2 (dst 2 d + dix 2 d l a b) = a
  rw [hW _ c, u]; rcases v with v | ⟨-, w, v⟩ <;> rw [v.1, v.2]
  --> v : ddi 2 (dst 2 d + dix 2 d l a b) = a ∧ ddj 2 (dst 2 d + dix 2 d l a b) = b
  --> ⊢ ∑ i ∈ range (nep l), CC (ix l a i) * U (dix 1 d l i b) = h2 l (dif l d) a b g
  · exact k a ha b hb
  --> w : dif l d = l;  v : ddi 2 (dst 2 d + dix 2 d l a b) = b ∧ ddj 2 (dst 2 d + dix 2 d l a b) = a
  --> ⊢ ∑ i ∈ range (nep l), CC (ix l b i) * U (dix 1 d l i a) = h2 l (dif l d) a b g
  · rw [k b (w ▸ hb) a (by rwa [w]), h2_sym, w]; congr 1; ext i j; /-> i j : ℕ  ⊢ g j i = g i j -/ exact s w i j
lemma T4_eq (k) {d l i j l' i' j'} (a : l < LA) (b : d ≤ 2 * l) (c : i < na l) (e : j < na (dif l d)) (a' : l' < LA) (b' : d ≤ 2 * l') (c' : i' < na l') (e' : j' < na (dif l' d)) :
    T4 k (drow 2 d l i j) (dix 2 d l' i' j') = h2 l' (dif l' d) i' j' fun u v => h2 l (dif l d) i j fun x y => prd k d l (dif l d) l' (dif l' d) x y u v := by
  have r := (H.f_dix 2 (by omega) l a d (by omega) i c j e).2.1
  --> r : drw 2 (drow 2 d l i j) = d
  refine half_tr H (T3 k (drow 2 d l i j)) (T4 k _) (fun l' u v => T2 k (drow 0 d l' u v) (dix 2 d l i j)) _ a' b' c' e' (fun c h => ?_) (fun c h => ?_) (fun u hu v hv => ?_) fun h u v => ?_
  --> c : ℕ;  h : c < dcn 1 d
  --> ⊢ have r := dst 1 d + c; T3 k (drow 2 d l i j) c = ∑ j_1 ∈ range (nep (dif (ddl 1 r) d)), CC (ix (dif (ddl 1 r) d) (ddj 1 r) j_1) * T2 k (drow 0 d (ddl 1 r) (ddi 1 r) j_1) (dix 2 d l i j)
  · simp only [T3, r, h, if_true, fT3, ix_add]; /-> ⊢ ∑ x ∈ range (nep (dif (ddl 1 (dst 1 d + c)) d)), CC (ix (dif (ddl 1 (dst 1 d + c)) d) (ddj 1 (dst 1 d + c)) x) * T2 k (drow 0 d (ddl 1 (dst 1 d + c)) (ddi 1 (dst 1 d + c)) x) (drow 2 d l i j - dst 2 d) = ∑ j_1 ∈ range (nep (dif (ddl 1 (dst 1 d + c)) d)), CC (ix (dif (ddl 1 (dst 1 d + c)) d) (ddj 1 (dst 1 d + c)) j_1) * T2 k (drow 0 d (ddl 1 (dst 1 d + c)) (ddi 1 (dst 1 d + c)) j_1) (dix 2 d l i j) -/ rw [drow, Nat.add_sub_cancel_left]
  --> c : ℕ;  h : c < dcn 2 d
  --> ⊢ have r := dst 2 d + c; T4 k (drow 2 d l i j) c = ∑ i_1 ∈ range (nep (ddl 2 r)), CC (ix (ddl 2 r) (ddi 2 r) i_1) * T3 k (drow 2 d l i j) (dix 1 d (ddl 2 r) i_1 (ddj 2 r))
  · simp only [T4, r, h, if_true, fT4, ix_add]
  --> u : ℕ;  hu : u < nep l';  v : ℕ;  hv : v < nep (dif l' d)
  --> ⊢ T2 k (drow 0 d l' u v) (dix 2 d l i j) = …
  · have r := (H.f_dix 0 (by omega) l' a' d (by omega) u hu v hv).2.1
    --> r : drw 0 (drow 0 d l' u v) = d
    refine half_tr H (T1 k (drow 0 d l' u v)) (T2 k _) (fun l i j => T0 k (max (drow 0 d l' u v) (dst 0 d + dix 0 d l i j)) (min (drow 0 d l' u v - dst 0 d) (dix 0 d l i j))) _ a b c e
      (fun c h => ?_) (fun c h => ?_) (fun x hx y hy => T0_eq H k a b hx hy a' b' hu hv) fun h x y => by rw [(prd_sym ..).1, h]
    --> c : ℕ;  h : c < dcn 1 d
    --> ⊢ have r := dst 1 d + c; T1 k (drow 0 d l' u v) c = ∑ j ∈ range (nep (dif (ddl 1 r) d)), CC (ix (dif (ddl 1 r) d) (ddj 1 r) j) * T0 k (max (drow 0 d l' u v) (dst 0 d + dix 0 d (ddl 1 r) (ddi 1 r) j)) (min (drow 0 d l' u v - dst 0 d) (dix 0 d (ddl 1 r) (ddi 1 r) j))
    · simp only [T1, r, h, if_true, fT1, ix_add]
    --> c : ℕ;  h : c < dcn 2 d
    --> ⊢ have r := dst 2 d + c; T2 k (drow 0 d l' u v) c = ∑ i ∈ range (nep (ddl 2 r)), CC (ix (ddl 2 r) (ddi 2 r) i) * T1 k (drow 0 d l' u v) (dix 1 d (ddl 2 r) i (ddj 2 r))
    · simp only [T2, r, h, if_true, fT2, ix_add]
  --> h : dif l' d = l';  u v : ℕ
  --> ⊢ (h2 l (dif l d) i j fun x y => prd k d l (dif l d) l' (dif l' d) x y v u) = …
  · congr 1; ext x y; /-> x y : ℕ  ⊢ prd k d l (dif l d) l' (dif l' d) x y v u = prd k d l (dif l d) l' (dif l' d) x y u v -/ rw [(prd_sym ..).2, h]
lemma RL.act {f : S2 → ℂ} (h : RL f) {p q} (hp : p < NO) (hq : q < NO) {v : R2}
    (e : ∀ a < nep (lq p), ∀ b < nep (lq q), 0 < alp (mz p).natAbs a → 0 < alp (mz q).natAbs b → f (tp (pr (mz p) a) (pr (mz q) b)) = v a b) :
    f (tp (ch p) (ch q)) = h2 (lq p) (lq q) (rq p) (rq q) v := by
  have w : ∀ {p}, p < NO → wid (lq p) (rq p) = nep (lq p) ∧ ∀ a < nep (lq p), 0 < alp (mz p).natAbs a := fun {p} hp => by
    --> hp✝ : p✝ < NO
    --> e : ∀ a < nep (lq p✝), ∀ b < nep (lq q), 0 < alp (mz p✝).natAbs a → 0 < alp (mz q).natAbs b → f (tp (pr (mz p✝) a) (pr (mz q) b)) = ↑(v a b)
    --> ⊢ wid (lq p) (rq p) = nep (lq p) ∧ ∀ a < nep (lq p), 0 < alp (mz p).natAbs a
    have a := fl2 H hp; have b := sz H a.2.1; rw [lq_eq]; /-> a : p < NTOT ∧ lq p < LB ∧ rq p < na (lq p) ∧ rq p < nb (lq p) ∧ lq p < LA;  b : na (lq p) ≤ nep (lq p) ∧ nep (lq p) ≤ npr (lq p) ∧ npr (lq p) ≤ nb (lq p) ∧ (lq p < LA ∨ nep (lq p) = 0)  ⊢ wid (lq p) (rq p) = nep (lq p) ∧ ∀ a < nep (lq p), 0 < alp (lq p) a -/ exact ⟨by unfold wid; omega, fun _ _ => al0 H a.2.1 (by omega)⟩
  simp only [ch, ob, lq_eq, w hp, w hq]
  --> ⊢ f (tp (∑ x ∈ range (nep (lq p)), ↑(CCt (lq p) x (rq p)) • pr (mz p) x) (∑ x ∈ range (nep (lq q)), ↑(CCt (lq q) x (rq q)) • pr (mz q) x)) = ↑(h2 (lq p) (lq q) (rq p) (rq q) v)
  refine RB.sum (f := fun a b => f (tp a b)) ?_ (fun a ha b hb => e a ha b hb ((w hp).2 a ha) ((w hq).2 b hb)) _ _
  --> ⊢ RB fun a b => f (tp a b)
  constructor <;> intro <;> constructor <;> intros <;> simp only [tp_lin, h.add, h.smul]
theorem ch_eri (k) {p q r s} (hp : p < NO) (hq : q < NO) (hr : r < NO) (hs : s < NO) : KF k (tp (ch p) (ch q)) (tp (ch r) (ch s)) = ERI k p q r s := by
  refine (((rb_KF k).l _).act H hp hq fun a _ c _ ha hc => ((rb_KF k).r _).act H hr hs fun b _ e _ hb he => pr_eri k ha hb hc he).trans (congrArg _ ?_)
  --> ⊢ (h2 (lq p) (lq q) (rq p) (rq q) fun a c => h2 (lq r) (lq s) (rq r) (rq s) fun b e => if mz p + mz q = mz r + mz s then prd k (mz p - mz r).natAbs (mz p).natAbs (mz r).natAbs (mz q).natAbs (mz s).natAbs a b c e else 0) = ERI k p q r s
  simp only [ERI, show mz p + mz q = mz r + mz s ↔ mq p + mq q = mq r + mq s by unfold mz; omega, lq_eq, show (mz p - mz r).natAbs = dif (mq p) (mq r) by unfold mz dif; /-> ⊢ (↑(mq p) - ↑MO - (↑(mq r) - ↑MO)).natAbs = mq p - mq r + (mq r - mq p) -/ omega]
  --> ⊢ (h2 (lq p) (lq q) (rq p) (rq q) fun a c => h2 (lq r) (lq s) (rq r) (rq s) fun b e => if mq p + mq q = mq r + mq s then prd k (dif (mq p) (mq r)) (lq p) (lq r) (lq q) (lq s) a b c e else 0) = if mq p + mq q = mq r + mq s then T4 k (dst 2 (dif (mq p) (mq r)) + AX p r) (AX q s) else 0
  split_ifs with h; swap; /-> h : ¬mq p + mq q = mq r + mq s  ⊢ (h2 (lq p) (lq q) (rq p) (rq q) fun a c => h2 (lq r) (lq s) (rq r) (rq s) fun b e => 0) = 0 -/ simp [h2]
  --> h : mq p + mq q = mq r + mq s
  --> ⊢ (h2 (lq p) (lq q) (rq p) (rq q) fun a c => h2 (lq r) (lq s) (rq r) (rq s) fun b e => …) = …
  have ax : ∀ {p r}, p < NO → r < NO → ∀ d, dif (mq p) (mq r) = d → ∃ l i j, l < LA ∧ d ≤ 2 * l ∧ i < na l ∧ j < na (dif l d) ∧ AX p r = dix 2 d l i j ∧
      ∀ f : ℕ → ℕ → R2, (∀ l k a b, f l k a b = f k l b a) → h2 l (dif l d) i j (f l (dif l d)) = h2 (lq p) (lq r) (rq p) (rq r) (f (lq p) (lq r)) := fun {p r} hp hr d e => by
    --> hp✝ : p✝ < NO;  hr✝ : r✝ < NO;  h : mq p✝ + mq q = mq r✝ + mq s;  d : ℕ;  e : dif (mq p) (mq r) = d
    --> ⊢ ∃ l i j, l < LA ∧ d ≤ 2 * l ∧ i < na l ∧ j < na (dif l d) ∧ AX p r = dix 2 d l i j ∧ ∀ (f : ℕ → ℕ → R2), (∀ (l k a b : ℕ), f l k a b = f k l b a) → h2 l (dif l d) i j (f l (dif l d)) = h2 (lq p) (lq r) (rq p) (rq r) (f (lq p) (lq r))
    have a := fl2 H hp; have b := fl2 H hr
    --> a : p < NTOT ∧ lq p < LB ∧ rq p < na (lq p) ∧ rq p < nb (lq p) ∧ lq p < LA
    --> b : r < NTOT ∧ lq r < LB ∧ rq r < na (lq r) ∧ rq r < nb (lq r) ∧ lq r < LA
    rw [AX, e]; split_ifs with k
    --> k : lq r ≤ lq p
    --> ⊢ ∃ l i j, l < LA ∧ d ≤ 2 * l ∧ i < na l ∧ j < na (dif l d) ∧ dix 2 d (lq p) (rq p) (rq r) = dix 2 d l i j ∧ …
    · have : dif (lq p) d = lq r ∧ d ≤ 2 * lq p := by simp only [lq, dif] at k e ⊢; /-> e : mq p - mq r + (mq r - mq p) = d;  k : mq r - MO + (MO - mq r) ≤ mq p - MO + (MO - mq p)  ⊢ mq p - MO + (MO - mq p) - d + (d - (mq p - MO + (MO - mq p))) = mq r - MO + (MO - mq r) ∧ d ≤ 2 * (mq p - MO + (MO - mq p)) -/ omega
      exact ⟨_, _, _, a.2.2.2.2, this.2, a.2.2.1, this.1 ▸ b.2.2.1, rfl, fun f _ => by rw [this.1]⟩
    --> k : ¬lq r ≤ lq p
    --> ⊢ ∃ l i j, l < LA ∧ d ≤ 2 * l ∧ i < na l ∧ j < na (dif l d) ∧ dix 2 d (lq r) (rq r) (rq p) = dix 2 d l i j ∧ …
    · have : dif (lq r) d = lq p ∧ d ≤ 2 * lq r := by simp only [lq, dif] at k e ⊢; /-> e : mq p - mq r + (mq r - mq p) = d;  k : ¬mq r - MO + (MO - mq r) ≤ mq p - MO + (MO - mq p)  ⊢ mq r - MO + (MO - mq r) - d + (d - (mq r - MO + (MO - mq r))) = mq p - MO + (MO - mq p) ∧ d ≤ 2 * (mq r - MO + (MO - mq r)) -/ omega
      exact ⟨_, _, _, b.2.2.2.2, this.2, b.2.2.1, this.1 ▸ a.2.2.1, rfl, fun f s => by rw [this.1, h2_sym]; congr 1; ext; /-> hs : s✝ < NO;  h : mq p✝ + mq q = mq r✝ + mq s✝;  f : ℕ → ℕ → R2;  s : ∀ (l k a b : ℕ), f l k a b = f k l b a  ⊢ f (lq r) (lq p) x✝ x✝¹ = f (lq p) (lq r) x✝¹ x✝ -/ exact s ..⟩
  obtain ⟨l, i, j, a, b, c, e, x, y⟩ := ax hp hr _ rfl
  --> l i j : ℕ;  a : l < LA;  b : dif (mq p) (mq r) ≤ 2 * l;  c : i < na l
  --> e : j < na (dif l (dif (mq p) (mq r)));  x : AX p r = dix 2 (dif (mq p) (mq r)) l i j
  --> y : ∀ (f : ℕ → ℕ → R2), (∀ (l k a b : ℕ), f l k a b = f k l b a) → h2 l (dif l (dif (mq p) (mq r))) i j (f l (dif l (dif (mq p) (mq r)))) = h2 (lq p) (lq r) (rq p) (rq r) (f (lq p) (lq r))
  obtain ⟨l', i', j', a', b', c', e', x', y'⟩ := ax hq hs (dif (mq p) (mq r)) (by unfold dif; /-> ⊢ mq q - mq s + (mq s - mq q) = mq p - mq r + (mq r - mq p) -/ omega)
  --> l' i' j' : ℕ;  a' : l' < LA;  b' : dif (mq p) (mq r) ≤ 2 * l';  c' : i' < na l'
  --> e' : j' < na (dif l' (dif (mq p) (mq r)));  x' : AX q s = dix 2 (dif (mq p) (mq r)) l' i' j'
  --> y' : ∀ (f : ℕ → ℕ → R2), (∀ (l k a b : ℕ), f l k a b = f k l b a) → h2 l' (dif l' (dif (mq p) (mq r))) i' j' (f l' (dif l' (dif (mq p) (mq r)))) = h2 (lq q) (lq s) (rq q) (rq s) (f (lq q) (lq s))
  generalize dif (mq p) (mq r) = d at *
  --> d : ℕ;  b : d ≤ 2 * l;  e : j < na (dif l d);  x : AX p r = dix 2 d l i j
  --> y : ∀ (f : ℕ → ℕ → R2), … → h2 l (dif l d) i j (f l (dif l d)) = …;  b' : d ≤ 2 * l'
  --> e' : j' < na (dif l' d);  x' : AX q s = dix 2 d l' i' j'
  --> y' : ∀ (f : ℕ → ℕ → R2), … → h2 l' (dif l' d) i' j' (f l' (dif l' d)) = …
  --> ⊢ (h2 (lq p) (lq q) (rq p) (rq q) fun a c => h2 (lq r) (lq s) (rq r) (rq s) fun b e => prd k d (lq p) (lq r) (lq q) (lq s) a b c e) = T4 k (dst 2 d + AX p r) (AX q s)
  rw [x, x', ← drow, T4_eq H k a b c e a' b' c' e']
  --> ⊢ … = h2 l' (dif l' d) i' j' fun u v => h2 l (dif l d) i j fun x y => prd k d l (dif l d) l' (dif l' d) x y u v
  simp only [fun u v => y (fun l1 l2 x y => prd k d l1 l2 l' (dif l' d) x y u v) fun _ _ _ _ => (prd_sym ..).1]
  --> ⊢ … = h2 l' (dif l' d) i' j' fun u v => h2 (lq p) (lq r) (rq p) (rq r) fun x y => prd k d (lq p) (lq r) l' (dif l' d) x y u v
  rw [y' (fun l3 l4 u v => h2 (lq p) (lq r) (rq p) (rq r) fun x y => prd k d (lq p) (lq r) l3 l4 x y u v) fun _ _ _ _ => by congr 1; ext; /-> ⊢ prd k d (lq p) (lq r) x✝⁵ x✝⁴ x✝¹ x✝ x✝³ x✝² = prd k d (lq p) (lq r) x✝⁴ x✝⁵ x✝¹ x✝ x✝² x✝³ -/ exact (prd_sym ..).2]
  --> ⊢ … = h2 (lq q) (lq s) (rq q) (rq s) fun u v => h2 (lq p) (lq r) (rq p) (rq r) fun x y => prd k d (lq p) (lq r) (lq q) (lq s) x y u v
  simp only [h2, mul_sum]; rw [sum_comm]; refine sum_congr rfl fun _ _ => ?_
  --> x✝ : x✝¹ ∈ range (nep (lq q))  ⊢ (long)
  refine ((sum_congr rfl fun _ _ => sum_comm).trans sum_comm).trans ?_; under; ring
lemma ch_mix {j} (hj : j < 9) {p q} (hp : p < NO) (hq : q < NO) : KF (ekr j) (tp (ch p) (ch q)) (Ys j) = BM j p q := by
  refine (((rb_KF _).l _).act H hp hq (v := fun a b => if mq p + mq q = 2 * MO then BP j (lq p) a b else 0) fun a a1 b b1 ha hb => ?_).trans (congrArg _ ?_)
  --> a : ℕ;  a1 : a < nep (lq p);  b : ℕ;  b1 : b < nep (lq q);  ha : 0 < alp (mz p).natAbs a
  --> hb : 0 < alp (mz q).natAbs b
  --> ⊢ KF (ekr j) (tp (pr (mz p) a) (pr (mz q) b)) (Ys j) = ↑(if mq p + mq q = 2 * MO then BP j (lq p) a b else 0)
  · refine (((rb_KF _).r _).sum (fun k hk => Eq.trans (integral_congr_ae (.of_forall fun x => ?_))
      (prim_eri (ekr j) (mz p) 0 (mz q) 0 (add_pos ha (ep0 H hj hk).1) (add_pos hb (ep0 H hj hk).2.1) (ep0 H hj hk).2.2.le (cen (mz p).natAbs a) (ep j k 1) (cen (mz q).natAbs b) (ep j k 3))) _).trans (congrArg _ ?_)
    --> k : ℕ;  hk : k < en j;  x : X2
    --> ⊢ (fun x => ↑((fun x => ker (ekr j) ‖x.1 - x.2‖) x) * ((starRingEnd ℂ) ((tp (pr (mz p) a) (pr (mz q) b)) x) * (Ek j k) x)) x = ↑(ker (ekr j) ‖x.1 - x.2‖) * ((starRingEnd ℂ) (prim (mz p) (alp (mz p).natAbs a) (cen (mz p).natAbs a) x.1) * prim 0 (ep j k 0) (ep j k 1) x.1 * ((starRingEnd ℂ) (prim (mz q) (alp (mz q).natAbs b) (cen (mz q).natAbs b) x.2) * prim 0 (ep j k 2) (ep j k 3) x.2)) * gs (ep j k 4) x.2 x.1
    · simp only [tp_apply, pr, gp_coe ha, gp_coe hb, Ek, ge_coe (ep0 H hj hk), ecg, map_mul]; ring
    --> ⊢ (∑ i ∈ range (en j), ep j i 5 * if mz p + mz q = 0 + 0 then rad (ekr j) ((mz p).natAbs + Int.natAbs 0) ((mz q).natAbs + Int.natAbs 0) (mz p - 0).natAbs (alp (mz p).natAbs a) (cen (mz p).natAbs a) (ep j i 0) (ep j i 1) (alp (mz q).natAbs b) (cen (mz q).natAbs b) (ep j i 2) (ep j i 3) (ep j i 4) else 0) = if mq p + mq q = 2 * MO then BP j (lq p) a b else 0
    simp only [show mz p + mz q = 0 + 0 ↔ mq p + mq q = 2 * MO by unfold mz; omega]; split_ifs with h; swap; /-> h : ¬mq p + mq q = 2 * MO  ⊢ ∑ x ∈ range (en j), ep j x 5 * 0 = 0 -/ simp
    --> h : mq p + mq q = 2 * MO
    --> ⊢ ∑ x ∈ range (en j), ep j x 5 * rad (ekr j) ((mz p).natAbs + Int.natAbs 0) ((mz q).natAbs + Int.natAbs 0) (mz p - 0).natAbs (alp (mz p).natAbs a) (cen (mz p).natAbs a) (ep j x 0) (ep j x 1) (alp (mz q).natAbs b) (cen (mz q).natAbs b) (ep j x 2) (ep j x 3) (ep j x 4) = BP j (lq p) a b
    simp only [sub_zero, lq_eq, show lq q = lq p by unfold lq dif; omega] at ha hb b1 ⊢
    --> ha : 0 < alp (lq p) a;  hb : 0 < alp (lq p) b;  b1 : b < nep (lq p)
    --> ⊢ ∑ x ∈ range (en j), ep j x 5 * rad (ekr j) (lq p + Int.natAbs 0) (lq p + Int.natAbs 0) (lq p) (alp (lq p) a) (cen (lq p) a) (ep j x 0) (ep j x 1) (alp (lq p) b) (cen (lq p) b) (ep j x 2) (ep j x 3) (ep j x 4) = BP j (lq p) a b
    rw [BP, if_pos ⟨a1, b1⟩]; /-> ⊢ … = ∑ k ∈ range (en j), ep j k 5 * xrad (ekr j) (lq p) (lq p) (lq p) (alp (lq p) a) (cen (lq p) a) (ep j k 0) (ep j k 1) (alp (lq p) b) (cen (lq p) b) (ep j k 2) (ep j k 3) (ep j k 4) -/ exact sr_cg fun k hk => congrArg _ (xrad_eq _ _ _ _ (add_pos ha (ep0 H hj hk).1) (add_pos hb (ep0 H hj hk).2.1) (ep0 H hj hk).2.2.le ..).symm
  --> ⊢ (h2 (lq p) (lq q) (rq p) (rq q) fun a b => if mq p + mq q = 2 * MO then BP j (lq p) a b else 0) = BM j p q
  simp only [BM, h2]; split_ifs with h; swap; /-> h : ¬mq p + mq q = 2 * MO  ⊢ ∑ x ∈ range (nep (lq p)), CCt (lq p) x (rq p) * ∑ x ∈ range (nep (lq q)), CCt (lq q) x (rq q) * 0 = 0 -/ simp
  --> h : mq p + mq q = 2 * MO
  --> ⊢ ∑ x ∈ range (nep (lq p)), CCt (lq p) x (rq p) * ∑ x_1 ∈ range (nep (lq q)), CCt (lq q) x_1 (rq q) * BP j (lq p) x x_1 = ∑ a ∈ range (nep (lq p)), CC (ix (lq p) (rq p) a) * ∑ b ∈ range (nep (lq p)), CC (ix (lq p) (rq q) b) * BP j (lq p) a b
  have a := fl2 H hp; have b := fl2 H hq; have c := sz H a.2.1
  --> a : p < NTOT ∧ lq p < LB ∧ rq p < na (lq p) ∧ rq p < nb (lq p) ∧ lq p < LA
  --> b : q < NTOT ∧ lq q < LB ∧ rq q < na (lq q) ∧ rq q < nb (lq q) ∧ lq q < LA
  --> c : na (lq p) ≤ nep (lq p) ∧ nep (lq p) ≤ npr (lq p) ∧ npr (lq p) ≤ nb (lq p) ∧ (lq p < LA ∨ nep (lq p) = 0)
  rw [show lq q = lq p by unfold lq dif; omega] at b ⊢
  --> b : q < NTOT ∧ lq p < LB ∧ rq q < na (lq p) ∧ rq q < nb (lq p) ∧ lq p < LA
  --> ⊢ ∑ x ∈ range (nep (lq p)), CCt (lq p) x (rq p) * ∑ x_1 ∈ range (nep (lq p)), CCt (lq p) x_1 (rq q) * BP j (lq p) x x_1 = …
  exact sr_cg fun x hx => congrArg₂ _ (CC_eq H a.2.1 (by omega) (by omega)).symm (sr_cg fun y hy => by rw [CC_eq H a.2.1 (by omega) (by omega)])
lemma Ys_V (w) {i j} (a : i < 9) (b : j < 9) : KF w (Ys i) (Ys j) = eeV w i j := by
  refine (rb_KF w).sum (fun k c n d => ?_) _ _
  --> k : ℕ;  c : k < en i;  n : ℕ;  d : n < en j
  --> ⊢ KF w (Ek i k) (Ek j n) = ↑(xrad w 0 0 0 (ep i k 0) (ep i k 1) (ep j n 0) (ep j n 1) (ep i k 2) (ep i k 3) (ep j n 2) (ep j n 3) (ep i k 4 + ep j n 4))
  have p := ep0 H a c; have q := ep0 H b d
  --> p : 0 < ep i k 0 ∧ 0 < ep i k 2 ∧ 0 < ep i k 4;  q : 0 < ep j n 0 ∧ 0 < ep j n 2 ∧ 0 < ep j n 4
  rw [xrad_eq _ _ _ _ (add_pos p.1 q.1) (add_pos p.2.1 q.2.1) (add_pos p.2.2 q.2.2).le]
  --> ⊢ KF w (Ek i k) (Ek j n) = ↑(rad w 0 0 0 (ep i k 0) (ep i k 1) (ep j n 0) (ep j n 1) (ep i k 2) (ep i k 3) (ep j n 2) (ep j n 3) (ep i k 4 + ep j n 4))
  refine Eq.trans (integral_congr_ae (.of_forall fun x => ?_)) (prim_eri w 0 0 0 0 (add_pos p.1 q.1) (add_pos p.2.1 q.2.1) (add_pos p.2.2 q.2.2).le ..)
  --> x : X2
  --> ⊢ (fun x => ↑((fun x => ker w ‖x.1 - x.2‖) x) * ((starRingEnd ℂ) ((Ek i k) x) * (Ek j n) x)) x = ↑(ker w ‖x.1 - x.2‖) * ((starRingEnd ℂ) (prim 0 (ep i k 0) (ep i k 1) x.1) * prim 0 (ep j n 0) (ep j n 1) x.1 * ((starRingEnd ℂ) (prim 0 (ep i k 2) (ep i k 3) x.2) * prim 0 (ep j n 2) (ep j n 3) x.2)) * gs (ep i k 4 + ep j n 4) x.2 x.1
  simp only [Ek, ge_coe p, ge_coe q, ecg, map_mul, conj_gs]; simp only [gs, neg_add, add_mul, Real.exp_add, Complex.ofReal_mul]; ring
def yy (j : ℕ) : S2 := Ys j + gem ch NO (YP j)
lemma ch_yy {j} (hj : j < 9) {p q} (hp : p < NO) (hq : q < NO) : KF (ekr j) (tp (ch p) (ch q)) (yy j) = BR j p q := by
  rw [yy, ((rb_KF _).r _).add, ch_mix H hj hp hq, ((rb_KF _).r _).gem fun r hr s hs => ch_eri H _ hp hq hr hs, ← Complex.ofReal_add, BR]; congr 1
  --> ⊢ (BM j p q + s2 NO fun p_1 q_1 => YP j p_1 q_1 * ERI (ekr j) p q p_1 q_1) = if mq p + mq q = 2 * MO then BM j p q + ∑ r ∈ range NO, ∑ s ∈ range NO, if mq r + mq s = 2 * MO then ERI (ekr j) p q r s * YP j r s else 0 else 0
  split_ifs with h
  --> h : mq p + mq q = 2 * MO
  --> ⊢ (BM j p q + s2 NO fun p_1 q_1 => YP j p_1 q_1 * ERI (ekr j) p q p_1 q_1) = BM j p q + ∑ r ∈ range NO, ∑ s ∈ range NO, if mq r + mq s = 2 * MO then ERI (ekr j) p q r s * YP j r s else 0
  · congr 1; refine s2_cg fun r _ s _ => ?_; split_ifs with k; ring; /-> r : ℕ;  x✝¹ : r < NO;  s : ℕ;  x✝ : s < NO;  k : ¬mq r + mq s = 2 * MO  ⊢ YP j r s * ERI (ekr j) p q r s = 0 -/ simp [YP, k]
  --> h : ¬mq p + mq q = 2 * MO
  --> ⊢ (BM j p q + s2 NO fun p_1 q_1 => YP j p_1 q_1 * ERI (ekr j) p q p_1 q_1) = 0
  · rw [BM, if_neg h, zero_add]; refine sum_eq_zero fun r _ => sum_eq_zero fun s _ => ?_
    --> r : ℕ;  x✝¹ : r ∈ range NO;  s : ℕ;  x✝ : s ∈ range NO
    --> ⊢ (fun p_1 q_1 => YP j p_1 q_1 * ERI (ekr j) p q p_1 q_1) r s = 0
    by_cases k : mq r + mq s = 2 * MO <;> simp [YP, ERI, k, h]
lemma gem_yy {j} (hj : j < 9) (x) : KF (ekr j) (gem ch NO x) (yy j) = (s2 NO fun p q => x p q * BR j p q : ℝ) := ((rb_KF _).l _).gem (fun _ a _ b => ch_yy H hj a b) x
lemma gem_gem (k x y) : KF k (gem ch NO x) (gem ch NO y) = (s4 NO fun p q r s => x p q * ERI k p q r s * y r s : ℝ) := by
  refine (((rb_KF k).l _).gem (fun p a q b => ((rb_KF k).r _).gem (fun r c s d => ch_eri H k a b c d) y) x).trans (congrArg _ ?_); sums; under; /-> x✝⁶ : x✝⁷ ∈ range NO;  x✝⁴ : x✝⁵ ∈ range NO;  x✝² : x✝³ ∈ range NO;  x✝ : x✝¹ ∈ range NO  ⊢ x x✝⁷ x✝⁵ * (y x✝³ x✝¹ * ERI k x✝⁷ x✝⁵ x✝³ x✝¹) = x x✝⁷ x✝⁵ * ERI k x✝⁷ x✝⁵ x✝³ x✝¹ * y x✝³ x✝¹ -/ ring
omit H in
lemma KF_flip {k f g} {x : ℝ} (h : KF k f g = x) : KF k g f = x := by rw [KF, ← ip_conj, ← KF, h, Complex.conj_ofReal]
lemma yy_yy {i j} (a : i < 9) (b : j < 9) (h : ekr i = ekr j) : KF (ekr j) (yy i) (yy j) = GR i j := by
  rw [yy, ((rb_KF _).l _).add, gem_yy H b, yy, ((rb_KF _).r _).add, Ys_V H _ a b, GR, ← h, KF_flip (((rb_KF _).l _).gem (fun _ p _ q => ch_mix H a p q) _)]
  --> ⊢ ↑(eeV (ekr i) i j) + ↑(s2 NO fun p q => YP j p q * BM i p q) + ↑(s2 NO fun p q => YP i p q * BR j p q) = ↑(eeV (ekr i) i j + ∑ p ∈ range NO, ∑ q ∈ range NO, (YP i p q * BR j p q + YP j p q * BM i p q))
  simp only [sum_add_distrib, s2, Complex.ofReal_add]; /-> ⊢ ↑(eeV (ekr i) i j) + ↑(∑ x ∈ range NO, ∑ x_1 ∈ range NO, YP j x x_1 * BM i x x_1) + ↑(∑ x ∈ range NO, ∑ x_1 ∈ range NO, YP i x x_1 * BR j x x_1) = ↑(eeV (ekr i) i j) + (↑(∑ x ∈ range NO, ∑ x_1 ∈ range NO, YP i x x_1 * BR j x x_1) + ↑(∑ x ∈ range NO, ∑ x_1 ∈ range NO, YP j x x_1 * BM i x x_1)) -/ ring

end Q
end

noncomputable section
namespace Q
open SchwartzMap ComplexConjugate Finset Numerics

def sb (t : ℕ) : ℕ := bk (t / 4) (t % 4)
def sN (t : ℕ) : ℕ := bcn (sb t)
def mu (t I : ℕ) : ℝ := mult (bst (sb t) + I)
def be0 (M c I p q : ℕ) : ℝ := if mq p + mq q = M then if pid p q = I then sg p q c else 0 else 0
def be (f : ℕ → ℕ) (t : ℕ) : ℕ → R2 := be0 (f (t / 4)) (t % 4)
/-- The identity or the reflection of the total magnetic number. -/
def Rfl (f : ℕ → ℕ) : Prop := ∀ M ≤ 4 * MO, f M ≤ 4 * MO ∧ f (f M) = M ∧ dif (f M) (2 * MO) = dif M (2 * MO)
def rf (M : ℕ) : ℕ := 4 * MO - M
lemma rfl_id : Rfl id := fun _ h => ⟨h, rfl, rfl⟩
lemma rfl_rf : Rfl rf := fun M h => by unfold rf dif; /-> ⊢ 4 * MO - M ≤ 4 * MO ∧ 4 * MO - (4 * MO - M) = M ∧ 4 * MO - M - 2 * MO + (2 * MO - (4 * MO - M)) = M - 2 * MO + (2 * MO - M) -/ omega
lemma sb_lt {t} (h : t < NS) : sb t < NBK ∧ sb t % 4 = t % 4 ∧ t / 4 ≤ 4 * MO ∧ sb t / 4 = dif (t / 4) (2 * MO) := by unfold NS at h; unfold sb bk NBK dif; /-> h : t < 4 * (4 * MO + 1)  ⊢ 4 * (t / 4 - 2 * MO + (2 * MO - t / 4)) + t % 4 < 4 * (2 * MO + 1) ∧ (4 * (t / 4 - 2 * MO + (2 * MO - t / 4)) + t % 4) % 4 = t % 4 ∧ t / 4 ≤ 4 * MO ∧ (4 * (t / 4 - 2 * MO + (2 * MO - t / 4)) + t % 4) / 4 = t / 4 - 2 * MO + (2 * MO - t / 4) -/ omega
def CK (T : ℕ → R2) : R4 := CF NS sN (be id) (be id) fun t => T (sb t)
def CT (T : ℕ → R2) : R4 := CF NS sN (be id) (be rf) fun t => T (sb t)
def WK : R4 := CK WT
lemma mac_eq {a b u v : ℕ} (x : a ≤ u) (y : b ≤ v) : (mac a b u v : ℝ) = 2 * ((a - u / 2) * (b - v / 2)) + u * v / 2 := by
  rw [mac]; push_cast [Nat.cast_sub x, Nat.cast_sub y]; /-> ⊢ ↑a * ↑b + (↑u - ↑a) * (↑v - ↑b) = 2 * ((↑a - ↑u / 2) * (↑b - ↑v / 2)) + ↑u * ↑v / 2 -/ ring
lemma unmac_w (n : ℕ) (w a b : ℕ → ℕ) {u v o : ℕ} (h : u = 2 * o) (x : ∀ i, a i ≤ u) (y : ∀ i, b i ≤ v) :
    unmac (∑ i ∈ range n, w i * mac (a i) (b i) u v) ((∑ i ∈ range n, w i) * (o * v)) = 2 * ∑ i ∈ range n, (w i : ℝ) * ((a i - o) * (b i - v / 2)) := by
  rw [unmac]; push_cast; simp only [mac_eq (x _) (y _)]; sums; under; rw [h]; push_cast; /-> x✝ : x✝¹ ∈ range n  ⊢ ↑(w x✝¹) * (2 * ((↑(a x✝¹) - 2 * ↑o / 2) * (↑(b x✝¹) - ↑v / 2)) + 2 * ↑o * ↑v / 2) - ↑(w x✝¹) * (↑o * ↑v) = 2 * (↑(w x✝¹) * ((↑(a x✝¹) - ↑o) * (↑(b x✝¹) - ↑v / 2))) -/ ring
lemma unmac_1 (n : ℕ) (a b : ℕ → ℕ) {u v o : ℕ} (h : u = 2 * o) (x : ∀ i, a i ≤ u) (y : ∀ i, b i ≤ v) :
    unmac (∑ i ∈ range n, mac (a i) (b i) u v) (n * (o * v)) = 2 * ∑ i ∈ range n, (a i - o : ℝ) * (b i - v / 2) := by
  simpa using unmac_w n 1 a b h x y
lemma NY_le (k I) : NY k I ≤ UY := min_le_right ..
lemma NYT_le (k I) : NYT k I ≤ UY := by unfold NYT; split_ifs; /-> h✝ : I < rk (rb k)  ⊢ NY (kst (rb k) + I) (k - bst (rb k)) ≤ UY -/ exacts [NY_le .., Nat.zero_le _]
lemma NZ_le (t k I) : NZ t k I ≤ UZ := min_le_right ..
lemma NX_le (t k I) : NX t k I ≤ UZ := min_le_right ..
lemma ND_le (t q r s i) : ND t q r s i ≤ UZ := min_le_right ..
lemma UY_eq : UY = 2 * 67108864 := by norm_num [UY]
lemma UZ_eq : UZ = 2 * 34300000 := by norm_num [UZ]
lemma Vq_KF (f) : Vq f = (KF 0 f f).re := by simp only [Vq, KF, ker, if_true]
lemma Rq_KF (f) : Rq f = (KF 1 f f).re := by simp only [Rq, KF, ker, one_ne_zero, if_false]
def yvc (t : ℕ) (x : R2) (k : ℕ) : ℝ := ∑ I ∈ range (sN t), yv (sb t) k I * red NO (be id) x t I

variable (H : FF)
include H
lemma mq_le {p} (h : p < NO) : mq p ≤ 2 * MO := by have := (fl2 H h).2.1; unfold lq dif LB at this; /-> this : mq p - MO + (MO - mq p) < MO + 1 -/ omega
lemma cls {f} (hf : Rfl f) : Cls NO NS sN (be f) mu := by
  have k : ∀ M ≤ 4 * MO, ∀ c < 4, ∀ d ≤ c, ∀ I < bcn (bk M c), I < bcn (bk M d) → s2 NO (fun p q => be0 M c I p q * be0 M d I p q) = if c = d then (mult (bst (bk M c) + I) : ℝ) else 0 := fun M hM c hc d hd I a b => by
    --> M : ℕ;  hM : M ≤ 4 * MO;  c : ℕ;  hc : c < 4;  d : ℕ;  hd : d ≤ c;  I : ℕ;  a : I < bcn (bk M c)
    --> b : I < bcn (bk M d)
    --> ⊢ (s2 NO fun p q => be0 M c I p q * be0 M d I p q) = if c = d then ↑(mult (bst (bk M c) + I)) else 0
    have h := (H.f_cnt M (by omega) c hc I a d (by omega)).resolve_left (by omega)
    --> h : cnt M I c d 0 = if c = d then mult (bst (bk M c) + I) else cnt M I c d 2
    trans (cnt M I c d 0 : ℝ) - cnt M I c d 2
    --> ⊢ (s2 NO fun p q => be0 M c I p q * be0 M d I p q) = ↑(cnt M I c d 0) - ↑(cnt M I c d 2)
    · simp only [cnt]; push_cast; sums; refine s2_cg fun p hp q hq => ?_
      --> p : ℕ;  hp : p < NO;  q : ℕ;  hq : q < NO
      --> ⊢ be0 M c I p q * be0 M d I p q = (if pid p q = I ∧ mq p + mq q = M ∧ sn p q c ≠ 1 ∧ dif (sn p q c) (sn p q d) = 0 then 1 else 0) - if pid p q = I ∧ mq p + mq q = M ∧ sn p q c ≠ 1 ∧ dif (sn p q c) (sn p q d) = 2 then 1 else 0
      have x := (H.f_sn p hp q hq c hc).1; have y := (H.f_sn p hp q hq d (by omega)).1
      --> x : sn p q c ≤ 2;  y : sn p q d ≤ 2
      unfold be0 sg
      --> ⊢ ((if mq p + mq q = M then if pid p q = I then ↑(sn p q c) - 1 else 0 else 0) * if mq p + mq q = M then if pid p q = I then ↑(sn p q d) - 1 else 0 else 0) = …
      by_cases u : mq p + mq q = M; swap; /-> u : ¬mq p + mq q = M -/ simp [u]
      --> u : mq p + mq q = M
      by_cases v : pid p q = I; swap; /-> v : ¬pid p q = I -/ simp [v]
      --> v : pid p q = I
      generalize sn p q c = i at *; generalize sn p q d = j at *
      --> i : ℕ;  x : i ≤ 2;  j : ℕ;  y : j ≤ 2
      --> ⊢ ((if mq p + mq q = M then if pid p q = I then ↑i - 1 else 0 else 0) * if mq p + mq q = M then if pid p q = I then ↑j - 1 else 0 else 0) = (if pid p q = I ∧ mq p + mq q = M ∧ i ≠ 1 ∧ dif i j = 0 then 1 else 0) - if pid p q = I ∧ mq p + mq q = M ∧ i ≠ 1 ∧ dif i j = 2 then 1 else 0
      interval_cases i <;> interval_cases j <;> norm_num [u, v, dif]
    --> ⊢ ↑(cnt M I c d 0) - ↑(cnt M I c d 2) = if c = d then ↑(mult (bst (bk M c) + I)) else 0
    · rw [h]; split_ifs with e
      --> e : c = d  ⊢ ↑(mult (bst (bk M c) + I)) - ↑(cnt M I c d 2) = ↑(mult (bst (bk M c) + I))
      · simp [e, cnt, dif]
      --> e : ¬c = d  ⊢ ↑(cnt M I c d 2) - ↑(cnt M I c d 2) = 0
      · simp
  intro t ht u hu I hI J hJ
  --> t : ℕ;  ht : t < NS;  u : ℕ;  hu : u < NS;  I : ℕ;  hI : I < sN t;  J : ℕ;  hJ : J < sN u
  --> ⊢ (s2 NO fun p q => be f t I p q * be f u J p q) = if u = t then if J = I then mu t I else 0 else 0
  obtain ⟨a1, a2, a3⟩ := hf _ (sb_lt ht).2.2.1; obtain ⟨-, b2, -⟩ := hf _ (sb_lt hu).2.2.1
  --> a1 : f (t / 4) ≤ 4 * MO;  a2 : f (f (t / 4)) = t / 4
  --> a3 : dif (f (t / 4)) (2 * MO) = dif (t / 4) (2 * MO);  b2 : f (f (u / 4)) = u / 4
  by_cases e : u / 4 = t / 4 ∧ J = I
  --> e : u / 4 = t / 4 ∧ J = I
  · obtain ⟨e, rfl⟩ := e
    --> e : u / 4 = t / 4;  hI : J < sN t
    --> ⊢ (s2 NO fun p q => be f t J p q * be f u J p q) = if u = t then if J = J then mu t J else 0 else 0
    have x : ∀ c, bk (t / 4) c = bk (f (t / 4)) c := fun c => by rw [bk, bk, a3]
    simp only [sN, mu, sb, be, e, x, if_true] at hI hJ ⊢
    --> hI : J < bcn (bk (f (t / 4)) (t % 4));  hJ : J < bcn (bk (f (t / 4)) (u % 4))
    --> ⊢ (s2 NO fun p q => be0 (f (t / 4)) (t % 4) J p q * be0 (f (t / 4)) (u % 4) J p q) = if u = t then ↑(mult (bst (bk (f (t / 4)) (t % 4)) + J)) else 0
    rcases le_or_gt (u % 4) (t % 4) with l | l
    --> l : u % 4 ≤ t % 4
    · rw [k _ a1 _ (by omega) _ l J hI hJ]; /-> ⊢ (if t % 4 = u % 4 then … else 0) = if u = t then ↑(mult (bst (bk (f (t / 4)) (t % 4)) + J)) else 0 -/ exact if_congr (by omega) rfl rfl
    --> l : t % 4 < u % 4
    · simp only [mul_comm (be0 _ (t % 4) _ _ _)]; /-> ⊢ (s2 NO fun p q => be0 (f (t / 4)) (u % 4) J p q * be0 (f (t / 4)) (t % 4) J p q) = … -/ rw [k _ a1 _ (by omega) _ l.le J hJ hI, if_neg (by omega), if_neg (by omega)]
  --> e : ¬(u / 4 = t / 4 ∧ J = I)
  · rw [← ite_and, if_neg (by omega)]; refine sum_eq_zero fun p _ => sum_eq_zero fun q _ => ?_
    --> p : ℕ;  x✝¹ : p ∈ range NO;  q : ℕ;  x✝ : q ∈ range NO
    --> ⊢ (fun p q => be f t I p q * be f u J p q) p q = 0
    simp only [be, be0]; split_ifs with h1 h2 h3 h4 <;> first | exact zero_mul _ | exact mul_zero _ | skip
    --> h1 : mq p + mq q = f (t / 4);  h2 : pid p q = I;  h3 : mq p + mq q = f (u / 4);  h4 : pid p q = J
    --> ⊢ sg p q (t % 4) * sg p q (u % 4) = 0
    exact (e ⟨by rw [← b2, ← h3, h1, a2], by omega⟩).elim
lemma CF_val (f) (T : ℕ → R2) {p q r s} (hf : Rfl f) (hp : p < NO) (hq : q < NO) (hr : r < NO) (hs : s < NO) :
    CF NS sN (be id) (be f) (fun t => T (sb t)) p q r s = if mq r + mq s = f (mq p + mq q) then ∑ c ∈ range 4,
      if sn p q c = 1 ∨ sn r s c = 1 then 0 else if sn p q c = sn r s c then T (bk (mq p + mq q) c) (pid p q) (pid r s) else -T (bk (mq p + mq q) c) (pid p q) (pid r s) else 0 := by
  have m1 := mq_le H hp; have m2 := mq_le H hq
  --> m1 : mq p ≤ 2 * MO;  m2 : mq q ≤ 2 * MO
  rw [← sum_const_zero (s := range 4), ← sum_ite_irrel, sum_const_zero, CF, vec]
  --> ⊢ ∑ t ∈ range NS, ∑ I ∈ range (sN t), (∑ J ∈ range (sN t), T (sb t) I J * be f t J r s) * be id t I p q = ∑ x ∈ range 4, if mq r + mq s = f (mq p + mq q) then if sn p q x = 1 ∨ sn r s x = 1 then 0 else if sn p q x = sn r s x then T (bk (mq p + mq q) x) (pid p q) (pid r s) else -T (bk (mq p + mq q) x) (pid p q) (pid r s) else 0
  refine (sum_of_injOn (4 * (mq p + mq q) + ·) (by simp [Set.InjOn]) (by intro c; simp [NS]; omega) (fun t _ h => ?_) fun c hc => ?_).symm
  --> t : ℕ;  x✝ : t ∈ range NS;  h : t ∉ (fun x => 4 * (mq p + mq q) + x) '' ↑(range 4)
  --> ⊢ ∑ I ∈ range (sN t), (∑ J ∈ range (sN t), T (sb t) I J * be f t J r s) * be id t I p q = 0
  · simp [be, be0, show mq p + mq q ≠ t / 4 from fun k => h ⟨t % 4, by simp; omega, by simp only []; /-> k : mq p + mq q = t / 4  ⊢ 4 * (mq p + mq q) + t % 4 = t -/ omega⟩]
  --> c : ℕ;  hc : c ∈ range 4
  --> ⊢ (if mq r + mq s = f (mq p + mq q) then if sn p q c = 1 ∨ sn r s c = 1 then 0 else if sn p q c = sn r s c then T (bk (mq p + mq q) c) (pid p q) (pid r s) else -T (bk (mq p + mq q) c) (pid p q) (pid r s) else 0) = ∑ I ∈ range (sN (4 * (mq p + mq q) + c)), (∑ J ∈ range (sN (4 * (mq p + mq q) + c)), T (sb (4 * (mq p + mq q) + c)) I J * be f (4 * (mq p + mq q) + c) J r s) * be id (4 * (mq p + mq q) + c) I p q
  rw [mem_range] at hc
  --> hc : c < 4
  obtain ⟨x1, x2, -⟩ := H.f_sn p hp q hq c hc; obtain ⟨y1, y2, -⟩ := H.f_sn r hr s hs c hc
  --> x1 : sn p q c ≤ 2;  x2 : sn p q c = 1 ∨ pid p q < bcn (bk (mq p + mq q) c);  y1 : sn r s c ≤ 2
  --> y2 : sn r s c = 1 ∨ pid r s < bcn (bk (mq r + mq s) c)
  simp only [be, be0, sN, sb, id, show (4 * (mq p + mq q) + c) / 4 = mq p + mq q by omega, show (4 * (mq p + mq q) + c) % 4 = c by omega, if_true]
  --> ⊢ … = ∑ x ∈ range (bcn (bk (mq p + mq q) c)), (∑ x_1 ∈ range (bcn (bk (mq p + mq q) c)), T (bk (mq p + mq q) c) x x_1 * if mq r + mq s = f (mq p + mq q) then if pid r s = x_1 then sg r s c else 0 else 0) * if pid p q = x then sg p q c else 0
  by_cases h : mq r + mq s = f (mq p + mq q); swap; /-> h : ¬mq r + mq s = f (mq p + mq q) -/ simp [h]
  --> h : mq r + mq s = f (mq p + mq q)
  rw [h, bk, (hf _ (by omega)).2.2, ← bk] at y2
  --> y2 : sn r s c = 1 ∨ pid r s < bcn (bk (mq p + mq q) c)
  simp only [h, if_true, mul_ite, mul_zero, sum_ite_eq, mem_range, sg]
  --> ⊢ (if sn p q c = 1 ∨ sn r s c = 1 then 0 else …) = if pid p q < bcn (bk (mq p + mq q) c) then (if pid r s < bcn (bk (mq p + mq q) c) then T (bk (mq p + mq q) c) (pid p q) (pid r s) * (↑(sn r s c) - 1) else 0) * (↑(sn p q c) - 1) else 0
  generalize sn p q c = i at *; generalize sn r s c = j at *
  --> i : ℕ;  x1 : i ≤ 2;  x2 : i = 1 ∨ pid p q < bcn (bk (mq p + mq q) c);  j : ℕ;  y1 : j ≤ 2
  --> y2 : j = 1 ∨ pid r s < bcn (bk (mq p + mq q) c)
  --> ⊢ (if i = 1 ∨ j = 1 then 0 else if i = j then … else …) = if pid p q < bcn (bk (mq p + mq q) c) then (if pid r s < bcn (bk (mq p + mq q) c) then … * (↑j - 1) else 0) * (↑i - 1) else 0
  rcases x2 with rfl | x2; /-> x1 : 1 ≤ 2  ⊢ (if 1 = 1 ∨ j = 1 then 0 else if 1 = j then … else …) = if pid p q < bcn (bk (mq p + mq q) c) then … * (↑1 - 1) else 0 -/ simp
  --> x2 : pid p q < bcn (bk (mq p + mq q) c)
  rcases y2 with rfl | y2; /-> y1 : 1 ≤ 2  ⊢ (if i = 1 ∨ 1 = 1 then 0 else if i = 1 then … else …) = if pid p q < bcn (bk (mq p + mq q) c) then (if pid r s < bcn (bk (mq p + mq q) c) then … * (↑1 - 1) else 0) * (↑i - 1) else 0 -/ simp
  --> y2 : pid r s < bcn (bk (mq p + mq q) c)
  interval_cases i <;> interval_cases j <;> norm_num [x2, y2]
lemma red_T {t} (I) (x : R2) : red NO (be id) (fun p q => x q p) t I = (if t % 4 < 2 then 1 else -1) * red NO (be id) x t I := by
  rw [red, red, s2_comm, ← s2_mul]; refine s2_cg fun p hp q hq => ?_
  --> p : ℕ;  hp : p < NO;  q : ℕ;  hq : q < NO
  --> ⊢ be id t I q p * x p q = (if t % 4 < 2 then 1 else -1) * (be id t I p q * x p q)
  obtain ⟨a, -, b, c⟩ := H.f_sn p hp q hq (t % 4) (by omega)
  --> a : sn p q (t % 4) ≤ 2;  b : pid q p = pid p q
  --> c : sn q p (t % 4) = if t % 4 < 2 then sn p q (t % 4) else 2 - sn p q (t % 4)
  simp only [be, be0, sg, add_comm (mq q), b, c]; /-> ⊢ (if mq p + mq q = id (t / 4) then if pid p q = I then ↑(if t % 4 < 2 then sn p q (t % 4) else 2 - sn p q (t % 4)) - 1 else 0 else 0) * x p q = (if t % 4 < 2 then 1 else -1) * ((if mq p + mq q = id (t / 4) then if pid p q = I then ↑(sn p q (t % 4)) - 1 else 0 else 0) * x p q) -/ split_ifs <;> push_cast [Nat.cast_sub a] <;> ring
lemma NYT_eq {b I k} (hb : b < NBK) (hI : I < bcn b) (hk : k < rk b) : (NYT (bst b + I) k : ℝ) = 16777216 * yv b k I + 67108864 := by
  simp only [NYT, H.f_rb b hb I hI, hk, if_true, Nat.add_sub_cancel_left, yv]; /-> ⊢ ↑(NY (kst b + k) I) = 16777216 * ((↑(NY (kst b + k) I) - 67108864) / 16777216) + 67108864 -/ ring
lemma WT_eq {b I J} (hb : b < NBK) (hI : I < bcn b) (hJ : J < bcn b) : WT b I J = ∑ k ∈ range (rk b), yv b k I * yv b k J := by
  simp only [WT, WN, H.f_rb b hb _ (max_lt hI hJ), add_le_add_iff_left, min_le_max, if_true]
  --> ⊢ unmac (∑ x ∈ range (rk b), mac (NYT (bst b + max I J) x) (NYT (bst b + min I J) x) UY UY) (rk b * (67108864 * UY)) / 562949953421312 = …
  rw [unmac_1 _ _ _ UY_eq (NYT_le _) (NYT_le _)]; sums; refine sr_cg fun k hk => ?_
  --> k : ℕ;  hk : k < rk b
  --> ⊢ 2 * ((↑(NYT (bst b + max I J) k) - ↑67108864) * (↑(NYT (bst b + min I J) k) - ↑UY / 2)) / 562949953421312 = yv b k I * yv b k J
  rw [NYT_eq H hb (by omega) hk, NYT_eq H hb (by omega) hk, UY]; /-> ⊢ 2 * ((16777216 * yv b k (max I J) + 67108864 - ↑67108864) * (16777216 * yv b k (min I J) + 67108864 - ↑134217728 / 2)) / 562949953421312 = yv b k I * yv b k J -/ rcases le_total I J with h | h <;> simp only [max_eq_left, max_eq_right, min_eq_left, min_eq_right, h] <;> push_cast <;> ring
lemma WT_red {t} (ht : t < NS) (x) {I} (hI : I < sN t) : ∑ J ∈ range (sN t), WT (sb t) I J * red NO (be id) x t J = ∑ k ∈ range (rk (sb t)), yv (sb t) k I * yvc t x k := by
  rw [sr_cg (n := sN t) fun J hJ => congrArg (· * red NO (be id) x t J) (WT_eq H (sb_lt ht).1 hI hJ)]; simp only [yvc]; sums; rw [sum_comm]; under; /-> x✝² : x✝³ ∈ range (rk (sb t));  x✝ : x✝¹ ∈ range (sN t)  ⊢ yv (sb t) x✝³ I * yv (sb t) x✝³ x✝¹ * red NO (be id) x t x✝¹ = yv (sb t) x✝³ I * (yv (sb t) x✝³ x✝¹ * red NO (be id) x t x✝¹) -/ ring
lemma q2_WK (x) : q2 NO WK x = ∑ t ∈ range NS, n1 (rk (sb t)) (yvc t x) := by
  rw [WK, CK, q2_CF]; refine sr_cg fun t ht => ?_
  --> t : ℕ;  ht : t < NS  ⊢ q1 (sN t) (WT (sb t)) (red NO (be id) x t) = n1 (rk (sb t)) (yvc t x)
  rw [← q1_eq, sr_cg fun I hI => congrArg _ (WT_red H ht x hI)]; simp only [mul_sum]; rw [sum_comm]; refine sr_cg fun k _ => ?_
  --> k : ℕ;  x✝ : k < rk (sb t)
  --> ⊢ ∑ x_1 ∈ range (sN t), red NO (be id) x t x_1 * (yv (sb t) k x_1 * yvc t x k) = yvc t x k ^ 2
  rw [sq]; conv_rhs => lhs; rw [yvc]
  --> ⊢ … = (∑ I ∈ range (sN t), yv (sb t) k I * red NO (be id) x t I) * yvc t x k
  sums; under; /-> x✝ : x✝¹ ∈ range (sN t)  ⊢ red NO (be id) x t x✝¹ * (yv (sb t) k x✝¹ * yvc t x k) = yv (sb t) k x✝¹ * red NO (be id) x t x✝¹ * yvc t x k -/ ring
lemma WK_sym {p q r s} : WK r s p q = WK p q r s := by
  simp only [WK, CK, CF, vec]; refine sr_cg fun t _ => ?_; sums; rw [sum_comm]; under; rw [WT, WT, max_comm, min_comm]; /-> t : ℕ;  x✝⁴ : t < NS;  x✝² : x✝³ ∈ range (sN t);  x✝ : x✝¹ ∈ range (sN t)  ⊢ unmac (WN (bst (sb t) + max x✝³ x✝¹) (min x✝³ x✝¹)) (rk (sb t) * (67108864 * UY)) / 562949953421312 * be id t x✝³ p q * be id t x✝¹ r s = unmac (WN (bst (sb t) + max x✝³ x✝¹) (min x✝³ x✝¹)) (rk (sb t) * (67108864 * UY)) / 562949953421312 * be id t x✝¹ r s * be id t x✝³ p q -/ ring
lemma ker_le {k} (hk : k < 2) (x : R2) : q2 NO (ERI k) x + (tau k - 0.0000000001) * s2 NO (fun p q => x p q ^ 2) ≤ q2 NO (CK fun b I J => TK k (bst b + I) J) x := by
  have := q2_approx H.f_basic.2.2.1 (K := ERI k) (K' := CK fun b I J => TK k (bst b + I) J) (τ := tau k) (fun p hp q hq r hr s hs => ?_) x
  --> this : |(q2 NO (ERI k) x + tau k * s2 NO fun p q => x p q ^ 2) - q2 NO (CK fun b I J => TK k (bst b + I) J) x| ≤ 1e-10 * s2 NO fun p q => x p q ^ 2
  · linarith only [(abs_le.1 this).2]
  --> p : ℕ;  hp : p < NO;  q : ℕ;  hq : q < NO;  r : ℕ;  hr : r < NO;  s : ℕ;  hs : s < NO
  --> ⊢ |ERI k p q r s + tau k * (dl p r * dl q s) - CK (fun b I J => TK k (bst b + I) J) p q r s| ≤ 1e-15
  rw [CK, CF_val H id (fun b I J => TK k (bst b + I) J) rfl_id hp hq hr hs, id, show ERI k p q r s + tau k * (dl p r * dl q s) = KER k p q r s by unfold KER dl; /-> ⊢ ERI k p q r s + tau k * ((if p = r then 1 else 0) * if q = s then 1 else 0) = if p = r ∧ q = s then ERI k p q r s + tau k else ERI k p q r s -/ split_ifs <;> first | omega | ring]
  --> ⊢ |KER k p q r s - if mq r + mq s = mq p + mq q then ∑ c ∈ range 4, if sn p q c = 1 ∨ sn r s c = 1 then 0 else if sn p q c = sn r s c then TK k (bst (bk (mq p + mq q) c) + pid p q) (pid r s) else -TK k (bst (bk (mq p + mq q) c) + pid p q) (pid r s) else 0| ≤ 1e-15
  split_ifs with h
  --> h : mq r + mq s = mq p + mq q  ⊢ |KER k p q r s - …| ≤ 1e-15
  · exact (H.f_ker k hk p hp r hr q hq s hs).resolve_left (not_not.2 h.symm)
  --> h : ¬mq r + mq s = mq p + mq q  ⊢ |KER k p q r s - 0| ≤ 1e-15
  · rw [KER, if_neg (by rintro ⟨rfl, rfl⟩; exact h rfl), ERI, if_neg (Ne.symm h)]; /-> ⊢ |0 - 0| ≤ 1e-15 -/ norm_num
lemma shift_le {t} (ht : t < 6) (x : R2) : q2 NO (CK fun b I J => TS t (bst b + I) J) x ≤ q2 NO (shiftK (GB 0 t) (GB 1 t) (GB 2 t) (gcc t)) x := by
  have := q2_approx H.f_basic.2.2.1 (K := shiftK (GB 0 t) (GB 1 t) (GB 2 t) (gcc t)) (K' := CK fun b I J => TS t (bst b + I) J) (τ := -0.0000000001) (fun p hp q hq r hr s hs => ?_) x
  --> this : |(q2 NO (shiftK (GB 0 t) (GB 1 t) (GB 2 t) (gcc t)) x + -1e-10 * s2 NO fun p q => x p q ^ 2) - q2 NO (CK fun b I J => TS t (bst b + I) J) x| ≤ 1e-10 * s2 NO fun p q => x p q ^ 2
  · linarith only [(abs_le.1 this).1]
  --> p : ℕ;  hp : p < NO;  q : ℕ;  hq : q < NO;  r : ℕ;  hr : r < NO;  s : ℕ;  hs : s < NO
  --> ⊢ |shiftK (GB 0 t) (GB 1 t) (GB 2 t) (gcc t) p q r s + -1e-10 * (dl p r * dl q s) - CK (fun b I J => TS t (bst b + I) J) p q r s| ≤ 1e-15
  have d : ∀ p r, dl p 0 * dl r 0 = dl p 0 * dl p r := fun p r => by unfold dl; /-> hp : p✝ < NO;  hr : r✝ < NO  ⊢ ((if p = 0 then 1 else 0) * if r = 0 then 1 else 0) = (if p = 0 then 1 else 0) * if p = r then 1 else 0 -/ split_ifs <;> first | omega | ring
  have i : ∀ (p r) (x : ℝ), (if p = r then x else 0) = dl p r * x := by simp [dl]
  rw [CK, CF_val H id (fun b I J => TS t (bst b + I) J) rfl_id hp hq hr hs, id, show shiftK (GB 0 t) (GB 1 t) (GB 2 t) (gcc t) p q r s + -0.0000000001 * (dl p r * dl q s) = SH t p q r s by
    simp only [SH, shiftK, ite_and, i, kd_eq, d p r, d q s]; /-> ⊢ GB 0 t p r * dl q s + dl p r * GB 0 t q s + GB 1 t p r * (dl q 0 * dl q s) + dl p 0 * dl p r * GB 1 t q s + GB 2 t p s * (dl q 0 * dl r 0) + dl p 0 * dl s 0 * GB 2 t r q + gcc t * (dl p r * dl q s) + -1e-10 * (dl p r * dl q s) = dl q s * (GB 0 t p r + GB 1 t p r * dl q 0) + dl p r * (GB 0 t q s + GB 1 t q s * dl p 0 + (gcc t - 1e-10) * dl q s) + dl q 0 * (dl r 0 * GB 2 t p s) + dl p 0 * (dl s 0 * GB 2 t r q) -/ ring]
  --> ⊢ |SH t p q r s - if mq r + mq s = mq p + mq q then ∑ c ∈ range 4, if sn p q c = 1 ∨ sn r s c = 1 then 0 else if sn p q c = sn r s c then TS t (bst (bk (mq p + mq q) c) + pid p q) (pid r s) else -TS t (bst (bk (mq p + mq q) c) + pid p q) (pid r s) else 0| ≤ 1e-15
  split_ifs with h
  --> h : mq r + mq s = mq p + mq q  ⊢ |SH t p q r s - …| ≤ 1e-15
  · obtain ⟨a, b, c, d, e⟩ | k := (H.f_sh p hp q hq r hr s hs).resolve_left (not_not.2 h.symm); swap; /-> k : ∀ t < 6, |SH t p q r s - ∑ c ∈ range 4, ckS t p q r s c| ≤ 1e-15 -/ exact k t ht
    --> a : p ≠ r;  b : q ≠ s;  c : p ≠ s;  d : q ≠ r
    --> e : (∑ c ∈ range 4, if sn p q c = 1 ∨ sn r s c = 1 ∨ NE (bst (bk (mq p + mq q) c) + pid p q) (pid r s) = 0 then 0 else 1) = 0
    rw [sum_eq_zero fun c hc => by rcases of_not_not fun k => one_ne_zero ((if_neg k).symm.trans (sum_eq_zero_iff.1 e c hc)) with k | k | k <;> simp [TS, k], SH, if_neg b, if_neg a, if_neg (by omega), if_neg (by omega)]; /-> ⊢ |0 + 0 + 0 + 0 - 0| ≤ 1e-15 -/ norm_num
  --> h : ¬mq r + mq s = mq p + mq q  ⊢ |SH t p q r s - 0| ≤ 1e-15
  · have z : ∀ w p q, mq p ≠ mq q → GB w t p q = 0 := fun w p q k => if_neg k
    rw [SH, ite_eq_right_iff.2, ite_eq_right_iff.2, ite_eq_right_iff.2, ite_eq_right_iff.2]
    --> ⊢ |0 + 0 + 0 + 0 - 0| ≤ 1e-15
    · norm_num
    --> ⊢ p = 0 ∧ s = 0 → GB 2 t r q = 0
    · rintro ⟨rfl, rfl⟩; /-> hp hs : 0 < NO;  h : ¬mq r + mq 0 = mq 0 + mq q -/ exact z _ _ _ (by omega)
    --> ⊢ q = 0 ∧ r = 0 → GB 2 t p s = 0
    · rintro ⟨rfl, rfl⟩; /-> hq hr : 0 < NO;  h : ¬mq 0 + mq s = mq p + mq 0 -/ exact z _ _ _ (by omega)
    --> ⊢ p = r → GB 0 t q s + GB 1 t q s * kd p 0 + (gcc t - 1e-10) * kd q s = 0
    · rintro rfl; /-> hr : p < NO;  h : ¬mq p + mq s = mq p + mq q -/ simp [z _ q s (by omega), kd, show q ≠ s by rintro rfl; /-> hs : q < NO;  h : ¬mq p + mq q = mq p + mq q  ⊢ False -/ exact h rfl]
    --> ⊢ q = s → GB 0 t p r + GB 1 t p r * kd q 0 = 0
    · rintro rfl; /-> hs : q < NO;  h : ¬mq r + mq q = mq p + mq q -/ simp [z _ p r (by omega)]
theorem gap_final {w} (hw : w < 2) {n} (l : NO ≤ n) {σ : ℝ} (hσ : σ ^ 2 = 1) {x : C4} (sx : Sym (σ : ℂ) x) : ALP w * xC n x - BET w * sC n x ≤ gC NO n WK fma (-4 * CE - EN) x := by
  have := fun x sx => gap (W := WK) (F := fma) (c0 := CZ) (α := ALP w) (β := BET w) H.f_basic.1 l (fun t => GB 0 (gk w t)) (fun t => GB 1 (gk w t)) (fun t => GB 2 (gk w t)) (fun t => gcc (gk w t)) gnu GAd GTd H.f_neg.1 H.f_neg.2.1 (fun p a q b => ⟨(H.f_neg.2.2 p a q b).1, (H.f_neg.2.2 p a q b).2.1⟩) (fun t0 ht y an => by
    --> sx✝ : Sym (↑σ) x✝;  x : R4;  sx : Sym σ x;  t0 : ℕ;  ht : t0 < 4;  y : R2
    --> an : t0 = 3 → ∀ (p q : ℕ), y q p = -y p q
    --> ⊢ 0 ≤ q2 NO WK y + dl t0 0 * (Lz NO GAd GTd y + Lz NO GAd GTd fun p q => y q p) ^ 2 / 2 + q2 NO (shiftK (GB 0 (gk w t0)) (GB 1 (gk w t0)) (GB 2 (gk w t0)) (gcc (gk w t0))) y
    obtain ⟨t, e, ht, t4, t3, d⟩ : ∃ t, gk w t0 = t ∧ t < 6 ∧ ¬4 ≤ t ∧ (t = 3 → t0 = 3) ∧ (t0 = 0 ↔ t = 0) := ⟨t0, rfl, by omega, by omega, id, Iff.rfl⟩
    rw [show dl t0 0 = dl t 0 from if_congr d rfl rfl]; simp only [e]
    --> ⊢ 0 ≤ q2 NO WK y + dl t 0 * … / 2 + q2 NO (shiftK (GB 0 t) (GB 1 t) (GB 2 t) (gcc t)) y
    replace an := fun k => an (t3 k)
    --> an : t = 3 → ∀ (p q : ℕ), y q p = -y p q
    refine le_trans ?_ (add_le_add le_rfl (shift_le H (by omega) y))
    --> ⊢ 0 ≤ … + q2 NO (CK fun b I J => TS t (bst b + I) J) y
    have e : Lz NO GAd GTd y + (Lz NO GAd GTd fun p q => y q p) = ∑ I ∈ range (sN (8 * MO)), GUc I * red NO (be id) y (8 * MO) I := by
      trans s2 NO fun p q => GU p q * y p q
      --> ⊢ (Lz NO GAd GTd y + Lz NO GAd GTd fun p q => y q p) = s2 NO fun p q => GU p q * y p q
      · refine (congrArg₂ (· + ·) ((s3_12 ..).trans (s3_01 ..)) (s3_12 ..)).trans ?_; simp only [GU]; sums; under; /-> sx✝ : Sym (↑σ) x✝⁶;  x✝⁴ : x✝⁵ ∈ range NO;  x✝² : x✝³ ∈ range NO;  x✝ : x✝¹ ∈ range NO  ⊢ GTd x✝¹ x✝³ * GAd x✝¹ x✝⁵ * y x✝⁵ x✝³ + GTd x✝¹ x✝⁵ * GAd x✝¹ x✝³ * y x✝⁵ x✝³ = (GTd x✝¹ x✝³ * GAd x✝¹ x✝⁵ + GTd x✝¹ x✝⁵ * GAd x✝¹ x✝³) * y x✝⁵ x✝³ -/ ring
      --> ⊢ (s2 NO fun p q => GU p q * y p q) = ∑ I ∈ range (sN (8 * MO)), GUc I * red NO (be id) y (8 * MO) I
      simp only [red, ← s2_mul, ← s2_sum]; refine s2_cg fun p a q b => ?_
      --> p : ℕ;  a : p < NO;  q : ℕ;  b : q < NO
      --> ⊢ GU p q * y p q = ∑ i ∈ range (sN (8 * MO)), GUc i * (be id (8 * MO) i p q * y p q)
      simp only [(H.f_neg.2.2 p a q b).2.2, sN, sb, be, be0, id, show 8 * MO / 4 = 2 * MO by omega, show 8 * MO % 4 = 0 by omega, show bk (2 * MO) 0 = 0 by simp [bk, dif]]
      --> ⊢ (if mq p + mq q = 2 * MO ∧ pid p q < bcn 0 then GUc (pid p q) * sg p q 0 else 0) * y p q = ∑ x ∈ range (bcn 0), GUc x * ((if mq p + mq q = 2 * MO then if pid p q = x then sg p q 0 else 0 else 0) * y p q)
      by_cases k : mq p + mq q = 2 * MO <;> simp [k, mul_assoc]
    rw [e, ← (sum_ite_eq_of_mem' (range NS) (8 * MO) (fun u => dl t 0 * (∑ I ∈ range (sN u), GUc I * red NO (be id) y u I) ^ 2 / 2) (by simp [NS]; /-> ⊢ 8 * MO < 4 * (4 * MO + 1) -/ omega))]
    --> ⊢ 0 ≤ (q2 NO WK y + ∑ x ∈ range NS, if x = 8 * MO then dl t 0 * (∑ I ∈ range (sN x), GUc I * red NO (be id) y x I) ^ 2 / 2 else 0) + …
    rw [WK, CK, CK, q2_CF, q2_CF, ← sum_add_distrib, ← sum_add_distrib]; refine sum_nonneg fun u hu => ?_
    --> u : ℕ;  hu : u ∈ range NS
    --> ⊢ 0 ≤ (q1 (sN u) (WT (sb u)) (red NO (be id) y u) + if u = 8 * MO then dl t 0 * (∑ I ∈ range (sN u), GUc I * red NO (be id) y u I) ^ 2 / 2 else 0) + q1 (sN u) (fun I J => TS t (bst (sb u) + I) J) (red NO (be id) y u)
    have b := sb_lt (mem_range.1 hu)
    --> b : sb u < NBK ∧ sb u % 4 = u % 4 ∧ u / 4 ≤ 4 * MO ∧ sb u / 4 = dif (u / 4) (2 * MO)
    have k := H.f_gap (6 * sb u + t) (by omega)
    --> k : 4 ≤ (6 * sb u + t) % 6 ∨ (6 * sb u + t) % 6 = 3 ∧ (6 * sb u + t) / 6 % 4 < 2 ∨ psd (bcn ((6 * sb u + t) / 6)) fun I J => gapB ((6 * sb u + t) % 6) ((6 * sb u + t) / 6) I J
    rw [show (6 * sb u + t) % 6 = t by omega, show (6 * sb u + t) / 6 = sb u by omega] at k
    --> k : 4 ≤ t ∨ t = 3 ∧ sb u % 4 < 2 ∨ psd (bcn (sb u)) fun I J => gapB t (sb u) I J
    rcases k.resolve_left t4 with k | k
    --> k : t = 3 ∧ sb u % 4 < 2
    · have : ∀ I, red NO (be id) y u I = 0 := fun I => by
        --> I : ℕ  ⊢ red NO (be id) y u I = 0
        have r := red_T H (t := u) I y
        --> r : red NO (be id) (fun p q => y q p) u I = (if u % 4 < 2 then 1 else -1) * red NO (be id) y u I
        rw [if_pos (by omega), show (fun p q => y q p) = fun p q => -y p q from funext₂ (an k.1)] at r
        --> r : red NO (be id) (fun p q => -y p q) u I = 1 * red NO (be id) y u I
        simp only [red, s2, mul_neg, sum_neg_distrib] at r ⊢; /-> r : -∑ x ∈ range NO, ∑ x_1 ∈ range NO, be id u I x x_1 * y x x_1 = 1 * ∑ x ∈ range NO, ∑ x_1 ∈ range NO, be id u I x x_1 * y x x_1  ⊢ ∑ x ∈ range NO, ∑ x_1 ∈ range NO, be id u I x x_1 * y x x_1 = 0 -/ linarith only [r]
      simp [q1, s2, this]
    --> k : psd (bcn (sb u)) fun I J => gapB t (sb u) I J
    refine (k (red NO (be id) y u)).trans (le_of_eq ?_)
    --> ⊢ ∑ i ∈ range (bcn (sb u)), ∑ j ∈ range (bcn (sb u)), red NO (be id) y u i * (fun I J => gapB t (sb u) I J) i j * red NO (be id) y u j = …
    simp only [gapB, show sb u = 0 ↔ u = 8 * MO by unfold sb bk dif; omega, dl, q1, sq, sum_mul_sum, sN]
    by_cases a : t = 0 <;> by_cases c : u = 8 * MO <;> simp only [a, c, and_true, and_false, if_true, if_false, zero_mul, zero_div, add_zero] <;> sums <;> under <;> ring) (fun t h p q => by simp [GB, show gk w t ≠ 1 from h])
    (fun t ht y => by rw [← q1_dl, ← q1_mul, ← q1_add]; exact (H.f_gb w hw t ht).2 y) (fun t ht => (H.f_gb w hw t ht).1) (H.f_grem w hw) hσ (x := x) sx
  --> this : ∀ (x : R4), Sym σ x → ALP w * nexc n x - BET w * nsing n x ≤ gform NO n WK fma CZ x
  unfold xC sC gC; rw [← CZ]; /-> ⊢ ALP w * (nexc n (rE x) + nexc n (iM x)) - BET w * (nsing n (rE x) + nsing n (iM x)) ≤ gform NO n WK fma CZ (rE x) + gform NO n WK fma CZ (iM x) -/ linarith only [this _ sx.re, this _ sx.im]

theorem v_final {e : HB} (he : ∀ p < NO, e p = L2 (ch p)) : VData e NO 7 WK yy GAM := by
  intro d ξ
  --> d : ↥(H2 X2);  ξ : ℕ → ℝ
  --> ⊢ ∃ t, qc NO WK (cf e d) + 2 * ∑ j ∈ range 7, ξ j * (inner ℂ (L2 (yy j)) d).re - q1 7 GAM ξ ≤ 2 * (inner ℂ (L2 t) d).re - Rq t
  let w : R2 → R2 := fun x p q => s2 NO fun r s => WK p q r s * x r s
  have wr : ∀ x, q2 NO (ERI 1) (w x) + 0.0000001 * s2 NO (fun p q => w x p q ^ 2) ≤ q2 NO WK x := fun x => by
    --> x : R2  ⊢ (q2 NO (ERI 1) (w x) + 1e-7 * s2 NO fun p q => w x p q ^ 2) ≤ q2 NO WK x
    refine le_trans (le_of_eq (by norm_num [tau])) ((ker_le H (k := 1) (by omega) (w x)).trans ?_)
    --> ⊢ q2 NO (CK fun b I J => TK 1 (bst b + I) J) (w x) ≤ q2 NO WK x
    rw [q2_WK H, CK, q2_CF]; refine sum_le_sum fun t ht => ?_
    --> t : ℕ;  ht : t ∈ range NS
    --> ⊢ q1 (sN t) (fun I J => TK 1 (bst (sb t) + I) J) (red NO (be id) (w x) t) ≤ n1 (rk (sb t)) (yvc t x)
    rw [mem_range] at ht
    --> ht : t < NS
    have b := (sb_lt ht).1
    --> b : sb t < NBK
    have r : ∀ I < sN t, red NO (be id) (w x) t I = ∑ k ∈ range (rk (sb t)), yvc t x k * MY (kst (sb t) + k) I := fun I hI => by
      --> I : ℕ;  hI : I < sN t
      --> ⊢ red NO (be id) (w x) t I = ∑ k ∈ range (rk (sb t)), yvc t x k * MY (kst (sb t) + k) I
      simp only [w, WK, CK, CF_apply]; rw [(cls H rfl_id).red _ ht hI, WT_red H ht x hI, mul_sum]; refine sr_cg fun k hk => ?_
      --> k : ℕ;  hk : k < rk (sb t)
      --> ⊢ mu t I * (yv (sb t) k I * yvc t x k) = yvc t x k * MY (kst (sb t) + k) I
      simp only [MY, H.f_kb _ b k hk, show I < bcn (sb t) from hI, if_true, Nat.add_sub_cancel_left, mu]; /-> ⊢ ↑(mult (bst (sb t) + I)) * (yv (sb t) k I * yvc t x k) = yvc t x k * (↑(mult (bst (sb t) + I)) * yv (sb t) k I) -/ ring
    have g : 0 ≤ q1 _ _ _ := H.f_gram _ b (yvc t x)
    --> g : 0 ≤ q1 (rk (sb t)) (fun k n => kd k n - ∑ I ∈ range (bcn (sb t)), MY (kst (sb t) + k) I * RY (bst (sb t) + I) n) (yvc t x)
    rw [q1_sub, kd_eq, q1_dl, sub_nonneg] at g; refine le_trans (le_of_eq ?_) g
    --> g : q1 (rk (sb t)) (fun k n => …) (yvc t x) ≤ n1 (rk (sb t)) (yvc t x)
    --> ⊢ … = q1 (rk (sb t)) (fun k n => ∑ I ∈ range (bcn (sb t)), MY (kst (sb t) + k) I * RY (bst (sb t) + I) n) (yvc t x)
    trans ∑ k ∈ range (rk (sb t)), ∑ n ∈ range (rk (sb t)), s2 (sN t) fun I J => yvc t x k * MY (kst (sb t) + k) I * TK 1 (bst (sb t) + I) J * (yvc t x n * MY (kst (sb t) + n) J)
    --> ⊢ … = ∑ k ∈ range (rk (sb t)), ∑ n ∈ range (rk (sb t)), s2 (sN t) fun I J => yvc t x k * MY (kst (sb t) + k) I * TK 1 (bst (sb t) + I) J * (yvc t x n * MY (kst (sb t) + n) J)
    · simp only [← s2_sum]; /-> ⊢ … = s2 (sN t) fun p q => ∑ i ∈ range (rk (sb t)), ∑ i_1 ∈ range (rk (sb t)), yvc t x i * MY (kst (sb t) + i) p * TK 1 (bst (sb t) + p) q * (yvc t x i_1 * MY (kst (sb t) + i_1) q) -/ exact s2_cg fun I a J b => by rw [r I a, r J b, sum_mul, sum_mul_sum]
    --> ⊢ (∑ k ∈ range (rk (sb t)), ∑ n ∈ range (rk (sb t)), s2 (sN t) fun I J => yvc t x k * MY (kst (sb t) + k) I * TK 1 (bst (sb t) + I) J * (yvc t x n * MY (kst (sb t) + n) J)) = …
    · refine s2_cg fun k _ n hn => ?_; rw [mul_sum, sum_mul]; refine sr_cg fun I hI => ?_
      --> k : ℕ;  x✝ : k < rk (sb t);  n : ℕ;  hn : n < rk (sb t);  I : ℕ;  hI : I < sN t
      --> ⊢ ∑ q ∈ range (sN t), (fun I J => …) I q = yvc t x k * (MY (kst (sb t) + k) I * RY (bst (sb t) + I) n) * yvc t x n
      simp only [RY, H.f_rb _ b I hI, hn, if_true, sN]; sums; under; /-> x✝ : x✝¹ ∈ range (bcn (sb t))  ⊢ yvc t x k * MY (kst (sb t) + k) I * TK 1 (bst (sb t) + I) x✝¹ * (yvc t x n * MY (kst (sb t) + n) x✝¹) = yvc t x k * (MY (kst (sb t) + k) I * (TK 1 (bst (sb t) + I) x✝¹ * MY (kst (sb t) + n) x✝¹)) * yvc t x n -/ ring
  have ww : ∀ x, s2 NO (fun p q => w x p q * x p q) = q2 NO WK x := fun x => (q2_eq ..).symm
  clear_value w
  obtain ⟨a, ha⟩ : ∃ a : R2, ∀ p q, (cf e d p q).re = a p q := ⟨_, fun _ _ => rfl⟩
  obtain ⟨b, hb⟩ : ∃ a : R2, ∀ p q, (cf e d p q).im = a p q := ⟨_, fun _ _ => rfl⟩
  refine ⟨gem ch NO (w a) + ∑ j ∈ range 7, (ξ j : ℂ) • yy j + Complex.I • gem ch NO (w b), ?_⟩
  --> ⊢ … ≤ 2 * (inner ℂ (L2 (gem ch NO (w a) + ∑ j ∈ range 7, ↑(ξ j) • yy j + Complex.I • gem ch NO (w b))) d).re - Rq (gem ch NO (w a) + ∑ j ∈ range 7, ↑(ξ j) • yy j + Complex.I • gem ch NO (w b))
  have k1 : ∀ j < 7, ekr j = 1 := fun j h => if_pos h
  have gy := fun x => ((rb_KF 1).r (gem ch NO x)).sum (n := 7) (x := yy) (fun j h => k1 j h ▸ gem_yy H (by omega) x) ξ
  --> gy : ∀ (x : R2), KF 1 (gem ch NO x) (∑ i ∈ range 7, ↑(ξ i) • yy i) = ↑(∑ i ∈ range 7, ξ i * s2 NO fun p q => x p q * BR i p q)
  have y2 := (rb_KF 1).sum (n := 7) (k := 7) (x := yy) (y := yy) (v := GR) (fun i a j b => k1 j b ▸ yy_yy H (by omega) (by omega) (by rw [k1 i a, k1 j b])) ξ ξ
  --> y2 : KF 1 (∑ i ∈ range 7, ↑(ξ i) • yy i) (∑ j ∈ range 7, ↑(ξ j) • yy j) = ↑(∑ i ∈ range 7, ξ i * ∑ j ∈ range 7, ξ j * GR i j)
  have ig : ∀ x, inner ℂ (L2 (gem ch NO x)) d = s2 NO fun p q => x p q * cf e d p q := fun x => by
    --> x : R2  ⊢ inner ℂ (L2 (gem ch NO x)) d = s2 NO fun p q => ↑(x p q) * cf e d p q
    simp only [gem, s2, map_sum, sum_inner]; /-> ⊢ ∑ x_1 ∈ range NO, ∑ i ∈ range NO, inner ℂ (L2 (↑(x x_1 i) • tp (ch x_1) (ch i))) d = ∑ x_1 ∈ range NO, ∑ x_2 ∈ range NO, ↑(x x_1 x_2) * cf e d x_1 x_2 -/ exact s2_cg fun p a q b => by rw [map_smul, inner_smul_left, Complex.conj_ofReal, L2_tp, cf, he p a, he q b]
  have i1 : (inner ℂ (L2 (gem ch NO (w a) + ∑ j ∈ range 7, (ξ j : ℂ) • yy j + Complex.I • gem ch NO (w b))) d).re = q2 NO WK a + ∑ j ∈ range 7, ξ j * (inner ℂ (L2 (yy j)) d).re + q2 NO WK b := by
    simp only [map_add, map_sum, map_smul, inner_add_left, sum_inner, inner_smul_left, ig, ← ww]; /-> ⊢ ((s2 NO fun p q => ↑(w a p q) * cf e d p q) + ∑ x ∈ range 7, (starRingEnd ℂ) ↑(ξ x) * inner ℂ (L2 (yy x)) d + (starRingEnd ℂ) Complex.I * s2 NO fun p q => ↑(w b p q) * cf e d p q).re = (s2 NO fun p q => w a p q * a p q) + … + s2 NO fun p q => w b p q * b p q -/ simp [s2, ha, hb]
  have cr : 2 * ∑ j ∈ range 7, ξ j * s2 NO (fun p q => w a p q * BR j p q) ≤ 0.0000001 * s2 NO (fun p q => w a p q ^ 2) + 0.000000001 * n1 7 ξ := by
    rw [mul_sum]; refine (sum_le_sum (g := fun j => 0.0000001 / 7 * s2 NO (fun p q => w a p q ^ 2) + 0.000000001 * ξ j ^ 2) fun j hj => ?_).trans (le_of_eq ?_)
    swap; simp only [sum_add_distrib, sum_const, card_range, nsmul_eq_mul, n1, ← mul_sum]; push_cast; /-> ⊢ 7 * (1e-7 / 7 * s2 NO fun p q => w a p q ^ 2) + 1e-9 * ∑ i ∈ range 7, ξ i ^ 2 = … + 1e-9 * ∑ i ∈ range 7, ξ i ^ 2 -/ ring
    --> j : ℕ;  hj : j ∈ range 7
    --> ⊢ 2 * (ξ j * s2 NO fun p q => w a p q * BR j p q) ≤ (1e-7 / 7 * s2 NO fun p q => w a p q ^ 2) + 1e-9 * ξ j ^ 2
    rw [← s2_mul, ← s2_mul]; refine (s2_le (g := fun p q => 0.0000001 / 7 * w a p q ^ 2 + 7e-15 * ξ j ^ 2) fun p hp q hq => ?_).trans ?_
    --> p : ℕ;  hp : p < NO;  q : ℕ;  hq : q < NO
    --> ⊢ 2 * (ξ j * (w a p q * BR j p q)) ≤ 1e-7 / 7 * w a p q ^ 2 + 7e-15 * ξ j ^ 2
    · have := mul_le_mul_of_nonneg_left (pow_le_pow_left₀ (abs_nonneg _) (H.f_br j (mem_range.1 hj) p hp q hq) 2) (sq_nonneg (ξ j))
      --> this : ξ j ^ 2 * |BR j p q| ^ 2 ≤ ξ j ^ 2 * 1e-11 ^ 2
      rw [sq_abs] at this; /-> this : ξ j ^ 2 * BR j p q ^ 2 ≤ ξ j ^ 2 * 1e-11 ^ 2 -/ linarith only [this, sq_nonneg (w a p q - 70000000 * ξ j * BR j p q)]
    --> ⊢ (s2 NO fun p q => 1e-7 / 7 * w a p q ^ 2 + 7e-15 * ξ j ^ 2) ≤ …
    · have : (NO : ℝ) * NO ≤ 200 * 200 := by exact_mod_cast Nat.mul_le_mul H.f_basic.2.2.1 H.f_basic.2.2.1
      rw [s2_add, s2_mul]; simp only [s2, sum_const, card_range, nsmul_eq_mul]; /-> ⊢ 1e-7 / 7 * ∑ x ∈ range NO, ∑ x_1 ∈ range NO, w a x x_1 ^ 2 + ↑NO * (↑NO * (7e-15 * ξ j ^ 2)) ≤ 1e-7 / 7 * ∑ x ∈ range NO, ∑ x_1 ∈ range NO, w a x x_1 ^ 2 + 1e-9 * ξ j ^ 2 -/ linarith only [mul_le_mul_of_nonneg_right this (sq_nonneg (ξ j)), sq_nonneg (ξ j)]
  have G : q1 7 GAM ξ = q1 7 GR ξ + 0.000000001 * n1 7 ξ := by rw [← q1_dl, ← q1_mul, ← q1_add]; /-> ⊢ q1 7 GAM ξ = q1 7 (fun p q => GR p q + 1e-9 * dl p q) ξ -/ rfl
  rw [i1, Rq_KF, qc, G]; simp only [ha, hb]
  --> ⊢ ((q2 NO WK fun p q => a p q) + q2 NO WK fun p q => b p q) + … - (q1 7 GR ξ + 1e-9 * n1 7 ξ) ≤ 2 * (q2 NO WK a + ∑ j ∈ range 7, ξ j * (inner ℂ (L2 (yy j)) d).re + q2 NO WK b) - (KF 1 … …).re
  generalize ∑ j ∈ range 7, (ξ j : ℂ) • yy j = y at gy y2
  --> y : S2
  --> gy : ∀ (x : R2), KF 1 (gem ch NO x) y = ↑(∑ i ∈ range 7, ξ i * s2 NO fun p q => x p q * BR i p q)
  --> y2 : KF 1 y y = ↑(∑ i ∈ range 7, ξ i * ∑ j ∈ range 7, ξ j * GR i j)
  --> ⊢ … ≤ … - (KF 1 (gem ch NO (w a) + y + Complex.I • gem ch NO (w b)) (gem ch NO (w a) + y + Complex.I • gem ch NO (w b))).re
  have ex : ∀ f g, KF 1 (f + Complex.I • g) (f + Complex.I • g) = KF 1 f f + Complex.I * (KF 1 f g - KF 1 g f) + KF 1 g g := fun f g => by
    --> f g : S2
    --> ⊢ KF 1 (f + Complex.I • g) (f + Complex.I • g) = KF 1 f f + Complex.I * (KF 1 f g - KF 1 g f) + KF 1 g g
    simp only [KF, ← (tmp_ker2 1).form_apply, map_add, map_smulₛₗ, LinearMap.add_apply, LinearMap.smul_apply, Complex.conj_I, RingHom.id_apply, smul_eq_mul]; ring_nf; simp only [Complex.I_sq]; /-> ⊢ (⋯.form f) f - Complex.I * (⋯.form g) f + Complex.I * (⋯.form f) g - -1 * (⋯.form g) g = (⋯.form f) f - Complex.I * (⋯.form g) f + Complex.I * (⋯.form f) g + (⋯.form g) g -/ ring
  simp only [mul_comm (ξ _) (GR _ _), q1_eq] at y2
  --> y2 : KF 1 y y = ↑(q1 7 GR ξ)
  rw [ex]; simp only [((rb_KF 1).l _).add, ((rb_KF 1).r _).add, gem_gem H, gy, KF_flip (gy _), y2]
  simp only [← Complex.ofReal_add, ← Complex.ofReal_sub, Complex.add_re, Complex.I_mul_re, Complex.ofReal_re, Complex.ofReal_im, ← q2.eq_1]
  --> ⊢ … ≤ … - ((q2 NO (ERI 1) (w a) + ∑ i ∈ range 7, ξ i * s2 NO fun p q => w a p q * BR i p q) + ((∑ i ∈ range 7, ξ i * s2 NO fun p q => w a p q * BR i p q) + q1 7 GR ξ) + -0 + q2 NO (ERI 1) (w b))
  linarith only [wr a, wr b, cr, s2_pos (n := NO) fun p q => sq_nonneg (w b p q)]

def Zt (t : ℕ) : R4 := fun p q r s => if p < NO ∧ q < NO ∧ r < NO ∧ s < NO ∧ mq p + mq q + mq r + mq s = 4 * MO then ten t p q r s else 0
def zc (N : ℕ → ℕ → ℕ) (b I J : ℕ) : ℝ := (N (bst b + I) J - 34300000) * ZU
omit H in
lemma Zt_supp (t) : Supp NO (Zt t) := fun p q r s h => if_neg (by omega)
omit H in
lemma Zt_val (t) {p q r s} (hp : p < NO) (hq : q < NO) (hr : r < NO) (hs : s < NO) : Zt t p q r s = if mq p + mq q + mq r + mq s = 4 * MO then ten t p q r s else 0 := by
  simp only [Zt, hp, hq, hr, hs, true_and]
lemma Zt_sym {t} (ht : t < 3) : Sym 1 (Zt t) ∧ ∀ p q r s, Zt t p q r s = Zt t p r q s - Zt t p s q r := by
  have k : ∀ p q r s, Zt t q p r s = -Zt t p q r s ∧ Zt t r s p q = Zt t p q r s ∧ Zt t p q r s = Zt t p r q s - Zt t q r p s := fun p q r s => by
    --> p q r s : ℕ
    --> ⊢ Zt t q p r s = -Zt t p q r s ∧ Zt t r s p q = Zt t p q r s ∧ Zt t p q r s = Zt t p r q s - Zt t q r p s
    by_cases h : p < NO ∧ q < NO ∧ r < NO ∧ s < NO ∧ mq p + mq q + mq r + mq s = 4 * MO
    --> h : p < NO ∧ q < NO ∧ r < NO ∧ s < NO ∧ mq p + mq q + mq r + mq s = 4 * MO
    · obtain ⟨a, b, c, -⟩ := (H.f_nd t ht q h.2.1 r h.2.2.1 s h.2.2.2.1 p h.1).resolve_left (by omega)
      --> a : ND t q r s (rq p) + ND t p r s (rq q) = UZ;  b : ND t s p q (rq r) = ND t q r s (rq p)
      --> c : ND t q r s (rq p) + ND t r p s (rq q) = ND t r q s (rq p) + 34300000
      simp (disch := omega) only [Zt, if_pos, ten]; rw [UZ] at a; rify at a b c
      --> a : ↑(ND t q r s (rq p)) + ↑(ND t p r s (rq q)) = 68600000
      --> b : ↑(ND t s p q (rq r)) = ↑(ND t q r s (rq p))
      --> c : ↑(ND t q r s (rq p)) + ↑(ND t r p s (rq q)) = ↑(ND t r q s (rq p)) + 34300000
      --> ⊢ (↑(ND t p r s (rq q)) - 34300000) * ZU = -((↑(ND t q r s (rq p)) - 34300000) * ZU) ∧ (↑(ND t s p q (rq r)) - 34300000) * ZU = (↑(ND t q r s (rq p)) - 34300000) * ZU ∧ (↑(ND t q r s (rq p)) - 34300000) * ZU = (↑(ND t r q s (rq p)) - 34300000) * ZU - (↑(ND t r p s (rq q)) - 34300000) * ZU
      exact ⟨by linear_combination ZU * a, by rw [b], by linear_combination ZU * c⟩
    --> h : ¬(p < NO ∧ q < NO ∧ r < NO ∧ s < NO ∧ mq p + mq q + mq r + mq s = 4 * MO)
    · simp (disch := omega) only [Zt, if_neg]; /-> ⊢ 0 = -0 ∧ True ∧ 0 = 0 - 0 -/ simp
  exact ⟨⟨fun p q r s => (k ..).1, fun p q r s => by rw [(k s r p q).2.1, (k ..).1, (k ..).2.1], fun p q r s => by rw [(k ..).2.1, one_mul]⟩, fun p q r s => by rw [(k p q r s).2.2, (k q r p s).2.1]⟩
lemma Zt_CT {t} (ht : t < 3) {p q r s} (hp : p < NO) (hq : q < NO) (hr : r < NO) (hs : s < NO) : Zt t p q r s = CT (zc (NZ t)) p r q s := by
  have m1 := mq_le H hp; have m2 := mq_le H hr
  --> m1 : mq p ≤ 2 * MO;  m2 : mq r ≤ 2 * MO
  rw [Zt_val t hp hq hr hs, CT, CF_val H rf _ rfl_rf hp hr hq hs]; refine ite_congr (by unfold rf; ext; omega) (fun h => ?_) fun _ => rfl
  --> h : mq q + mq s = rf (mq p + mq r)
  --> ⊢ ten t p q r s = ∑ c ∈ range 4, if sn p r c = 1 ∨ sn q s c = 1 then 0 else if sn p r c = sn q s c then zc (NZ t) (bk (mq p + mq r) c) (pid p r) (pid q s) else -zc (NZ t) (bk (mq p + mq r) c) (pid p r) (pid q s)
  obtain ⟨-, -, -, a⟩ := (H.f_nd t ht q hq r hr s hs p hp).resolve_left (by unfold rf at h; /-> h : mq q + mq s = 4 * MO - (mq p + mq r)  ⊢ ¬mq p + mq q + mq r + mq s ≠ 4 * MO -/ omega)
  --> a : ND t q r s (rq p) + 102900000 = ∑ c ∈ range 4, czN t p r q s c
  rify at a
  --> a : ↑(ND t q r s (rq p)) + 102900000 = ∑ x ∈ range 4, ↑(czN t p r q s x)
  trans ∑ c ∈ range 4, ((czN t p r q s c : ℝ) - 34300000) * ZU
  --> ⊢ ten t p q r s = ∑ c ∈ range 4, (↑(czN t p r q s c) - 34300000) * ZU
  · rw [← sum_mul, sum_sub_distrib, ← a, ten]; simp only [sum_const, card_range, nsmul_eq_mul]; push_cast; /-> ⊢ (↑(ND t q r s (rq p)) - 34300000) * ZU = (↑(ND t q r s (rq p)) + 102900000 - 4 * 34300000) * ZU -/ ring
  --> ⊢ ∑ c ∈ range 4, (↑(czN t p r q s c) - 34300000) * ZU = …
  refine sr_cg fun c _ => ?_
  --> c : ℕ;  x✝ : c < 4
  --> ⊢ (↑(czN t p r q s c) - 34300000) * ZU = if sn p r c = 1 ∨ sn q s c = 1 then 0 else if sn p r c = sn q s c then zc (NZ t) (bk (mq p + mq r) c) (pid p r) (pid q s) else -zc (NZ t) (bk (mq p + mq r) c) (pid p r) (pid q s)
  unfold czN zc; split_ifs
  --> h✝ : sn p r c = 1 ∨ sn q s c = 1  ⊢ (↑34300000 - 34300000) * ZU = 0
  · simp
  --> h✝¹ : ¬(sn p r c = 1 ∨ sn q s c = 1);  h✝ : sn p r c = sn q s c
  --> ⊢ (↑(NZ t (bst (bk (mq p + mq r) c) + pid p r) (pid q s)) - 34300000) * ZU = (↑(NZ t (bst (bk (mq p + mq r) c) + pid p r) (pid q s)) - 34300000) * ZU
  · rfl
  --> h✝¹ : ¬(sn p r c = 1 ∨ sn q s c = 1);  h✝ : ¬sn p r c = sn q s c
  --> ⊢ (↑(UZ - NZ t (bst (bk (mq p + mq r) c) + pid p r) (pid q s)) - 34300000) * ZU = -((↑(NZ t (bst (bk (mq p + mq r) c) + pid p r) (pid q s)) - 34300000) * ZU)
  · rw [Nat.cast_sub (NZ_le ..), UZ]; push_cast; /-> ⊢ (68600000 - … - 34300000) * ZU = -((↑(NZ t (bst (bk (mq p + mq r) c) + pid p r) (pid q s)) - 34300000) * ZU) -/ ring
lemma Xt_CT {t} (ht : t < 3) {p q r s} (hp : p < NO) (hq : q < NO) (hr : r < NO) (hs : s < NO) : 2 * Zt 2 p q r s - Zt t p q r s = CT (zc (NX t)) p r q s := by
  rw [Zt_CT H ht hp hq hr hs, Zt_CT H (by omega) hp hq hr hs]; simp only [CT, CF, vec]; sums
  --> ⊢ ∑ x ∈ range NS, ∑ x_1 ∈ range (sN x), ∑ x_2 ∈ range (sN x), (2 * (zc (NZ 2) (sb x) x_1 x_2 * be rf x x_2 q s * be id x x_1 p r) - zc (NZ t) (sb x) x_1 x_2 * be rf x x_2 q s * be id x x_1 p r) = ∑ x ∈ range NS, ∑ x_1 ∈ range (sN x), ∑ i ∈ range (sN x), zc (NX t) (sb x) x_1 i * be rf x i q s * be id x x_1 p r
  refine sr_cg fun u hu => sr_cg fun I a => sr_cg fun J b => ?_
  --> u : ℕ;  hu : u < NS;  I : ℕ;  a : I < sN u;  J : ℕ;  b : J < sN u
  --> ⊢ 2 * (zc (NZ 2) (sb u) I J * be rf u J q s * be id u I p r) - zc (NZ t) (sb u) I J * be rf u J q s * be id u I p r = zc (NX t) (sb u) I J * be rf u J q s * be id u I p r
  have := (H.f_nz t ht _ (sb_lt hu).1 I a J b).2
  --> this : NX t (bst (sb u) + I) J + NZ t (bst (sb u) + I) J = 2 * NZ 2 (bst (sb u) + I) J
  rify at this; simp only [zc, eq_sub_of_add_eq this]; /-> this : ↑(NX t (bst (sb u) + I) J) + ↑(NZ t (bst (sb u) + I) J) = 2 * ↑(NZ 2 (bst (sb u) + I) J)  ⊢ 2 * ((↑(NZ 2 (bst (sb u) + I) J) - 34300000) * ZU * be rf u J q s * be id u I p r) - (↑(NZ t (bst (sb u) + I) J) - 34300000) * ZU * be rf u J q s * be id u I p r = (2 * ↑(NZ 2 (bst (sb u) + I) J) - ↑(NZ t (bst (sb u) + I) J) - 34300000) * ZU * be rf u J q s * be id u I p r -/ ring
lemma red_CT (T) {x : R2} {q s} (h : ∀ p < NO, ∀ r < NO, x p r = CT T p r q s) {t I} (a : t < NS) (b : I < sN t) :
    red NO (be id) x t I = mu t I * ∑ J ∈ range (sN t), T (sb t) I J * be rf t J q s :=
  (s2_cg fun p hp r hr => congrArg _ (h p hp r hr)).trans ((cls H rfl_id).red _ a b)
lemma ZDot_eq {t u} (a : t < 3) (b : u < 3) : dot NO (Zt t) (Zt u) = ZDot t u := by
  rw [dot, s4_12, s4_fl]
  --> ⊢ (s4 NO fun p q r s => Zt t r p s q * Zt u r p s q) = ZDot t u
  trans s2 NO fun q s => ∑ k ∈ range NS, ∑ I ∈ range (sN k), mu k I * ((∑ J ∈ range (sN k), zc (NZ t) (sb k) I J * be rf k J q s) * ∑ J ∈ range (sN k), zc (NZ u) (sb k) I J * be rf k J q s)
  --> ⊢ … = s2 NO fun q s => ∑ k ∈ range NS, ∑ I ∈ range (sN k), mu k I * ((∑ J ∈ range (sN k), zc (NZ t) (sb k) I J * be rf k J q s) * ∑ J ∈ range (sN k), zc (NZ u) (sb k) I J * be rf k J q s)
  · refine s2_cg fun q hq s hs => ((s2_cg fun p hp r hr => congrArg (· * _) (Zt_CT H a hp hq hr hs)).trans (dot_vec ..)).trans (sr_cg fun k hk => sr_cg fun I hI => ?_)
    --> q : ℕ;  hq : q < NO;  s : ℕ;  hs : s < NO;  k : ℕ;  hk : k < NS;  I : ℕ;  hI : I < sN k
    --> ⊢ (∑ J ∈ range (sN k), (fun t_1 => zc (NZ t) (sb t_1)) k I J * be rf k J q s) * red NO (be id) (fun r s_1 => Zt u r q s_1 s) k I = …
    rw [red_CT H _ (fun p hp r hr => Zt_CT H b hp hq hr hs) hk hI]; /-> ⊢ … * (mu k I * …) = mu k I * ((∑ J ∈ range (sN k), zc (NZ t) (sb k) I J * be rf k J q s) * ∑ J ∈ range (sN k), zc (NZ u) (sb k) I J * be rf k J q s) -/ ring
  --> ⊢ (s2 NO fun q s => ∑ k ∈ range NS, ∑ I ∈ range (sN k), mu k I * ((∑ J ∈ range (sN k), zc (NZ t) (sb k) I J * be rf k J q s) * ∑ J ∈ range (sN k), zc (NZ u) (sb k) I J * be rf k J q s)) = ZDot t u
  simp only [s2_sum, s2_mul]; rw [ZDot, sum_mul]; refine sr_cg fun k hk => ?_
  --> k : ℕ;  hk : k < NS
  --> ⊢ (∑ x ∈ range (sN k), mu k x * s2 NO fun p q => (∑ J ∈ range (sN k), zc (NZ t) (sb k) x J * be rf k J p q) * ∑ J ∈ range (sN k), zc (NZ u) (sb k) x J * be rf k J p q) = (∑ I ∈ range (bcn (bk (k / 4) (k % 4))), ZRow t u (bk (k / 4) (k % 4)) I) * (ZU * ZU / 2)
  rw [sum_mul]; refine sr_cg fun I hI => ?_
  --> I : ℕ;  hI : I < sN k
  --> ⊢ (mu k I * s2 NO fun p q => (∑ J ∈ range (sN k), zc (NZ t) (sb k) I J * be rf k J p q) * ∑ J ∈ range (sN k), zc (NZ u) (sb k) I J * be rf k J p q) = ZRow t u (bk (k / 4) (k % 4)) I * (ZU * ZU / 2)
  rw [(cls H rfl_rf).cols hk, ZRow, MS, unmac_w _ _ _ _ UZ_eq (NZ_le _ _) (NZ_le _ _)]; simp only [mu, sN, sb, zc, UZ]; sums; under; push_cast; /-> x✝ : x✝¹ ∈ range (bcn (bk (k / 4) (k % 4)))  ⊢ (long) -/ ring
lemma op2_eq {t} (ht : t < 3) {p q r s} (hp : p < NO) (hq : q < NO) (hr : r < NO) (hs : s < NO) :
    op2 NO WK (t12 (Zt t)) p q r s = if mq p + mq q + mq r + mq s = 4 * MO then WZ t p q r s else 0 := by
  have m1 := mq_le H hp; have m2 := mq_le H hq
  --> m1 : mq p ≤ 2 * MO;  m2 : mq q ≤ 2 * MO
  refine Eq.trans ?_ ((CF_val H rf (fun b I J => YT t (bst b + J) I) rfl_rf hp hq hr hs).trans (if_congr (by unfold rf; omega) rfl rfl))
  --> ⊢ op2 NO WK (t12 (Zt t)) p q r s = CF NS sN (be id) (be rf) (fun t_1 I J => YT t (bst (sb t_1) + J) I) p q r s
  rw [op2, WK, CK, CF_apply]; refine sr_cg fun u hu => sr_cg fun I hI => congrArg (· * _) ?_
  --> u : ℕ;  hu : u < NS;  I : ℕ;  hI : I < sN u
  --> ⊢ (fun t_1 I => ∑ J ∈ range (sN t_1), WT (sb t_1) I J * red NO (be id) (fun a b => t12 (Zt t) a b r s) t_1 J) u I = (fun t_1 I => ∑ J ∈ range (sN t_1), (fun t_2 I J => YT t (bst (sb t_2) + J) I) t_1 I J * be rf t_1 J r s) u I
  have b := (sb_lt hu).1
  --> b : sb u < NBK
  simp only []; rw [WT_red H hu _ hI]
  --> ⊢ ∑ k ∈ range (rk (sb u)), yv (sb u) k I * yvc u (fun a b => t12 (Zt t) a b r s) k = ∑ x ∈ range (sN u), YT t (bst (sb u) + x) I * be rf u x r s
  trans ∑ J ∈ range (sN u), ∑ k ∈ range (rk (sb u)), yv (sb u) k I * (∑ K ∈ range (sN u), mu u K * (yv (sb u) k K * zc (NZ t) (sb u) K J)) * be rf u J r s
  --> ⊢ … = ∑ J ∈ range (sN u), ∑ k ∈ range (rk (sb u)), (yv (sb u) k I * ∑ K ∈ range (sN u), mu u K * (yv (sb u) k K * zc (NZ t) (sb u) K J)) * be rf u J r s
  · rw [sum_comm]; refine sr_cg fun k _ => ?_
    --> k : ℕ;  x✝ : k < rk (sb u)
    --> ⊢ … = ∑ x ∈ range (sN u), (yv (sb u) k I * ∑ K ∈ range (sN u), mu u K * (yv (sb u) k K * zc (NZ t) (sb u) K x)) * be rf u x r s
    rw [yvc, sr_cg fun K hK => congrArg _ (red_CT H _ (x := fun a b => t12 (Zt t) a b r s) (fun a ha b hb => Zt_CT H ht ha hr hb hs) hu hK)]; sums; rw [sum_comm]; under; /-> x✝² : x✝³ ∈ range (sN u);  x✝ : x✝¹ ∈ range (sN u)  ⊢ yv (sb u) k I * (yv (sb u) k x✝¹ * (mu u x✝¹ * (zc (NZ t) (sb u) x✝¹ x✝³ * be rf u x✝³ r s))) = yv (sb u) k I * (mu u x✝¹ * (yv (sb u) k x✝¹ * zc (NZ t) (sb u) x✝¹ x✝³)) * be rf u x✝³ r s -/ ring
  --> ⊢ ∑ J ∈ range (sN u), ∑ k ∈ range (rk (sb u)), (yv (sb u) k I * ∑ K ∈ range (sN u), mu u K * (yv (sb u) k K * zc (NZ t) (sb u) K J)) * be rf u J r s = …
  refine sr_cg fun J hJ => ?_
  --> J : ℕ;  hJ : J < sN u  ⊢ … = YT t (bst (sb u) + J) I * be rf u J r s
  have sl : ∀ w t r k, SL w t r k ≤ UY := fun _ _ _ _ => min_le_right ..
  rw [← sum_mul]; congr 1
  --> ⊢ ∑ i ∈ range (rk (sb u)), yv (sb u) i I * ∑ K ∈ range (sN u), mu u K * (yv (sb u) i K * zc (NZ t) (sb u) K J) = YT t (bst (sb u) + J) I
  simp only [YT, fYT, H.f_rb _ b J hJ, show I < bcn (sb u) from hI, if_true, unmac_1 _ _ _ UY_eq (NYT_le _) (sl _ _ _)]
  --> ⊢ … = ((2 * ∑ i ∈ range (rk (sb u)), (↑(NYT (bst (sb u) + I) i) - ↑67108864) * (↑(SL 0 t (bst (sb u) + J) i) - ↑UY / 2)) * 134217728 + 2 * ∑ i ∈ range (rk (sb u)), (↑(NYT (bst (sb u) + I) i) - ↑67108864) * (↑(SL 1 t (bst (sb u) + J) i) - ↑UY / 2)) * YU
  conv_rhs => simp only [mul_sum, sum_mul, ← sum_add_distrib]
  --> ⊢ … = ∑ i ∈ range (rk (sb u)), (2 * (… * …) * 134217728 + 2 * (… * …)) * YU
  refine sr_cg fun k hk => ?_
  --> k : ℕ;  hk : k < rk (sb u)
  --> ⊢ yv (sb u) k I * ∑ K ∈ range (sN u), mu u K * (yv (sb u) k K * zc (NZ t) (sb u) K J) = (2 * ((↑(NYT (bst (sb u) + I) k) - ↑67108864) * (↑(SL 0 t (bst (sb u) + J) k) - ↑UY / 2)) * 134217728 + 2 * ((↑(NYT (bst (sb u) + I) k) - ↑67108864) * (↑(SL 1 t (bst (sb u) + J) k) - ↑UY / 2))) * YU
  have x := H.f_sl t ht _ b J hJ k hk
  --> x : unmac (SN t (bst (sb u) + J) k) (MS (sb u) * (67108864 * UZ)) = 2 * ((↑(SL 0 t (bst (sb u) + J) k) - 67108864) * 134217728 + (↑(SL 1 t (bst (sb u) + J) k) - 67108864))
  simp only [SN, MS, H.f_rb _ b J hJ, hk, if_true, unmac_w _ _ _ _ UY_eq (NY_le _) (NZ_le _ _)] at x
  --> x : 2 * ∑ i ∈ range (bcn (sb u)), ↑(mult (bst (sb u) + i)) * ((↑(NY (kst (sb u) + k) i) - ↑67108864) * (↑(NZ t (bst (sb u) + J) i) - ↑UZ / 2)) = …
  have y : ∑ K ∈ range (sN u), mu u K * (yv (sb u) k K * zc (NZ t) (sb u) K J) = 2 * ((SL 0 t (bst (sb u) + J) k - 67108864) * 134217728 + (SL 1 t (bst (sb u) + J) k - 67108864)) * (ZU / 33554432) := by
    rw [← x]; sums; refine sr_cg fun K hK => ?_; simp only [mu, yv, zc, UZ, (H.f_nz t ht _ b K hK J hJ).1]; push_cast; /-> K : ℕ;  hK : K < sN u  ⊢ ↑(mult (bst (sb u) + K)) * ((↑(NY (kst (sb u) + k) K) - 67108864) / 16777216 * ((↑(NZ t (bst (sb u) + J) K) - 34300000) * ZU)) = 2 * (↑(mult (bst (sb u) + K)) * ((↑(NY (kst (sb u) + k) K) - 67108864) * (↑(NZ t (bst (sb u) + J) K) - 68600000 / 2))) * (ZU / 33554432) -/ ring
  rw [y, NYT_eq H b hI hk, YU, UY]; push_cast; /-> ⊢ yv (sb u) k I * (2 * ((↑(SL 0 t (bst (sb u) + J) k) - 67108864) * 134217728 + (↑(SL 1 t (bst (sb u) + J) k) - 67108864)) * (ZU / 33554432)) = (2 * ((16777216 * yv (sb u) k I + 67108864 - 67108864) * (↑(SL 0 t (bst (sb u) + J) k) - 134217728 / 2)) * 134217728 + 2 * ((16777216 * yv (sb u) k I + 67108864 - 67108864) * (↑(SL 1 t (bst (sb u) + J) k) - 134217728 / 2))) * (ZU / 562949953421312) -/ ring

lemma sumA {p} (hp : p < NO) (f : ℕ → ℝ) : ∑ q ∈ range NO, (if mq p = mq q then f (rq q) else 0) = ∑ i ∈ range (na (lq p)), f i := by
  rw [← lq_eq, ← (Fa H).blk (fl1 H (fl2 H hp).1).1, sum_range]; /-> ⊢ (∑ i, if mq p = mq ↑i then f (rq ↑i) else 0) = ∑ p_1, if (Fa H).mz p_1 = mz p then f ((Fa H).ri p_1) else 0 -/ simp only [Fa, mz_eq, eq_comm (a := mq p)]
lemma con_eq (w t) {p q r s} (hp : p < NO) (hq : q < NO) (hr : r < NO) (hs : s < NO) :
    op1 NO (fun p a => if mq p = mq a then hv w p (rq a) else 0) (Zt t) p q r s = if mq p + mq q + mq r + mq s = 4 * MO then con w t p q r s else 0 := by
  trans ∑ a ∈ range NO, if mq p + mq q + mq r + mq s = 4 * MO then if mq p = mq a then hv w p (rq a) * ((ND t q r s (rq a) - 34300000) * ZU) else 0 else 0
  --> ⊢ … = ∑ a ∈ range NO, if mq p + mq q + mq r + mq s = 4 * MO then if mq p = mq a then hv w p (rq a) * ((↑(ND t q r s (rq a)) - 34300000) * ZU) else 0 else 0
  · refine sr_cg fun a ha => ?_; simp only [Zt_val t ha hq hr hs, ten]; /-> a : ℕ;  ha : a < NO  ⊢ ((if mq p = mq a then hv w p (rq a) else 0) * if mq a + mq q + mq r + mq s = 4 * MO then (↑(ND t q r s (rq a)) - 34300000) * ZU else 0) = … -/ split_ifs <;> first | omega | ring
  --> ⊢ (∑ a ∈ range NO, if mq p + mq q + mq r + mq s = 4 * MO then if mq p = mq a then hv w p (rq a) * ((↑(ND t q r s (rq a)) - 34300000) * ZU) else 0 else 0) = …
  split_ifs; swap; /-> h✝ : ¬mq p + mq q + mq r + mq s = 4 * MO  ⊢ ∑ x ∈ range NO, 0 = 0 -/ simp
  --> h✝ : mq p + mq q + mq r + mq s = 4 * MO
  --> ⊢ (∑ x ∈ range NO, if mq p = mq x then hv w p (rq x) * ((↑(ND t q r s (rq x)) - 34300000) * ZU) else 0) = con w t p q r s
  rw [sumA H hp fun i => hv w p i * ((ND t q r s i - 34300000) * ZU), con, unmac_1 _ (NH w p) _ (by norm_num [UH]) (fun _ => min_le_right ..) (ND_le _ _ _ _)]
  --> ⊢ ∑ i ∈ range (na (lq p)), hv w p i * ((↑(ND t q r s i) - 34300000) * ZU) = (2 * ∑ i ∈ range (na (lq p)), (↑(NH w p i) - ↑4294967296) * (↑(ND t q r s i) - ↑UZ / 2)) * HU
  sums; under; simp only [hv, HU, UZ]; push_cast; /-> x✝ : x✝¹ ∈ range (na (lq p))  ⊢ (↑(NH w p x✝¹) - 4294967296) / 8388608 * ((↑(ND t q r s x✝¹) - 34300000) * ZU) = 2 * ((↑(NH w p x✝¹) - 4294967296) * (↑(ND t q r s x✝¹) - 68600000 / 2)) * (ZU / 16777216) -/ ring
lemma gam_eq {p q} (hp : p < NO) (hq : q < NO) : gam NO (Zt 2) p q = gma p q := by
  rw [gam, gma]; split_ifs with h
  swap
  --> h : ¬mq p = mq q  ⊢ (4 * s3 NO fun a b c => Zt 2 p a b c * Zt 2 q a b c) = 0
  · rw [s3_cg (g := fun _ _ _ => 0) fun a ha b hb c hc => by rw [Zt_val 2 hp ha hb hc, Zt_val 2 hq ha hb hc]; split_ifs <;> first | omega | ring]; /-> ⊢ (4 * s3 NO fun x x_1 x_2 => 0) = 0 -/ simp [s3]
  --> h : mq p = mq q  ⊢ (4 * s3 NO fun a b c => Zt 2 p a b c * Zt 2 q a b c) = gm p (rq q)
  simp only [gm, GP, show rq q < na (lq p) by rw [lq, h]; exact (fl2 H hq).2.2.1, if_true]; push_cast
  --> ⊢ … = (∑ x ∈ range NO, ∑ x_1 ∈ range NO, ↑(grow 0 (rq p) (rq q) x x_1 (mq p + mq x + mq x_1)) - ∑ x ∈ range NO, ∑ x_1 ∈ range NO, ↑(grow 1 (rq p) (rq q) x x_1 (mq p + mq x + mq x_1))) * ZU * ZU
  rw [s3, ← sum_sub_distrib, sum_mul, sum_mul, mul_sum]; refine sr_cg fun a ha => ?_
  --> a : ℕ;  ha : a < NO
  --> ⊢ 4 * ∑ q_1 ∈ range NO, ∑ r ∈ range NO, Zt 2 p a q_1 r * Zt 2 q a q_1 r = (∑ x ∈ range NO, ↑(grow 0 (rq p) (rq q) a x (mq p + mq a + mq x)) - ∑ x ∈ range NO, ↑(grow 1 (rq p) (rq q) a x (mq p + mq a + mq x))) * ZU * ZU
  rw [← sum_sub_distrib, sum_mul, sum_mul, mul_sum]; refine sr_cg fun b hb => ?_
  --> b : ℕ;  hb : b < NO
  --> ⊢ 4 * ∑ r ∈ range NO, Zt 2 p a b r * Zt 2 q a b r = (↑(grow 0 (rq p) (rq q) a b (mq p + mq a + mq b)) - ↑(grow 1 (rq p) (rq q) a b (mq p + mq a + mq b))) * ZU * ZU
  rw [sr_cg (g := fun c => if mq p + mq a + mq b + mq c = 4 * MO then ten 2 p a b c * ten 2 q a b c else 0) fun c hc => by
    --> c : ℕ;  hc : c < NO
    --> ⊢ Zt 2 p a b c * Zt 2 q a b c = if mq p + mq a + mq b + mq c = 4 * MO then ten 2 p a b c * ten 2 q a b c else 0
    rw [Zt_val 2 hp ha hb hc, Zt_val 2 hq ha hb hc, ← h]; /-> ⊢ ((if mq p + mq a + mq b + mq c = 4 * MO then ten 2 p a b c else 0) * if mq p + mq a + mq b + mq c = 4 * MO then ten 2 q a b c else 0) = … -/ split_ifs <;> ring]
  --> ⊢ (4 * ∑ i ∈ range NO, if mq p + mq a + mq b + mq i = 4 * MO then ten 2 p a b i * ten 2 q a b i else 0) = …
  generalize mq p + mq a + mq b = M
  --> M : ℕ
  --> ⊢ (4 * ∑ i ∈ range NO, if M + mq i = 4 * MO then ten 2 p a b i * ten 2 q a b i else 0) = (↑(grow 0 (rq p) (rq q) a b M) - ↑(grow 1 (rq p) (rq q) a b M)) * ZU * ZU
  simp only [grow, NT]; split_ifs with k
  swap
  --> k : ¬(2 * MO ≤ M ∧ M ≤ 4 * MO)
  --> ⊢ (4 * ∑ i ∈ range NO, if M + mq i = 4 * MO then ten 2 p a b i * ten 2 q a b i else 0) = (↑0 - ↑0) * ZU * ZU
  · rw [sum_eq_zero fun c hc => if_neg (by have := mq_le H (mem_range.1 hc); omega)]; /-> ⊢ 4 * 0 = (↑0 - ↑0) * ZU * ZU -/ simp
  --> k : 2 * MO ≤ M ∧ M ≤ 4 * MO
  --> ⊢ … = (↑(∑ k ∈ range (na (dif (4 * MO - M) MO)), gterm 0 (ND 2 a b (fx (4 * MO - M) k) (rq p)) (ND 2 a b (fx (4 * MO - M) k) (rq q))) - ↑(∑ k ∈ range (na (dif (4 * MO - M) MO)), gterm 1 (ND 2 a b (fx (4 * MO - M) k) (rq p)) (ND 2 a b (fx (4 * MO - M) k) (rq q)))) * ZU * ZU
  have := (Fa H).blk (μ := 3 * MO - M) (by unfold LB; omega) fun i => ten 2 p a b (fx (4 * MO - M) i) * ten 2 q a b (fx (4 * MO - M) i)
  --> this : (∑ p_1, if (Fa H).mz p_1 = 3 * ↑MO - ↑M then ten 2 p a b (fx (4 * MO - M) ((Fa H).ri p_1)) * ten 2 q a b (fx (4 * MO - M) ((Fa H).ri p_1)) else 0) = ∑ i ∈ range (na (3 * ↑MO - ↑M).natAbs), ten 2 p a b (fx (4 * MO - M) i) * ten 2 q a b (fx (4 * MO - M) i)
  rw [show (3 * MO - M : ℤ).natAbs = dif (4 * MO - M) MO by unfold dif; omega] at this
  --> this : … = ∑ i ∈ range (na (dif (4 * MO - M) MO)), …
  rw [sum_range, (sum_congr rfl fun c _ => ?_).trans this]
  --> ⊢ 4 * ∑ i ∈ range (na (dif (4 * MO - M) MO)), ten 2 p a b (fx (4 * MO - M) i) * ten 2 q a b (fx (4 * MO - M) i) = …
  · push_cast; sums; under
    --> x✝ : x✝¹ ∈ range (na (dif (4 * MO - M) MO))
    --> ⊢ 4 * (ten 2 p a b (fx (4 * MO - M) x✝¹) * ten 2 q a b (fx (4 * MO - M) x✝¹)) = (↑(gterm 0 (ND 2 a b (fx (4 * MO - M) x✝¹) (rq p)) (ND 2 a b (fx (4 * MO - M) x✝¹) (rq q))) - ↑(gterm 1 (ND 2 a b (fx (4 * MO - M) x✝¹) (rq p)) (ND 2 a b (fx (4 * MO - M) x✝¹) (rq q)))) * ZU * ZU
    have d : ∀ x y : ℕ, ((dif x y * dif x y : ℕ) : ℝ) = (x - y) ^ 2 := fun x y => by
      --> x y : ℕ  ⊢ ↑(dif x y * dif x y) = (↑x - ↑y) ^ 2
      unfold dif; /-> ⊢ ↑((x - y + (y - x)) * (x - y + (y - x))) = (↑x - ↑y) ^ 2 -/ rcases le_total x y with h | h <;> simp only [Nat.sub_eq_zero_of_le h] <;> push_cast [Nat.cast_sub h] <;> ring
    simp only [gterm, if_true, one_ne_zero, if_false, d, ten, UZ]; push_cast; /-> ⊢ 4 * ((↑… - 34300000) * ZU * ((↑… - 34300000) * ZU)) = ((↑… + ↑… - 68600000) ^ 2 - (↑(ND 2 a b (fx (4 * MO - M) x✝¹) (rq p)) - ↑(ND 2 a b (fx (4 * MO - M) x✝¹) (rq q))) ^ 2) * ZU * ZU -/ ring
  --> c : Fin NO;  x✝ : c ∈ univ
  --> ⊢ (if M + mq ↑c = 4 * MO then ten 2 p a b ↑c * ten 2 q a b ↑c else 0) = if (Fa H).mz c = 3 * ↑MO - ↑M then ten 2 p a b (fx (4 * MO - M) ((Fa H).ri c)) * ten 2 q a b (fx (4 * MO - M) ((Fa H).ri c)) else 0
  · refine ite_congr (by simp only [Fa, mz]; ext; omega) (fun e => ?_) fun _ => rfl
    --> e : (Fa H).mz c = 3 * ↑MO - ↑M  ⊢ ten 2 p a b ↑c * ten 2 q a b ↑c = …
    simp only [Fa, mz] at e ⊢; /-> e : ↑(mq ↑c) - ↑MO = 3 * ↑MO - ↑M  ⊢ ten 2 p a b ↑c * ten 2 q a b ↑c = ten 2 p a b (fx (4 * MO - M) (rq ↑c)) * ten 2 q a b (fx (4 * MO - M) (rq ↑c)) -/ rw [show 4 * MO - M = mq c by omega, (H.f_flat1 c (fl2 H c.2).1).2.2.1]
lemma tg_eq : tg NO (Zt 2) = TG := s2_cg fun p a q b => by rw [gam_eq H a b]
lemma Zt_01 (t) : Zt t 0 1 0 1 = ten t 0 1 0 1 := by
  obtain ⟨a, -, -, -, b⟩ := H.f_basic
  --> a : 2 ≤ NO;  b : ∀ p < 2, mq p = MO ∧ rq p = p
  have := (b 0 (by omega)).1; have := (b 1 (by omega)).1; /-> this✝ : mq 0 = MO;  this : mq 1 = MO -/ exact if_pos (by omega)
lemma dex_eq {o u p q} (ho : o < 2) (hu : u < 2) (hp : p < NO) (hq : q < NO) : dex NO (Zt 2) o u p q = DX o u p q := by
  obtain ⟨a, -, -, -, b⟩ := H.f_basic
  --> a : 2 ≤ NO;  b : ∀ p < 2, mq p = MO ∧ rq p = p
  have zo : ∀ {o q r s}, o < 2 → q < NO → r < NO → s < NO → Zt 2 o q r s = ZO o q r s := fun ho hq hr hs => Zt_val 2 (by omega) hq hr hs
  have z : ∀ {o} q r s, o < 2 → mq q + mq r + mq s ≠ 3 * MO → ZO o q r s = 0 := fun q r s ho k => if_neg (by have := (b _ ho).1; /-> hq : q✝ < NO;  r s : ℕ;  ho : o✝ < 2;  k : mq q + mq r + mq s ≠ 3 * MO;  this : mq o✝ = MO  ⊢ ¬mq o✝ + mq q + mq r + mq s = 4 * MO -/ omega)
  rw [dex, DX, gam_eq H hp hq, kd_eq, s2_cg (g := fun r s => 2 * ZO u s p r * ZO o r q s - ZO u p r s * ZO o q r s) fun r hr s hs => by
    --> r : ℕ;  hr : r < NO;  s : ℕ;  hs : s < NO
    --> ⊢ 2 * Zt 2 u s p r * Zt 2 o r q s - Zt 2 u p r s * Zt 2 o q r s = 2 * ZO u s p r * ZO o r q s - ZO u p r s * ZO o q r s
    rw [zo hu hs hp hr, zo ho hr hq hs, zo hu hp hr hs, zo ho hq hr hs]]
  --> ⊢ (if 2 ≤ p ∧ 2 ≤ q then dl o u * gma p q / 4 + s2 NO fun r s => 2 * ZO u s p r * ZO o r q s - ZO u p r s * ZO o q r s else 0) = if 2 ≤ p ∧ 2 ≤ q then dl o u * gma p q / 4 + DXs o u p q else 0
  refine if_congr .rfl (congrArg _ ?_) rfl
  --> ⊢ (s2 NO fun r s => 2 * ZO u s p r * ZO o r q s - ZO u p r s * ZO o q r s) = DXs o u p q
  rw [DXs]; split_ifs with k
  --> k : mq p = mq q
  --> ⊢ … = ∑ r ∈ range NO, ∑ s ∈ range NO, if mq p + mq r + mq s = 3 * MO then 2 * ZO u s p r * ZO o r q s - ZO u p r s * ZO o q r s else 0
  · refine s2_cg fun r _ s _ => ?_; split_ifs with j; /-> r : ℕ;  x✝¹ : r < NO;  s : ℕ;  x✝ : s < NO;  j : mq p + mq r + mq s = 3 * MO  ⊢ 2 * ZO u s p r * ZO o r q s - ZO u p r s * ZO o q r s = 2 * ZO u s p r * ZO o r q s - ZO u p r s * ZO o q r s -/ rfl
    --> r : ℕ;  x✝¹ : r < NO;  s : ℕ;  x✝ : s < NO;  j : ¬mq p + mq r + mq s = 3 * MO
    --> ⊢ 2 * ZO u s p r * ZO o r q s - ZO u p r s * ZO o q r s = 0
    rw [z s p r hu (by omega), z p r s hu j]; /-> ⊢ 2 * 0 * ZO o r q s - 0 * ZO o q r s = 0 -/ ring
  --> k : ¬mq p = mq q  ⊢ (s2 NO fun r s => 2 * ZO u s p r * ZO o r q s - ZO u p r s * ZO o q r s) = 0
  · refine sum_eq_zero fun r _ => sum_eq_zero fun s _ => ?_; beta_reduce
    --> r : ℕ;  x✝¹ : r ∈ range NO;  s : ℕ;  x✝ : s ∈ range NO
    --> ⊢ 2 * ZO u s p r * ZO o r q s - ZO u p r s * ZO o q r s = 0
    by_cases j : mq p + mq r + mq s = 3 * MO
    --> j : mq p + mq r + mq s = 3 * MO
    · rw [z r q s ho (by omega), z q r s ho (by omega)]; /-> ⊢ 2 * ZO u s p r * 0 - ZO u p r s * 0 = 0 -/ ring
    --> j : ¬mq p + mq r + mq s = 3 * MO
    · rw [z s p r hu (by omega), z p r s hu j]; ring
lemma dex_final (y : R2) : s2 2 (fun o u => s2 NO fun p q => y o p * dex NO (Zt 2) o u p q * y u q) ≤ 0.00162 * (n1 NO (y 0) + n1 NO (y 1)) := by
  have : 0 ≤ q1 _ _ _ := H.f_dx fun i => if i < NO then y 0 i else y 1 (i - NO)
  --> this : 0 ≤ q1 (NO + NO) (fun i j => 162e-5 * kd i j - if i < NO then if j < NO then DX 0 0 i j else DX 0 1 i (j - NO) else if j < NO then DX 1 0 (i - NO) j else DX 1 1 (i - NO) (j - NO)) fun p => if p < NO then y 0 p else y 1 (p - NO)
  rw [q1_sub, q1_mul, kd_eq, q1_dl, sub_nonneg] at this
  --> this : (q1 (NO + NO) (fun i j => …) …) ≤ 162e-5 * n1 (NO + NO) fun p => if p < NO then y 0 p else y 1 (p - NO)
  rw [s2_cg (g := fun o u => s2 NO fun p q => y o p * DX o u p q * y u q) fun o ho u hu => s2_cg fun p hp q hq => by rw [dex_eq H ho hu hp hq]]
  --> ⊢ (s2 2 fun o u => s2 NO fun p q => y o p * DX o u p q * y u q) ≤ 162e-5 * (n1 NO (y 0) + n1 NO (y 1))
  refine le_of_eq_of_le ?_ (this.trans (le_of_eq (congrArg _ ?_)))
  --> ⊢ … = q1 (NO + NO) (fun i j => if i < NO then if j < NO then DX 0 0 i j else DX 0 1 i (j - NO) else if j < NO then DX 1 0 (i - NO) j else DX 1 1 (i - NO) (j - NO)) fun p => if p < NO then y 0 p else y 1 (p - NO)
  · simp only [q1, s2, sum_range_add _ NO NO, sum_range_succ, sum_range_zero, zero_add, ← sum_add_distrib]
    refine s2_cg fun p hp q hq => ?_; /-> p : ℕ;  hp : p < NO;  q : ℕ;  hq : q < NO  ⊢ (long) -/ simp [hp, hq]
  --> ⊢ (n1 (NO + NO) fun p => if p < NO then y 0 p else y 1 (p - NO)) = n1 NO (y 0) + n1 NO (y 1)
  · simp only [n1, sum_range_add _ NO NO, ← sum_add_distrib]
    --> ⊢ ∑ x ∈ range NO, ((if x < NO then y 0 x else y 1 (x - NO)) ^ 2 + (if NO + x < NO then y 0 (NO + x) else y 1 (NO + x - NO)) ^ 2) = ∑ x ∈ range NO, (y 0 x ^ 2 + y 1 x ^ 2)
    refine sum_congr rfl fun p hp => ?_; /-> p : ℕ;  hp : p ∈ range NO  ⊢ (if p < NO then y 0 p else y 1 (p - NO)) ^ 2 + (if NO + p < NO then y 0 (NO + p) else y 1 (NO + p - NO)) ^ 2 = y 0 p ^ 2 + y 1 p ^ 2 -/ simp [mem_range.1 hp]
theorem ref_final : Ref NO (Zt 2) := by
  obtain ⟨a, b, c, d, e⟩ := H.f_ref
  --> a : |(∑ p ∈ range NO, gma p p) / 4 - 1| ≤ 5e-8;  b : 0.4975 ≤ ten 2 0 1 0 1;  c : 7.9228 ≤ TG
  --> d : TG ≤ 7.93;  e : (∑ p ∈ range NO, if p < 2 then 0 else gma p 1 ^ 2) ≤ 4e-6
  refine ⟨(Zt_sym H (by omega)).1, Zt_supp 2, ?_, Zt_01 H 2 ▸ b, tg_eq H ▸ c, tg_eq H ▸ d, le_of_eq_of_le (sr_cg fun p hp => by rw [gam_eq H hp H.f_basic.1]) e,
    fun y => le_of_le_of_eq (H.f_gp y) (s2_cg fun p hp q hq => by simp only [gam_eq H hp hq, kd_eq]), dex_final H⟩
  --> ⊢ |nR NO (Zt 2) - 1| ≤ 5e-8
  rw [← sr_cg fun p hp => gam_eq H hp hp] at a; refine le_of_eq_of_le ?_ a; congr 2; simp only [nR, gam]; sums; under; /-> a : |(∑ i ∈ range NO, gam NO (Zt 2) i i) / 4 - 1| ≤ 5e-8;  x✝⁷ : ℕ;  x✝⁶ : x✝⁷ ∈ range NO;  x✝⁵ : ℕ;  x✝⁴ : x✝⁵ ∈ range NO;  x✝³ : ℕ;  x✝² : x✝³ ∈ range NO;  x✝¹ : ℕ;  x✝ : x✝¹ ∈ range NO  ⊢ Zt 2 x✝⁷ x✝⁵ x✝³ x✝¹ ^ 2 = 4 * (Zt 2 x✝⁷ x✝⁵ x✝³ x✝¹ * Zt 2 x✝⁷ x✝⁵ x✝³ x✝¹) / 4 -/ ring

end Q
end

noncomputable section
namespace Q
open SchwartzMap ComplexConjugate Finset Numerics Filter

def yva (j p q : ℕ) : ℝ := YV p q j
def Fm (o p q : ℕ) : ℝ := if p < NTOT ∧ q < NTOT then bx (fun l i k => 2 * UM (o + 7) (ix l i k)) p q else 0
def Fs (t o p q : ℕ) : ℝ := amp t o * Fm o p q
variable (H : FF)
include H
lemma sig_cases (j) : (eod j = 0 ∧ sig j = 1) ∨ (eod j ≠ 0 ∧ sig j = -1) := by unfold sig; /-> ⊢ eod j = 0 ∧ (if eod j = 0 then 1 else -1) = 1 ∨ eod j ≠ 0 ∧ (if eod j = 0 then 1 else -1) = -1 -/ split_ifs with h <;> simp [h]
lemma YS_eq {t} (ht : t < 3) {p q r s} (hq : q < NO) (hr : r < NO) (hs : s < NO) :
    YS 7 yva (SP t) sig p q r s = if mq p + mq q + mq r + mq s = 4 * MO then 2 * Y1 t p q r s + 2 * Y2 t p r q s else 0 := by
  have z : ∀ j p q, mq p + mq q ≠ 2 * MO → YV p q j = 0 := fun j p q h => by simp [YV, YP, KMA, h, add_comm (mq q)]
  have k : ∀ j < 7, ∀ p q, ∀ r < NO, mq p + mq q + mq r + mq s ≠ 4 * MO → YV p q j * SP t j r s = 0 := fun j hj p q r hr h => by
    --> hq : q✝ < NO;  hr✝ : r✝ < NO;  j : ℕ;  hj : j < 7;  h : mq p + mq q + mq r + mq s ≠ 4 * MO
    --> ⊢ YV p q j * SP t j r s = 0
    rcases H.f_spz t ht j hj r hr s hs with a | a; rw [a, mul_zero]; /-> a : mq r + mq s = 2 * MO -/ rw [z j p q (by omega), zero_mul]
  simp only [YS, yva, mul_assoc]; split_ifs with h
  swap
  --> h : ¬mq p + mq q + mq r + mq s = 4 * MO
  --> ⊢ ∑ x ∈ range 7, ((1 - sig x) * (YV p q x * SP t x r s) + 2 * (YV p r x * SP t x q s)) = 0
  · exact sum_eq_zero fun j hj => by rw [k j (mem_range.1 hj) p q r hr h, k j (mem_range.1 hj) p r q hq (by omega)]; /-> j : ℕ;  hj : j ∈ range 7  ⊢ (1 - sig j) * 0 + 2 * 0 = 0 -/ simp
  --> h : mq p + mq q + mq r + mq s = 4 * MO
  --> ⊢ ∑ x ∈ range 7, ((1 - sig x) * (YV p q x * SP t x r s) + 2 * (YV p r x * SP t x q s)) = 2 * Y1 t p q r s + 2 * Y2 t p r q s
  rw [sum_add_distrib, Y1, Y2]; congr 1
  --> ⊢ ∑ x ∈ range 7, … = 2 * if mq p + mq q = 2 * MO then ∑ j ∈ range 7, if eod j = 0 then 0 else YV p q j * SP t j r s else 0
  · split_ifs with a; swap; /-> a : ¬mq p + mq q = 2 * MO  ⊢ ∑ x ∈ range 7, (1 - sig x) * (YV p q x * SP t x r s) = 2 * 0 -/ simp [z _ p q a]
    --> a : mq p + mq q = 2 * MO
    --> ⊢ ∑ x ∈ range 7, (1 - sig x) * (YV p q x * SP t x r s) = 2 * ∑ j ∈ range 7, if eod j = 0 then 0 else YV p q j * SP t j r s
    rw [mul_sum]; refine sr_cg fun j _ => ?_; /-> j : ℕ;  x✝ : j < 7  ⊢ (1 - sig j) * (YV p q j * SP t j r s) = 2 * if eod j = 0 then 0 else YV p q j * SP t j r s -/ rcases sig_cases H j with h | h <;> norm_num [h]
  --> ⊢ ∑ x ∈ range 7, 2 * (YV p r x * SP t x q s) = 2 * if mq p + mq r = 2 * MO then ∑ j ∈ range 7, YV p r j * SP t j q s else 0
  · split_ifs with a; rw [mul_sum]; /-> a : ¬mq p + mq r = 2 * MO  ⊢ ∑ x ∈ range 7, 2 * (YV p r x * SP t x q s) = 2 * 0 -/ simp [z _ p r a]
lemma bx_sym {M : ℕ → R2} {σ : ℝ} (h : ∀ l < LB, ∀ i < nb l, ∀ k < nb l, M l i k = σ * M l k i) {p q} (hp : p < NTOT) (hq : q < NTOT) : bx M p q = σ * bx M q p := by
  simp only [bx, add_comm (mq q)]; split_ifs with k; swap; /-> k : ¬mq p + mq q = 2 * MO  ⊢ 0 = σ * 0 -/ simp
  --> k : mq p + mq q = 2 * MO  ⊢ M (lq p) (rq p) (rq q) = σ * M (lq q) (rq q) (rq p)
  have e : lq q = lq p := by unfold lq dif; /-> ⊢ mq q - MO + (MO - mq q) = mq p - MO + (MO - mq p) -/ omega
  rw [e]; /-> ⊢ M (lq p) (rq p) (rq q) = σ * M (lq p) (rq q) (rq p) -/ exact h _ (H.f_flat1 p hp).1 _ (H.f_flat1 p hp).2.1 _ (e ▸ (H.f_flat1 q hq).2.1)
lemma tailF {o} (ho : o < 2) : TailF NO NTOT (Fm o) := by
  have sy : ∀ p q, Fm o p q = Fm o q p := fun p q => ite_congr (propext and_comm) (fun k => (bx_sym H (fun l a i b k c => by rw [(H.f_uf o ho l a i b k c).1, one_mul]) k.2 k.1).trans (one_mul _)) fun _ => rfl
  have k : ∀ p q, p < 2 ∨ (p < NO ∧ q < NO) → Fm o p q = 0 := fun p q h => by
    --> p q : ℕ;  h : p < 2 ∨ p < NO ∧ q < NO  ⊢ Fm o p q = 0
    unfold Fm bx; split_ifs with a b <;> try rfl
    --> a : p < NTOT ∧ q < NTOT;  b : mq p + mq q = 2 * MO
    --> ⊢ (fun l i k => 2 * UM (o + 7) (ix l i k)) (lq p) (rq p) (rq q) = 0
    have e : lq q = lq p := by unfold lq dif; omega
    obtain z | z := (H.f_uf o ho _ (H.f_flat1 p a.1).1 _ (H.f_flat1 p a.1).2.1 _ (e ▸ (H.f_flat1 q a.2).2.1)).2; /-> z : UM (o + 7) (ix (lq p) (rq p) (rq q)) = 0 -/ simp [z]
    --> z : (0 < lq p ∨ 2 ≤ rq p) ∧ (na (lq p) ≤ rq p ∨ na (lq p) ≤ rq q)
    rcases h with h | h
    --> h : p < 2
    · have := H.f_basic.2.2.2.2 p h; have := z.1; unfold lq dif at this; /-> this✝ : mq p = MO ∧ rq p = p;  this : 0 < mq p - MO + (MO - mq p) ∨ 2 ≤ rq p -/ omega
    --> h : p < NO ∧ q < NO
    · have := (fl2 H h.1).2.2.1; have := (fl2 H h.2).2.2.1; rw [e] at this; /-> this✝ : rq p < na (lq p);  this : rq q < na (lq p) -/ omega
  refine ⟨sy, fun p q h => ?_⟩
  --> p q : ℕ;  h : p < 2 ∨ q < 2 ∨ NTOT ≤ p ∨ NTOT ≤ q ∨ p < NO ∧ q < NO  ⊢ Fm o p q = 0
  rcases h with h | h | h | h | h
  --> h : p < 2
  exacts [k p q (.inl h), sy .. ▸ k q p (.inl h), if_neg (by omega), if_neg (by omega), k p q (.inr h)]
lemma tailFs (t) (o) (ho : o < 2) : TailF NO NTOT (Fs t o) := ⟨fun p q => congrArg _ ((tailF H ho).sy p q), fun p q h => by rw [Fs, (tailF H ho).z p q h, mul_zero]⟩

theorem dual_final {e : HB} (he : ∀ p < NTOT, e p = L2 (ch p)) {t} (ht : t < 3) (v) (sv : v ∈ SymS 1) (v0 : co e v 0 1 0 1 = Zt t 0 1 0 1) (η) (hη : η > 0) : ∀ᶠ n in atTop,
    ALP (t % 2) * xC n (co e v - cx (Zt t)) - BET (t % 2) * sC n (co e v - cx (Zt t)) + 2 * sd t 0 * dot NO (src NO (Zt 2)) (rE (co e v) - Zt t) +
      2 * (2 * sd t 1) * dot NTOT (del (Fs t)) (rE (co e v)) + DUAL t ≤ En v - EN * ‖L2 v‖ ^ 2 + η := by
  obtain ⟨m2, mN, -⟩ := H.f_basic
  --> m2 : 2 ≤ NO;  mN : NO ≤ NTOT
  have he' : ∀ p < NO, e p = L2 (ch p) := fun p h => he p (by omega)
  obtain ⟨sZ, sing⟩ := Zt_sym H ht
  --> sZ : Sym 1 (Zt t);  sing : ∀ (p q r s : ℕ), Zt t p q r s = Zt t p r q s - Zt t p s q r
  obtain ⟨L, hL⟩ : ∃ L, GZ NO WK fma (-4 * CE - EN) (Zt t) + (4 : ℝ) • op1 NO kpa (Zt t) + (2 : ℝ) • YS 7 yva (SP t) sig = L := ⟨_, rfl⟩
  let res : R4 := fun p q r s => if p < 2 ∧ q < 2 ∧ r < 2 ∧ s < 2 then 0 else sym8 L p q r s - sd t 0 * sym8 (src NO (Zt 2)) p q r s
  have sr : Sym 1 res := by constructor <;> intros <;> simp only [res, sym8] <;> split_ifs <;> first | omega | ring
  have val : dot NO L (Zt t) + 2 * dot NO (YS 7 yva (SP t) sig) (Zt t) - s4 NO (fun p q r u => res p q r u ^ 2 / (kk p + kk q + kk r + kk u)) - tcost NO 7 (SP t) sig (LL t) (NUQ t) TAU RH GAM = DUAL t := by
    refine congrArg (· - TCO t) ?_
    --> ⊢ … = 4 * ∑ p ∈ range NO, ∑ q ∈ range NO, (fun p q => if p < q then ∑ r ∈ range NO, ∑ s ∈ range NO, if r < s ∧ p + q ≤ r + s ∧ mq p + mq q + mq r + mq s = 4 * MO then ↑(wgt (p + q) (r + s)) * eD t p q r s else 0 else 0) p q
    trans s4 NO fun p q r s => (sym8 L p q r s + 2 * sym8 (YS 7 yva (SP t) sig) p q r s) * Zt t p q r s - res p q r s ^ 2 / (kk p + kk q + kk r + kk s)
    --> ⊢ … = s4 NO fun p q r s => (sym8 L p q r s + 2 * sym8 (YS 7 yva (SP t) sig) p q r s) * Zt t p q r s - res p q r s ^ 2 / (kk p + kk q + kk r + kk s)
    · rw [dot_sym8 L sZ, dot_sym8 (YS 7 yva (SP t) sig) sZ]; simp only [dot]; sums; under; ring
    --> ⊢ (s4 NO fun p q r s => (sym8 L p q r s + 2 * sym8 (YS 7 yva (SP t) sig) p q r s) * Zt t p q r s - res p q r s ^ 2 / (kk p + kk q + kk r + kk s)) = …
    rw [s4_red (fun p q r s => by rw [(sym8_sym L).a, (sym8_sym (YS 7 yva (SP t) sig)).a, sZ.a, sr.a]; ring) (fun p q r s => by rw [(sym8_sym L).f, (sym8_sym (YS 7 yva (SP t) sig)).f, sZ.f, sr.f]; /-> p q r s : ℕ  ⊢ (1 * sym8 L p q r s + 2 * (1 * sym8 (YS 7 yva (SP t) sig) p q r s)) * (1 * Zt t p q r s) - (1 * res p q r s) ^ 2 / (kk r + kk s + kk p + kk q) = … -/ ring)
      fun p r s => by rw [show Zt t p p r s = 0 by linarith only [sZ.a p p r s], show res p p r s = 0 by linarith only [sr.a p p r s]]; /-> p r s : ℕ  ⊢ (sym8 L p p r s + 2 * sym8 (YS 7 yva (SP t) sig) p p r s) * 0 - 0 ^ 2 / (kk p + kk p + kk r + kk s) = 0 -/ simp]
    --> ⊢ (4 * s4 NO fun p q r s => (((if p < q then 1 else 0) * if r < s then 1 else 0) * if p + q < r + s then 2 else if p + q = r + s then 1 else 0) * (… - …)) = …
    refine congrArg _ (s2_cg fun p hp q hq => ?_)
    --> p : ℕ;  hp : p < NO;  q : ℕ;  hq : q < NO
    --> ⊢ ∑ r ∈ range NO, ∑ s ∈ range NO, (fun p q r s => …) p q r s = …
    by_cases pq : p < q; swap; /-> pq : ¬p < q -/ simp [pq]
    --> pq : p < q
    simp only [pq, if_true]; refine s2_cg fun r hr s hs => ?_
    --> r : ℕ;  hr : r < NO;  s : ℕ;  hs : s < NO  ⊢ ((1 * if r < s then 1 else 0) * …) * … = …
    have eL : ∀ {p q r s}, p < NO → q < NO → r < NO → s < NO → L p q r s = if mq p + mq q + mq r + mq s = 4 * MO then
        2 * (WZ t p q r s - WZ t p q s r) + 4 * WZ t p r q s + 4 * con 0 t p q r s + CZ * Zt t p q r s + 4 * (Y1 t p q r s + Y2 t p r q s) else 0 := fun {p q r s} hp hq hr hs => by
      --> hp✝ : p✝ < NO;  hq✝ : q✝ < NO;  pq : p✝ < q✝;  hr✝ : r✝ < NO;  hs✝ : s✝ < NO
      --> ⊢ L p q r s = if mq p + mq q + mq r + mq s = 4 * MO then 2 * (WZ t p q r s - WZ t p q s r) + 4 * WZ t p r q s + 4 * con 0 t p q r s + CZ * Zt t p q r s + 4 * (Y1 t p q r s + Y2 t p r q s) else 0
      have a : op2 NO WK (Zt t) p q r s = op2 NO WK (t12 (Zt t)) p q r s - op2 NO WK (t12 (Zt t)) p q s r := by
        simp only [op2, t12, ← s2_minus]; /-> ⊢ (s2 NO fun a b => WK p q a b * Zt t a b r s) = s2 NO fun p_1 q_1 => WK p q p_1 q_1 * Zt t p_1 r q_1 s - WK p q p_1 q_1 * Zt t p_1 s q_1 r -/ exact s2_cg fun a _ b _ => by rw [sing a b r s, mul_sub]
      have b : op1 NO fma (Zt t) p q r s + op1 NO kpa (Zt t) p q r s = _ := Eq.trans (by
        --> ⊢ op1 NO fma (Zt t) p q r s + op1 NO kpa (Zt t) p q r s = op1 NO (fun p a => if mq p = mq a then hv 0 p (rq a) else 0) (Zt t) p q r s
        rw [op1, op1, ← sum_add_distrib]; refine sr_cg fun a ha => ?_
        --> a : ℕ;  ha : a < NO  ⊢ fma p a * Zt t a q r s + kpa p a * Zt t a q r s = … p a * Zt t a q r s
        simp only [← add_mul, fma, kpa, bn]; split_ifs with k; swap; /-> k : ¬mq p = mq a  ⊢ (0 + 0) * Zt t a q r s = 0 * Zt t a q r s -/ simp
        --> k : mq p = mq a
        --> ⊢ (FA (lq p) (rq p) (rq a) + KP (lq p) (rq p) (rq a)) * Zt t a q r s = hv 0 p (rq a) * Zt t a q r s
        rw [FA, sub_add_cancel, hv, (H.f_nh p hp (rq a) (by rw [lq, k]; exact (fl2 H ha).2.2.1)).1]) (con_eq H 0 t hp hq hr hs)
      --> b : op1 NO fma (Zt t) p q r s + op1 NO kpa (Zt t) p q r s = if mq p + mq q + mq r + mq s = 4 * MO then con 0 t p q r s else 0
      simp only [← hL, GZ, Pi.add_apply, Pi.smul_apply, smul_eq_mul, a, op2_eq H ht, hp, hq, hr, hs, YS_eq H ht, eq_sub_of_add_eq b, Zt_val, CZ]
      split_ifs <;> first | omega | ring
    have eS : ∀ {p q r s}, p < NO → q < NO → r < NO → s < NO → src NO (Zt 2) p q r s = if mq p + mq q + mq r + mq s = 4 * MO then 2 * TG * Zt 2 p q r s - 8 * eG p q r s else 0 := fun {p q r s} hp hq hr hs => by
      --> hp✝ : p✝ < NO;  hq✝ : q✝ < NO;  pq : p✝ < q✝;  hr✝ : r✝ < NO;  hs✝ : s✝ < NO
      --> ⊢ src NO (Zt 2) p q r s = if mq p + mq q + mq r + mq s = 4 * MO then 2 * TG * Zt 2 p q r s - 8 * eG p q r s else 0
      have b : op1 NO (gam NO (Zt 2)) (Zt 2) p q r s = _ := Eq.trans (by
        --> ⊢ op1 NO (gam NO (Zt 2)) (Zt 2) p q r s = op1 NO (fun p a => if mq p = mq a then hv 1 p (rq a) else 0) (Zt 2) p q r s + op1 NO (fun p a => if mq p = mq a then hv 2 p (rq a) else 0) (Zt 2) p q r s / 536870912
        simp only [op1]; sums; refine sr_cg fun a ha => ?_
        --> a : ℕ;  ha : a < NO
        --> ⊢ gam NO (Zt 2) p a * Zt 2 a q r s = (if mq p = mq a then hv 1 p (rq a) else 0) * Zt 2 a q r s + (if mq p = mq a then hv 2 p (rq a) else 0) * Zt 2 a q r s / 536870912
        rw [gam_eq H hp ha, gma]; split_ifs with k; swap; /-> k : ¬mq p = mq a  ⊢ 0 * Zt 2 a q r s = 0 * Zt 2 a q r s + 0 * Zt 2 a q r s / 536870912 -/ simp
        --> k : mq p = mq a
        --> ⊢ gm p (rq a) * Zt 2 a q r s = hv 1 p (rq a) * Zt 2 a q r s + hv 2 p (rq a) * Zt 2 a q r s / 536870912
        rw [(H.f_nh p hp (rq a) (by rw [lq, k]; exact (fl2 H ha).2.2.1)).2]; ring) (congrArg₂ (fun x y : ℝ => x + y / 536870912) (con_eq H 1 2 hp hq hr hs) (con_eq H 2 2 hp hq hr hs))
      --> b : op1 NO (gam NO (Zt 2)) (Zt 2) p q r s = (if mq p + mq q + mq r + mq s = 4 * MO then con 1 2 p q r s else 0) + (if mq p + mq q + mq r + mq s = 4 * MO then con 2 2 p q r s else 0) / 536870912
      simp only [src, b, tg_eq H, Zt_val 2 hp hq hr hs, eG]; /-> ⊢ (2 * TG * if mq p + mq q + mq r + mq s = 4 * MO then ten 2 p q r s else 0) - 8 * ((if mq p + mq q + mq r + mq s = 4 * MO then con 1 2 p q r s else 0) + (if mq p + mq q + mq r + mq s = 4 * MO then con 2 2 p q r s else 0) / 536870912) = if mq p + mq q + mq r + mq s = 4 * MO then (2 * TG * if mq p + mq q + mq r + mq s = 4 * MO then ten 2 p q r s else 0) - 8 * (con 1 2 p q r s + con 2 2 p q r s / 536870912) else 0 -/ split_ifs <;> ring
    have eC : ∀ w, ∀ t < 3, ∀ {p q r s}, p < NO → q < NO → r < NO → s < NO → mq p + mq q + mq r + mq s = 4 * MO → con w t p q s r = -con w t p q r s := fun w t ht p q r s hp hq hr hs h => by
      --> ht✝ : t✝ < 3;  v0 : (co e) v 0 1 0 1 = ↑(Zt t✝ 0 1 0 1);  sZ : Sym 1 (Zt t✝)
      --> sing : ∀ (p q r s : ℕ), Zt t✝ p q r s = Zt t✝ p r q s - Zt t✝ p s q r
      --> hL : GZ NO WK fma (-4 * CE - EN) (Zt t✝) + 4 • op1 NO kpa (Zt t✝) + 2 • YS 7 yva (SP t✝) sig = L
      --> hp✝ : p✝ < NO;  hq✝ : q✝ < NO;  pq : p✝ < q✝;  hr✝ : r✝ < NO;  hs✝ : s✝ < NO
      --> eL : ∀ {p q r s : ℕ}, p < NO → q < NO → r < NO → s < NO → L p q r s = if mq p + mq q + mq r + mq s = 4 * MO then 2 * (WZ t✝ p q r s - WZ t✝ p q s r) + 4 * WZ t✝ p r q s + 4 * con 0 t✝ p q r s + CZ * Zt t✝ p q r s + 4 * (Y1 t✝ p q r s + Y2 t✝ p r q s) else 0
      --> w : ℕ;  h : mq p + mq q + mq r + mq s = 4 * MO  ⊢ con w t p q s r = -con w t p q r s
      have a := con_eq H w t hp hq hr hs; have b := con_eq H w t hp hq hs hr
      --> a : op1 NO (fun p a => if mq p = mq a then hv w p (rq a) else 0) (Zt t) p q r s = if mq p + mq q + mq r + mq s = 4 * MO then con w t p q r s else 0
      --> b : op1 NO (fun p a => if mq p = mq a then hv w p (rq a) else 0) (Zt t) p q s r = if mq p + mq q + mq s + mq r = 4 * MO then con w t p q s r else 0
      rw [if_pos (by omega)] at a b; rw [← a, ← b]; /-> a : op1 NO (fun p a => if mq p = mq a then hv w p (rq a) else 0) (Zt t) p q r s = con w t p q r s;  b : op1 NO (fun p a => if mq p = mq a then hv w p (rq a) else 0) (Zt t) p q s r = con w t p q s r  ⊢ op1 NO (fun p a => if mq p = mq a then hv w p (rq a) else 0) (Zt t) p q s r = -op1 NO (fun p a => if mq p = mq a then hv w p (rq a) else 0) (Zt t) p q r s -/ simp only [op1, (Zt_sym H ht).1.b _ q r s, mul_neg, sum_neg_distrib]
    simp only [res, sym8, eL, eS, YS_eq H ht, hp, hq, hr, hs]
    by_cases h : mq p + mq q + mq r + mq s = 4 * MO
    swap
    --> h : ¬mq p + mq q + mq r + mq s = 4 * MO  ⊢ (long)
    · have : ∀ a b c d : ℕ, a + b + c + d = mq p + mq q + mq r + mq s → (a + b + c + d = 4 * MO ↔ False) := fun _ _ _ _ k => by rw [k]; /-> k : x✝³ + x✝² + x✝¹ + x✝ = mq p + mq q + mq r + mq s  ⊢ mq p + mq q + mq r + mq s = 4 * MO ↔ False -/ exact iff_false_intro h
      simp (disch := omega) only [this, if_false]; /-> ⊢ … * (((0 - 0 - 0 + 0 + (0 - 0 - 0 + 0)) / 8 + 2 * ((0 - 0 - 0 + 0 + (0 - 0 - 0 + 0)) / 8)) * Zt t p q r s - (if p < 2 ∧ q < 2 ∧ r < 2 ∧ s < 2 then 0 else (0 - 0 - 0 + 0 + (0 - 0 - 0 + 0)) / 8 - sd t 0 * ((0 - 0 - 0 + 0 + (0 - 0 - 0 + 0)) / 8)) ^ 2 / (kk p + kk q + kk r + kk s)) = if r < s ∧ p + q ≤ r + s ∧ False then … else 0 -/ simp
    --> h : mq p + mq q + mq r + mq s = 4 * MO  ⊢ (long)
    have : ∀ a b c d : ℕ, a + b + c + d = mq p + mq q + mq r + mq s → (a + b + c + d = 4 * MO ↔ True) := fun _ _ _ _ k => by rw [k]; /-> k : x✝³ + x✝² + x✝¹ + x✝ = mq p + mq q + mq r + mq s  ⊢ mq p + mq q + mq r + mq s = 4 * MO ↔ True -/ exact iff_true_intro h
    simp (disch := omega) only [this, if_true, and_true]
    refine Eq.trans (congrArg _ (?_ : _ = eD t p q r s)) (by unfold wgt; /-> ⊢ … * eD t p q r s = if r < s ∧ p + q ≤ r + s then ↑(if p + q < r + s then 2 else if p + q = r + s then 1 else 0) * eD t p q r s else 0 -/ split_ifs <;> first | omega | simp)
    have s2 := (Zt_sym H (t := 2) (by omega)).1
    --> s2 : Sym 1 (Zt 2)  ⊢ (long)
    have g : ∀ x : ℝ, (if t < 2 then 2 * sd t 0 * x else 0) = 2 * sd t 0 * x := fun x => by
      --> x : ℝ  ⊢ (if t < 2 then 2 * sd t 0 * x else 0) = 2 * sd t 0 * x
      split_ifs; rfl; rw [show t = 2 by omega, H.f_c1.2.2.2.2.2.1]; /-> h✝ : ¬t < 2  ⊢ 0 = 2 * 0 * x -/ ring
    have z : ∀ t, ten t p q r s = Zt t p q r s := fun t => by rw [Zt_val t hp hq hr hs, if_pos h]
    have c := fun w t ht => And.intro (And.intro (eC w t ht hp hq hr hs h) (eC w t ht hq hp hr hs (by omega))) (And.intro (eC w t ht hr hs hp hq (by omega)) (eC w t ht hs hr hp hq (by omega)))
    --> c : ∀ (w t : ℕ), t < 3 → (con w t p q s r = -con w t p q r s ∧ con w t q p s r = -con w t q p r s) ∧ con w t r s q p = -con w t r s p q ∧ con w t s r q p = -con w t s r p q
    --> ⊢ (long)
    simp only [eD, g, z, eY, eA, eG, c _ t ht, c _ 2 (by omega), sZ.a p q, sZ.a r s, sZ.b _ _ r s, sZ.b _ _ p q, sZ.f p q r s, s2.a p q, s2.a r s, s2.b _ _ r s, s2.b _ _ p q, s2.f p q r s]
    refine congrArg₂ (· * _ - · ^ 2 / _) (by ring) (if_congr Iff.rfl rfl (by ring))
  have := dual (kd_final H he) (v_final H he') H.f_kk (fun _ _ _ _ _ _ _ _ => WK_sym H) (fun p _ q _ => ite_congr (propext eq_comm) (fun h => by rw [FA_sym, lq, ← h, lq]) fun _ => rfl)
    (g := sd t 0 • src NO (Zt 2)) sZ (Zt_supp t) sr (s := SP t) (σ := sig) (L := LL t) (ν := NUQ t)
    ⟨fun j _ => sig_sq j, fun j hj p hp q hq => ((H.f_sp t ht j hj).2 p hp q hq).2, fun j hj => (H.f_sp t ht j hj).1, fun q hq => ((H.f_sp t ht 0 (by omega)).2 q hq q hq).1, H.f_ll t ht, H.f_nuq t ht⟩
    EN NTOT yva (fun j p q => un j p q + sig j * un j q p) (fun j hj p q => ?_) (fun x sx x0 => ?_) sv v0 hη
  · filter_upwards [this, eventually_ge_atTop NO] with n h l
    --> n : ℕ;  l : NO ≤ n
    rw [hL, val, dot_smul] at h
    --> h : (gC NO n WK fma (-4 * CE - EN) ((co e) v - cx (Zt t)) + 2 * (sd t 0 * dot NO (src NO (Zt 2)) (rE ((co e) v) - Zt t)) - 4 * ∑ j ∈ range 7, s2 NTOT fun p r => (un j p r + sig j * un j r p) * s2 NO fun q u => SP t j q u * ((1 - sig j) * rE ((co e) v) p r q u + 2 * rE ((co e) v) p q r u)) + DUAL t ≤ En v - EN * ‖L2 v‖ ^ 2 + η
    have sc := Sym.re (co_sym e sv)
    --> sc : Sym 1 (rE ((co e) v))
    have k : ∑ j ∈ range 7, s2 NTOT (fun p r => (un j p r + sig j * un j r p) * s2 NO fun q u => SP t j q u * ((1 - sig j) * rE (co e v) p r q u + 2 * rE (co e v) p q r u)) =
        -sd t 1 * dot NTOT (del (Fs t)) (rE (co e v)) := by
      rw [dot_del (m2.trans mN) (tailFs H t) sc.b, sum_range_add _ 5 2, sum_eq_zero, zero_add, mul_sum]
      --> ⊢ (∑ x ∈ range 2, s2 NTOT fun p r => (un (5 + x) p r + sig (5 + x) * un (5 + x) r p) * s2 NO fun q u => SP t (5 + x) q u * ((1 - sig (5 + x)) * rE ((co e) v) p r q u + 2 * rE ((co e) v) p q r u)) = ∑ i ∈ range 2, -sd t 1 * (2 * s2 NTOT fun p r => Fs t i p r * (rE ((co e) v) p i r i - rE ((co e) v) i p r i))
      · refine sr_cg fun o ho => ?_
        --> o : ℕ;  ho : o < 2
        --> ⊢ (s2 NTOT fun p r => (un (5 + o) p r + sig (5 + o) * un (5 + o) r p) * s2 NO fun q u => SP t (5 + o) q u * ((1 - sig (5 + o)) * rE ((co e) v) p r q u + 2 * rE ((co e) v) p q r u)) = -sd t 1 * (2 * s2 NTOT fun p r => Fs t o p r * (rE ((co e) v) p o r o - rE ((co e) v) o p r o))
        rw [← s2_mul, ← s2_mul, add_comm 5]; refine s2_cg fun p hp r hr => ?_
        --> p : ℕ;  hp : p < NTOT;  r : ℕ;  hr : r < NTOT
        --> ⊢ ((un (o + 5) p r + sig (o + 5) * un (o + 5) r p) * s2 NO fun q u => SP t (o + 5) q u * ((1 - sig (o + 5)) * rE ((co e) v) p r q u + 2 * rE ((co e) v) p q r u)) = -sd t 1 * (2 * (Fs t o p r * …))
        have s1 : sig (o + 5) = 1 := if_pos (H.f_eod o (by omega))
        have u : un (o + 5) p r + sig (o + 5) * un (o + 5) r p = Fm o p r := by
          simp only [Fm, hp, hr, and_self, if_true, un, bx, add_comm (mq r), s1, one_mul]; split_ifs with k; swap; /-> k : ¬mq p + mq r = 2 * MO  ⊢ 0 + 0 = 0 -/ exact add_zero _
          --> k : mq p + mq r = 2 * MO
          --> ⊢ UM (o + 5) (ix (lq p) (rq r) (rq p)) + UM (o + 5) (ix (lq r) (rq p) (rq r)) = 2 * UM (o + 7) (ix (lq p) (rq p) (rq r))
          have l : lq r = lq p := by unfold lq dif; /-> ⊢ mq r - MO + (MO - mq r) = mq p - MO + (MO - mq p) -/ omega
          rw [l]; /-> ⊢ … + UM (o + 5) (ix (lq p) (rq p) (rq r)) = … -/ exact H.f_us o ho _ (H.f_flat1 p hp).1 _ (H.f_flat1 p hp).2.1 _ (l ▸ (H.f_flat1 r hr).2.1)
        rw [u, sc.a p o]; simp [s1, SP, s2, kd, show o < NO by omega, Fs]; /-> ⊢ Fm o p r * (2 * sd t 1 * amp t o * (2 * rE ((co e) v) p o r o)) = sd t 1 * (2 * (amp t o * Fm o p r * (rE ((co e) v) p o r o + rE ((co e) v) p o r o))) -/ ring
      --> ⊢ ∀ x ∈ range 5, (s2 NTOT fun p r => (un x p r + sig x * un x r p) * s2 NO fun q u => SP t x q u * ((1 - sig x) * rE ((co e) v) p r q u + 2 * rE ((co e) v) p q r u)) = 0
      · refine fun j hj => (s2_cg (g := fun _ _ => 0) fun p hp r hr => ?_).trans (by simp [s2])
        --> j : ℕ;  hj : j ∈ range 5;  p : ℕ;  hp : p < NTOT;  r : ℕ;  hr : r < NTOT
        --> ⊢ ((un j p r + sig j * un j r p) * s2 NO fun q u => SP t j q u * ((1 - sig j) * rE ((co e) v) p r q u + 2 * rE ((co e) v) p q r u)) = 0
        rw [un, bx_sym H (σ := -sig j) (fun l a i b k c => by linarith only [H.f_um j (mem_range.1 hj) l a k c i b]) hp hr]; /-> ⊢ ((-sig j * bx (fun l i q => UM j (ix l q i)) r p + sig j * bx (fun l i q => UM j (ix l q i)) r p) * …) = 0 -/ ring
    rw [k] at h; /-> h : … - 4 * (-sd t 1 * dot NTOT (del (Fs t)) (rE ((co e) v))) + DUAL t ≤ En v - EN * ‖L2 v‖ ^ 2 + η -/ linarith only [h, gap_final H (w := t % 2) (by omega) l (one_pow 2) ((co_sym e sv).sub sZ.cx)]
  --> j : ℕ;  hj : j < 7;  p q : ℕ
  --> ⊢ cf e (L2 (yy j)) p q - (cf e (L2 (↑0.5 • Ys j + gem ch NTOT (un j) - gem ch NO (KMA j))) p q + ↑(sig j) * cf e (L2 (↑0.5 • Ys j + gem ch NTOT (un j) - gem ch NO (KMA j))) q p) = ↑((if p < NO ∧ q < NO then yva j p q else 0) - if p < NTOT ∧ q < NTOT then un j p q + sig j * un j q p else 0)
  · have := swap_inner (Ys_swap H (show j < 9 by omega)) (e p) (e q)
    --> this : inner ℂ ((tL (e p)) (e q)) (L2 (Ys j)) = ↑(sig j) * inner ℂ ((tL (e q)) (e p)) (L2 (Ys j))
    rw [← cf, ← cf] at this
    --> this : cf e (L2 (Ys j)) p q = ↑(sig j) * cf e (L2 (Ys j)) q p
    simp only [yy, cf_add, cf_sub, cf_smul, cf_gem he, cf_gem he', this, and_comm (a := q < _), yva, YV]
    rw [show (0.5 : ℝ) = 1 / 2 by norm_num]; split_ifs <;> push_cast <;> ring
  --> x : ℕ → ℕ → ℕ → ℕ → ℝ;  sx : Sym 1 x;  x0 : x 0 1 0 1 = 0
  --> ⊢ dot NO (GZ NO WK fma (-4 * CE - EN) (Zt t) + 4 • op1 NO kpa (Zt t) + 2 • YS 7 yva (SP t) sig) x = dot NO res x + dot NO (sd t 0 • src NO (Zt 2)) x
  · rw [hL, dot_smul, dot_sym8 L sx, dot_sym8 (src NO (Zt 2)) sx]; simp only [dot]; sums; refine s4_cg fun p _ q _ r _ s _ => ?_
    --> p : ℕ;  x✝³ : p < NO;  q : ℕ;  x✝² : q < NO;  r : ℕ;  x✝¹ : r < NO;  s : ℕ;  x✝ : s < NO
    --> ⊢ sym8 L p q r s * x p q r s = res p q r s * x p q r s + sd t 0 * (sym8 (src NO (Zt 2)) p q r s * x p q r s)
    simp only [res]; split_ifs with k; swap; /-> k : ¬(p < 2 ∧ q < 2 ∧ r < 2 ∧ s < 2)  ⊢ sym8 L p q r s * x p q r s = (sym8 L p q r s - sd t 0 * sym8 (src NO (Zt 2)) p q r s) * x p q r s + … -/ ring
    --> k : p < 2 ∧ q < 2 ∧ r < 2 ∧ s < 2
    --> ⊢ sym8 L p q r s * x p q r s = 0 * x p q r s + sd t 0 * (sym8 (src NO (Zt 2)) p q r s * x p q r s)
    have z1 : ∀ p r s, x p p r s = 0 := fun p r s => by linarith only [sx.a p p r s]
    have z2 : ∀ p q r, x p q r r = 0 := fun p q r => by linarith only [sx.b p q r r]
    obtain ⟨_, _, _, _⟩ := k
    --> left✝² : p < 2;  left✝¹ : q < 2;  left✝ : r < 2;  right✝ : s < 2
    rw [show x p q r s = 0 by interval_cases p <;> interval_cases q <;> interval_cases r <;> interval_cases s <;> simp [z1, z2, x0, sx.a 0 1, sx.b 0 1 0 1]]; /-> ⊢ sym8 L p q r s * 0 = 0 * 0 + sd t 0 * (sym8 (src NO (Zt 2)) p q r s * 0) -/ ring

lemma sumB {p} (hp : p < NTOT) (f : ℕ → ℝ) : ∑ q ∈ range NTOT, (if mq p = mq q then f (rq q) else 0) = ∑ i ∈ range (nb (lq p)), f i ∧
    ∑ q ∈ range NTOT, (if mq p + mq q = 2 * MO then f (rq q) else 0) = ∑ i ∈ range (nb (lq p)), f i := by
  constructor
  --> ⊢ (∑ q ∈ range NTOT, if mq p = mq q then f (rq q) else 0) = ∑ i ∈ range (nb (lq p)), f i
  · rw [← lq_eq, ← (Fb H).blk (fl1 H hp).1, sum_range]; /-> ⊢ (∑ i, if mq p = mq ↑i then f (rq ↑i) else 0) = ∑ p_1, if (Fb H).mz p_1 = mz p then f ((Fb H).ri p_1) else 0 -/ simp only [Fb, mz_eq, eq_comm (a := mq p)]
  --> ⊢ (∑ q ∈ range NTOT, if mq p + mq q = 2 * MO then f (rq q) else 0) = ∑ i ∈ range (nb (lq p)), f i
  · rw [← lq_eq, ← (Fb H).neg.blk (fl1 H hp).1, sum_range]; /-> ⊢ (∑ i, if mq p + mq ↑i = 2 * MO then f (rq ↑i) else 0) = ∑ p_1, if (Fb H).neg.mz p_1 = mz p then f ((Fb H).neg.ri p_1) else 0 -/ simp only [Fb, Flat.neg, eq_comm (b := mz p), mz_eq]
lemma sum_PBS (w o) : ∑ p ∈ range NTOT, fPB w o (lq p) (rq p) = PBS w o := by
  refine Eq.trans ?_ ((Fb H).all (PBt w o)); rw [sum_range]; refine sum_congr rfl fun p _ => ?_
  --> p : Fin NTOT;  x✝ : p ∈ univ  ⊢ fPB w o (lq ↑p) (rq ↑p) = PBt w o ((Fb H).mz p).natAbs ((Fb H).ri p)
  rw [PBt, if_pos ((Fb H).lt p).2]; /-> ⊢ fPB w o (lq ↑p) (rq ↑p) = fPB w o ((Fb H).mz p).natAbs ((Fb H).ri p) -/ simp only [Fb, lq_eq]
lemma bx_dot (A B : ℕ → R2) {p} (hp : p < NTOT) : ∑ q ∈ range NTOT, bx A p q * bx B p q = ∑ i ∈ range (nb (lq p)), A (lq p) (rq p) i * B (lq p) (rq p) i := by
  rw [← (sumB H hp _).2]; refine sr_cg fun q _ => ?_; unfold bx; /-> q : ℕ;  x✝ : q < NTOT  ⊢ ((if mq p + mq q = 2 * MO then A (lq p) (rq p) (rq q) else 0) * if mq p + mq q = 2 * MO then B (lq p) (rq p) (rq q) else 0) = if mq p + mq q = 2 * MO then A (lq p) (rq p) (rq q) * B (lq p) (rq p) (rq q) else 0 -/ split_ifs <;> ring
lemma bx_q1 (M A : ℕ → R2) {p} (hp : p < NTOT) : q1 NTOT (bn M) (bx A p) = q1 (nb (lq p)) (M (lq p)) (A (lq p) (rq p)) := by
  simp only [q1, s2]; rw [← (sumB H hp _).2]; refine sr_cg fun q hq => ?_
  --> q : ℕ;  hq : q < NTOT
  --> ⊢ ∑ x ∈ range NTOT, bx A p q * bn M q x * bx A p x = if mq p + mq q = 2 * MO then ∑ x ∈ range (nb (lq p)), A (lq p) (rq p) (rq q) * M (lq p) (rq q) x * A (lq p) (rq p) x else 0
  split_ifs with h; swap; /-> h : ¬mq p + mq q = 2 * MO  ⊢ ∑ x ∈ range NTOT, bx A p q * bn M q x * bx A p x = 0 -/ simp [bx, h]
  --> h : mq p + mq q = 2 * MO
  --> ⊢ ∑ x ∈ range NTOT, bx A p q * bn M q x * bx A p x = ∑ x ∈ range (nb (lq p)), A (lq p) (rq p) (rq q) * M (lq p) (rq q) x * A (lq p) (rq p) x
  rw [← (sumB H hp _).2]; refine sr_cg fun r hr => ?_
  --> r : ℕ;  hr : r < NTOT
  --> ⊢ bx A p q * bn M q r * bx A p r = if mq p + mq r = 2 * MO then A (lq p) (rq p) (rq q) * M (lq p) (rq q) (rq r) * A (lq p) (rq p) (rq r) else 0
  simp only [bx, bn, show lq q = lq p by unfold lq dif; omega]; /-> ⊢ (((if mq p + mq q = 2 * MO then A (lq p) (rq p) (rq q) else 0) * if mq q = mq r then M (lq p) (rq q) (rq r) else 0) * if mq p + mq r = 2 * MO then A (lq p) (rq p) (rq r) else 0) = … -/ split_ifs <;> first | omega | ring
omit H in
lemma RB.orb {F : S1 → S1 → ℂ} (h : RB F) {A : R2} (e : ∀ p < NTOT, ∀ q < NTOT, F (ch p) (ch q) = A p q) (x) : (F (orb ch NTOT x) (orb ch NTOT x)).re = q1 NTOT A x := by
  rw [Q.orb, h.sum e, Complex.ofReal_re, ← q1_eq]; /-> ⊢ ∑ i ∈ range NTOT, x i * ∑ j ∈ range NTOT, x j * A i j = ∑ i ∈ range NTOT, x i * ∑ j ∈ range NTOT, A i j * x j -/ simp only [mul_comm]
lemma Vn_orb {a} (ha : a < 5) (x) : Vn a (orb ch NTOT x) = q1 NTOT (bn (om a)) x := (rb_form (tmp_coul _).form).orb (fun _ p _ q => ch_V H (k := 0) (by omega) ha p q) x
lemma hq_orb (x) : hq (orb ch NTOT x) = q1 NTOT hma x := by
  rw [hq, ← Tf_self, rb_Tf.orb fun _ p _ q => ch_T H p q, sr_cg fun a ha => congrArg _ (Vn_orb H ha x)]; simp only [q1, ← s2_mul, ← s2_sum, ← s2_minus]
  --> ⊢ (s2 NTOT fun p q => x p * bn (om 10) p q * x q - ∑ i ∈ range 5, ZN i * (x p * bn (om i) p q * x q)) = s2 NTOT fun p q => x p * hma p q * x q
  refine s2_cg fun p _ q _ => ?_; simp only [hma, bn, HM, om, zn_eq, sum_range_succ, sum_range_zero]; /-> p : ℕ;  x✝¹ : p < NTOT;  q : ℕ;  x✝ : q < NTOT  ⊢ (long) -/ split_ifs <;> ring
lemma Fm_row (o) {p q} (hp : p < NTOT) (hq : q < NTOT) : Fm o p q = 2 * bx (tb (UM (o + 7))) p q := by
  rw [Fm, if_pos ⟨hp, hq⟩]; unfold bx tb; /-> ⊢ (if mq p + mq q = 2 * MO then (fun l i k => 2 * UM (o + 7) (ix l i k)) (lq p) (rq p) (rq q) else 0) = 2 * if mq p + mq q = 2 * MO then UM (o + 7) (ix (lq p) (rq p) (rq q)) else 0 -/ split_ifs <;> ring
lemma Fm_q1 (t o A) {p} (hp : p < NTOT) : q1 NTOT A (Fs t o p) = amp t o ^ 2 * 4 * q1 NTOT A (bx (tb (UM (o + 7))) p) := by
  rw [q1, q1, ← s2_mul]; /-> ⊢ (s2 NTOT fun p_1 q => Fs t o p p_1 * A p_1 q * Fs t o p q) = s2 NTOT fun p_1 q => amp t o ^ 2 * 4 * (bx (tb (UM (o + 7))) p p_1 * A p_1 q * bx (tb (UM (o + 7))) p q) -/ exact s2_cg fun q a r b => by simp only [Fs, Fm_row H o hp a, Fm_row H o hp b]; /-> q : ℕ;  a : q < NTOT;  r : ℕ;  b : r < NTOT  ⊢ amp t o * (2 * bx (tb (UM (o + 7))) p q) * A q r * (amp t o * (2 * bx (tb (UM (o + 7))) p r)) = amp t o ^ 2 * 4 * (bx (tb (UM (o + 7))) p q * A q r * bx (tb (UM (o + 7))) p r) -/ ring
lemma Fs_n1 (t o) {p} (hp : p < NTOT) : n1 NTOT (Fs t o p) = amp t o ^ 2 * 4 * qN o (lq p) (rq p) := by
  rw [← q1_dl, Fm_q1 H t o _ hp, q1_dl]; /-> ⊢ amp t o ^ 2 * 4 * n1 NTOT (bx (tb (UM (o + 7))) p) = amp t o ^ 2 * 4 * qN o (lq p) (rq p) -/ simp only [n1, qN, sq, bx_dot H _ _ hp, tb]
lemma nF_eq (t o) : s2 NTOT (fun p q => Fs t o p q ^ 2) = amp t o ^ 2 * PBS 0 o := by
  rw [← sum_PBS H, mul_sum]; /-> ⊢ (s2 NTOT fun p q => Fs t o p q ^ 2) = ∑ i ∈ range NTOT, amp t o ^ 2 * fPB 0 o (lq i) (rq i) -/ exact sr_cg fun p hp => (Fs_n1 H t o hp).trans (mul_assoc ..)
lemma J_final (t) {o} (ho : o < 2) : ∑ q ∈ range NTOT, wt NO q * Vq (tp (ch o) (orb ch NTOT (Fs t o q))) ≤ amp t o ^ 2 * PBS 2 o := by
  obtain ⟨p0, p1, -, p2⟩ := H.f_pp o ho
  --> p0 : 0 < pp o 0;  p1 : 0 < pp o 1;  p2 : ∀ i < NSP, 0 < sp o i 0 ∧ 0 < sp o i 1
  obtain ⟨m2, mN, -, -, b⟩ := H.f_basic
  --> m2 : 2 ≤ NO;  mN : NO ≤ NTOT;  b : ∀ p < 2, mq p = MO ∧ rq p = p
  obtain ⟨b1, b2⟩ := b o ho
  --> b1 : mq o = MO;  b2 : rq o = o
  have oN : o < NTOT := by omega
  let a : S1 := ∑ i ∈ range NSP, (sp o i 0 : ℂ) • gp 0 (sp o i 1) (rn o)
  have z : mz o = 0 := by simp [mz, b1]
  have f := fl1 H oN
  --> f : (mz o).natAbs < LB ∧ rq o < nb (mz o).natAbs
  have c : ch o = ∑ i ∈ range (wid 0 o), (CC (ix 0 o i) : ℂ) • gp 0 (alp 0 i) (cen 0 i) := by
    rw [z, b2] at f; rw [ch, z, b2]; /-> f : Int.natAbs 0 < LB ∧ o < nb (Int.natAbs 0)  ⊢ ob 0 o = ∑ i ∈ range (wid 0 o), ↑(CC (ix 0 o i)) • gp 0 (alp 0 i) (cen 0 i) -/ exact sr_cg fun i h => by rw [CC_eq H (l := 0) f.1 f.2 (h.trans_le (wid_le H f.1 f.2))]; /-> i : ℕ;  h : i < wid (Int.natAbs 0) o  ⊢ ↑(CCt (Int.natAbs 0) i o) • pr 0 i = ↑(CCt 0 i o) • gp 0 (alp 0 i) (cen 0 i) -/ rfl
  have al : ∀ i < wid 0 o, 0 < alp 0 i := fun i h => by rw [z, b2] at f; /-> f : Int.natAbs 0 < LB ∧ o < nb (Int.natAbs 0);  i : ℕ;  h : i < wid 0 o  ⊢ 0 < alp 0 i -/ exact al0 H f.1 (h.trans_le (wid_le H f.1 f.2))
  have s1 : inner ℂ (L2 a) (L2 a) = aaS o := (rb_inner L2).sum (fun i a j b => (gp_S (p2 i a).2 (p2 j b).2 ..).trans (by rw [if_pos rfl]; rfl)) _ _
  have t1 : Tf a a = aaT o := rb_Tf.sum (fun i a j b => (gp_T (p2 i a).2 (p2 j b).2 ..).trans (by rw [if_pos rfl]; rfl)) _ _
  have s2 : inner ℂ (L2 (ch o)) (L2 a) = oaS o := c ▸ (rb_inner L2).sum (fun i a j b => (gp_S (al i a) (p2 j b).2 ..).trans (by rw [if_pos rfl]; rfl)) _ _
  have t2 : Tf (ch o) a = oaT o := c ▸ rb_Tf.sum (fun i a j b => (gp_T (al i a) (p2 j b).2 ..).trans (by rw [if_pos rfl]; rfl)) _ _
  have k := jbound (ch o) a NSP (sp o · 0) (sp o · 1) p2 o (fun x => by
    --> x : Space  ⊢ a x = ∑ i ∈ range NSP, ↑(sp o i 0) * gs (sp o i 1) (ax (RN o)) x
    simp only [a, sapp]; exact sr_cg fun i h => by rw [SchwartzMap.smul_apply, gp_coe (p2 i h).2, prim0]; rfl) p0 p1
  --> k : ∀ (f : S1), Vq (tp (ch o) f) ≤ (1 + pp o 0) * ‖L2 a‖ ^ 2 * Vn o f + (1 + 1 / pp o 0) * (Tq (ch o - a) / pp o 1 + pp o 1 / 2 * ‖L2 (ch o - a)‖ ^ 2) * ‖L2 f‖ ^ 2
  clear_value a
  rw [map_sub, nsub, ← re_self (L2 a), ← re_self (L2 (ch o)), s1, s2, ch_S H oN oN, ← Tf_self] at k
  --> k : ∀ (f : S1), Vq (tp (ch o) f) ≤ (1 + pp o 0) * (↑(aaS o)).re * Vn o f + (1 + 1 / pp o 0) * ((Tf (ch o - a) (ch o - a)).re / pp o 1 + pp o 1 / 2 * ((↑(dl o o)).re - 2 * (↑(oaS o)).re + (↑(aaS o)).re)) * ‖L2 f‖ ^ 2
  simp only [(rb_Tf.l _).sub, (rb_Tf.r _).sub, Complex.sub_re, Tf_re a (ch o), t1, t2, ch_T H oN oN, Complex.ofReal_re, dl, bn, if_true, ← lq_eq, z, b2, Int.natAbs_zero, om] at k
  --> k : ∀ (f : S1), Vq (tp (ch o) f) ≤ (1 + pp o 0) * aaS o * Vn o f + (1 + 1 / pp o 0) * ((OM 10 (ix 0 o o) - oaT o - (oaT o - aaT o)) / pp o 1 + pp o 1 / 2 * (1 - 2 * oaS o + aaS o)) * ‖L2 f‖ ^ 2
  rw [← sum_PBS H, mul_sum]; refine sum_le_sum fun q hq => (mul_le_mul_of_nonneg_left (k _) (by unfold wt; positivity)).trans (le_of_eq ?_)
  --> q : ℕ;  hq : q ∈ range NTOT
  --> ⊢ wt NO q * ((1 + pp o 0) * aaS o * Vn o (orb ch NTOT (Fs t o q)) + (1 + 1 / pp o 0) * ((OM 10 (ix 0 o o) - oaT o - (oaT o - aaT o)) / pp o 1 + pp o 1 / 2 * (1 - 2 * oaS o + aaS o)) * ‖L2 (orb ch NTOT (Fs t o q))‖ ^ 2) = amp t o ^ 2 * fPB 2 o (lq q) (rq q)
  rw [mem_range] at hq
  --> hq : q < NTOT
  have f := H.f_flat1 q hq
  --> f : lq q < LB ∧ rq q < nb (lq q) ∧ fx (mq q) (rq q) = q ∧ (q < NO ∨ na (lq q) ≤ rq q) ∧ (NO ≤ q ∨ rq q < na (lq q))
  rw [Vn_orb H (by omega), ← re_self, (rb_inner L2).orb fun _ p _ q => ch_S H p q, q1_dl, Fs_n1 H t o hq, Fm_q1 H t o _ hq, bx_q1 H _ _ hq,
    show q1 _ (om o (lq q)) (tb (UM (o + 7)) (lq q) (rq q)) = qV o (lq q) (rq q) from half_form (fun i b j c => OM_sym H f.1 b c (by omega)) _]
  --> ⊢ wt NO q * ((1 + pp o 0) * aaS o * (amp t o ^ 2 * 4 * qV o (lq q) (rq q)) + … * (amp t o ^ 2 * 4 * qN o (lq q) (rq q))) = amp t o ^ 2 * fPB 2 o (lq q) (rq q)
  simp only [fPB, wt, JA, JB, Nat.reduceEqDiff, if_true, if_false]; /-> ⊢ (if q < NO then 2 else 1) * … = amp t o ^ 2 * (↑(if rq q < na (lq q) then 8 else 4) * ((1 + pp o 0) * aaS o * qV o (lq q) (rq q) + (1 + 1 / pp o 0) * ((OM 10 (ix 0 o o) - 2 * oaT o + aaT o) / pp o 1 + pp o 1 / 2 * (1 - 2 * oaS o + aaS o)) * qN o (lq q) (rq q))) -/ split_ifs <;> first | omega | ring
lemma delta_final {o} (ho : o < 2) : Vq (yy (o + 7)) + 2 * Vq (gem ch NTOT (Fm o) - yy (o + 7)) ≤ VDE o := by
  have j8 : o + 7 < 9 := by omega
  have k0 : ekr (o + 7) = 0 := if_neg (by omega)
  refine add_le_add (by rw [Vq_KF, ← k0, yy_yy H j8 j8 rfl, Complex.ofReal_re]) (mul_le_mul_of_nonneg_left ?_ zero_le_two)
  --> ⊢ … ≤ (PBS 4 o + eeT (o + 7)) / pp o 2 + pp o 2 / 2 * (PBS 3 o + eeH 0 (o + 7) (o + 7))
  have e : gem ch NTOT (Fm o) - yy (o + 7) = gem ch NTOT (bx (tb (XM o))) - Ys (o + 7) := by
    rw [yy, sub_add_eq_sub_sub_swap, show gem ch NO (YP (o + 7)) = gem ch NTOT fun p q => if p < NO ∧ q < NO then YP (o + 7) p q else 0 from
      (s2_cg fun p a q b => by simp only [a, b, and_self, if_true]).trans (gem_ext H.f_basic.2.1 fun _ _ h => if_neg h).symm, ← gem_sub]
    --> ⊢ (gem ch NTOT fun p q => Fm o p q - if p < NO ∧ q < NO then YP (o + 7) p q else 0) - Ys (o + 7) = …
    refine congrArg (· - _) (s2_cg fun p hp q hq => congrArg (fun x : ℝ => (x : ℂ) • _) ?_)
    --> p : ℕ;  hp : p < NTOT;  q : ℕ;  hq : q < NTOT
    --> ⊢ (fun p q => Fm o p q - if p < NO ∧ q < NO then YP (o + 7) p q else 0) p q = bx (tb (XM o)) p q
    have a := H.f_flat1 p hp; have b := H.f_flat1 q hq
    --> a : lq p < LB ∧ rq p < nb (lq p) ∧ fx (mq p) (rq p) = p ∧ (p < NO ∨ na (lq p) ≤ rq p) ∧ (NO ≤ p ∨ rq p < na (lq p))
    --> b : lq q < LB ∧ rq q < nb (lq q) ∧ fx (mq q) (rq q) = q ∧ (q < NO ∨ na (lq q) ≤ rq q) ∧ (NO ≤ q ∨ rq q < na (lq q))
    simp only [Fm_row H o hp hq, bx, YP, YA, show ¬o + 7 < 7 by omega, if_false]
    --> ⊢ ((2 * if mq p + mq q = 2 * MO then tb (UM (o + 7)) (lq p) (rq p) (rq q) else 0) - if p < NO ∧ q < NO then if mq p + mq q = 2 * MO then -if mq p + mq q = 2 * MO then OM (o + 7 + 13) (ix (lq p) (rq p) (rq q)) else 0 else 0 else 0) = if mq p + mq q = 2 * MO then tb (XM o) (lq p) (rq p) (rq q) else 0
    by_cases h : mq p + mq q = 2 * MO; swap; /-> h : ¬mq p + mq q = 2 * MO -/ simp [h]
    --> h : mq p + mq q = 2 * MO
    rw [show lq q = lq p by unfold lq dif; omega] at b
    --> b : lq p < LB ∧ rq q < nb (lq p) ∧ fx (mq q) (rq q) = q ∧ (q < NO ∨ na (lq p) ≤ rq q) ∧ (NO ≤ q ∨ rq q < na (lq p))
    simp only [h, if_true, tb, XM, dec H a.1 a.2.1 b.2.1]; /-> ⊢ (2 * UM (o + 7) (ix (lq p) (rq p) (rq q)) - if p < NO ∧ q < NO then -… else 0) = 2 * UM (o + 7) (ix (lq p) (rq p) (rq q)) + if rq p < na (lq p) ∧ rq q < na (lq p) then OM (o + 20) (ix (lq p) (rq p) (rq q)) else 0 -/ split_ifs <;> first | omega | ring
  have xs : ∀ p < NTOT, ∀ q < NTOT, bx (tb (XM o)) p q = bx (tb (XM o)) q p := fun p hp q hq => (bx_sym H (fun l a i b k c => by
    --> p : ℕ;  hp : p < NTOT;  q : ℕ;  hq : q < NTOT;  l : ℕ;  a : l < LB;  i : ℕ;  b : i < nb l;  k : ℕ
    --> c : k < nb l  ⊢ tb (XM o) l i k = 1 * tb (XM o) l k i
    have := om_Y H j8 a b c
    --> this : om (o + 7 + 13) l i k = sig (o + 7) * om (o + 7 + 13) l k i
    rw [show sig (o + 7) = 1 from if_pos (H.f_eod (o + 2) (by omega)), one_mul] at this
    --> this : om (o + 7 + 13) l i k = om (o + 7 + 13) l k i
    simp only [tb, XM, dec H a b c, dec H a c b, one_mul, (H.f_uf o ho l a i b k c).1, and_comm (a := i < _)]; congr 2) hp hq).trans (one_mul _)
  rw [e]; refine (soft2 (H.f_pp o ho).2.2.1 _ (hi_T _)).trans (le_of_eq (congrArg₂ (· / _ + _ * ·) ?_ ?_))
  --> ⊢ (∑ k, ‖L2 ((dv (ev k, 0)) (gem ch NTOT (bx (tb (XM o))) - Ys (o + 7)))‖ ^ 2) / 2 = PBS 4 o + eeT (o + 7)
  · have r : ∀ f g, (TF f g).re = (TF g f).re := fun f g => by simp only [TF, Complex.div_ofNat_re, Complex.re_sum]; congr 1; /-> f g : S2  ⊢ ∑ i, (inner ℂ (L2 ((dv (ev i, 0)) f)) (L2 ((dv (ev i, 0)) g))).re = ∑ i, (inner ℂ (L2 ((dv (ev i, 0)) g)) (L2 ((dv (ev i, 0)) f))).re -/ exact sum_congr rfl fun _ _ => re_comm ..
    rw [show ∀ f : S2, (∑ k, ‖L2 (dv (ev k, 0) f)‖ ^ 2) / 2 = (TF f f).re by simp only [TF, Complex.div_ofNat_re, Complex.re_sum, re_self, implies_true]]
    --> ⊢ (TF … (gem ch NTOT (bx (tb (XM o))) - Ys (o + 7))).re = PBS 4 o + eeT (o + 7)
    have a := (rb_TF.l (gem ch NTOT (bx (tb (XM o))))).gem (fun p hp q hq => (rb_TF.r (tp (ch p) (ch q))).gem (χ := ch) (v := fun r s => dl q s * bn (om 10) p r) (fun r hr s hs => by
      --> p : ℕ;  hp : p < ?m.631;  q : ℕ;  hq : q < ?m.631;  r : ℕ;  hr : r < NTOT;  s : ℕ;  hs : s < NTOT
      --> ⊢ TF (tp (ch p) (ch q)) (tp (ch r) (ch s)) = ↑(dl q s * bn (om 10) p r)
      rw [TF_tp _ _ ((dl q s : ℂ) • ch r) _ (ext_inner_left ℂ fun w => by rw [inner_ZZ, L2_tp, inner_tL, ch_S H hq hs, map_smul, inner_smul_right, mul_comm]), (rb_Tf.r _).smul, ch_T H hp hr, Complex.ofReal_mul]) _) (bx (tb (XM o)))
    --> a : TF (gem ch NTOT (bx (tb (XM o)))) (gem ch NTOT (bx (tb (XM o)))) = ↑(s2 NTOT fun p q => bx (tb (XM o)) p q * s2 NTOT fun p_1 q_1 => bx (tb (XM o)) p_1 q_1 * (dl q q_1 * bn (om 10) p p_1))
    have b : (TF (gem ch NTOT (bx (tb (XM o)))) (Ys (o + 7))).re = s2 NTOT fun p q => bx (tb (XM o)) p q * (TF (tp (ch p) (ch q)) (Ys (o + 7))).re := by
      simp only [gem, s2, (rb_TF.l _).sum', (rb_TF.l _).smul, Complex.re_sum, Complex.re_ofReal_mul]
    have c := (congrArg₂ (· + ·) b (b.trans (s2_comm ..))).trans ((s2_add ..).symm.trans (s2_cg (g := fun p q => bx (tb (XM o)) p q * bx (om (o + 22)) p q) fun p hp q hq => by
      --> p : ℕ;  hp : p < NTOT;  q : ℕ;  hq : q < NTOT
      --> ⊢ bx (tb (XM o)) p q * (TF (tp (ch p) (ch q)) (Ys (o + 7))).re + bx (tb (XM o)) q p * (TF (tp (ch q) (ch p)) (Ys (o + 7))).re = bx (tb (XM o)) p q * bx (om (o + 22)) p q
      rw [xs q hq p hp, ← mul_add, ← Complex.add_re, ch_K H ho hp hq, Complex.ofReal_re]))
    --> c : (TF (gem ch NTOT (bx (tb (XM o)))) (Ys (o + 7))).re + (TF (gem ch NTOT (bx (tb (XM o)))) (Ys (o + 7))).re = s2 NTOT fun p q => bx (tb (XM o)) p q * bx (om (o + 22)) p q
    have d : PBS 4 o = (TF (gem ch NTOT (bx (tb (XM o)))) (gem ch NTOT (bx (tb (XM o))))).re - s2 NTOT fun p q => bx (tb (XM o)) p q * bx (om (o + 22)) p q := by
      rw [a, Complex.ofReal_re, ← sum_PBS H, s2_comm, s2, s2, ← sum_sub_distrib]; refine sr_cg fun p hp => congrArg₂ (· - ·) ?_ (bx_dot H (tb (XM o)) (om (o + 22)) hp).symm
      --> p : ℕ;  hp : p < NTOT
      --> ⊢ qT o (lq p) (rq p) = ∑ q ∈ range NTOT, bx (tb (XM o)) q p * s2 NTOT fun p_1 q_1 => bx (tb (XM o)) p_1 q_1 * (dl p q_1 * bn (om 10) q p_1)
      refine (half_form (A := om 10 (lq p)) (fun i b j c => OM_sym H (H.f_flat1 p hp).1 b c (by omega)) (tb (XM o) (lq p) (rq p))).symm.trans ?_
      --> ⊢ q1 (nb (lq p)) (om 10 (lq p)) (tb (XM o) (lq p) (rq p)) = …
      rw [← bx_q1 H _ _ hp, ← q1_eq]; refine sr_cg fun q hq => congrArg₂ _ (xs p hp q hq) (sr_cg fun r hr => ?_)
      --> q : ℕ;  hq : q < NTOT;  r : ℕ;  hr : r < NTOT
      --> ⊢ bn (om 10) q r * bx (tb (XM o)) p r = ∑ q_1 ∈ range NTOT, (fun p_1 q_2 => bx (tb (XM o)) p_1 q_2 * (dl p q_2 * bn (om 10) q p_1)) r q_1
      simp [dl, hp, xs p hp r hr, mul_comm]
    simp only [(rb_TF.l _).sub, (rb_TF.r _).sub, Complex.sub_re, r (Ys _) (gem ..), Ys_T H j8, Complex.ofReal_re]; /-> ⊢ (TF (gem ch NTOT (bx (tb (XM o)))) (gem ch NTOT (bx (tb (XM o))))).re - (TF (gem ch NTOT (bx (tb (XM o)))) (Ys (o + 7))).re - ((TF (gem ch NTOT (bx (tb (XM o)))) (Ys (o + 7))).re - eeT (o + 7)) = PBS 4 o + eeT (o + 7) -/ linarith only [c, d]
  --> ⊢ ‖L2 (gem ch NTOT (bx (tb (XM o))) - Ys (o + 7))‖ ^ 2 = PBS 3 o + eeH 0 (o + 7) (o + 7)
  · have a := ((rb_inner L2).l (gem ch NTOT (bx (tb (XM o))))).gem (n := NTOT) (fun p hp q hq => ((rb_inner L2).r (tp (ch p) (ch q))).gem (χ := ch) (v := fun r s => dl p r * dl q s) (fun r hr s hs => by
      --> p : ℕ;  hp : p < NTOT;  q : ℕ;  hq : q < NTOT;  r : ℕ;  hr : r < NTOT;  s : ℕ;  hs : s < NTOT
      --> ⊢ inner ℂ (L2 (tp (ch p) (ch q))) (L2 (tp (ch r) (ch s))) = ↑(dl p r * dl q s)
      simp only [L2_tp, inner_tL, ch_S H hp hr, ch_S H hq hs, Complex.ofReal_mul]) _) (bx (tb (XM o)))
    --> a : inner ℂ (L2 (gem ch NTOT (bx (tb (XM o))))) (L2 (gem ch NTOT (bx (tb (XM o))))) = ↑(s2 NTOT fun p q => bx (tb (XM o)) p q * s2 NTOT fun p_1 q_1 => bx (tb (XM o)) p_1 q_1 * (dl p p_1 * dl q q_1))
    have b := ((rb_inner L2).l (Ys (o + 7))).gem (fun p hp q hq => ch_Y H j8 hp hq) (bx (tb (XM o)))
    --> b : inner ℂ (L2 (gem (fun p => ch p) NTOT (bx (tb (XM o))))) (L2 (Ys (o + 7))) = ↑(s2 NTOT fun p q => bx (tb (XM o)) p q * bx (om (o + 7 + 13)) p q)
    rw [map_sub, nsub, ← re_self, ← re_self, a, b, Ys_S H j8 j8]; simp only [Complex.ofReal_re]; congr 1
    --> ⊢ ((s2 NTOT fun p q => bx (tb (XM o)) p q * s2 NTOT fun p_1 q_1 => bx (tb (XM o)) p_1 q_1 * (dl p p_1 * dl q q_1)) - 2 * s2 NTOT fun p q => bx (tb (XM o)) p q * bx (om (o + 7 + 13)) p q) = PBS 3 o
    rw [← sum_PBS H, ← s2_mul, ← s2_minus]; refine sr_cg fun p hp => Eq.trans (sr_cg fun q hq => ?_) (bx_dot H (tb (XM o)) (fun l q i => XM o (ix l q i) - 2 * OM (o + 20) (ix l q i)) hp)
    --> p : ℕ;  hp : p < NTOT;  q : ℕ;  hq : q < NTOT
    --> ⊢ (fun p q => (bx (tb (XM o)) p q * …) - 2 * (bx (tb (XM o)) p q * bx (om (o + 7 + 13)) p q)) p q = bx (tb (XM o)) p q * bx (fun l q i => XM o (ix l q i) - 2 * OM (o + 20) (ix l q i)) p q
    simp only [s2, dl, mul_ite, mul_zero, mul_one, sum_ite_eq, mem_range, hp, hq, if_true]; simp only [bx, tb, om]; split_ifs <;> ring

def ww (r s : ℕ) : ℝ := ∑ k ∈ range (won (dif (mq r + mq s) (2 * MO))), dl (wol (dif (mq r + mq s) (2 * MO)) k) (pid r s)
lemma dense_final {t} (ht : t < 3) {X : R4} (hX : ∀ p q r s, X p q r s = 2 * Zt 2 p q r s - Zt t p q r s) (sX : Sym 1 X) :
    4 * s3 NO (fun q r s => q1 NO hma (X · q r s)) - EN * nR NO X + 2 * s2 NO (fun r s => (1 + ww r s / 2) * Vq (gem ch NO (X · · r s)) - ww r s / 2 * q2 NO WK (X · · r s)) +
      4 * s2 NO (fun q s => (1 + ww q s / 2) * Vq (gem ch NO (X · q · s)) - ww q s / 2 * q2 NO WK (X · q · s)) ≤
    (∑ u ∈ range NS, ∑ I ∈ range (sN u), mu u I * PRow t (bst (sb u) + I)) * (ZU * ZU / 2) := by
  have e1 : 4 * s3 NO (fun q r s => q1 NO hma (X · q r s)) - EN * nR NO X = s2 NO fun q s => -q2 NO (shiftK (GB 0 4) (GB 1 4) (GB 2 4) (gcc 4)) (X · q · s) := by
    have g : ∀ p q, GB 0 4 p q = -2 * hma p q ∧ GB 1 4 p q = 0 ∧ GB 2 4 p q = 0 := fun p q => by by_cases h : mq p = mq q <;> simp [GB, hma, h]
    have a : ∀ y : R2, q2 NO (shiftK (GB 0 4) (GB 1 4) (GB 2 4) (gcc 4)) y = ∑ r ∈ range NO, q1 NO (GB 0 4) (y · r) + ∑ r ∈ range NO, q1 NO (GB 0 4) (y r) + EN * ∑ r ∈ range NO, n1 NO (y · r) := fun y => by
      --> y : R2
      --> ⊢ q2 NO … y = (∑ r ∈ range NO, q1 NO (GB 0 4) fun x => y x r) + ∑ r ∈ range NO, q1 NO (GB 0 4) (y r) + EN * ∑ r ∈ range NO, n1 NO fun x => y x r
      simp only [q2, s4, shiftK, (g _ _).2, zero_mul, mul_zero, add_zero, mul_add, add_mul, sum_add_distrib]
      --> ⊢ ∑ x ∈ range NO, ∑ x_1 ∈ range NO, ∑ x_2 ∈ range NO, ∑ x_3 ∈ range NO, y x x_1 * (GB 0 4 x x_2 * dl x_1 x_3) * y x_2 x_3 + ∑ x ∈ range NO, ∑ x_1 ∈ range NO, ∑ x_2 ∈ range NO, ∑ x_3 ∈ range NO, y x x_1 * (dl x x_2 * GB 0 4 x_1 x_3) * y x_2 x_3 + ∑ x ∈ range NO, ∑ x_1 ∈ range NO, ∑ x_2 ∈ range NO, ∑ x_3 ∈ range NO, y x x_1 * (gcc 4 * (dl x x_2 * dl x_1 x_3)) * y x_2 x_3 = …
      iterate 2 refine congrArg₂ (· + ·) ?_ ?_
      --> ⊢ … = ∑ r ∈ range NO, q1 NO (GB 0 4) fun x => y x r
      · rw [sum_comm]; /-> ⊢ ∑ y_1 ∈ range NO, ∑ x ∈ range NO, ∑ x_1 ∈ range NO, ∑ x_2 ∈ range NO, y x y_1 * (GB 0 4 x x_1 * dl y_1 x_2) * y x_1 x_2 = … -/ simp +contextual [dl, q1, s2, -mem_range]
      --> ⊢ ∑ x ∈ range NO, ∑ x_1 ∈ range NO, ∑ x_2 ∈ range NO, ∑ x_3 ∈ range NO, y x x_1 * (dl x x_2 * GB 0 4 x_1 x_3) * y x_2 x_3 = ∑ r ∈ range NO, q1 NO (GB 0 4) (y r)
      · simp +contextual [dl, q1, s2, -mem_range]
      --> ⊢ ∑ x ∈ range NO, ∑ x_1 ∈ range NO, ∑ x_2 ∈ range NO, ∑ x_3 ∈ range NO, y x x_1 * (gcc 4 * (dl x x_2 * dl x_1 x_3)) * y x_2 x_3 = EN * ∑ r ∈ range NO, n1 NO fun x => y x r
      · rw [sum_comm]; simp +contextual [dl, n1, gcc, -mem_range]; sums; under; /-> x✝² : x✝³ ∈ range NO;  x✝ : x✝¹ ∈ range NO  ⊢ y x✝¹ x✝³ * EN * y x✝¹ x✝³ = EN * y x✝¹ x✝³ ^ 2 -/ ring
    have b : s3 NO (fun q s r => q1 NO hma fun p => X r q p s) = s3 NO fun q s r => q1 NO hma (X · q r s) := by
      rw [s3_01]; /-> ⊢ (s3 NO fun p q r => q1 NO hma fun p_1 => X r q p_1 p) = s3 NO fun q s r => q1 NO hma fun x => X x q r s -/ exact s3_cg fun q _ s _ r _ => by simp only [sX.f _ q r s, one_mul]
    rw [nR, s4_in, s3_12, s3_12 NO fun _ _ _ => ∑ _ ∈ _, _]; simp only [a]; simp only [show GB 0 4 = fun p q => -2 * hma p q from funext₂ fun p q => (g p q).1, q1_mul]
    --> ⊢ ((4 * s3 NO fun p q r => q1 NO hma fun x => X x p r q) - EN * s3 NO fun p q r => ∑ x ∈ range NO, X x p r q ^ 2) = s2 NO fun q s => -(((∑ x ∈ range NO, -2 * q1 NO hma fun x_1 => X x_1 q x s) + ∑ x ∈ range NO, -2 * q1 NO hma fun x2 => X x q x2 s) + EN * ∑ r ∈ range NO, n1 NO fun x => X x q r s)
    simp only [s2, s3, n1, sum_neg_distrib, sum_add_distrib, ← mul_sum] at b ⊢; /-> b : (∑ x ∈ range NO, ∑ x_1 ∈ range NO, ∑ x_2 ∈ range NO, q1 NO hma fun p => X x_2 x p x_1) = ∑ x ∈ range NO, ∑ x_1 ∈ range NO, ∑ x_2 ∈ range NO, q1 NO hma fun x_3 => X x_3 x x_2 x_1  ⊢ (long) -/ linarith only [b]
  let T1 := fun u I J => (if u % 4 < 2 then 4 else 12) * TK 0 (bst (sb u) + I) J - TS 4 (bst (sb u) + I) J
  let T2 := fun u I J => (if u % 4 < 2 then 4 else 12) * (TK 0 (bst (sb u) + I) J - WT (sb u) I J) / 2
  let c := fun u I q s => ∑ K ∈ range (sN u), zc (NX t) (sb u) I K * be rf u K q s
  rw [e1, ← s2_mul, ← s2_mul, ← s2_add, ← s2_add]
  --> ⊢ (s2 NO fun p q => (-q2 NO (shiftK (GB 0 4) (GB 1 4) (GB 2 4) (gcc 4)) fun x1 x2 => X x1 p x2 q) + 2 * ((1 + ww p q / 2) * Vq (gem ch NO fun x1 x2 => X x1 x2 p q) - ww p q / 2 * q2 NO WK fun x1 x2 => X x1 x2 p q) + 4 * ((1 + ww p q / 2) * Vq (gem ch NO fun x1 x2 => X x1 p x2 q) - ww p q / 2 * q2 NO WK fun x1 x2 => X x1 p x2 q)) ≤ …
  refine (s2_le (g := fun q s => ∑ u ∈ range NS, ∑ I ∈ range (sN u), ∑ J ∈ range (sN u), mu u I * mu u J * (T1 u I J * (c u I q s * c u J q s) + T2 u I J * (ww q s * c u I q s * c u J q s))) fun q hq s hs => ?_).trans (le_of_eq ?_)
  --> q : ℕ;  hq : q < NO;  s : ℕ;  hs : s < NO  ⊢ (long)
  · have w0 : 0 ≤ 1 + ww q s / 2 := by unfold ww dl; /-> ⊢ 0 ≤ 1 + (∑ k ∈ range (won (dif (mq q + mq s) (2 * MO))), if wol (dif (mq q + mq s) (2 * MO)) k = pid q s then 1 else 0) / 2 -/ positivity
    have v := fun x => mul_le_mul_of_nonneg_left (show Vq (gem ch NO x) ≤ _ from le_of_eq_of_le (by rw [Vq_KF, gem_gem H]; simp [tau, q2]) (ker_le H (k := 0) (by omega) x)) w0
    --> v : ∀ (x : R2), (1 + ww q s / 2) * Vq (gem ch NO x) ≤ (1 + ww q s / 2) * q2 NO (CK fun b I J => TK 0 (bst b + I) J) x
    --> ⊢ (long)
    refine (add_le_add (add_le_add (neg_le_neg (shift_le H (by omega) _)) (mul_le_mul_of_nonneg_left (sub_le_sub_right (v _) _) zero_le_two)) (mul_le_mul_of_nonneg_left (sub_le_sub_right (v _) _) zero_le_four)).trans (le_of_eq ?_)
    have r1 : ∀ u < NS, ∀ I < sN u, red NO (be id) (X · q · s) u I = mu u I * c u I q s := fun u a I b => red_CT H _ (fun p hp r hr => (hX ..).trans (Xt_CT H ht hp hq hr hs)) a b
    have r2 : ∀ u I, red NO (be id) (X · · q s) u I = (1 - if u % 4 < 2 then 1 else -1) * red NO (be id) (X · q · s) u I := fun u I => by
      --> u I : ℕ
      --> ⊢ red NO (be id) (fun x1 x2 => X x1 x2 q s) u I = (1 - if u % 4 < 2 then 1 else -1) * red NO (be id) (fun x1 x2 => X x1 q x2 s) u I
      rw [sub_mul, one_mul, ← red_T H]; simp only [red, ← s2_minus]; refine s2_cg fun p _ r _ => ?_
      --> p : ℕ;  x✝¹ : p < NO;  r : ℕ;  x✝ : r < NO
      --> ⊢ be id u I p r * X p r q s = be id u I p r * X p q r s - be id u I p r * X r q p s
      rw [sX.f p s r q]; simp only [hX]; rw [(Zt_sym H ht).2 p r q s, (Zt_sym H (t := 2) (by omega)).2 p r q s]; /-> ⊢ be id u I p r * (2 * (Zt 2 p q r s - Zt 2 p s r q) - (Zt t p q r s - Zt t p s r q)) = be id u I p r * (2 * Zt 2 p q r s - Zt t p q r s) - be id u I p r * (1 * (2 * Zt 2 p s r q - Zt t p s r q)) -/ ring
    clear_value c
    simp only [WK, CK, q2_CF, q1]; sums; refine sr_cg fun u hu => s2_cg fun I a J b => ?_
    --> u : ℕ;  hu : u < NS;  I : ℕ;  a : I < sN u;  J : ℕ;  b : J < sN u  ⊢ (long)
    simp only [r2, r1 u hu I a, r1 u hu J b, T1, T2]; split_ifs <;> ring
  --> ⊢ (s2 NO fun q s => ∑ u ∈ range NS, ∑ I ∈ range (sN u), ∑ J ∈ range (sN u), mu u I * mu u J * (T1 u I J * (c u I q s * c u J q s) + T2 u I J * (ww q s * c u I q s * c u J q s))) = …
  simp only [s2_sum, s2_mul, s2_add]; rw [sum_mul]; refine sr_cg fun u hu => ?_
  --> u : ℕ;  hu : u < NS
  --> ⊢ ∑ x ∈ range (sN u), ∑ x_1 ∈ range (sN u), mu u x * mu u x_1 * ((T1 u x x_1 * s2 NO fun p q => c u x p q * c u x_1 p q) + T2 u x x_1 * s2 NO fun p q => ww p q * c u x p q * c u x_1 p q) = (∑ I ∈ range (sN u), mu u I * PRow t (bst (sb u) + I)) * (ZU * ZU / 2)
  obtain ⟨b, b2, b3, b4⟩ := sb_lt hu
  --> b : sb u < NBK;  b2 : sb u % 4 = u % 4;  b3 : u / 4 ≤ 4 * MO;  b4 : sb u / 4 = dif (u / 4) (2 * MO)
  rw [sum_mul]; refine sr_cg fun I hI => ?_
  --> I : ℕ;  hI : I < sN u
  --> ⊢ ∑ x ∈ range (sN u), mu u I * mu u x * ((T1 u I x * s2 NO fun p q => c u I p q * c u x p q) + T2 u I x * s2 NO fun p q => ww p q * c u I p q * c u x p q) = mu u I * PRow t (bst (sb u) + I) * (ZU * ZU / 2)
  rw [PRow, H.f_rb _ b I hI, Nat.add_sub_cancel_left, fPR, mul_sum, sum_mul]; refine sr_cg fun J hJ => ?_
  --> J : ℕ;  hJ : J < sN u
  --> ⊢ mu u I * mu u J * ((T1 u I J * s2 NO fun p q => c u I p q * c u J p q) + T2 u I J * s2 NO fun p q => ww p q * c u I p q * c u J p q) = mu u I * (↑(mult (bst (sb u) + J)) * ePR t (sb u) I J) * (ZU * ZU / 2)
  have g1 : s2 NO (fun q s => c u I q s * c u J q s) = unmac (XN t (bst (sb u) + max I J) (min I J)) (MS (sb u) * (34300000 * UZ)) * (ZU * ZU / 2) := by
    simp only [c, (cls H rfl_rf).cols hu, XN, MS, H.f_rb _ b _ (max_lt hI hJ), add_le_add_iff_left, min_le_max, if_true, unmac_w _ _ _ _ UZ_eq (NX_le _ _) (NX_le _ _)]
    --> ⊢ ∑ J_1 ∈ range (sN u), mu u J_1 * (zc (NX t) (sb u) I J_1 * zc (NX t) (sb u) J J_1) = (2 * ∑ i ∈ range (bcn (sb u)), ↑(mult (bst (sb u) + i)) * ((↑(NX t (bst (sb u) + max I J) i) - ↑34300000) * (↑(NX t (bst (sb u) + min I J) i) - ↑UZ / 2))) * (ZU * ZU / 2)
    sums; refine sr_cg fun K _ => ?_
    --> K : ℕ;  x✝ : K < sN u
    --> ⊢ mu u K * (zc (NX t) (sb u) I K * zc (NX t) (sb u) J K) = 2 * (↑(mult (bst (sb u) + K)) * ((↑(NX t (bst (sb u) + max I J) K) - ↑34300000) * (↑(NX t (bst (sb u) + min I J) K) - ↑UZ / 2))) * (ZU * ZU / 2)
    rcases le_total I J with h | h <;> simp only [max_eq_left, max_eq_right, min_eq_left, min_eq_right, h, zc, mu, UZ] <;> push_cast <;> ring
  have g2 : s2 NO (fun q s => ww q s * c u I q s * c u J q s) = unmac (XW t (sb u) (bst (sb u) + I) (bst (sb u) + J)) (MW (sb u) * (34300000 * UZ)) * (ZU * ZU / 2) := by
    have : ∀ q s, ww q s * c u I q s = ∑ K ∈ range (sN u), (∑ k ∈ range (won (sb u / 4)), dl (wol (sb u / 4) k) K) * zc (NX t) (sb u) I K * be rf u K q s := fun q s => by
      --> q s : ℕ
      --> ⊢ ww q s * c u I q s = ∑ K ∈ range (sN u), (∑ k ∈ range (won (sb u / 4)), dl (wol (sb u / 4) k) K) * zc (NX t) (sb u) I K * be rf u K q s
      simp only [c]; rw [mul_sum]; refine sr_cg fun K _ => ?_
      --> K : ℕ;  x✝ : K < sN u  ⊢ ww q s * (zc (NX t) (sb u) I K * be rf u K q s) = …
      simp only [be, be0]; split_ifs with h k; rw [ww, h, k, (rfl_rf _ b3).2.2, b4]; /-> h : mq q + mq s = rf (u / 4);  k : pid q s = K  ⊢ (∑ k ∈ range (won (dif (u / 4) (2 * MO))), dl (wol (dif (u / 4) (2 * MO)) k) K) * (zc (NX t) (sb u) I K * sg q s (u % 4)) = (∑ k ∈ range (won (dif (u / 4) (2 * MO))), dl (wol (dif (u / 4) (2 * MO)) k) K) * zc (NX t) (sb u) I K * sg q s (u % 4) -/ all_goals ring
    simp only [this]; simp only [c, (cls H rfl_rf).cols hu, XW, MW]
    --> ⊢ ∑ J_1 ∈ range (sN u), mu u J_1 * ((∑ k ∈ range (won (sb u / 4)), dl (wol (sb u / 4) k) J_1) * zc (NX t) (sb u) I J_1 * zc (NX t) (sb u) J J_1) = unmac (∑ x ∈ range (won (sb u / 4)), wmu (sb u) (wol (sb u / 4) x) * mac (NX t (bst (sb u) + I) (wol (sb u / 4) x)) (NX t (bst (sb u) + J) (wol (sb u / 4) x)) UZ UZ) ((∑ k ∈ range (won (sb u / 4)), wmu (sb u) (wol (sb u / 4) k)) * (34300000 * UZ)) * (ZU * ZU / 2)
    rw [unmac_w _ _ (fun k => NX t _ (wol _ k)) (fun k => NX t _ (wol _ k)) UZ_eq (fun _ => NX_le ..) fun _ => NX_le ..]; sums; rw [sum_comm]; refine sr_cg fun k _ => ?_
    --> k : ℕ;  x✝ : k < won (sb u / 4)
    --> ⊢ ∑ x ∈ range (sN u), mu u x * (dl (wol (sb u / 4) k) x * zc (NX t) (sb u) I x * zc (NX t) (sb u) J x) = 2 * (↑(wmu (sb u) (wol (sb u / 4) k)) * ((↑(NX t (bst (sb u) + I) (wol (sb u / 4) k)) - ↑34300000) * (↑(NX t (bst (sb u) + J) (wol (sb u / 4) k)) - ↑UZ / 2))) * (ZU * ZU / 2)
    simp only [dl, ite_mul, mul_ite, zero_mul, mul_zero, sum_ite_eq, mem_range, wmu, sN, mu, zc, UZ]; /-> ⊢ (if wol (sb u / 4) k < bcn (sb u) then ↑(mult (bst (sb u) + wol (sb u / 4) k)) * (1 * ((… - 34300000) * ZU) * ((… - 34300000) * ZU)) else 0) = 2 * (↑(if wol (sb u / 4) k < bcn (sb u) then mult (bst (sb u) + wol (sb u / 4) k) else 0) * ((↑(NX t (bst (sb u) + I) (wol (sb u / 4) k)) - ↑34300000) * (↑(NX t (bst (sb u) + J) (wol (sb u / 4) k)) - ↑68600000 / 2))) * (ZU * ZU / 2) -/ split_ifs <;> push_cast <;> ring
  rw [g1, g2]; simp only [ePR, T1, T2, b2, mu]; ring

theorem primal_final {e : HB} (he : ∀ p < NTOT, e p = L2 (ch p)) {t} (ht : t < 3) :
    ∃ X ∈ SymS 1, co e X = cx ((2 : ℝ) • Zt 2 - Zt t + del (Fs t)) ∧ En X - EN * ‖L2 X‖ ^ 2 ≤ PRIMAL t := by
  obtain ⟨m2, mN, -, -, b⟩ := H.f_basic
  --> m2 : 2 ≤ NO;  mN : NO ≤ NTOT;  b : ∀ p < 2, mq p = MO ∧ rq p = p
  have he' : ∀ p < NO, e p = L2 (ch p) := fun p h => he p (by omega)
  have sX : Sym 1 ((2 : ℝ) • Zt 2 - Zt t) := ((Zt_sym H (t := 2) (by omega)).1.mul 2).sub (Zt_sym H ht).1
  have hX : ∀ p q r s, ((2 : ℝ) • Zt 2 - Zt t) p q r s = 2 * Zt 2 p q r s - Zt t p q r s := fun _ _ _ _ => rfl
  generalize (2 : ℝ) • Zt 2 - Zt t = X at sX hX
  --> X : R4;  sX : Sym 1 X;  hX : ∀ (p q r s : ℕ), X p q r s = 2 * Zt 2 p q r s - Zt t p q r s
  --> ⊢ ∃ X_1 ∈ SymS 1, (co e) X_1 = cx (X + del (Fs t)) ∧ En X_1 - EN * ‖L2 X_1‖ ^ 2 ≤ PRIMAL t
  have gx : ∀ o < 2, ∀ f : R2, s2 NO (fun p q => X p o q o * f p q) = s2 NO fun p q => GX t o p q * f p q := fun o ho f => s2_cg fun p hp q hq => by
    --> o : ℕ;  ho : o < 2;  f : R2;  p : ℕ;  hp : p < NO;  q : ℕ;  hq : q < NO
    --> ⊢ X p o q o * f p q = GX t o p q * f p q
    have := (b o ho).1
    --> this : mq o = MO
    simp only [hX, GX, Zt_val _ hp (show o < NO by omega) hq (show o < NO by omega)]; /-> ⊢ ((2 * if mq p + mq o + mq q + mq o = 4 * MO then ten 2 p o q o else 0) - if mq p + mq o + mq q + mq o = 4 * MO then ten t p o q o else 0) * f p q = (if mq p + mq q = 2 * MO then 2 * ten 2 p o q o - ten t p o q o else 0) * f p q -/ split_ifs <;> first | omega | ring
  obtain ⟨v, sv, cv, ev⟩ := primal2 m2 mN he (v_final H he') sX (fun p q r s h => by simp [hX, Zt_supp _ p q r s h]) (tailFs H t) hma
    (fun p hp q hq => ite_congr (propext eq_comm) (fun h => by
      --> p : ℕ;  hp : p < NTOT;  q : ℕ;  hq : q < NTOT;  h : mq p = mq q
      --> ⊢ HM (ix (lq q) (rq q) (rq p)) = HM (ix (lq p) (rq p) (rq q))
      have k : lq q = lq p := by rw [lq, lq, h]
      rw [k]; exact HM_sym H (H.f_flat1 p hp).1 (H.f_flat1 p hp).2.1 (k ▸ (H.f_flat1 q hq).2.1)) fun _ => rfl) (hq_orb H) (PMain t) _ EN (fun r s => ww r s / 2) (fun _ _ => by unfold ww dl; /-> ⊢ 0 ≤ (∑ k ∈ range (won (dif (mq x✝¹ + mq x✝) (2 * MO))), if wol (dif (mq x✝¹ + mq x✝) (2 * MO)) k = pid x✝¹ x✝ then 1 else 0) / 2 -/ positivity)
    (fun r hr s hs => (H.f_wol r hr s hs).imp_left fun h => le_of_le_of_eq (b := ww r s) (by unfold ww dl; exact_mod_cast h) (by ring)) (fun o ho => by
      --> o : ℕ;  ho : o < 2
      --> ⊢ 2 * Vq ((gem ch NO fun x1 x2 => X x1 o x2 o) + gem ch NTOT (Fs t o)) ≤ (3 * Vq (gem ch NO fun x1 x2 => X x1 o x2 o) - q2 NO WK fun x1 x2 => X x1 o x2 o) + 2 * PMain t o
      have j8 : o + 7 < 9 := by omega
      have k0 : ekr (o + 7) = 0 := if_neg (by omega)
      have cy : ∀ j < 9, ∀ p < NO, ∀ q < NO, inner ℂ (L2 (tp (ch p) (ch q))) (L2 (yy j)) = (YA j p q + YP j p q : ℝ) := fun j hj p hp q hq => by
        --> j : ℕ;  hj : j < 9;  p : ℕ;  hp : p < NO;  q : ℕ;  hq : q < NO
        --> ⊢ inner ℂ (L2 (tp (ch p) (ch q))) (L2 (yy j)) = ↑(YA j p q + YP j p q)
        rw [yy, map_add, inner_add_right, ch_Y H hj (by omega) (by omega), L2_tp, ← he' p hp, ← he' q hq, ← cf, cf_gem he', if_pos ⟨hp, hq⟩, Complex.ofReal_add]; /-> ⊢ ↑(bx (om (j + 13)) p q) + ↑(YP j p q) = ↑(YA j p q) + ↑(YP j p q) -/ rfl
      have y0 : ∀ p q, YA (o + 7) p q + YP (o + 7) p q = 0 := fun p q => by by_cases h : mq p + mq q = 2 * MO <;> simp [YP, YA, h]
      have row := (v_final H he').row2 (gem ch NO (X · o · o) + (amp t o : ℂ) • yy (o + 7)) ((amp t o : ℂ) • (gem ch NTOT (Fm o) - yy (o + 7))) (X · o · o) (fun p hp q hq => by
        --> p : ℕ;  hp : p < NO;  q : ℕ;  hq : q < NO
        --> ⊢ cf e (L2 (… + ↑(amp t o) • yy (o + 7) - ↑(amp t o) • (gem ch NTOT (Fm o) - yy (o + 7)) - ↑(amp t o) • (gem ch NTOT (Fm o) - yy (o + 7)))) p q = ↑(X p o q o)
        have := cy _ j8 p hp q hq
        --> this : inner ℂ (L2 (tp (ch p) (ch q))) (L2 (yy (o + 7))) = ↑(YA (o + 7) p q + YP (o + 7) p q)
        rw [y0, L2_tp, ← he' p hp, ← he' q hq, ← cf] at this
        --> this : cf e (L2 (yy (o + 7))) p q = ↑0
        simp only [cf_add, cf_sub, cf_smul, cf_gem he, cf_gem he', this, (tailF H ho).z p q (by omega)]; simp [hp, hq]) (xi t o)
      rw [add_assoc, ← smul_add, add_sub_cancel, ← gem_mul] at row
      have v1 : Vq (gem ch NO (X · o · o) + (amp t o : ℂ) • yy (o + 7)) = Vq (gem ch NO (X · o · o)) + 2 * amp t o * s2 NO (fun p q => GX t o p q * BR (o + 7) p q) + amp t o ^ 2 * Vq (yy (o + 7)) := by
        have := gem_yy H j8 (X · o · o)
        --> this : KF (ekr (o + 7)) (gem ch NO fun x1 x2 => X x1 o x2 o) (yy (o + 7)) = ↑(s2 NO fun p q => X p o q o * BR (o + 7) p q)
        rw [k0, gx o ho] at this
        --> this : KF 0 (gem ch NO fun x1 x2 => X x1 o x2 o) (yy (o + 7)) = ↑(s2 NO fun p q => GX t o p q * BR (o + 7) p q)
        simp only [Vq_KF, ((rb_KF 0).l _).add, ((rb_KF 0).r _).add, ((rb_KF 0).l _).smul, ((rb_KF 0).r _).smul, this, KF_flip this, Complex.add_re, Complex.re_ofReal_mul, Complex.ofReal_re]; /-> ⊢ ((KF 0 … …).re + amp t o * …) + ((amp t o * s2 NO fun p q => GX t o p q * BR (o + 7) p q) + amp t o * (amp t o * (KF 0 (yy (o + 7)) (yy (o + 7))).re)) = ((KF 0 (gem ch NO fun x1 x2 => X x1 o x2 o) (gem ch NO fun x1 x2 => X x1 o x2 o)).re + 2 * amp t o * s2 NO fun p q => GX t o p q * BR (o + 7) p q) + amp t o ^ 2 * (KF 0 (yy (o + 7)) (yy (o + 7))).re -/ ring
      have v2 : ∀ j < 7, (inner ℂ (L2 (yy j)) (L2 (gem ch NO (X · o · o) + (amp t o : ℂ) • yy (o + 7) - (amp t o : ℂ) • (gem ch NTOT (Fm o) - yy (o + 7)) - (amp t o : ℂ) • (gem ch NTOT (Fm o) - yy (o + 7))))).re =
          s2 NO (fun p q => GX t o p q * (YA j p q + YP j p q)) + amp t o * (3 * YGP o j - 2 * PBS (j + 5) o) := fun j hj => by
        --> j : ℕ;  hj : j < 7
        --> ⊢ (inner ℂ (L2 (yy j)) (L2 (… + ↑(amp t o) • yy (o + 7) - ↑(amp t o) • (gem ch NTOT (Fm o) - yy (o + 7)) - ↑(amp t o) • (gem ch NTOT (Fm o) - yy (o + 7))))).re = (s2 NO fun p q => GX t o p q * (YA j p q + YP j p q)) + amp t o * (3 * YGP o j - 2 * PBS (j + 5) o)
        have i8 : j < 9 := by omega
        have a1 := ((rb_inner L2).l (yy j)).gem (cy j i8) (X · o · o)
        --> a1 : inner ℂ (L2 (gem ch NO fun x1 x2 => X x1 o x2 o)) (L2 (yy j)) = ↑(s2 NO fun p q => X p o q o * (YA j p q + YP j p q))
        have a2 : (inner ℂ (L2 (yy j)) (L2 (yy (o + 7)))).re = YGP o j := by
          have x := ((rb_inner L2).l (yy (o + 7))).gem (cy _ j8) (YP j)
          --> x : inner ℂ (L2 (gem ch NO (YP j))) (L2 (yy (o + 7))) = ↑(s2 NO fun p q => YP j p q * (YA (o + 7) p q + YP (o + 7) p q))
          have y := ((rb_inner L2).l (Ys j)).gem (n := NO) (v := YA j) (fun p hp q hq => ch_Y H i8 (by omega) (by omega)) (YP (o + 7))
          --> y : inner ℂ (L2 (gem (fun p => ch p) NO (YP (o + 7)))) (L2 (Ys j)) = ↑(s2 NO fun p q => YP (o + 7) p q * YA j p q)
          rw [yy, map_add, inner_add_left, x, yy, map_add, inner_add_right, Ys_S H i8 j8, Complex.add_re, Complex.add_re, re_comm, y]; /-> ⊢ (↑(eeH 0 j (o + 7))).re + (↑(s2 NO fun p q => YP (o + 7) p q * YA j p q)).re + (↑(s2 NO fun p q => YP j p q * (YA (o + 7) p q + YP (o + 7) p q))).re = YGP o j -/ simp [y0, s2, YGP, mul_comm]
        have a3 : (inner ℂ (L2 (yy j)) (L2 (gem ch NTOT (Fm o)))).re = PBS (j + 5) o := by
          rw [re_comm, ((rb_inner L2).l (yy j)).gem (v := fun p q => bx (om (j + 13)) p q + if p < NO ∧ q < NO then YP j p q else 0) fun p hp q hq => by
            --> p : ℕ;  hp : p < NTOT;  q : ℕ;  hq : q < NTOT
            --> ⊢ inner ℂ (L2 (tp (ch p) (ch q))) (L2 (yy j)) = ↑(bx (om (j + 13)) p q + if p < NO ∧ q < NO then YP j p q else 0)
            rw [yy, map_add, inner_add_right, ch_Y H i8 hp hq, L2_tp, ← he p hp, ← he q hq, ← cf, cf_gem he', Complex.ofReal_add], Complex.ofReal_re, ← sum_PBS H]
          --> ⊢ (s2 NTOT fun p q => Fm o p q * (bx (om (j + 13)) p q + if p < NO ∧ q < NO then YP j p q else 0)) = ∑ p ∈ range NTOT, fPB (j + 5) o (lq p) (rq p)
          refine sr_cg fun p hp => Eq.trans (sr_cg fun q hq => ?_) ((bx_dot H (fun l i k => 2 * UM (o + 7) (ix l i k)) (om (j + 13)) hp).trans (by simp [fPB, om]))
          --> p : ℕ;  hp : p < NTOT;  q : ℕ;  hq : q < NTOT
          --> ⊢ (fun p q => …) p q = bx (fun l i k => 2 * UM (o + 7) (ix l i k)) p q * bx (om (j + 13)) p q
          simp only []; rw [← show Fm o p q = _ from if_pos ⟨hp, hq⟩]; split_ifs with k; rw [(tailF H ho).z p q (by omega)]; /-> k : p < NO ∧ q < NO  ⊢ 0 * (bx (om (j + 13)) p q + YP j p q) = 0 * bx (om (j + 13)) p q -/ all_goals ring
        simp only [map_add, map_sub, map_smul, inner_add_right, inner_sub_right, inner_smul_right, Complex.add_re, Complex.sub_re, Complex.re_ofReal_mul, a2, a3]
        --> ⊢ (inner ℂ (L2 (yy j)) (L2 …)).re + amp t o * YGP o j - amp t o * (PBS (j + 5) o - YGP o j) - amp t o * (PBS (j + 5) o - YGP o j) = …
        rw [re_comm, a1, gx o ho, Complex.ofReal_re]; /-> ⊢ … + amp t o * YGP o j - amp t o * (PBS (j + 5) o - YGP o j) - amp t o * (PBS (j + 5) o - YGP o j) = (s2 NO fun p q => GX t o p q * (YA j p q + YP j p q)) + … -/ ring
      rw [v1, sr_cg fun j hj => congrArg _ (v2 j hj), hq_Vq.smul, Complex.norm_real, Real.norm_eq_abs, sq_abs] at row
      refine row.trans ?_; simp only [PMain, q1, s2]; linarith only [mul_le_mul_of_nonneg_left (delta_final H ho) (sq_nonneg (amp t o))]) fun o ho => J_final H t ho
  --> v : S4;  sv : v ∈ SymS 1;  cv : (co e) v = cx (X + del (Fs t))
  refine ⟨v, sv, cv, ev.trans (add_le_add (dense_final H ht hX sX) (le_of_eq (sr_cg fun o ho => ?_)))⟩
  --> o : ℕ;  ho : o < 2
  --> ⊢ (((16 * s2 NO fun a r => X a o r o * ∑ p ∈ range NTOT, hma a p * Fs t o p r) + 8 * ∑ r ∈ range NTOT, q1 NTOT hma fun x => Fs t o x r) + (8 * hma o o - 4 * EN + (5.6 + 8.4 * ↑o) * Vq (tp (ch o) (ch o))) * s2 NTOT fun p q => Fs t o p q ^ 2) + 4 * PMain t o + 24 * (amp t o ^ 2 * PBS 2 o) = PTail t o
  have oN : o < NO := by omega
  have a1 : s2 NO (fun a r => GX t o a r * ∑ p ∈ range NTOT, hma a p * Fs t o p r) = amp t o * s2 NO fun p q => GX t o p q * HF o p q := by
    rw [← s2_mul]; refine s2_cg fun a ha r hr => ?_
    --> a : ℕ;  ha : a < NO;  r : ℕ;  hr : r < NO
    --> ⊢ GX t o a r * ∑ p ∈ range NTOT, hma a p * Fs t o p r = amp t o * (GX t o a r * HF o a r)
    by_cases h : mq a + mq r = 2 * MO; swap; /-> h : ¬mq a + mq r = 2 * MO -/ simp [GX, h]
    --> h : mq a + mq r = 2 * MO
    rw [mul_left_comm, HF, if_pos h, ← (sumB H (fl2 H ha).1 _).1, mul_sum _ _ (amp t o)]; congr 1; refine sr_cg fun p hp => ?_
    --> p : ℕ;  hp : p < NTOT
    --> ⊢ hma a p * Fs t o p r = amp t o * if mq a = mq p then HM (ix (lq a) (rq a) (rq p)) * (2 * UM (o + 7) (ix (lq a) (rq p) (rq r))) else 0
    simp only [hma, Fs, Fm_row H o hp (fl2 H hr).1, bx, tb]; by_cases k : mq a = mq p; swap; /-> k : ¬mq a = mq p  ⊢ (if mq a = mq p then HM (ix (lq a) (rq a) (rq p)) else 0) * (amp t o * (2 * if mq p + mq r = 2 * MO then UM (o + 7) (ix (lq p) (rq p) (rq r)) else 0)) = … -/ simp [k]
    --> k : mq a = mq p
    --> ⊢ (if mq a = mq p then HM (ix (lq a) (rq a) (rq p)) else 0) * (amp t o * (2 * if mq p + mq r = 2 * MO then UM (o + 7) (ix (lq p) (rq p) (rq r)) else 0)) = …
    simp only [lq, ← k, h, if_true]; /-> ⊢ HM (ix (dif (mq a) MO) (rq a) (rq p)) * (amp t o * (2 * UM (o + 7) (ix (dif (mq a) MO) (rq p) (rq r)))) = amp t o * (HM (ix (dif (mq a) MO) (rq a) (rq p)) * (2 * UM (o + 7) (ix (dif (mq a) MO) (rq p) (rq r)))) -/ ring
  have a2 : ∑ r ∈ range NTOT, q1 NTOT hma (Fs t o · r) = amp t o ^ 2 * PBS 1 o := by
    rw [← sum_PBS H, mul_sum]; refine sr_cg fun r hr => ?_
    --> r : ℕ;  hr : r < NTOT  ⊢ (q1 NTOT hma fun x => Fs t o x r) = amp t o ^ 2 * fPB 1 o (lq r) (rq r)
    rw [show (Fs t o · r) = Fs t o r from funext fun p => (tailFs H t o ho).sy p r, Fm_q1 H t o _ hr, mul_assoc]
    --> ⊢ amp t o ^ 2 * (4 * q1 NTOT hma (bx (tb (UM (o + 7))) r)) = amp t o ^ 2 * fPB 1 o (lq r) (rq r)
    exact congrArg (fun x : ℝ => amp t o ^ 2 * (4 * x)) ((bx_q1 H (tb HM) _ hr).trans (half_form (fun i b j c => HM_sym H (H.f_flat1 r hr).1 b c) _))
  rw [gx o ho, a1, a2, nF_eq H, Vq_KF, ch_eri H 0 oN oN oN oN, Complex.ofReal_re, PTail, s2]; ring

theorem all_final {lo hi : ℝ} (h1 : lo ≤ LOWER) (h2 : UPPER ≤ hi) : Claim lo ∧ ¬Claim hi := by
  obtain ⟨e, he⟩ := basis H
  --> e : HB;  he : ∀ p < NTOT, e p = L2 (ch p)
  obtain ⟨m2, mN, -⟩ := H.f_basic
  --> m2 : 2 ≤ NO;  mN : NO ≤ NTOT
  have nd : ∀ t, nR NTOT (del (Fs t)) = NDel t := fun t => by simp only [nR_del m2 mN (tailFs H t), nF_eq H, NDel, mul_assoc]
  have nz : ∀ t < 3, nR NO (Zt t) = ZDot t t := fun t ht => by rw [← ZDot_eq H ht ht]; /-> t : ℕ;  ht : t < 3  ⊢ nR NO (Zt t) = dot NO (Zt t) (Zt t) -/ simp only [nR, dot, sq]
  refine final (e := e) (E := EN) (α := ALP 0) (β := BET 0) (κ := KAP) (ε := EPS) m2 mN (ref_final H) Zt (fun t => del (Fs t)) (sd · 0) (sd · 1) (sd · 2) DUAL PRIMAL (fun t => ALP (t % 2)) (fun t => BET (t % 2)) (fun t ht => ?_) (fun σ hσ v sv η hη => ?_)
    ⟨rfl, rfl⟩ RR (fun t ht => ⟨by rw [nd, RR], H.f_rr t ht⟩) (by convert H.f_c1 <;> norm_num) H.f_c2 H.f_c3 (by rw [tg_eq H]; rw [LOWER] at h1; rw [UPPER] at h2; /-> h1 : lo ≤ 8 - TG - (RR 1 / (-2 * sd 1 0) + 2e-6) / 0.9878 - 1e-8;  h2 : 8 - TG + (RR 0 / (2 * sd 0 0) + 3e-6) / 0.9939 + 1e-8 ≤ hi  ⊢ 8 - TG + (RR 0 / (2 * sd 0 0) + 3e-6) / 0.9939 + 1e-8 ≤ hi ∧ lo ≤ 8 - TG - (RR 1 / (-2 * sd 1 0) + 2e-6) / 0.9878 - 1e-8 -/ constructor <;> linarith only [h1, h2])
  --> t : ℕ;  ht : t < 3
  --> ⊢ Side e NO NTOT (Zt 2) (Zt t) (del (Fs t)) EN (ALP (t % 2)) (BET (t % 2)) (sd t 0) (2 * sd t 1) (DUAL t) (PRIMAL t) ∧ sd t 1 ≤ ALP (t % 2) ∧ sd t 1 - sd t 2 ≤ ALP (t % 2) - BET (t % 2)
  · obtain ⟨a, b, c, d, f⟩ := H.f_side t ht
    --> a : 0.485 ≤ ten t 0 1 0 1 ∧ ten t 0 1 0 1 ≤ 0.51
    --> b : ZDot t t - 4 * ten t 0 1 0 1 ^ 2 + NDel t ≤ 49e-3;  c : |ZDot 2 t - ZDot 2 2| ≤ 1e-5
    --> d : PRIMAL t ≤ 1;  f : sd t 1 ≤ ALP (t % 2) ∧ sd t 1 - sd t 2 ≤ ALP (t % 2) - BET (t % 2)
    exact ⟨⟨(Zt_sym H ht).1, Zt_supp t, tail_del m2 mN (tailFs H t), Zt_01 H t ▸ a, by rwa [nd, nz t ht, Zt_01 H], by rwa [nz 2 (by omega), ZDot_eq H (by omega) ht],
      dual_final H he ht, primal_final H he ht, d⟩, f⟩
  --> σ : ℝ;  hσ : σ ^ 2 = 1;  v : S4;  sv : v ∈ SymS σ;  η : ℝ;  hη : η > 0
  --> ⊢ ∀ᶠ (n : ℕ) in atTop, ALP 0 * xC n ((co e) v) - BET 0 * sC n ((co e) v) ≤ En v - EN * ‖L2 v‖ ^ 2 + η
  · filter_upwards [dual_zero (kd_final H he) (v_final H fun p h => he p (by omega)) hσ sv EN hη, eventually_ge_atTop NO] with n h l
    --> n : ℕ;  h : gC NO n WK fma (-4 * CE - EN) ((co e) v) ≤ En v - EN * ‖L2 v‖ ^ 2 + η;  l : NO ≤ n
    exact (gap_final H (w := 0) (by omega) l hσ (co_sym e sv)).trans h

end Q
end

theorem ff (H : Facts) : FF := by
  obtain ⟨h0, h1, h2, h3, h4, h5, h6, h7, h8, h9, h10, h11, h12, h13, h14, h15, h16, h17, h18, h19, h20, h21, h22, h23, h24, h25, h26, h27, h28, h29, h30, h31, h32, h33, h34, h35, h36, h37, h38, h39, h40, h41, h42, h43, h44, h45, h46, h47, h48, h49, h50, h51, h52, -⟩ := H
  --> h0 : 0 < Numerics.CE ∧ (∀ j < Numerics.NQ, 0 < Numerics.qt j ∧ 0 < Numerics.qw j) ∧ 1 / (Numerics.qx (Numerics.ipar 9) + Numerics.CE) ≤ Numerics.QD
  --> h1 : ∀ k < Numerics.ipar 9, ∀ e < 2, 1 / (Numerics.qx (k + e) + Numerics.CE) ≤ Numerics.qtan ((Numerics.qx k + Numerics.qx (k + 1)) / 2) (Numerics.qx (k + e))
  --> h2 : ∀ l < Numerics.LB, ∀ i < Numerics.nb l, ∀ j < Numerics.nb l, Numerics.pol (Numerics.ix l i j) = l ∧ Numerics.poi (Numerics.ix l i j) = i ∧ Numerics.poj (Numerics.ix l i j) = j
  --> h3 : ∀ l < Numerics.LB, Numerics.na l ≤ Numerics.nep l ∧ Numerics.nep l ≤ Numerics.npr l ∧ Numerics.npr l ≤ Numerics.nb l ∧ (l < Numerics.LA ∨ Numerics.nep l = 0) ∧ ∀ i < Numerics.nb l, 0 < Numerics.alp l i
  --> h4 : ∀ p < Numerics.NTOT, Numerics.lq p < Numerics.LB ∧ Numerics.rq p < Numerics.nb (Numerics.lq p) ∧ Numerics.fx (Numerics.mq p) (Numerics.rq p) = p ∧ (p < Numerics.NO ∨ Numerics.na (Numerics.lq p) ≤ Numerics.rq p) ∧ (Numerics.NO ≤ p ∨ Numerics.rq p < Numerics.na (Numerics.lq p))
  --> h5 : ∀ b < 2 * Numerics.MO + 1, ∀ i < Numerics.nb (Numerics.dif b Numerics.MO), Numerics.fx b i < Numerics.NTOT ∧ Numerics.mq (Numerics.fx b i) = b ∧ Numerics.rq (Numerics.fx b i) = i
  --> h6 : 2 ≤ Numerics.NO ∧ Numerics.NO ≤ Numerics.NTOT ∧ Numerics.NO ≤ 200 ∧ Numerics.LA ≤ Numerics.LB ∧ ∀ p < 2, Numerics.mq p = Numerics.MO ∧ Numerics.rq p = p
  --> h8 : ∀ l < Numerics.LB, ∀ i < Numerics.nb l, 0 < Numerics.CL l i i
  --> h9 : (0 < Numerics.S0 ∧ 0 < Numerics.SA ∧ Numerics.SA < 1 ∧ 0 < Numerics.SB ∧ 0 < Numerics.TA ∧ 0 < Numerics.TB ∧ 0 < Numerics.TC ∧ 0 < Numerics.WF) ∧ ∑ a ∈ Finset.range 5, Numerics.zn a * ((1 + Numerics.S0) * ((Numerics.bet a + Numerics.SB) / (1 - Numerics.SA))) + Numerics.TA + Numerics.TB + Numerics.TC + 1 / Numerics.WF ≤ 1
  --> h10 : ∀ l < Numerics.LB, Numerics.psd (Numerics.nb l + Numerics.nb l) fun i j => if i < Numerics.nb l then if j < Numerics.nb l then Numerics.KL l i j else Numerics.kd i (j - Numerics.nb l) else if j < Numerics.nb l then Numerics.kd j (i - Numerics.nb l) else Numerics.GD (Numerics.ix l (i - Numerics.nb l) (j - Numerics.nb l))
  --> h11 : ∀ l < Numerics.LB, Numerics.psd (Numerics.nb l) fun i j => 2 * (Numerics.FPd l i * Numerics.kd i j) - Numerics.FB l i j - 1 / Numerics.TB * (Numerics.FPd l i * Numerics.SG (Numerics.ix l i j) * Numerics.FPd l j)
  --> h12 : ∀ a < 5, (∑ i ∈ Finset.range (Numerics.nst a), ∑ j ∈ Finset.range (Numerics.nst a), ∑ k ∈ Finset.range (Numerics.nst a), ∑ e ∈ Finset.range 2, if i + j + k + e < Numerics.nst a then 1 else 0) ≤ ∑ l ∈ Finset.range Numerics.LB, Numerics.deg l * Numerics.nu a l ∧ ∀ l < Numerics.LB, Numerics.nu a l ≤ Numerics.nb l
  --> h13 : ∀ a < 5, ∀ l < Numerics.LB, Numerics.psd (Numerics.nu a l) fun i j => ∑ k ∈ Finset.range (Numerics.nb l), Numerics.UD a (Numerics.ix l i k) * ((1 + 1 / Numerics.SA) * Numerics.UV a (Numerics.ix l j k) - Numerics.bet a * Numerics.UN a (Numerics.ix l j k)) - ∑ k ∈ Finset.range (Numerics.nb l), Numerics.UV a (Numerics.ix l i k) * Numerics.UR a (Numerics.ix l j k) - 1e-6 * Numerics.kd i j
  --> h14 : ∀ l < Numerics.LB, Numerics.psd (Numerics.na l + Numerics.na l) fun i j => if i < Numerics.na l then if j < Numerics.na l then Numerics.KC l i j else Numerics.KB l i (j - Numerics.na l) else if j < Numerics.na l then Numerics.KB l j (i - Numerics.na l) else Numerics.KE l (i - Numerics.na l) (j - Numerics.na l)
  --> h15 : ∀ p < Numerics.NO, 0 < Numerics.kk p
  --> h16 : ∀ l < Numerics.LB, Numerics.psd (Numerics.nb l) fun i j => Numerics.WF * Numerics.MM (Numerics.ix l i j) + ∑ k ∈ Finset.range (Numerics.npb l), Numerics.PR l k i * Numerics.PR l k j - Numerics.GD (Numerics.ix l i j)
  --> h17 : ∀ j < 5, ∀ l < Numerics.LB, ∀ i < Numerics.nb l, ∀ k < Numerics.nb l, Numerics.UM j (Numerics.ix l i k) + Numerics.sig j * Numerics.UM j (Numerics.ix l k i) = 0
  --> h18 : ∀ o < 2, ∀ l < Numerics.LB, ∀ i < Numerics.nb l, ∀ k < Numerics.nb l, Numerics.UM (o + 7) (Numerics.ix l i k) = Numerics.UM (o + 7) (Numerics.ix l k i) ∧ (Numerics.UM (o + 7) (Numerics.ix l i k) = 0 ∨ (0 < l ∨ 2 ≤ i) ∧ (Numerics.na l ≤ i ∨ Numerics.na l ≤ k))
  --> h19 : ∀ o < 2, ∀ l < Numerics.LB, ∀ i < Numerics.nb l, ∀ k < Numerics.nb l, Numerics.UM (o + 5) (Numerics.ix l k i) + Numerics.UM (o + 5) (Numerics.ix l i k) = 2 * Numerics.UM (o + 7) (Numerics.ix l i k)
  --> h20 : ∀ j < 4, Numerics.eod (j + 5) = 0
  --> h22 : ∀ j < 7, ∀ p < Numerics.NO, ∀ q < Numerics.NO, |Numerics.BR j p q| ≤ 1e-11
  --> h23 : ∀ b < Numerics.NBK, ∀ i < Numerics.bcn b, Numerics.rb (Numerics.bst b + i) = b
  --> h24 : ∀ p < Numerics.NO, ∀ q < Numerics.NO, ∀ c < 4, Numerics.sn p q c ≤ 2 ∧ (Numerics.sn p q c = 1 ∨ Numerics.pid p q < Numerics.bcn (Numerics.bk (Numerics.mq p + Numerics.mq q) c)) ∧ Numerics.pid q p = Numerics.pid p q ∧ Numerics.sn q p c = if c < 2 then Numerics.sn p q c else 2 - Numerics.sn p q c
  --> h25 : ∀ M < 4 * Numerics.MO + 1, ∀ c < 4, ∀ I < Numerics.bcn (Numerics.bk M c), ∀ d < c + 1, Numerics.bcn (Numerics.bk M d) = 0 ∨ Numerics.cnt M I c d 0 = if c = d then Numerics.mult (Numerics.bst (Numerics.bk M c) + I) else Numerics.cnt M I c d 2
  --> h26 : ∀ t < 3, ∀ b < Numerics.NBK, ∀ I < Numerics.bcn b, ∀ J < Numerics.bcn b, Numerics.NZ t (Numerics.bst b + I) J = Numerics.NZ t (Numerics.bst b + J) I ∧ Numerics.NX t (Numerics.bst b + I) J + Numerics.NZ t (Numerics.bst b + I) J = 2 * Numerics.NZ 2 (Numerics.bst b + I) J
  --> h28 : |(∑ p ∈ Finset.range Numerics.NO, Numerics.gma p p) / 4 - 1| ≤ 5e-8 ∧ 0.4975 ≤ Numerics.ten 2 0 1 0 1 ∧ 7.9228 ≤ Numerics.TG ∧ Numerics.TG ≤ 7.93 ∧ (∑ p ∈ Finset.range Numerics.NO, if p < 2 then 0 else Numerics.gma p 1 ^ 2) ≤ 4e-6
  --> h29 : Numerics.psd Numerics.NO fun p q => Numerics.gma p q + 1e-3 * Numerics.kd p q - 1.98 * (Numerics.kd p 0 * Numerics.kd q 0 + Numerics.kd p 1 * Numerics.kd q 1)
  --> h30 : Numerics.psd (Numerics.NO + Numerics.NO) fun i j => 162e-5 * Numerics.kd i j - if i < Numerics.NO then if j < Numerics.NO then Numerics.DX 0 0 i j else Numerics.DX 0 1 i (j - Numerics.NO) else if j < Numerics.NO then Numerics.DX 1 0 (i - Numerics.NO) j else Numerics.DX 1 1 (i - Numerics.NO) (j - Numerics.NO)
  --> h31 : ∀ p < Numerics.NO, ∀ j < Numerics.na (Numerics.lq p), Numerics.NH 0 p j = Numerics.HGd (Numerics.lq p) (max (Numerics.rq p) j) (min (Numerics.rq p) j) ∧ Numerics.gm p j = Numerics.hv 1 p j + Numerics.hv 2 p j / 536870912
  --> h32 : ∀ b < Numerics.NBK, ∀ k < Numerics.rk b, Numerics.kb (Numerics.kst b + k) = b
  --> h33 : ∀ k < 2, ∀ p < Numerics.NO, ∀ r < Numerics.NO, ∀ q < Numerics.NO, ∀ s < Numerics.NO, Numerics.mq p + Numerics.mq q ≠ Numerics.mq r + Numerics.mq s ∨ |Numerics.KER k p q r s - ∑ c ∈ Finset.range 4, Numerics.ckK k p q r s c| ≤ 1e-15
  --> h34 : ∀ b < Numerics.NBK, Numerics.psd (Numerics.rk b) fun k n => Numerics.kd k n - ∑ I ∈ Finset.range (Numerics.bcn b), Numerics.MY (Numerics.kst b + k) I * Numerics.RY (Numerics.bst b + I) n
  --> h37 : ∀ z < 6 * Numerics.NBK, 4 ≤ z % 6 ∨ z % 6 = 3 ∧ z / 6 % 4 < 2 ∨ Numerics.psd (Numerics.bcn (z / 6)) fun I J => Numerics.gapB (z % 6) (z / 6) I J
  --> h38 : ∀ w < 2, ∀ t < 4, 0 ≤ Numerics.gcc (Numerics.gk w t) ∧ Numerics.psd Numerics.NO fun p q => Numerics.GB 0 (Numerics.gk w t) p q + Numerics.gcc (Numerics.gk w t) * Numerics.kd p q
  --> h40 : ∀ t < 3, ∀ j < 7, 0 ≤ Numerics.LL t j ∧ ∀ p < Numerics.NO, ∀ q < Numerics.NO, 0 ≤ Numerics.NUQ t p ∧ Numerics.SP t j q p = Numerics.sig j * Numerics.SP t j p q
  --> h41 : ∀ t < 3, Numerics.psd 7 fun j k => Numerics.LL t j * Numerics.kd j k - ((1 - Numerics.sig j) * (1 - Numerics.sig k) + 2) * ∑ p ∈ Finset.range Numerics.NO, ∑ q ∈ Finset.range Numerics.NO, Numerics.SP t j p q * Numerics.SP t k p q
  --> h42 : ∀ t < 3, Numerics.psd Numerics.NO fun p q => Numerics.NUQ t p * Numerics.kd p q - ∑ k ∈ Finset.range 7, 2 * ((1 - Numerics.sig k) ^ 2 + 2) * ∑ r ∈ Finset.range Numerics.NO, Numerics.SP t k p r * Numerics.SP t k q r
  --> h43 : ∀ t < 3, ∀ b < Numerics.NBK, ∀ J < Numerics.bcn b, ∀ k < Numerics.rk b, Numerics.unmac (Numerics.SN t (Numerics.bst b + J) k) (Numerics.MS b * (67108864 * Numerics.UZ)) = 2 * ((↑(Numerics.SL 0 t (Numerics.bst b + J) k) - 67108864) * 134217728 + (↑(Numerics.SL 1 t (Numerics.bst b + J) k) - 67108864))
  --> h44 : ∀ t < 3, ∀ j < 7, ∀ p < Numerics.NO, ∀ q < Numerics.NO, Numerics.SP t j p q = 0 ∨ Numerics.mq p + Numerics.mq q = 2 * Numerics.MO
  --> h45 : ∀ o < 2, 0 < Numerics.pp o 0 ∧ 0 < Numerics.pp o 1 ∧ 0 < Numerics.pp o 2 ∧ ∀ i < Numerics.NSP, 0 < Numerics.sp o i 0 ∧ 0 < Numerics.sp o i 1
  --> h46 : ∀ p < Numerics.NO, ∀ q < Numerics.NO, ((if p = q then 1 else 2) ≤ ∑ k ∈ Finset.range (Numerics.won (Numerics.dif (Numerics.mq p + Numerics.mq q) (2 * Numerics.MO))), if Numerics.wol (Numerics.dif (Numerics.mq p + Numerics.mq q) (2 * Numerics.MO)) k = Numerics.pid p q then 1 else 0) ∨ p + q = 1 ∨ 2 ≤ p ∧ 2 ≤ q
  --> h47 : ∀ t < 3, (0.485 ≤ Numerics.ten t 0 1 0 1 ∧ Numerics.ten t 0 1 0 1 ≤ 0.51) ∧ Numerics.ZDot t t - 4 * Numerics.ten t 0 1 0 1 ^ 2 + Numerics.NDel t ≤ 49e-3 ∧ |Numerics.ZDot 2 t - Numerics.ZDot 2 2| ≤ 1e-5 ∧ Numerics.PRIMAL t ≤ 1 ∧ Numerics.sd t 1 ≤ Numerics.ALP (t % 2) ∧ Numerics.sd t 1 - Numerics.sd t 2 ≤ Numerics.ALP (t % 2) - Numerics.BET (t % 2)
  --> h48 : ∀ t < 2, 0 ≤ Numerics.RR t ∧ 0 ≤ Numerics.sd t 2
  --> h49 : 0 ≤ Numerics.BET 0 ∧ 0.2 ≤ Numerics.ALP 0 - Numerics.BET 0 ∧ 0 ≤ Numerics.KAP ∧ Numerics.KAP ≤ 1e-2 ∧ 0 < Numerics.EPS ∧ Numerics.sd 2 0 = 0 ∧ Numerics.sd 2 1 = 0 ∧ Numerics.PRIMAL 2 ≤ 0.94 * Numerics.KAP ∧ -Numerics.DUAL 2 + 1e-8 ≤ 0.94 * Numerics.KAP ∧ 0 < Numerics.sd 0 0 ∧ Numerics.sd 1 0 < 0
  --> h50 : Numerics.sd 0 0 * Numerics.RR 1 - Numerics.sd 1 0 * Numerics.RR 0 < 9e-4 * (Numerics.sd 0 0 * (4 * (Numerics.sd 1 1 - Numerics.sd 1 2) - 23 * Numerics.KAP) - Numerics.sd 1 0 * (4 * (Numerics.sd 0 1 - Numerics.sd 0 2) - 23 * Numerics.KAP))
  --> h51 : 2 * Numerics.sd 0 0 * (4 + Numerics.EPS) ≤ 4 * Numerics.sd 0 1 - 23 * Numerics.KAP ∧ 2 * Numerics.sd 0 0 * (4 + Numerics.EPS - (3.59 - 0.2075 / Numerics.EPS)) ≤ 4 * (Numerics.sd 0 1 - Numerics.sd 0 2) - 23 * Numerics.KAP ∧ -1.44 * Numerics.sd 1 0 ≤ 4 * (Numerics.sd 1 1 - Numerics.sd 1 2) - 23 * Numerics.KAP
  --> h52 : Numerics.UPPER ≤ 76828565e-9 ∧ 74535359e-9 ≤ Numerics.LOWER
  exact ⟨h0, h1, h2, h3, h4, h5, h6, h7, h8, h9, h10, h11, h12, h13, h14, h15, h16, h17, h18, h19, h20, h21, h22, h23, h24, h25, h26, h27, h28, h29, h30, h31, h32, h33, h34, h35, h36, h37, h38, h39, h40, h41, h42, h43, h44, h45, h46, h47, h48, h49, h50, h51, h52⟩

theorem main : Facts → Claim (0.074535359) ∧ ¬Claim (0.076828565) :=
  fun h => Q.all_final (ff h) (ff h).f_fin.2 (ff h).f_fin.1
```
